# Interface tension of the Ising model in three dimensions: bounds proved in Lean

## Problem

Spins ±1 in the cube [−n, n]³ of the cubic lattice have weight exp((3/5) Σ σ(x) σ(y)), summed over the bonds that touch the cube. Let Z₊(n) be the partition function when all spins outside the cube are plus. Let Z±(n) be the partition function when those outside are plus where their third coordinate is at least 0, and minus elsewhere. The number is the interface tension in units of the temperature: the limit of log(Z₊(n) / Z±(n)) / (2n + 1)².

## Result

The exact value is between 1.181214940225635843198880201332443322 and 1.181214940225635843198949572923338560. The bounds differ by 5.9e-23 of the upper one. This result is probabilistic: some of the numerical facts use random numbers, and the proof shows that the chance of a false bound passing is at most 10⁻⁹.

## The claim in Lean 4

```lean
import Mathlib

namespace Problem

noncomputable section

abbrev Site := Fin 3 → ℤ

def box (n : ℕ) : Finset Site := Fintype.piFinset fun _ => Finset.Icc (-(n : ℤ)) n

/-- In `box n` the minus spins are those in `S`. Outside it the spins are given by `outside`. -/
def spin (outside : Site → ℝ) (n : ℕ) (S : Finset Site) (x : Site) : ℝ :=
  if x ∈ box n then (if x ∈ S then -1 else 1) else outside x

/-- The sum of `σ x * σ y` over the bonds that touch `box n`. -/
def agreement (n : ℕ) (σ : Site → ℝ) : ℝ :=
  ∑ x ∈ box (n + 1), ∑ i : Fin 3,
    if x ∈ box n ∨ x + Pi.single i 1 ∈ box n then σ x * σ (x + Pi.single i 1) else 0

def partition (outside : Site → ℝ) (n : ℕ) : ℝ :=
  ∑ S ∈ (box n).powerset, Real.exp (3 / 5 * agreement n (spin outside n S))

def interfaceCost (n : ℕ) : ℝ :=
  Real.log (partition (fun _ => 1) n / partition (fun x => if 0 ≤ x 2 then 1 else -1) n)

end

end Problem

noncomputable def value : ℝ :=
  Filter.limsup (fun n : ℕ => Problem.interfaceCost n / (2 * (n : ℝ) + 1) ^ 2) Filter.atTop

def Lower (b : ℝ) : Prop := b ≤ value

def Upper (b : ℝ) : Prop := value ≤ b
```

## Numerical facts for the lower bound

The proof assumes some finite numerical facts, as the proposition `Facts`, with their definitions in the namespace `Numerics`. They were checked in ball arithmetic by a generated program, which isn't shown.

Some assertions are random. `Passes d` says that those hold for a draw `d` of independent uniform numbers, whose law is `Chance.law`. Of them, `Facts` says only that they hold with probability above 10⁻⁹.

## Proof for the lower bound

Comments that start with `-->` or `/->` are Lean's own output: what is new in the first goal and its hypotheses before the next tactic, apart from very long entries. In them, … is a subterm that hasn't changed since that goal or hypothesis was last shown.

```lean
section -- T.Basic


/-! Bond weights, indicators and finite probability. -/
namespace Ising
open Finset
noncomputable section
set_option maxHeartbeats 200000

abbrev Sp := ZMod 2

lemma Sp.cases (s : Sp) : s = 0 ∨ s = 1 := by revert s; decide
lemma Sp.ne_zero {s : Sp} : s ≠ 0 ↔ s = 1 := by revert s; /-> ⊢ ∀ {s : Sp}, s ≠ 0 ↔ s = 1 -/ decide
lemma Sp.ne_one {s : Sp} : s ≠ 1 ↔ s = 0 := by revert s; /-> ⊢ ∀ {s : Sp}, s ≠ 1 ↔ s = 0 -/ decide

section
variable {G : Type} [AddCommGroup G] [Module Sp G] (a b : G)
@[simp] lemma sp_self : a + a = 0 := ZModModule.add_self a
@[simp] lemma sp_right : a + b + b = a := by rw [add_assoc, sp_self, add_zero]
@[simp] lemma sp_left : a + (a + b) = b := by rw [← add_assoc, sp_self, zero_add]
@[simp] lemma sp_mid : a + b + a = b := by rw [add_comm, sp_left]
lemma sp_eq_zero : a + b = 0 ↔ a = b := ⟨fun h => by simpa using congrArg (· + b) h, fun h => by simp [h]⟩
end

def X : ℝ := Real.exp (-(6 / 5))

lemma X_pos : 0 < X := Real.exp_pos _
lemma X_nn : 0 ≤ X := X_pos.le
lemma X_bounds : 0.3011 ≤ X ∧ X ≤ 0.3012 := by
  have h := abs_le.1 (Real.exp_bound (x := -(3 / 5)) (by norm_num [abs_le]) (n := 9) (by norm_num))
  --> h : -(|(-(3 / 5))| ^ 9 * (↑(Nat.succ 9) / (↑(Nat.factorial 9) * ↑9))) ≤ Real.exp (-(3 / 5)) - ∑ m ∈ range 9, (-(3 / 5)) ^ m / ↑m.factorial ∧ Real.exp (-(3 / 5)) - ∑ m ∈ range 9, (-(3 / 5)) ^ m / ↑m.factorial ≤ |(-(3 / 5))| ^ 9 * (↑(Nat.succ 9) / (↑(Nat.factorial 9) * ↑9))
  norm_num [sum_range_succ, Nat.factorial] at h
  --> h : 960420409 / 1750000000 ≤ Real.exp (-(3 / 5)) + 27 / 875000000 ∧ Real.exp (-(3 / 5)) ≤ 960420463 / 1750000000
  have : X = Real.exp (-(3 / 5)) * Real.exp (-(3 / 5)) := by rw [← Real.exp_add, X]; /-> ⊢ Real.exp (-(6 / 5)) = Real.exp (-(3 / 5) + -(3 / 5)) -/ norm_num
  rw [this]; /-> ⊢ 0.3011 ≤ Real.exp (-(3 / 5)) * Real.exp (-(3 / 5)) ∧ Real.exp (-(3 / 5)) * Real.exp (-(3 / 5)) ≤ 0.3012 -/ constructor <;> nlinarith [h.1, h.2]
lemma X_le : X ≤ 0.3012 := X_bounds.2
lemma X_le_one : X ≤ 1 := X_le.trans (by norm_num)
lemma X_pow (n : ℕ) : X ^ n = Real.exp (-(6 / 5 * n)) := by rw [X, ← Real.exp_nat_mul]; /-> ⊢ Real.exp (↑n * -(6 / 5)) = Real.exp (-(6 / 5 * ↑n)) -/ ring_nf

open Classical in
def ind (p : Prop) : ℝ := if p then 1 else 0

section
variable {p q : Prop} {ι κ : Type}
lemma ind_eq (p : Prop) [Decidable p] : ind p = if p then 1 else 0 := by unfold ind; congr
lemma ind_pos (h : p) : ind p = 1 := if_pos h
lemma ind_neg (h : ¬p) : ind p = 0 := if_neg h
@[simp] lemma ind_true : ind True = 1 := ind_pos trivial
@[simp] lemma ind_false : ind False = 0 := ind_neg id
@[simp] lemma ind_nn (p : Prop) : 0 ≤ ind p := by by_cases h : p <;> simp [h]
@[simp] lemma ind_le_one (p : Prop) : ind p ≤ 1 := by by_cases h : p <;> simp [h]
lemma ind_le {c : ℝ} (h0 : 0 ≤ c) (h : p → 1 ≤ c) : ind p ≤ c := by by_cases hp : p <;> simp_all
lemma ind_mono (h : p → q) : ind p ≤ ind q := ind_le (ind_nn _) fun hp => (ind_pos (h hp)).ge
lemma ind_and : ind (p ∧ q) = ind p * ind q := by by_cases h : p <;> simp [h]
lemma ind_mul (p : Prop) [Decidable p] (x : ℝ) : ind p * x = if p then x else 0 := by simp [ind_eq p]
lemma sum_ind_nn (s : Finset ι) (q : ι → Prop) : 0 ≤ ∑ i ∈ s, ind (q i) := sum_nonneg fun _ _ => ind_nn _
lemma ind_le_sum (s : Finset ι) (q : ι → Prop) (h : p → ∃ i ∈ s, q i) : ind p ≤ ∑ i ∈ s, ind (q i) :=
  ind_le (sum_ind_nn _ _) fun hp => by
    --> ⊢ 1 ≤ ∑ i ∈ s, ind (q i)
    obtain ⟨i, hi, hq⟩ := h hp
    --> i : ι;  hi : i ∈ s;  hq : q i
    exact (ind_pos hq).ge.trans (single_le_sum (f := fun i => ind (q i)) (fun _ _ => ind_nn _) hi)
lemma prod_ind (s : Finset ι) (q : ι → Prop) : ∏ i ∈ s, ind (q i) = ind (∀ i ∈ s, q i) := by
  classical simp [ind_eq, prod_ite_zero]
lemma sum_ind (s : Finset ι) (q : ι → Prop) [DecidablePred q] : ∑ i ∈ s, ind (q i) = #(s.filter q) := by
  simp [ind_eq]

lemma sum_le_of_inj {s : Finset ι} {t : Finset κ} {f : ι → ℝ} {g : κ → ℝ} (e : ι → κ) (he : Set.InjOn e s)
    (hg : ∀ j ∈ t, 0 ≤ g j) (h : ∀ i ∈ s, e i ∈ t ∧ f i ≤ g (e i)) : ∑ i ∈ s, f i ≤ ∑ j ∈ t, g j := by
  classical
  refine (sum_le_sum fun i hi => (h i hi).2).trans ?_
  --> ⊢ ∑ i ∈ s, g (e i) ≤ ∑ j ∈ t, g j
  rw [← sum_image he]
  --> ⊢ ∑ x ∈ image e s, g x ≤ ∑ j ∈ t, g j
  exact sum_le_sum_of_subset_of_nonneg (image_subset_iff.2 fun i hi => (h i hi).1) fun j hj _ => hg j hj

lemma sum_biUnion_le [DecidableEq κ] (s : Finset ι) (t : ι → Finset κ) {f : κ → ℝ} (hf : ∀ j, 0 ≤ f j) :
    ∑ j ∈ s.biUnion t, f j ≤ ∑ i ∈ s, ∑ j ∈ t i, f j := by
  rw [sum_sigma', show s.biUnion t = (s.sigma t).image (·.2) by ext; /-> a✝ : κ  ⊢ a✝ ∈ s.biUnion t ↔ a✝ ∈ image (fun x => x.snd) (s.sigma t) -/ simp]
  --> ⊢ ∑ j ∈ image (fun x => x.snd) (s.sigma t), f j ≤ ∑ x ∈ s.sigma t, f x.snd
  exact sum_image_le_of_nonneg fun _ _ => hf _

lemma le_sum [Fintype ι] (f : ι → ℝ) (hf : ∀ i, 0 ≤ f i) (i : ι) : f i ≤ ∑ j, f j :=
  single_le_sum (fun j _ => hf j) (mem_univ i)
end

def bw (s : Sp) : ℝ := if s = 0 then 1 else X

@[simp] lemma bw_zero : bw 0 = 1 := if_pos rfl
@[simp] lemma bw_one : bw 1 = X := if_neg (by decide)
lemma bw_pos (s : Sp) : 0 < bw s := by rcases s.cases with rfl | rfl <;> simp [X_pos]
lemma bw_le_one (s : Sp) : bw s ≤ 1 := by rcases s.cases with rfl | rfl <;> simp [X_le_one]
lemma bw_add (s t : Sp) : bw s * bw t ≤ bw (s + t) := by
  rcases s.cases with rfl | rfl <;> rcases t.cases with rfl | rfl <;> simp
  --> ⊢ X * X ≤ 1
  exact mul_le_one₀ X_le_one X_nn X_le_one

section
variable {ι : Type} [Fintype ι]
def kk (σ : ι → Sp) : ℝ := ∏ i, bw (σ i)
def ones (σ : ι → Sp) : Finset ι := {i | σ i = 1}

@[simp] lemma mem_ones {σ : ι → Sp} {i : ι} : i ∈ ones σ ↔ σ i = 1 := by simp [ones]
@[simp] lemma ones_zero : ones (0 : ι → Sp) = ∅ := by ext; /-> a✝ : ι  ⊢ a✝ ∈ ones 0 ↔ a✝ ∈ ∅ -/ simp
lemma card_ones (σ : ι → Sp) : (#(ones σ) : ℝ) = ∑ i, ind (σ i = 1) := (sum_ind _ _).symm
@[simp] lemma kk_zero : kk (0 : ι → Sp) = 1 := by simp [kk]
lemma kk_pos (σ : ι → Sp) : 0 < kk σ := prod_pos fun _ _ => bw_pos _
@[simp] lemma kk_nn (σ : ι → Sp) : 0 ≤ kk σ := (kk_pos σ).le
lemma kk_le_one (σ : ι → Sp) : kk σ ≤ 1 := prod_le_one (fun _ _ => (bw_pos _).le) fun _ _ => bw_le_one _
lemma kk_eq (σ : ι → Sp) : kk σ = X ^ #(ones σ) := by
  rw [← prod_const, ones, prod_filter]
  --> ⊢ kk σ = ∏ a, if σ a = 1 then X else 1
  refine prod_congr rfl fun i _ => ?_
  --> i : ι;  x✝ : i ∈ univ  ⊢ bw (σ i) = if σ i = 1 then X else 1
  rcases (σ i).cases with h | h <;> simp [h]
lemma kk_add (σ τ : ι → Sp) : kk σ * kk τ ≤ kk (σ + τ) := by
  rw [kk, kk, ← prod_mul_distrib]
  --> ⊢ ∏ x, bw (σ x) * bw (τ x) ≤ kk (σ + τ)
  exact prod_le_prod (fun _ _ => (mul_pos (bw_pos _) (bw_pos _)).le) fun _ _ => bw_add _ _

def chi [DecidableEq ι] (s : Finset ι) : ι → Sp := fun i => if i ∈ s then 1 else 0

lemma kk_twist [DecidableEq ι] (σ : ι → Sp) (Γ : Finset ι) : kk σ * ind (Γ ⊆ ones σ) ≤ X ^ #Γ * kk (σ + chi Γ) := by
  by_cases h : Γ ⊆ ones σ
  --> h : Γ ⊆ ones σ
  · have : ones (σ + chi Γ) = ones σ \ Γ := by
      ext i; by_cases hi : i ∈ Γ
      --> i : ι;  hi : i ∈ Γ  ⊢ i ∈ ones (σ + chi Γ) ↔ i ∈ ones σ \ Γ
      · simp [chi, hi, mem_ones.1 (h hi)]
      --> i : ι;  hi : i ∉ Γ  ⊢ i ∈ ones (σ + chi Γ) ↔ i ∈ ones σ \ Γ
      · simp [chi, hi]
    rw [ind_pos h, kk_eq, kk_eq, this, ← pow_add, add_comm, card_sdiff_add_card_eq_card h, mul_one]
  --> h : ¬Γ ⊆ ones σ
  · rw [ind_neg h, mul_zero]; /-> ⊢ 0 ≤ X ^ #Γ * kk (σ + chi Γ) -/ exact mul_nonneg (pow_nonneg X_nn _) (kk_nn _)
end

structure Pr (Ω : Type) [Fintype Ω] where
  p : Ω → ℝ
  nn : ∀ ω, 0 ≤ p ω
  one : ∑ ω, p ω = 1

namespace Pr
variable {Ω ι : Type} [Fintype Ω] (μ : Pr Ω) {f g : Ω → ℝ}

def E (f : Ω → ℝ) : ℝ := ∑ ω, μ.p ω * f ω
abbrev P (A : Ω → Prop) : ℝ := μ.E fun ω => ind (A ω)

lemma mono (h : ∀ ω, f ω ≤ g ω) : μ.E f ≤ μ.E g := sum_le_sum fun ω _ => mul_le_mul_of_nonneg_left (h ω) (μ.nn ω)
@[simp] lemma const (c : ℝ) : μ.E (fun _ => c) = c := by rw [E, ← sum_mul, μ.one, one_mul]
@[simp] lemma add : μ.E (fun ω => f ω + g ω) = μ.E f + μ.E g := by simp [E, mul_add, sum_add_distrib]
@[simp] lemma sub : μ.E (fun ω => f ω - g ω) = μ.E f - μ.E g := by simp [E, mul_sub]
@[simp] lemma mul (c : ℝ) : μ.E (fun ω => c * f ω) = c * μ.E f := by simp [E, mul_sum, mul_left_comm]
@[simp] lemma sum (s : Finset ι) (f : ι → Ω → ℝ) : μ.E (fun ω => ∑ i ∈ s, f i ω) = ∑ i ∈ s, μ.E (f i) := by
  simp only [E, mul_sum]; exact sum_comm
lemma nonneg (h : ∀ ω, 0 ≤ f ω) : 0 ≤ μ.E f := by simpa using μ.mono h
lemma P_nn (A : Ω → Prop) : 0 ≤ μ.P A := μ.nonneg fun _ => ind_nn _
lemma P_mono {A B : Ω → Prop} (h : ∀ ω, A ω → B ω) : μ.P A ≤ μ.P B := μ.mono fun ω => ind_mono (h ω)
lemma union {A : Ω → Prop} (s : Finset ι) (B : ι → Ω → Prop) (h : ∀ ω, A ω → ∃ i ∈ s, B i ω) :
    μ.P A ≤ ∑ i ∈ s, μ.P (B i) := by
  rw [← μ.sum]; /-> ⊢ μ.P A ≤ μ.E fun ω => ∑ i ∈ s, ind (B i ω) -/ exact μ.mono fun ω => ind_le_sum _ _ (h ω)

lemma jensen (f : Ω → ℝ) : Real.exp (μ.E f) ≤ μ.E fun ω => Real.exp (f ω) := by
  refine le_trans ?_ (μ.mono (f := fun ω => Real.exp (μ.E f) * (f ω - μ.E f + 1)) fun ω => ?_)
  --> ⊢ Real.exp (μ.E f) ≤ μ.E fun ω => Real.exp (μ.E f) * (f ω - μ.E f + 1)
  · simp
  --> ω : Ω  ⊢ Real.exp (μ.E f) * (f ω - μ.E f + 1) ≤ Real.exp (f ω)
  · grw [Real.add_one_le_exp, ← Real.exp_add]; /-> ⊢ Real.exp (μ.E f + (f ω - μ.E f)) ≤ Real.exp (f ω) -/ simp

def of (w : Ω → ℝ) (h : ∀ ω, 0 ≤ w ω) (hZ : 0 < ∑ ω, w ω) : Pr Ω :=
  ⟨fun ω => w ω / ∑ ω, w ω, fun ω => div_nonneg (h ω) hZ.le, by rw [← sum_div, div_self hZ.ne']⟩

lemma E_of (w : Ω → ℝ) (h hZ) (f : Ω → ℝ) : (of w h hZ).E f = (∑ ω, w ω * f ω) / ∑ ω, w ω := by
  simp [E, of, sum_div, div_mul_eq_mul_div]

end Pr
end
end Ising

end

section -- T.Path


/-! Products of matrices as sums over paths. -/
namespace Ising
open Finset Matrix Kronecker
noncomputable section
set_option maxHeartbeats 200000

def mprod {M : Type} [Monoid M] {n : ℕ} (A : Fin n → M) : M := (List.ofFn A).prod

section
variable {M S : Type} [Semiring M] {n : ℕ}
@[simp] lemma mprod_zero (A : Fin 0 → M) : mprod A = 1 := by simp [mprod]
lemma mprod_succ (A : Fin (n + 1) → M) : mprod A = A 0 * mprod fun i : Fin n => A i.succ := by simp [mprod]
@[simp] lemma mprod_const (A : M) : mprod (fun _ : Fin n => A) = A ^ n := by simp [mprod]

lemma sum_cons_fun [Fintype S] (f : (Fin (n + 1) → S) → M) : ∑ p, f p = ∑ s, ∑ p : Fin n → S, f (Fin.cons s p) := by
  rw [← (Fin.consEquiv fun _ => S).sum_comp, Fintype.sum_prod_type]; /-> ⊢ ∑ x, ∑ y, f ((Fin.consEquiv fun x => S) (x, y)) = ∑ s, ∑ p, f (Fin.cons s p) -/ rfl

lemma mprod_sum [Fintype S] (A : Fin n → S → M) :
    mprod (fun i => ∑ s, A i s) = ∑ w : Fin n → S, mprod fun i => A i (w i) := by
  induction n with
  --> A : Fin 0 → S → M
  | zero => simp
  --> ih : ∀ (A : Fin n → S → M), (mprod fun i => ∑ s, A i s) = ∑ w, mprod fun i => A i (w i)
  --> A : Fin (n + 1) → S → M
  | succ n ih => simp only [mprod_succ, ih, sum_cons_fun, Fin.cons_zero, Fin.cons_succ, sum_mul_sum]

lemma mprod_smul [Algebra ℝ M] (c : Fin n → ℝ) (A : Fin n → M) : mprod (fun i => c i • A i) = (∏ i, c i) • mprod A := by
  induction n with
  --> c : Fin 0 → ℝ;  A : Fin 0 → M
  | zero => simp
  --> ih : ∀ (c : Fin n → ℝ) (A : Fin n → M), (mprod fun i => c i • A i) = (∏ i, c i) • mprod A
  --> c : Fin (n + 1) → ℝ;  A : Fin (n + 1) → M
  | succ n ih => rw [mprod_succ, ih, mprod_succ, Fin.prod_univ_succ, smul_mul_smul_comm]
end

variable {α β γ ι : Type} [Fintype α] [DecidableEq α] [Fintype β] [DecidableEq β] {n : ℕ}

lemma mprod_kron (A : Fin n → Matrix α α ℝ) (B : Fin n → Matrix β β ℝ) :
    mprod (fun i => A i ⊗ₖ B i) = mprod A ⊗ₖ mprod B := by
  induction n with
  --> A : Fin 0 → Matrix α α ℝ;  B : Fin 0 → Matrix β β ℝ
  | zero => simp
  --> ih : ∀ (A : Fin n → Matrix α α ℝ) (B : Fin n → Matrix β β ℝ), (mprod fun i => kroneckerMap (fun x1 x2 => x1 * x2) (A i) (B i)) = kroneckerMap (fun x1 x2 => x1 * x2) (mprod A) (mprod B)
  --> A : Fin (n + 1) → Matrix α α ℝ;  B : Fin (n + 1) → Matrix β β ℝ
  | succ n ih => simp only [mprod_succ, ih, mul_kronecker_mul]

lemma sum_path (A : Fin n → Matrix α α ℝ) (f : α → α → ℝ) :
    ∑ p : Fin (n + 1) → α, f (p 0) (p (Fin.last n)) * ∏ i, A i (p i.castSucc) (p i.succ) =
      ∑ x, ∑ y, f x y * mprod A x y := by
  induction n generalizing f with
  --> A : Fin 0 → Matrix α α ℝ
  --> ⊢ ∑ p, f (p 0) (p (Fin.last 0)) * ∏ i, A i (p i.castSucc) (p i.succ) = ∑ x, ∑ y, f x y * mprod A x y
  | zero => simp [sum_cons_fun, Matrix.one_apply]
  | succ n ih =>
    --> ih : ∀ (A : Fin n → Matrix α α ℝ) (f : α → α → ℝ), ∑ p, f (p 0) (p (Fin.last n)) * ∏ i, A i (p i.castSucc) (p i.succ) = ∑ x, ∑ y, f x y * mprod A x y
    --> A : Fin (n + 1) → Matrix α α ℝ
    --> ⊢ ∑ p, f (p 0) (p (Fin.last (n + 1))) * ∏ i, A i (p i.castSucc) (p i.succ) = ∑ x, ∑ y, f x y * mprod A x y
    rw [sum_cons_fun]
    --> ⊢ ∑ s, ∑ p, f (Fin.cons s p 0) (Fin.cons s p (Fin.last (n + 1))) * ∏ i, A i (Fin.cons s p i.castSucc) (Fin.cons s p i.succ) = ∑ x, ∑ y, f x y * mprod A x y
    refine sum_congr rfl fun x _ => ?_
    --> x : α;  x✝ : x ∈ univ
    --> ⊢ ∑ p, f (Fin.cons x p 0) (Fin.cons x p (Fin.last (n + 1))) * ∏ i, A i (Fin.cons x p i.castSucc) (Fin.cons x p i.succ) = ∑ y, f x y * mprod A x y
    have := ih (fun i => A i.succ) fun z y => f x y * A 0 x z
    --> this : ∑ p, f x (p (Fin.last n)) * A 0 x (p 0) * ∏ i, A i.succ (p i.castSucc) (p i.succ) = ∑ x_1, ∑ y, f x y * A 0 x x_1 * mprod (fun i => A i.succ) x_1 y
    rw [sum_comm] at this
    --> this : … = ∑ y, ∑ x_1, …
    simpa [Fin.prod_univ_succ, mprod_succ, Matrix.mul_apply, Finset.mul_sum, mul_assoc] using this

lemma sum_twisted (A : Fin (n + 1) → Matrix α α ℝ) (g : α → α) :
    ∑ p : Fin (n + 1) → α, ∏ i, A i (Fin.cons (α := fun _ => α) (g (p (Fin.last n))) p i.castSucc) (p i) =
      ∑ y, mprod A (g y) y := by
  have := sum_path A fun x y => if x = g y then 1 else 0
  --> this : ∑ p, (if p 0 = g (p (Fin.last (n + 1))) then 1 else 0) * ∏ i, A i (p i.castSucc) (p i.succ) = ∑ x, ∑ y, (if x = g y then 1 else 0) * mprod A x y
  rw [sum_cons_fun, sum_comm, eq_comm, sum_comm, eq_comm] at this
  --> this : ∑ y, ∑ x, (if Fin.cons x y 0 = g (Fin.cons x y (Fin.last (n + 1))) then 1 else 0) * ∏ i, A i (Fin.cons x y i.castSucc) (Fin.cons x y i.succ) = ∑ y, ∑ x, …
  simpa using this

lemma sum_cycle [NeZero n] (A : Fin n → Matrix α α ℝ) :
    ∑ p : Fin n → α, ∏ i, A i (p i) (p (i + 1)) = trace (mprod A) := by
  obtain ⟨n, rfl⟩ := Nat.exists_eq_add_one_of_ne_zero (NeZero.ne n)
  --> A : Fin (n + 1) → Matrix α α ℝ
  have := sum_path A fun x y => if y = x then 1 else 0
  --> this : ∑ p, (if p (Fin.last (n + 1)) = p 0 then 1 else 0) * ∏ i, A i (p i.castSucc) (p i.succ) = ∑ x, ∑ y, (if y = x then 1 else 0) * mprod A x y
  rw [← (Fin.snocEquiv fun _ => α).sum_comp, Fintype.sum_prod_type_right] at this
  --> this : ∑ y, ∑ x, (if (Fin.snocEquiv fun x => α) (x, y) (Fin.last (n + 1)) = (Fin.snocEquiv fun x => α) (x, y) 0 then 1 else 0) * ∏ i, A i ((Fin.snocEquiv fun x => α) (x, y) i.castSucc) ((Fin.snocEquiv fun x => α) (x, y) i.succ) = …
  have h (p : Fin (n + 1) → α) (i : Fin (n + 1)) : Fin.snoc (α := fun _ => α) p (p 0) i.succ = p (i + 1) := by
    cases i using Fin.lastCases with
    --> ⊢ Fin.snoc p (p 0) (Fin.last n).succ = p (Fin.last n + 1)
    | last => simp
    --> i : Fin n  ⊢ Fin.snoc p (p 0) i.castSucc.succ = p (i.castSucc + 1)
    | cast i => rw [Fin.succ_castSucc, Fin.snoc_castSucc, Fin.coeSucc_eq_succ]
  simpa [h, trace] using this

lemma trace_mprod_comm [NeZero n] (A : Fin n → Matrix α β ℝ) (B : Matrix β α ℝ) :
    trace (mprod fun i => A i * B) = trace (mprod fun i => B * A i) := by
  have h (n) (A : Fin n → Matrix α β ℝ) : B * (mprod fun i => A i * B) = (mprod fun i => B * A i) * B := by
    induction n with
    --> A : Fin 0 → Matrix α β ℝ
    | zero => simp
    --> ih : ∀ (A : Fin n → Matrix α β ℝ), (B * mprod fun i => A i * B) = (mprod fun i => B * A i) * B
    --> A : Fin (n + 1) → Matrix α β ℝ
    | succ n ih => simp only [mprod_succ, Matrix.mul_assoc, ih]
  obtain ⟨n, rfl⟩ := Nat.exists_eq_add_one_of_ne_zero (NeZero.ne n)
  --> A : Fin (n + 1) → Matrix α β ℝ
  rw [mprod_succ, mprod_succ, Matrix.mul_assoc, h, ← Matrix.mul_assoc, trace_mul_cycle]

lemma trace_pow_comm [NeZero n] (A : Matrix α β ℝ) (B : Matrix β α ℝ) : trace ((A * B) ^ n) = trace ((B * A) ^ n) := by
  simpa using trace_mprod_comm (fun _ : Fin n => A) B

lemma mul_pow_slide (A : Matrix α β ℝ) (B : Matrix β α ℝ) (n : ℕ) : (A * B) ^ n * A = A * (B * A) ^ n := by
  induction n with
  --> ⊢ (A * B) ^ 0 * A = A * (B * A) ^ 0
  | zero => simp
  --> ih : (A * B) ^ n * A = A * (B * A) ^ n  ⊢ (A * B) ^ (n + 1) * A = A * (B * A) ^ (n + 1)
  | succ n ih => simp only [pow_succ', Matrix.mul_assoc, ih]

def piM (ι : Type) [Fintype ι] (A : Matrix α β ℝ) : Matrix (ι → α) (ι → β) ℝ := of fun x y => ∏ i, A (x i) (y i)

omit [Fintype α] [DecidableEq α] [DecidableEq β] in
lemma piM_gram [Fintype ι] [DecidableEq ι] (A : Matrix α β ℝ) : piM ι A * (piM ι A)ᵀ = piM ι (A * Aᵀ) := by
  ext x y; /-> x y : ι → α  ⊢ (piM ι A * (piM ι A)ᵀ) x y = piM ι (A * Aᵀ) x y -/ simp [piM, Matrix.mul_apply, Fintype.prod_sum, prod_mul_distrib]

/-- The Frobenius product. -/
def fro (A B : Matrix α β ℝ) : ℝ := ∑ i, ∑ j, A i j * B i j

section
omit [DecidableEq α] [DecidableEq β]
variable (A B : Matrix α β ℝ)
lemma fro_eq : fro A B = trace (A * Bᵀ) := by simp [fro, trace, Matrix.mul_apply]
lemma fro_comm : fro A B = fro B A := by simp [fro, mul_comm]
lemma fro_transpose : fro Aᵀ Bᵀ = fro A B := sum_comm
lemma fro_eq' : fro A B = trace (Aᵀ * B) := by rw [← fro_transpose, fro_eq, transpose_transpose]
lemma fro_nn : 0 ≤ fro A A := sum_nonneg fun _ _ => sum_nonneg fun _ _ => mul_self_nonneg _
lemma two_fro_le : 2 * fro A B ≤ fro A A + fro B B := by
  simp only [fro, Finset.mul_sum, ← sum_add_distrib]
  --> ⊢ ∑ x, ∑ i, 2 * (A x i * B x i) ≤ ∑ x, ∑ x_1, (A x x_1 * A x x_1 + B x x_1 * B x x_1)
  exact sum_le_sum fun i _ => sum_le_sum fun j _ => by linarith [mul_self_nonneg (A i j - B i j)]
end

end
end Ising

end

section -- T.Holder


/-! Hölder's inequality for traces, and the chessboard estimate. -/
namespace Ising
open Finset Matrix Pointwise
noncomputable section
set_option maxHeartbeats 200000

variable {α β : Type} [Fintype α] [DecidableEq α] [Fintype β] [DecidableEq β] {m n : ℕ}

def alt : ℕ → Matrix α α ℝ → Matrix α α ℝ
  | 0, _ => 1
  | k + 1, B => alt k Bᵀ * B

lemma alt_gram (k : ℕ) (B : Matrix α α ℝ) : (alt k B)ᵀ * alt k B = (Bᵀ * B) ^ k := by
  induction k generalizing B with
  --> ⊢ (alt 0 B)ᵀ * alt 0 B = (Bᵀ * B) ^ 0
  | zero => simp [alt]
  | succ k ih =>
    --> ih : ∀ (B : Matrix α α ℝ), (alt k B)ᵀ * alt k B = (Bᵀ * B) ^ k
    --> ⊢ (alt (k + 1) B)ᵀ * alt (k + 1) B = (Bᵀ * B) ^ (k + 1)
    rw [alt, transpose_mul, mul_assoc, ← mul_assoc _ _ B, ih, transpose_transpose, mul_pow_slide, pow_succ', mul_assoc]

lemma holder_half (𝒜 : Finset (Matrix α α ℝ)) (h : ℕ) (hT : ∀ A ∈ 𝒜, Aᵀ ∈ 𝒜)
    (h1 : ∀ A ∈ 𝒜, trace ((Aᵀ * A) ^ (h + 1)) ≤ 1) : ∀ U ∈ 𝒜 ^ (h + 1), fro U U ≤ 1 := by
  intro U hU
  --> U : Matrix α α ℝ;  hU : U ∈ 𝒜 ^ (h + 1)
  obtain ⟨M, hM, hmax⟩ := exists_max_image (𝒜 ^ (h + 1)) (fun U => fro U U) ⟨U, hU⟩
  --> M : Matrix α α ℝ;  hM : M ∈ 𝒜 ^ (h + 1);  hmax : ∀ x' ∈ 𝒜 ^ (h + 1), fro x' x' ≤ fro M M
  refine (hmax U hU).trans ?_
  --> ⊢ fro M M ≤ 1
  have ha (k) : ∀ B ∈ 𝒜, alt k B ∈ 𝒜 ^ k := by
    induction k with
    --> ⊢ ∀ B ∈ 𝒜, alt 0 B ∈ 𝒜 ^ 0
    | zero => simp [alt]
    --> ih : ∀ B ∈ 𝒜, alt k B ∈ 𝒜 ^ k  ⊢ ∀ B ∈ 𝒜, alt (k + 1) B ∈ 𝒜 ^ (k + 1)
    | succ k ih => intro B hB; rw [pow_succ]; /-> B : Matrix α α ℝ;  hB : B ∈ 𝒜  ⊢ alt (k + 1) B ∈ 𝒜 ^ k * 𝒜 -/ exact mul_mem_mul (ih _ (hT B hB)) hB
  have key (j) : ∀ k, j + k = h → ∀ B ∈ 𝒜, ∀ v ∈ 𝒜 ^ j,
      fro M M ≤ fro (v * alt (k + 1) B) (v * alt (k + 1) B) → fro M M ≤ 1 := by
    induction j with
    | zero =>
      --> ⊢ ∀ (k : ℕ), 0 + k = h → ∀ B ∈ 𝒜, ∀ v ∈ 𝒜 ^ 0, …
      intro k hk B hB v hv hle
      --> k : ℕ;  hk : 0 + k = h;  B : Matrix α α ℝ;  hB : B ∈ 𝒜;  v : Matrix α α ℝ;  hv : v ∈ 𝒜 ^ 0
      --> hle : fro M M ≤ fro (v * alt (k + 1) B) (v * alt (k + 1) B)
      obtain rfl : v = 1 := by simpa using hv
      obtain rfl : k = h := by omega
      refine hle.trans ?_
      --> ⊢ fro (1 * alt (k + 1) B) (1 * alt (k + 1) B) ≤ 1
      rw [one_mul, fro_eq', alt_gram]; /-> ⊢ ((Bᵀ * B) ^ (k + 1)).trace ≤ 1 -/ exact h1 B hB
    | succ j ih =>
      --> ih : ∀ (k : ℕ), j + k = h → ∀ B ∈ 𝒜, ∀ v ∈ 𝒜 ^ j, fro M M ≤ fro (v * alt (k + 1) B) (v * alt (k + 1) B) → fro M M ≤ 1
      --> ⊢ ∀ (k : ℕ), j + 1 + k = h → ∀ B ∈ 𝒜, ∀ v ∈ 𝒜 ^ (j + 1), …
      intro k hk B hB v hv0 hle
      --> k : ℕ;  hk : j + 1 + k = h;  B : Matrix α α ℝ;  hB : B ∈ 𝒜;  v : Matrix α α ℝ;  hv0 : v ∈ 𝒜 ^ (j + 1)
      --> hle : fro M M ≤ fro (v * alt (k + 1) B) (v * alt (k + 1) B)
      rw [pow_succ'] at hv0
      --> hv0 : v ∈ 𝒜 * 𝒜 ^ j
      obtain ⟨a, haa, v, hv, rfl⟩ := mem_mul.1 hv0
      --> a : Matrix α α ℝ;  haa : a ∈ 𝒜;  hv : v ∈ 𝒜 ^ j;  hv0 : a * v ∈ 𝒜 * 𝒜 ^ j
      --> hle : fro M M ≤ fro (a * v * alt (k + 1) B) (a * v * alt (k + 1) B)
      refine ih (k + 1) (by omega) _ (hT B hB) v hv ?_
      --> ⊢ fro M M ≤ fro (v * alt (k + 1 + 1) Bᵀ) (v * alt (k + 1 + 1) Bᵀ)
      have h2 := hmax (aᵀ * a * v * alt k Bᵀ) (by
        --> ⊢ aᵀ * a * v * alt k Bᵀ ∈ 𝒜 ^ (h + 1)
        rw [show h + 1 = 2 + j + k by omega, pow_add, pow_add, sq]
        --> ⊢ aᵀ * a * v * alt k Bᵀ ∈ 𝒜 * 𝒜 * 𝒜 ^ j * 𝒜 ^ k
        exact mul_mem_mul (mul_mem_mul (mul_mem_mul (hT a haa) haa) hv) (ha _ _ (hT B hB)))
      --> h2 : fro (aᵀ * a * v * alt k Bᵀ) (aᵀ * a * v * alt k Bᵀ) ≤ fro M M
      have h3 := two_fro_le (aᵀ * a * v * alt k Bᵀ) (v * alt (k + 1 + 1) Bᵀ)
      --> h3 : 2 * fro (aᵀ * a * v * alt k Bᵀ) (v * alt (k + 1 + 1) Bᵀ) ≤ fro (aᵀ * a * v * alt k Bᵀ) (aᵀ * a * v * alt k Bᵀ) + fro (v * alt (k + 1 + 1) Bᵀ) (v * alt (k + 1 + 1) Bᵀ)
      have h4 : fro (aᵀ * a * v * alt k Bᵀ) (v * alt (k + 1 + 1) Bᵀ) =
          fro (a * v * alt (k + 1) B) (a * v * alt (k + 1) B) := by
        simp only [fro_eq, alt, transpose_mul, transpose_transpose, mul_assoc]
        --> ⊢ (aᵀ * (a * (v * (alt k Bᵀ * (B * (Bᵀ * ((alt k Bᵀ)ᵀ * vᵀ))))))).trace = (a * (v * (alt k Bᵀ * (B * (Bᵀ * ((alt k Bᵀ)ᵀ * (vᵀ * aᵀ))))))).trace
        rw [trace_mul_comm]; /-> ⊢ (a * … * aᵀ).trace = … -/ simp only [mul_assoc]
      linarith
  rw [pow_succ] at hM
  --> hM : M ∈ 𝒜 ^ h * 𝒜
  obtain ⟨v, hv, B, hB, e⟩ := mem_mul.1 hM
  --> v : Matrix α α ℝ;  hv : v ∈ 𝒜 ^ h;  B : Matrix α α ℝ;  hB : B ∈ 𝒜;  e : v * B = M
  exact key h 0 rfl B hB v hv (by simp [alt, e])

lemma mprod_mem (𝒜 : Finset (Matrix α α ℝ)) (A : Fin n → Matrix α α ℝ) (h : ∀ i, A i ∈ 𝒜) : mprod A ∈ 𝒜 ^ n := by
  induction n with
  --> A : Fin 0 → Matrix α α ℝ;  h : ∀ (i : Fin 0), A i ∈ 𝒜  ⊢ mprod A ∈ 𝒜 ^ 0
  | zero => simp
  --> ih : ∀ (A : Fin n → Matrix α α ℝ), (∀ (i : Fin n), A i ∈ 𝒜) → mprod A ∈ 𝒜 ^ n
  --> A : Fin (n + 1) → Matrix α α ℝ;  h : ∀ (i : Fin (n + 1)), A i ∈ 𝒜  ⊢ mprod A ∈ 𝒜 ^ (n + 1)
  | succ n ih => rw [mprod_succ, pow_succ']; /-> ⊢ (A 0 * mprod fun i => A i.succ) ∈ 𝒜 * 𝒜 ^ n -/ exact mul_mem_mul (h _) (ih _ fun _ => h _)

lemma holder_one [NeZero n] (hn : Even n) (A : Fin n → Matrix α α ℝ) (h1 : ∀ i, trace ((A i * (A i)ᵀ) ^ (n / 2)) ≤ 1) :
    trace (mprod A) ≤ 1 := by
  obtain ⟨h, e⟩ : ∃ h, n = (h + 1) + (h + 1) := by
    obtain ⟨k, hk⟩ := hn; /-> k : ℕ;  hk : n = k + k -/ exact ⟨k - 1, by have := NeZero.ne n; /-> this : n ≠ 0  ⊢ n = k - 1 + 1 + (k - 1 + 1) -/ omega⟩
  rw [show n / 2 = h + 1 by omega] at h1
  --> h1 : ∀ (i : Fin n), ((A i * (A i)ᵀ) ^ (h + 1)).trace ≤ 1
  obtain ⟨𝒜, hA⟩ : ∃ 𝒜 : Finset _, ∀ B, B ∈ 𝒜 ↔ (∃ i, A i = B) ∨ ∃ i, (A i)ᵀ = B :=
    ⟨univ.image A ∪ univ.image fun i => (A i)ᵀ, by simp⟩
  --> 𝒜 : Finset (Matrix α α ℝ);  hA : ∀ (B : Matrix α α ℝ), B ∈ 𝒜 ↔ (∃ i, A i = B) ∨ ∃ i, (A i)ᵀ = B
  have key := holder_half 𝒜 h (by simp only [hA]; rintro _ (⟨i, rfl⟩ | ⟨i, rfl⟩) <;> simp) (by
    --> ⊢ ∀ A ∈ 𝒜, ((Aᵀ * A) ^ (h + 1)).trace ≤ 1
    simp only [hA]; rintro _ (⟨i, rfl⟩ | ⟨i, rfl⟩)
    --> i : Fin n  ⊢ (((A i)ᵀ * A i) ^ (h + 1)).trace ≤ 1
    · rw [trace_pow_comm]; /-> ⊢ ((A i * (A i)ᵀ) ^ (h + 1)).trace ≤ 1 -/ exact h1 i
    --> i : Fin n  ⊢ (((A i)ᵀᵀ * (A i)ᵀ) ^ (h + 1)).trace ≤ 1
    · exact h1 i)
  --> key : ∀ U ∈ 𝒜 ^ (h + 1), fro U U ≤ 1
  have hm := mprod_mem 𝒜 A (by simp [hA])
  --> hm : mprod A ∈ 𝒜 ^ n
  generalize mprod A = U at hm
  --> U : Matrix α α ℝ;  hm : U ∈ 𝒜 ^ n  ⊢ U.trace ≤ 1
  rw [e, pow_add] at hm
  --> hm : U ∈ 𝒜 ^ (h + 1) * 𝒜 ^ (h + 1)
  obtain ⟨u, hu, v, hv, rfl⟩ := mem_mul.1 hm
  --> u : Matrix α α ℝ;  hu : u ∈ 𝒜 ^ (h + 1);  v : Matrix α α ℝ;  hv : v ∈ 𝒜 ^ (h + 1)
  --> hm : u * v ∈ 𝒜 ^ (h + 1) * 𝒜 ^ (h + 1)  ⊢ (u * v).trace ≤ 1
  have := two_fro_le u vᵀ
  --> this : 2 * fro u vᵀ ≤ fro u u + fro vᵀ vᵀ
  rw [fro_transpose, fro_eq, transpose_transpose] at this
  --> this : 2 * (u * v).trace ≤ fro u u + fro v v
  linarith [key u hu, key v hv]

theorem holder [NeZero n] (hn : Even n) (A : Fin n → Matrix α α ℝ) (c : Fin n → ℝ) (hc : ∀ i, 0 ≤ c i)
    (h : ∀ i, trace ((A i * (A i)ᵀ) ^ (n / 2)) ≤ c i ^ n) : trace (mprod A) ≤ ∏ i, c i := by
  have lim : Filter.Tendsto (fun ε : ℝ => ∏ i, (c i + ε)) (nhdsWithin 0 (Set.Ioi 0)) (nhds (∏ i, c i)) :=
    tendsto_nhdsWithin_of_tendsto_nhds (Continuous.tendsto' (by fun_prop) _ _ (by simp))
  refine ge_of_tendsto lim (eventually_nhdsWithin_of_forall fun ε (hε : 0 < ε) => ?_)
  --> ε : ℝ;  hε : 0 < ε  ⊢ (mprod A).trace ≤ ∏ i, (c i + ε)
  have hp (i) : 0 < c i + ε := by linarith [hc i]
  have := holder_one hn (fun i => (c i + ε)⁻¹ • A i) fun i => by
    --> i : Fin n  ⊢ (((c i + ε)⁻¹ • A i * ((c i + ε)⁻¹ • A i)ᵀ) ^ (n / 2)).trace ≤ 1
    rw [transpose_smul, smul_mul_smul_comm, smul_pow, trace_smul, ← sq, ← pow_mul, Nat.two_mul_div_two_of_even hn, inv_pow,
      smul_eq_mul, inv_mul_le_one₀ (pow_pos (hp i) _)]
    --> ⊢ ((A i * (A i)ᵀ) ^ (n / 2)).trace ≤ (c i + ε) ^ n
    exact (h i).trans (pow_le_pow_left₀ (hc i) (by linarith) _)
  --> this : (mprod fun i => (c i + ε)⁻¹ • A i).trace ≤ 1
  rwa [mprod_smul, trace_smul, prod_inv_distrib, smul_eq_mul, inv_mul_le_one₀ (prod_pos fun i _ => hp i)] at this

lemma holder_two [NeZero n] (hn : Even n) {A B : Matrix α α ℝ} (hA : Aᵀ = A) (hB : Bᵀ = B) {a b : ℝ} (ha : 0 ≤ a) (hb : 0 ≤ b)
    (h1 : trace (A ^ n) ≤ a ^ n) (h2 : trace (B ^ n) ≤ b ^ n) : trace (A * B ^ (n - 1)) ≤ a * b ^ (n - 1) := by
  obtain ⟨n, rfl⟩ := Nat.exists_eq_add_one_of_ne_zero (NeZero.ne n)
  --> hn : Even (n + 1);  h1 : (A ^ (n + 1)).trace ≤ a ^ (n + 1);  h2 : (B ^ (n + 1)).trace ≤ b ^ (n + 1)
  --> ⊢ (A * B ^ (n + 1 - 1)).trace ≤ a * b ^ (n + 1 - 1)
  have := holder hn (Fin.cons A fun _ => B) (Fin.cons a fun _ => b) (by simp [Fin.forall_fin_succ, ha, hb])
    (by simp [Fin.forall_fin_succ, hA, hB, ← sq, ← pow_mul, Nat.two_mul_div_two_of_even hn, h1, h2])
  --> this : (mprod (Fin.cons A fun x => B)).trace ≤ ∏ i, Fin.cons a (fun x => b) i
  simpa [mprod_succ] using this

def chain [NeZero n] (K : Matrix α α ℝ) (w : Fin n → α → ℝ) (f : Fin n → α → α) (ξ : Fin n → α) : ℝ :=
  ∏ i, w i (ξ i) * K (f i (ξ i)) (ξ (i + 1))

lemma sum_chain [NeZero n] (Q : Matrix α β ℝ) (w : Fin n → α → ℝ) (f : Fin n → α → α) :
    ∑ ξ, chain (Q * Qᵀ) w f ξ = trace (mprod fun i => Qᵀ * (diagonal (w i) * Q.submatrix (f i) id)) := by
  rw [← trace_mprod_comm, ← sum_cycle]
  --> ⊢ ∑ ξ, chain (Q * Qᵀ) w f ξ = ∑ p, ∏ i, (diagonal (w i) * Q.submatrix (f i) id * Qᵀ) (p i) (p (i + 1))
  simp only [chain, Matrix.mul_assoc, diagonal_mul]; /-> ⊢ ∑ ξ, ∏ i, w i (ξ i) * (Q * Qᵀ) (f i (ξ i)) (ξ (i + 1)) = ∑ x, ∏ x_1, w x_1 (x x_1) * (Q.submatrix (f x_1) id * Qᵀ) (x x_1) (x (x_1 + 1)) -/ rfl

def Preserves (K : Matrix α α ℝ) (f : α → α) : Prop := ∀ x y, K (f x) (f y) = K x y

lemma chain_holder [NeZero n] (hn : Even n) (Q : Matrix α β ℝ) (w : Fin n → α → ℝ) (f : Fin n → α → α)
    (hf : ∀ i, Preserves (Q * Qᵀ) (f i)) (c : Fin n → ℝ) (hc : ∀ i, 0 ≤ c i)
    (h : ∀ i, ∑ ξ : Fin n → α, chain (Q * Qᵀ) (fun _ => w i) (fun _ => id) ξ ≤ c i ^ n) :
    ∑ ξ, chain (Q * Qᵀ) w f ξ ≤ ∏ i, c i := by
  rw [sum_chain]
  --> ⊢ (mprod fun i => Qᵀ * (diagonal (w i) * Q.submatrix (f i) id)).trace ≤ ∏ i, c i
  refine holder hn _ c hc fun i => le_trans (le_of_eq ?_) (h i)
  --> i : Fin n
  --> ⊢ ((… * (Qᵀ * (diagonal (w i) * Q.submatrix (f i) id))ᵀ) ^ (n / 2)).trace = ∑ ξ, chain (Q * Qᵀ) (fun x => w i) (fun x => id) ξ
  have e : Q.submatrix (f i) id * (Q.submatrix (f i) id)ᵀ = Q * Qᵀ := by ext x y; /-> x y : α  ⊢ (Q.submatrix (f i) id * (Q.submatrix (f i) id)ᵀ) x y = (Q * Qᵀ) x y -/ exact hf i x y
  rw [sum_chain, mprod_const, submatrix_id_id]
  --> ⊢ … = ((Qᵀ * (diagonal (w i) * Q)) ^ n).trace
  generalize w i = u, Q.submatrix (f i) id = R at e
  --> u : α → ℝ;  R : Matrix α β ℝ;  e : R * Rᵀ = Q * Qᵀ
  --> ⊢ ((Qᵀ * (diagonal u * R) * (Qᵀ * (diagonal u * R))ᵀ) ^ (n / 2)).trace = ((Qᵀ * (diagonal u * Q)) ^ n).trace
  conv_rhs => rw [← Nat.two_mul_div_two_of_even hn, pow_mul, sq]
  --> ⊢ … = ((Qᵀ * (diagonal u * Q) * (Qᵀ * (diagonal u * Q))) ^ (n / 2)).trace
  simp only [transpose_mul, transpose_transpose, diagonal_transpose, Matrix.mul_assoc]
  --> ⊢ ((Qᵀ * (diagonal u * (R * (Rᵀ * (diagonal u * Q))))) ^ (n / 2)).trace = ((Qᵀ * (diagonal u * (Q * (Qᵀ * (diagonal u * Q))))) ^ (n / 2)).trace
  rw [← Matrix.mul_assoc R, e, Matrix.mul_assoc]

variable [NeZero m] [NeZero n]

/-- The partition function of a torus, with the bonds twisted by `f` and `g`. -/
def Z2 (K : Matrix α α ℝ) (w : Fin m → Fin n → α → ℝ) (f g : Fin m → Fin n → α → α) : ℝ :=
  ∑ ξ, chain (piM (Fin n) K) (fun i => chain K (w i) (g i)) (fun i r j => f i j (r j)) ξ

lemma Z2_eq (K : Matrix α α ℝ) (w : Fin m → Fin n → α → ℝ) (f g : Fin m → Fin n → α → α) :
    Z2 K w f g = ∑ ξ : Fin m → Fin n → α, ∏ i, ∏ j,
      w i j (ξ i j) * (K (f i j (ξ i j)) (ξ (i + 1) j) * K (g i j (ξ i j)) (ξ i (j + 1))) := by
  simp only [Z2, chain, piM, of_apply, ← prod_mul_distrib]
  --> ⊢ ∑ ξ, ∏ i, ∏ x, w i x (ξ i x) * K (g i x (ξ i x)) (ξ i (x + 1)) * K (f i x (ξ i x)) (ξ (i + 1) x) = …
  congr! 3; /-> x✝² : Fin m → Fin n → α;  a✝² : x✝² ∈ univ;  x✝¹ : Fin m;  a✝¹ : x✝¹ ∈ univ;  x✝ : Fin n;  a✝ : x✝ ∈ univ  ⊢ w x✝¹ x✝ (x✝² x✝¹ x✝) * K (g x✝¹ x✝ (x✝² x✝¹ x✝)) (x✝² x✝¹ (x✝ + 1)) * K (f x✝¹ x✝ (x✝² x✝¹ x✝)) (x✝² (x✝¹ + 1) x✝) = w x✝¹ x✝ (x✝² x✝¹ x✝) * (K (f x✝¹ x✝ (x✝² x✝¹ x✝)) (x✝² (x✝¹ + 1) x✝) * K (g x✝¹ x✝ (x✝² x✝¹ x✝)) (x✝² x✝¹ (x✝ + 1))) -/ ring

lemma Z2_swap (K : Matrix α α ℝ) (w : Fin m → Fin n → α → ℝ) (f g : Fin m → Fin n → α → α) :
    Z2 K w f g = Z2 K (fun j i => w i j) (fun j i => g i j) (fun j i => f i j) := by
  rw [Z2_eq, Z2_eq]
  --> ⊢ ∑ ξ, ∏ i, ∏ j, w i j (ξ i j) * (K (f i j (ξ i j)) (ξ (i + 1) j) * K (g i j (ξ i j)) (ξ i (j + 1))) = ∑ ξ, ∏ i, ∏ j, w j i (ξ i j) * (K (g j i (ξ i j)) (ξ (i + 1) j) * K (f j i (ξ i j)) (ξ i (j + 1)))
  refine Fintype.sum_equiv (Equiv.piComm _) _ _ fun ξ => ?_
  --> ξ : Fin m → Fin n → α
  --> ⊢ … = ∏ i, ∏ j, w j i ((Equiv.piComm fun a b => α) ξ i j) * (K (g j i ((Equiv.piComm fun a b => α) ξ i j)) ((Equiv.piComm fun a b => α) ξ (i + 1) j) * K (f j i ((Equiv.piComm fun a b => α) ξ i j)) ((Equiv.piComm fun a b => α) ξ i (j + 1)))
  rw [Finset.prod_comm]
  --> ⊢ ∏ y, ∏ x, w x y (ξ x y) * (K (f x y (ξ x y)) (ξ (x + 1) y) * K (g x y (ξ x y)) (ξ x (y + 1))) = …
  congr! 3; /-> x✝¹ : Fin n;  a✝¹ : x✝¹ ∈ univ;  x✝ : Fin m;  a✝ : x✝ ∈ univ  ⊢ K (f x✝ x✝¹ (ξ x✝ x✝¹)) (ξ (x✝ + 1) x✝¹) * K (g x✝ x✝¹ (ξ x✝ x✝¹)) (ξ x✝ (x✝¹ + 1)) = K (g x✝ x✝¹ ((Equiv.piComm fun a b => α) ξ x✝¹ x✝)) ((Equiv.piComm fun a b => α) ξ (x✝¹ + 1) x✝) * K (f x✝ x✝¹ ((Equiv.piComm fun a b => α) ξ x✝¹ x✝)) ((Equiv.piComm fun a b => α) ξ x✝¹ (x✝ + 1)) -/ exact mul_comm _ _

def Zt (K : Matrix α α ℝ) (w : α → ℝ) (m n : ℕ) [NeZero m] [NeZero n] : ℝ :=
  Z2 K (fun (_ : Fin m) (_ : Fin n) => w) (fun _ _ => id) (fun _ _ => id)

lemma Zt_swap (K : Matrix α α ℝ) (w : α → ℝ) : Zt K w m n = Zt K w n m := by rw [Zt, Z2_swap, Zt]

lemma Z2_step (hm : Even m) (Q : Matrix α β ℝ) (w : Fin m → Fin n → α → ℝ) (f g : Fin m → Fin n → α → α)
    (hf : ∀ i j, Preserves (Q * Qᵀ) (f i j)) (c : Fin m → ℝ) (hc : ∀ i, 0 ≤ c i)
    (h : ∀ i, Z2 (Q * Qᵀ) (fun j (_ : Fin m) => w i j) (fun j _ => g i j) (fun _ _ => id) ≤ c i ^ m) :
    Z2 (Q * Qᵀ) w f g ≤ ∏ i, c i := by
  rw [Z2, ← piM_gram]
  --> ⊢ ∑ ξ, chain (piM (Fin n) Q * (piM (Fin n) Q)ᵀ) (fun i => chain (Q * Qᵀ) (w i) (g i)) (fun i r j => f i j (r j)) ξ ≤ ∏ i, c i
  refine chain_holder hm _ _ _ (fun i x y => ?_) c hc fun i => ?_ <;> rw [piM_gram]
  --> i : Fin m;  x y : Fin n → α
  --> ⊢ (piM (Fin n) (Q * Qᵀ) (fun j => f i j (x j)) fun j => f i j (y j)) = piM (Fin n) (Q * Qᵀ) x y
  · simp only [piM, of_apply, hf _ _ _ _]
  --> i : Fin m
  --> ⊢ ∑ ξ, chain (piM (Fin n) (Q * Qᵀ)) (fun x => chain (Q * Qᵀ) (w i) (g i)) (fun x => id) ξ ≤ c i ^ m
  · have := h i
    --> this : (Z2 (Q * Qᵀ) (fun j x => w i j) (fun j x => g i j) fun x x_1 => id) ≤ c i ^ m
    rwa [Z2_swap, Z2] at this

theorem chessboard (hm : Even m) (hn : Even n) (Q : Matrix α β ℝ) (w : Fin m → Fin n → α → ℝ) (f g : Fin m → Fin n → α → α)
    (hf : ∀ i j, Preserves (Q * Qᵀ) (f i j)) (hg : ∀ i j, Preserves (Q * Qᵀ) (g i j)) (c : Fin m → Fin n → ℝ)
    (hc : ∀ i j, 0 ≤ c i j) (h : ∀ i j, Zt (Q * Qᵀ) (w i j) m n ≤ c i j ^ (m * n)) :
    Z2 (Q * Qᵀ) w f g ≤ ∏ i, ∏ j, c i j := by
  refine Z2_step hm Q w f g hf _ (fun i => prod_nonneg fun j _ => hc i j) fun i => ?_
  --> i : Fin m  ⊢ (Z2 (Q * Qᵀ) (fun j x => w i j) (fun j x => g i j) fun x x_1 => id) ≤ (∏ j, c i j) ^ m
  rw [← prod_pow]
  --> ⊢ (Z2 (Q * Qᵀ) (fun j x => w i j) (fun j x => g i j) fun x x_1 => id) ≤ ∏ x, c i x ^ m
  refine Z2_step hn Q _ _ _ (fun j _ => hg i j) _ (fun j => pow_nonneg (hc i j) _) fun j => ?_
  --> j : Fin n  ⊢ (Z2 (Q * Qᵀ) (fun j_1 x => w i j) (fun j x => id) fun x x_1 => id) ≤ (c i j ^ m) ^ n
  rw [← pow_mul]; /-> ⊢ (Z2 (Q * Qᵀ) (fun j_1 x => w i j) (fun j x => id) fun x x_1 => id) ≤ c i j ^ (m * n) -/ exact h i j

end
end Ising

end

section -- T.Spec


/-! Spectral decompositions. -/
namespace Ising
open Finset Matrix
noncomputable section
set_option maxHeartbeats 200000
set_option autoImplicit false

variable {α β : Type} [Fintype α] [DecidableEq α] [Fintype β] {A : Matrix α α ℝ}

structure Eig (A : Matrix α α ℝ) where
  ev : α → ℝ
  U : Matrix α α ℝ
  orth : U * Uᵀ = 1
  eq : A = Uᵀ * diagonal ev * U

lemma eig_nonempty (h : Aᵀ = A) : Nonempty (Eig A) := by
  have hA : A.IsHermitian := isHermitian_iff_isSymm.2 h
  refine ⟨hA.eigenvalues, (hA.eigenvectorUnitary : Matrix α α ℝ)ᵀ, ?_, ?_⟩
  --> ⊢ (↑hA.eigenvectorUnitary)ᵀ * (↑hA.eigenvectorUnitary)ᵀᵀ = 1
  · simpa [star_eq_conjTranspose] using hA.eigenvectorUnitary.2.1
  --> ⊢ A = (↑hA.eigenvectorUnitary)ᵀᵀ * diagonal hA.eigenvalues * (↑hA.eigenvectorUnitary)ᵀ
  · simpa [star_eq_conjTranspose] using hA.spectral_theorem

def eig (h : Aᵀ = A) : Eig A := (eig_nonempty h).some

/-- The quadratic form of a matrix. -/
def qf (A : Matrix β β ℝ) (x : β → ℝ) : ℝ := x ⬝ᵥ A *ᵥ x

lemma qf_eq (A : Matrix β β ℝ) (x : β → ℝ) : qf A x = ∑ i, ∑ j, x i * x j * A i j := by
  simp only [qf, dotProduct, mulVec, Finset.mul_sum]; congr! 2; /-> x✝¹ : β;  a✝¹ : x✝¹ ∈ univ;  x✝ : β;  a✝ : x✝ ∈ univ  ⊢ x x✝¹ * (A x✝¹ x✝ * x x✝) = x x✝¹ * x x✝ * A x✝¹ x✝ -/ ring

omit [DecidableEq α] in
lemma qf_conj (A : Matrix α α ℝ) (U : Matrix α β ℝ) (x : β → ℝ) : qf (Uᵀ * A * U) x = qf A (U *ᵥ x) := by
  rw [qf, qf, ← mulVec_mulVec, ← mulVec_mulVec, dotProduct_mulVec, vecMul_transpose]

lemma qf_diag (d x : α → ℝ) : qf (diagonal d) x = ∑ i, x i ^ 2 * d i := by
  simp only [qf, dotProduct, mulVec_diagonal]; congr! 1; /-> x✝ : α;  a✝ : x✝ ∈ univ  ⊢ x x✝ * (d x✝ * x x✝) = x x✝ ^ 2 * d x✝ -/ ring

lemma psd_iff {A : Matrix β β ℝ} : A.PosSemidef ↔ Aᵀ = A ∧ ∀ x, 0 ≤ qf A x := by
  simp [posSemidef_iff_dotProduct_mulVec, qf, Matrix.IsSymm]

namespace Eig
variable (E : Eig A)
lemma orth' : E.Uᵀ * E.U = 1 := mul_eq_one_comm.1 E.orth

def fn (d : α → ℝ) : Matrix α α ℝ := E.Uᵀ * diagonal d * E.U

lemma fn_mul (d e : α → ℝ) : E.fn d * E.fn e = E.fn fun i => d i * e i := by
  simp only [fn, ← diagonal_mul_diagonal, mul_assoc]; /-> ⊢ E.Uᵀ * (diagonal d * (E.U * (E.Uᵀ * (diagonal e * E.U)))) = E.Uᵀ * (diagonal d * (diagonal e * E.U)) -/ rw [← mul_assoc E.U, E.orth, one_mul]
lemma fn_one : E.fn (fun _ => 1) = 1 := by simp [fn, orth']
lemma fn_symm (d : α → ℝ) : (E.fn d)ᵀ = E.fn d := by simp [fn, mul_assoc]

lemma pow (k : ℕ) : A ^ k = E.fn fun i => E.ev i ^ k := by
  induction k with
  --> ⊢ A ^ 0 = E.fn fun i => E.ev i ^ 0
  | zero => simp [fn_one]
  --> ih : A ^ k = E.fn fun i => E.ev i ^ k  ⊢ A ^ (k + 1) = E.fn fun i => E.ev i ^ (k + 1)
  | succ k ih => simp only [pow_succ, ← fn_mul, ih]; /-> ⊢ (E.fn fun i => E.ev i ^ k) * A = (E.fn fun i => E.ev i ^ k) * E.fn E.ev -/ exact congrArg _ E.eq

lemma trace_pow (k : ℕ) : trace (A ^ k) = ∑ i, E.ev i ^ k := by
  rw [E.pow, fn, trace_mul_cycle, E.orth, one_mul, trace_diagonal]

lemma qf_pow (x : α → ℝ) (k : ℕ) : qf (A ^ k) x = ∑ i, (E.U *ᵥ x) i ^ 2 * E.ev i ^ k := by
  rw [E.pow, fn, qf_conj, qf_diag]

lemma qf_back (y : α → ℝ) (k : ℕ) : qf (A ^ k) (E.Uᵀ *ᵥ y) = ∑ i, y i ^ 2 * E.ev i ^ k := by
  rw [E.qf_pow, mulVec_mulVec, E.orth, one_mulVec]

lemma qf_row (i : α) (k : ℕ) : qf (A ^ k) (E.Uᵀ *ᵥ Pi.single i 1) = E.ev i ^ k := by
  rw [qf_back]; /-> ⊢ ∑ i_1, Pi.single i 1 i_1 ^ 2 * E.ev i_1 ^ k = E.ev i ^ k -/ simp [Pi.single_apply]

lemma nn (h : ∀ x, 0 ≤ qf A x) (i : α) : 0 ≤ E.ev i := by
  have := E.qf_row i 1
  --> this : qf (A ^ 1) (E.Uᵀ *ᵥ Pi.single i 1) = E.ev i ^ 1
  rw [pow_one, pow_one] at this
  --> this : qf A (E.Uᵀ *ᵥ Pi.single i 1) = E.ev i
  exact this ▸ h _
end Eig

def sqw (w : α → ℝ) : Matrix α α ℝ := diagonal fun x => √(w x)

lemma sqw_sq {w : α → ℝ} (hw : ∀ x, 0 ≤ w x) : sqw w * sqw w = diagonal w := by simp [sqw, hw]

def symT (K : Matrix α α ℝ) (w : α → ℝ) : Matrix α α ℝ := sqw w * (K * sqw w)

lemma symT_symm (Q : Matrix α β ℝ) (w : α → ℝ) : (symT (Q * Qᵀ) w)ᵀ = symT (Q * Qᵀ) w := by
  simp [symT, sqw, Matrix.mul_assoc]

lemma trace_symT (K : Matrix α α ℝ) {w : α → ℝ} (hw : ∀ x, 0 ≤ w x) (n : ℕ) [NeZero n] :
    trace (symT K w ^ n) = trace ((K * diagonal w) ^ n) := by
  rw [symT, trace_pow_comm, mul_assoc, sqw_sq hw]

lemma top_eigenvalue [DecidableEq β] [Nonempty α] (Q : Matrix α β ℝ) {w : α → ℝ} (hw : ∀ x, 0 ≤ w x) : ∃ Λ : ℝ, 0 ≤ Λ ∧
    (∀ n, NeZero n → Λ ^ n ≤ trace ((Q * Qᵀ * diagonal w) ^ n)) ∧ ∀ u i j,
      qf (diagonal w * (Q * Qᵀ * diagonal w) ^ (i + j)) u ≤ Λ ^ i * qf (diagonal w * (Q * Qᵀ * diagonal w) ^ j) u := by
  have E := eig (symT_symm Q w)
  --> E : Eig (symT (Q * Qᵀ) w)
  have h0 := E.nn fun x => by
    --> x : α → ℝ  ⊢ 0 ≤ qf (symT (Q * Qᵀ) w) x
    rw [show symT (Q * Qᵀ) w = (Qᵀ * sqw w)ᵀ * diagonal (fun _ : β => (1 : ℝ)) * (Qᵀ * sqw w) by
      simp [symT, sqw, Matrix.mul_assoc], qf_conj]
    --> ⊢ 0 ≤ qf (diagonal fun x => 1) ((Qᵀ * sqw w) *ᵥ x)
    rw [qf_diag]; /-> ⊢ 0 ≤ ∑ i, ((Qᵀ * sqw w) *ᵥ x) i ^ 2 * 1 -/ positivity
  --> h0 : ∀ (i : α), 0 ≤ E.ev i
  obtain ⟨m, hm⟩ := Finite.exists_max E.ev
  --> m : α;  hm : ∀ (x : α), E.ev x ≤ E.ev m
  refine ⟨E.ev m, h0 m, fun n _ => ?_, fun u i j => ?_⟩
  --> n : ℕ;  x✝ : NeZero n  ⊢ E.ev m ^ n ≤ ((Q * Qᵀ * diagonal w) ^ n).trace
  · rw [← trace_symT _ hw, E.trace_pow]; /-> ⊢ E.ev m ^ n ≤ ∑ i, E.ev i ^ n -/ exact le_sum (fun i => E.ev i ^ n) (fun i => pow_nonneg (h0 i) _) m
  --> u : α → ℝ;  i j : ℕ  ⊢ … ≤ E.ev m ^ i * …
  have e (j : ℕ) : diagonal w * (Q * Qᵀ * diagonal w) ^ j = (sqw w)ᵀ * symT (Q * Qᵀ) w ^ j * sqw w := by
    rw [symT, mul_assoc, mul_pow_slide, mul_assoc, ← mul_assoc, show (sqw w)ᵀ = sqw w by simp [sqw], sqw_sq hw]
  simp only [e, qf_conj, E.qf_pow, Finset.mul_sum]
  --> ⊢ ∑ i_1, (E.U *ᵥ sqw w *ᵥ u) i_1 ^ 2 * E.ev i_1 ^ (i + j) ≤ ∑ i_1, E.ev m ^ i * ((E.U *ᵥ sqw w *ᵥ u) i_1 ^ 2 * E.ev i_1 ^ j)
  refine sum_le_sum fun k _ => ?_
  --> k : α;  x✝ : k ∈ univ
  --> ⊢ (E.U *ᵥ sqw w *ᵥ u) k ^ 2 * E.ev k ^ (i + j) ≤ E.ev m ^ i * ((E.U *ᵥ sqw w *ᵥ u) k ^ 2 * E.ev k ^ j)
  have := h0 k
  --> this : 0 ≤ E.ev k
  rw [pow_add, mul_left_comm]; gcongr; /-> ⊢ E.ev k ≤ E.ev m -/ exact hm k

end
end Ising

end

section -- T.Model



/-! Layers of spins on a torus, with an arbitrary weight for each column. -/
namespace Ising
open Finset Matrix
noncomputable section
set_option maxHeartbeats 200000
set_option autoImplicit false

class HasE (V : Type) where
  e : Fin 2 → V

abbrev Tor (m n : ℕ) := Fin m × Fin n

instance (m n : ℕ) [NeZero m] [NeZero n] : HasE (Tor m n) := ⟨![(1, 0), (0, 1)]⟩

variable {V ι : Type} [AddCommGroup V] [HasE V]

def grad (η : V → Sp) (b : V × Fin 2) : Sp := η b.1 + η (b.1 + HasE.e b.2)

lemma grad_add (η ζ : V → Sp) : grad (η + ζ) = grad η + grad ζ := by ext b; /-> b : V × Fin 2  ⊢ grad (η + ζ) b = (grad η + grad ζ) b -/ exact add_add_add_comm ..
@[simp] lemma grad_const (s : Sp) : grad (fun _ : V => s) = 0 := by ext b; /-> b : V × Fin 2  ⊢ grad (fun x => s) b = 0 b -/ simp [grad]
@[simp] lemma grad_zero : grad (0 : V → Sp) = 0 := grad_const 0
@[simp] lemma grad_one : grad (1 : V → Sp) = 0 := grad_const 1

variable [Fintype V] [DecidableEq V] [Fintype ι] [DecidableEq ι]

def KK (ι : Type) [Fintype ι] : Matrix (ι → Sp) (ι → Sp) ℝ := of fun σ τ => kk (σ + τ)

lemma KK_gram (ι : Type) [Fintype ι] [DecidableEq ι] : ∃ Q : Matrix (ι → Sp) (ι → Fin 2) ℝ, Q * Qᵀ = KK ι := by
  refine ⟨piM ι (of fun s => if s = 0 then ![1, 0] else ![X, √(1 - X * X)]), ?_⟩
  --> ⊢ piM ι (of fun s => if s = 0 then ![1, 0] else ![X, √(1 - X * X)]) * (piM ι (of fun s => if s = 0 then ![1, 0] else ![X, √(1 - X * X)]))ᵀ = KK ι
  have : 0 ≤ 1 - X * X := sub_nonneg.2 (mul_le_one₀ X_le_one X_nn X_le_one)
  rw [piM_gram]; ext σ τ
  --> σ τ : ι → Sp  ⊢ piM ι (… * …ᵀ) σ τ = KK ι σ τ
  refine prod_congr rfl fun i _ => ?_
  --> i : ι;  x✝ : i ∈ univ  ⊢ … (σ i) (τ i) = bw ((σ + τ) i)
  rcases (σ i).cases with h | h <;> rcases (τ i).cases with h' | h' <;> simp [Matrix.mul_apply, h, h', Real.mul_self_sqrt this]

abbrev col (η : ι → V → Sp) (v : V) : ι → Sp := fun z => η z v

def cw (w : V → (ι → Sp) → ℝ) (η : ι → V → Sp) : ℝ := (∏ v, w v (col η v)) * ∏ z, kk (grad (η z))

variable (V) in
def ZC (w : (ι → Sp) → ℝ) : ℝ := ∑ η, cw (fun _ : V => w) η

/-- A column weight for which the column of zeros is a ground state. -/
structure Weight (w : (ι → Sp) → ℝ) : Prop where
  pos : ∀ c, 0 < w c
  zero : w 0 = 1

variable {w : (ι → Sp) → ℝ}

lemma cw_nn {w : V → (ι → Sp) → ℝ} (h : ∀ v c, 0 ≤ w v c) (η : ι → V → Sp) : 0 ≤ cw w η :=
  mul_nonneg (prod_nonneg fun _ _ => h _ _) (prod_nonneg fun _ _ => kk_nn _)

lemma Weight.nn (h : Weight w) (c) : 0 ≤ w c := (h.pos c).le

lemma Weight.one_le (h : Weight w) : 1 ≤ ZC V w :=
  le_trans (by simp [cw, show col (0 : ι → V → Sp) = fun _ => 0 from rfl, h.zero]) (le_sum _ (cw_nn fun _ => h.nn) 0)

lemma Weight.ZC_pos (h : Weight w) : 0 < ZC V w := one_pos.trans_le h.one_le

variable (V) in
def Weight.gibbs (h : Weight w) : Pr (ι → V → Sp) := .of (cw fun _ => w) (cw_nn fun _ => h.nn) h.ZC_pos

lemma Weight.E_eq (h : Weight w) (f) : (h.gibbs V).E f = (∑ η, cw (fun _ => w) η * f η) / ZC V w := Pr.E_of ..

lemma cw_mul (w f : V → (ι → Sp) → ℝ) (η) : cw (fun v c => w v c * f v c) η = cw w η * ∏ v, f v (col η v) := by
  rw [cw, cw, prod_mul_distrib, mul_right_comm]

lemma Weight.E_prod (h : Weight w) (f : (ι → Sp) → ℝ) :
    (h.gibbs V).E (fun η => ∏ v, f (col η v)) = ZC V (fun c => w c * f c) / ZC V w := by
  simp only [h.E_eq, ZC, cw_mul]

lemma cw_eq (w : V → (ι → Sp) → ℝ) (η) : cw w η = ∏ v, w v (col η v) * ∏ d, KK ι (col η v) (col η (v + HasE.e d)) := by
  rw [cw, prod_mul_distrib, ← Fintype.prod_prod_type']
  --> ⊢ (∏ v, w v (col η v)) * ∏ z, kk (grad (η z)) = (∏ x, w x (col η x)) * ∏ x, KK ι (col η x.1) (col η (x.1 + HasE.e x.2))
  exact congrArg _ Finset.prod_comm

lemma Weight.E_symm (h : Weight w) (R : Equiv.Perm (ι → Sp)) (hR : Preserves (KK ι) R) (hw : ∀ c, w (R c) = w c) (u : V) (f) :
    (h.gibbs V).E (fun η => f fun z v => R (col η (u + v)) z) = (h.gibbs V).E f := by
  rw [h.E_eq, h.E_eq]; congr 1
  --> ⊢ (∑ η, cw (fun x => w) η * f fun z v => R (col η (u + v)) z) = ∑ η, cw (fun x => w) η * f η
  refine Fintype.sum_bijective (fun η z v => R (col η (u + v)) z) (Finite.injective_iff_bijective.1 fun a b e => ?_) _ _ fun η => ?_
  --> a b : ι → V → Sp;  e : (fun z v => R (col a (u + v)) z) = fun z v => R (col b (u + v)) z  ⊢ a = b
  · ext z v
    --> z : ι;  v : V  ⊢ a z v = b z v
    simpa using congrFun (R.injective (funext fun z => congrFun₂ e z (v - u))) z
  --> η : ι → V → Sp
  --> ⊢ (cw (fun x => w) η * f fun z v => R (col η (u + v)) z) = (cw (fun x => w) fun z v => R (col η (u + v)) z) * f fun z v => R (col η (u + v)) z
  · rw [cw_eq, cw_eq, ← Equiv.prod_comp (Equiv.addLeft u)]
    --> ⊢ ((∏ i, w (col η ((Equiv.addLeft u) i)) * ∏ d, KK ι (col η ((Equiv.addLeft u) i)) (col η ((Equiv.addLeft u) i + HasE.e d))) * f fun z v => R (col η (u + v)) z) = (∏ v, w (col (fun z v => R (col η (u + v)) z) v) * ∏ d, KK ι (col (fun z v => R (col η (u + v)) z) v) (col (fun z v => R (col η (u + v)) z) (v + HasE.e d))) * f fun z v => R (col η (u + v)) z
    unfold col
    simp only [hw, hR _ _, Equiv.coe_addLeft, add_assoc]

lemma ZC_smul (c : ℝ) (w : (ι → Sp) → ℝ) : ZC V (fun s => w s * c) = ZC V w * c ^ Fintype.card V := by
  simp [ZC, cw_mul, Finset.sum_mul]

lemma ZC_mono {w w' : (ι → Sp) → ℝ} (h0 : ∀ c, 0 ≤ w c) (h : ∀ c, w c ≤ w' c) : ZC V w ≤ ZC V w' :=
  sum_le_sum fun _ _ => mul_le_mul_of_nonneg_right (prod_le_prod (fun _ _ => h0 _) fun _ _ => h _) (prod_nonneg fun _ _ => kk_nn _)

lemma ZC_one : ZC V (fun _ : ι → Sp => 1) = (∑ η : V → Sp, kk (grad η)) ^ Fintype.card ι := by
  rw [← card_univ, ← prod_const, Fintype.prod_sum]; /-> ⊢ (ZC V fun x => 1) = ∑ x, ∏ i, kk (grad (x i)) -/ simp [ZC, cw]

variable {m n : ℕ} [NeZero m] [NeZero n]

@[simp] lemma e_zero : (HasE.e 0 : Tor m n) = (1, 0) := rfl
@[simp] lemma e_one : (HasE.e 1 : Tor m n) = (0, 1) := rfl

lemma sum_eq_Z2 (w : Tor m n → (ι → Sp) → ℝ) (Γ : ι → Tor m n × Fin 2 → Sp) :
    ∑ η, (∏ v, w v (col η v)) * ∏ z, kk (grad (η z) + Γ z) =
      Z2 (KK ι) (fun i j => w (i, j)) (fun i j c => c + col Γ ((i, j), 0)) (fun i j c => c + col Γ ((i, j), 1)) := by
  rw [Z2_eq]
  --> ⊢ … = ∑ ξ, ∏ i, ∏ j, w (i, j) (ξ i j) * (KK ι (ξ i j + col Γ ((i, j), 0)) (ξ (i + 1) j) * KK ι (ξ i j + col Γ ((i, j), 1)) (ξ i (j + 1)))
  refine Fintype.sum_equiv ⟨fun η i j => col η (i, j), fun ξ z v => ξ v.1 v.2 z, fun _ => rfl, fun _ => rfl⟩ _ _ fun η => ?_
  --> η : ι → Fin m × Fin n → Sp  ⊢ (long)
  simp only [kk]
  rw [Finset.prod_comm]
  simp [Fintype.prod_prod_type, prod_mul_distrib, KK, kk, grad, add_right_comm]

lemma sum_cw (w : Tor m n → (ι → Sp) → ℝ) : ∑ η, cw w η = Z2 (KK ι) (fun i j => w (i, j)) (fun _ _ => id) fun _ _ => id := by
  have := sum_eq_Z2 w 0
  --> this : ∑ η, (∏ v, w v (col η v)) * ∏ z, kk (grad (η z) + 0 z) = Z2 (KK ι) (fun i j => w (i, j)) (fun i j c => c + col 0 ((i, j), 0)) fun i j c => c + col 0 ((i, j), 1)
  simp only [show ∀ b, col (0 : ι → Tor m n × Fin 2 → Sp) b = 0 from fun _ => rfl, Pi.zero_apply, add_zero] at this
  --> this : ∑ x, (∏ v, w v (col x v)) * ∏ x_1, kk (grad (x x_1)) = Z2 (KK ι) (fun i j => w (i, j)) (fun i j c => c) fun i j c => c
  exact this

lemma ZC_eq_Zt (w : (ι → Sp) → ℝ) : ZC (Tor m n) w = Zt (KK ι) w m n := sum_cw _

lemma KK_preserves (g : ι → Sp) : Preserves (KK ι) (· + g) := fun a b => by
  --> ⊢ KK ι ((fun x => x + g) a) ((fun x => x + g) b) = KK ι a b
  simp [KK, add_add_add_comm a g]

theorem master (hm : Even m) (hn : Even n) (w : Tor m n → (ι → Sp) → ℝ) (hw : ∀ v c, 0 ≤ w v c) (c : Tor m n → ℝ)
    (hc : ∀ v, 0 ≤ c v) (h : ∀ v, ZC (Tor m n) (w v) ≤ c v ^ (m * n)) (Γ : ι → Finset (Tor m n × Fin 2)) :
    ∑ η, cw w η * ind (∀ z, Γ z ⊆ ones (grad (η z))) ≤ (∏ z, X ^ #(Γ z)) * ∏ v, c v := by
  obtain ⟨Q, hQ⟩ := KK_gram ι
  --> Q : Matrix (ι → Sp) (ι → Fin 2) ℝ;  hQ : Q * Qᵀ = KK ι
  have key : ∑ η, (∏ v, w v (col η v)) * ∏ z, kk (grad (η z) + chi (Γ z)) ≤ ∏ v, c v := by
    rw [sum_eq_Z2, Fintype.prod_prod_type, ← hQ]
    --> ⊢ (Z2 (Q * Qᵀ) (fun i j => w (i, j)) (fun i j c => c + col (fun z => chi (Γ z)) ((i, j), 0)) fun i j c => c + col (fun z => chi (Γ z)) ((i, j), 1)) ≤ ∏ x, ∏ y, c (x, y)
    refine chessboard hm hn Q _ _ _ (fun _ _ => hQ ▸ KK_preserves _) (fun _ _ => hQ ▸ KK_preserves _) _ (fun _ _ => hc _) fun i j => ?_
    --> i : Fin m;  j : Fin n  ⊢ Zt (Q * Qᵀ) (w (i, j)) m n ≤ c (i, j) ^ (m * n)
    rw [hQ, ← ZC_eq_Zt]; /-> ⊢ ZC (Tor m n) (w (i, j)) ≤ c (i, j) ^ (m * n) -/ exact h _
  have := X_nn
  --> this : 0 ≤ X
  grw [← key, Finset.mul_sum]
  --> ⊢ … ≤ ∑ i, (∏ z, X ^ #(Γ z)) * ((∏ v, w v (col i v)) * ∏ z, kk (grad (i z) + chi (Γ z)))
  refine sum_le_sum fun η _ => ?_
  --> η : ι → Tor m n → Sp;  x✝ : η ∈ univ
  --> ⊢ … ≤ (∏ z, X ^ #(Γ z)) * ((∏ v, w v (col η v)) * ∏ z, kk (grad (η z) + chi (Γ z)))
  rw [cw, mul_assoc, mul_left_comm (∏ z, X ^ _)]
  --> ⊢ (∏ v, w v (col η v)) * ((∏ z, kk (grad (η z))) * …) ≤ (∏ v, w v (col η v)) * ((∏ z, X ^ #(Γ z)) * ∏ z, kk (grad (η z) + chi (Γ z)))
  refine mul_le_mul_of_nonneg_left ?_ (prod_nonneg fun _ _ => hw _ _)
  --> ⊢ (∏ z, kk (grad (η z))) * … ≤ (∏ z, X ^ #(Γ z)) * ∏ z, kk (grad (η z) + chi (Γ z))
  simpa [prod_mul_distrib, prod_ind] using
    prod_le_prod (s := univ) (fun _ _ => mul_nonneg (kk_nn _) (ind_nn _)) fun z _ => kk_twist (grad (η z)) (Γ z)

/-- Random layers in which each broken bond costs a factor `X`. -/
def Peierls {Ω : Type} [Fintype Ω] (μ : Pr Ω) (η : Ω → ι → V → Sp) : Prop :=
  ∀ Γ : ι → Finset (V × Fin 2), μ.P (fun ω => ∀ z, Γ z ⊆ ones (grad (η ω z))) ≤ ∏ z, X ^ #(Γ z)

theorem Weight.master (h : Weight w) (hm : Even m) (hn : Even n) (A : Tor m n → (ι → Sp) → Prop) (c : Tor m n → ℝ)
    (hc : ∀ v, 0 ≤ c v) (hA : ∀ v, ZC (Tor m n) (fun s => w s * ind (A v s)) ≤ c v ^ (m * n) * ZC (Tor m n) w)
    (Γ : ι → Finset (Tor m n × Fin 2)) :
    (h.gibbs (Tor m n)).P (fun η => (∀ v, A v (col η v)) ∧ ∀ z, Γ z ⊆ ones (grad (η z))) ≤ (∏ z, X ^ #(Γ z)) * ∏ v, c v := by
  have hZ := h.ZC_pos (V := Tor m n)
  --> hZ : 0 < ZC (Tor m n) w
  obtain ⟨r, hr, e⟩ : ∃ r, 0 ≤ r ∧ r ^ (m * n) = ZC (Tor m n) w :=
    ⟨_, by positivity, Real.rpow_inv_natCast_pow hZ.le (NeZero.ne _)⟩
  rw [Pr.P, h.E_eq, div_le_iff₀ hZ]
  --> ⊢ ∑ η, cw (fun x => w) η * ind ((∀ (v : Tor m n), A v (col η v)) ∧ ∀ (z : ι), Γ z ⊆ ones (grad (η z))) ≤ ((∏ z, X ^ #(Γ z)) * ∏ v, c v) * ZC (Tor m n) w
  have := Ising.master hm hn (fun v s => w s * ind (A v s)) (fun _ _ => mul_nonneg (h.nn _) (ind_nn _)) (fun v => c v * r)
    (fun v => mul_nonneg (hc v) hr) (fun v => by rw [mul_pow, e]; exact hA v) Γ
  --> this : ∑ η, cw (fun v s => w s * ind (A v s)) η * ind (∀ (z : ι), Γ z ⊆ ones (grad (η z))) ≤ (∏ z, X ^ #(Γ z)) * ∏ v, c v * r
  simpa only [cw_mul, prod_ind, ind_and, prod_mul_distrib, prod_const, card_univ, Fintype.card_prod, Fintype.card_fin, e,
    mul_assoc, mem_univ, forall_const] using this

lemma Weight.peierls (h : Weight w) (hm : Even m) (hn : Even n) : Peierls (h.gibbs (Tor m n)) id := fun Γ => by
  --> ⊢ ((gibbs (Tor m n) h).P fun ω => ∀ (z : ι), Γ z ⊆ ones (grad (id ω z))) ≤ ∏ z, X ^ #(Γ z)
  simpa using h.master hm hn (fun _ _ => True) (fun _ => 1) (by simp) (by simp) Γ

lemma Peierls.layer {Ω : Type} [Fintype Ω] {μ : Pr Ω} {η : Ω → ι → V → Sp} (h : Peierls μ η) (z : ι) (Γ : Finset (V × Fin 2)) :
    μ.P (fun ω => Γ ⊆ ones (grad (η ω z))) ≤ X ^ #Γ := by
  refine (μ.P_mono fun ω hω y => ?_).trans ((h fun y => if y = z then Γ else ∅).trans ?_)
  --> ω : Ω;  hω : Γ ⊆ ones (grad (η ω z));  y : ι  ⊢ (if y = z then Γ else ∅) ⊆ ones (grad (η ω y))
  · split_ifs with e <;> simp [*]
  --> ⊢ ∏ z_1, X ^ #(if z_1 = z then Γ else ∅) ≤ X ^ #Γ
  · simp [apply_ite Finset.card]

end
end Ising

end

section -- T.FK


/-! Correlation inequalities from the random-cluster expansion. -/
namespace Ising
open Finset
noncomputable section
set_option maxHeartbeats 200000
set_option autoImplicit false

variable {G B : Type} [AddCommGroup G] [Fintype B]

lemma fk {S T : Finset G} (a : B → ℝ) (c : ℝ) (ha : ∀ b, 0 ≤ a b) (hc : 0 ≤ c) (p q : G → B → Prop)
    (h : ∀ y ∈ S, ∃ g, ∀ x ∈ S, x + g ∈ T ∧ ∀ b, p y b → p x b → q (x + g) b) :
    ∑ x ∈ S, ∏ b, (c * ind (p x b) + a b) ≤ ∑ x ∈ T, ∏ b, (c * ind (q x b) + a b) := by
  classical
  simp only [prod_add, prod_mul_distrib, prod_ind]
  --> ⊢ ∑ x ∈ S, ∑ x_1 ∈ univ.powerset, (∏ x ∈ x_1, c) * ind (∀ i ∈ x_1, p x i) * ∏ i ∈ univ \ x_1, a i ≤ ∑ x ∈ T, ∑ x_1 ∈ univ.powerset, (∏ x ∈ x_1, c) * ind (∀ i ∈ x_1, q x i) * ∏ i ∈ univ \ x_1, a i
  rw [sum_comm, sum_comm (s := T)]
  --> ⊢ ∑ y ∈ univ.powerset, ∑ x ∈ S, (∏ x ∈ y, c) * ind (∀ i ∈ y, p x i) * ∏ i ∈ univ \ y, a i ≤ ∑ y ∈ univ.powerset, ∑ x ∈ T, (∏ x ∈ y, c) * ind (∀ i ∈ y, q x i) * ∏ i ∈ univ \ y, a i
  refine sum_le_sum fun ω _ => ?_
  --> ω : Finset B;  x✝ : ω ∈ univ.powerset
  --> ⊢ ∑ x ∈ S, (∏ x ∈ ω, c) * ind (∀ i ∈ ω, p x i) * ∏ i ∈ univ \ ω, a i ≤ ∑ x ∈ T, (∏ x ∈ ω, c) * ind (∀ i ∈ ω, q x i) * ∏ i ∈ univ \ ω, a i
  simp only [← sum_mul, ← mul_sum, sum_ind]
  --> ⊢ (∏ x ∈ ω, c) * ↑(#({i ∈ S | ∀ i_1 ∈ ω, p i i_1})) * ∏ i ∈ univ \ ω, a i ≤ (∏ x ∈ ω, c) * ↑(#({i ∈ T | ∀ i_1 ∈ ω, q i i_1})) * ∏ i ∈ univ \ ω, a i
  refine mul_le_mul_of_nonneg_right (mul_le_mul_of_nonneg_left (Nat.cast_le.2 ?_) (by positivity)) (prod_nonneg fun _ _ => ha _)
  --> ⊢ #({i ∈ S | ∀ i_1 ∈ ω, p i i_1}) ≤ #({i ∈ T | ∀ i_1 ∈ ω, q i i_1})
  rcases (S.filter fun x => ∀ b ∈ ω, p x b).eq_empty_or_nonempty with e | ⟨y, hy⟩
  --> e : {x ∈ S | ∀ b ∈ ω, p x b} = ∅
  · simp [e]
  --> y : G;  hy : y ∈ {x ∈ S | ∀ b ∈ ω, p x b}
  rw [mem_filter] at hy
  --> hy : y ∈ S ∧ ∀ b ∈ ω, p y b
  obtain ⟨g, hg⟩ := h y hy.1
  --> g : G;  hg : ∀ x ∈ S, x + g ∈ T ∧ ∀ (b : B), p y b → p x b → q (x + g) b
  refine card_le_card_of_injOn (· + g) (fun x hx => ?_) (add_left_injective g).injOn
  --> x : G;  hx : x ∈ ↑({i ∈ S | ∀ i_1 ∈ ω, p i i_1})
  --> ⊢ (fun x => x + g) x ∈ ↑({i ∈ T | ∀ i_1 ∈ ω, q i i_1})
  simp only [coe_filter] at hx ⊢
  --> hx : x ∈ {x | x ∈ S ∧ ∀ i ∈ ω, p x i}  ⊢ x + g ∈ {x | x ∈ T ∧ ∀ i ∈ ω, q x i}
  exact ⟨(hg x hx.1).1, fun b hb => (hg x hx.1).2 b (hy.2 b hb) (hx.2 b hb)⟩

def Closed (S : Finset G) : Prop := ∀ a ∈ S, ∀ b ∈ S, a + b ∈ S

def ZZ (l : G →+ B → Sp) (S : Finset G) (Γ : B → Sp) : ℝ := ∑ σ ∈ S, kk (l σ + Γ)

lemma ZZ_pos (l : G →+ B → Sp) {S : Finset G} (h : 0 ∈ S) (Γ : B → Sp) : 0 < ZZ l S Γ :=
  sum_pos (fun _ _ => kk_pos _) ⟨0, h⟩

lemma gks1 (l : G →+ B → Sp) {S : Finset G} (hS : Closed S) (Γ : B → Sp) : ZZ l S Γ ≤ ZZ l S 0 := by
  have e (s : Sp) : bw s = (1 - X) * ind (s = 0) + X := by rcases s.cases with rfl | rfl <;> simp
  simp only [ZZ, kk, e]
  --> ⊢ ∑ σ ∈ S, ∏ x, ((1 - X) * ind ((l σ + Γ) x = 0) + X) ≤ ∑ σ ∈ S, ∏ x, ((1 - X) * ind ((l σ + 0) x = 0) + X)
  refine fk _ _ (fun _ => X_nn) (sub_nonneg.2 X_le_one) _ _ fun y hy => ⟨y, fun x hx => ⟨hS x hx y hy, fun b => ?_⟩⟩
  --> y : G;  hy : y ∈ S;  x : G;  hx : x ∈ S;  b : B
  --> ⊢ (l y + Γ) b = 0 → (l x + Γ) b = 0 → (l (x + y) + 0) b = 0
  simp +contextual [sp_eq_zero]

variable [Module Sp G]

lemma swap_le (l : G →+ B → Sp) (Γ : B → Sp) (S T : Finset (G × G)) (cut : G → Finset B)
    (h : ∀ y ∈ S, ∃ g, (∀ x ∈ S, x.1 + x.2 = y.1 + y.2 → (x.1 + g, x.2 + g) ∈ T) ∧
      ∀ b ∉ cut y.1, l y.1 b = 0 → l y.2 b = Γ b → l g b = 0) :
    ∑ x ∈ S, kk (l x.1) * kk (l x.2 + Γ) * (X ^ 2) ^ #(cut x.1) ≤ ∑ x ∈ T, kk (l x.1) * kk (l x.2 + Γ) := by
  classical
  rw [← sum_fiberwise_of_maps_to (s := S) fun x hx => mem_image_of_mem (fun x => x.1 + x.2) (mem_union_left T hx),
    ← sum_fiberwise_of_maps_to (s := T) fun x hx => mem_image_of_mem (fun x => x.1 + x.2) (mem_union_right S hx)]
  --> ⊢ ∑ j ∈ image (fun x => x.1 + x.2) (S ∪ T), ∑ i ∈ S with i.1 + i.2 = j, kk (l i.1) * kk (l i.2 + Γ) * (X ^ 2) ^ #(cut i.1) ≤ ∑ j ∈ image (fun x => x.1 + x.2) (S ∪ T), ∑ i ∈ T with i.1 + i.2 = j, kk (l i.1) * kk (l i.2 + Γ)
  refine sum_le_sum fun τ _ => ?_
  --> τ : G;  x✝ : τ ∈ image (fun x => x.1 + x.2) (S ∪ T)
  --> ⊢ ∑ i ∈ S with i.1 + i.2 = τ, … ≤ ∑ i ∈ T with i.1 + i.2 = τ, kk (l i.1) * kk (l i.2 + Γ)
  have h0 := X_pos
  --> h0 : 0 < X
  have h1 : X ^ 2 ≤ 1 := pow_le_one₀ X_nn X_le_one
  have e (x : G × G) (hx : x.1 + x.2 = τ) (b) : bw (l x.1 b) * bw ((l x.2 + Γ) b) =
      (1 - X ^ 2) * ind (l x.1 b = 0 ∧ l x.2 b = Γ b) + if l τ b = Γ b then X ^ 2 else X := by
    rcases (l x.1 b).cases with h | h <;> rcases (l x.2 b).cases with h' | h' <;> rcases (Γ b).cases with h'' | h'' <;>
      simp [← hx, h, h', h'', sq]
  refine le_trans (sum_le_sum fun x hx => ?_) ((fk (fun b => if l τ b = Γ b then X ^ 2 else X) (1 - X ^ 2)
    (fun _ => by positivity) (by linarith) (fun x b => b ∉ cut x.1 ∧ l x.1 b = 0 ∧ l x.2 b = Γ b)
    (fun x b => l x.1 b = 0 ∧ l x.2 b = Γ b) fun y hy => ?_).trans (sum_le_sum fun x hx => ?_))
  --> x : G × G;  hx : x ∈ {i ∈ S | i.1 + i.2 = τ}
  --> ⊢ kk (l x.1) * kk (l x.2 + Γ) * (X ^ 2) ^ #(cut x.1) ≤ ∏ b, ((1 - X ^ 2) * ind (b ∉ cut x.1 ∧ l x.1 b = 0 ∧ l x.2 b = Γ b) + if l τ b = Γ b then X ^ 2 else X)
  · rw [← prod_const, ← prod_ite_mem_eq, kk, kk, ← prod_mul_distrib, ← prod_mul_distrib]
    --> ⊢ (∏ x_1, bw (l x.1 x_1) * bw ((l x.2 + Γ) x_1) * if x_1 ∈ cut x.1 then X ^ 2 else 1) ≤ …
    refine prod_le_prod (fun b _ => mul_nonneg (mul_pos (bw_pos _) (bw_pos _)).le (by positivity)) fun b _ => ?_
    --> b : B;  x✝ : b ∈ univ
    --> ⊢ (bw (l x.1 b) * bw ((l x.2 + Γ) b) * if b ∈ cut x.1 then X ^ 2 else 1) ≤ … + if l τ b = Γ b then X ^ 2 else X
    rw [e x (mem_filter.1 hx).2]
    --> ⊢ (((1 - X ^ 2) * ind (l x.1 b = 0 ∧ l x.2 b = Γ b) + if l τ b = Γ b then X ^ 2 else X) * if b ∈ cut x.1 then X ^ 2 else 1) ≤ …
    by_cases hb : b ∈ cut x.1
    --> hb : b ∈ cut x.1
    · rw [← e x (mem_filter.1 hx).2, if_pos hb, ind_neg (by simp [hb])]
      --> ⊢ bw (l x.1 b) * bw ((l x.2 + Γ) b) * X ^ 2 ≤ (1 - X ^ 2) * 0 + if l τ b = Γ b then X ^ 2 else X
      grw [mul_le_one₀ (bw_le_one _) (bw_pos _).le (bw_le_one _)]
      --> ⊢ 1 * X ^ 2 ≤ (1 - X ^ 2) * 0 + if l τ b = Γ b then X ^ 2 else X
      split_ifs <;> nlinarith [X_le_one]
    --> hb : b ∉ cut x.1
    · simp [hb]
  --> y : G × G;  hy : y ∈ {i ∈ S | i.1 + i.2 = τ}
  --> ⊢ ∃ g, ∀ x ∈ {i ∈ S | i.1 + i.2 = τ}, x + g ∈ {i ∈ T | i.1 + i.2 = τ} ∧ ∀ (b : B), b ∉ cut y.1 ∧ l y.1 b = 0 ∧ l y.2 b = Γ b → b ∉ cut x.1 ∧ l x.1 b = 0 ∧ l x.2 b = Γ b → l (x + g).1 b = 0 ∧ l (x + g).2 b = Γ b
  · rw [mem_filter] at hy
    --> hy : y ∈ S ∧ y.1 + y.2 = τ
    obtain ⟨g, hg, hl⟩ := h y hy.1
    --> g : G;  hg : ∀ x ∈ S, x.1 + x.2 = y.1 + y.2 → (x.1 + g, x.2 + g) ∈ T
    --> hl : ∀ b ∉ cut y.1, l y.1 b = 0 → l y.2 b = Γ b → l g b = 0
    refine ⟨(g, g), fun x hx => ⟨?_, fun b h1 h2 => ?_⟩⟩
    --> x : G × G;  hx : x ∈ {i ∈ S | i.1 + i.2 = τ}  ⊢ x + (g, g) ∈ {i ∈ T | i.1 + i.2 = τ}
    · rw [mem_filter] at hx ⊢
      --> hx : x ∈ S ∧ x.1 + x.2 = τ  ⊢ x + (g, g) ∈ T ∧ (x + (g, g)).1 + (x + (g, g)).2 = τ
      refine ⟨hg x hx.1 (hx.2.trans hy.2.symm), ?_⟩
      --> ⊢ (x + (g, g)).1 + (x + (g, g)).2 = τ
      rw [Prod.fst_add, Prod.snd_add, add_add_add_comm, hx.2]; /-> ⊢ τ + ((g, g).1 + (g, g).2) = τ -/ simp
    --> x : G × G;  hx : x ∈ {i ∈ S | i.1 + i.2 = τ};  b : B;  h1 : b ∉ cut y.1 ∧ l y.1 b = 0 ∧ l y.2 b = Γ b
    --> h2 : b ∉ cut x.1 ∧ l x.1 b = 0 ∧ l x.2 b = Γ b  ⊢ l (x + (g, g)).1 b = 0 ∧ l (x + (g, g)).2 b = Γ b
    · simpa [hl b h1.1 h1.2.1 h1.2.2] using h2.2
  --> x : G × G;  hx : x ∈ {i ∈ T | i.1 + i.2 = τ}
  --> ⊢ ∏ b, ((1 - X ^ 2) * ind (l x.1 b = 0 ∧ l x.2 b = Γ b) + if l τ b = Γ b then X ^ 2 else X) ≤ kk (l x.1) * kk (l x.2 + Γ)
  · simp only [kk, ← prod_mul_distrib, e x (mem_filter.1 hx).2, le_rfl]

lemma swap_self (l : G →+ B → Sp) (Γ : B → Sp) (S T : Finset (G × G))
    (h : ∀ y ∈ S, ∀ x ∈ S, x.1 + x.2 = y.1 + y.2 → (x.1 + y.1, x.2 + y.1) ∈ T) :
    ∑ x ∈ S, kk (l x.1) * kk (l x.2 + Γ) ≤ ∑ x ∈ T, kk (l x.1) * kk (l x.2 + Γ) := by
  simpa using swap_le l Γ S T (fun _ => ∅) fun y hy => ⟨y.1, h y hy, fun _ _ h _ => h⟩

lemma gks2 (l : G →+ B → Sp) {S T : Finset G} (hS : Closed S) (hT : Closed T) (h : S ⊆ T) (h0 : 0 ∈ S) (Γ : B → Sp) :
    ZZ l T 0 / ZZ l T Γ ≤ ZZ l S 0 / ZZ l S Γ := by
  rw [div_le_div_iff₀ (ZZ_pos l (h h0) _) (ZZ_pos l h0 _)]
  --> ⊢ ZZ l T 0 * ZZ l S Γ ≤ ZZ l S 0 * ZZ l T Γ
  simp only [ZZ, sum_mul_sum, ← sum_product', add_zero]
  --> ⊢ ∑ x ∈ T ×ˢ S, kk (l x.1) * kk (l x.2 + Γ) ≤ ∑ x ∈ S ×ˢ T, kk (l x.1) * kk (l x.2 + Γ)
  refine swap_self l Γ _ _ fun y hy x hx e => ?_
  --> y : G × G;  hy : y ∈ T ×ˢ S;  x : G × G;  hx : x ∈ T ×ˢ S;  e : x.1 + x.2 = y.1 + y.2
  --> ⊢ (x.1 + y.1, x.2 + y.1) ∈ S ×ˢ T
  rw [mem_product] at *
  --> hy : y.1 ∈ T ∧ y.2 ∈ S;  hx : x.1 ∈ T ∧ x.2 ∈ S
  --> ⊢ (x.1 + y.1, x.2 + y.1).1 ∈ S ∧ (x.1 + y.1, x.2 + y.1).2 ∈ T
  refine ⟨?_, hT _ (h hx.2) _ hy.1⟩
  --> ⊢ (x.1 + y.1, x.2 + y.1).1 ∈ S
  rw [← sp_eq_zero, add_add_add_comm, sp_eq_zero] at e
  --> e : x.1 + y.1 = x.2 + y.2
  exact e ▸ hS _ hx.2 _ hy.2

lemma ZZ_le (l : G →+ B → Sp) (S S' T : Finset G) {c : ℝ} (hc : 0 < c) (hT : ∀ t ∈ T, c ≤ kk (l t))
    (h : ∀ σ ∈ S, ∃ t ∈ T, σ + t ∈ S') (Γ : B → Sp) : ZZ l S Γ ≤ #T / c * ZZ l S' Γ := by
  choose! t ht using h
  --> t : G → G;  ht : ∀ σ ∈ S, t σ ∈ T ∧ σ + t σ ∈ S'
  refine (sum_le_of_inj (t := T ×ˢ S') (g := fun x => kk (l x.2 + Γ) / c) (fun σ => (t σ, σ + t σ))
    (fun a _ b _ => by simp +contextual) (fun _ _ => div_nonneg (kk_nn _) hc.le) fun σ hσ => ⟨mem_product.2 (ht σ hσ), ?_⟩).trans_eq ?_
  --> σ : G;  hσ : σ ∈ S  ⊢ kk (l σ + Γ) ≤ kk (l (t σ, σ + t σ).2 + Γ) / c
  · rw [le_div_iff₀ hc, map_add, add_right_comm]
    --> ⊢ kk (l σ + Γ) * c ≤ kk (l σ + Γ + l (t σ))
    exact (mul_le_mul_of_nonneg_left (hT _ (ht σ hσ).1) (kk_nn _)).trans (kk_add _ _)
  --> ⊢ ∑ j ∈ T ×ˢ S', kk (l j.2 + Γ) / c = ↑(#T) / c * ZZ l S' Γ
  · simp only [sum_product, ← sum_div, sum_const, ZZ, nsmul_eq_mul]; /-> ⊢ (↑(#T) * ∑ x ∈ S', kk (l x + Γ)) / c = ↑(#T) / c * ∑ x ∈ S', kk (l x + Γ) -/ ring

end
end Ising

end

section -- T.Ring



/-! Comparison of slabs and rings. -/
namespace Ising
open Finset Matrix
noncomputable section
set_option maxHeartbeats 200000
set_option autoImplicit false

variable {V : Type} [AddCommGroup V] [HasE V] {N h : ℕ}

abbrev Slab (N : ℕ) (V : Type) := Fin (N + 1) → V → Sp

def dd : Slab N V →+ Fin N × (V ⊕ V × Fin 2) → Sp :=
  AddMonoidHom.mk' (fun σ b => Sum.elim (σ b.1.castSucc + σ b.1.succ) (grad (σ b.1.succ)) b.2) fun σ τ => by
    --> ⊢ (fun b => ((σ + τ) b.1.castSucc + (σ + τ) b.1.succ ⊕ᵥ grad ((σ + τ) b.1.succ)) b.2) = (fun b => (σ b.1.castSucc + σ b.1.succ ⊕ᵥ grad (σ b.1.succ)) b.2) + fun b => (τ b.1.castSucc + τ b.1.succ ⊕ᵥ grad (τ b.1.succ)) b.2
    ext ⟨z, v | b⟩ <;> exact add_add_add_comm ..

@[simp] lemma dd_inl (σ : Slab N V) (z v) : dd σ (z, .inl v) = σ z.castSucc v + σ z.succ v := rfl
@[simp] lemma dd_inr (σ : Slab N V) (z b) : dd σ (z, .inr b) = grad (σ z.succ) b := rfl
lemma dd_one : dd (1 : Slab N V) = 0 := by ext ⟨z, v | b⟩ <;> simp

lemma dd_mul (σ τ : Slab N V) (b) (h1 : dd σ b = 0) (h2 : dd τ b = 0) : dd (σ * τ) b = 0 := by
  obtain ⟨z, v | b⟩ := b <;> simp_all [grad, sp_eq_zero]

variable [Fintype V] [DecidableEq V]

section
variable (V)
def TV : Matrix (V → Sp) (V → Sp) ℝ := KK V * diagonal fun η => kk (grad η)
def ZR (N : ℕ) (t : V → Sp) : ℝ := ∑ η, (TV V ^ N) (η + t) η
end

lemma kk_dd (σ : Slab N V) : kk (dd σ) = ∏ z : Fin N, TV V (σ z.castSucc) (σ z.succ) := by
  rw [kk, Fintype.prod_prod_type]
  --> ⊢ ∏ x, ∏ y, bw (dd σ (x, y)) = ∏ z, TV V (σ z.castSucc) (σ z.succ)
  simp [TV, KK, kk]

lemma sum_slab (f : (V → Sp) → (V → Sp) → ℝ) :
    ∑ σ : Slab N V, f (σ 0) (σ (Fin.last N)) * kk (dd σ) = ∑ x, ∑ y, f x y * (TV V ^ N) x y := by
  simpa only [kk_dd, mprod_const] using sum_path (fun _ : Fin N => TV V) f

def ends (N : ℕ) (x y : V → Sp) : Finset (Slab N V) := {σ | σ 0 = x ∧ σ (Fin.last N) = y}
def ring (N : ℕ) (t : V → Sp) : Finset (Slab N V) := {σ | σ 0 = σ (Fin.last N) + t}

lemma sum_ends (x y : V → Sp) : ∑ σ ∈ ends N x y, kk (dd σ) = (TV V ^ N) x y := by
  simpa [ends, sum_filter, ite_and] using sum_slab (N := N) fun a b => if a = x ∧ b = y then 1 else 0

lemma sum_ring (t : V → Sp) : ∑ σ ∈ ring N t, kk (dd σ) = ZR V N t := by
  have := sum_slab (N := N) fun a b => if a = b + t then 1 else 0
  --> this : ∑ σ, (if σ 0 = σ (Fin.last N) + t then 1 else 0) * kk (dd σ) = ∑ x, ∑ y, (if x = y + t then 1 else 0) * (TV V ^ N) x y
  rw [sum_comm] at this
  --> this : … = ∑ y, ∑ x, …
  simpa [ring, sum_filter, ZR] using this

lemma ZZ_ends (x y : V → Sp) (o : Slab N V) : ZZ dd (ends N x y) (dd o) = (TV V ^ N) (x + o 0) (y + o (Fin.last N)) := by
  rw [← sum_ends]; /-> ⊢ ZZ dd (ends N x y) (dd o) = ∑ σ ∈ ends N (x + o 0) (y + o (Fin.last N)), kk (dd σ) -/ exact sum_equiv (Equiv.addRight o) (by simp [ends]) (by simp)

lemma TV_flip (x y : V → Sp) : (TV V ^ N) (x + 1) (y + 1) = (TV V ^ N) x y := by
  simpa [ZZ, dd_one, sum_ends] using (ZZ_ends (N := N) x y 1).symm

lemma zz_pos : 0 < (TV V ^ N) 0 0 := by rw [← sum_ends]; /-> ⊢ 0 < ∑ σ ∈ ends N 0 0, kk (dd σ) -/ exact sum_pos (fun _ _ => kk_pos _) ⟨0, by simp [ends]⟩
lemma ZR_nn (t : V → Sp) : 0 ≤ ZR V N t := by rw [← sum_ring]; /-> ⊢ 0 ≤ ∑ σ ∈ ring N t, kk (dd σ) -/ exact sum_nonneg fun _ _ => kk_nn _

variable (N) in
def glued (t : V → Sp) : Finset (Slab N V × Slab N V) := {p | p.1 0 = 0 ∧ p.2 ∈ ends N (p.1 (Fin.last N) + t) 0}

lemma sum_glued {t : V → Sp} (ht : t = 0 ∨ t = 1) : ∑ p ∈ glued N t, kk (dd p.1) * kk (dd p.2 + 0) = (TV V ^ (N + N)) 0 t := by
  rw [sum_finset_product _ {σ | σ 0 = 0} (fun σ => ends N (σ (Fin.last N) + t) 0) (by simp [glued])]
  --> ⊢ ∑ c with c 0 = 0, ∑ a ∈ ends N (c (Fin.last N) + t) 0, kk (dd (c, a).1) * kk (dd (c, a).2 + 0) = (TV V ^ (N + N)) 0 t
  have := sum_slab (N := N) fun a b => if a = 0 then (TV V ^ N) b t else 0
  --> this : ∑ σ, (if σ 0 = 0 then (TV V ^ N) (σ (Fin.last N)) t else 0) * kk (dd σ) = ∑ x, ∑ y, (if x = 0 then (TV V ^ N) y t else 0) * (TV V ^ N) x y
  have e (x : V → Sp) : (TV V ^ N) (x + t) 0 = (TV V ^ N) x t := by
    rcases ht with rfl | rfl
    --> this : ∑ σ, (if σ 0 = 0 then (TV V ^ N) (σ (Fin.last N)) 0 else 0) * kk (dd σ) = ∑ x, ∑ y, (if x = 0 then (TV V ^ N) y 0 else 0) * (TV V ^ N) x y
    --> ⊢ (TV V ^ N) (x + 0) 0 = (TV V ^ N) x 0
    exacts [by simp, by simpa using TV_flip (N := N) x 1]
  simpa [← Finset.mul_sum, sum_ends, sum_filter, e, pow_add, Matrix.mul_apply, mul_comm] using this

lemma sum_pair (S T : Finset (Slab N V)) :
    ∑ p ∈ S ×ˢ T, kk (dd p.1) * kk (dd p.2 + 0) = (∑ σ ∈ S, kk (dd σ)) * ∑ σ ∈ T, kk (dd σ) := by
  simp [sum_mul_sum, sum_product]

theorem slab_le_ring : (TV V ^ (N + N)) 0 1 ≤ ZR V N 1 * (TV V ^ N) 0 0 := by
  rw [← sum_glued (.inr rfl), ← sum_ring, ← sum_ends, mul_comm, ← sum_pair]
  --> ⊢ ∑ p ∈ glued N 1, kk (dd p.1) * kk (dd p.2 + 0) ≤ ∑ p ∈ ends N 0 0 ×ˢ ring N 1, kk (dd p.1) * kk (dd p.2 + 0)
  refine swap_self _ _ _ _ fun y hy x hx e => ?_
  --> y : Slab N V × Slab N V;  hy : y ∈ glued N 1;  x : Slab N V × Slab N V;  hx : x ∈ glued N 1
  --> e : x.1 + x.2 = y.1 + y.2  ⊢ (x.1 + y.1, x.2 + y.1) ∈ ends N 0 0 ×ˢ ring N 1
  have e1 := congrFun e (Fin.last N)
  --> e1 : (x.1 + x.2) (Fin.last N) = (y.1 + y.2) (Fin.last N)
  simp only [glued, ends, ring, mem_filter_univ, mem_product, Pi.add_apply] at *
  --> e1 : x.1 (Fin.last N) + x.2 (Fin.last N) = y.1 (Fin.last N) + y.2 (Fin.last N)
  --> hy : y.1 0 = 0 ∧ y.2 0 = y.1 (Fin.last N) + 1 ∧ y.2 (Fin.last N) = 0
  --> hx : x.1 0 = 0 ∧ x.2 0 = x.1 (Fin.last N) + 1 ∧ x.2 (Fin.last N) = 0
  --> ⊢ (x.1 0 + y.1 0 = 0 ∧ x.1 (Fin.last N) + y.1 (Fin.last N) = 0) ∧ x.2 0 + y.1 0 = x.2 (Fin.last N) + y.1 (Fin.last N) + 1
  simp only [hx, hy, add_zero] at e1
  --> e1 : x.1 (Fin.last N) = y.1 (Fin.last N)
  simp [hx, hy, e1]

theorem ring_double : ZR V (N + N) 1 ≤ ZR V N 0 * ZR V N 1 := by
  have : ZR V (N + N) 1 = ∑ p : Slab N V × Slab N V with p.2 ∈ ends N (p.1 (Fin.last N) + 1) (p.1 0),
      kk (dd p.1) * kk (dd p.2 + 0) := by
    rw [sum_finset_product _ univ (fun σ => ends N (σ (Fin.last N) + 1) (σ 0)) (by simp)]
    --> ⊢ ZR V (N + N) 1 = ∑ c, ∑ a ∈ ends N (c (Fin.last N) + 1) (c 0), kk (dd (c, a).1) * kk (dd (c, a).2 + 0)
    have := sum_slab (N := N) fun a b => (TV V ^ N) (b + 1) a
    --> this : ∑ σ, (TV V ^ N) (σ (Fin.last N) + 1) (σ 0) * kk (dd σ) = ∑ x, ∑ y, (TV V ^ N) (y + 1) x * (TV V ^ N) x y
    rw [sum_comm] at this
    --> this : ∑ σ, (TV V ^ N) (σ (Fin.last N) + 1) (σ 0) * kk (dd σ) = ∑ y, ∑ x, (TV V ^ N) (y + 1) x * (TV V ^ N) x y
    simpa [← Finset.mul_sum, sum_ends, ZR, pow_add, Matrix.mul_apply, mul_comm] using this.symm
  rw [this, ← sum_ring, ← sum_ring, ← sum_pair]
  --> ⊢ ∑ p with p.2 ∈ ends N (p.1 (Fin.last N) + 1) (p.1 0), kk (dd p.1) * kk (dd p.2 + 0) ≤ ∑ p ∈ ring N 0 ×ˢ ring N 1, kk (dd p.1) * kk (dd p.2 + 0)
  refine swap_self _ _ _ _ fun y hy x hx e => ?_
  --> y : Slab N V × Slab N V;  hy : y ∈ {p | p.2 ∈ ends N (p.1 (Fin.last N) + 1) (p.1 0)}
  --> x : Slab N V × Slab N V;  hx : x ∈ {p | p.2 ∈ ends N (p.1 (Fin.last N) + 1) (p.1 0)}
  --> e : x.1 + x.2 = y.1 + y.2  ⊢ (x.1 + y.1, x.2 + y.1) ∈ ring N 0 ×ˢ ring N 1
  have e1 := congrFun e (Fin.last N)
  --> e1 : (x.1 + x.2) (Fin.last N) = (y.1 + y.2) (Fin.last N)
  simp only [ends, ring, mem_filter_univ, mem_product, funext_iff, Pi.add_apply, Pi.one_apply, Pi.zero_apply, ← forall_and] at hx hy e1 ⊢
  --> hx : ∀ (x_1 : V), x.2 0 x_1 = x.1 (Fin.last N) x_1 + 1 ∧ x.2 (Fin.last N) x_1 = x.1 0 x_1
  --> hy : ∀ (x : V), y.2 0 x = y.1 (Fin.last N) x + 1 ∧ y.2 (Fin.last N) x = y.1 0 x
  --> e1 : ∀ (x_1 : V), x.1 (Fin.last N) x_1 + x.2 (Fin.last N) x_1 = y.1 (Fin.last N) x_1 + y.2 (Fin.last N) x_1
  --> ⊢ ∀ (x_1 : V), x.1 0 x_1 + y.1 0 x_1 = x.1 (Fin.last N) x_1 + y.1 (Fin.last N) x_1 + 0 ∧ x.2 0 x_1 + y.1 0 x_1 = x.2 (Fin.last N) x_1 + y.1 (Fin.last N) x_1 + 1
  intro v
  --> v : V
  --> ⊢ x.1 0 v + y.1 0 v = x.1 (Fin.last N) v + y.1 (Fin.last N) v + 0 ∧ x.2 0 v + y.1 0 v = x.2 (Fin.last N) v + y.1 (Fin.last N) v + 1
  have := e1 v
  --> this : x.1 (Fin.last N) v + x.2 (Fin.last N) v = y.1 (Fin.last N) v + y.2 (Fin.last N) v
  simp only [hx v, hy v] at this ⊢
  --> this : x.1 (Fin.last N) v + x.1 0 v = y.1 (Fin.last N) v + y.1 0 v
  --> ⊢ … ∧ x.1 (Fin.last N) v + 1 + y.1 0 v = x.1 0 v + y.1 (Fin.last N) v + 1
  grind

def cut (σ A : Slab N V) : Finset (Fin N × (V ⊕ V × Fin 2)) := {b | dd σ b = 0 ∧ dd A b ≠ 0}

theorem ring_le_slab {t : V → Sp} (ht : t = 0 ∨ t = 1) (A : Slab N V → Slab N V) (hA : ∀ σ ∈ ring N t, A σ 0 * σ 0 = σ 0 ∧ A σ (Fin.last N) = 0) :
    (∑ σ ∈ ring N t, kk (dd σ) * (X ^ 2) ^ #(cut σ (A σ))) * (TV V ^ N) 0 0 ≤ (TV V ^ (N + N)) 0 t := by
  rw [← sum_glued ht, ← sum_ends]
  --> ⊢ … * ∑ σ ∈ ends N 0 0, kk (dd σ) ≤ ∑ p ∈ glued N t, kk (dd p.1) * kk (dd p.2 + 0)
  refine le_trans ?_ (swap_le dd 0 (ring N t ×ˢ ends N 0 0) _ (fun σ => cut σ (A σ)) fun y hy =>
    ⟨A y.1 * (y.1 + y.2), fun x hx e => ?_, fun b hb h1 h2 => dd_mul _ _ _ ?_ ?_⟩)
  --> ⊢ … ≤ ∑ x ∈ ring N t ×ˢ ends N 0 0, kk (dd x.1) * kk (dd x.2 + 0) * (X ^ 2) ^ #(cut x.1 (A x.1))
  · simp [sum_mul_sum, sum_product, mul_right_comm]
  --> y : Slab N V × Slab N V;  hy : y ∈ ring N t ×ˢ ends N 0 0;  x : Slab N V × Slab N V
  --> hx : x ∈ ring N t ×ˢ ends N 0 0;  e : x.1 + x.2 = y.1 + y.2
  --> ⊢ (x.1 + A y.1 * (y.1 + y.2), x.2 + A y.1 * (y.1 + y.2)) ∈ glued N t
  · rw [mem_product] at hx hy
    --> hy : y.1 ∈ ring N t ∧ y.2 ∈ ends N 0 0;  hx : x.1 ∈ ring N t ∧ x.2 ∈ ends N 0 0
    have := hA _ hy.1
    --> this : A y.1 0 * y.1 0 = y.1 0 ∧ A y.1 (Fin.last N) = 0
    have e1 := congrFun e 0
    --> e1 : (x.1 + x.2) 0 = (y.1 + y.2) 0
    simp only [glued, ends, ring, mem_filter_univ, Pi.add_apply, Pi.mul_apply] at hx hy e1 ⊢
    --> e1 : x.1 0 + x.2 0 = y.1 0 + y.2 0
    --> hx : x.1 0 = x.1 (Fin.last N) + t ∧ x.2 0 = 0 ∧ x.2 (Fin.last N) = 0
    --> hy : y.1 0 = y.1 (Fin.last N) + t ∧ y.2 0 = 0 ∧ y.2 (Fin.last N) = 0
    --> ⊢ x.1 0 + A y.1 0 * (y.1 0 + y.2 0) = 0 ∧ x.2 0 + A y.1 0 * (y.1 0 + y.2 0) = x.1 (Fin.last N) + A y.1 (Fin.last N) * (y.1 (Fin.last N) + y.2 (Fin.last N)) + t ∧ x.2 (Fin.last N) + A y.1 (Fin.last N) * (y.1 (Fin.last N) + y.2 (Fin.last N)) = 0
    simp only [hx.2, hy.2, add_zero] at e1
    --> e1 : x.1 0 = y.1 0
    simp [hx.2, hy.2, this, ← hx.1, e1]
  --> y : Slab N V × Slab N V;  hy : y ∈ ring N t ×ˢ ends N 0 0;  b : Fin N × (V ⊕ V × Fin 2)
  --> hb : b ∉ cut y.1 (A y.1);  h1 : dd y.1 b = 0;  h2 : dd y.2 b = 0 b  ⊢ dd (A y.1) b = 0
  · simpa [cut, h1] using hb
  --> y : Slab N V × Slab N V;  hy : y ∈ ring N t ×ˢ ends N 0 0;  b : Fin N × (V ⊕ V × Fin 2)
  --> hb : b ∉ cut y.1 (A y.1);  h1 : dd y.1 b = 0;  h2 : dd y.2 b = 0 b  ⊢ dd (y.1 + y.2) b = 0
  · simp [h1, h2]

/-- The weight of a column of a ring of `h + 1` layers. -/
def wR (h : ℕ) (t : Sp) (c : Fin (h + 1) → Sp) : ℝ :=
  kk fun z => Fin.cons (α := fun _ => Sp) (c (Fin.last h) + t) c z.castSucc + c z

def close (t : Sp) (η : Slab h V) : Slab (h + 1) V := Fin.cons (η (Fin.last h) + fun _ => t) η

lemma kk_close (t : Sp) (η : Slab h V) : kk (dd (close t η)) = cw (fun _ => wR h t) η := by
  rw [kk_dd]
  --> ⊢ ∏ z, TV V (close t η z.castSucc) (close t η z.succ) = cw (fun x => wR h t) η
  simp only [TV, mul_diagonal, prod_mul_distrib, cw, close, Fin.cons_succ]
  --> ⊢ (∏ x, KK V (Fin.cons (η (Fin.last h) + fun x => t) η x.castSucc) (η x)) * ∏ x, kk (grad (η x)) = (∏ x, wR h t (col η x)) * ∏ x, kk (grad (η x))
  congr 1
  --> ⊢ ∏ x, KK V (Fin.cons (η (Fin.last h) + fun x => t) η x.castSucc) (η x) = ∏ x, wR h t (col η x)
  refine Finset.prod_comm.trans (prod_congr rfl fun v _ => prod_congr rfl fun z _ => ?_)
  --> v : V;  x✝¹ : v ∈ univ;  z : Fin (h + 1);  x✝ : z ∈ univ
  --> ⊢ bw ((Fin.cons (η (Fin.last h) + fun x => t) η z.castSucc + η z) v) = bw ((fun z => Fin.cons (col η v (Fin.last h) + t) (col η v) z.castSucc + col η v z) z)
  cases z using Fin.cases <;> rfl

lemma sum_close (t : Sp) (f : Slab (h + 1) V → ℝ) : ∑ η, f (close t η) = ∑ σ ∈ ring (h + 1) (fun _ => t), f σ := by
  refine sum_nbij' (close t) Fin.tail (by simp [ring, close]) (by simp) (by simp [close]) (fun σ hσ => ?_) (by simp)
  --> σ : Slab (h + 1) V;  hσ : σ ∈ ring (h + 1) fun x => t  ⊢ close t (Fin.tail σ) = σ
  ext1 z
  --> z : Fin (h + 1 + 1)  ⊢ close t (Fin.tail σ) z = σ z
  cases z using Fin.cases
  --> ⊢ close t (Fin.tail σ) 0 = σ 0
  · exact (mem_filter.1 hσ).2.symm
  --> i✝ : Fin (h + 1)  ⊢ close t (Fin.tail σ) i✝.succ = σ i✝.succ
  · rfl

lemma ZR_eq (t : Sp) : ZR V (h + 1) (fun _ => t) = ZC V (wR h t) := by
  simp only [← sum_ring, ← sum_close, kk_close, ZC]

/-- The weight of a column of a slab of `h + 1` layers, with a field on the outer two. -/
def wS (h : ℕ) (y : ℝ) (c : Fin (h + 1) → Sp) : ℝ :=
  y ^ (c 0).val * y ^ (c (Fin.last h)).val * kk fun z : Fin h => c z.castSucc + c z.succ

lemma ZC_wS (y : ℝ) : ZC V (wS h y) = qf (diagonal (fun η => kk (grad η)) * TV V ^ h) fun η => ∏ v, y ^ (η v).val := by
  simp only [qf_eq, diagonal_mul, ← mul_assoc, ← sum_slab, kk_dd]
  --> ⊢ ZC V (wS h y) = ∑ x, ((∏ v, y ^ ZMod.val (x 0 v)) * ∏ v, y ^ ZMod.val (x (Fin.last h) v)) * kk (grad (x 0)) * ∏ z, TV V (x z.castSucc) (x z.succ)
  refine sum_congr rfl fun σ _ => ?_
  --> σ : Fin (h + 1) → V → Sp;  x✝ : σ ∈ univ
  --> ⊢ cw (fun x => wS h y) σ = ((∏ v, y ^ ZMod.val (σ 0 v)) * ∏ v, y ^ ZMod.val (σ (Fin.last h) v)) * kk (grad (σ 0)) * ∏ z, TV V (σ z.castSucc) (σ z.succ)
  have : ∏ v, kk (fun z : Fin h => σ z.castSucc v + σ z.succ v) = ∏ z : Fin h, KK V (σ z.castSucc) (σ z.succ) := Finset.prod_comm
  simp only [cw, wS, TV, mul_diagonal, prod_mul_distrib, Fin.prod_univ_succ, col, this]
  --> ⊢ (((∏ x, y ^ ZMod.val (σ 0 x)) * ∏ x, y ^ ZMod.val (σ (Fin.last h) x)) * ∏ z, KK V (σ z.castSucc) (σ z.succ)) * (kk (grad (σ 0)) * ∏ i, kk (grad (σ i.succ))) = ((∏ v, y ^ ZMod.val (σ 0 v)) * ∏ x, y ^ ZMod.val (σ (Fin.last h) x)) * kk (grad (σ 0)) * ((∏ z, KK V (σ z.castSucc) (σ z.succ)) * ∏ i, kk (grad (σ i.succ)))
  ring

variable (V) in
theorem bulk : ∃ Λ : ℝ, 0 < Λ ∧ (∀ N, NeZero N → Λ ^ N ≤ ZR V N 0) ∧ (∀ N, (TV V ^ (N + N)) 0 0 ≤ Λ ^ N * (TV V ^ N) 0 0) ∧
    ∀ h y, ZC V (wS (h + 1) y) ≤ Λ * ZC V (wS h y) := by
  obtain ⟨Q, hQ⟩ := KK_gram V
  --> Q : Matrix (V → Sp) (V → Fin 2) ℝ;  hQ : Q * Qᵀ = KK V
  obtain ⟨Λ, h0, h1, h2⟩ := top_eigenvalue Q (w := fun η => kk (grad η)) fun _ => kk_nn _
  --> Λ : ℝ;  h0 : 0 ≤ Λ
  --> h1 : ∀ (n : ℕ), NeZero n → Λ ^ n ≤ ((Q * Qᵀ * diagonal fun η => kk (grad η)) ^ n).trace
  --> h2 : ∀ (u : (V → Sp) → ℝ) (i j : ℕ), qf ((diagonal fun η => kk (grad η)) * (Q * Qᵀ * diagonal fun η => kk (grad η)) ^ (i + j)) u ≤ Λ ^ i * qf ((diagonal fun η => kk (grad η)) * (Q * Qᵀ * diagonal fun η => kk (grad η)) ^ j) u
  rw [hQ, ← TV] at h1 h2
  --> h1 : ∀ (n : ℕ), NeZero n → Λ ^ n ≤ (TV V ^ n).trace
  --> h2 : ∀ (u : (V → Sp) → ℝ) (i j : ℕ), qf ((diagonal fun η => kk (grad η)) * TV V ^ (i + j)) u ≤ Λ ^ i * qf ((diagonal fun η => kk (grad η)) * TV V ^ j) u
  have h3 (N) : (TV V ^ (N + N)) 0 0 ≤ Λ ^ N * (TV V ^ N) 0 0 := by simpa [qf] using h2 (Pi.single 0 1) N N
  refine ⟨Λ, ?_, fun N hN => ?_, h3, fun h y => ?_⟩
  --> ⊢ 0 < Λ
  · simpa using pos_of_mul_pos_left (zz_pos.trans_le (h3 1)) zz_pos.le
  --> N : ℕ;  hN : NeZero N  ⊢ Λ ^ N ≤ ZR V N 0
  · simpa [ZR, trace] using h1 N hN
  --> h : ℕ;  y : ℝ
  · simpa [ZC_wS, add_comm] using h2 _ 1 h

def clear (U : Finset V) (S : Finset (Slab N V)) : Finset (Slab N V) := {σ ∈ S | ∀ z, ∀ v ∈ U, σ z v = 0}

lemma Closed.clear {S : Finset (Slab N V)} (h : Closed S) (U) : Closed (clear U S) := fun a ha b hb => by
  --> ⊢ a + b ∈ Ising.clear U S
  simp only [Ising.clear, mem_filter] at *
  --> ha : a ∈ S ∧ ∀ (z : Fin (N + 1)), ∀ v ∈ U, a z v = 0
  --> hb : b ∈ S ∧ ∀ (z : Fin (N + 1)), ∀ v ∈ U, b z v = 0
  --> ⊢ a + b ∈ S ∧ ∀ (z : Fin (N + 1)), ∀ v ∈ U, (a + b) z v = 0
  exact ⟨h a ha.1 b hb.1, fun z v hv => by simp [ha.2 z v hv, hb.2 z v hv]⟩

lemma pow_le_kk_dd (t : Slab N V) {c : ℝ} (hc : 0 ≤ c) (h : ∀ z, c ≤ kk (t z)) : (c ^ 6) ^ N ≤ kk (dd t) := by
  have h2 (a b : V → Sp) (ha : c ≤ kk a) (hb : c ≤ kk b) : c * c ≤ kk (a + b) :=
    (mul_le_mul ha hb hc (kk_nn _)).trans (kk_add _ _)
  have h3 (z d) : c * c ≤ ∏ v, bw (grad (t z) (v, d)) :=
    h2 (t z) (fun v => t z (v + HasE.e d)) (h z) ((h z).trans (Equiv.prod_comp (Equiv.addRight _) _).ge)
  rw [kk_dd, ← Fin.prod_const]
  --> ⊢ ∏ _i, c ^ 6 ≤ ∏ z, TV V (t z.castSucc) (t z.succ)
  refine prod_le_prod (fun _ _ => by positivity) fun z _ => ?_
  --> z : Fin N;  x✝ : z ∈ univ  ⊢ c ^ 6 ≤ TV V (t z.castSucc) (t z.succ)
  rw [TV, mul_diagonal, kk, Fintype.prod_prod_type_right, Fin.prod_univ_two, show c ^ 6 = c * c * (c * c * (c * c)) by ring]
  --> ⊢ c * c * (c * c * (c * c)) ≤ KK V (t z.castSucc) (t z.succ) * ((∏ x, bw (grad (t z.succ) (x, 0))) * ∏ x, bw (grad (t z.succ) (x, 1)))
  exact mul_le_mul (h2 _ _ (h _) (h _)) (mul_le_mul (h3 _ _) (h3 _ _) (by positivity) (kk_nn _)) (by positivity) (kk_nn _)

theorem freeze (U : Finset V) (S : Finset (Slab N V)) (hS : ∀ σ ∈ S, ∀ u : V → Sp, (fun z => σ z * u) ∈ S) (Γ) :
    ZZ dd S Γ ≤ Real.exp (9 * (N + 1) * #U) * ZZ dd (clear U S) Γ := by
  have := X_pos
  --> this : 0 < X
  refine (ZZ_le dd S (clear U S) (Fintype.piFinset fun _ => U.powerset.image chi) (c := ((X ^ #U) ^ 6) ^ N) (by positivity)
    (fun t ht => pow_le_kk_dd t (by positivity) fun z => ?_) (fun σ hσ => ⟨fun z => chi (U ∩ ones (σ z)), ?_, ?_⟩) Γ).trans
    (mul_le_mul_of_nonneg_right ?_ (sum_nonneg fun _ _ => kk_nn _))
  --> t : Slab N V;  ht : t ∈ Fintype.piFinset fun x => image chi U.powerset;  z : Fin (N + 1)
  --> ⊢ X ^ #U ≤ kk (t z)
  · obtain ⟨W, hW, e⟩ := mem_image.1 (Fintype.mem_piFinset.1 ht z)
    --> W : Finset V;  hW : W ∈ U.powerset;  e : chi W = t z
    rw [kk_eq, ← e]
    --> ⊢ X ^ #U ≤ X ^ #(ones (chi W))
    exact pow_le_pow_of_le_one X_nn X_le_one (card_le_card fun v hv => mem_powerset.1 hW (by simpa [chi] using hv))
  --> σ : Slab N V;  hσ : σ ∈ S
  --> ⊢ (fun z => chi (U ∩ ones (σ z))) ∈ Fintype.piFinset fun x => image chi U.powerset
  · exact Fintype.mem_piFinset.2 fun z => mem_image_of_mem _ (by simp)
  --> σ : Slab N V;  hσ : σ ∈ S  ⊢ (σ + fun z => chi (U ∩ ones (σ z))) ∈ clear U S
  · rw [show (σ + fun z => chi (U ∩ ones (σ z))) = fun z => σ z * chi Uᶜ by
      ext z v; /-> z : Fin (N + 1);  v : V  ⊢ (σ + fun z => chi (U ∩ ones (σ z))) z v = (σ z * chi Uᶜ) v -/ by_cases h : v ∈ U <;> rcases (σ z v).cases with h' | h' <;> simp [chi, h, h']]
    --> ⊢ (fun z => σ z * chi Uᶜ) ∈ clear U S
    exact mem_filter.2 ⟨hS σ hσ _, by simp +contextual [chi]⟩
  --> ⊢ ↑(#(Fintype.piFinset fun x => image chi U.powerset)) / ((X ^ #U) ^ 6) ^ N ≤ Real.exp (9 * (↑N + 1) * ↑(#U))
  · rw [div_le_iff₀ (by positivity), Fintype.card_piFinset_const]
    --> ⊢ ↑(#(image chi U.powerset) ^ (N + 1)) ≤ Real.exp (9 * (↑N + 1) * ↑(#U)) * ((X ^ #U) ^ 6) ^ N
    grw [card_image_le, card_powerset]
    --> ⊢ ↑((2 ^ #U) ^ (N + 1)) ≤ Real.exp (9 * (↑N + 1) * ↑(#U)) * ((X ^ #U) ^ 6) ^ N
    push_cast
    --> ⊢ (2 ^ #U) ^ (N + 1) ≤ Real.exp (9 * (↑N + 1) * ↑(#U)) * ((X ^ #U) ^ 6) ^ N
    grw [Real.exp_one_gt_two.le]
    --> ⊢ (Real.exp 1 ^ #U) ^ (N + 1) ≤ Real.exp (9 * (↑N + 1) * ↑(#U)) * ((X ^ #U) ^ 6) ^ N
    simp only [X, ← Real.exp_nat_mul, ← Real.exp_add, Real.exp_le_exp]
    --> ⊢ ↑(N + 1) * (↑(#U) * 1) ≤ 9 * (↑N + 1) * ↑(#U) + ↑N * (↑6 * (↑(#U) * -(6 / 5)))
    push_cast
    --> ⊢ (↑N + 1) * (↑(#U) * 1) ≤ 9 * (↑N + 1) * ↑(#U) + ↑N * (6 * (↑(#U) * -(6 / 5)))
    linarith [show (0 : ℝ) ≤ N * #U by positivity, (#U).cast_nonneg (α := ℝ)]

end
end Ising

end

section -- T.Cube



/-! The cube of the problem against slabs over a torus. -/
namespace Ising
open Finset
noncomputable section
set_option maxHeartbeats 200000
set_option autoImplicit false

open Problem (Site)
variable {n h : ℕ}

lemma mem_cube {x : Site} : x ∈ Problem.box n ↔ (-n ≤ x 0 ∧ x 0 ≤ n) ∧ (-n ≤ x 1 ∧ x 1 ≤ n) ∧ -n ≤ x 2 ∧ x 2 ≤ n := by
  simp [Problem.box, Fin.forall_fin_succ]

def cfg (Λ : Finset Site) : Finset (Site → Sp) := open Classical in Λ.powerset.image chi

lemma mem_cfg {Λ σ} : σ ∈ cfg Λ ↔ ∀ x ∉ Λ, σ x = 0 := by
  simp only [cfg, mem_image, mem_powerset]
  --> ⊢ (∃ a ⊆ Λ, chi a = σ) ↔ ∀ x ∉ Λ, σ x = 0
  refine ⟨?_, fun h => ⟨{x ∈ Λ | σ x = 1}, filter_subset _ _, funext fun x => ?_⟩⟩
  --> ⊢ (∃ a ⊆ Λ, chi a = σ) → ∀ x ∉ Λ, σ x = 0
  · rintro ⟨S, hS, rfl⟩ x hx; /-> S : Finset Site;  hS : S ⊆ Λ;  x : Site;  hx : x ∉ Λ  ⊢ chi S x = 0 -/ exact if_neg fun h => hx (hS h)
  --> h : ∀ x ∉ Λ, σ x = 0;  x : Site  ⊢ chi ({x ∈ Λ | σ x = 1}) x = σ x
  · have := h x
    --> this : x ∉ Λ → σ x = 0
    rcases (σ x).cases with e | e <;> simp [e] at this <;> simp [chi, *]

lemma cfg_closed (Λ) : Closed (cfg Λ) := by simp +contextual [Closed, mem_cfg]

def bonds (n : ℕ) : Finset (Site × Fin 3) :=
  {b ∈ Problem.box (n + 1) ×ˢ univ | b.1 ∈ Problem.box n ∨ b.1 + Pi.single b.2 1 ∈ Problem.box n}

def d3 (σ : Site → Sp) (b : Site × Fin 3) : Sp := σ b.1 + σ (b.1 + Pi.single b.2 1)

def l3 (n : ℕ) : (Site → Sp) →+ bonds n → Sp :=
  AddMonoidHom.mk' (fun σ b => d3 σ b) fun _ _ => funext fun _ => add_add_add_comm ..

def sgn (s : Sp) : ℝ := if s = 0 then 1 else -1

lemma partition_eq (o : Site → Sp) :
    Problem.partition (fun x => sgn (o x)) n = Real.exp (3 / 5) ^ #(bonds n) * ZZ (l3 n) (cfg (Problem.box n)) (l3 n o) := by
  have e (σ : Site → Sp) : Real.exp (3 / 5 * Problem.agreement n fun x => sgn (σ x)) = Real.exp (3 / 5) ^ #(bonds n) * kk (l3 n σ) := by
    rw [Problem.agreement, ← sum_product', ← sum_filter, ← bonds, mul_sum, Real.exp_sum, ← prod_const,
      show kk (l3 n σ) = ∏ b ∈ bonds n, bw (d3 σ b) from prod_coe_sort _ fun b => bw (d3 σ b), ← prod_mul_distrib]
    --> ⊢ ∏ x ∈ bonds n, Real.exp (3 / 5 * (sgn (σ x.1) * sgn (σ (x.1 + Pi.single x.2 1)))) = ∏ x ∈ bonds n, Real.exp (3 / 5) * bw (d3 σ x)
    refine prod_congr rfl fun b _ => ?_
    --> b : Site × Fin 3;  x✝ : b ∈ bonds n
    --> ⊢ Real.exp (3 / 5 * (sgn (σ b.1) * sgn (σ (b.1 + Pi.single b.2 1)))) = Real.exp (3 / 5) * bw (d3 σ b)
    rcases (σ b.1).cases with h | h <;> rcases (σ (b.1 + Pi.single b.2 1)).cases with h' | h' <;>
      simp [d3, sgn, h, h', X, ← Real.exp_add] <;> norm_num
  rw [ZZ, mul_sum]
  --> ⊢ … = ∑ i ∈ cfg (Problem.box n), Real.exp (3 / 5) ^ #(bonds n) * kk ((l3 n) i + (l3 n) o)
  refine sum_nbij' (fun S x => if x ∈ Problem.box n then chi S x + o x else 0) (fun σ => {x ∈ Problem.box n | σ x + o x = 1})
    (by simp +contextual [mem_cfg]) (by simp) (fun S hS => ?_) (fun σ hσ => ?_) fun S _ => ?_
  --> S : Finset Site;  hS : S ∈ (Problem.box n).powerset
  --> ⊢ {x ∈ Problem.box n | (fun x => if x ∈ Problem.box n then chi S x + o x else 0) x + o x = 1} = S
  · ext x; refine mem_filter.trans ?_; by_cases h : x ∈ S
    --> x : Site;  h : x ∈ S
    --> ⊢ x ∈ Problem.box n ∧ (fun x => if x ∈ Problem.box n then chi S x + o x else 0) x + o x = 1 ↔ x ∈ S
    · simp [chi, h, mem_powerset.1 hS h]
    --> x : Site;  h : x ∉ S
    --> ⊢ x ∈ Problem.box n ∧ (fun x => if x ∈ Problem.box n then chi S x + o x else 0) x + o x = 1 ↔ x ∈ S
    · simp +contextual [chi, h]
  --> σ : Site → Sp;  hσ : σ ∈ cfg (Problem.box n)
  --> ⊢ (fun x => if x ∈ Problem.box n then chi ({x ∈ Problem.box n | σ x + o x = 1}) x + o x else 0) = σ
  · ext x; by_cases h : x ∈ Problem.box n
    --> x : Site;  h : x ∈ Problem.box n
    --> ⊢ (if x ∈ Problem.box n then chi ({x ∈ Problem.box n | σ x + o x = 1}) x + o x else 0) = σ x
    · rcases (σ x).cases with e | e <;> rcases (o x).cases with e' | e' <;> simp [chi, h, e, e']
    --> x : Site;  h : x ∉ Problem.box n
    --> ⊢ (if x ∈ Problem.box n then chi ({x ∈ Problem.box n | σ x + o x = 1}) x + o x else 0) = σ x
    · simp [h, mem_cfg.1 hσ x h]
  --> S : Finset Site;  x✝ : S ∈ (Problem.box n).powerset
  --> ⊢ Real.exp (3 / 5 * Problem.agreement n (Problem.spin (fun x => sgn (o x)) n S)) = Real.exp (3 / 5) ^ #(bonds n) * kk (((l3 n) fun x => if x ∈ Problem.box n then chi S x + o x else 0) + (l3 n) o)
  · rw [← map_add, ← e]; congr 3; ext x
    --> x : Site  ⊢ Problem.spin (fun x => sgn (o x)) n S x = sgn (((fun x => …) + o) x)
    by_cases h : x ∈ Problem.box n <;> by_cases h' : x ∈ S <;> simp [Problem.spin, h, h', sgn, chi]

abbrev Sq (n : ℕ) := Tor (2 * n + 2) (2 * n + 2)

def emb (z : Fin (h + h + 1)) (v : Sq n) : Site := ![v.1.val - (n + 1), v.2.val - (n + 1), h - z.val]
def res (n h : ℕ) (σ : Site → Sp) : Slab (h + h) (Sq n) := fun z v => σ (emb z v)
def flat (n h : ℕ) : Finset Site := {x ∈ Problem.box n | -h < x 2 ∧ x 2 < h}
def wall (n : ℕ) : Finset (Sq n) := {0} ×ˢ univ ∪ univ ×ˢ {0}

lemma emb_inj {z z' : Fin (h + h + 1)} {v v' : Sq n} : emb z v = emb z' v' ↔ z = z' ∧ v = v' := by
  simp [emb, Prod.ext_iff, Fin.ext_iff]; /-> ⊢ ↑v.1 = ↑v'.1 ∧ ↑v.2 = ↑v'.2 ∧ ↑z = ↑z' ↔ ↑z = ↑z' ∧ ↑v.1 = ↑v'.1 ∧ ↑v.2 = ↑v'.2 -/ tauto

lemma emb_surj (x : Site) (h0 : -n ≤ x 0 + 1 ∧ x 0 ≤ n ∧ -n ≤ x 1 + 1 ∧ x 1 ≤ n ∧ -h ≤ x 2 ∧ x 2 < h) :
    ∃ (z : Fin (h + h)) (v : Sq n), emb z.succ v = x := by
  refine ⟨⟨(h - 1 - x 2).toNat, by omega⟩, (⟨(x 0 + n + 1).toNat, by omega⟩, ⟨(x 1 + n + 1).toNat, by omega⟩), ?_⟩
  --> ⊢ emb ⟨(↑h - 1 - x 2).toNat, ⋯⟩.succ (⟨(x 0 + ↑n + 1).toNat, ⋯⟩, ⟨(x 1 + ↑n + 1).toNat, ⋯⟩) = x
  simp [emb, funext_iff, Fin.forall_fin_succ]; /-> ⊢ max (x 0 + ↑n + 1) 0 - (↑n + 1) = x 0 ∧ max (x 1 + ↑n + 1) 0 - (↑n + 1) = x 1 ∧ ↑h - (max (↑h - 1 - x 2) 0 + 1) = x 2 -/ omega

lemma emb_mem (hh : h ≤ n + 1) (z : Fin (h + h + 1)) (v : Sq n) : emb z v ∉ flat n h ↔ z = 0 ∨ z = Fin.last _ ∨ v ∈ wall n := by
  simp only [wall, mem_union, mem_product, mem_singleton, mem_univ, Fin.ext_iff, Fin.val_zero, Fin.val_last, flat, mem_filter,
    mem_cube, emb, Matrix.cons_val, true_and, and_true]
  --> ⊢ ¬(((-↑n ≤ ↑↑v.1 - (↑n + 1) ∧ ↑↑v.1 - (↑n + 1) ≤ ↑n) ∧ (-↑n ≤ ↑↑v.2 - (↑n + 1) ∧ ↑↑v.2 - (↑n + 1) ≤ ↑n) ∧ -↑n ≤ ↑h - ↑↑z ∧ ↑h - ↑↑z ≤ ↑n) ∧ -↑h < ↑h - ↑↑z ∧ ↑h - ↑↑z < ↑h) ↔ ↑z = 0 ∨ ↑z = h + h ∨ ↑v.1 = 0 ∨ ↑v.2 = 0
  omega

def embB (b : Fin (h + h) × (Sq n ⊕ Sq n × Fin 2)) : Site × Fin 3 :=
  b.2.elim (fun v => (emb b.1.succ v, 2)) fun c => (emb b.1.succ c.1, c.2.castSucc)

lemma dd_res (σ : Site → Sp) (hσ : ∀ x ∉ Problem.box n, ∀ y ∉ Problem.box n, x 2 = y 2 → σ x = σ y) (b) :
    dd (res n h σ) b = d3 σ (embB b) := by
  have key (x y : Site) (h : x 2 = y 2 ∧ (x 0 = y 0 ∧ x 1 = y 1 ∨ x ∉ Problem.box n ∧ y ∉ Problem.box n)) : σ x = σ y := by
    obtain ⟨h2, h | h⟩ := h
    --> h2 : x 2 = y 2;  h : x 0 = y 0 ∧ x 1 = y 1
    · congr 1; /-> ⊢ x = y -/ simp [funext_iff, Fin.forall_fin_succ, h, h2]
    --> h2 : x 2 = y 2;  h : x ∉ Problem.box n ∧ y ∉ Problem.box n
    · exact hσ x h.1 y h.2 h2
  obtain ⟨z, v | ⟨v, d⟩⟩ := b
  --> z : Fin (h + h);  v : Sq n  ⊢ dd (res n h σ) (z, Sum.inl v) = d3 σ (embB (z, Sum.inl v))
  · refine (add_comm _ _).trans (congrArg (_ + ·) (key _ _ ?_))
    simp [emb, embB]; /-> ⊢ ↑h - ↑↑z = ↑h - (↑↑z + 1) + 1 -/ ring
  --> z : Fin (h + h);  v : Sq n;  d : Fin 2
  --> ⊢ dd (res n h σ) (z, Sum.inr (v, d)) = d3 σ (embB (z, Sum.inr (v, d)))
  · refine congrArg (_ + ·) (key _ _ ?_)
    have e (a : Fin (2 * n + 2)) : (a + 1).val = if a.val = 2 * n + 1 then 0 else a.val + 1 := by
      simp only [Fin.val_add_one, Fin.ext_iff, Fin.val_last]
    simp only [mem_cube, embB, Sum.elim_inr, Pi.add_apply, emb, Matrix.cons_val]
    fin_cases d <;> simp [e] <;> omega

lemma ZZ_flat (hh : h ≤ n + 1) (o : Site → Sp) (ho : ∀ x y, x 2 = y 2 → o x = o y) :
    ZZ (l3 n) (cfg (flat n h)) (l3 n o) / kk (l3 n o) =
      ZZ dd (clear (wall n) (ends (h + h) 0 0)) (dd (res n h o)) / kk (dd (res n h o)) := by
  have hS (τ : Slab (h + h) (Sq n)) : τ ∈ clear (wall n) (ends (h + h) 0 0) ↔ ∀ z v, emb z v ∉ flat n h → τ z v = 0 := by
    simp only [emb_mem hh, clear, ends, mem_filter, funext_iff, Pi.zero_apply]; /-> ⊢ ((τ ∈ univ ∧ (∀ (x : Sq n), τ 0 x = 0) ∧ ∀ (x : Sq n), τ (Fin.last (h + h)) x = 0) ∧ ∀ (z : Fin (h + h + 1)), ∀ v ∈ wall n, τ z v = 0) ↔ ∀ (z : Fin (h + h + 1)) (v : Sq n), z = 0 ∨ z = Fin.last (h + h) ∨ v ∈ wall n → τ z v = 0 -/ grind
  have hs (x) (hx : x ∈ flat n h) : ∃ (z : Fin (h + h)) (v : Sq n), emb z.succ v = x :=
    emb_surj x (by rw [flat, mem_filter, mem_cube] at hx; /-> x : Site;  hx : ((-↑n ≤ x 0 ∧ x 0 ≤ ↑n) ∧ (-↑n ≤ x 1 ∧ x 1 ≤ ↑n) ∧ -↑n ≤ x 2 ∧ x 2 ≤ ↑n) ∧ -↑h < x 2 ∧ x 2 < ↑h  ⊢ -↑n ≤ x 0 + 1 ∧ x 0 ≤ ↑n ∧ -↑n ≤ x 1 + 1 ∧ x 1 ≤ ↑n ∧ -↑h ≤ x 2 ∧ x 2 < ↑h -/ omega)
  simp only [ZZ, sum_div]
  --> ⊢ ∑ i ∈ cfg (flat n h), kk ((l3 n) i + (l3 n) o) / kk ((l3 n) o) = ∑ i ∈ clear (wall n) (ends (h + h) 0 0), kk (dd i + dd (res n h o)) / kk (dd (res n h o))
  refine sum_bij (fun σ _ => res n h σ) (fun σ hσ => (hS _).2 fun z v => mem_cfg.1 hσ _) (fun σ hσ τ hτ e => funext fun x => ?_)
    (fun τ hτ => ?_) fun σ hσ => ?_
  --> σ : Site → Sp;  hσ : σ ∈ cfg (flat n h);  τ : Site → Sp;  hτ : τ ∈ cfg (flat n h)
  --> e : res n h σ = res n h τ;  x : Site  ⊢ σ x = τ x
  · by_cases hx : x ∈ flat n h
    --> hx : x ∈ flat n h
    · obtain ⟨z, v, rfl⟩ := hs x hx; /-> z : Fin (h + h);  v : Sq n;  hx : emb z.succ v ∈ flat n h  ⊢ σ (emb z.succ v) = τ (emb z.succ v) -/ exact congrFun₂ e _ v
    --> hx : x ∉ flat n h
    · rw [mem_cfg.1 hσ x hx, mem_cfg.1 hτ x hx]
  --> τ : Slab (h + h) (Sq n);  hτ : τ ∈ clear (wall n) (ends (h + h) 0 0)
  --> ⊢ ∃ a, ∃ (_ : a ∈ cfg (flat n h)), res n h a = τ
  · refine ⟨fun x => ∑ z, ∑ v, if emb z v = x then τ z v else 0, mem_cfg.2 fun x hx => ?_, ?_⟩
    --> x : Site;  hx : x ∉ flat n h  ⊢ (∑ z, ∑ v, if emb z v = x then τ z v else 0) = 0
    · exact sum_eq_zero fun z _ => sum_eq_zero fun v _ => ite_eq_right_iff.2 fun e => (hS τ).1 hτ z v (e ▸ hx)
    --> ⊢ (res n h fun x => ∑ z, ∑ v, if emb z v = x then τ z v else 0) = τ
    · ext z v; /-> z : Fin (h + h + 1);  v : Sq n  ⊢ res n h (fun x => ∑ z, ∑ v, if emb z v = x then τ z v else 0) z v = τ z v -/ simp [res, emb_inj, ite_and]
  --> σ : Site → Sp;  hσ : σ ∈ cfg (flat n h)
  --> ⊢ kk ((l3 n) σ + (l3 n) o) / kk ((l3 n) o) = kk (dd (res n h σ) + dd (res n h o)) / kk (dd (res n h o))
  rw [mem_cfg] at hσ
  --> hσ : ∀ x ∉ flat n h, σ x = 0
  have h0 (x) (hx : x ∉ Problem.box n) : σ x = 0 := hσ x fun h => hx (mem_filter.1 h).1
  have h1 (b) (hb : bw (d3 σ b + d3 o b) / bw (d3 o b) ≠ 1) : b ∈ bonds n ∧ ∃ c, embB (n := n) (h := h) c = b := by
    obtain ⟨x, i⟩ := b
    --> x : Site;  i : Fin 3;  hb : bw (d3 σ (x, i) + d3 o (x, i)) / bw (d3 o (x, i)) ≠ 1
    --> ⊢ (x, i) ∈ bonds n ∧ ∃ c, embB c = (x, i)
    have : x ∈ flat n h ∨ x + Pi.single i 1 ∈ flat n h := by
      contrapose! hb; /-> hb : x ∉ flat n h ∧ x + Pi.single i 1 ∉ flat n h  ⊢ bw (d3 σ (x, i) + d3 o (x, i)) / bw (d3 o (x, i)) = 1 -/ simp [d3, hσ _ hb.1, hσ _ hb.2, (bw_pos _).ne']
    have hi (j) : 0 ≤ (Pi.single i 1 : Site) j ∧ (Pi.single i 1 : Site) j ≤ 1 := by rw [Pi.single_apply]; /-> ⊢ (0 ≤ if j = i then 1 else 0) ∧ (if j = i then 1 else 0) ≤ 1 -/ omega
    have a0 := hi 0; have a1 := hi 1; have a2 := hi 2
    --> a0 : 0 ≤ Pi.single i 1 0 ∧ Pi.single i 1 0 ≤ 1;  a1 : 0 ≤ Pi.single i 1 1 ∧ Pi.single i 1 1 ≤ 1
    --> a2 : 0 ≤ Pi.single i 1 2 ∧ Pi.single i 1 2 ≤ 1
    simp only [bonds, flat, mem_filter, mem_product, mem_cube, Pi.add_apply, mem_univ, and_true] at this ⊢
    --> this : ((-↑n ≤ x 0 ∧ x 0 ≤ ↑n) ∧ (-↑n ≤ x 1 ∧ x 1 ≤ ↑n) ∧ -↑n ≤ x 2 ∧ x 2 ≤ ↑n) ∧ -↑h < x 2 ∧ x 2 < ↑h ∨ ((-↑n ≤ x 0 + Pi.single i 1 0 ∧ x 0 + Pi.single i 1 0 ≤ ↑n) ∧ (-↑n ≤ x 1 + Pi.single i 1 1 ∧ x 1 + Pi.single i 1 1 ≤ ↑n) ∧ -↑n ≤ x 2 + Pi.single i 1 2 ∧ x 2 + Pi.single i 1 2 ≤ ↑n) ∧ -↑h < x 2 + Pi.single i 1 2 ∧ x 2 + Pi.single i 1 2 < ↑h
    --> ⊢ (((-↑(n + 1) ≤ x 0 ∧ x 0 ≤ ↑(n + 1)) ∧ (-↑(n + 1) ≤ x 1 ∧ x 1 ≤ ↑(n + 1)) ∧ -↑(n + 1) ≤ x 2 ∧ x 2 ≤ ↑(n + 1)) ∧ ((-↑n ≤ x 0 ∧ x 0 ≤ ↑n) ∧ (-↑n ≤ x 1 ∧ x 1 ≤ ↑n) ∧ -↑n ≤ x 2 ∧ x 2 ≤ ↑n ∨ (-↑n ≤ x 0 + Pi.single i 1 0 ∧ x 0 + Pi.single i 1 0 ≤ ↑n) ∧ (-↑n ≤ x 1 + Pi.single i 1 1 ∧ x 1 + Pi.single i 1 1 ≤ ↑n) ∧ -↑n ≤ x 2 + Pi.single i 1 2 ∧ x 2 + Pi.single i 1 2 ≤ ↑n)) ∧ ∃ c, embB c = (x, i)
    obtain ⟨z, v, e⟩ := emb_surj (n := n) (h := h) x (by omega)
    --> z : Fin (h + h);  v : Sq n;  e : emb z.succ v = x
    refine ⟨⟨by omega, this.imp And.left And.left⟩, e ▸ ?_⟩
    --> ⊢ ∃ c, embB c = (emb z.succ v, i)
    fin_cases i
    --> hb : bw (d3 σ (x, (fun i => i) ⟨0, ⋯⟩) + d3 o (x, (fun i => i) ⟨0, ⋯⟩)) / bw (d3 o (x, (fun i => i) ⟨0, ⋯⟩)) ≠ 1
    --> hi : ∀ (j : Fin 3), 0 ≤ Pi.single ((fun i => i) ⟨0, ⋯⟩) 1 j ∧ Pi.single ((fun i => i) ⟨0, ⋯⟩) 1 j ≤ 1
    --> a0 : 0 ≤ Pi.single ((fun i => i) ⟨0, ⋯⟩) 1 0 ∧ Pi.single ((fun i => i) ⟨0, ⋯⟩) 1 0 ≤ 1
    --> a1 : 0 ≤ Pi.single ((fun i => i) ⟨0, ⋯⟩) 1 1 ∧ Pi.single ((fun i => i) ⟨0, ⋯⟩) 1 1 ≤ 1
    --> a2 : 0 ≤ Pi.single ((fun i => i) ⟨0, ⋯⟩) 1 2 ∧ Pi.single ((fun i => i) ⟨0, ⋯⟩) 1 2 ≤ 1
    --> this : … ∨ ((-↑n ≤ x 0 + Pi.single ((fun i => i) ⟨0, ⋯⟩) 1 0 ∧ x 0 + Pi.single ((fun i => i) ⟨0, ⋯⟩) 1 0 ≤ ↑n) ∧ (-↑n ≤ x 1 + Pi.single ((fun i => i) ⟨0, ⋯⟩) 1 1 ∧ x 1 + Pi.single ((fun i => i) ⟨0, ⋯⟩) 1 1 ≤ ↑n) ∧ -↑n ≤ x 2 + Pi.single ((fun i => i) ⟨0, ⋯⟩) 1 2 ∧ x 2 + Pi.single ((fun i => i) ⟨0, ⋯⟩) 1 2 ≤ ↑n) ∧ -↑h < x 2 + Pi.single ((fun i => i) ⟨0, ⋯⟩) 1 2 ∧ x 2 + Pi.single ((fun i => i) ⟨0, ⋯⟩) 1 2 < ↑h
    --> ⊢ ∃ c, embB c = (emb z.succ v, (fun i => i) ⟨0, ⋯⟩)
    exacts [⟨(z, .inr (v, 0)), rfl⟩, ⟨(z, .inr (v, 1)), rfl⟩, ⟨(z, .inl v), rfl⟩]
  simp only [kk, ← prod_div_distrib, Pi.add_apply, dd_res o fun x _ y _ => ho x y,
    dd_res σ fun x hx y hy _ => (h0 x hx).trans (h0 y hy).symm, l3, AddMonoidHom.mk'_apply]
  --> ⊢ ∏ x, bw (d3 σ ↑x + d3 o ↑x) / bw (d3 o ↑x) = ∏ x, bw (d3 σ (embB x) + d3 o (embB x)) / bw (d3 o (embB x))
  symm
  --> ⊢ ∏ x, bw (d3 σ (embB x) + d3 o (embB x)) / bw (d3 o (embB x)) = ∏ x, bw (d3 σ ↑x + d3 o ↑x) / bw (d3 o ↑x)
  refine prod_bij_ne_one (fun c _ hc => ⟨embB c, (h1 _ hc).1⟩) (by simp) (fun a _ _ b _ _ e => ?_) (fun b _ hb => ?_) (by simp)
  --> a : Fin (h + h) × (Sq n ⊕ Sq n × Fin 2);  x✝³ : a ∈ univ
  --> x✝² : bw (d3 σ (embB a) + d3 o (embB a)) / bw (d3 o (embB a)) ≠ 1
  --> b : Fin (h + h) × (Sq n ⊕ Sq n × Fin 2);  x✝¹ : b ∈ univ
  --> x✝ : bw (d3 σ (embB b) + d3 o (embB b)) / bw (d3 o (embB b)) ≠ 1;  e : ⟨embB a, ⋯⟩ = ⟨embB b, ⋯⟩
  --> ⊢ a = b
  · have e : embB a = embB b := congrArg Subtype.val e
    clear * - e
    obtain ⟨z, v | ⟨v, d⟩⟩ := a <;> obtain ⟨z', v' | ⟨v', d'⟩⟩ := b <;> simp [embB, emb_inj] at e <;> grind
  --> b : ↥(bonds n);  x✝ : b ∈ univ;  hb : bw (d3 σ ↑b + d3 o ↑b) / bw (d3 o ↑b) ≠ 1
  --> ⊢ ∃ a, ∃ (_ : a ∈ univ) (h₂ : bw (d3 σ (embB a) + d3 o (embB a)) / bw (d3 o (embB a)) ≠ 1), ⟨embB a, ⋯⟩ = b
  · obtain ⟨c, e⟩ := (h1 _ hb).2
    --> c : Fin (h + h) × (Sq n ⊕ Sq n × Fin 2);  e : embB c = ↑b
    exact ⟨c, mem_univ _, by rwa [e], Subtype.ext e⟩

def dob (x : Site) : Sp := if 0 ≤ x 2 then 0 else 1

lemma d3_dob (b) : d3 dob b = 1 ↔ b.2 = 2 ∧ b.1 2 = -1 := by
  simp only [d3, dob, Pi.add_apply, Pi.single_apply]
  --> ⊢ ((if 0 ≤ b.1 2 then 0 else 1) + if 0 ≤ b.1 2 + if 2 = b.2 then 1 else 0 then 0 else 1) = 1 ↔ b.2 = 2 ∧ b.1 2 = -1
  split_ifs <;> simp <;> omega

lemma kk_dob : kk (l3 n dob) = X ^ ((2 * n + 1) * (2 * n + 1)) := by
  rw [kk_eq, show 2 * n + 1 = #(Icc (-n : ℤ) n) by simp; omega, ← card_product]
  --> ⊢ X ^ #(ones ((l3 n) dob)) = X ^ #(Icc (-↑n) ↑n ×ˢ Icc (-↑n) ↑n)
  congr 1
  --> ⊢ #(ones ((l3 n) dob)) = #(Icc (-↑n) ↑n ×ˢ Icc (-↑n) ↑n)
  refine card_bij (fun b _ => (b.1.1 0, b.1.1 1)) ?_ ?_ fun p hp => ⟨⟨(![p.1, p.2, -1], 2), ?_⟩, by simp [l3, d3_dob]⟩
  --> ⊢ ∀ a ∈ ones ((l3 n) dob), ((↑a).1 0, (↑a).1 1) ∈ Icc (-↑n) ↑n ×ˢ Icc (-↑n) ↑n
  · rintro ⟨⟨x, i⟩, hb⟩ e
    --> x : Site;  i : Fin 3;  hb : (x, i) ∈ bonds n;  e : ⟨(x, i), hb⟩ ∈ ones ((l3 n) dob)
    --> ⊢ ((↑⟨(x, i), hb⟩).1 0, (↑⟨(x, i), hb⟩).1 1) ∈ Icc (-↑n) ↑n ×ˢ Icc (-↑n) ↑n
    simp only [mem_ones, l3, AddMonoidHom.mk'_apply, d3_dob] at e
    --> e : i = 2 ∧ x 2 = -1
    obtain ⟨rfl, e⟩ := e
    --> e : x 2 = -1;  hb : (x, 2) ∈ bonds n
    --> ⊢ ((↑⟨(x, 2), hb⟩).1 0, (↑⟨(x, 2), hb⟩).1 1) ∈ Icc (-↑n) ↑n ×ˢ Icc (-↑n) ↑n
    simp [bonds, mem_cube] at hb ⊢; /-> hb : ((-1 ≤ x 0 + ↑n ∧ x 0 ≤ ↑n + 1) ∧ (-1 ≤ x 1 + ↑n ∧ x 1 ≤ ↑n + 1) ∧ -1 ≤ x 2 + ↑n ∧ x 2 ≤ ↑n + 1) ∧ ((-↑n ≤ x 0 ∧ x 0 ≤ ↑n) ∧ (-↑n ≤ x 1 ∧ x 1 ≤ ↑n) ∧ -↑n ≤ x 2 ∧ x 2 ≤ ↑n ∨ (-↑n ≤ x 0 ∧ x 0 ≤ ↑n) ∧ (-↑n ≤ x 1 ∧ x 1 ≤ ↑n) ∧ -↑n ≤ x 2 + 1 ∧ x 2 < ↑n)  ⊢ (-↑n ≤ x 0 ∧ x 0 ≤ ↑n) ∧ -↑n ≤ x 1 ∧ x 1 ≤ ↑n -/ omega
  --> ⊢ ∀ a₁ ∈ ones ((l3 n) dob), ∀ a₂ ∈ ones ((l3 n) dob), ((↑a₁).1 0, (↑a₁).1 1) = ((↑a₂).1 0, (↑a₂).1 1) → a₁ = a₂
  · intro a ha b hb
    --> a : ↥(bonds n);  ha : a ∈ ones ((l3 n) dob);  b : ↥(bonds n);  hb : b ∈ ones ((l3 n) dob)
    --> ⊢ ((↑a).1 0, (↑a).1 1) = ((↑b).1 0, (↑b).1 1) → a = b
    simp only [mem_ones, l3, AddMonoidHom.mk'_apply, d3_dob] at ha hb
    --> ha : (↑a).2 = 2 ∧ (↑a).1 2 = -1;  hb : (↑b).2 = 2 ∧ (↑b).1 2 = -1
    refine fun e => Subtype.ext (Prod.ext (funext fun i => ?_) (ha.1.trans hb.1.symm))
    --> e : ((↑a).1 0, (↑a).1 1) = ((↑b).1 0, (↑b).1 1);  i : Fin 3  ⊢ (↑a).1 i = (↑b).1 i
    fin_cases i
    --> ⊢ (↑a).1 ((fun i => i) ⟨0, ⋯⟩) = (↑b).1 ((fun i => i) ⟨0, ⋯⟩)
    exacts [congrArg Prod.fst e, congrArg Prod.snd e, ha.2.trans hb.2.symm]
  --> p : ℤ × ℤ;  hp : p ∈ Icc (-↑n) ↑n ×ˢ Icc (-↑n) ↑n  ⊢ (![p.1, p.2, -1], 2) ∈ bonds n
  · simp only [mem_product, mem_Icc] at hp
    --> hp : (-↑n ≤ p.1 ∧ p.1 ≤ ↑n) ∧ -↑n ≤ p.2 ∧ p.2 ≤ ↑n
    simp only [bonds, mem_cube, mem_filter, mem_product, mem_univ, and_true, Pi.add_apply, Matrix.cons_val, Pi.single_apply,
      Fin.reduceEq, if_true, if_false]
    --> ⊢ ((-↑(n + 1) ≤ p.1 ∧ p.1 ≤ ↑(n + 1)) ∧ (-↑(n + 1) ≤ p.2 ∧ p.2 ≤ ↑(n + 1)) ∧ -↑(n + 1) ≤ -1 ∧ -1 ≤ ↑(n + 1)) ∧ ((-↑n ≤ p.1 ∧ p.1 ≤ ↑n) ∧ (-↑n ≤ p.2 ∧ p.2 ≤ ↑n) ∧ -↑n ≤ -1 ∧ -1 ≤ ↑n ∨ (-↑n ≤ p.1 + 0 ∧ p.1 + 0 ≤ ↑n) ∧ (-↑n ≤ p.2 + 0 ∧ p.2 + 0 ≤ ↑n) ∧ -↑n ≤ -1 + 1 ∧ -1 + 1 ≤ ↑n)
    omega

lemma kk_res_dob (h0 : 0 < h) : kk (dd (res n h dob)) = X ^ ((2 * n + 2) * (2 * n + 2)) := by
  have : ones (dd (res n h dob)) = {⟨h, by omega⟩} ×ˢ univ.map .inl := by
    ext b
    --> b : Fin (h + h) × (Sq n ⊕ Sq n × Fin 2)
    --> ⊢ b ∈ ones (dd (res n h dob)) ↔ b ∈ {⟨h, ⋯⟩} ×ˢ map Function.Embedding.inl univ
    rw [mem_ones, dd_res dob (by simp +contextual [dob]), d3_dob]
    --> ⊢ (embB b).2 = 2 ∧ (embB b).1 2 = -1 ↔ b ∈ {⟨h, ⋯⟩} ×ˢ map Function.Embedding.inl univ
    obtain ⟨z, v | ⟨v, d⟩⟩ := b <;> simp [embB, emb, -singleton_product, Fin.ext_iff] <;> omega
  simp [kk_eq, this]

def flatRatio (n h : ℕ) : ℝ := ZZ (l3 n) (cfg (flat n h)) 0 / ZZ (l3 n) (cfg (flat n h)) (l3 n dob)

lemma flat_full : flat n (n + 1) = Problem.box n := filter_true_of_mem fun x hx => by rw [mem_cube] at hx; /-> hx : (-↑n ≤ x 0 ∧ x 0 ≤ ↑n) ∧ (-↑n ≤ x 1 ∧ x 1 ≤ ↑n) ∧ -↑n ≤ x 2 ∧ x 2 ≤ ↑n  ⊢ -↑(n + 1) < x 2 ∧ x 2 < ↑(n + 1) -/ omega

lemma exp_cost : Real.exp (Problem.interfaceCost n) = flatRatio n (n + 1) := by
  have h1 := partition_eq (n := n) 0
  --> h1 : Problem.partition (fun x => sgn (0 x)) n = Real.exp (3 / 5) ^ #(bonds n) * ZZ (l3 n) (cfg (Problem.box n)) ((l3 n) 0)
  have h2 := partition_eq (n := n) dob
  --> h2 : Problem.partition (fun x => sgn (dob x)) n = Real.exp (3 / 5) ^ #(bonds n) * ZZ (l3 n) (cfg (Problem.box n)) ((l3 n) dob)
  simp only [show ∀ x, sgn (dob x) = if 0 ≤ x 2 then 1 else -1 by simp [sgn, dob], show ∀ x : Site, sgn ((0 : Site → Sp) x) = 1 by simp [sgn]] at h1 h2
  --> h1 : Problem.partition (fun x => 1) n = Real.exp (3 / 5) ^ #(bonds n) * ZZ (l3 n) (cfg (Problem.box n)) ((l3 n) 0)
  --> h2 : Problem.partition (fun x => if 0 ≤ x 2 then 1 else -1) n = …
  rw [Problem.interfaceCost, h1, h2, mul_div_mul_left _ _ (by positivity), flatRatio, flat_full, map_zero, Real.exp_log]
  --> ⊢ 0 < ZZ (l3 n) (cfg (Problem.box n)) 0 / ZZ (l3 n) (cfg (Problem.box n)) ((l3 n) dob)
  exact div_pos (ZZ_pos _ (by simp [mem_cfg]) _) (ZZ_pos _ (by simp [mem_cfg]) _)

lemma flatRatio_eq (h0 : 0 < h) (hh : h ≤ n + 1) : flatRatio n h = X ^ (4 * n + 3) *
    (ZZ dd (clear (wall n) (ends (h + h) 0 0)) 0 / ZZ dd (clear (wall n) (ends (h + h) 0 0)) (dd (res n h dob))) := by
  have h1 := ZZ_flat hh 0 (by simp)
  --> h1 : ZZ (l3 n) (cfg (flat n h)) ((l3 n) 0) / kk ((l3 n) 0) = ZZ dd (clear (wall n) (ends (h + h) 0 0)) (dd (res n h 0)) / kk (dd (res n h 0))
  have h2 := ZZ_flat hh dob (by simp +contextual [dob])
  --> h2 : ZZ (l3 n) (cfg (flat n h)) ((l3 n) dob) / kk ((l3 n) dob) = ZZ dd (clear (wall n) (ends (h + h) 0 0)) (dd (res n h dob)) / kk (dd (res n h dob))
  simp only [map_zero, show res n h 0 = 0 from rfl, kk_zero, div_one] at h1
  --> h1 : ZZ (l3 n) (cfg (flat n h)) 0 = ZZ dd (clear (wall n) (ends (h + h) 0 0)) 0
  rw [div_eq_iff (kk_pos _).ne', kk_dob, kk_res_dob h0] at h2
  --> h2 : … = … / X ^ ((2 * n + 2) * (2 * n + 2)) * X ^ ((2 * n + 1) * (2 * n + 1))
  have := X_pos
  --> this : 0 < X
  rw [flatRatio, h1, h2]; field_simp; /-> ⊢ … * X ^ ((2 * n + 2) * (2 * n + 2)) / … = ZZ dd (clear (wall n) (ends (h + h) 0 0)) 0 * X ^ ((2 * n + 1) * (2 * n + 1)) * X ^ (4 * n + 3) / ZZ dd (clear (wall n) (ends (h + h) 0 0)) (dd (res n h dob)) -/ ring

lemma ZZ_plus : (TV (Sq n) ^ (h + h)) 0 0 = ZZ dd (ends (h + h) (0 : Sq n → Sp) 0) 0 := by simp [ZZ, sum_ends]

lemma ZZ_minus (h0 : 0 < h) : (TV (Sq n) ^ (h + h)) 0 1 = ZZ dd (ends (h + h) 0 0) (dd (res n h dob)) := by
  rw [ZZ_ends]; /-> ⊢ (TV (Sq n) ^ (h + h)) 0 1 = (TV (Sq n) ^ (h + h)) (0 + res n h dob 0) (0 + res n h dob (Fin.last (h + h))) -/ refine congrArg₂ _ ?_ ?_ <;> ext v <;> simp [res, dob, emb, h0.ne']

theorem cost_ge (n : ℕ) : X ^ (4 * n + 3) * (TV (Sq n) ^ (n + 1 + (n + 1))) 0 0 ≤
    Real.exp (Problem.interfaceCost n) * (TV (Sq n) ^ (n + 1 + (n + 1))) 0 1 := by
  rw [exp_cost, flatRatio_eq n.add_one_pos le_rfl, ZZ_plus, ZZ_minus n.add_one_pos, ← div_le_iff₀ (ZZ_pos _ (by simp [ends]) _), mul_div_assoc]
  --> ⊢ X ^ (4 * n + 3) * (ZZ dd (ends (n + 1 + (n + 1)) 0 0) 0 / ZZ dd (ends (n + 1 + (n + 1)) 0 0) (dd (res n (n + 1) dob))) ≤ X ^ (4 * n + 3) * (ZZ dd (clear (wall n) (ends (n + 1 + (n + 1)) 0 0)) 0 / ZZ dd (clear (wall n) (ends (n + 1 + (n + 1)) 0 0)) (dd (res n (n + 1) dob)))
  have hc : Closed (ends (n + 1 + (n + 1)) (0 : Sq n → Sp) 0) := by simp +contextual [Closed, ends]
  exact mul_le_mul_of_nonneg_left (gks2 _ (hc.clear _) hc (filter_subset _ _) (by simp [clear, ends]) _) (pow_nonneg X_nn _)

theorem cost_le (h0 : 0 < h) (hh : h ≤ n + 1) :
    Real.exp (Problem.interfaceCost n) * (TV (Sq n) ^ (h + h)) 0 1 ≤ Real.exp (18 * (2 * h + 1) * (2 * n + 2)) * (TV (Sq n) ^ (h + h)) 0 0 := by
  have h1 : flatRatio n (n + 1) ≤ flatRatio n h :=
    gks2 _ (cfg_closed _) (cfg_closed _) (fun σ hσ => mem_cfg.2 fun x hx => mem_cfg.1 hσ x fun h => hx (flat_full ▸ (mem_filter.1 h).1))
      (by simp [mem_cfg]) _
  have p (Γ) : 0 < ZZ dd (clear (wall n) (ends (h + h) 0 0)) Γ := ZZ_pos _ (by simp [clear, ends]) _
  have h2 := freeze (wall n) (ends (h + h) 0 0) (by simp +contextual [ends]) (dd (res n h dob))
  --> h2 : ZZ dd (ends (h + h) 0 0) (dd (res n h dob)) ≤ Real.exp (9 * (↑(h + h) + 1) * ↑(#(wall n))) * ZZ dd (clear (wall n) (ends (h + h) 0 0)) (dd (res n h dob))
  have h3 : #(wall n) ≤ 2 * (2 * n + 2) := (card_union_le _ _).trans (by simp; /-> ⊢ 2 * n + 2 + (2 * n + 2) ≤ 2 * (2 * n + 2) -/ omega)
  rw [flatRatio_eq h0 hh] at h1
  --> h1 : flatRatio n (n + 1) ≤ X ^ (4 * n + 3) * (ZZ dd (clear (wall n) (ends (h + h) 0 0)) 0 / ZZ dd (clear (wall n) (ends (h + h) 0 0)) (dd (res n h dob)))
  replace h1 := h1.trans (mul_le_of_le_one_left (div_pos (p _) (p _)).le (pow_le_one₀ X_nn X_le_one))
  --> h1 : flatRatio n (n + 1) ≤ … / …
  rw [exp_cost, ZZ_plus, ZZ_minus h0]
  --> ⊢ flatRatio n (n + 1) * ZZ dd (ends (h + h) 0 0) (dd (res n h dob)) ≤ … * ZZ dd (ends (h + h) 0 0) 0
  refine (mul_le_mul h1 h2 (sum_nonneg fun _ _ => kk_nn _) (div_pos (p _) (p _)).le).trans ?_
  --> ⊢ ZZ dd (clear (wall n) (ends (h + h) 0 0)) 0 / ZZ dd (clear (wall n) (ends (h + h) 0 0)) (dd (res n h dob)) * (Real.exp (9 * (↑(h + h) + 1) * ↑(#(wall n))) * ZZ dd (clear (wall n) (ends (h + h) 0 0)) (dd (res n h dob))) ≤ …
  rw [mul_left_comm, div_mul_cancel₀ _ (p _).ne']
  --> ⊢ … * ZZ dd (clear (wall n) (ends (h + h) 0 0)) 0 ≤ …
  refine mul_le_mul (Real.exp_le_exp.2 ?_) (sum_le_sum_of_subset_of_nonneg (filter_subset _ _) fun _ _ _ => kk_nn _) (p _).le (by positivity)
  --> ⊢ 9 * (↑(h + h) + 1) * ↑(#(wall n)) ≤ 18 * (2 * ↑h + 1) * (2 * ↑n + 2)
  grw [h3]; push_cast; /-> ⊢ 9 * (↑h + ↑h + 1) * (2 * (2 * ↑n + 2)) ≤ 18 * (2 * ↑h + 1) * (2 * ↑n + 2) -/ linarith

end
end Ising

end

section -- T.Walk


/-! Walks on the dual lattice and their interiors. A word lists its steps from last to first. -/
namespace Ising
open Finset
noncomputable section
set_option maxHeartbeats 200000
set_option autoImplicit false

abbrev Pt := ℤ × ℤ
abbrev Word := List (Fin 4)

def dv : Fin 4 → Pt := ![(1, 0), (0, 1), (-1, 0), (0, -1)]
def ee : Fin 2 → Pt := ![(1, 0), (0, 1)]
def co (i : Fin 2) (p : Pt) : ℤ := if i = 0 then p.1 else p.2

@[simp] def pos : Word → Pt
  | [] => 0
  | d :: w => pos w + dv d

/-- The bond crossed by a step from the lower left corner of the cell `p`. -/
def edge (p : Pt) (d : Fin 4) : Pt × Fin 2 := (p + ![(0, -1), (-1, 0), (-1, -1), (-1, -1)] d, ![1, 0, 1, 0] d)

@[simp] def edges : Word → List (Pt × Fin 2)
  | [] => []
  | d :: w => edge (pos w) d :: edges w

@[simp] lemma edges_length (w : Word) : (edges w).length = w.length := by induction w <;> simp [*]

lemma dv_rev : ∀ d, dv (d + 2) = -dv d := by decide

lemma edge_rev (p : Pt) (d) : edge (p + dv d) (d + 2) = edge p d := by
  simp only [edge, add_assoc, Prod.mk.injEq, add_right_inj]; revert d; /-> ⊢ ∀ (d : Fin 4), dv d + ![(0, -1), (-1, 0), (-1, -1), (-1, -1)] (d + 2) = ![(0, -1), (-1, 0), (-1, -1), (-1, -1)] d ∧ ![1, 0, 1, 0] (d + 2) = ![1, 0, 1, 0] d -/ decide

lemma pos_le (w : Word) (i) : |co i (pos w)| ≤ w.length ∧ ∀ b ∈ edges w, |co i b.1| ≤ w.length := by
  have e (p q : Pt) : co i (p + q) = co i p + co i q := by unfold co; /-> ⊢ (if i = 0 then (p + q).1 else (p + q).2) = (if i = 0 then p.1 else p.2) + if i = 0 then q.1 else q.2 -/ split <;> rfl
  induction w with
  --> ⊢ |co i (pos [])| ≤ ↑[].length ∧ ∀ b ∈ edges [], |co i b.1| ≤ ↑[].length
  | nil => simp [co]
  | cons d w ih =>
    --> d : Fin 4;  w : List (Fin 4);  ih : |co i (pos w)| ≤ ↑w.length ∧ ∀ b ∈ edges w, |co i b.1| ≤ ↑w.length
    --> ⊢ |co i (pos (d :: w))| ≤ ↑(d :: w).length ∧ ∀ b ∈ edges (d :: w), |co i b.1| ≤ ↑(d :: w).length
    have h : ∀ i d, |co i (dv d)| ≤ 1 ∧ |co i (![(0, -1), (-1, 0), (-1, -1), (-1, -1)] d)| ≤ 1 := by decide
    simp only [pos, edges, List.forall_mem_cons, edge, e, List.length_cons, Nat.cast_succ]
    --> ⊢ |co i (pos w) + co i (dv d)| ≤ ↑w.length + 1 ∧ |co i (pos w) + co i (![(0, -1), (-1, 0), (-1, -1), (-1, -1)] d)| ≤ ↑w.length + 1 ∧ ∀ x ∈ edges w, |co i x.1| ≤ ↑w.length + 1
    exact ⟨(abs_add_le _ _).trans (add_le_add ih.1 (h i d).1), (abs_add_le _ _).trans (add_le_add ih.1 (h i d).2),
      fun b hb => (ih.2 b hb).trans (by omega)⟩

def esum (w : Word) (f : Pt × Fin 2 → Sp) : Sp := ((edges w).map f).sum

lemma esum_eq {w : Word} (hw : pos w = 0) (g : Pt → Sp) {f f' : Pt × Fin 2 → Sp}
    (h : ∀ c i, f (c, i) + f' (c, i) = g (c + ee i) + g (c + (1, 1))) : esum w f = esum w f' := by
  suffices esum w f + esum w f' = g (pos w) + g 0 by simpa [hw, sp_eq_zero] using this
  clear hw
  induction w with
  --> ⊢ esum [] f + esum [] f' = g (pos []) + g 0
  | nil => simp [esum]
  | cons d w ih =>
    --> d : Fin 4;  w : List (Fin 4);  ih : esum w f + esum w f' = g (pos w) + g 0
    --> ⊢ esum (d :: w) f + esum (d :: w) f' = g (pos (d :: w)) + g 0
    have : f (edge (pos w) d) + f' (edge (pos w) d) = g (pos w + dv d) + g (pos w) := by
      rw [edge, h]; /-> ⊢ g (pos w + ![(0, -1), (-1, 0), (-1, -1), (-1, -1)] d + ee (![1, 0, 1, 0] d)) + g (pos w + ![(0, -1), (-1, 0), (-1, -1), (-1, -1)] d + (1, 1)) = g (pos w + dv d) + g (pos w) -/ fin_cases d <;> simp [dv, ee, add_assoc, Prod.mk_zero_zero] <;> ring
    simp only [esum, edges, List.map_cons, List.sum_cons] at *
    --> ih : (List.map f (edges w)).sum + (List.map f' (edges w)).sum = g (pos w) + g 0
    --> ⊢ f (edge (pos w) d) + (List.map f (edges w)).sum + (f' (edge (pos w) d) + (List.map f' (edges w)).sum) = g (pos (d :: w)) + g 0
    rw [add_add_add_comm, ih, this]; /-> ⊢ g (pos w + dv d) + g (pos w) + (g (pos w) + g 0) = g (pos (d :: w)) + g 0 -/ simp [add_assoc]

def inner (w : Word) (c : Pt) : Sp := esum w fun b => if b.2 = 0 ∧ b.1.2 = c.2 ∧ b.1.1 < c.1 then 1 else 0

def OnLine (i : Fin 2) (y : ℤ) (b : Pt × Fin 2) : Bool := b.2 = i ∧ co (i + 1) b.1 = y

lemma inner_eq {w : Word} (hw : pos w = 0) (c : Pt) (i : Fin 2) :
    inner w c = esum w fun b => if OnLine i (co (i + 1) c) b ∧ co i b.1 < co i c then 1 else 0 := by
  fin_cases i
  --> ⊢ inner w c = esum w fun b => if OnLine ((fun i => i) ⟨0, ⋯⟩) (co ((fun i => i) ⟨0, ⋯⟩ + 1) c) b = true ∧ co ((fun i => i) ⟨0, ⋯⟩) b.1 < co ((fun i => i) ⟨0, ⋯⟩) c then 1 else 0
  · simp [inner, OnLine, co, and_assoc]
  --> ⊢ inner w c = esum w fun b => if OnLine ((fun i => i) ⟨1, ⋯⟩) (co ((fun i => i) ⟨1, ⋯⟩ + 1) c) b = true ∧ co ((fun i => i) ⟨1, ⋯⟩) b.1 < co ((fun i => i) ⟨1, ⋯⟩) c then 1 else 0
  · refine esum_eq hw (fun p => if p.1 ≤ c.1 ∧ p.2 ≤ c.2 then 1 else 0) fun p i => ?_
    --> p : Pt
    --> ⊢ ((if (p, i).2 = 0 ∧ (p, i).1.2 = c.2 ∧ (p, i).1.1 < c.1 then 1 else 0) + if OnLine ((fun i => i) ⟨1, ⋯⟩) (co ((fun i => i) ⟨1, ⋯⟩ + 1) c) (p, i) = true ∧ co ((fun i => i) ⟨1, ⋯⟩) (p, i).1 < co ((fun i => i) ⟨1, ⋯⟩) c then 1 else 0) = (if (p + ee i).1 ≤ c.1 ∧ (p + ee i).2 ≤ c.2 then 1 else 0) + if (p + (1, 1)).1 ≤ c.1 ∧ (p + (1, 1)).2 ≤ c.2 then 1 else 0
    fin_cases i <;> simp [OnLine, co, ee] <;> split_ifs <;> first | rfl | omega

lemma stokes {w : Word} (hw : pos w = 0) (c : Pt) (i : Fin 2) :
    inner w c + inner w (c + ee i) = esum w fun b => if b = (c, i) then 1 else 0 := by
  simp only [inner_eq hw _ i, esum, ← List.sum_map_add]
  --> ⊢ (List.map (fun i_1 => (if OnLine i (co (i + 1) c) i_1 = true ∧ co i i_1.1 < co i c then 1 else 0) + if OnLine i (co (i + 1) (c + ee i)) i_1 = true ∧ co i i_1.1 < co i (c + ee i) then 1 else 0) (edges w)).sum = (List.map (fun b => if b = (c, i) then 1 else 0) (edges w)).sum
  congr 2; ext ⟨p, j⟩
  --> p : Pt;  j : Fin 2
  --> ⊢ ((if OnLine i (co (i + 1) c) (p, j) = true ∧ co i (p, j).1 < co i c then 1 else 0) + if OnLine i (co (i + 1) (c + ee i)) (p, j) = true ∧ co i (p, j).1 < co i (c + ee i) then 1 else 0) = if (p, j) = (c, i) then 1 else 0
  fin_cases i <;> fin_cases j <;> simp [OnLine, co, ee, Prod.ext_iff] <;> split_ifs <;> first | rfl | omega

lemma two_le_count {w : Word} (hw : pos w = 0) {c : Pt} (hc : inner w c = 1) (i : Fin 2) :
    2 ≤ (edges w).countP (OnLine i (co (i + 1) c)) := by
  rw [inner_eq hw c i] at hc
  --> hc : (esum w fun b => if OnLine i (co (i + 1) c) b = true ∧ co i b.1 < co i c then 1 else 0) = 1
  generalize co (i + 1) c = y at hc
  --> y : ℤ;  hc : (esum w fun b => if OnLine i y b = true ∧ co i b.1 < co i c then 1 else 0) = 1
  --> ⊢ 2 ≤ List.countP (OnLine i y) (edges w)
  have h0 : (edges w).countP (OnLine i y) ≠ 0 := fun h => by
    --> h : List.countP (OnLine i y) (edges w) = 0  ⊢ False
    rw [List.countP_eq_zero] at h
    --> h : ∀ a ∈ edges w, ¬OnLine i y a = true
    rw [esum, List.map_congr_left (g := fun _ => 0) fun b hb => if_neg fun e => h b hb e.1] at hc
    --> hc : (List.map (fun x => 0) (edges w)).sum = 1
    simp at hc
  have h1 : esum w (fun b => if OnLine i y b then 1 else 0) = esum w fun _ => 0 := by
    refine esum_eq hw (fun p => if co (i + 1) p ≤ y then 1 else 0) fun p j => ?_
    --> p : Pt;  j : Fin 2
    --> ⊢ (if OnLine i y (p, j) = true then 1 else 0) + 0 = (if co (i + 1) (p + ee j) ≤ y then 1 else 0) + if co (i + 1) (p + (1, 1)) ≤ y then 1 else 0
    fin_cases i <;> fin_cases j <;> simp [OnLine, co, ee] <;> split_ifs <;> first | rfl | omega
  --> h1 : (esum w fun b => if OnLine i y b = true then 1 else 0) = esum w fun x => 0
  have : (edges w).countP (OnLine i y) ≠ 1 := fun h => by
    --> h : List.countP (OnLine i y) (edges w) = 1  ⊢ False
    simp [esum, List.sum_map_ite, ← List.countP_eq_length_filter, h] at h1
  omega

def lines (w : Word) (i : Fin 2) : Finset ℤ := {y ∈ Icc (-w.length : ℤ) w.length | 2 ≤ (edges w).countP (OnLine i y)}

def inside (w : Word) : Finset Pt := {c ∈ lines w 1 ×ˢ lines w 0 | inner w c = 1}

lemma mem_inside {w : Word} (hw : pos w = 0) {c : Pt} : c ∈ inside w ↔ inner w c = 1 := by
  rw [inside, mem_filter, and_iff_right_iff_imp, mem_product]
  --> ⊢ inner w c = 1 → c.1 ∈ lines w 1 ∧ c.2 ∈ lines w 0
  intro hc
  --> hc : inner w c = 1
  suffices ∀ i, co (i + 1) c ∈ lines w i from ⟨this 1, this 0⟩
  intro i
  --> i : Fin 2
  have := two_le_count hw hc i
  --> this : 2 ≤ List.countP (OnLine i (co (i + 1) c)) (edges w)
  obtain ⟨b, hb, e⟩ := List.countP_pos_iff.1 (two_pos.trans_le this)
  --> b : Pt × Fin 2;  hb : b ∈ edges w;  e : OnLine i (co (i + 1) c) b = true
  refine mem_filter.2 ⟨mem_Icc.2 (abs_le.1 ?_), this⟩
  --> ⊢ |co (i + 1) c| ≤ ↑(List.length w)
  rw [← (of_decide_eq_true e).2]; /-> ⊢ |co (i + 1) b.1| ≤ ↑(List.length w) -/ exact (pos_le w _).2 b hb

lemma inside_box {w : Word} {c : Pt} (h : c ∈ inside w) : (-w.length ≤ c.1 ∧ c.1 ≤ w.length) ∧ -w.length ≤ c.2 ∧ c.2 ≤ w.length := by
  simp only [inside, lines, mem_filter, mem_product, mem_Icc] at h; /-> h : (((-↑(List.length w) ≤ c.1 ∧ c.1 ≤ ↑(List.length w)) ∧ 2 ≤ List.countP (OnLine 1 c.1) (edges w)) ∧ (-↑(List.length w) ≤ c.2 ∧ c.2 ≤ ↑(List.length w)) ∧ 2 ≤ List.countP (OnLine 0 c.2) (edges w)) ∧ inner w c = 1 -/ tauto

lemma card_inside (w : Word) : (#(inside w) : ℝ) ≤ (w.length : ℝ) ^ 2 / 16 := by
  have h1 (l : List (Pt × Fin 2)) : ∑ i, ∑ y ∈ lines w i, l.countP (OnLine i y) ≤ l.length := by
    induction l with
    --> ⊢ ∑ i, ∑ y ∈ lines w i, List.countP (OnLine i y) [] ≤ [].length
    | nil => simp
    | cons b l ih =>
      --> b : Pt × Fin 2;  ih : ∑ i, ∑ y ∈ lines w i, List.countP (OnLine i y) l ≤ l.length
      --> ⊢ ∑ i, ∑ y ∈ lines w i, List.countP (OnLine i y) (b :: l) ≤ (b :: l).length
      simp only [List.countP_cons, sum_add_distrib]
      --> ⊢ (∑ x, ∑ x_1 ∈ lines w x, List.countP (OnLine x x_1) l + ∑ x, ∑ x_1 ∈ lines w x, if OnLine x x_1 b = true then 1 else 0) ≤ (b :: l).length
      refine add_le_add ih ?_
      --> ⊢ (∑ x, ∑ x_1 ∈ lines w x, if OnLine x x_1 b = true then 1 else 0) ≤ 1
      simp only [OnLine, decide_eq_true_eq, ite_and, sum_ite_irrel, sum_const_zero, sum_ite_eq]
      --> ⊢ (if b.2 ∈ univ then if co (b.2 + 1) b.1 ∈ lines w b.2 then 1 else 0 else 0) ≤ 1
      split_ifs <;> simp
  have h2 (i) : #(lines w i) * 2 ≤ ∑ y ∈ lines w i, (edges w).countP (OnLine i y) :=
    card_nsmul_le_sum _ _ 2 fun y hy => (mem_filter.1 hy).2
  have h3 := h1 (edges w)
  --> h3 : ∑ i, ∑ y ∈ lines w i, List.countP (OnLine i y) (edges w) ≤ (edges w).length
  grw [Fin.sum_univ_two, ← h2, ← h2, edges_length] at h3
  --> h3 : #(lines w 0) * 2 + #(lines w 1) * 2 ≤ List.length w
  grw [inside, card_filter_le, card_product, ← h3]
  --> ⊢ ↑(#(lines w 1) * #(lines w 0)) ≤ ↑(#(lines w 0) * 2 + #(lines w 1) * 2) ^ 2 / 16
  push_cast; /-> ⊢ ↑(#(lines w 1)) * ↑(#(lines w 0)) ≤ (↑(#(lines w 0)) * 2 + ↑(#(lines w 1)) * 2) ^ 2 / 16 -/ linarith [sq_nonneg (#(lines w 0) - #(lines w 1) : ℝ)]

lemma stokes_sum {w : Word} (hw : pos w = 0) (f : Pt → Sp) (i : Fin 2) :
    ∑ c ∈ inside w, (f c + f (c - ee i)) = esum w fun b => if b.2 = i then f b.1 else 0 := by
  have : ∑ c ∈ inside w, (Finsupp.single c (1 : Sp) + .single (c - ee i) 1) =
      ((edges w).map fun b => Finsupp.single b.1 (if b.2 = i then 1 else 0)).sum := by
    ext c
    --> c : Pt  ⊢ (∑ c ∈ inside w, …) c = … c
    have e (c) : (if c ∈ inside w then 1 else 0) = inner w c := by
      rcases (inner w c).cases with h | h <;> simp [mem_inside hw, h]
    simp only [← Finsupp.applyAddHom_apply, map_list_sum, map_sum]
    --> ⊢ ∑ x ∈ inside w, (Finsupp.applyAddHom c) ((fun₀ | x => 1) + fun₀ | x - ee i => 1) = (List.map (⇑(Finsupp.applyAddHom c)) …).sum
    simp [sum_add_distrib, Finsupp.single_apply, sub_eq_iff_eq_add, e, stokes hw, esum, Function.comp_def, Prod.ext_iff (y := (c, i)), ite_and]
  simpa [map_list_sum, esum, Function.comp_def] using congrArg (Finsupp.linearCombination Sp f) this

def Ok (R : Word → Fin 4 → Prop) : Word → Prop
  | [] => True
  | d :: w => Ok R w ∧ R w d

section
variable (R : Word → Fin 4 → Prop) (F : Word → ℝ)

/-- The weight of the continuations of `u` by fewer than `n` steps. -/
def rem : ℕ → Word → ℝ
  | 0, _ => 0
  | n + 1, u => F u + X * ∑ d, ind (R u d) * rem n (d :: u)

def SumLe (P : Word → Prop) (F : Word → ℝ) (c : ℝ) : Prop :=
  ∀ S : Finset Word, (∀ w ∈ S, P w) → ∑ w ∈ S, X ^ w.length * F w ≤ c

lemma sumLe_of_rem (hF : ∀ w, 0 ≤ F w) {c : ℝ} (h : ∀ n, rem R F n [] ≤ c) : SumLe (Ok R) F c := by
  have ok (w u : Word) (h : u <:+ w) : Ok R w → Ok R u := by
    obtain ⟨t, rfl⟩ := h; /-> h : ∀ (n : ℕ), rem R F n [] ≤ c;  t : List (Fin 4)  ⊢ Ok R (t ++ u) → Ok R u -/ induction t <;> simp_all [Ok]
  have key (n) : ∀ (u : Word) (S : Finset Word), (∀ w ∈ S, Ok R w ∧ u <:+ w ∧ w.length < u.length + n) →
      ∑ w ∈ S, X ^ w.length * F w ≤ X ^ u.length * rem R F n u := by
    have h0 (w : Word) := mul_nonneg (pow_nonneg X_nn w.length) (hF w)
    --> h0 : ∀ (w : Word), 0 ≤ X ^ List.length w * F w
    induction n with
    | zero =>
      --> ⊢ ∀ (u : Word) (S : Finset Word), (∀ w ∈ S, Ok R w ∧ u <:+ w ∧ List.length w < List.length u + 0) → ∑ w ∈ S, X ^ List.length w * F w ≤ X ^ List.length u * rem R F 0 u
      intro u S hS
      --> u : Word;  S : Finset Word;  hS : ∀ w ∈ S, Ok R w ∧ u <:+ w ∧ List.length w < List.length u + 0
      simp [rem, eq_empty_of_forall_notMem fun w hw => (hS w hw).2.1.length_le.not_gt (hS w hw).2.2]
    | succ n ih =>
      --> ih : ∀ (u : Word) (S : Finset Word), (∀ w ∈ S, Ok R w ∧ u <:+ w ∧ List.length w < List.length u + n) → ∑ w ∈ S, X ^ List.length w * F w ≤ X ^ List.length u * rem R F n u
      --> ⊢ ∀ (u : Word) (S : Finset Word), (∀ w ∈ S, Ok R w ∧ u <:+ w ∧ List.length w < List.length u + (n + 1)) → ∑ w ∈ S, X ^ List.length w * F w ≤ X ^ List.length u * rem R F (n + 1) u
      intro u S hS
      --> u : Word;  S : Finset Word;  hS : ∀ w ∈ S, Ok R w ∧ u <:+ w ∧ List.length w < List.length u + (n + 1)
      have : S ⊆ insert u (univ.biUnion fun d => {w ∈ S | d :: u <:+ w}) := fun w hw => by
        --> w : Word;  hw : w ∈ S  ⊢ w ∈ insert u (univ.biUnion fun d => {w ∈ S | d :: u <:+ w})
        obtain ⟨t, rfl⟩ := (hS w hw).2.1
        --> t : List (Fin 4);  hw : t ++ u ∈ S
        --> ⊢ t ++ u ∈ insert u (univ.biUnion fun d => {w ∈ S | d :: u <:+ w})
        rcases t.eq_nil_or_concat with rfl | ⟨t, d, rfl⟩
        --> hw : [] ++ u ∈ S  ⊢ [] ++ u ∈ insert u (univ.biUnion fun d => {w ∈ S | d :: u <:+ w})
        · simp
        --> d : Fin 4;  hw : t.concat d ++ u ∈ S
        --> ⊢ t.concat d ++ u ∈ insert u (univ.biUnion fun d => {w ∈ S | d :: u <:+ w})
        · exact mem_insert_of_mem (mem_biUnion.2 ⟨d, mem_univ _, mem_filter.2 ⟨hw, by simp⟩⟩)
      grw [sum_le_sum_of_subset_of_nonneg this fun w _ _ => h0 w,
        sum_insert (by simp; exact fun _ d h => by simpa using h.length_le), sum_biUnion_le _ _ h0, rem, mul_add, mul_sum, mul_sum]
      --> ⊢ X ^ List.length u * F u + ∑ i, ∑ j ∈ S with i :: u <:+ j, X ^ List.length j * F j ≤ X ^ List.length u * F u + ∑ i, X ^ List.length u * (X * (ind (R u i) * rem R F n (i :: u)))
      gcongr with d
      --> d : Fin 4;  a✝ : d ∈ univ
      --> ⊢ ∑ j ∈ S with d :: u <:+ j, X ^ List.length j * F j ≤ X ^ List.length u * (X * (ind (R u d) * rem R F n (d :: u)))
      by_cases hd : R u d
      --> hd : R u d
      · grw [ih (d :: u) _ fun w hw => by have := hS w; /-> w : Word;  hw : w ∈ {w ∈ S | d :: u <:+ w};  this : w ∈ S → Ok R w ∧ u <:+ w ∧ List.length w < List.length u + (n + 1)  ⊢ Ok R w ∧ d :: u <:+ w ∧ List.length w < (d :: u).length + n -/ grind]
        --> ⊢ X ^ (d :: u).length * rem R F n (d :: u) ≤ X ^ List.length u * (X * (ind (R u d) * rem R F n (d :: u)))
        simp [hd, pow_succ, mul_assoc]
      --> hd : ¬R u d
      · rw [filter_false_of_mem fun w hw h => hd (ok _ (d :: u) h (hS w hw).1).2]; /-> ⊢ ∑ j ∈ ∅, X ^ List.length j * F j ≤ X ^ List.length u * (X * (ind (R u d) * rem R F n (d :: u))) -/ simp [hd]
  intro S hS
  --> S : Finset Word;  hS : ∀ w ∈ S, Ok R w  ⊢ ∑ w ∈ S, X ^ List.length w * F w ≤ c
  grw [key (S.sup List.length + 1) [] S fun w hw => ⟨hS w hw, by simpa using le_sup hw⟩]
  --> ⊢ X ^ [].length * rem R F (S.sup List.length + 1) [] ≤ c
  simpa using h _

lemma rem_le (Φ : Word → ℝ) (h0 : ∀ u, 0 ≤ Φ u) (h : ∀ u, F u + X * ∑ d, ind (R u d) * Φ (d :: u) ≤ Φ u) (n u) : rem R F n u ≤ Φ u := by
  induction n generalizing u with
  --> ⊢ rem R F 0 u ≤ Φ u
  | zero => exact h0 u
  --> ih : ∀ (u : Word), rem R F n u ≤ Φ u  ⊢ rem R F (n + 1) u ≤ Φ u
  | succ n ih => rw [rem]; grw [← h u]; gcongr; /-> ⊢ 0 ≤ X -/ exacts [X_nn, ind_nn _, ih _]
end

def NB (u : Word) (d : Fin 4) : Prop := u.head? ≠ some (d + 2)

def Long (m : ℕ) (w : Word) : Prop := Ok NB w ∧ (m ≤ |(pos w).1| ∨ m ≤ |(pos w).2|)

lemma sumLe_long (m : ℕ) : SumLe (Long m) (fun _ => 1) (500 / 1.55 ^ m) := by
  obtain ⟨a, a0, a1, a2, a3, a4⟩ : ∃ a : ℤ → ℝ, (∀ k, 0 ≤ a k) ∧ a 0 = 2 ∧ (∀ k, a (k + 1) + a (k + -1) = (1.55 + 1 / 1.55) * a k) ∧
      (∀ k, a k ≤ 2 * a (k + 1) ∧ a k ≤ 2 * a (k + -1)) ∧ ∀ k : ℤ, m ≤ |k| → 1.55 ^ m ≤ a k := by
    have p (k : ℤ) : 0 < (1.55 : ℝ) ^ k := by positivity
    have e := zpow_add₀ (a := (1.55 : ℝ)) (by norm_num)
    --> e : ∀ (m n : ℤ), 1.55 ^ (m + n) = 1.55 ^ m * 1.55 ^ n
    refine ⟨fun k => 1.55 ^ k + 1.55 ^ (-k), fun _ => by positivity, by norm_num, fun k => ?_, fun k => ?_, fun k hk => ?_⟩
    --> k : ℤ
    --> ⊢ (fun k => 1.55 ^ k + 1.55 ^ (-k)) (k + 1) + (fun k => 1.55 ^ k + 1.55 ^ (-k)) (k + -1) = (1.55 + 1 / 1.55) * (fun k => 1.55 ^ k + 1.55 ^ (-k)) k
    · simp only [neg_add, e, neg_neg, zpow_one, zpow_neg_one]; /-> ⊢ 1.55 ^ k * 1.55 + 1.55 ^ (-k) * 1.55⁻¹ + (1.55 ^ k * 1.55⁻¹ + 1.55 ^ (-k) * 1.55) = (1.55 + 1 / 1.55) * (1.55 ^ k + 1.55 ^ (-k)) -/ linarith
    --> k : ℤ
    --> ⊢ (fun k => 1.55 ^ k + 1.55 ^ (-k)) k ≤ 2 * (fun k => 1.55 ^ k + 1.55 ^ (-k)) (k + 1) ∧ (fun k => 1.55 ^ k + 1.55 ^ (-k)) k ≤ 2 * (fun k => 1.55 ^ k + 1.55 ^ (-k)) (k + -1)
    · simp only [neg_add, e, neg_neg, zpow_one, zpow_neg_one]; /-> ⊢ 1.55 ^ k + 1.55 ^ (-k) ≤ 2 * (1.55 ^ k * 1.55 + 1.55 ^ (-k) * 1.55⁻¹) ∧ 1.55 ^ k + 1.55 ^ (-k) ≤ 2 * (1.55 ^ k * 1.55⁻¹ + 1.55 ^ (-k) * 1.55) -/ constructor <;> linarith [p k, p (-k)]
    --> k : ℤ;  hk : ↑m ≤ |k|  ⊢ 1.55 ^ m ≤ (fun k => 1.55 ^ k + 1.55 ^ (-k)) k
    · rcases le_abs.1 hk with h | h <;> linarith [p k, p (-k), zpow_le_zpow_right₀ (a := (1.55 : ℝ)) (by norm_num) h, zpow_natCast (1.55 : ℝ) m]
  let A (u : Word) := a (pos u).1 + a (pos u).2
  have A0 (u) : 0 ≤ A u := add_nonneg (a0 _) (a0 _)
  have A1 (u) : ∑ d, A (d :: u) = (2 + 1.55 + 1 / 1.55) * A u := by
    simp [A, Fin.sum_univ_four, dv]; /-> ⊢ a ((pos u).1 + 1) + a (pos u).2 + (a (pos u).1 + a ((pos u).2 + 1)) + (a ((pos u).1 + -1) + a (pos u).2) + (a (pos u).1 + a ((pos u).2 + -1)) = (2 + 1.55 + 1.55⁻¹) * (a (pos u).1 + a (pos u).2) -/ linarith [a2 (pos u).1, a2 (pos u).2]
  have A2 (d u) : A u ≤ 2 * A (d :: u) := by
    fin_cases d <;> simp [A, dv] <;> linarith [a3 (pos u).1, a3 (pos u).2, a0 (pos u).1, a0 (pos u).2]
  have A3 (d u) : A ((d + 2) :: d :: u) = A u := by simp [A, dv_rev]
  have hX : 0.008 + X * (2 + 1.55 + 1 / 1.55 - 3 * X) ≤ 1 := by nlinarith [X_bounds]
  have key := sumLe_of_rem NB (fun u => 0.008 * A u) (fun u => by linarith [A0 u]) fun n =>
    rem_le _ _ (fun u => A u - if u = [] then 0 else X * A u.tail) (by
      --> n : ℕ  ⊢ ∀ (u : Word), 0 ≤ A u - if u = [] then 0 else X * A (List.tail u)
      rintro (_ | ⟨d, u⟩) <;> simp [A0]
      --> d : Fin 4;  u : List (Fin 4)  ⊢ X * A u ≤ A (d :: u)
      nlinarith [A2 d u, A0 u, X_le]) (by
      --> n : ℕ
      --> ⊢ ∀ (u : Word), 8e-3 * A u + X * ∑ d, ind (NB u d) * (A (d :: u) - if d :: u = [] then 0 else X * A (d :: u).tail) ≤ A u - if u = [] then 0 else X * A (List.tail u)
      intro u
      --> u : Word
      have := mul_le_mul_of_nonneg_right hX (A0 u)
      --> this : (8e-3 + X * (2 + 1.55 + 1 / 1.55 - 3 * X)) * A u ≤ 1 * A u
      rcases u with _ | ⟨e, u⟩
      --> this : (8e-3 + X * (2 + 1.55 + 1 / 1.55 - 3 * X)) * A [] ≤ 1 * A []
      --> ⊢ 8e-3 * A [] + X * ∑ d, ind (NB [] d) * (A [d] - if [d] = [] then 0 else X * A [d].tail) ≤ A [] - if [] = [] then 0 else X * A [].tail
      · simp [NB, A1]; /-> ⊢ 8e-3 * A [] + X * ((2 + 1.55 + 1.55⁻¹) * A [] - 4 * (X * A [])) ≤ A [] -/ linarith [mul_nonneg (sq_nonneg X) (A0 [])]
      --> e : Fin 4;  u : List (Fin 4)
      --> this : (8e-3 + X * (2 + 1.55 + 1 / 1.55 - 3 * X)) * A (e :: u) ≤ 1 * A (e :: u)
      --> ⊢ 8e-3 * A (e :: u) + X * ∑ d, ind (NB (e :: u) d) * (A (d :: e :: u) - if d :: e :: u = [] then 0 else X * A (d :: e :: u).tail) ≤ A (e :: u) - if e :: u = [] then 0 else X * A (e :: u).tail
      · have h : ∀ e d : Fin 4, e ≠ d + 2 ↔ d ∈ univ.erase (e + 2) := by decide
        simp only [NB, List.head?_cons, Option.some_injective _ |>.ne_iff, h, ind_mul, sum_ite_mem_eq]
        --> ⊢ 8e-3 * A (e :: u) + X * ∑ i ∈ univ.erase (e + 2), (A (i :: e :: u) - if i :: e :: u = [] then 0 else X * A (i :: e :: u).tail) ≤ …
        simp [A1, A3]; linarith) n []
  --> key : SumLe (Ok NB) (fun u => 8e-3 * A u) (A [] - if [] = [] then 0 else X * A [].tail)
  intro S hS
  --> S : Finset Word;  hS : ∀ w ∈ S, Long m w
  --> ⊢ ∑ w ∈ S, X ^ List.length w * (fun x => 1) w ≤ 500 / 1.55 ^ m
  have h1 := key S fun w hw => (hS w hw).1
  --> h1 : ∑ w ∈ S, X ^ List.length w * (fun u => 8e-3 * A u) w ≤ A [] - if [] = [] then 0 else X * A [].tail
  have h2 : ∑ w ∈ S, X ^ w.length * (0.008 * 1.55 ^ m) ≤ ∑ w ∈ S, X ^ w.length * (0.008 * A w) := by
    gcongr with w hw
    --> w : Word;  hw : w ∈ S  ⊢ 0 ≤ X ^ List.length w
    · exact pow_nonneg X_nn _
    --> w : Word;  hw : w ∈ S  ⊢ 1.55 ^ m ≤ A w
    · rcases (hS w hw).2 with h | h <;> simp only [A] <;> linarith [a4 _ h, a0 (pos w).1, a0 (pos w).2]
  rw [← sum_mul] at h2
  --> h2 : (∑ i ∈ S, X ^ List.length i) * (8e-3 * 1.55 ^ m) ≤ ∑ w ∈ S, X ^ List.length w * (8e-3 * A w)
  rw [le_div_iff₀ (by positivity), ← sum_mul]
  --> ⊢ (∑ i ∈ S, X ^ List.length i) * 1 * 1.55 ^ m ≤ 500
  simp only [if_true, show A [] = 2 + 2 by simp [A, a1]] at h1
  --> h1 : ∑ x ∈ S, X ^ List.length x * (8e-3 * A x) ≤ 2 + 2 - 0
  linarith

def Half (p : Pt) : Prop := 0 < p.2 ∨ p.2 = 0 ∧ 0 < p.1

def Step (u : Word) (d : Fin 4) : Prop :=
  (u = [] → d = 0) ∧ pos u ≠ (0, 1) ∧ Half (pos (d :: u)) ∧ ∀ t, t <:+ u → pos t ≠ pos (d :: u)

/-- A self-avoiding polygon from its lowest leftmost corner, without the last step. -/
def Shape (w : Word) : Prop := Ok Step w ∧ pos w = (0, 1)

lemma Shape.closed {w : Word} (h : Shape w) : pos (3 :: w) = 0 := by rw [pos, h.2]; /-> ⊢ (0, 1) + dv 3 = 0 -/ rfl

def maxArea (w : Word) : ℝ := (w.length + 1) ^ 2 / 16

def PolySum (F : Word → ℝ) (c : ℝ) : Prop := SumLe Shape (fun w => X * F w) c

structure PolyFacts : Prop where
  g0 : PolySum (maxArea · ^ 0) 0.0106
  g1 : PolySum (maxArea · ^ 1) 0.017
  g2 : PolySum (maxArea · ^ 2) 0.08

def area (w : Word) : ℝ := #(inside (3 :: w))

end
end Ising

end

section -- T.Contour



/-! A layer that is not constant has a contour or a long path of broken bonds. -/
namespace Ising
open Finset
noncomputable section
set_option maxHeartbeats 200000
set_option autoImplicit false

variable {V : Type} [AddCommGroup V] [HasE V] {m n : ℕ}

def proj : Pt →+ V := (zmultiplesHom V (HasE.e 0)).coprod (zmultiplesHom V (HasE.e 1))

lemma proj_apply (p : Pt) : proj p = p.1 • (HasE.e 0 : V) + p.2 • HasE.e 1 := rfl
@[simp] lemma proj_ee (i) : proj (ee i) = (HasE.e i : V) := by fin_cases i <;> simp [proj_apply, ee]

variable (V) in
structure Wide (m : ℕ) : Prop where
  surj : ∀ v : V, ∃ p, proj p = v
  ker : ∀ p, proj p = (0 : V) → p ≠ 0 → m ≤ |p.1| ∨ m ≤ |p.2|

lemma wide_tor {a b : ℕ} [NeZero a] [NeZero b] (ha : m ≤ a) (hb : m ≤ b) : Wide (Tor a b) m := by
  have key (a : ℕ) [NeZero a] : (∀ i : Fin a, (i.val : ℤ) • (1 : Fin a) = i) ∧ ∀ k : ℤ, k • (1 : Fin a) = 0 → k ≠ 0 → a ≤ |k| := by
    obtain ⟨a, rfl⟩ := Nat.exists_eq_add_one_of_ne_zero (NeZero.ne a)
    --> ⊢ (∀ (i : Fin (a + 1)), ↑↑i • 1 = i) ∧ ∀ (k : ℤ), k • 1 = 0 → k ≠ 0 → ↑(a + 1) ≤ |k|
    show (∀ i : ZMod (a + 1), (i.val : ℤ) • (1 : ZMod (a + 1)) = i) ∧ ∀ k : ℤ, k • (1 : ZMod (a + 1)) = 0 → _
    --> ⊢ (∀ (i : ZMod (a + 1)), ↑i.val • 1 = i) ∧ ∀ (k : ℤ), k • 1 = 0 → k ≠ 0 → ↑(a + 1) ≤ |k|
    refine ⟨by simp, fun k hk h0 => Int.le_abs_of_dvd h0 ?_⟩
    --> k : ℤ;  hk : k • 1 = 0;  h0 : k ≠ 0  ⊢ ↑(a + 1) ∣ k
    rwa [zsmul_one, ZMod.intCast_zmod_eq_zero_iff_dvd] at hk
  have e (p : Pt) : proj p = ((p.1 • 1, p.2 • 1) : Tor a b) := by simp [proj_apply]
  refine ⟨fun v => ⟨(v.1.val, v.2.val), by rw [e, (key a).1, (key b).1]⟩, fun p hp h0 => ?_⟩
  --> p : Pt;  hp : proj p = 0;  h0 : p ≠ 0  ⊢ ↑m ≤ |p.1| ∨ ↑m ≤ |p.2|
  rw [e, Prod.mk_eq_zero] at hp
  --> hp : p.1 • 1 = 0 ∧ p.2 • 1 = 0
  have := (key a).2 _ hp.1; have := (key b).2 _ hp.2
  --> this✝ : p.1 ≠ 0 → ↑a ≤ |p.1|;  this : p.2 ≠ 0 → ↑b ≤ |p.2|
  have : ¬(p.1 = 0 ∧ p.2 = 0) := mt Prod.mk_eq_zero.2 h0
  omega

lemma Wide.const (h : Wide V m) {η : V → Sp} (hη : ∀ b, grad η b = 0) (v : V) : η v = η 0 := by
  obtain ⟨p, rfl⟩ := h.surj v
  --> p : Pt  ⊢ η (proj p) = η 0
  have (i : Fin 2) : Function.Periodic η (HasE.e i) := fun v => ((sp_eq_zero _ _).1 (hη (v, i))).symm
  exact (((this 0).zsmul p.1).add_period ((this 1).zsmul p.2)).eq

def trn (v : V) (b : Pt × Fin 2) : V × Fin 2 := (v + proj b.1, b.2)
def crs (v : V) (d : Fin 4) : V × Fin 2 := trn v (edge 0 d)

lemma trn_edge (v : V) (p d) : trn v (edge p d) = crs (v + proj p) d := by simp [crs, trn, edge, add_assoc]
lemma crs_rev (v : V) (d) : crs (v + proj (dv d)) (d + 2) = crs v d := by rw [← trn_edge, crs, ← edge_rev 0, zero_add]

lemma crs_eq {v v' : V} {d d'} (h : crs v d = crs v' d') : v = v' ∨ d' = d + 2 ∧ v + proj (dv d) = v' := by
  have : ∀ d d', (edge 0 d).2 = (edge 0 d').2 → d' = d ∨ d' = d + 2 := by decide
  obtain rfl | rfl := this d d' (Prod.ext_iff.1 h).2
  --> h : crs v d' = crs v' d'  ⊢ v = v' ∨ d' = d' + 2 ∧ v + proj (dv d') = v'
  · exact .inl (add_right_cancel (Prod.ext_iff.1 h).1)
  --> h : crs v d = crs v' (d + 2)  ⊢ v = v' ∨ d + 2 = d + 2 ∧ v + proj (dv d) = v'
  · rw [← crs_rev] at h; /-> h : crs (v + proj (dv d)) (d + 2) = crs v' (d + 2) -/ exact .inr ⟨rfl, add_right_cancel (Prod.ext_iff.1 h).1⟩

lemma crs_next (η : V → Sp) (v : V) (d) (h : grad η (crs v d) = 1) : ∃ d', d ≠ d' + 2 ∧ grad η (crs (v + proj (dv d)) d') = 1 := by
  rw [← crs_rev] at h
  --> h : grad η (crs (v + proj (dv d)) (d + 2)) = 1
  generalize v + proj (dv d) = u at h
  --> u : V;  h : grad η (crs u (d + 2)) = 1  ⊢ ∃ d', d ≠ d' + 2 ∧ grad η (crs u d') = 1
  have : ∑ d, grad η (crs u d) = 0 := by
    simp [Fin.sum_univ_four, crs, trn, edge, grad, proj_apply, add_assoc]; /-> ⊢ η (u + -HasE.e 1) + (η u + (η (u + -HasE.e 0) + (η u + (η (u + (-HasE.e 0 + -HasE.e 1)) + (η (u + -HasE.e 0) + (η (u + (-HasE.e 0 + -HasE.e 1)) + η (u + -HasE.e 1))))))) = 0 -/ grind
  contrapose! this
  --> this : ∀ (d' : Fin 4), d ≠ d' + 2 → grad η (crs u d') ≠ 1  ⊢ ∑ d, grad η (crs u d) ≠ 0
  have e : ∀ d d' : Fin 4, d' ≠ d + 2 → d ≠ d' + 2 := by decide
  rw [Fintype.sum_eq_single (d + 2) fun d' hd => Sp.ne_one.1 (this d' (e _ _ hd)), h]; /-> ⊢ 1 ≠ 0 -/ decide

@[simp] def word (d : ℕ → Fin 4) : ℕ → Word
  | 0 => []
  | n + 1 => d n :: word d n

@[simp] lemma word_length (d n) : (word d n).length = n := by induction n <;> simp [*]
lemma word_ok {R d} (h : ∀ k < n, R (word d k) (d k)) : Ok R (word d n) := by
  induction n with
  --> h : ∀ k < 0, R (word d k) (d k)  ⊢ Ok R (word d 0)
  | zero => trivial
  --> ih : (∀ k < n, R (word d k) (d k)) → Ok R (word d n);  h : ∀ k < n + 1, R (word d k) (d k)
  --> ⊢ Ok R (word d (n + 1))
  | succ n ih => exact ⟨ih fun k hk => h k (by omega), h n (by omega)⟩
lemma word_suffix {t d} (h : t <:+ word d n) : ∃ k ≤ n, t = word d k := by
  induction n with
  --> h : t <:+ word d 0  ⊢ ∃ k ≤ 0, t = word d k
  | zero => simpa using h
  | succ n ih =>
    --> ih : t <:+ word d n → ∃ k ≤ n, t = word d k;  h : t <:+ word d (n + 1)  ⊢ ∃ k ≤ n + 1, t = word d k
    rcases List.suffix_cons_iff.1 h with h | h
    --> h : t = d n :: word d n
    exacts [⟨n + 1, le_rfl, h⟩, (ih h).imp fun k hk => ⟨by omega, hk.2⟩]

lemma word_pos {p : ℕ → Pt} {d : ℕ → Fin 4} (h : ∀ k, p (k + 1) = p k + dv (d k)) (k) : pos (word d k) = p k - p 0 := by
  induction k <;> simp [*, sub_add_eq_add_sub]

variable [DecidableEq V]

def tedges (v : V) (w : Word) : Finset (V × Fin 2) := ((edges w).map (trn v)).toFinset

def Fits (η : V → Sp) (v : V) (w : Word) : Prop := #(tedges v w) = w.length ∧ ∀ b ∈ tedges v w, grad η b = 1

variable {η : V → Sp}

lemma word_fits {p : ℕ → Pt} {d : ℕ → Fin 4} (h : ∀ k, p (k + 1) = p k + dv (d k)) (h1 : ∀ k, grad η (crs (proj (p k)) (d k)) = 1)
    (h2 : ∀ i < n, ∀ j < n, crs (proj (p i) : V) (d i) = crs (proj (p j)) (d j) → i = j) : Fits η (proj (p 0)) (word d n) := by
  have (n : ℕ) : tedges (proj (p 0) : V) (word d n) = (range n).image fun k => crs (proj (p k)) (d k) := by
    unfold tedges
    --> ⊢ (List.map (trn (proj (p 0))) (edges (word d n))).toFinset = image (fun k => crs (proj (p k)) (d k)) (range n)
    induction n with
    --> h2 : ∀ i < n, ∀ j < n, crs (proj (p i)) (d i) = crs (proj (p j)) (d j) → i = j
    --> ⊢ (List.map (trn (proj (p 0))) (edges (word d 0))).toFinset = image (fun k => crs (proj (p k)) (d k)) (range 0)
    | zero => rfl
    --> ih : (List.map (trn (proj (p 0))) (edges (word d n))).toFinset = image (fun k => crs (proj (p k)) (d k)) (range n)
    --> ⊢ (List.map (trn (proj (p 0))) (edges (word d (n + 1)))).toFinset = image (fun k => crs (proj (p k)) (d k)) (range (n + 1))
    | succ n ih => simp [range_add_one, ih, trn_edge, word_pos h]
  rw [Fits, this, card_image_of_injOn (by simpa [Set.InjOn] using h2)]
  --> ⊢ #(range n) = List.length (word d n) ∧ ∀ b ∈ image (fun k => crs (proj (p k)) (d k)) (range n), grad η b = 1
  exact ⟨by simp, forall_mem_image.2 fun k _ => h1 k⟩

structure Cyc (η : V → Sp) (p : ZMod n → Pt) (d : ZMod n → Fin 4) : Prop where
  step : ∀ k, p (k + 1) = p k + dv (d k)
  inj : Function.Injective p
  einj : ∀ i j, crs (proj (p i) : V) (d i) = crs (proj (p j)) (d j) → i = j
  uns : ∀ k, grad η (crs (proj (p k)) (d k)) = 1

section
variable {p : ZMod n → Pt} {d : ZMod n → Fin 4} [NeZero n]

lemma Cyc.shape0 (h : Cyc η p d) (hp : ∀ k ≠ 0, Half (p k - p 0)) (h0 : d 0 = 0) (h1 : d (-1) = 3) :
    ∃ v w, Shape w ∧ Fits η v (3 :: w) := by
  have inj (i) (hi : i < n) (j) (hj : j < n) (e : (i : ZMod n) = j) : i = j :=
    Nat.ModEq.eq_of_lt_of_lt ((ZMod.natCast_eq_natCast_iff ..).1 e) hi hj
  obtain ⟨n, rfl⟩ := Nat.exists_eq_add_one_of_ne_zero (NeZero.ne n)
  --> p : ZMod (n + 1) → Pt;  d : ZMod (n + 1) → Fin 4;  hp : ∀ (k : ZMod (n + 1)), k ≠ 0 → Half (p k - p 0)
  --> inj : ∀ i < n + 1, ∀ j < n + 1, ↑i = ↑j → i = j
  have e : (n : ZMod (n + 1)) = -1 := by simp [eq_neg_iff_add_eq_zero]
  have st (k : ℕ) : p (k + 1 : ℕ) = p k + dv (d k) := by simp [h.step]
  have ps := word_pos (p := fun k => p k) (d := fun k => d k) st
  --> ps : ∀ (k : ℕ), pos (word (fun k => d ↑k) k) = p ↑k - p ↑0
  have last : p n - p (0 : ℕ) = (0, 1) := by
    have := h.step (-1)
    --> this : p (-1 + 1) = p (-1) + dv (d (-1))
    simp [h1, dv] at this; /-> this : p 0 = p (-1) + (0, -1) -/ simp [e, this]
  refine ⟨proj (p (0 : ℕ)), word (fun k => d k) n, ⟨word_ok fun k hk => ⟨?_, ?_, ?_, fun t ht => ?_⟩, by rw [ps, last]⟩, ?_⟩
  --> k : ℕ;  hk : k < n  ⊢ word (fun k => d ↑k) k = [] → d ↑k = 0
  · cases k <;> simp [h0]
  --> k : ℕ;  hk : k < n  ⊢ pos (word (fun k => d ↑k) k) ≠ (0, 1)
  · rw [ps, ← last, Ne, sub_left_inj]
    --> ⊢ ¬p ↑k = p ↑n
    exact fun e => hk.ne (inj _ (by omega) _ (by omega) (h.inj e))
  --> k : ℕ;  hk : k < n  ⊢ Half (pos (d ↑k :: word (fun k => d ↑k) k))
  · rw [← word.eq_2 fun k => d k, ps, Nat.cast_zero]
    --> ⊢ Half (p ↑k.succ - p 0)
    exact hp _ fun e => k.succ_ne_zero (inj _ (by omega) _ (by omega) (by simpa using e))
  --> k : ℕ;  hk : k < n;  t : List (Fin 4);  ht : t <:+ word (fun k => d ↑k) k
  --> ⊢ pos t ≠ pos (d ↑k :: word (fun k => d ↑k) k)
  · obtain ⟨j, hj, rfl⟩ := word_suffix ht
    --> j : ℕ;  hj : j ≤ k;  ht : word (fun k => d ↑k) j <:+ word (fun k => d ↑k) k
    --> ⊢ pos (word (fun k => d ↑k) j) ≠ pos (d ↑k :: word (fun k => d ↑k) k)
    rw [← word.eq_2 fun k => d k, ps, ps, Ne, sub_left_inj]
    --> ⊢ ¬p ↑j = p ↑k.succ
    exact fun e => absurd (inj _ (by omega) _ (by omega) (h.inj e)) (by omega)
  --> ⊢ Fits η (proj (p ↑0)) (3 :: word (fun k => d ↑k) n)
  · simpa only [word, e, h1] using word_fits (n := n + 1) (p := fun k => p k) (d := fun k => d k) st (fun k => h.uns _)
      fun i hi j hj e => inj i hi j hj (h.einj _ _ e)

lemma Cyc.shape1 (h : Cyc η p d) (hp : ∀ k ≠ 0, Half (p k - p 0)) : ∃ v w, Shape w ∧ Fits η v (3 :: w) := by
  have rev (k) : crs (proj (p k) : V) (d (k - 1) + 2) = crs (proj (p (k - 1))) (d (k - 1)) := by
    rw [← crs_rev _ (d _), ← map_add, ← h.step, sub_add_cancel]
  have s0 := h.step 0; have s1 := h.step (-1)
  --> s0 : p (0 + 1) = p 0 + dv (d 0);  s1 : p (-1 + 1) = p (-1) + dv (d (-1))
  rw [zero_add] at s0; rw [neg_add_cancel] at s1
  --> s0 : p 1 = p 0 + dv (d 0);  s1 : p 0 = p (-1) + dv (d (-1))
  have n1 : (1 : ZMod n) ≠ 0 := fun e => (by decide : ∀ d, dv d ≠ 0) (d 0) (by simpa [e] using s0)
  have : ∀ a b, Half (dv a) → Half (-dv b) → a ≠ b + 2 → a = 0 ∧ b = 3 ∨ b + 2 = 0 ∧ a + 2 = 3 := by unfold Half; /-> ⊢ ∀ (a b : Fin 4), 0 < (dv a).2 ∨ (dv a).2 = 0 ∧ 0 < (dv a).1 → 0 < (-dv b).2 ∨ (-dv b).2 = 0 ∧ 0 < (-dv b).1 → … -/ decide
  rcases this (d 0) (d (-1)) (by simpa [s0] using hp 1 n1) (by simpa [s1] using hp (-1) (by simpa))
    (fun e => n1 (by simpa using h.einj 0 (0 - 1) (by rw [← rev, e, zero_sub]))) with e | e
  --> e : d 0 = 0 ∧ d (-1) = 3
  · exact h.shape0 hp e.1 e.2
  --> e : d (-1) + 2 = 0 ∧ d 0 + 2 = 3
  refine Cyc.shape0 (p := fun k => p (-k)) (d := fun k => d (-k - 1) + 2) ⟨fun k => ?_, h.inj.comp neg_injective, fun i j e => ?_, fun k => ?_⟩
    (fun k hk => by simpa using hp (-k) (by simpa)) (by simpa using e.1) (by simpa using e.2)
  --> k : ZMod n  ⊢ p (-(k + 1)) = p (-k) + dv (d (-k - 1) + 2)
  · rw [dv_rev, eq_add_neg_iff_add_eq, neg_add', ← h.step, sub_add_cancel]
  --> i j : ZMod n;  e : crs (proj (p (-i))) (d (-i - 1) + 2) = crs (proj (p (-j))) (d (-j - 1) + 2)
  --> ⊢ i = j
  · rw [rev, rev] at e; /-> e : crs (proj (p (-i - 1))) (d (-i - 1)) = crs (proj (p (-j - 1))) (d (-j - 1)) -/ simpa using h.einj _ _ e
  --> k : ZMod n  ⊢ grad η (crs (proj (p (-k))) (d (-k - 1) + 2)) = 1
  · rw [rev, h.uns]

lemma Cyc.shape (h : Cyc η p d) : ∃ v w, Shape w ∧ Fits η v (3 :: w) := by
  obtain ⟨a, ha⟩ := Finite.exists_min fun k => toLex ((p k).2, (p k).1)
  --> a : ZMod n;  ha : ∀ (x : ZMod n), toLex ((p a).2, (p a).1) ≤ toLex ((p x).2, (p x).1)
  refine Cyc.shape1 (p := fun k => p (a + k)) (d := fun k => d (a + k)) ⟨fun k => by rw [← add_assoc, h.step],
    h.inj.comp (add_right_injective a), fun i j e => add_left_cancel (h.einj _ _ e), fun k => h.uns _⟩ fun k hk => ?_
  --> k : ZMod n;  hk : k ≠ 0  ⊢ Half (p (a + k) - p (a + 0))
  have h1 := Prod.Lex.toLex_le_toLex.1 (ha (a + k))
  --> h1 : ((p a).2, (p a).1).1 < ((p (a + k)).2, (p (a + k)).1).1 ∨ ((p a).2, (p a).1).1 = ((p (a + k)).2, (p (a + k)).1).1 ∧ ((p a).2, (p a).1).2 ≤ ((p (a + k)).2, (p (a + k)).1).2
  have h2 : p (a + k) ≠ p a := h.inj.ne (by simpa)
  simp only [Half, add_zero, Prod.fst_sub, Prod.snd_sub, Ne, Prod.ext_iff] at *
  --> hk : ¬k = 0;  h1 : (p a).2 < (p (a + k)).2 ∨ (p a).2 = (p (a + k)).2 ∧ (p a).1 ≤ (p (a + k)).1
  --> h2 : ¬((p (a + k)).1 = (p a).1 ∧ (p (a + k)).2 = (p a).2)
  --> ⊢ 0 < (p (a + k)).2 - (p a).2 ∨ (p (a + k)).2 - (p a).2 = 0 ∧ 0 < (p (a + k)).1 - (p a).1
  omega
end

variable [Fintype V]

lemma exists_fits (hV : Wide V m) {b} (hb : grad η b = 1) : (∃ v w, Long m w ∧ Fits η v w) ∨ ∃ v w, Shape w ∧ Fits η v (3 :: w) := by
  classical
  have ex : ∃ n, ∃ (p : ℕ → Pt) (d : ℕ → Fin 4), (∀ k, p (k + 1) = p k + dv (d k)) ∧ (∀ k, d k ≠ d (k + 1) + 2) ∧
      (∀ k, grad η (crs (proj (p k)) (d k)) = 1) ∧ (proj (p 0) : V) = proj (p (n + 1)) := by
    let S := {s : Pt × Fin 4 // grad η (crs (proj s.1) s.2) = 1}
    obtain ⟨d, hd⟩ := (by decide : ∀ i, ∃ d, (edge 0 d).2 = i) b.2
    --> d : Fin 4;  hd : (edge 0 d).2 = b.2
    obtain ⟨p, hp⟩ := hV.surj (b.1 - proj (edge 0 d).1)
    --> p : Pt;  hp : proj p = b.1 - proj (edge 0 d).1
    have s : S := ⟨(p, d), by simpa [crs, trn, hp, hd]⟩
    have (s : S) : ∃ t : S, t.1.1 = s.1.1 + dv s.1.2 ∧ s.1.2 ≠ t.1.2 + 2 := by
      obtain ⟨d, h1, h2⟩ := crs_next η _ _ s.2
      --> hd : (edge 0 d✝).2 = b.2;  hp : proj p = b.1 - proj (edge 0 d✝).1;  h1 : (↑s).2 ≠ d + 2
      --> h2 : grad η (crs (proj (↑s).1 + proj (dv (↑s).2)) d) = 1
      exact ⟨⟨(s.1.1 + dv s.1.2, d), by rwa [map_add]⟩, rfl, h1⟩
    choose f hf using this
    --> f : S → S;  hf : ∀ (s : S), (↑(f s)).1 = (↑s).1 + dv (↑s).2 ∧ (↑s).2 ≠ (↑(f s)).2 + 2
    obtain ⟨q, hq⟩ : ∃ q : ℕ → S, ∀ k, q (k + 1) = f (q k) := ⟨fun k => f^[k] s, fun k => f.iterate_succ_apply' k s⟩
    obtain ⟨i, j, hij, e⟩ := Set.finite_univ.exists_lt_map_eq_of_forall_mem (f := fun k => (proj (q k).1.1 : V)) fun _ => Set.mem_univ _
    --> i j : ℕ;  hij : i < j;  e : proj (↑(q i)).1 = proj (↑(q j)).1
    obtain ⟨n, rfl⟩ := Nat.exists_eq_add_of_lt hij
    --> n : ℕ;  hij : i < i + n + 1;  e : proj (↑(q i)).1 = proj (↑(q (i + n + 1))).1
    exact ⟨n, fun k => (q (i + k)).1.1, fun k => (q (i + k)).1.2, by simp [← add_assoc, hq, hf], by simp [← add_assoc, hq, hf], fun k => (q _).2, e⟩
  obtain ⟨p, d, st, nb, un, e⟩ := Nat.find_spec ex
  --> p : ℕ → Pt;  d : ℕ → Fin 4;  st : ∀ (k : ℕ), p (k + 1) = p k + dv (d k)
  --> nb : ∀ (k : ℕ), d k ≠ d (k + 1) + 2;  un : ∀ (k : ℕ), grad η (crs (proj (p k)) (d k)) = 1
  --> e : proj (p 0) = proj (p (Nat.find ex + 1))
  have mn := @Nat.find_min _ _ ex
  --> mn : ∀ {m : ℕ}, m < Nat.find ex → ¬∃ p d, (∀ (k : ℕ), p (k + 1) = p k + dv (d k)) ∧ (∀ (k : ℕ), d k ≠ d (k + 1) + 2) ∧ (∀ (k : ℕ), grad η (crs (proj (p k)) (d k)) = 1) ∧ proj (p 0) = proj (p (m + 1))
  generalize Nat.find ex = n at e mn
  --> n : ℕ;  e : proj (p 0) = proj (p (n + 1));  mn : ∀ {m : ℕ}, m < n → …
  have inj (i j) (hij : i < j) (hj : j < n + 1) : (proj (p i) : V) ≠ proj (p j) := fun e => by
    --> i j : ℕ;  hij : i < j;  hj : j < n + 1;  e : proj (p i) = proj (p j)  ⊢ False
    obtain ⟨l, rfl⟩ := Nat.exists_eq_add_of_lt hij
    --> l : ℕ;  hij : i < i + l + 1;  hj : i + l + 1 < n + 1;  e : proj (p i) = proj (p (i + l + 1))
    exact @mn l (by omega) ⟨fun k => p (i + k), fun k => d (i + k), fun k => st _, fun k => nb _, fun k => un _, e⟩
  have einj0 (i j) (hij : i < j) (hj : j < n + 1) : crs (proj (p i) : V) (d i) ≠ crs (proj (p j)) (d j) := fun e => by
    --> i j : ℕ;  hij : i < j;  hj : j < n + 1;  e : crs (proj (p i)) (d i) = crs (proj (p j)) (d j)  ⊢ False
    obtain ⟨h1, h2⟩ := (crs_eq e).resolve_left (inj i j hij hj)
    --> h1 : d j = d i + 2;  h2 : proj (p i) + proj (dv (d i)) = proj (p j)
    rw [← map_add, ← st] at h2
    --> h2 : proj (p (i + 1)) = proj (p j)
    obtain rfl : j = i + 1 := by by_contra; /-> this : ¬j = i + 1  ⊢ False -/ exact inj _ _ (by omega) hj h2
    exact nb i (by rw [h1]; /-> ⊢ d i = d i + 2 + 2 -/ omega)
  have einj (i) (hi : i < n + 1) (j) (hj : j < n + 1) (e : crs (proj (p i) : V) (d i) = crs (proj (p j)) (d j)) : i = j :=
    le_antisymm (not_lt.1 fun h => einj0 _ _ h hi e.symm) (not_lt.1 fun h => einj0 _ _ h hj e)
  by_cases hc : p (n + 1) = p 0
  --> hc : p (n + 1) = p 0
  · refine .inr (Cyc.shape (n := n + 1) (p := fun k => p k.val) (d := fun k => d k.val) ⟨fun k => ?_, fun i j e => ZMod.val_injective _ ?_,
      fun i j e => ZMod.val_injective _ (einj _ i.val_lt _ j.val_lt e), fun k => un _⟩)
    --> k : ZMod (n + 1)  ⊢ p (k + 1).val = p k.val + dv (d k.val)
    · rw [← st, ZMod.val_add, ZMod.val_one_eq_one_mod, Nat.add_mod_mod]
      --> ⊢ p ((k.val + 1) % (n + 1)) = p (k.val + 1)
      rcases (Nat.add_one_le_of_lt k.val_lt).lt_or_eq with h | h
      --> h : k.val + 1 < n + 1
      · rw [Nat.mod_eq_of_lt h]
      --> h : k.val + 1 = n + 1
      · rw [h, hc, Nat.mod_self]
    --> i j : ZMod (n + 1);  e : p i.val = p j.val  ⊢ i.val = j.val
    · exact le_antisymm (not_lt.1 fun h => inj _ _ h i.val_lt (congrArg _ e.symm)) (not_lt.1 fun h => inj _ _ h j.val_lt (congrArg _ e))
  --> hc : ¬p (n + 1) = p 0
  · refine .inl ⟨_, _, ⟨word_ok fun k _ => ?_, hV.ker _ ?_ ?_⟩, word_fits st un einj⟩
    --> k : ℕ;  x✝ : k < n + 1  ⊢ NB (word d k) (d k)
    · cases k <;> simp [NB, nb]
    --> ⊢ proj (pos (word d (n + 1))) = 0
    · rw [word_pos st, map_sub, e, sub_self]
    --> ⊢ pos (word d (n + 1)) ≠ 0
    · rwa [word_pos st, sub_ne_zero]

def push (v : V) (w : Word) (u : V) : Sp := ∑ c ∈ inside w, if v + proj c = u then 1 else 0

lemma push_mem {v u : V} {w} (h : push v w u = 1) : ∃ c ∈ inside w, v + proj c = u := by
  simpa using exists_ne_zero_of_sum_ne_zero (Sp.ne_zero.2 h)

lemma grad_push (v : V) {w : Word} (hw : pos w = 0) (hc : #(tedges v w) = w.length) : ones (grad (push v w)) = tedges v w := by
  have nd : ((edges w).map (trn v)).Nodup := Multiset.toFinset_card_eq_card_iff_nodup.1 (hc.trans (by simp))
  ext ⟨u, i⟩
  --> u : V;  i : Fin 2  ⊢ (u, i) ∈ ones (grad (push v w)) ↔ (u, i) ∈ tedges v w
  have : grad (push v w) (u, i) = ∑ b ∈ tedges v w, if b = (u, i) then 1 else 0 := by
    rw [tedges, List.sum_toFinset _ nd]
    --> ⊢ grad (push v w) (u, i) = (List.map (fun b => if b = (u, i) then 1 else 0) (List.map (trn v) (edges w))).sum
    simpa [grad, push, sum_add_distrib, esum, trn, Function.comp_def, ← ite_and, and_comm, ← add_sub_assoc, sub_eq_iff_eq_add]
      using stokes_sum hw (fun c => if v + proj c = u then 1 else 0) i
  simp [this]

variable (V)
open Classical in
def contours : Finset (V → Sp) := {γ | ∃ v w, Shape w ∧ γ = push v (3 :: w) ∧ #(ones (grad γ)) = w.length + 1}
open Classical in
def longs (m : ℕ) : Finset (Finset (V × Fin 2)) := {Γ | ∃ v w, Long m w ∧ Γ = tedges v w ∧ #Γ = w.length}
variable {V}

structure IsDec (η : V → Sp) (s : Sp) (D : Finset (V → Sp)) : Prop where
  sub : D ⊆ contours V
  uns : ∀ γ ∈ D, ones (grad γ) ⊆ ones (grad η)
  disj : (D : Set (V → Sp)).PairwiseDisjoint fun γ => ones (grad γ)
  eq : ∀ v, η v + s = ∑ γ ∈ D, γ v

def Good (η : V → Sp) : Prop := ∃ s D, IsDec η s D

theorem Wide.good (hV : Wide V m) (η : V → Sp) (h : ∀ Γ ∈ longs V m, ¬Γ ⊆ ones (grad η)) : Good η := by
  classical
  induction hS : ones (grad η) using Finset.strongInduction generalizing η with | H S ih
  --> S : Finset (V × Fin 2)
  --> ih : ∀ t ⊂ S, ∀ (η : V → Sp), (∀ Γ ∈ longs V m, ¬Γ ⊆ ones (grad η)) → ones (grad η) = t → Good η
  --> hS : ones (grad η) = S
  subst hS
  --> ih : ∀ t ⊂ ones (grad η), ∀ (η : V → Sp), (∀ Γ ∈ longs V m, ¬Γ ⊆ ones (grad η)) → ones (grad η) = t → Good η
  by_cases h0 : ∀ b, grad η b = 0
  --> h0 : ∀ (b : V × Fin 2), grad η b = 0
  · exact ⟨η 0, ∅, by simp, by simp, by simp, fun v => by simp [hV.const h0 v]⟩
  --> h0 : ¬∀ (b : V × Fin 2), grad η b = 0
  obtain ⟨b, hb⟩ := not_forall.1 h0
  --> b : V × Fin 2;  hb : ¬grad η b = 0
  obtain ⟨v, w, hw, hc, hf⟩ | ⟨v, w, hw, hc, hf⟩ := exists_fits hV (Sp.ne_zero.1 hb)
  --> v : V;  w : Word;  hw : Long m w;  hc : #(tedges v w) = List.length w
  --> hf : ∀ b ∈ tedges v w, grad η b = 1
  · exact (h (tedges v w) (by simp only [longs, mem_filter_univ]; exact ⟨v, w, hw, rfl, hc⟩) fun b hb => mem_ones.2 (hf b hb)).elim
  --> v : V;  w : Word;  hw : Shape w;  hc : #(tedges v (3 :: w)) = (3 :: w).length
  --> hf : ∀ b ∈ tedges v (3 :: w), grad η b = 1
  rw [← grad_push v hw.closed hc] at hf hc
  --> hc : #(ones (grad (push v (3 :: w)))) = (3 :: w).length
  --> hf : ∀ b ∈ ones (grad (push v (3 :: w))), grad η b = 1
  have hγ : push v (3 :: w) ∈ contours V := by simp only [contours, mem_filter_univ]; /-> ⊢ ∃ v_1 w_1, Shape w_1 ∧ push v (3 :: w) = push v_1 (3 :: w_1) ∧ #(ones (grad (push v (3 :: w)))) = List.length w_1 + 1 -/ exact ⟨v, w, hw, rfl, hc⟩
  generalize push v (3 :: w) = γ at *
  --> γ : V → Sp;  hc : #(ones (grad γ)) = (3 :: w).length;  hf : ∀ b ∈ ones (grad γ), grad η b = 1
  --> hγ : γ ∈ contours V
  have sub : ones (grad γ) ⊆ ones (grad η) := fun b hb => mem_ones.2 (hf b hb)
  have ne : (ones (grad γ)).Nonempty := card_pos.1 (by simp [hc])
  have e : ones (grad (η + γ)) = ones (grad η) \ ones (grad γ) := by
    ext b; /-> hb : ¬grad η b✝ = 0  ⊢ b ∈ ones (grad (η + γ)) ↔ b ∈ ones (grad η) \ ones (grad γ) -/ rcases (grad γ b).cases with e | e <;> simp [grad_add, e, hf b]
  obtain ⟨s, D, hD⟩ := ih _ (sdiff_ssubset sub ne) (η + γ) (fun Γ hΓ h' => h Γ hΓ (h'.trans (e ▸ sdiff_subset))) e
  --> s : Sp;  D : Finset (V → Sp);  hD : IsDec (η + γ) s D
  have hu (ζ) (hζ : ζ ∈ D) := subset_sdiff.1 (e ▸ hD.uns ζ hζ)
  --> hu : ∀ ζ ∈ D, ones (grad ζ) ⊆ ones (grad η) ∧ Disjoint (ones (grad ζ)) (ones (grad γ))
  refine ⟨s, insert γ D, insert_subset hγ hD.sub, (forall_mem_insert ..).2 ⟨sub, fun ζ hζ => (hu ζ hζ).1⟩, ?_, fun v => ?_⟩
  --> ⊢ (↑(insert γ D)).PairwiseDisjoint fun γ => ones (grad γ)
  · rw [coe_insert]; /-> ⊢ (insert γ ↑D).PairwiseDisjoint fun γ => ones (grad γ) -/ exact hD.disj.insert fun ζ hζ _ => (hu ζ hζ).2.symm
  --> ⊢ η v + s = ∑ γ ∈ insert γ D, γ v
  · rw [sum_insert fun h => ne.ne_empty (disjoint_self.1 (hu γ h).2), ← hD.eq]; /-> ⊢ η v + s = γ v + ((η + γ) v + s) -/ simp [← add_assoc]

end
end Ising

end

section -- T.Layer


/-! Sums over contours, and the density of spins that differ from the sea. -/
namespace Ising
open Finset
noncomputable section
set_option maxHeartbeats 200000
set_option autoImplicit false

variable {V : Type} [Fintype V] {m : ℕ}

lemma SumLe.apply {α : Type} {P F c} (h : SumLe P F c) (s : Finset α) (mk : V → Word → α) (f : α → ℝ) (g : V → Word → ℝ)
    (g0 : ∀ v w, 0 ≤ g v w) (hs : ∀ a ∈ s, ∃ v w, P w ∧ a = mk v w ∧ f a ≤ X ^ w.length * g v w) (hg : ∀ w, ∑ v, g v w ≤ F w) :
    ∑ a ∈ s, f a ≤ c := by
  choose v w hP he hf using fun a : s => hs a a.2
  --> v : ↥s → V;  w : ↥s → Word;  hP : ∀ (a : ↥s), P (w a);  he : ∀ (a : ↥s), ↑a = mk (v a) (w a)
  --> hf : ∀ (a : ↥s), f ↑a ≤ X ^ List.length (w a) * g (v a) (w a)
  have := X_nn
  --> this : 0 ≤ X
  rw [← sum_coe_sort]
  --> ⊢ ∑ i, f ↑i ≤ c
  refine (sum_le_of_inj (t := univ.image w ×ˢ univ) (g := fun x => X ^ x.1.length * g x.2 x.1) (fun a => (w a, v a))
    (fun a _ b _ e => Subtype.ext ?_) (fun _ _ => mul_nonneg (by positivity) (g0 _ _)) fun a _ => ⟨?_, hf a⟩).trans
    (le_trans ?_ (h (univ.image w) (forall_mem_image.2 fun a _ => hP a)))
  --> a : ↥s;  x✝¹ : a ∈ ↑univ;  b : ↥s;  x✝ : b ∈ ↑univ
  --> e : (fun a => (w a, v a)) a = (fun a => (w a, v a)) b  ⊢ ↑a = ↑b
  · rw [he a, he b]; /-> ⊢ mk (v a) (w a) = mk (v b) (w b) -/ exact congrArg (fun x => mk x.2 x.1) e
  --> a : ↥s;  x✝ : a ∈ univ  ⊢ (w a, v a) ∈ image w univ ×ˢ univ
  · exact mem_product.2 ⟨mem_image_of_mem _ (mem_univ _), mem_univ _⟩
  --> ⊢ ∑ j ∈ image w univ ×ˢ univ, X ^ List.length j.1 * g j.2 j.1 ≤ ∑ w ∈ image w univ, X ^ List.length w * F w
  · simp only [sum_product, ← mul_sum]; gcongr; /-> x : Word;  a✝ : x ∈ image w univ  ⊢ ∑ i, g i x ≤ F x -/ exact hg _

lemma PolySum.nn {F c} (h : PolySum F c) : 0 ≤ c := by simpa using h ∅

lemma area_le (w) : area w ≤ maxArea w := by simpa [area, maxArea] using card_inside (3 :: w)
lemma maxArea_nn (w) : 0 ≤ maxArea w := by unfold maxArea; /-> ⊢ 0 ≤ (↑(List.length w) + 1) ^ 2 / 16 -/ positivity

variable [AddCommGroup V] [HasE V] [DecidableEq V]

lemma PolySum.apply {F c} (h : PolySum F c) (f : (V → Sp) → ℝ) (f0 : ∀ γ, 0 ≤ f γ) (hf : ∀ w, ∑ v, f (push v (3 :: w)) ≤ F w) :
    ∑ γ ∈ contours V, kk (grad γ) * f γ ≤ c := by
  classical
  refine SumLe.apply h _ (fun v w => push v (3 :: w)) _ (fun v w => X * f (push v (3 :: w))) (fun _ _ => mul_nonneg X_nn (f0 _))
    (fun γ hγ => ?_) fun w => by rw [← mul_sum]; /-> w : Word  ⊢ X * ∑ i, f (push i (3 :: w)) ≤ X * F w -/ exact mul_le_mul_of_nonneg_left (hf w) X_nn
  --> γ : V → Sp;  hγ : γ ∈ contours V
  --> ⊢ ∃ v w, Shape w ∧ γ = push v (3 :: w) ∧ kk (grad γ) * f γ ≤ X ^ List.length w * (X * f (push v (3 :: w)))
  simp only [contours, mem_filter_univ] at hγ
  --> hγ : ∃ v w, Shape w ∧ γ = push v (3 :: w) ∧ #(ones (grad γ)) = List.length w + 1
  obtain ⟨v, w, hw, rfl, e⟩ := hγ
  --> v : V;  w : Word;  hw : Shape w;  e : #(ones (grad (push v (3 :: w)))) = List.length w + 1
  --> ⊢ ∃ v_1 w_1, Shape w_1 ∧ push v (3 :: w) = push v_1 (3 :: w_1) ∧ kk (grad (push v (3 :: w))) * f (push v (3 :: w)) ≤ X ^ List.length w_1 * (X * f (push v_1 (3 :: w_1)))
  exact ⟨v, w, hw, rfl, by rw [kk_eq, e, pow_succ, mul_assoc]⟩

lemma sum_longs : ∑ Γ ∈ longs V m, X ^ #Γ ≤ 500 / 1.55 ^ m * Fintype.card V := by
  classical
  rw [← div_le_iff₀ (by positivity), sum_div]
  --> ⊢ ∑ i ∈ longs V m, X ^ #i / ↑(Fintype.card V) ≤ 500 / 1.55 ^ m
  refine (sumLe_long m).apply _ tedges _ (fun _ _ => (Fintype.card V)⁻¹) (by simp) (fun Γ hΓ => ?_) (by simp)
  --> Γ : Finset (V × Fin 2);  hΓ : Γ ∈ longs V m
  --> ⊢ ∃ v w, Long m w ∧ Γ = tedges v w ∧ X ^ #Γ / ↑(Fintype.card V) ≤ X ^ List.length w * (↑(Fintype.card V))⁻¹
  simp only [longs, mem_filter_univ] at hΓ
  --> hΓ : ∃ v w, Long m w ∧ Γ = tedges v w ∧ #Γ = List.length w
  obtain ⟨v, w, hw, rfl, e⟩ := hΓ
  --> v : V;  w : Word;  hw : Long m w;  e : #(tedges v w) = List.length w
  --> ⊢ ∃ v_1 w_1, Long m w_1 ∧ tedges v w = tedges v_1 w_1 ∧ X ^ #(tedges v w) / ↑(Fintype.card V) ≤ X ^ List.length w_1 * (↑(Fintype.card V))⁻¹
  exact ⟨v, w, hw, rfl, by rw [e, div_eq_mul_inv]⟩

lemma sum_ind_le_card {α : Type} (s : Finset α) (f : α → V) {p : V → Prop} (h : ∀ v, p v → ∃ c ∈ s, f c = v) : ∑ v, ind (p v) ≤ #s := by
  classical
  rw [sum_ind, Nat.cast_le]
  --> ⊢ #(filter p univ) ≤ #s
  exact (card_le_card fun v hv => mem_image.2 (h v (mem_filter.1 hv).2)).trans card_image_le

lemma push_card (v : V) (w) : #(ones (push v (3 :: w))) ≤ area w := by
  rw [card_ones]; /-> ⊢ ∑ i, ind (push v (3 :: w) i = 1) ≤ area w -/ exact sum_ind_le_card _ (v + proj ·) fun _ => push_mem

lemma push_one (u : V) (w) : ∑ v, ind (push v (3 :: w) u = 1) ≤ area w :=
  sum_ind_le_card _ (u - proj ·) fun _ h => (push_mem h).imp fun _ h => ⟨h.1, by simp [← h.2]⟩

lemma PolySum.one {F c} (h : PolySum F c) (hF : ∀ w, area w ≤ F w) (u : V) : ∑ γ ∈ contours V, kk (grad γ) * ind (γ u = 1) ≤ c :=
  h.apply _ (fun _ => ind_nn _) fun w => (push_one u w).trans (hF w)

lemma PolySum.moment {k : ℕ} {c} (h : PolySum (maxArea · ^ k) c) : ∑ γ ∈ contours V, kk (grad γ) * #(ones γ) ^ k ≤ c * Fintype.card V := by
  rw [← div_le_iff₀ (by positivity), sum_div]
  --> ⊢ ∑ i ∈ contours V, kk (grad i) * ↑(#(ones i)) ^ k / ↑(Fintype.card V) ≤ c
  simp only [mul_div_assoc]
  --> ⊢ ∑ x ∈ contours V, kk (grad x) * (↑(#(ones x)) ^ k / ↑(Fintype.card V)) ≤ c
  refine h.apply _ (fun _ => by positivity) fun w => (sum_le_card_nsmul _ _ (maxArea w ^ k / Fintype.card V) fun v _ => ?_).trans ?_
  --> w : List (Fin 4);  v : V;  x✝ : v ∈ univ
  --> ⊢ ↑(#(ones (push v (3 :: w)))) ^ k / ↑(Fintype.card V) ≤ maxArea w ^ k / ↑(Fintype.card V)
  · grw [(push_card v w).trans (area_le w)]
  --> w : List (Fin 4)  ⊢ #univ • (maxArea w ^ k / ↑(Fintype.card V)) ≤ maxArea w ^ k
  · rw [nsmul_eq_mul, card_univ, mul_div_cancel₀ _ (by positivity)]

open Classical in
def sea (η : V → Sp) : Sp := if h : Good η then h.choose else 0
open Classical in
def dec (η : V → Sp) : Finset (V → Sp) := if h : Good η then h.choose_spec.choose else ∅

lemma Good.isDec {η : V → Sp} (h : Good η) : IsDec η (sea η) (dec η) := by
  rw [sea, dec, dif_pos h, dif_pos h]; /-> ⊢ IsDec η (Exists.choose h) ⋯.choose -/ exact h.choose_spec.choose_spec

lemma good_of_mem {η γ : V → Sp} (h : γ ∈ dec η) : Good η := by by_contra h'; /-> h' : ¬Good η  ⊢ False -/ simp [dec, h'] at h

lemma dec_sub (η : V → Sp) : dec η ⊆ contours V := fun _ h => (good_of_mem h).isDec.sub h

lemma Good.cover {η : V → Sp} (h : Good η) {v : V} (hv : η v + sea η = 1) : ∃ γ ∈ dec η, γ v = 1 := by
  rw [h.isDec.eq] at hv
  --> hv : ∑ γ ∈ dec η, γ v = 1
  simpa [Sp.ne_zero] using exists_ne_zero_of_sum_ne_zero (Sp.ne_zero.2 hv)

lemma dec_bonds {η : V → Sp} {D} (h : D ⊆ dec η) :
    (D.biUnion fun γ => ones (grad γ)) ⊆ ones (grad η) ∧ X ^ #(D.biUnion fun γ => ones (grad γ)) = ∏ γ ∈ D, kk (grad γ) := by
  rcases D.eq_empty_or_nonempty with rfl | ⟨γ, hγ⟩
  --> h : ∅ ⊆ dec η
  --> ⊢ (∅.biUnion fun γ => ones (grad γ)) ⊆ ones (grad η) ∧ X ^ #(∅.biUnion fun γ => ones (grad γ)) = ∏ γ ∈ ∅, kk (grad γ)
  · simp
  --> γ : V → Sp;  hγ : γ ∈ D
  have := (good_of_mem (h hγ)).isDec
  --> this : IsDec η (sea η) (dec η)
  refine ⟨biUnion_subset.2 fun _ hγ => this.uns _ (h hγ), ?_⟩
  --> ⊢ X ^ #(D.biUnion fun γ => ones (grad γ)) = ∏ γ ∈ D, kk (grad γ)
  simp only [card_biUnion (this.disj.subset (coe_subset.2 h)), kk_eq, prod_pow_eq_pow_sum]

variable {Ω ι : Type} [Fintype Ω] [Fintype ι] [DecidableEq ι] {μ : Pr Ω} {η : Ω → ι → V → Sp}

lemma dec_le (A : Ω → Prop) {c : ℝ} (hc : 0 ≤ c)
    (h : ∀ Γ : ι → Finset (V × Fin 2), μ.P (fun ω => A ω ∧ ∀ z, Γ z ⊆ ones (grad (η ω z))) ≤ (∏ z, X ^ #(Γ z)) * c)
    (D : ι → Finset (V → Sp)) : μ.P (fun ω => A ω ∧ ∀ z, D z ⊆ dec (η ω z)) ≤ (∏ z, ∏ γ ∈ D z, kk (grad γ)) * c := by
  by_cases e : ∃ ω, ∀ z, D z ⊆ dec (η ω z)
  --> e : ∃ ω, ∀ (z : ι), D z ⊆ dec (η ω z)
  · obtain ⟨ω, e⟩ := e
    --> ω : Ω;  e : ∀ (z : ι), D z ⊆ dec (η ω z)
    simp only [← (dec_bonds (e _)).2]
    --> ⊢ (μ.P fun ω => A ω ∧ ∀ (z : ι), D z ⊆ dec (η ω z)) ≤ (∏ x, X ^ #((D x).biUnion fun γ => ones (grad γ))) * c
    exact le_trans (μ.P_mono fun _ h => ⟨h.1, fun z => (dec_bonds (h.2 z)).1⟩) (h _)
  --> e : ¬∃ ω, ∀ (z : ι), D z ⊆ dec (η ω z)
  · simp only [Pr.P, not_exists.1 e, and_false, ind_false, Pr.const]
    --> ⊢ 0 ≤ (∏ z, ∏ γ ∈ D z, kk (grad γ)) * c
    exact mul_nonneg (prod_nonneg fun _ _ => prod_nonneg fun _ _ => kk_nn _) hc

lemma Peierls.decs (h : Peierls μ η) (D : ι → Finset (V → Sp)) : μ.P (fun ω => ∀ z, D z ⊆ dec (η ω z)) ≤ ∏ z, ∏ γ ∈ D z, kk (grad γ) := by
  simpa using dec_le (μ := μ) (η := η) (fun _ => True) zero_le_one (fun Γ => by simpa using h Γ) D

lemma Peierls.dec1 (h : Peierls μ η) (z : ι) (D : Finset (V → Sp)) : μ.P (fun ω => D ⊆ dec (η ω z)) ≤ ∏ γ ∈ D, kk (grad γ) := by
  have : Peierls μ fun ω (_ : Unit) => η ω z := fun Γ => by simpa [Unique.forall_iff] using h.layer z (Γ ())
  --> this : Peierls μ fun ω x => η ω z
  simpa using this.decs fun _ => D

lemma Peierls.E_sum (h : Peierls μ η) (z : ι) (c : (V → Sp) → ℝ) (hc : ∀ γ, 0 ≤ c γ) :
    μ.E (fun ω => ∑ γ ∈ dec (η ω z), c γ) ≤ ∑ γ ∈ contours V, kk (grad γ) * c γ := by
  have e (η : V → Sp) : ∑ γ ∈ dec η, c γ = ∑ γ ∈ contours V, c γ * ind ({γ} ⊆ dec η) := by
    simp [ind_eq, inter_eq_right.2 (dec_sub η)]
  simp only [e, Pr.sum, Pr.mul, mul_comm (kk _)]
  --> ⊢ (∑ x ∈ contours V, c x * μ.E fun ω => ind ({x} ⊆ dec (η ω z))) ≤ ∑ x ∈ contours V, c x * kk (grad x)
  exact sum_le_sum fun γ _ => mul_le_mul_of_nonneg_left ((h.dec1 z _).trans (by simp)) (hc γ)

lemma Peierls.E_prod (h : Peierls μ η) (z : ι) (c : (V → Sp) → ℝ) (hc : ∀ γ, 0 ≤ c γ) :
    μ.E (fun ω => ∏ γ ∈ dec (η ω z), (1 + c γ)) ≤ Real.exp (∑ γ ∈ contours V, kk (grad γ) * c γ) := by
  have e (η : V → Sp) : ∏ γ ∈ dec η, (1 + c γ) = ∑ D ∈ (contours V).powerset, (∏ γ ∈ D, c γ) * ind (D ⊆ dec η) := by
    simp only [ind_eq (_ ∈ (dec η).powerset), ← mem_powerset, mul_ite, mul_one, mul_zero, sum_ite_mem,
      inter_eq_right.2 (powerset_mono.2 (dec_sub η)), prod_one_add]
  refine le_trans ?_ (Real.prod_one_add_le_exp_sum _ fun γ => mul_nonneg (kk_nn _) (hc γ))
  --> ⊢ (μ.E fun ω => ∏ γ ∈ dec (η ω z), (1 + c γ)) ≤ ∏ i ∈ contours V, (1 + kk (grad i) * c i)
  simp only [e, Pr.sum, Pr.mul, mul_comm (kk _)]
  --> ⊢ (∑ x ∈ (contours V).powerset, (∏ γ ∈ x, c γ) * μ.E fun ω => ind (x ⊆ dec (η ω z))) ≤ ∏ x ∈ contours V, (1 + c x * kk (grad x))
  simp only [prod_one_add, prod_mul_distrib]
  --> ⊢ … ≤ ∑ x ∈ (contours V).powerset, (∏ γ ∈ x, c γ) * ∏ x ∈ x, kk (grad x)
  exact sum_le_sum fun D _ => mul_le_mul_of_nonneg_left (h.dec1 z D) (prod_nonneg fun _ _ => hc _)

variable (V) in
structure Large (ε : ℝ) : Prop where
  card : (2 : ℝ) ^ 28 ≤ Fintype.card V
  wide : ∃ m, Wide V m ∧ 500 / 1.55 ^ m * Fintype.card V ≤ ε

lemma Peierls.bad (h : Peierls μ η) {ε} (hV : Large V ε) (z : ι) : μ.P (fun ω => ¬Good (η ω z)) ≤ ε := by
  obtain ⟨m, hm, e⟩ := hV.wide
  --> m : ℕ;  hm : Wide V m;  e : 500 / 1.55 ^ m * ↑(Fintype.card V) ≤ ε
  refine (μ.union (longs V m) _ fun ω hω => ?_).trans ((sum_le_sum fun Γ _ => h.layer z Γ).trans (sum_longs.trans e))
  --> ω : Ω;  hω : ¬Good (η ω z)  ⊢ ∃ i ∈ longs V m, i ⊆ ones (grad (η ω z))
  contrapose! hω; /-> hω : ∀ i ∈ longs V m, ¬i ⊆ ones (grad (η ω z))  ⊢ Good (η ω z) -/ exact hm.good _ hω

/-- By how much the number of spins that differ from the sea exceeds its typical bound. -/
def exc (η : V → Sp) : ℝ := Fintype.card V * ind (¬Good η) + max 0 (∑ γ ∈ dec η, (#(ones γ) : ℝ) - 0.019 * Fintype.card V)

lemma exc_nn (η : V → Sp) : 0 ≤ exc η := by have := ind_nn (¬Good η); unfold exc; /-> this : 0 ≤ ind ¬Good η  ⊢ 0 ≤ (↑(Fintype.card V) * ind ¬Good η) + max 0 (∑ γ ∈ dec η, ↑(#(ones γ)) - 19e-3 * ↑(Fintype.card V)) -/ positivity
lemma exc_bad {η : V → Sp} (h : ¬Good η) : Fintype.card V ≤ exc η := by simp [exc, h]

lemma wrong_le (η : V → Sp) : ∑ v, ind (η v ≠ sea η) ≤ 0.019 * Fintype.card V + exc η := by
  by_cases h : Good η
  --> h : Good η
  · have : ∑ v, ind (η v ≠ sea η) ≤ ∑ γ ∈ dec η, (#(ones γ) : ℝ) := by
      simp only [card_ones]; rw [sum_comm]
      --> ⊢ ∑ v, ind (η v ≠ sea η) ≤ ∑ y, ∑ x ∈ dec η, ind (x y = 1)
      exact sum_le_sum fun v _ => ind_le_sum _ _ fun hv => h.cover (by rwa [← Sp.ne_zero, Ne, sp_eq_zero])
    grw [this, exc, ← le_max_right]; /-> ⊢ ∑ γ ∈ dec η, ↑(#(ones γ)) ≤ 19e-3 * ↑(Fintype.card V) + ((↑(Fintype.card V) * ind ¬Good η) + (∑ γ ∈ dec η, ↑(#(ones γ)) - 19e-3 * ↑(Fintype.card V))) -/ simp [h]
  --> h : ¬Good η
  · grw [← exc_bad h, sum_le_sum fun _ _ => ind_le_one _]; simp; /-> ⊢ 0 ≤ 19e-3 * ↑(Fintype.card V) -/ positivity

theorem Peierls.E_exc (h : Peierls μ η) (F : PolyFacts) (hV : Large V 0.00012) (z : ι) :
    μ.E (fun ω => exc (η ω z)) ≤ 0.00025 * Fintype.card V := by
  have h1 (a : ℝ) (ha : 0 ≤ a) : Real.exp (0.0001 * (a - 0.001 * a ^ 2)) ≤ 1 + a * 0.00011 := by
    rcases le_total a 1000 with h | h
    --> h : a ≤ 1000
    · have := (abs_le.1 (Real.abs_exp_sub_one_sub_id_le (x := 0.0001 * a) (abs_le.2 ⟨by linarith, by linarith⟩))).2
      --> this : Real.exp (1e-4 * a) - 1 - 1e-4 * a ≤ (1e-4 * a) ^ 2
      exact (Real.exp_le_exp.2 (show _ ≤ 0.0001 * a by nlinarith)).trans (by nlinarith)
    --> h : 1000 ≤ a
    · exact (Real.exp_le_one_iff.2 (by nlinarith)).trans (by linarith)
  have hA := hV.card
  --> hA : 2 ^ 28 ≤ ↑(Fintype.card V)
  have h2 (η : V → Sp) : exc η ≤ Fintype.card V * ind (¬Good η) + (0.001 * ∑ γ ∈ dec η, (#(ones γ) : ℝ) ^ 2 +
      10000 * (Real.exp (-0.0000019 * Fintype.card V) * ∏ γ ∈ dec η, (1 + (#(ones γ) : ℝ) * 0.00011))) := by
    refine add_le_add le_rfl (max_le (by positivity) ?_)
    --> ⊢ ∑ γ ∈ dec η, ↑(#(ones γ)) - 19e-3 * ↑(Fintype.card V) ≤ … + …
    grw [← prod_le_prod (fun _ _ => Real.exp_nonneg _) fun γ _ => h1 #(ones γ) (by simp), ← Real.exp_sum, ← Real.exp_add, ← Real.add_one_le_exp]
    --> ⊢ … ≤ … + 10000 * (-19e-7 * ↑(Fintype.card V) + ∑ x ∈ dec η, 1e-4 * (↑(#(ones x)) - 1e-3 * ↑(#(ones x)) ^ 2) + 1)
    rw [← mul_sum, sum_sub_distrib, ← mul_sum]; /-> ⊢ … ≤ … + 10000 * (-19e-7 * ↑(Fintype.card V) + 1e-4 * (∑ x ∈ dec η, ↑(#(ones x)) - 1e-3 * ∑ i ∈ dec η, ↑(#(ones i)) ^ 2) + 1) -/ linarith
  refine (μ.mono fun ω => h2 _).trans ?_
  --> ⊢ (μ.E fun ω => (↑(Fintype.card V) * ind ¬Good (η ω z)) + (1e-3 * ∑ γ ∈ dec (η ω z), ↑(#(ones γ)) ^ 2 + 10000 * (Real.exp (-19e-7 * ↑(Fintype.card V)) * ∏ γ ∈ dec (η ω z), (1 + ↑(#(ones γ)) * 11e-5)))) ≤ 25e-5 * ↑(Fintype.card V)
  simp only [Pr.add, Pr.mul]
  --> ⊢ (↑(Fintype.card V) * μ.E fun ω => ind ¬Good (η ω z)) + ((1e-3 * μ.E fun ω => ∑ γ ∈ dec (η ω z), ↑(#(ones γ)) ^ 2) + 10000 * (… * μ.E fun ω => …)) ≤ 25e-5 * ↑(Fintype.card V)
  have h3 := F.g1.moment (V := V)
  --> h3 : ∑ γ ∈ contours V, kk (grad γ) * ↑(#(ones γ)) ^ 1 ≤ 17e-3 * ↑(Fintype.card V)
  have h4 : μ.E _ ≤ _ := h.bad hV z
  --> h4 : (μ.E fun ω => ind ((fun ω => ¬Good (η ω z)) ω)) ≤ 12e-5
  grw [h4, h.E_sum z _ fun _ => by positivity, h.E_prod z _ fun _ => by positivity, F.g2.moment, ← Real.exp_add, Real.exp_le_one_iff.2]
  --> ⊢ ↑(Fintype.card V) * 12e-5 + (1e-3 * (8e-2 * ↑(Fintype.card V)) + 10000 * 1) ≤ 25e-5 * ↑(Fintype.card V)
  · linarith
  --> ⊢ -19e-7 * ↑(Fintype.card V) + ∑ γ ∈ contours V, kk (grad γ) * (↑(#(ones γ)) * 11e-5) ≤ 0
  · simp only [← mul_assoc, ← sum_mul, pow_one] at h3 ⊢; /-> h3 : ∑ x ∈ contours V, kk (grad x) * ↑(#(ones x)) ≤ 17e-3 * ↑(Fintype.card V)  ⊢ -19e-7 * ↑(Fintype.card V) + (∑ i ∈ contours V, kk (grad i) * ↑(#(ones i))) * 11e-5 ≤ 0 -/ linarith

lemma sum_good (F : PolyFacts) : ∑ η : V → Sp, ind (Good η) * kk (grad η) ≤ 2 * Real.exp (0.0106 * Fintype.card V) := by
  classical
  simp only [ind_mul, ← sum_filter]
  --> ⊢ ∑ a with Good a, kk (grad a) ≤ 2 * Real.exp (106e-4 * ↑(Fintype.card V))
  refine (sum_le_of_inj (t := univ ×ˢ (contours V).powerset) (g := fun x => ∏ γ ∈ x.2, kk (grad γ)) (fun η => (sea η, dec η))
    (fun a ha b hb e => funext fun v => ?_) (fun _ _ => prod_nonneg fun _ _ => kk_nn _) fun η _ => ⟨by simp [dec_sub], ?_⟩).trans ?_
  --> a : V → Sp;  ha : a ∈ ↑{a | Good a};  b : V → Sp;  hb : b ∈ ↑{a | Good a}
  --> e : (fun η => (sea η, dec η)) a = (fun η => (sea η, dec η)) b;  v : V  ⊢ a v = b v
  · have := (mem_filter.1 ha).2.isDec.eq v
    --> this : a v + sea a = ∑ γ ∈ dec a, γ v
    rw [Prod.mk.injEq] at e
    --> e : sea a = sea b ∧ dec a = dec b
    rwa [e.1, e.2, ← (mem_filter.1 hb).2.isDec.eq, add_left_inj] at this
  --> η : V → Sp;  x✝ : η ∈ {a | Good a}  ⊢ kk (grad η) ≤ ∏ γ ∈ (sea η, dec η).2, kk (grad γ)
  · have := dec_bonds (η := η) subset_rfl
    --> this : ((dec η).biUnion fun γ => ones (grad γ)) ⊆ ones (grad η) ∧ X ^ #((dec η).biUnion fun γ => ones (grad γ)) = ∏ γ ∈ dec η, kk (grad γ)
    exact (kk_eq _).trans_le ((pow_le_pow_of_le_one X_nn X_le_one (card_le_card this.1)).trans_eq this.2)
  --> ⊢ ∑ j ∈ univ ×ˢ (contours V).powerset, ∏ γ ∈ j.2, kk (grad γ) ≤ 2 * Real.exp (106e-4 * ↑(Fintype.card V))
  · grw [← F.g0.moment]
    --> ⊢ … ≤ 2 * Real.exp (∑ γ ∈ contours V, kk (grad γ) * ↑(#(ones γ)) ^ 0)
    simpa [sum_product, ← prod_one_add] using Real.prod_one_add_le_exp_sum (contours V) fun γ => kk_nn (grad γ)

theorem free_layers {m n : ℕ} [NeZero m] [NeZero n] (hm : Even m) (hn : Even n) (F : PolyFacts) (hV : Large (Tor m n) 0.00012) :
    ZC (Tor m n) (fun _ : ι → Sp => 1) ≤ Real.exp (0.01061 * Fintype.card ι) ^ Fintype.card (Tor m n) := by
  have W : Weight fun _ : Unit → Sp => 1 := ⟨fun _ => one_pos, rfl⟩
  --> W : Weight fun x => 1
  have h1 := (W.peierls hm hn).bad hV ()
  --> h1 : ((Weight.gibbs (Tor m n) W).P fun ω => ¬Good (id ω ())) ≤ 12e-5
  have h2 := sum_good (V := Tor m n) F
  --> h2 : ∑ η, ind (Good η) * kk (grad η) ≤ 2 * Real.exp (106e-4 * ↑(Fintype.card (Tor m n)))
  rw [Pr.P, W.E_eq, div_le_iff₀ W.ZC_pos, ZC_one, ← (Equiv.funUnique _ _).symm.sum_comp] at h1
  --> h1 : (∑ i, cw (fun x x_1 => 1) ((Equiv.funUnique Unit (Tor m n → Sp)).symm i) * ind ¬Good (id ((Equiv.funUnique Unit (Tor m n → Sp)).symm i) ())) ≤ 12e-5 * (∑ η, kk (grad η)) ^ Fintype.card Unit
  have e (p : Prop) (x : ℝ) : x * ind (¬p) = x - ind p * x := by by_cases h : p <;> simp [h]
  simp [cw, e] at h1
  --> h1 : ∑ x, kk (grad x) ≤ 12e-5 * ∑ x, kk (grad x) + ∑ x, ind (Good x) * kk (grad x)
  rw [ZC_one, ← Real.exp_nat_mul, ← mul_assoc, mul_comm, Real.exp_nat_mul]
  --> ⊢ (∑ η, kk (grad η)) ^ Fintype.card ι ≤ Real.exp (↑(Fintype.card (Tor m n)) * 1061e-5) ^ Fintype.card ι
  refine pow_le_pow_left₀ (sum_nonneg fun _ _ => kk_nn _) ?_ _
  --> ⊢ ∑ i, kk (grad i) ≤ Real.exp (↑(Fintype.card (Tor m n)) * 1061e-5)
  have hA := hV.card
  --> hA : 2 ^ 28 ≤ ↑(Fintype.card (Tor m n))
  generalize (Fintype.card (Tor m n) : ℝ) = A at *
  --> A : ℝ;  h2 : ∑ η, ind (Good η) * kk (grad η) ≤ 2 * Real.exp (106e-4 * A);  hA : 2 ^ 28 ≤ A
  --> ⊢ ∑ i, kk (grad i) ≤ Real.exp (A * 1061e-5)
  grw [show A * 0.01061 = 0.00001 * A + 0.0106 * A by ring, Real.exp_add, ← Real.add_one_le_exp (0.00001 * A)]
  --> ⊢ ∑ i, kk (grad i) ≤ (1e-5 * A + 1) * Real.exp (106e-4 * A)
  nlinarith [Real.exp_pos (0.0106 * A)]

end
end Ising

end

section -- T.Pin


/-! A whole row is in a ground state with probability at least `0.76 ^ m`. -/
namespace Ising
open Finset Matrix
noncomputable section
set_option maxHeartbeats 200000
set_option autoImplicit false

variable {ι : Type} [Fintype ι] [DecidableEq ι] {m n : ℕ} [NeZero m] [NeZero n] {w : (ι → Sp) → ℝ} {G : Finset (ι → Sp)}

structure Ground (w : (ι → Sp) → ℝ) (G : Finset (ι → Sp)) : Prop extends Weight w where
  card : #G ≤ 40
  small : ∀ c ∉ G, w c ≤ 0.1
  symm : ∀ g ∈ G, ∃ R : Equiv.Perm (ι → Sp), Preserves (KK ι) R ∧ (∀ c, w (R c) = w c) ∧ R g = 0
  det : ∀ g ∈ G, ∃ a b, ∀ c ∈ G, c a = g a → c b = g b → c = g

variable (m n) in
structure Nice : Prop where
  em : Even m
  en : Even n
  poly : PolyFacts
  large : Large (Tor m n) 0.00012

lemma Nice.E_exc (T : Nice m n) (h : Weight w) :
    (h.gibbs (Tor m n)).E (fun η => ∑ z, exc (η z)) ≤ Fintype.card ι * (0.00025 * Fintype.card (Tor m n)) := by
  rw [Pr.sum, ← nsmul_eq_mul]
  --> ⊢ (∑ i, (Weight.gibbs (Tor m n) h).E fun η => exc (η i)) ≤ Fintype.card ι • (25e-5 * ↑(Fintype.card (Tor m n)))
  exact sum_le_card_nsmul _ _ _ fun z _ => (h.peierls T.em T.en).E_exc T.poly T.large z

lemma Ground.E_excited (h : Ground w G) (T : Nice m n) :
    (h.gibbs (Tor m n)).E (fun η => ∑ v, ind (col η v ∉ G)) ≤ Fintype.card ι * (0.00462 * Fintype.card (Tor m n)) := by
  have h1 := (h.gibbs (Tor m n)).jensen fun η => ∑ v, Real.log 10 * ind (col η v ∉ G)
  --> h1 : Real.exp ((Weight.gibbs (Tor m n) ⋯).E fun η => ∑ v, Real.log 10 * ind (col η v ∉ G)) ≤ (Weight.gibbs (Tor m n) ⋯).E fun ω => Real.exp (∑ v, Real.log 10 * ind (col ω v ∉ G))
  simp only [Real.exp_sum] at h1
  --> h1 : … ≤ (Weight.gibbs (Tor m n) ⋯).E fun ω => ∏ x, Real.exp (Real.log 10 * ind (col ω x ∉ G))
  rw [h.E_prod fun c => Real.exp (Real.log 10 * ind (c ∉ G))] at h1
  --> h1 : … ≤ (ZC (Tor m n) fun c => w c * Real.exp (Real.log 10 * ind (c ∉ G))) / ZC (Tor m n) w
  have h2 : ZC (Tor m n) (fun c => w c * Real.exp (Real.log 10 * ind (c ∉ G))) ≤ ZC (Tor m n) fun _ : ι → Sp => 1 := by
    refine ZC_mono (fun c => mul_nonneg (h.nn c) (Real.exp_nonneg _)) fun c => ?_
    --> c : ι → Sp  ⊢ w c * Real.exp (Real.log 10 * ind (c ∉ G)) ≤ 1
    by_cases hc : c ∈ G
    --> hc : c ∈ G
    · obtain ⟨R, -, e, e0⟩ := h.symm c hc
      --> R : Equiv.Perm (ι → Sp);  e : ∀ (c : ι → Sp), w (R c) = w c;  e0 : R c = 0
      rw [← e, e0, h.zero]; /-> ⊢ 1 * Real.exp (Real.log 10 * ind (c ∉ G)) ≤ 1 -/ simp [hc]
    --> hc : c ∉ G
    · rw [ind_pos hc, mul_one, Real.exp_log (by norm_num)]; /-> ⊢ w c * 10 ≤ 1 -/ linarith [h.small c hc]
  --> h2 : (ZC (Tor m n) fun c => w c * Real.exp (Real.log 10 * ind (c ∉ G))) ≤ ZC (Tor m n) fun x => 1
  have hZ := h.ZC_pos (V := Tor m n)
  --> hZ : 0 < ZC (Tor m n) w
  grw [h2, free_layers T.em T.en T.poly T.large, ← h.one_le, div_one, ← Real.exp_nat_mul, Real.exp_le_exp] at h1
  --> h1 : … ≤ ↑(Fintype.card (Tor m n)) * (1061e-5 * ↑(Fintype.card ι))
  simp only [← Finset.mul_sum, Pr.mul] at h1
  --> h1 : (Real.log 10 * (Weight.gibbs (Tor m n) ⋯).E fun ω => ∑ i, ind (col ω i ∉ G)) ≤ …
  have : 2.3 ≤ Real.log 10 := by
    rw [show (10 : ℝ) = 2 * 5 by norm_num, Real.log_mul (by simp) (by simp)]; /-> ⊢ 2.3 ≤ Real.log 2 + Real.log 5 -/ linarith [Real.log_two_gt_d9, Real.log_five_gt_d9]
  nlinarith [(h.gibbs (Tor m n)).nonneg fun η => sum_ind_nn univ fun v => col η v ∉ G]

lemma Ground.E_shift (h : Ground w G) (u : Tor m n) (f) :
    (h.gibbs (Tor m n)).E (fun η => f fun z v => η z (u + v)) = (h.gibbs (Tor m n)).E f :=
  h.E_symm 1 (fun _ _ => rfl) (fun _ => rfl) u f

lemma Ground.P_ground (h : Ground w G) (A : (Tor m n → ℝ) → Prop) :
    (h.gibbs (Tor m n)).P (fun η => ∃ g ∈ G, A fun v => kk (col η v + g)) ≤ 40 * (h.gibbs (Tor m n)).P fun η => A fun v => kk (col η v) := by
  refine (Pr.union _ G _ fun _ => id).trans ((sum_le_card_nsmul _ _ _ fun g hg => ?_).trans
    ((nsmul_eq_mul _ _).trans_le (mul_le_mul_of_nonneg_right (by exact_mod_cast h.card) (Pr.P_nn _ _))))
  --> g : ι → Sp;  hg : g ∈ G  ⊢ ((Weight.gibbs (Tor m n) ⋯).P fun η => A fun v => kk (col η v + g)) ≤ …
  obtain ⟨R, hR, hw, e⟩ := h.symm g hg
  --> R : Equiv.Perm (ι → Sp);  hR : Preserves (KK ι) ⇑R;  hw : ∀ (c : ι → Sp), w (R c) = w c;  e : R g = 0
  have (c : ι → Sp) : kk (R c) = kk (c + g) := by simpa [KK, e] using hR c g
  refine le_trans ?_ (h.E_symm R hR hw 0 _).le
  --> ⊢ … ≤ (Weight.gibbs (Tor m n) ⋯).E fun η => ind ((fun η => A fun v => kk (col η v)) fun z v => R (col η (0 + v)) z)
  simp only [← this, zero_add]; /-> ⊢ ((Weight.gibbs (Tor m n) ⋯).P fun η => A fun v => kk (R (col η v))) ≤ (Weight.gibbs (Tor m n) ⋯).E fun η => ind (A fun v => kk (col (fun z v => R (col η v) z) v)) -/ rfl

lemma sea_ground {V : Type} [Fintype V] [AddCommGroup V] [HasE V] [DecidableEq V] (η : ι → V → Sp) :
    ∑ v, ∑ z, ind (η z v ≠ sea (η z)) ≤ Fintype.card ι * (0.019 * Fintype.card V) + ∑ z, exc (η z) ∧
      ((fun z => sea (η z)) ∉ G → Fintype.card V ≤ ∑ v, ind (col η v ∉ G) + ∑ v, ∑ z, ind (η z v ≠ sea (η z))) := by
  refine ⟨?_, fun hs => ?_⟩
  --> ⊢ ∑ v, ∑ z, ind (η z v ≠ sea (η z)) ≤ ↑(Fintype.card ι) * (19e-3 * ↑(Fintype.card V)) + ∑ z, exc (η z)
  · grw [sum_comm, sum_le_sum fun z _ => wrong_le (η z)]; /-> ⊢ ∑ i, (19e-3 * ↑(Fintype.card V) + exc (η i)) ≤ … -/ simp [sum_add_distrib]
  --> hs : (fun z => sea (η z)) ∉ G
  --> ⊢ ↑(Fintype.card V) ≤ ∑ v, ind (col η v ∉ G) + ∑ v, ∑ z, ind (η z v ≠ sea (η z))
  rw [← sum_add_distrib]
  --> ⊢ ↑(Fintype.card V) ≤ ∑ x, (ind (col η x ∉ G) + ∑ z, ind (η z x ≠ sea (η z)))
  refine le_trans (by simp) (sum_le_sum (f := fun _ => 1) fun v _ => ?_)
  --> v : V;  x✝ : v ∈ univ  ⊢ 1 ≤ ind (col η v ∉ G) + ∑ z, ind (η z v ≠ sea (η z))
  grw [← ind_le_sum (p := col η v ∈ G) _ _ fun hv => by simpa using Function.ne_iff.1 (ne_of_mem_of_not_mem hv hs)]
  --> ⊢ 1 ≤ ind (col η v ∉ G) + ind (col η v ∈ G)
  by_cases hv : col η v ∈ G <;> simp [hv]

lemma Ground.local_order (h : Ground w G) (T : Nice m n) (hι : Fintype.card ι ≤ 16) :
    0.76 ≤ (h.gibbs (Tor m n)).P fun η => col η 0 = col η (1, 0) ∧ col η 0 ∈ G := by
  have hA : (0 : ℝ) < Fintype.card (Tor m n) := by positivity
  have hH := mul_le_mul_of_nonneg_right (show (Fintype.card ι : ℝ) ≤ 16 by exact_mod_cast hι) hA.le
  --> hH : ↑(Fintype.card ι) * ↑(Fintype.card (Tor m n)) ≤ 16 * ↑(Fintype.card (Tor m n))
  have key (η : ι → Tor m n → Sp) : 0.924 * Fintype.card (Tor m n) ≤ ∑ v, ind (col η v = col η (v + (1, 0)) ∧ col η v ∈ G) +
      2 * (∑ v, ind (col η v ∉ G) + 1.2 * ∑ z, exc (η z)) := by
    have x0 : 0 ≤ ∑ z, exc (η z) := sum_nonneg fun _ _ => exc_nn _
    have n0 := sum_ind_nn univ fun v => col η v ∉ G
    --> n0 : 0 ≤ ∑ i, ind (col η i ∉ G)
    by_cases hs : (fun z => sea (η z)) ∈ G
    swap
    --> hs : (fun z => sea (η z)) ∉ G
    · obtain ⟨h1, h2⟩ := sea_ground (G := G) η
      --> h1 : ∑ v, ∑ z, ind (η z v ≠ sea (η z)) ≤ ↑(Fintype.card ι) * (19e-3 * ↑(Fintype.card (Tor m n))) + ∑ z, exc (η z)
      --> h2 : (fun z => sea (η z)) ∉ G → ↑(Fintype.card (Tor m n)) ≤ ∑ v, ind (col η v ∉ G) + ∑ v, ∑ z, ind (η z v ≠ sea (η z))
      linarith [h2 hs, sum_ind_nn univ fun v => col η v = col η (v + (1, 0)) ∧ col η v ∈ G]
    --> hs : (fun z => sea (η z)) ∈ G
    obtain ⟨a, b, hab⟩ := h.det _ hs
    --> a b : ι;  hab : ∀ c ∈ G, c a = sea (η a) → c b = sea (η b) → c = fun z => sea (η z)
    let f (v) := ind (col η v ≠ fun z => sea (η z))
    have h1 : ∑ v, f v ≤ ∑ v, (ind (col η v ∉ G) + ∑ z ∈ {a, b}, ind (η z v ≠ sea (η z))) := sum_le_sum fun v _ => by
      --> v : Tor m n;  x✝ : v ∈ univ  ⊢ f v ≤ ind (col η v ∉ G) + ∑ z ∈ {a, b}, ind (η z v ≠ sea (η z))
      by_cases hv : col η v ∈ G
      --> hv : col η v ∈ G
      · exact le_add_of_nonneg_of_le (ind_nn _) (ind_le_sum _ _ fun e => by contrapose! e; /-> e : ∀ i ∈ {a, b}, η i v = sea (η i)  ⊢ col η v = fun z => sea (η z) -/ exact hab _ hv (e a (by simp)) (e b (by simp)))
      --> hv : col η v ∉ G
      · exact le_add_of_le_of_nonneg (ind_mono fun _ => hv) (sum_ind_nn _ _)
    have h2 : ∑ _ : Tor m n, 1 ≤ ∑ v, (ind (col η v = col η (v + (1, 0)) ∧ col η v ∈ G) + f v + f (Equiv.addRight (1, 0) v)) :=
      sum_le_sum fun v _ => by simp only [f, ind, Equiv.coe_addRight]; /-> v : Tor m n;  x✝ : v ∈ univ  ⊢ 1 ≤ ((if col η v = col η (v + (1, 0)) ∧ col η v ∈ G then 1 else 0) + if col η v ≠ fun z => sea (η z) then 1 else 0) + if col η (v + (1, 0)) ≠ fun z => sea (η z) then 1 else 0 -/ split_ifs <;> simp_all
    --> h2 : ∑ x, 1 ≤ ∑ v, (ind (col η v = col η (v + (1, 0)) ∧ col η v ∈ G) + f v + f ((Equiv.addRight (1, 0)) v))
    simp only [sum_add_distrib, Equiv.sum_comp, sum_const, card_univ, nsmul_eq_mul] at h1 h2
    --> h1 : ∑ v, f v ≤ ∑ x, ind (col η x ∉ G) + ∑ x, ∑ z ∈ {a, b}, ind (η z x ≠ sea (η z))
    --> h2 : ↑(Fintype.card (Tor m n)) * 1 ≤ ∑ x, ind (col η x = col η (x + (1, 0)) ∧ col η x ∈ G) + ∑ x, f x + ∑ i, f i
    grw [sum_comm, sum_le_sum fun z _ => wrong_le (η z), sum_add_distrib, sum_const, nsmul_eq_mul, card_le_two,
      sum_le_univ_sum_of_nonneg (s := {a, b}) fun z => exc_nn (η z)] at h1
    --> h1 : ∑ v, f v ≤ ∑ x, ind (col η x ∉ G) + (↑2 * (19e-3 * ↑(Fintype.card (Tor m n))) + ∑ x, exc (η x))
    push_cast at h1; /-> h1 : ∑ v, f v ≤ ∑ x, ind (col η x ∉ G) + (2 * (19e-3 * ↑(Fintype.card (Tor m n))) + ∑ x, exc (η x)) -/ linarith
  have h1 := (h.gibbs (Tor m n)).mono key
  --> h1 : ((Weight.gibbs (Tor m n) ⋯).E fun ω => 0.924 * ↑(Fintype.card (Tor m n))) ≤ (Weight.gibbs (Tor m n) ⋯).E fun ω => ∑ v, ind (col ω v = col ω (v + (1, 0)) ∧ col ω v ∈ G) + 2 * (∑ v, ind (col ω v ∉ G) + 1.2 * ∑ z, exc (ω z))
  have h2 (v : Tor m n) := h.E_shift v fun η => ind (col η 0 = col η (1, 0) ∧ col η 0 ∈ G)
  --> h2 : ∀ (v : Tor m n), ((Weight.gibbs (Tor m n) ⋯).E fun η => ind (col (fun z v_1 => η z (v + v_1)) 0 = col (fun z v_1 => η z (v + v_1)) (1, 0) ∧ col (fun z v_1 => η z (v + v_1)) 0 ∈ G)) = (Weight.gibbs (Tor m n) ⋯).E fun η => ind (col η 0 = col η (1, 0) ∧ col η 0 ∈ G)
  simp only [Pr.const, Pr.add, Pr.mul] at h1
  --> h1 : 0.924 * ↑(Fintype.card (Tor m n)) ≤ ((Weight.gibbs (Tor m n) ⋯).E fun ω => …) + 2 * (((Weight.gibbs (Tor m n) ⋯).E fun ω => ∑ v, ind (col ω v ∉ G)) + 1.2 * (Weight.gibbs (Tor m n) ⋯).E fun ω => ∑ z, exc (ω z))
  grw [h.E_excited T, T.E_exc, Pr.sum] at h1
  --> h1 : 0.924 * ↑(Fintype.card (Tor m n)) ≤ (∑ i, (Weight.gibbs (Tor m n) ⋯).E fun ω => ind (col ω i = col ω (i + (1, 0)) ∧ col ω i ∈ G)) + 2 * (↑(Fintype.card ι) * (462e-5 * ↑(Fintype.card (Tor m n))) + 1.2 * (↑(Fintype.card ι) * (25e-5 * ↑(Fintype.card (Tor m n)))))
  unfold col at h1 h2 ⊢
  --> h2 : ∀ (v : Tor m n), ((Weight.gibbs (Tor m n) ⋯).E fun η => ind (((fun z => (fun z v_1 => η z (v + v_1)) z 0) = fun z => (fun z v_1 => η z (v + v_1)) z (1, 0)) ∧ (fun z => (fun z v_1 => η z (v + v_1)) z 0) ∈ G)) = (Weight.gibbs (Tor m n) ⋯).E fun η => ind (((fun z => η z 0) = fun z => η z (1, 0)) ∧ (fun z => η z 0) ∈ G)
  --> h1 : 0.924 * ↑(Fintype.card (Tor m n)) ≤ (∑ i, (Weight.gibbs (Tor m n) ⋯).E fun ω => ind (((fun z => ω z i) = fun z => ω z (i + (1, 0))) ∧ (fun z => ω z i) ∈ G)) + …
  --> ⊢ 0.76 ≤ (Weight.gibbs (Tor m n) ⋯).P fun η => ((fun z => η z 0) = fun z => η z (1, 0)) ∧ (fun z => η z 0) ∈ G
  simp only [add_zero] at h2
  --> h2 : ∀ (v : Tor m n), ((Weight.gibbs (Tor m n) ⋯).E fun η => ind (((fun z => η z v) = fun z => η z (v + (1, 0))) ∧ (fun z => η z v) ∈ G)) = …
  simp only [h2, sum_const, card_univ, nsmul_eq_mul] at h1
  --> h1 : 0.924 * ↑(Fintype.card (Tor m n)) ≤ (↑(Fintype.card (Tor m n)) * (Weight.gibbs (Tor m n) ⋯).E fun η => ind (((fun z => η z 0) = fun z => η z (1, 0)) ∧ (fun z => η z 0) ∈ G)) + …
  exact le_of_mul_le_mul_left (by linarith) hA

def rowW {α : Type} (K : Matrix α α ℝ) (w : α → ℝ) (n : ℕ) [NeZero n] : (Fin n → α) → ℝ := chain K (fun _ => w) fun _ => id

lemma Weight.rowW_nn (h : Weight w) (r) : 0 ≤ rowW (KK ι) w n r := by
  simp only [rowW, chain, KK, of_apply]; /-> ⊢ 0 ≤ ∏ i, w (r i) * kk (id (r i) + r (i + 1)) -/ exact prod_nonneg fun _ _ => mul_nonneg (h.nn _) (kk_nn _)

lemma sum_cw_trace (h : Weight w) (f : Fin m → Matrix (Fin n → ι → Sp) (Fin n → ι → Sp) ℝ) :
    ∑ η, cw (fun _ : Tor m n => w) η * ∏ i, f i (fun j => col η (i, j)) (fun j => col η (i + 1, j)) =
      trace (mprod fun i => symT (piM (Fin n) (KK ι)) (rowW (KK ι) w n) ⊙ f i) := by
  rw [← sum_cycle]
  --> ⊢ … = ∑ p, ∏ i, (… ⊙ f i) (p i) (p (i + 1))
  refine (Fintype.sum_equiv ⟨fun ξ z v => ξ v.1 v.2 z, fun η i j => col η (i, j), fun _ => rfl, fun _ => rfl⟩ _ _ fun ξ => ?_).symm
  --> ξ : Fin m → Fin n → ι → Sp  ⊢ (long)
  simp only [hadamard_apply, symT, sqw, diagonal_mul, mul_diagonal, prod_mul_distrib]
  refine congrArg (· * _) ?_
  --> ⊢ (∏ x, √(rowW (KK ι) w n (ξ x))) * ((∏ x, piM (Fin n) (KK ι) (ξ x) (ξ (x + 1))) * ∏ x, √(rowW (KK ι) w n (ξ (x + 1)))) = cw (fun x => w) ({ toFun := fun ξ z v => ξ v.1 v.2 z, invFun := fun η i j => col η (i, j), left_inv := ⋯, right_inv := ⋯ } ξ)
  rw [show ∏ i, √(rowW (KK ι) w n (ξ (i + 1))) = ∏ i, √(rowW (KK ι) w n (ξ i)) from Fintype.prod_equiv (.addRight 1) _ _ fun _ => rfl,
    mul_left_comm, ← prod_mul_distrib, cw_eq]
  --> ⊢ … * ∏ x, √(rowW (KK ι) w n (ξ x)) * √(rowW (KK ι) w n (ξ x)) = ∏ v, w (col … v) * ∏ d, KK ι (col ({ toFun := fun ξ z v => ξ v.1 v.2 z, invFun := fun η i j => col η (i, j), left_inv := ⋯, right_inv := ⋯ } ξ) v) (col ({ toFun := fun ξ z v => ξ v.1 v.2 z, invFun := fun η i j => col η (i, j), left_inv := ⋯, right_inv := ⋯ } ξ) (v + HasE.e d))
  simp only [Real.mul_self_sqrt (h.rowW_nn _)]
  --> ⊢ … * ∏ x, rowW (KK ι) w n (ξ x) = …
  unfold col
  --> ⊢ … = ∏ v, (w fun z => { toFun := fun ξ z v => ξ v.1 v.2 z, invFun := fun η i j z => η z (i, j), left_inv := ⋯, right_inv := ⋯ } ξ z v) * ∏ d, KK ι (fun z => { toFun := fun ξ z v => ξ v.1 v.2 z, invFun := fun η i j z => η z (i, j), left_inv := ⋯, right_inv := ⋯ } ξ z v) fun z => { toFun := fun ξ z v => ξ v.1 v.2 z, invFun := fun η i j z => η z (i, j), left_inv := ⋯, right_inv := ⋯ } ξ z (v + HasE.e d)
  simp [rowW, chain, piM, Fintype.prod_prod_type, prod_mul_distrib, mul_left_comm]

lemma Weight.spread (h : Weight w) (hm : Even m) (A : (ι → Sp) → (ι → Sp) → Prop) (hA : ∀ a b, A a b ↔ A b a) :
    (h.gibbs (Tor m n)).P (fun η => A (col η 0) (col η (1, 0))) ^ m ≤ (h.gibbs (Tor m n)).P fun η => ∀ i, A (col η (i, 0)) (col η (i + 1, 0)) := by
  let f : Matrix (Fin n → ι → Sp) (Fin n → ι → Sp) ℝ := of fun r s => ind (A (r 0) (s 0))
  obtain ⟨Q, hQ⟩ := KK_gram ι
  --> Q : Matrix (ι → Sp) (ι → Fin 2) ℝ;  hQ : Q * Qᵀ = KK ι
  have hT := symT_symm (piM (Fin n) Q) (rowW (KK ι) w n)
  --> hT : (symT (piM (Fin n) Q * (piM (Fin n) Q)ᵀ) (rowW (KK ι) w n))ᵀ = symT (piM (Fin n) Q * (piM (Fin n) Q)ᵀ) (rowW (KK ι) w n)
  rw [piM_gram, hQ] at hT
  --> hT : (symT (piM (Fin n) (KK ι)) (rowW (KK ι) w n))ᵀ = symT (piM (Fin n) (KK ι)) (rowW (KK ι) w n)
  have key := sum_cw_trace (m := m) (n := n) h
  --> key : ∀ (f : Fin m → Matrix (Fin n → ι → Sp) (Fin n → ι → Sp) ℝ), (∑ η, cw (fun x => w) η * ∏ i, f i (fun j => col η (i, j)) fun j => col η (i + 1, j)) = (mprod fun i => symT (piM (Fin n) (KK ι)) (rowW (KK ι) w n) ⊙ f i).trace
  generalize symT (piM (Fin n) (KK ι)) (rowW (KK ι) w n) = T at *
  --> T : Matrix (Fin n → ι → Sp) (Fin n → ι → Sp) ℝ;  hT : Tᵀ = T
  --> key : ∀ (f : …), … = (mprod fun i => T ⊙ f i).trace
  have e : T ⊙ of (fun _ _ => 1) = T := by ext; /-> i✝ j✝ : Fin n → ι → Sp  ⊢ (T ⊙ of fun x x_1 => 1) i✝ j✝ = T i✝ j✝ -/ simp
  --> e : (T ⊙ of fun x x_1 => 1) = T
  have hZ := h.ZC_pos (V := Tor m n)
  --> hZ : 0 < ZC (Tor m n) w
  have root {x : ℝ} (hx : 0 ≤ x) : ∃ r, 0 ≤ r ∧ r ^ m = x := ⟨_, by positivity, Real.rpow_inv_natCast_pow hx (NeZero.ne _)⟩
  obtain ⟨b, hb, eb⟩ := root hZ.le
  --> b : ℝ;  hb : 0 ≤ b;  eb : b ^ m = ZC (Tor m n) w
  obtain ⟨a, ha, ea⟩ := root ((h.gibbs (Tor m n)).P_nn fun η => ∀ i, A (col η (i, 0)) (col η (i + 1, 0)))
  --> a : ℝ;  ha : 0 ≤ a
  --> ea : a ^ m = (gibbs (Tor m n) h).P fun η => ∀ (i : Fin m), A (col η (i, 0)) (col η (i + 1, 0))
  have := holder_two hm (A := T ⊙ f) (by ext r s; simp [f, hA (s 0), ← congrFun₂ hT r s]) hT (mul_nonneg ha hb) hb
    (by rw [mul_pow, ea, eb, ← mprod_const, ← key, Pr.P, h.E_eq, div_mul_cancel₀ _ hZ.ne']; /-> ⊢ (∑ η, cw (fun x => w) η * ∏ i, f (fun j => col η (i, j)) fun j => col η (i + 1, j)) ≤ ∑ η, cw (fun x => w) η * ind (∀ (i : Fin m), A (col η (i, 0)) (col η (i + 1, 0))) -/ simp [f, prod_ind])
    (by rw [eb, ← e, ← mprod_const, ← key]; /-> ⊢ (∑ η, cw (fun x => w) η * ∏ i, of (fun x x_1 => 1) (fun j => col η (i, j)) fun j => col η (i + 1, j)) ≤ ZC (Tor m n) w -/ simp [ZC])
  --> this : (T ⊙ f * T ^ (m - 1)).trace ≤ a * b * b ^ (m - 1)
  rw [← ea]
  --> ⊢ ((gibbs (Tor m n) h).P fun η => A (col η 0) (col η (1, 0))) ^ m ≤ a ^ m
  refine pow_le_pow_left₀ (Pr.P_nn _ _) ?_ _
  --> ⊢ ((gibbs (Tor m n) h).P fun η => A (col η 0) (col η (1, 0))) ≤ a
  obtain ⟨m, rfl⟩ := Nat.exists_eq_add_one_of_ne_zero (NeZero.ne m)
  --> hm : Even (m + 1);  key : ∀ (f : Fin (m + 1) → …), …;  hZ : 0 < ZC (Tor (m + 1) n) w
  --> root : ∀ {x : ℝ}, 0 ≤ x → ∃ r, 0 ≤ r ∧ r ^ (m + 1) = x;  eb : b ^ (m + 1) = ZC (Tor (m + 1) n) w
  --> ea : a ^ (m + 1) = (gibbs (Tor (m + 1) n) h).P fun η => ∀ (i : Fin (m + 1)), A (col η (i, 0)) (col η (i + 1, 0))
  --> this : (T ⊙ f * T ^ (m + 1 - 1)).trace ≤ a * b * b ^ (m + 1 - 1)
  --> ⊢ ((gibbs (Tor (m + 1) n) h).P fun η => A (col η 0) (col η (1, 0))) ≤ a
  rw [Pr.P, h.E_eq, div_le_iff₀ hZ, ← eb, pow_succ', ← mul_assoc]
  --> ⊢ ∑ η, cw (fun x => w) η * ind (A (col η 0) (col η (1, 0))) ≤ a * b * b ^ m
  refine Eq.trans_le ?_ this
  --> ⊢ ∑ η, cw (fun x => w) η * ind (A (col η 0) (col η (1, 0))) = (T ⊙ f * T ^ (m + 1 - 1)).trace
  simpa [Fin.prod_univ_succ, mprod_succ, e, f, Prod.mk_zero_zero] using key (Fin.cons f fun _ => of fun _ _ => 1)

lemma cyc_const {α : Type} {f : Fin m → α} (h : ∀ i, f i = f (i + 1)) (i : Fin m) : f i = f 0 := by
  obtain ⟨m, rfl⟩ := Nat.exists_eq_add_one_of_ne_zero (NeZero.ne m)
  --> f : Fin (m + 1) → α;  h : ∀ (i : Fin (m + 1)), f i = f (i + 1);  i : Fin (m + 1)
  induction i using Fin.induction with
  --> ⊢ f 0 = f 0
  | zero => rfl
  --> i : Fin m;  ih : f i.castSucc = f 0  ⊢ f i.succ = f 0
  | succ i ih => rwa [h, Fin.coeSucc_eq_succ] at ih

lemma kk_eq_one {c : ι → Sp} : kk c = 1 ↔ c = 0 := by
  rw [kk_eq, X_pow]; /-> ⊢ Real.exp (-(6 / 5 * ↑(#(ones c)))) = 1 ↔ c = 0 -/ simp [eq_empty_iff_forall_notMem, funext_iff, Sp.ne_one]

lemma sum_pinned (h : Weight w) (L : ℕ) : ∑ η, cw (fun _ : Tor m (L + 2) => w) η * ind (∀ i, col η (i, 0) = 0) =
    qf (diagonal (rowW (KK ι) w m) * (piM (Fin m) (KK ι) * diagonal (rowW (KK ι) w m)) ^ L) fun r => ∏ i, kk (r i) := by
  have W0 : rowW (KK ι) w m 0 = 1 := by simp [rowW, chain, h.zero, KK]
  refine Eq.trans ?_ ((sum_cycle fun j : Fin (L + 2) =>
    diagonal (fun r => ind (j = 0 → r = 0)) * (diagonal (rowW (KK ι) w m) * piM (Fin m) (KK ι))).trans ?_)
  --> ⊢ … = ∑ p, ∏ i, ((diagonal fun r => ind (i = 0 → r = 0)) * (diagonal (rowW (KK ι) w m) * piM (Fin m) (KK ι))) (p i) (p (i + 1))
  · refine Fintype.sum_equiv ⟨fun η j i => col η (i, j), fun ξ z v => ξ v.2 v.1 z, fun _ => rfl, fun _ => rfl⟩ _ _ fun η => ?_
    --> η : ι → Fin m × Fin (L + 2) → Sp
    --> ⊢ … = ∏ i, … ({ toFun := fun η j i => col η (i, j), invFun := fun ξ z v => ξ v.2 v.1 z, left_inv := ⋯, right_inv := ⋯ } η i) ({ toFun := fun η j i => col η (i, j), invFun := fun ξ z v => ξ v.2 v.1 z, left_inv := ⋯, right_inv := ⋯ } η (i + 1))
    simp only [diagonal_mul, prod_mul_distrib, prod_ind]
    --> ⊢ … = ind (∀ i ∈ univ, i = 0 → … η i = 0) * ((∏ x, rowW (KK ι) w m (… η x)) * ∏ x, piM (Fin m) (KK ι) ({ toFun := fun η j i => col η (i, j), invFun := fun ξ z v => ξ v.2 v.1 z, left_inv := ⋯, right_inv := ⋯ } η x) ({ toFun := fun η j i => col η (i, j), invFun := fun ξ z v => ξ v.2 v.1 z, left_inv := ⋯, right_inv := ⋯ } η (x + 1)))
    rw [mul_comm]
    --> ⊢ … * cw (fun x => w) η = …
    refine congrArg₂ _ (by simp [funext_iff]) ?_
    --> ⊢ cw (fun x => w) η = … * …
    simp [cw_eq, rowW, chain, piM, Fintype.prod_prod_type_right, prod_mul_distrib, mul_assoc]
  --> ⊢ (mprod fun j => (diagonal fun r => ind (j = 0 → r = 0)) * (diagonal (rowW (KK ι) w m) * piM (Fin m) (KK ι))).trace = …
  simp only [mprod_succ (n := L + 1), Fin.succ_ne_zero, false_imp_iff, ind_true, diagonal_one, one_mul, mprod_const]
  --> ⊢ ((diagonal fun r => ind (True → r = 0)) * … * (diagonal (rowW (KK ι) w m) * piM (Fin m) (KK ι)) ^ (L + 1)).trace = …
  rw [pow_succ, ← mul_assoc (_ ^ L), mul_pow_slide]
  --> ⊢ (… * (diagonal (rowW (KK ι) w m) * … * piM (Fin m) (KK ι))).trace = qf (diagonal (rowW (KK ι) w m) * (piM (Fin m) (KK ι) * diagonal (rowW (KK ι) w m)) ^ L) fun r => ∏ i, kk (r i)
  generalize diagonal (rowW (KK ι) w m) * (piM (Fin m) (KK ι) * diagonal (rowW (KK ι) w m)) ^ L = M
  --> M : Matrix (Fin m → ι → Sp) (Fin m → ι → Sp) ℝ
  --> ⊢ (… * (M * piM (Fin m) (KK ι))).trace = qf M fun r => ∏ i, kk (r i)
  simp only [mul_assoc, trace, diag_apply, diagonal_mul, ind_mul, true_imp_iff, sum_ite_eq', mem_univ, if_true, W0, one_mul]
  --> ⊢ (piM (Fin m) (KK ι) * (M * piM (Fin m) (KK ι))) 0 0 = qf M fun r => ∏ i, kk (r i)
  simp [Matrix.mul_apply, qf, mulVec, dotProduct, piM, KK]

theorem Ground.pinning (h : Ground w G) {L : ℕ} (T : Nice m (L + 2)) (hι : Fintype.card ι ≤ 16) : 0.76 ^ m / 40 * Zt (KK ι) w m (L + 2) ≤
    qf (diagonal (rowW (KK ι) w m) * (piM (Fin m) (KK ι) * diagonal (rowW (KK ι) w m)) ^ L) fun r => ∏ i, kk (r i) := by
  rw [← sum_pinned h.toWeight, ← ZC_eq_Zt, ← le_div_iff₀ h.ZC_pos, ← h.E_eq, div_le_iff₀' (by norm_num)]
  --> ⊢ 0.76 ^ m ≤ 40 * (Weight.gibbs (Tor m (L + 2)) ⋯).E fun η => ind (∀ (i : Fin m), col η (i, 0) = 0)
  grw [h.local_order T hι, h.spread T.em (fun a b => a = b ∧ a ∈ G) (by grind)]
  --> ⊢ ((Weight.gibbs (Tor m (L + 2)) ⋯).P fun η => ∀ (i : Fin m), col η (i, 0) = col η (i + 1, 0) ∧ col η (i, 0) ∈ G) ≤ …
  simp only [← kk_eq_one]
  --> ⊢ … ≤ 40 * (Weight.gibbs (Tor m (L + 2)) ⋯).E fun η => ind (∀ (i : Fin m), kk (col η (i, 0)) = 1)
  refine le_trans (Pr.P_mono _ fun η hη => ⟨_, (hη 0).2, fun i => ?_⟩) (h.P_ground fun k => ∀ i, k (i, 0) = 1)
  --> η : ι → Tor m (L + 2) → Sp;  hη : ∀ (i : Fin m), col η (i, 0) = col η (i + 1, 0) ∧ col η (i, 0) ∈ G
  --> i : Fin m  ⊢ (fun v => kk (col η v + col η (0, 0))) (i, 0) = 1
  simp [cyc_const (f := fun i => col η (i, 0)) (fun i => (hη i).1) i]

end
end Ising

end

section -- T.Face



/-! The ground states of rings and slabs. -/
namespace Ising
open Finset
noncomputable section
set_option maxHeartbeats 200000
set_option autoImplicit false

variable {h : ℕ} (t : Sp)

def face (c : Fin (h + 1) → Sp) (z : Fin (h + 1)) : Sp := c (z - 1) + c z + if z = 0 then t else 0

lemma wR_eq (c) : wR h t c = kk (face t c) := by
  refine congrArg kk (funext fun z => ?_)
  --> z : Fin (h + 1)  ⊢ Fin.cons (c (Fin.last h) + t) c z.castSucc + c z = face t c z
  cases z using Fin.cases with
  --> ⊢ Fin.cons (c (Fin.last h) + t) c (Fin.castSucc 0) + c 0 = face t c 0
  | zero => simp [face, eq_neg_of_add_eq_zero_left (Fin.last_add_one h), add_right_comm]
  --> z : Fin h  ⊢ Fin.cons (c (Fin.last h) + t) c z.succ.castSucc + c z.succ = face t c z.succ
  | succ z => simp [face, eq_sub_of_add_eq (Fin.coeSucc_eq_succ (a := z))]

lemma card_face (c : Fin (h + 1) → Sp) : #(ones (face t c)) % 2 = t.val := by
  have : ∑ z, face t c z = t := by
    simp [face, sum_add_distrib, show ∑ z, c (z - 1) = ∑ z, c z from Equiv.sum_comp (.subRight 1) c]
  rw [← ZMod.val_natCast, ones, ← sum_boole]
  --> ⊢ (∑ x, if face t c x = 1 then 1 else 0).val = ZMod.val t
  exact congrArg _ (Eq.trans (sum_congr rfl fun z _ => by rcases (face t c z).cases with e | e <;> simp [e]) this)

lemma face_inj {c g : Fin (h + 1) → Sp} (e : face t c = face t g) (k) (hk : c k = g k) : c = g := by
  have := cyc_const (f := fun z => c z + g z) fun z => by
    --> z : Fin (h + 1)  ⊢ c z + g z = c (z + 1) + g (z + 1)
    have := congrFun e (z + 1)
    --> this : face t c (z + 1) = face t g (z + 1)
    simp only [face, add_sub_cancel_right, add_left_inj] at this
    --> this : c z + c (z + 1) = g z + g (z + 1)
    rwa [← sp_eq_zero, add_add_add_comm, sp_eq_zero]
  --> this : ∀ (i : Fin (h + 1)), c i + g i = c 0 + g 0
  ext z; /-> z : Fin (h + 1)  ⊢ c z = g z -/ rw [← sp_eq_zero, this, ← this k, hk, sp_self]

def wN (h : ℕ) (t : Sp) (c : Fin (h + 1) → Sp) : ℝ := wR h t c / bw t

lemma ZR_eq_wN {V : Type} [AddCommGroup V] [HasE V] [Fintype V] [DecidableEq V] :
    ZR V (h + 1) (fun _ => t) = ZC V (wN h t) * bw t ^ Fintype.card V := by
  simp [ZR_eq, ← ZC_smul, wN, (bw_pos t).ne']

lemma wN_eq (c) : wN h t c = (X ^ 2) ^ (#(ones (face t c)) / 2) := by
  rw [wN, wR_eq, kk_eq, div_eq_iff (bw_pos t).ne', show bw t = X ^ t.val by rcases t.cases with rfl | rfl <;> simp [ZMod.val_one],
    ← card_face t c, ← pow_mul, ← pow_add, Nat.div_add_mod]

def grounds (h : ℕ) (t : Sp) : Finset (Fin (h + 1) → Sp) := {c | ∃ k, face t c = fun z => if z = k then t else 0}

theorem ground_ring (hh : h < 20) : Ground (wN h t) (grounds h t) where
  pos c := div_pos (kk_pos _) (bw_pos t)
  zero := by simp [wN, wR_eq, kk, face, apply_ite bw, (bw_pos t).ne']
  card := by
    --> ⊢ #(grounds h t) ≤ 40
    refine (card_le_card_of_injOn (t := (univ.image fun k z => if z = k then t else 0) ×ˢ univ) (fun c => (face t c, c 0))
      (fun c hc => by simpa [grounds, eq_comm] using hc) fun c _ g _ e => face_inj t (Prod.ext_iff.1 e).1 0 (Prod.ext_iff.1 e).2).trans ?_
    --> ⊢ #(image (fun k z => if z = k then t else 0) univ ×ˢ univ) ≤ 40
    grw [card_product, card_image_le]; simp; /-> ⊢ (h + 1) * 2 ≤ 40 -/ omega
  small c hc := by
    --> ⊢ wN h t c ≤ 0.1
    rw [wN_eq]
    --> ⊢ (X ^ 2) ^ (#(ones (face t c)) / 2) ≤ 0.1
    refine (pow_le_of_le_one (sq_nonneg X) (pow_le_one₀ X_nn X_le_one) fun e => hc (mem_filter.2 ⟨mem_univ _, ?_⟩)).trans (by nlinarith [X_bounds])
    --> e : #(ones (face t c)) / 2 = 0  ⊢ ∃ k, face t c = fun z => if z = k then t else 0
    have := card_face t c
    --> this : #(ones (face t c)) % 2 = ZMod.val t
    rw [Nat.mod_eq_of_lt (by omega)] at this
    --> this : #(ones (face t c)) = ZMod.val t
    rcases t.cases with rfl | rfl
    --> hc : c ∉ grounds h 0;  e : #(ones (face 0 c)) / 2 = 0;  this : #(ones (face 0 c)) = ZMod.val 0
    --> ⊢ ∃ k, face 0 c = fun z => if z = k then 0 else 0
    · simpa [eq_empty_iff_forall_notMem, Sp.ne_one, funext_iff] using this
    --> hc : c ∉ grounds h 1;  e : #(ones (face 1 c)) / 2 = 0;  this : #(ones (face 1 c)) = ZMod.val 1
    --> ⊢ ∃ k, face 1 c = fun z => if z = k then 1 else 0
    · refine (card_eq_one.1 this).imp fun k hk => funext fun z => ?_
      --> k : Fin (h + 1);  hk : ones (face 1 c) = {k};  z : Fin (h + 1)  ⊢ face 1 c z = if z = k then 1 else 0
      have := Finset.ext_iff.1 hk z
      --> this : z ∈ ones (face 1 c) ↔ z ∈ {k}
      by_cases e : z = k <;> simpa [e, Sp.ne_one] using this
  symm g hg := by
    --> ⊢ ∃ R, Preserves (KK (Fin (h + 1))) ⇑R ∧ (∀ (c : Fin (h + 1) → Sp), wN h t (R c) = wN h t c) ∧ R g = 0
    obtain ⟨k, hk⟩ := (mem_filter.1 hg).2
    --> k : Fin (h + 1);  hk : face t g = fun z => if z = k then t else 0
    have e (c : Fin (h + 1) → Sp) : kk (fun z => c (z + k)) = kk c := Fintype.prod_equiv (.addRight k) _ _ fun _ => rfl
    refine ⟨⟨fun c z => c (z + k) + g (z + k), fun c z => c (z - k) + g z, fun c => by simp, fun c => by simp⟩,
      fun a b => (e (a + g + (b + g))).trans (KK_preserves g a b), fun c => ?_, by ext; /-> ⊢ { toFun := fun c z => c (z + k) + g (z + k), invFun := fun c z => c (z - k) + g z, left_inv := ⋯, right_inv := ⋯ } g x✝ = 0 x✝ -/ simp⟩
    --> c : Fin (h + 1) → Sp
    --> ⊢ wN h t ({ toFun := fun c z => c (z + k) + g (z + k), invFun := fun c z => c (z - k) + g z, left_inv := ⋯, right_inv := ⋯ } c) = wN h t c
    rw [wN, wN, wR_eq, wR_eq, ← e (face t c)]
    --> ⊢ kk (face t …) / bw t = (kk fun z => face t c (z + k)) / bw t
    congr 2; ext z
    --> z : Fin (h + 1)  ⊢ face t … z = face t c (z + k)
    have := congrFun hk (z + k)
    --> this : face t g (z + k) = if z + k = k then t else 0
    simp only [face, add_eq_right, Equiv.coe_fn_mk, sub_add_eq_add_sub] at this ⊢
    --> this : (g (z + k - 1) + g (z + k) + if z + k = 0 then t else 0) = if z = 0 then t else 0
    --> ⊢ (c (z + k - 1) + g (z + k - 1) + (c (z + k) + g (z + k)) + if z = 0 then t else 0) = c (z + k - 1) + c (z + k) + if z + k = 0 then t else 0
    rw [← this]; clear * -; /-> ⊢ … + (g (z + k - 1) + g (z + k) + if z + k = 0 then t else 0) = … -/ grind
  det g hg := by
    --> ⊢ ∃ a b, ∀ c ∈ grounds h t, c a = g a → c b = g b → c = g
    obtain ⟨k, hk⟩ := (mem_filter.1 hg).2
    --> k : Fin (h + 1);  hk : face t g = fun z => if z = k then t else 0
    refine ⟨k, k - 1, fun c hc e1 e2 => face_inj t ?_ k e1⟩
    --> c : Fin (h + 1) → Sp;  hc : c ∈ grounds h t;  e1 : c k = g k;  e2 : c (k - 1) = g (k - 1)
    --> ⊢ face t c = face t g
    obtain ⟨l, hl⟩ := (mem_filter.1 hc).2
    --> l : Fin (h + 1);  hl : face t c = fun z => if z = l then t else 0
    have : face t c k = face t g k := by simp only [face, e1, e2]
    rw [hk, hl] at this ⊢
    --> this : (fun z => if z = l then t else 0) k = (fun z => if z = k then t else 0) k
    --> ⊢ (fun z => if z = l then t else 0) = fun z => if z = k then t else 0
    by_cases e : k = l
    --> e : k = l
    · rw [e]
    --> e : ¬k = l
    · simp [e] at this; /-> this : 0 = t -/ simp [← this]

theorem ground_slab {y : ℝ} (h0 : 0 < y) (h1 : y ≤ 0.316) : Ground (wS h y) {0} where
  pos c := mul_pos (by positivity) (kk_pos _)
  zero := by simp [wS, kk]
  card := by simp
  symm g hg := ⟨1, fun _ _ => rfl, fun _ => rfl, mem_singleton.1 hg⟩
  det := by simp
  small c hc := by
    --> ⊢ wS h y c ≤ 0.1
    have key (h) (c : Fin (h + 1) → Sp) : wS h y c ≤ if c = 0 then 1 else 0.316 ^ (2 - (c 0).val) * y ^ (c 0).val := by
      induction h with
      --> c : Fin (0 + 1) → Sp
      --> ⊢ wS 0 y c ≤ if c = 0 then 1 else 0.316 ^ (2 - ZMod.val (c 0)) * y ^ ZMod.val (c 0)
      | zero => rcases (c 0).cases with e | e <;> simp [wS, kk, e, funext_iff, ZMod.val_one, h0, h1]
      | succ h ih =>
        --> ih : ∀ (c : Fin (h + 1) → Sp), wS h y c ≤ if c = 0 then 1 else 0.316 ^ (2 - ZMod.val (c 0)) * y ^ ZMod.val (c 0)
        --> c : Fin (h + 1 + 1) → Sp
        --> ⊢ wS (h + 1) y c ≤ if c = 0 then 1 else 0.316 ^ (2 - ZMod.val (c 0)) * y ^ ZMod.val (c 0)
        cases c using Fin.consCases with | cons a c
        --> a : Sp;  c : Fin (h + 1) → Sp
        --> ⊢ wS (h + 1) y (Fin.cons a c) ≤ if Fin.cons a c = 0 then 1 else 0.316 ^ (2 - ZMod.val (Fin.cons a c 0)) * y ^ ZMod.val (Fin.cons a c 0)
        have e : wS (h + 1) y (Fin.cons a c) = y ^ a.val * bw (a + c 0) / y ^ (c 0).val * wS h y c := by
          simp [wS, kk, Fin.prod_univ_succ]; /-> ⊢ y ^ ZMod.val a * y ^ ZMod.val (c (Fin.last h)) * (bw (a + c 0) * ∏ x, bw (c x.castSucc + c x.succ)) = … * (y ^ ZMod.val (c 0) * y ^ ZMod.val (c (Fin.last h)) * ∏ x, bw (c x.castSucc + c x.succ)) -/ field_simp
        have e2 : (Fin.cons a c : Fin (h + 2) → Sp) = 0 ↔ a = 0 ∧ c = 0 := Matrix.cons_eq_zero_iff
        have := bw_pos (a + c 0)
        --> this : 0 < bw (a + c 0)
        grw [e, ih]
        --> ⊢ (y ^ ZMod.val a * bw (a + c 0) / y ^ ZMod.val (c 0) * if c = 0 then 1 else 0.316 ^ (2 - ZMod.val (c 0)) * y ^ ZMod.val (c 0)) ≤ …
        simp only [e2]
        --> ⊢ … ≤ if a = 0 ∧ c = 0 then 1 else …
        have := X_le
        --> this : X ≤ 0.3012
        by_cases hc : c = 0
        --> hc : c = 0
        · rcases a.cases with rfl | rfl <;> simp [hc, ZMod.val_one]; /-> e : wS (h + 1) y (Fin.cons 1 c) = y ^ ZMod.val 1 * bw (1 + c 0) / y ^ ZMod.val (c 0) * wS h y c;  e2 : Fin.cons 1 c = 0 ↔ 1 = 0 ∧ c = 0;  this : 0 < bw (1 + c 0)  ⊢ y * X ≤ 0.316 * y -/ nlinarith
        --> hc : ¬c = 0
        · rcases a.cases with rfl | rfl <;> rcases (c 0).cases with e | e <;> simp [hc, e, ZMod.val_one, h0.ne'] <;> field_simp <;> nlinarith
    grw [key, if_neg (by simpa using hc), h1, ← pow_add, Nat.sub_add_cancel (c 0).val_lt.le]; /-> ⊢ 0.316 ^ 2 ≤ 0.1 -/ norm_num

end
end Ising

end

section -- T.Free



/-! Bounds on free energies, and on the value. -/
namespace Ising
open Finset Filter
noncomputable section
set_option maxHeartbeats 200000
set_option autoImplicit false

variable {ι : Type} [Fintype ι] [DecidableEq ι]

def ar (n : ℕ) : ℝ := 4 * (n + 1) ^ 2

lemma card_Sq (n : ℕ) : Fintype.card (Sq n) = ar n := by simp [ar]; /-> ⊢ (2 * ↑n + 2) * (2 * ↑n + 2) = 4 * (↑n + 1) ^ 2 -/ ring

def FreeLB (w : (ι → Sp) → ℝ) (f : ℝ) : Prop := ∀ ε > 0, ∀ᶠ n in atTop, Real.exp ((f - ε) * ar n) ≤ ZC (Sq n) w
def FreeUB (w : (ι → Sp) → ℝ) (f : ℝ) : Prop := ∀ ε > 0, ∀ᶠ n in atTop, ZC (Sq n) w ≤ Real.exp ((f + ε) * ar n)

/-- The slab of twice the height is almost as heavy as the ring of `h + 1` layers with twist `t`, times a plain slab. -/
def Unrolls (h : ℕ) (t : Sp) (error : ℝ) : Prop := ∀ ε > 0, ∀ᶠ n in atTop,
  Real.exp (-(error + ε) * ar n) * ZR (Sq n) (h + 1) (fun _ => t) * (TV (Sq n) ^ (h + 1)) 0 0 ≤ (TV (Sq n) ^ (h + 1 + (h + 1))) 0 fun _ => t

lemma ev_le (C : ℝ) {ε : ℝ} (h : 0 < ε) : ∀ᶠ n : ℕ in atTop, C ≤ ε * (n + 1) :=
  ((tendsto_atTop_add_const_right _ 1 tendsto_natCast_atTop_atTop).const_mul_atTop h).eventually_ge_atTop C

lemma ev_large : ∀ᶠ n : ℕ in atTop, Large (Sq n) (0.0001 / (n + 1)) := by
  filter_upwards [ev_le (2 ^ 28) one_pos, ((tendsto_pow_const_div_const_pow_of_one_lt 3 (r := 1.55 ^ 2) (by norm_num)).comp
    (tendsto_add_atTop_nat 1)).eventually_le_const (u := 1e-8) (by norm_num)] with n h1 h2
  --> n : ℕ;  h1 : 2 ^ 28 ≤ 1 * (↑n + 1)
  --> h2 : ((fun n => ↑n ^ 3 / (1.55 ^ 2) ^ n) ∘ fun a => a + 1) n ≤ 1e-8
  refine ⟨by rw [card_Sq, ar]; nlinarith, _, wide_tor le_rfl le_rfl, ?_⟩
  --> ⊢ 500 / 1.55 ^ (2 * n + 2) * ↑(Fintype.card (Sq n)) ≤ 1e-4 / (↑n + 1)
  rw [card_Sq, ar, le_div_iff₀ (by positivity)]
  --> ⊢ 500 / 1.55 ^ (2 * n + 2) * (4 * (↑n + 1) ^ 2) * (↑n + 1) ≤ 1e-4
  simp only [Function.comp, ← pow_mul, Nat.cast_succ, Nat.mul_succ] at h2
  --> h2 : (↑n + 1) ^ 3 / 1.55 ^ (2 * n + 2) ≤ 1e-8
  linear_combination 2000 * h2

lemma ev_nice (F : PolyFacts) : ∀ᶠ n : ℕ in atTop, Nice (2 * n + 2) (2 * n + 2) :=
  ev_large.mono fun n ⟨h1, m, h2, h3⟩ => ⟨by grind, by grind, F, h1, m, h2, h3.trans ((div_le_self (by norm_num) (by simp)).trans (by norm_num))⟩

lemma cost_mem (n : ℕ) : Problem.interfaceCost n / (2 * (n : ℝ) + 1) ^ 2 ∈ Set.Icc 0 (6 / 5) := by
  have p := ZZ_pos (l3 n) (S := cfg (flat n (n + 1))) (by simp [mem_cfg]) (l3 n dob)
  --> p : 0 < ZZ (l3 n) (cfg (flat n (n + 1))) ((l3 n) dob)
  refine ⟨div_nonneg ?_ (by positivity), ?_⟩
  --> ⊢ 0 ≤ Problem.interfaceCost n
  · rw [← Real.one_le_exp_iff, exp_cost, flatRatio, one_le_div p]; /-> ⊢ ZZ (l3 n) (cfg (flat n (n + 1))) ((l3 n) dob) ≤ ZZ (l3 n) (cfg (flat n (n + 1))) 0 -/ exact gks1 _ (cfg_closed _) _
  --> ⊢ Problem.interfaceCost n / (2 * ↑n + 1) ^ 2 ≤ 6 / 5
  rw [div_le_iff₀ (by positivity), ← Real.exp_le_exp, exp_cost, flatRatio, div_le_comm₀ p (Real.exp_pos _), ZZ, sum_div]
  --> ⊢ ∑ i ∈ cfg (flat n (n + 1)), kk ((l3 n) i + 0) / Real.exp (6 / 5 * (2 * ↑n + 1) ^ 2) ≤ ZZ (l3 n) (cfg (flat n (n + 1))) ((l3 n) dob)
  refine sum_le_sum fun σ _ => le_trans ?_ (kk_add _ _)
  --> σ : Problem.Site → Sp;  x✝ : σ ∈ cfg (flat n (n + 1))
  --> ⊢ kk ((l3 n) σ + 0) / Real.exp (6 / 5 * (2 * ↑n + 1) ^ 2) ≤ kk ((l3 n) σ) * kk ((l3 n) dob)
  simp [kk_dob, X_pow, Real.exp_neg, sq, div_eq_mul_inv]

lemma upper_of {b : ℝ} (h : ∀ ε > 0, ∀ᶠ n : ℕ in atTop, Problem.interfaceCost n ≤ (b + ε) * ar n) : Upper b := by
  refine le_of_forall_pos_le_add fun ε hε => limsup_le_of_le (isCoboundedUnder_le_of_le _ fun n => (cost_mem n).1) ?_
  --> ε : ℝ;  hε : 0 < ε  ⊢ ∀ᶠ (n : ℕ) in atTop, Problem.interfaceCost n / (2 * ↑n + 1) ^ 2 ≤ b + ε
  filter_upwards [h _ (half_pos hε), ev_le 3 hε] with n h1 h2
  --> n : ℕ;  h1 : Problem.interfaceCost n ≤ (b + ε / 2) * ar n;  h2 : 3 ≤ ε * (↑n + 1)
  obtain ⟨h3, h4⟩ := cost_mem n
  --> h3 : 0 ≤ Problem.interfaceCost n / (2 * ↑n + 1) ^ 2
  --> h4 : Problem.interfaceCost n / (2 * ↑n + 1) ^ 2 ≤ 6 / 5
  rw [← div_mul_cancel₀ (Problem.interfaceCost n) (b := (2 * (n : ℝ) + 1) ^ 2) (by positivity), ar] at h1
  --> h1 : Problem.interfaceCost n / (2 * ↑n + 1) ^ 2 * (2 * ↑n + 1) ^ 2 ≤ (b + ε / 2) * (4 * (↑n + 1) ^ 2)
  have n0 := n.cast_nonneg (α := ℝ)
  --> n0 : 0 ≤ ↑n
  generalize Problem.interfaceCost n / _ = c at *
  --> c : ℝ;  h1 : c * (2 * ↑n + 1) ^ 2 ≤ (b + ε / 2) * (4 * (↑n + 1) ^ 2);  h3 : 0 ≤ c;  h4 : c ≤ 6 / 5
  --> ⊢ c ≤ b + ε
  exact le_of_mul_le_mul_right (a := (n + 1 : ℝ) ^ 2) (by nlinarith) (by positivity)

lemma lower_of {b : ℝ} (h : ∀ ε > 0, ∃ᶠ n : ℕ in atTop, (b - ε) * ar n ≤ Problem.interfaceCost n) : Lower b := by
  refine le_of_forall_sub_le fun ε hε => le_limsup_of_frequently_le ((h ε hε).mono fun n h1 => ?_) (isBoundedUnder_of ⟨_, fun n => (cost_mem n).2⟩)
  --> ε : ℝ;  hε : ε > 0;  n : ℕ;  h1 : (b - ε) * ar n ≤ Problem.interfaceCost n
  --> ⊢ b - ε ≤ Problem.interfaceCost n / (2 * ↑n + 1) ^ 2
  have h3 := (cost_mem n).1
  --> h3 : 0 ≤ Problem.interfaceCost n / (2 * ↑n + 1) ^ 2
  rw [← div_mul_cancel₀ (Problem.interfaceCost n) (b := (2 * (n : ℝ) + 1) ^ 2) (by positivity), ar] at h1
  --> h1 : (b - ε) * (4 * (↑n + 1) ^ 2) ≤ Problem.interfaceCost n / (2 * ↑n + 1) ^ 2 * (2 * ↑n + 1) ^ 2
  have n0 := n.cast_nonneg (α := ℝ)
  --> n0 : 0 ≤ ↑n
  generalize Problem.interfaceCost n / _ = c at *
  --> c : ℝ;  h1 : (b - ε) * (4 * (↑n + 1) ^ 2) ≤ c * (2 * ↑n + 1) ^ 2;  h3 : 0 ≤ c  ⊢ b - ε ≤ c
  exact le_of_mul_le_mul_right (a := (n + 1 : ℝ) ^ 2) (by nlinarith) (by positivity)

lemma ZR_zero (n h : ℕ) : ZR (Sq n) (h + 1) 0 = ZC (Sq n) (wN h 0) := (ZR_eq_wN 0).trans (by simp)

lemma ZR_one (n h : ℕ) : ZR (Sq n) (h + 1) 1 = ZC (Sq n) (wN h 1) * Real.exp (-(6 / 5 * ar n)) :=
  (ZR_eq_wN 1).trans (by rw [bw_one, X_pow, card_Sq])

end
end Ising

end

section -- T.Sea


/-! A tiny field selects the ground state of zeros. -/
namespace Ising
open Finset
noncomputable section
set_option maxHeartbeats 200000
set_option autoImplicit false

variable {ι : Type} [Fintype ι] [DecidableEq ι] {m n : ℕ} [NeZero m] [NeZero n] {w : (ι → Sp) → ℝ} {G : Finset (ι → Sp)}

def wF (w : (ι → Sp) → ℝ) (a : ℝ) (c : ι → Sp) : ℝ := w c * Real.exp (-a * #(ones c))

lemma Weight.field (h : Weight w) (a : ℝ) : Weight (wF w a) := ⟨fun c => mul_pos (h.pos c) (Real.exp_pos _), by simp [wF, h.zero]⟩

def Calm {V : Type} [AddCommGroup V] [HasE V] [Fintype V] [DecidableEq V] (η : ι → V → Sp) : Prop := ∀ z, Good (η z) ∧ sea (η z) = 0

lemma Ground.P_near (h : Ground w G) (T : Nice m n) (hι : Fintype.card ι ≤ 20) :
    0.019 ≤ (h.gibbs (Tor m n)).P fun η => ∑ v, (#(ones (col η v)) : ℝ) ≤ 0.5 * Fintype.card (Tor m n) := by
  have hA : (0 : ℝ) < Fintype.card (Tor m n) := by positivity
  have hH := mul_le_mul_of_nonneg_right (show (Fintype.card ι : ℝ) ≤ 20 by exact_mod_cast hι) hA.le
  --> hH : ↑(Fintype.card ι) * ↑(Fintype.card (Tor m n)) ≤ 20 * ↑(Fintype.card (Tor m n))
  have h1 := h.P_ground fun k : Tor m n → ℝ => ∑ v, -Real.log (k v) / (6 / 5) ≤ 0.5 * Fintype.card (Tor m n)
  --> h1 : ((Weight.gibbs (Tor m n) ⋯).P fun η => ∃ g ∈ G, ∑ v, -Real.log ((fun v => kk (col η v + g)) v) / (6 / 5) ≤ 0.5 * ↑(Fintype.card (Tor m n))) ≤ 40 * (Weight.gibbs (Tor m n) ⋯).P fun η => ∑ v, -Real.log ((fun v => kk (col η v)) v) / (6 / 5) ≤ 0.5 * ↑(Fintype.card (Tor m n))
  simp only [show ∀ c : ι → Sp, -Real.log (kk c) / (6 / 5) = #(ones c) by simp [kk_eq, X_pow]] at h1
  --> h1 : ((Weight.gibbs (Tor m n) ⋯).P fun η => ∃ g ∈ G, ∑ x, ↑(#(ones (col η x + g))) ≤ 0.5 * ↑(Fintype.card (Tor m n))) ≤ 40 * (Weight.gibbs (Tor m n) ⋯).P fun η => ∑ x, ↑(#(ones (col η x))) ≤ 0.5 * ↑(Fintype.card (Tor m n))
  have key (η : ι → Tor m n → Sp) : Fintype.card (Tor m n) ≤ Fintype.card (Tor m n) *
      ind (∃ g ∈ G, ∑ v, (#(ones (col η v + g)) : ℝ) ≤ 0.5 * Fintype.card (Tor m n)) + 2 * ∑ v, ind (col η v ∉ G) + 10 * ∑ z, exc (η z) := by
    have x0 : 0 ≤ ∑ z, exc (η z) := sum_nonneg fun _ _ => exc_nn _
    have n0 := sum_ind_nn univ fun v => col η v ∉ G
    --> n0 : 0 ≤ ∑ i, ind (col η i ∉ G)
    obtain ⟨h1, h2⟩ := sea_ground (G := G) η
    --> h1 : ∑ v, ∑ z, ind (η z v ≠ sea (η z)) ≤ ↑(Fintype.card ι) * (19e-3 * ↑(Fintype.card (Tor m n))) + ∑ z, exc (η z)
    --> h2 : (fun z => sea (η z)) ∉ G → ↑(Fintype.card (Tor m n)) ≤ ∑ v, ind (col η v ∉ G) + ∑ v, ∑ z, ind (η z v ≠ sea (η z))
    rw [ind]; split_ifs with e
    --> e : ∃ g ∈ G, ∑ v, ↑(#(ones (col η v + g))) ≤ 0.5 * ↑(Fintype.card (Tor m n))
    --> ⊢ ↑(Fintype.card (Tor m n)) ≤ ↑(Fintype.card (Tor m n)) * 1 + 2 * ∑ v, ind (col η v ∉ G) + 10 * ∑ z, exc (η z)
    · linarith
    --> e : ¬∃ g ∈ G, ∑ v, ↑(#(ones (col η v + g))) ≤ 0.5 * ↑(Fintype.card (Tor m n))
    --> ⊢ ↑(Fintype.card (Tor m n)) ≤ ↑(Fintype.card (Tor m n)) * 0 + 2 * ∑ v, ind (col η v ∉ G) + 10 * ∑ z, exc (η z)
    by_cases hs : (fun z => sea (η z)) ∈ G
    --> hs : (fun z => sea (η z)) ∈ G
    · contrapose! e
      --> e : ↑(Fintype.card (Tor m n)) * 0 + 2 * ∑ v, ind (col η v ∉ G) + 10 * ∑ z, exc (η z) < ↑(Fintype.card (Tor m n))
      --> ⊢ ∃ g ∈ G, ∑ v, ↑(#(ones (col η v + g))) ≤ 0.5 * ↑(Fintype.card (Tor m n))
      refine ⟨_, hs, ?_⟩
      --> ⊢ ∑ v, ↑(#(ones (col η v + fun z => sea (η z)))) ≤ 0.5 * ↑(Fintype.card (Tor m n))
      simp only [card_ones, Pi.add_apply, (by decide : ∀ a b : Sp, a + b = 1 ↔ a ≠ b)]; /-> ⊢ ∑ x, ∑ x_1, ind (col η x x_1 ≠ sea (η x_1)) ≤ 0.5 * ↑(Fintype.card (Tor m n)) -/ linarith
    --> hs : (fun z => sea (η z)) ∉ G
    · linarith [h2 hs]
  have h2 := (h.gibbs (Tor m n)).mono key
  --> h2 : ((Weight.gibbs (Tor m n) ⋯).E fun ω => ↑(Fintype.card (Tor m n))) ≤ (Weight.gibbs (Tor m n) ⋯).E fun ω => ↑(Fintype.card (Tor m n)) * ind (∃ g ∈ G, ∑ v, ↑(#(ones (col ω v + g))) ≤ 0.5 * ↑(Fintype.card (Tor m n))) + 2 * ∑ v, ind (col ω v ∉ G) + 10 * ∑ z, exc (ω z)
  simp only [Pr.const, Pr.add, Pr.mul] at h2
  --> h2 : ↑(Fintype.card (Tor m n)) ≤ ((↑(Fintype.card (Tor m n)) * (Weight.gibbs (Tor m n) ⋯).E fun ω => …) + 2 * (Weight.gibbs (Tor m n) ⋯).E fun ω => ∑ v, ind (col ω v ∉ G)) + 10 * (Weight.gibbs (Tor m n) ⋯).E fun ω => ∑ z, exc (ω z)
  rw [Pr.P] at h1
  --> h1 : ((Weight.gibbs (Tor m n) ⋯).E fun ω => ind (∃ g ∈ G, ∑ x, ↑(#(ones (col ω x + g))) ≤ 0.5 * ↑(Fintype.card (Tor m n)))) ≤ …
  grw [h.E_excited T, T.E_exc, h1] at h2
  --> h2 : ↑(Fintype.card (Tor m n)) ≤ ↑(Fintype.card (Tor m n)) * (40 * (Weight.gibbs (Tor m n) ⋯).P fun η => ∑ x, ↑(#(ones (col η x))) ≤ 0.5 * ↑(Fintype.card (Tor m n))) + 2 * (↑(Fintype.card ι) * (462e-5 * ↑(Fintype.card (Tor m n)))) + 10 * (↑(Fintype.card ι) * (25e-5 * ↑(Fintype.card (Tor m n))))
  exact le_of_mul_le_mul_left (by linarith) hA

theorem Ground.calm (h : Ground w G) (T : Nice m n) (hι : Fintype.card ι ≤ 20) : ∃ a, 0 ≤ a ∧
    Real.exp (-500100) * ZC (Tor m n) w ≤ ZC (Tor m n) (wF w a) ∧ 0.98 ≤ ((h.field a).gibbs (Tor m n)).P Calm := by
  have hA : (0 : ℝ) < Fintype.card (Tor m n) := by positivity
  have hH := mul_le_mul_of_nonneg_right (show (Fintype.card ι : ℝ) ≤ 20 by exact_mod_cast hι) hA.le
  --> hH : ↑(Fintype.card ι) * ↑(Fintype.card (Tor m n)) ≤ 20 * ↑(Fintype.card (Tor m n))
  obtain ⟨a, ha, e⟩ : ∃ a : ℝ, 0 ≤ a ∧ a * Fintype.card (Tor m n) = 1000000 := ⟨_, by positivity, div_mul_cancel₀ _ hA.ne'⟩
  have h1 : Real.exp (-500100) * ZC (Tor m n) w ≤ ZC (Tor m n) (wF w a) := by
    unfold wF
    --> ⊢ Real.exp (-500100) * ZC (Tor m n) w ≤ ZC (Tor m n) fun c => w c * Real.exp (-a * ↑(#(ones c)))
    have : Real.exp (-500100) ≤ Real.exp (-500000) * 0.019 := by
      grw [show (-500000 : ℝ) = 100 + -500100 by norm_num, Real.exp_add, ← Real.add_one_le_exp 100]; /-> ⊢ Real.exp (-500100) ≤ (100 + 1) * Real.exp (-500100) * 19e-3 -/ linarith [Real.exp_pos (-500100)]
    grw [← le_div_iff₀ h.ZC_pos, ← h.E_prod, this, h.P_near T hι, ← Pr.mul]
    --> ⊢ ((Weight.gibbs (Tor m n) ⋯).E fun ω => Real.exp (-500000) * ind ((fun η => ∑ v, ↑(#(ones (col η v))) ≤ 0.5 * ↑(Fintype.card (Tor m n))) ω)) ≤ (Weight.gibbs (Tor m n) ⋯).E fun η => ∏ v, Real.exp (-a * ↑(#(ones (col η v))))
    refine Pr.mono _ fun η => ?_
    --> η : ι → Tor m n → Sp  ⊢ Real.exp (-500000) * ind (… η) ≤ …
    rw [← Real.exp_sum, ← mul_sum, ind]; split_ifs with h
    --> h : (fun η => ∑ v, ↑(#(ones (col η v))) ≤ 0.5 * ↑(Fintype.card (Tor m n))) η
    --> ⊢ Real.exp (-500000) * 1 ≤ Real.exp (-a * ∑ i, ↑(#(ones (col η i))))
    · rw [mul_one, Real.exp_le_exp]; /-> ⊢ -500000 ≤ -a * ∑ i, ↑(#(ones (col η i))) -/ nlinarith
    --> h : ¬(fun η => ∑ v, ↑(#(ones (col η v))) ≤ 0.5 * ↑(Fintype.card (Tor m n))) η
    --> ⊢ Real.exp (-500000) * 0 ≤ Real.exp (-a * ∑ i, ↑(#(ones (col η i))))
    · rw [mul_zero]; /-> ⊢ 0 ≤ Real.exp (-a * ∑ i, ↑(#(ones (col η i)))) -/ positivity
  refine ⟨a, ha, h1, ?_⟩
  --> ⊢ 0.98 ≤ (Weight.gibbs (Tor m n) ⋯).P Calm
  have h2 : Real.exp (-600000) * ((h.field a).gibbs (Tor m n)).E (fun η => ∏ v, Real.exp (a * #(ones (col η v)))) ≤ 0.001 := by
    rw [Weight.E_prod _ fun c => Real.exp (a * #(ones c)), ← mul_div_assoc, div_le_iff₀ (h.field a).ZC_pos]
    --> ⊢ (Real.exp (-600000) * ZC (Tor m n) fun c => wF w a c * Real.exp (a * ↑(#(ones c)))) ≤ 1e-3 * ZC (Tor m n) (wF w a)
    grw [← h1, show (-500100 : ℝ) = 99900 + -600000 by norm_num]
    --> ⊢ … ≤ 1e-3 * (Real.exp (99900 + -600000) * ZC (Tor m n) w)
    have := h.ZC_pos (V := Tor m n)
    --> this : 0 < ZC (Tor m n) w
    grw [Real.exp_add, ← Real.add_one_le_exp 99900]
    --> ⊢ … ≤ 1e-3 * ((99900 + 1) * Real.exp (-600000) * ZC (Tor m n) w)
    simp only [wF, mul_assoc, ← Real.exp_add, neg_mul, neg_add_cancel, Real.exp_zero, mul_one]
    --> ⊢ (Real.exp (-600000) * ZC (Tor m n) fun c => w c) ≤ 1e-3 * ((99900 + 1) * (Real.exp (-600000) * ZC (Tor m n) w))
    linarith [mul_pos (Real.exp_pos (-600000)) this]
  have key (η : ι → Tor m n → Sp) : Fintype.card (Tor m n) ≤ Fintype.card (Tor m n) *
      (ind (Calm η) + Real.exp (-600000) * ∏ v, Real.exp (a * #(ones (col η v)))) + 3 * ∑ z, exc (η z) := by
    have x0 : 0 ≤ ∑ z, exc (η z) := sum_nonneg fun _ _ => exc_nn _
    rcases le_or_gt (Fintype.card (Tor m n) : ℝ) (3 * ∑ z, exc (η z)) with hx | hx
    --> hx : ↑(Fintype.card (Tor m n)) ≤ 3 * ∑ z, exc (η z)
    · exact le_add_of_nonneg_of_le (by have := ind_nn (Calm η); positivity) hx
    --> hx : 3 * ∑ z, exc (η z) < ↑(Fintype.card (Tor m n))
    refine le_add_of_le_of_nonneg (le_mul_of_one_le_right hA.le ?_) (by positivity)
    --> ⊢ 1 ≤ ind (Calm η) + Real.exp (-600000) * ∏ v, Real.exp (a * ↑(#(ones (col η v))))
    by_cases hc : Calm η
    --> hc : Calm η
    · exact le_add_of_le_of_nonneg (ind_pos hc).ge (by positivity)
    --> hc : ¬Calm η
    obtain ⟨z, hz⟩ := not_forall.1 hc
    --> z : ι;  hz : ¬(Good (η z) ∧ sea (η z) = 0)
    have x1 := le_sum _ (fun z => exc_nn (η z)) z
    --> x1 : exc (η z) ≤ ∑ j, exc (η j)
    have hs := Sp.ne_zero.1 (not_and.1 hz (by by_contra h; /-> h : ¬Good (η z)  ⊢ False -/ linarith [exc_bad h]))
    --> hs : sea (η z) = 1
    have h3 : ∑ v, (1 - ind (η z v ≠ sea (η z))) ≤ ∑ v, (#(ones (col η v)) : ℝ) := sum_le_sum fun v _ => by
      --> v : Tor m n;  x✝ : v ∈ univ  ⊢ 1 - ind (η z v ≠ sea (η z)) ≤ ↑(#(ones (col η v)))
      grw [card_ones, ← le_sum _ (fun _ => ind_nn _) z]
      --> ⊢ 1 - ind (η z v ≠ sea (η z)) ≤ ind (col η v z = 1)
      by_cases e : η z v = 1 <;> simp [hs, e]
    rw [sum_sub_distrib, sum_const, card_univ, nsmul_eq_mul] at h3
    --> h3 : ↑(Fintype.card (Tor m n)) * 1 - ∑ x, ind (η z x ≠ sea (η z)) ≤ ∑ v, ↑(#(ones (col η v)))
    grw [ind_neg hc, zero_add, ← Real.exp_sum, ← mul_sum, ← Real.exp_add, Real.one_le_exp_iff, ← h3, wrong_le, x1]
    --> ⊢ 0 ≤ -600000 + a * (↑(Fintype.card (Tor m n)) * 1 - (19e-3 * ↑(Fintype.card (Tor m n)) + ∑ j, exc (η j)))
    nlinarith
  have h3 := ((h.field a).gibbs (Tor m n)).mono key
  --> h3 : ((Weight.gibbs (Tor m n) ⋯).E fun ω => ↑(Fintype.card (Tor m n))) ≤ (Weight.gibbs (Tor m n) ⋯).E fun ω => ↑(Fintype.card (Tor m n)) * (ind (Calm ω) + Real.exp (-600000) * ∏ v, Real.exp (a * ↑(#(ones (col ω v))))) + 3 * ∑ z, exc (ω z)
  simp only [Pr.const, Pr.add, Pr.mul] at h3
  --> h3 : ↑(Fintype.card (Tor m n)) ≤ ↑(Fintype.card (Tor m n)) * (((Weight.gibbs (Tor m n) ⋯).E fun ω => ind (Calm ω)) + Real.exp (-600000) * (Weight.gibbs (Tor m n) ⋯).E fun ω => …) + 3 * (Weight.gibbs (Tor m n) ⋯).E fun ω => ∑ z, exc (ω z)
  grw [T.E_exc, h2] at h3
  --> h3 : ↑(Fintype.card (Tor m n)) ≤ ↑(Fintype.card (Tor m n)) * (… + 1e-3) + 3 * (↑(Fintype.card ι) * (25e-5 * ↑(Fintype.card (Tor m n))))
  exact le_of_mul_le_mul_left (by linarith) hA

end
end Ising

end

section -- T.Chain



/-! A thick periodic ring is almost as light as the bulk. -/
namespace Ising
open Finset
noncomputable section
set_option maxHeartbeats 200000
set_option autoImplicit false

section
variable {V : Type} [Fintype V] [DecidableEq V] {N : ℕ}

/-- A chain of distinct contours from a site down to layer zero. -/
def Ch : ℕ → Finset (Fin N × (V → Sp)) → V → ℕ → Prop
  | _, _, _, 0 => True
  | 0, _, _, _ + 1 => False
  | n + 1, D, v, z + 1 => ∃ hz γ, (⟨z, hz⟩, γ) ∈ D ∧ γ v = 1 ∧ ∃ u, γ u = 1 ∧ ∃ i : Fin 2, Ch n (D.erase (⟨z, hz⟩, γ)) u (z + 2 * i)

lemma Ch.mono {n n' z} {D D' : Finset (Fin N × (V → Sp))} {v} (h : Ch n D v z) (hn : n ≤ n') (hD : D ⊆ D') : Ch n' D' v z := by
  induction n generalizing n' z D D' v with
  --> h : Ch 0 D v z;  hn : 0 ≤ n'
  | zero => cases z <;> simp_all [Ch]
  | succ n ih =>
    --> ih : ∀ {n' z : ℕ} {D D' : Finset (Fin N × (V → Sp))} {v : V}, Ch n D v z → n ≤ n' → D ⊆ D' → Ch n' D' v z
    --> h : Ch (n + 1) D v z;  hn : n + 1 ≤ n'
    obtain _ | n' := n'; /-> hn : n + 1 ≤ 0  ⊢ Ch 0 D' v z -/ · omega
    --> hn : n + 1 ≤ n' + 1  ⊢ Ch (n' + 1) D' v z
    obtain _ | z := z; /-> h : Ch (n + 1) D v 0  ⊢ Ch (n' + 1) D' v 0 -/ · simp [Ch]
    --> h : Ch (n + 1) D v (z + 1)  ⊢ Ch (n' + 1) D' v (z + 1)
    obtain ⟨hz, γ, h1, h2, u, h3, i, h4⟩ := h
    --> hz : z < N;  γ : V → Sp;  h1 : (⟨z, hz⟩, γ) ∈ D;  h2 : γ v = 1;  u : V;  h3 : γ u = 1;  i : Fin 2
    --> h4 : Ch n (D.erase (⟨z, hz⟩, γ)) u (z + 2 * ↑i)
    exact ⟨hz, γ, hD h1, h2, u, h3, i, ih h4 (by omega) (erase_subset_erase _ hD)⟩

variable [AddCommGroup V] [HasE V]

def atoms (η : Fin N → V → Sp) : Finset (Fin N × (V → Sp)) := {x | x.2 ∈ dec (η x.1)}

lemma Peierls.chain {Ω : Type} [Fintype Ω] {μ : Pr Ω} {η : Ω → Fin N → V → Sp} (h : Peierls μ η) (F : PolyFacts) (n D v z) :
    μ.P (fun ω => D ⊆ atoms (η ω) ∧ Ch n (atoms (η ω) \ D) v z) ≤ (∏ x ∈ D, kk (grad x.2)) * 0.081 ^ z := by
  have base (D) : μ.P (fun ω => D ⊆ atoms (η ω)) ≤ ∏ x ∈ D, kk (grad x.2) := by
    rw [prod_finset_product D univ (fun z => {γ | (z, γ) ∈ D}) (by simp)]
    --> ⊢ (μ.P fun ω => D ⊆ atoms (η ω)) ≤ ∏ c, ∏ a with (c, a) ∈ D, kk (grad (c, a).2)
    simpa [subset_iff, atoms] using h.decs fun z => {γ | (z, γ) ∈ D}
  have nn (D : Finset (Fin N × (V → Sp))) : 0 ≤ ∏ x ∈ D, kk (grad x.2) := prod_nonneg fun _ _ => kk_nn _
  induction n generalizing D v z with
  --> ⊢ (μ.P fun ω => D ⊆ atoms (η ω) ∧ Ch 0 (atoms (η ω) \ D) v z) ≤ (∏ x ∈ D, kk (grad x.2)) * 81e-3 ^ z
  | zero => have := nn D; cases z <;> simp [Ch, base]; /-> this : 0 ≤ ∏ x ∈ D, kk (grad x.2)  ⊢ 0 ≤ (∏ x ∈ D, kk (grad x.2)) * 81e-3 ^ (n✝ + 1) -/ positivity
  | succ n ih =>
    --> ih : ∀ (D : Finset (Fin N × (V → Sp))) (v : V) (z : ℕ), (μ.P fun ω => D ⊆ atoms (η ω) ∧ Ch n (atoms (η ω) \ D) v z) ≤ (∏ x ∈ D, kk (grad x.2)) * 81e-3 ^ z
    --> ⊢ (μ.P fun ω => D ⊆ atoms (η ω) ∧ Ch (n + 1) (atoms (η ω) \ D) v z) ≤ (∏ x ∈ D, kk (grad x.2)) * 81e-3 ^ z
    have := nn D
    --> this : 0 ≤ ∏ x ∈ D, kk (grad x.2)
    obtain _ | z := z; /-> ⊢ (μ.P fun ω => D ⊆ atoms (η ω) ∧ Ch (n + 1) (atoms (η ω) \ D) v 0) ≤ (∏ x ∈ D, kk (grad x.2)) * 81e-3 ^ 0 -/ · simp [Ch, base]
    --> ⊢ (μ.P fun ω => D ⊆ atoms (η ω) ∧ Ch (n + 1) (atoms (η ω) \ D) v (z + 1)) ≤ (∏ x ∈ D, kk (grad x.2)) * 81e-3 ^ (z + 1)
    by_cases hz : z < N
    swap; /-> hz : ¬z < N -/ · simp [Ch, hz, Pr.P]; /-> ⊢ 0 ≤ (∏ x ∈ D, kk (grad x.2)) * 81e-3 ^ (z + 1) -/ positivity
    --> hz : z < N
    refine (μ.union ({γ ∈ contours V | γ v = 1 ∧ (⟨z, hz⟩, γ) ∉ D}.sigma fun γ => ones γ ×ˢ (univ : Finset (Fin 2))) _ ?_).trans
      ((sum_le_sum fun x _ => ih (insert (⟨z, hz⟩, x.1) D) x.2.1 (z + 2 * x.2.2)).trans ?_)
    --> ⊢ ∀ (ω : Ω), … → ∃ i ∈ {γ ∈ contours V | γ v = 1 ∧ (⟨z, hz⟩, γ) ∉ D}.sigma fun γ => ones γ ×ˢ univ, insert (⟨z, hz⟩, i.fst) D ⊆ atoms (η ω) ∧ Ch n (atoms (η ω) \ insert (⟨z, hz⟩, i.fst) D) i.snd.1 (z + 2 * ↑i.snd.2)
    · rintro ω ⟨hD, _, γ, h1, h2, u, h3, i, h4⟩
      --> ω : Ω;  hD : D ⊆ atoms (η ω);  γ : V → Sp;  h1 : (⟨z, w✝⟩, γ) ∈ atoms (η ω) \ D;  h2 : γ v = 1;  u : V
      --> h3 : γ u = 1;  i : Fin 2;  h4 : Ch n ((atoms (η ω) \ D).erase (⟨z, w✝⟩, γ)) u (z + 2 * ↑i)
      rw [mem_sdiff] at h1
      --> h1 : (⟨z, w✝⟩, γ) ∈ atoms (η ω) ∧ (⟨z, w✝⟩, γ) ∉ D
      exact ⟨⟨γ, u, i⟩, by simp [dec_sub _ (mem_filter.1 h1.1).2, h1, h2, h3], insert_subset h1.1 hD, by rwa [sdiff_insert]⟩
    --> ⊢ ∑ i ∈ {γ ∈ contours V | γ v = 1 ∧ (⟨z, hz⟩, γ) ∉ D}.sigma fun γ => ones γ ×ˢ univ, (∏ x ∈ insert (⟨z, hz⟩, i.fst) D, kk (grad x.2)) * 81e-3 ^ (z + 2 * ↑i.snd.2) ≤ …
    have h1 := F.g2.apply (fun γ => ind (γ v = 1) * #(ones γ)) (fun _ => mul_nonneg (ind_nn _) (by simp)) fun w => by
      --> w : List (Fin 4)
      --> ⊢ ∑ v_1, ind (push v_1 (3 :: w) v = 1) * ↑(#(ones (push v_1 (3 :: w)))) ≤ maxArea w ^ 2
      have := maxArea_nn w
      --> this : 0 ≤ maxArea w
      grw [sum_le_sum fun u _ => mul_le_mul_of_nonneg_left ((push_card u w).trans (area_le w)) (ind_nn _), ← sum_mul, push_one, area_le, sq]
    --> h1 : ∑ γ ∈ contours V, kk (grad γ) * (ind (γ v = 1) * ↑(#(ones γ))) ≤ 8e-2
    have h2 : 0 ≤ (∏ x ∈ D, kk (grad x.2)) * 0.081 ^ z * (1 + 0.081 ^ 2) := by positivity
    refine le_trans ?_ ((mul_le_mul_of_nonneg_right h1 h2).trans (by rw [pow_succ _ z]; /-> ⊢ 8e-2 * ((∏ x ∈ D, kk (grad x.2)) * 81e-3 ^ z * (1 + 81e-3 ^ 2)) ≤ (∏ x ∈ D, kk (grad x.2)) * (81e-3 ^ z * 81e-3) -/ linarith))
    --> ⊢ … ≤ (∑ γ ∈ contours V, kk (grad γ) * (ind (γ v = 1) * ↑(#(ones γ)))) * ((∏ x ∈ D, kk (grad x.2)) * 81e-3 ^ z * (1 + 81e-3 ^ 2))
    rw [sum_sigma, sum_filter, sum_mul]
    --> ⊢ (∑ a ∈ contours V, if a v = 1 ∧ (⟨z, hz⟩, a) ∉ D then ∑ s ∈ ones a ×ˢ univ, (∏ x ∈ insert (⟨z, hz⟩, ⟨a, s⟩.fst) D, kk (grad x.2)) * 81e-3 ^ (z + 2 * ↑⟨a, s⟩.snd.2) else 0) ≤ ∑ i ∈ contours V, kk (grad i) * (ind (i v = 1) * ↑(#(ones i))) * …
    refine sum_le_sum fun γ _ => ?_
    --> γ : V → Sp;  x✝ : γ ∈ contours V
    --> ⊢ (if γ v = 1 ∧ (⟨z, hz⟩, γ) ∉ D then ∑ s ∈ ones γ ×ˢ univ, (∏ x ∈ insert (⟨z, hz⟩, ⟨γ, s⟩.fst) D, kk (grad x.2)) * 81e-3 ^ (z + 2 * ↑⟨γ, s⟩.snd.2) else 0) ≤ kk (grad γ) * (ind (γ v = 1) * ↑(#(ones γ))) * …
    split_ifs with e
    --> e : γ v = 1 ∧ (⟨z, hz⟩, γ) ∉ D
    --> ⊢ ∑ s ∈ ones γ ×ˢ univ, (∏ x ∈ insert (⟨z, hz⟩, ⟨γ, s⟩.fst) D, kk (grad x.2)) * 81e-3 ^ (z + 2 * ↑⟨γ, s⟩.snd.2) ≤ kk (grad γ) * (ind (γ v = 1) * ↑(#(ones γ))) * ((∏ x ∈ D, kk (grad x.2)) * 81e-3 ^ z * (1 + 81e-3 ^ 2))
    · simp [sum_product, e, pow_add]; /-> ⊢ ↑(#(ones γ)) * ((kk (grad γ) * ∏ x ∈ D, kk (grad x.2)) * 81e-3 ^ z) + ↑(#(ones γ)) * ((kk (grad γ) * ∏ x ∈ D, kk (grad x.2)) * (81e-3 ^ z * 81e-3 ^ 2)) ≤ kk (grad γ) * ↑(#(ones γ)) * … -/ linarith
    --> e : ¬(γ v = 1 ∧ (⟨z, hz⟩, γ) ∉ D)
    --> ⊢ 0 ≤ kk (grad γ) * (ind (γ v = 1) * ↑(#(ones γ))) * ((∏ x ∈ D, kk (grad x.2)) * 81e-3 ^ z * (1 + 81e-3 ^ 2))
    · have := kk_nn (grad γ); have := ind_nn (γ v = 1); /-> this✝ : 0 ≤ kk (grad γ);  this : 0 ≤ ind (γ v = 1) -/ positivity

lemma exists_cut_chain (σ : Slab (N + 1) V) : ∃ A : Slab (N + 1) V, (A 0 * σ 0 = σ 0 ∧ A (Fin.last _) = 0) ∧
    ind (Calm (Fin.tail σ)) * #(cut σ A) ≤ ∑ v, ind (Ch (Fintype.card (Fin (N + 1) × (V → Sp))) (atoms (Fin.tail σ)) v (N + 1)) := by
  classical
  by_cases c : Calm (Fin.tail σ)
  swap; /-> c : ¬Calm (Fin.tail σ) -/ · exact ⟨Fin.cons 1 0, by simp, by simp [c, sum_ind_nn]⟩
  --> c : Calm (Fin.tail σ)
  obtain ⟨R, hR, mx⟩ := exists_max_image {R ∈ (atoms (Fin.tail σ)).powerset | ∀ x ∈ R, ∀ v, x.2 v = 1 → Ch #R R v (x.1 + 1)} card ⟨∅, by simp⟩
  --> R : Finset (Fin (N + 1) × (V → Sp))
  --> hR : R ∈ {R ∈ (atoms (Fin.tail σ)).powerset | ∀ x ∈ R, ∀ (v : V), x.2 v = 1 → Ch (#R) R v (↑x.1 + 1)}
  --> mx : ∀ x' ∈ {R ∈ (atoms (Fin.tail σ)).powerset | ∀ x ∈ R, ∀ (v : V), x.2 v = 1 → Ch (#R) R v (↑x.1 + 1)}, #x' ≤ #R
  simp only [mem_filter, mem_powerset] at hR mx
  --> hR : R ⊆ atoms (Fin.tail σ) ∧ ∀ x ∈ R, ∀ (v : V), x.2 v = 1 → Ch (#R) R v (↑x.1 + 1)
  --> mx : ∀ (x' : Finset (Fin (N + 1) × (V → Sp))), (x' ⊆ atoms (Fin.tail σ) ∧ ∀ x ∈ x', ∀ (v : V), x.2 v = 1 → Ch (#x') x' v (↑x.1 + 1)) → #x' ≤ #R
  let A : Fin (N + 2) → V → Prop := Fin.cons (fun _ => True) fun y v => ∃ γ, (y, γ) ∈ R ∧ γ v = 1
  have a1 (z v) (a : A z v) : Ch #R R v z := by
    cases z using Fin.cases
    --> a : A 0 v  ⊢ Ch (#R) R v ↑0
    · simp [Ch]
    --> i✝ : Fin (N + 1);  a : A i✝.succ v  ⊢ Ch (#R) R v ↑i✝.succ
    · obtain ⟨γ, h1, h2⟩ := a; /-> γ : V → Sp;  h1 : (⟨↑i✝, ⋯⟩, γ) ∈ R;  h2 : γ v = 1 -/ exact hR.2 _ h1 v h2
  have a2 (y : Fin (N + 1)) (v) (e : σ y.succ v = 1) (i : Fin 2) (w : Ch #R R v (y + 2 * i)) : A y.succ v := by
    obtain ⟨γ, h1, h2⟩ := (c y).1.cover (v := v) (by rwa [(c y).2, add_zero])
    --> γ : V → Sp;  h1 : γ ∈ dec (Fin.tail σ y);  h2 : γ v = 1
    refine ⟨γ, by_contra fun e => ?_, h2⟩
    --> e : (⟨↑y, ⋯⟩, γ) ∉ R  ⊢ False
    refine (mx _ ⟨insert_subset (by simpa [atoms]) hR.1, ?_⟩).not_gt (card_lt_card (ssubset_insert e))
    --> ⊢ ∀ x ∈ insert (⟨↑y, ⋯⟩, γ) R, ∀ (v : V), x.2 v = 1 → Ch (#(insert (⟨↑y, ⋯⟩, γ) R)) (insert (⟨↑y, ⋯⟩, γ) R) v (↑x.1 + 1)
    rw [card_insert_of_notMem e, forall_mem_insert]
    --> ⊢ (∀ (v : V), (⟨↑y, ⋯⟩, γ).2 v = 1 → Ch (#R + 1) (insert (⟨↑y, ⋯⟩, γ) R) v (↑(⟨↑y, ⋯⟩, γ).1 + 1)) ∧ ∀ x ∈ R, ∀ (v : V), x.2 v = 1 → Ch (#R + 1) (insert (⟨↑y, ⋯⟩, γ) R) v (↑x.1 + 1)
    exact ⟨fun u hu => ⟨y.2, γ, by simp, hu, v, h2, i, by rwa [erase_insert e]⟩, fun x hx v hv => (hR.2 x hx v hv).mono (by simp) (by simp)⟩
  refine ⟨fun z v => σ z v * if z ≠ Fin.last _ ∧ A z v then 1 else 0, by simp [funext_iff, A, (by decide : ∀ a : Sp, a * a = a)], ?_⟩
  --> ⊢ ind (Calm (Fin.tail σ)) * ↑(#(cut σ fun z v => σ z v * if z ≠ Fin.last (N + 1) ∧ A z v then 1 else 0)) ≤ …
  rw [ind_pos c, one_mul, cut, ← sum_ind, Fintype.sum_prod_type_right, Fintype.sum_sum_type, add_comm, sum_eq_zero, zero_add]
  --> ⊢ ∑ a₁, ∑ x, ind (dd σ (x, Sum.inl a₁) = 0 ∧ dd (fun z v => …) (x, Sum.inl a₁) ≠ 0) ≤ …
  · refine sum_le_sum fun v _ => ?_
    --> v : V;  x✝ : v ∈ univ  ⊢ ∑ x, ind (dd σ (x, Sum.inl v) = 0 ∧ dd … (x, Sum.inl v) ≠ 0) ≤ …
    rw [Fin.sum_univ_castSucc, sum_eq_zero fun z _ => ind_neg ?_, zero_add]
    --> ⊢ ind (dd σ (Fin.last N, Sum.inl v) = 0 ∧ dd … (Fin.last N, Sum.inl v) ≠ 0) ≤ …
    · refine ind_mono fun h => ?_
      --> h : dd σ (Fin.last N, Sum.inl v) = 0 ∧ dd (fun z v => σ z v * if z ≠ Fin.last (N + 1) ∧ A z v then 1 else 0) (Fin.last N, Sum.inl v) ≠ 0
      --> ⊢ Ch (Fintype.card (Fin (N + 1) × (V → Sp))) (atoms (Fin.tail σ)) v (N + 1)
      have : σ (Fin.last N).succ v = 1 ∧ A (Fin.last N).castSucc v := by simp [sp_eq_zero, Sp.ne_zero] at h; /-> h : σ (Fin.last N).castSucc v = σ (Fin.last (N + 1)) v ∧ A (Fin.last N).castSucc v ∧ σ (Fin.last N).castSucc v = 1 -/ exact ⟨h.1 ▸ h.2.2, h.2.1⟩
      exact (a1 _ _ (a2 _ _ this.1 0 (a1 _ _ this.2))).mono (card_le_univ _) hR.1
    --> z : Fin N;  x✝ : z ∈ univ  ⊢ ¬(dd σ (z.castSucc, Sum.inl v) = 0 ∧ dd … (z.castSucc, Sum.inl v) ≠ 0)
    simp only [dd_inl, Ne, sp_eq_zero, not_and, not_not]
    --> ⊢ σ z.castSucc.castSucc v = σ z.castSucc.succ v → (σ z.castSucc.castSucc v * if ¬z.castSucc.castSucc = Fin.last (N + 1) ∧ A z.castSucc.castSucc v then 1 else 0) = σ z.castSucc.succ v * if ¬z.castSucc.succ = Fin.last (N + 1) ∧ A z.castSucc.succ v then 1 else 0
    intro e
    --> e : σ z.castSucc.castSucc v = σ z.castSucc.succ v
    rcases (σ z.castSucc.succ v).cases with h | h
    --> h : σ z.castSucc.succ v = 0
    · simp only [e, h, zero_mul]
    --> h : σ z.castSucc.succ v = 1
    · have : A z.castSucc.castSucc v ↔ A z.castSucc.succ v := ⟨fun a => a2 _ _ h 0 (a1 _ _ a), fun a => by
        --> a : A z.castSucc.succ v  ⊢ A z.castSucc.castSucc v
        obtain ⟨_ | z, hz⟩ := z
        --> hz : 0 < N;  x✝ : ⟨0, hz⟩ ∈ univ;  e : σ ⟨0, hz⟩.castSucc.castSucc v = σ ⟨0, hz⟩.castSucc.succ v
        --> h : σ ⟨0, hz⟩.castSucc.succ v = 1;  a : A ⟨0, hz⟩.castSucc.succ v  ⊢ A ⟨0, hz⟩.castSucc.castSucc v
        exacts [trivial, a2 ⟨z, by omega⟩ _ (e.trans h) 1 (a1 _ _ a)]⟩
      simp [e, this]
  --> ⊢ ∀ x ∈ univ, ∑ x_1, ind (dd σ (x_1, Sum.inr x) = 0 ∧ dd (fun z v => …) (x_1, Sum.inr x) ≠ 0) = 0
  refine fun b _ => sum_eq_zero fun z _ => ind_neg fun h => h.2 ?_
  --> b : V × Fin 2;  x✝¹ : b ∈ univ;  z : Fin (N + 1);  x✝ : z ∈ univ
  --> h : dd σ (z, Sum.inr b) = 0 ∧ dd (fun z v => σ z v * if z ≠ Fin.last (N + 1) ∧ A z v then 1 else 0) (z, Sum.inr b) ≠ 0
  --> ⊢ dd (fun z v => σ z v * if z ≠ Fin.last (N + 1) ∧ A z v then 1 else 0) (z, Sum.inr b) = 0
  have : A z.succ b.1 ↔ A z.succ (b.1 + HasE.e b.2) := exists_congr fun γ => and_congr_right fun hγ => by
    --> γ : V → Sp;  hγ : (⟨↑z, ⋯⟩, γ) ∈ R  ⊢ γ b.1 = 1 ↔ γ (b.1 + HasE.e b.2) = 1
    have := @(c z).1.isDec.uns γ (mem_filter.1 (hR.1 hγ)).2 b
    --> this : b ∈ ones (grad γ) → b ∈ ones (grad (Fin.tail σ z))
    rw [mem_ones, mem_ones] at this
    --> this : grad γ b = 1 → grad (Fin.tail σ z) b = 1
    rw [(sp_eq_zero _ _).1 (Sp.ne_one.1 (mt this (Sp.ne_one.2 h.1)))]
  simp only [dd_inr, grad, this, (sp_eq_zero _ _).1 h.1, sp_self]

def ferro (S : Finset (Slab N V)) (h : 0 ∈ S) : Pr (Slab N V) :=
  .of (fun σ => ind (σ ∈ S) * kk (dd σ)) (fun _ => mul_nonneg (ind_nn _) (kk_nn _)) (by simpa [ind_mul, ZZ] using ZZ_pos dd h 0)

lemma E_ferro (S : Finset (Slab N V)) (h f) : (ferro S h).E f = (∑ σ ∈ S, kk (dd σ) * f σ) / ZZ dd S 0 := by
  rw [ferro, Pr.E_of]; /-> ⊢ (∑ ω, ind (ω ∈ S) * kk (dd ω) * f ω) / ∑ ω, ind (ω ∈ S) * kk (dd ω) = (∑ σ ∈ S, kk (dd σ) * f σ) / ZZ dd S 0 -/ simp [ind_mul, ZZ]

lemma ferro_peierls {S : Finset (Slab N V)} (h) (hS : Closed S) : Peierls (ferro S h) fun σ => Fin.tail σ := fun Γ => by
  --> ⊢ ((ferro S h).P fun ω => ∀ (z : Fin N), Γ z ⊆ ones (grad ((fun σ => Fin.tail σ) ω z))) ≤ ∏ z, X ^ #(Γ z)
  let B : Finset (Fin N × (V ⊕ V × Fin 2)) := {b | b.2 ∈ (Γ b.1).map .inr}
  have : X ^ #B = ∏ z, X ^ #(Γ z) := by
    rw [← prod_const, prod_finset_product B univ (fun z => (Γ z).map .inr) (by simp [B])]; /-> ⊢ ∏ c, ∏ a ∈ map Function.Embedding.inr (Γ c), X = ∏ z, X ^ #(Γ z) -/ simp
  have x0 := X_nn
  --> x0 : 0 ≤ X
  grw [Pr.P, E_ferro, div_le_iff₀ (ZZ_pos _ h _), ← this, ← gks1 dd hS (chi B), ZZ, mul_sum]
  --> ⊢ ∑ σ ∈ S, kk (dd σ) * ind (∀ (z : Fin N), Γ z ⊆ ones (grad ((fun σ => Fin.tail σ) σ z))) ≤ ∑ i ∈ S, X ^ #B * kk (dd i + chi B)
  refine sum_le_sum fun σ _ => le_trans ?_ (kk_twist _ _)
  --> σ : Slab N V;  x✝ : σ ∈ S  ⊢ … ≤ kk (dd σ) * ind (B ⊆ ones (dd σ))
  refine mul_le_mul_of_nonneg_left (ind_mono fun h ⟨z, b⟩ hb => ?_) (kk_nn _)
  --> h : ∀ (z : Fin N), Γ z ⊆ ones (grad ((fun σ => Fin.tail σ) σ z));  x✝ : Fin N × (V ⊕ V × Fin 2)
  --> z : Fin N;  b : V ⊕ V × Fin 2;  hb : (z, b) ∈ B  ⊢ (z, b) ∈ ones (dd σ)
  obtain ⟨c, hc, rfl⟩ := mem_map.1 (mem_filter.1 hb).2
  --> c : V × Fin 2;  hb : (z, Function.Embedding.inr c) ∈ B;  hc : c ∈ Γ (z, Function.Embedding.inr c).1
  --> ⊢ (z, Function.Embedding.inr c) ∈ ones (dd σ)
  simpa [Fin.tail] using h z hc
end

variable {m n N l : ℕ} [NeZero m] [NeZero n] {ε : ℝ}

def segment (m n l : ℕ) [NeZero n] : Finset (Tor m n) := ({i : Fin m | i < l} : Finset _) ×ˢ {0}

lemma segment_covered {η : Tor m n → Sp} (g : Good η) (hs : sea η = 1) (h : ∀ v ∈ segment m n l, η v = 0) (hl : 0 < l) :
    ∃ γ ∈ dec η, ∀ i : Fin m, i < l → γ (i, 0) = 1 := by
  have e (i : Fin m) (hi : i < l) := h (i, 0) (by simpa [segment])
  --> e : ∀ (i : Fin m), ↑i < l → η (i, 0) = 0
  obtain ⟨γ, h1, h2⟩ := g.cover (v := (0, 0)) (by rw [e 0 hl, hs, zero_add])
  --> γ : Tor m n → Sp;  h1 : γ ∈ dec η;  h2 : γ (0, 0) = 1
  refine ⟨γ, h1, fun i hi => ?_⟩
  --> i : Fin m;  hi : ↑i < l
  obtain ⟨m, rfl⟩ := Nat.exists_eq_add_one_of_ne_zero (NeZero.ne m)
  --> η : Tor (m + 1) n → Sp;  h : ∀ v ∈ segment (m + 1) n l, η v = 0
  --> e : ∀ (i : Fin (m + 1)), ↑i < l → η (i, 0) = 0;  γ : Tor (m + 1) n → Sp;  i : Fin (m + 1)
  induction i using Fin.induction with
  --> hi : ↑0 < l  ⊢ γ (0, 0) = 1
  | zero => exact h2
  | succ i ih =>
    --> i : Fin m;  ih : ↑i.castSucc < l → γ (i.castSucc, 0) = 1;  hi : ↑i.succ < l  ⊢ γ (i.succ, 0) = 1
    have h3 : i.castSucc < l := Nat.lt_of_succ_lt hi
    simpa [grad, e _ hi, e _ h3, ih h3, Sp.ne_zero] using @g.isDec.uns γ h1 ((i.castSucc, 0), 0)

lemma sum_segment (F : PolyFacts) (hl : 0 < l) (hm : l ≤ m) :
    ∑ γ ∈ contours (Tor m n), kk (grad γ) * ind (∀ i : Fin m, i < l → γ (i, 0) = 1) ≤ 0.08 / (l ^ 2 / 144) := by
  rw [le_div_iff₀ (by positivity), sum_mul]
  --> ⊢ ∑ i ∈ contours (Tor m n), kk (grad i) * ind (∀ (i_1 : Fin m), ↑i_1 < l → i (i_1, 0) = 1) * (↑l ^ 2 / 144) ≤ 8e-2
  simp only [mul_assoc]
  --> ⊢ ∑ x ∈ contours (Tor m n), kk (grad x) * (ind (∀ (i : Fin m), ↑i < l → x (i, 0) = 1) * (↑l ^ 2 / 144)) ≤ 8e-2
  refine F.g2.apply _ (fun _ => mul_nonneg (ind_nn _) (by positivity)) fun w => ?_
  --> w : List (Fin 4)
  --> ⊢ ∑ v, ind (∀ (i : Fin m), ↑i < l → push v (3 :: w) (i, 0) = 1) * (↑l ^ 2 / 144) ≤ maxArea w ^ 2
  have := maxArea_nn w
  --> this : 0 ≤ maxArea w
  refine (sum_le_sum (g := fun v => ind (push v (3 :: w) (0, 0) = 1) * maxArea w) fun v _ => ?_).trans (by grw [← sum_mul, push_one, area_le, sq])
  --> v : Fin m × Fin n;  x✝ : v ∈ univ  ⊢ … ≤ ind (push v (3 :: w) (0, 0) = 1) * maxArea w
  rw [ind]; split_ifs with e
  swap; /-> e : ¬∀ (i : Fin m), ↑i < l → push v (3 :: w) (i, 0) = 1  ⊢ 0 * (↑l ^ 2 / 144) ≤ ind (push v (3 :: w) (0, 0) = 1) * maxArea w -/ · simpa using mul_nonneg (ind_nn _) this
  --> e : ∀ (i : Fin m), ↑i < l → push v (3 :: w) (i, 0) = 1
  --> ⊢ 1 * (↑l ^ 2 / 144) ≤ ind (push v (3 :: w) (0, 0) = 1) * maxArea w
  have h1 : ({i : Fin m | i < l} : Finset _) ⊆ (Icc (-(3 :: w).length : ℤ) (3 :: w).length).image fun k => v.1 + k • 1 := fun i hi => by
    --> i : Fin m;  hi : i ∈ {i | ↑i < l}
    --> ⊢ i ∈ image (fun k => v.1 + k • 1) (Icc (-↑(3 :: w).length) ↑(3 :: w).length)
    obtain ⟨c, hc, e⟩ := push_mem (e i (mem_filter.1 hi).2)
    --> c : Pt;  hc : c ∈ inside (3 :: w);  e : v + proj c = (i, 0)
    exact mem_image.2 ⟨c.1, mem_Icc.2 (inside_box hc).1, by simpa [proj_apply] using congrArg Prod.fst e⟩
  --> h1 : {i | ↑i < l} ⊆ image (fun k => v.1 + k • 1) (Icc (-↑(3 :: w).length) ↑(3 :: w).length)
  have h2 := (card_le_card h1).trans card_image_le
  --> h2 : #{i | ↑i < l} ≤ #(Icc (-↑(3 :: w).length) ↑(3 :: w).length)
  rw [Fin.card_filter_val_lt, Int.card_Icc, List.length_cons] at h2
  --> h2 : min m l ≤ (↑(w.length + 1) + 1 - -↑(w.length + 1)).toNat
  grw [ind_pos (e 0 hl), show l ≤ 3 * (w.length + 1) by omega, maxArea]
  --> ⊢ 1 * (↑(3 * (w.length + 1)) ^ 2 / 144) ≤ 1 * ((↑w.length + 1) ^ 2 / 16)
  push_cast; /-> ⊢ 1 * ((3 * (↑w.length + 1)) ^ 2 / 144) ≤ 1 * ((↑w.length + 1) ^ 2 / 16) -/ linarith

theorem ring_le_bulk (F : PolyFacts) (hV : Large (Tor m n) ε) (hl : 0 < l) (hm : l ≤ m) (h : (N + 1) * (ε + 0.08 / (l ^ 2 / 144)) ≤ 0.5) :
    ZR (Tor m n) (N + 1) 0 * (TV (Tor m n) ^ (N + 1)) 0 0 ≤
      Real.exp (19 * (N + 1) * l + 5 * 0.081 ^ (N + 1) * Fintype.card (Tor m n)) * (TV (Tor m n) ^ (N + 1 + (N + 1))) 0 0 := by
  choose A a1 a2 using exists_cut_chain (V := Tor m n) (N := N)
  --> A : Slab (N + 1) (Tor m n) → Slab (N + 1) (Tor m n)
  --> a1 : ∀ (σ : Slab (N + 1) (Tor m n)), A σ 0 * σ 0 = σ 0 ∧ A σ (Fin.last (N + 1)) = 0
  --> a2 : ∀ (σ : Slab (N + 1) (Tor m n)), ind (Calm (Fin.tail σ)) * ↑(#(cut σ (A σ))) ≤ ∑ v, ind (Ch (Fintype.card (Fin (N + 1) × (Tor m n → Sp))) (atoms (Fin.tail σ)) v (N + 1))
  grw [← ring_le_slab (.inl rfl) A fun σ _ => a1 σ, ← mul_assoc]
  --> ⊢ … ≤ (… * ∑ σ ∈ ring (N + 1) 0, kk (dd σ) * (X ^ 2) ^ #(cut σ (A σ))) * (TV (Tor m n) ^ (N + 1)) 0 0
  refine mul_le_mul_of_nonneg_right ?_ zz_pos.le
  --> ⊢ ZR (Tor m n) (N + 1) 0 ≤ … * …
  have h0 : 0 ∈ clear (segment m n l) (ring (N + 1) 0) := by simp [clear, ring]
  have P := ferro_peierls h0 (Closed.clear (by simp +contextual [Closed, ring]) _)
  --> P : Peierls (ferro (clear (segment m n l) (ring (N + 1) 0)) h0) fun σ => Fin.tail σ
  have h1 : (ferro _ h0).E (fun _ => 1) ≤ (ferro _ h0).E fun σ => ind (Calm (Fin.tail σ)) +
      ∑ z, (ind (¬Good (Fin.tail σ z)) + ∑ γ ∈ dec (Fin.tail σ z), ind (∀ i : Fin m, i < l → γ (i, 0) = 1)) := by
    rw [E_ferro, E_ferro]
    --> ⊢ (∑ σ ∈ clear (segment m n l) (ring (N + 1) 0), kk (dd σ) * 1) / ZZ dd … 0 ≤ (∑ σ ∈ clear (segment m n l) (ring (N + 1) 0), kk (dd σ) * (ind (Calm (Fin.tail σ)) + …)) / ZZ dd (clear (segment m n l) (ring (N + 1) 0)) 0
    refine div_le_div_of_nonneg_right (sum_le_sum fun σ hσ => mul_le_mul_of_nonneg_left ?_ (kk_nn _)) (ZZ_pos _ h0 _).le
    --> σ : Slab (N + 1) (Tor m n);  hσ : σ ∈ clear (segment m n l) (ring (N + 1) 0)
    --> ⊢ 1 ≤ ind (Calm (Fin.tail σ)) + …
    grw [← sum_le_sum (f := fun z => ind (¬(Good (Fin.tail σ z) ∧ sea (Fin.tail σ z) = 0))),
      ← ind_le_sum (p := ¬Calm (Fin.tail σ)) _ _ (by simp [Calm])]
    --> ⊢ 1 ≤ ind (Calm (Fin.tail σ)) + ind ¬Calm (Fin.tail σ)
    · by_cases c : Calm (Fin.tail σ) <;> simp [c]
    --> ⊢ ∀ i ∈ univ, (ind ¬(Good (Fin.tail σ i) ∧ sea (Fin.tail σ i) = 0)) ≤ (ind ¬Good (Fin.tail σ i)) + ∑ γ ∈ dec (Fin.tail σ i), …
    intro z _
    --> z : Fin (N + 1);  a✝ : z ∈ univ
    --> ⊢ (ind ¬(Good (Fin.tail σ z) ∧ sea (Fin.tail σ z) = 0)) ≤ (ind ¬Good (Fin.tail σ z)) + ∑ γ ∈ dec (Fin.tail σ z), …
    by_cases g : Good (Fin.tail σ z)
    --> g : Good (Fin.tail σ z)
    · exact le_add_of_nonneg_of_le (ind_nn _) (ind_le_sum _ _ fun e => segment_covered g (Sp.ne_zero.1 (not_and.1 e g)) ((mem_filter.1 hσ).2 _) hl)
    --> g : ¬Good (Fin.tail σ z)
    · simp [g, sum_ind_nn]
  --> h1 : ((ferro (clear (segment m n l) (ring (N + 1) 0)) h0).E fun x => 1) ≤ (ferro (clear (segment m n l) (ring (N + 1) 0)) h0).E fun σ => ind (Calm (Fin.tail σ)) + ∑ z, ((ind ¬Good (Fin.tail σ z)) + ∑ γ ∈ dec (Fin.tail σ z), ind (∀ (i : Fin m), ↑i < l → γ (i, 0) = 1))
  simp only [Pr.const, Pr.add, Pr.sum] at h1
  --> h1 : 1 ≤ (… fun ω => ind (Calm (Fin.tail ω))) + ∑ x, ((… fun ω => ind ¬Good (Fin.tail ω x)) + (ferro (clear (segment m n l) (ring (N + 1) 0)) h0).E fun ω => ∑ γ ∈ dec (Fin.tail ω x), …)
  grw [sum_le_card_nsmul _ _ _ fun z _ => add_le_add (P.bad hV z) ((P.E_sum z _ fun _ => ind_nn _).trans (sum_segment F hl hm)),
    nsmul_eq_mul, card_fin, Nat.cast_succ, h] at h1
  --> h1 : 1 ≤ ((ferro (clear (segment m n l) (ring (N + 1) 0)) h0).E fun ω => ind (Calm (Fin.tail ω))) + 0.5
  have h2 := (ferro _ h0).mono a2
  --> h2 : ((ferro (clear (segment m n l) (ring (N + 1) 0)) h0).E fun ω => ind (Calm (Fin.tail ω)) * ↑(#(cut ω (A ω)))) ≤ (ferro (clear (segment m n l) (ring (N + 1) 0)) h0).E fun ω => ∑ v, ind (Ch (Fintype.card (Fin (N + 1) × (Tor m n → Sp))) (atoms (Fin.tail ω)) v (N + 1))
  grw [Pr.sum, sum_le_card_nsmul _ _ (0.081 ^ (N + 1)) fun v _ => by simpa using P.chain F _ ∅ v _, nsmul_eq_mul', card_univ] at h2
  --> h2 : … ≤ 81e-3 ^ (N + 1) * ↑(Fintype.card (Tor m n))
  have y0 : (0 : ℝ) ≤ 0.081 ^ (N + 1) * Fintype.card (Tor m n) := by positivity
  rw [mul_assoc 5]
  --> ⊢ ZR (Tor m n) (N + 1) 0 ≤ Real.exp (19 * (↑N + 1) * ↑l + 5 * (81e-3 ^ (N + 1) * ↑(Fintype.card (Tor m n)))) * …
  generalize (0.081 : ℝ) ^ (N + 1) * Fintype.card (Tor m n) = y at *
  --> y : ℝ
  --> h2 : ((ferro (clear (segment m n l) (ring (N + 1) 0)) h0).E fun ω => ind (Calm (Fin.tail ω)) * ↑(#(cut ω (A ω)))) ≤ y
  --> y0 : 0 ≤ y  ⊢ ZR (Tor m n) (N + 1) 0 ≤ Real.exp (19 * (↑N + 1) * ↑l + 5 * y) * …
  have h3 : Real.exp (-5 * y) * Real.exp (-1) ≤ (ferro _ h0).E fun σ => (X ^ 2) ^ #(cut σ (A σ)) := by
    refine le_trans ?_ (Pr.mono _ (f := fun σ => Real.exp (-5 * y) *
      ((1 + 5 * y) * ind (Calm (Fin.tail σ)) - 2.4 * (ind (Calm (Fin.tail σ)) * #(cut σ (A σ))))) fun σ => ?_)
    --> ⊢ Real.exp (-5 * y) * Real.exp (-1) ≤ … fun σ => Real.exp (-5 * y) * ((1 + 5 * y) * ind (Calm (Fin.tail σ)) - 2.4 * (ind (Calm (Fin.tail σ)) * ↑(#(cut σ (A σ)))))
    · simp only [Pr.mul, Pr.sub]; gcongr
      --> ⊢ Real.exp (-1) ≤ ((1 + 5 * y) * … fun ω => ind (Calm (Fin.tail ω))) - 2.4 * (ferro (clear (segment m n l) (ring (N + 1) 0)) h0).E fun ω => ind (Calm (Fin.tail ω)) * ↑(#(cut ω (A ω)))
      nlinarith [Real.exp_neg_one_lt_d9]
    --> σ : Fin (N + 1 + 1) → Tor m n → Sp
    --> ⊢ Real.exp (-5 * y) * ((1 + 5 * y) * ind (Calm (Fin.tail σ)) - 2.4 * (ind (Calm (Fin.tail σ)) * ↑(#(cut σ (A σ))))) ≤ (X ^ 2) ^ #(cut σ (A σ))
    by_cases c : Calm (Fin.tail σ)
    --> c : Calm (Fin.tail σ)
    · rw [← pow_mul, X_pow, ← le_div_iff₀' (Real.exp_pos _), ← Real.exp_sub]
      --> ⊢ … - … ≤ Real.exp (-(6 / 5 * ↑(2 * #(cut σ (A σ)))) - -5 * y)
      grw [← Real.add_one_le_exp]; simp [c]; /-> ⊢ 1 + 5 * y ≤ -(6 / 5 * (2 * ↑(#(cut σ (A σ))))) + 5 * y + 1 + 2.4 * ↑(#(cut σ (A σ))) -/ linarith
    --> c : ¬Calm (Fin.tail σ)
    · simp [c]; /-> ⊢ 0 ≤ (X ^ 2) ^ #(cut σ (A σ)) -/ positivity
  --> h3 : Real.exp (-5 * y) * Real.exp (-1) ≤ (ferro (clear (segment m n l) (ring (N + 1) 0)) h0).E fun σ => (X ^ 2) ^ #(cut σ (A σ))
  rw [E_ferro, le_div_comm₀ (by positivity) (ZZ_pos _ h0 _)] at h3
  --> h3 : ZZ dd … 0 ≤ (∑ σ ∈ clear (segment m n l) (ring (N + 1) 0), kk (dd σ) * (X ^ 2) ^ #(cut σ (A σ))) / (Real.exp (-5 * y) * Real.exp (-1))
  have h4 := freeze (segment m n l) (ring (N + 1) 0) (by simp +contextual [ring]) 0
  --> h4 : ZZ dd (ring (N + 1) 0) 0 ≤ Real.exp (9 * (↑(N + 1) + 1) * ↑(#(segment m n l))) * ZZ dd (clear (segment m n l) (ring (N + 1) 0)) 0
  grw [h3, clear, sum_le_sum_of_subset_of_nonneg (filter_subset _ _) fun _ _ _ => mul_nonneg (kk_nn _) (by positivity),
    mul_div_assoc', mul_div_right_comm, ← Real.exp_add, ← Real.exp_sub] at h4
  --> h4 : ZZ dd (ring (N + 1) 0) 0 ≤ Real.exp (9 * (↑(N + 1) + 1) * ↑(#(segment m n l)) - (-5 * y + -1)) * ∑ i ∈ ring (N + 1) 0, kk (dd i) * (X ^ 2) ^ #(cut i (A i))
  refine le_trans (by simp [ZZ, sum_ring]) (h4.trans (mul_le_mul_of_nonneg_right (Real.exp_le_exp.2 ?_)
    (sum_nonneg fun _ _ => mul_nonneg (kk_nn _) (by positivity))))
  --> ⊢ 9 * (↑(N + 1) + 1) * ↑(#(segment m n l)) - (-5 * y + -1) ≤ 19 * (↑N + 1) * ↑l + 5 * y
  rw [show #(segment m n l) = l by simp [segment, Fin.card_filter_val_lt, hm]]
  --> ⊢ 9 * (↑(N + 1) + 1) * ↑l - (-5 * y + -1) ≤ 19 * (↑N + 1) * ↑l + 5 * y
  push_cast
  --> ⊢ 9 * (↑N + 1 + 1) * ↑l - (-5 * y + -1) ≤ 19 * (↑N + 1) * ↑l + 5 * y
  linarith [show (1 : ℝ) ≤ l by exact_mod_cast hl, show (0 : ℝ) ≤ N * l by positivity]

end
end Ising

end

section -- T.Lower



/-! The lower bound from the free energies of two rings. -/
namespace Ising
open Finset Filter
noncomputable section
set_option maxHeartbeats 200000
set_option autoImplicit false

lemma ev_bulk (F : PolyFacts) {ε : ℝ} (hε : 0 < ε) : ∀ᶠ n : ℕ in atTop, ∀ N, 0 < N → N ≤ n + 1 →
    ZR (Sq n) N 0 * (TV (Sq n) ^ N) 0 0 ≤ Real.exp (N * (ε * (n + 1)) + 5 * 0.081 ^ N * ar n) * (TV (Sq n) ^ (N + N)) 0 0 := by
  filter_upwards [ev_large, ev_le (114 ^ 2) (pow_pos hε 2), ev_le 9 one_pos] with n hV h1 h2 N h0 hN
  --> n : ℕ;  hV : Large (Sq n) (1e-4 / (↑n + 1));  h1 : 114 ^ 2 ≤ ε ^ 2 * (↑n + 1);  h2 : 9 ≤ 1 * (↑n + 1)
  --> N : ℕ;  h0 : 0 < N;  hN : N ≤ n + 1
  obtain ⟨N, rfl⟩ := Nat.exists_eq_add_one_of_ne_zero h0.ne'
  --> h0 : 0 < N + 1;  hN : N + 1 ≤ n + 1
  --> ⊢ ZR (Sq n) (N + 1) 0 * (TV (Sq n) ^ (N + 1)) 0 0 ≤ Real.exp (↑(N + 1) * (ε * (↑n + 1)) + 5 * 81e-3 ^ (N + 1) * ar n) * (TV (Sq n) ^ (N + 1 + (N + 1))) 0 0
  obtain ⟨r, r0, e⟩ : ∃ r : ℝ, 0 < r ∧ r ^ 2 = n + 1 := ⟨√(n + 1), by positivity, Real.sq_sqrt (by positivity)⟩
  have r3 : 3 ≤ r := by nlinarith
  have l1 := Nat.le_ceil (5 * r)
  --> l1 : 5 * r ≤ ↑⌈5 * r⌉₊
  have l2 : ⌈5 * r⌉₊ ≤ 6 * r := by linarith [Nat.ceil_lt_add_one (a := 5 * r) (by positivity)]
  refine (ring_le_bulk (l := ⌈5 * r⌉₊) F hV (by positivity) (by rify; nlinarith) ?_).trans (mul_le_mul_of_nonneg_right ?_ zz_pos.le)
  --> ⊢ (↑N + 1) * (1e-4 / (↑n + 1) + 8e-2 / (↑⌈5 * r⌉₊ ^ 2 / 144)) ≤ 0.5
  · grw [← l1, show N ≤ n by omega, ← e]; field_simp; /-> ⊢ 1e-4 * 5 ^ 2 + 8e-2 * 144 ≤ 5 ^ 2 * 0.5 -/ norm_num
  --> ⊢ Real.exp (19 * (↑N + 1) * ↑⌈5 * r⌉₊ + 5 * 81e-3 ^ (N + 1) * ↑(Fintype.card (Tor (2 * n + 2) (2 * n + 2)))) ≤ …
  · have : 114 ≤ ε * r := le_of_sq_le_sq (by rwa [mul_pow, e]) (by positivity)
    grw [l2, ← e, sq, ← mul_assoc ε, ← this, Real.exp_le_exp, card_Sq]; push_cast; /-> ⊢ 19 * (↑N + 1) * (6 * r) + 5 * 81e-3 ^ (N + 1) * ar n ≤ (↑N + 1) * (114 * r) + 5 * 81e-3 ^ (N + 1) * ar n -/ linarith

lemma ring_doubling {n H : ℕ} {l c A b : ℝ} (hH : 0 < H) (hA : 0 ≤ A)
    (h1 : ∀ N, 0 < N → N ≤ n + 1 → ZR (Sq n) N 0 ≤ Real.exp (N * c + 5 * 0.081 ^ N * A + N * l))
    (h2 : ZR (Sq n) H 1 ≤ Real.exp (b + H * (c + l) - 6 * 0.081 ^ H * A)) (j N : ℕ) (e : N = 2 ^ j * H) (hN : N ≤ n + 1) :
    ZR (Sq n) N 1 ≤ Real.exp (b + N * (c + l) - 6 * 0.081 ^ N * A) := by
  induction j generalizing N with
  --> e : N = 2 ^ 0 * H
  | zero => simpa [e] using h2
  | succ j ih =>
    --> ih : ∀ (N : ℕ), N = 2 ^ j * H → N ≤ n + 1 → ZR (Sq n) N 1 ≤ Real.exp (b + ↑N * (c + l) - 6 * 81e-3 ^ N * A)
    --> e : N = 2 ^ (j + 1) * H
    obtain ⟨M, m0, hM, rfl⟩ : ∃ M, 0 < M ∧ M = 2 ^ j * H ∧ M + M = N := ⟨_, by positivity, rfl, by rw [e]; /-> ⊢ 2 ^ j * H + 2 ^ j * H = 2 ^ (j + 1) * H -/ ring⟩
    --> ⊢ ZR (Sq n) (M + M) 1 ≤ Real.exp (b + ↑(M + M) * (c + l) - 6 * 81e-3 ^ (M + M) * A)
    have := ZR_nn (N := M) (1 : Sq n → Sp)
    --> this : 0 ≤ ZR (Sq n) M 1
    have h3 : (0.081 : ℝ) ^ (M + M) ≤ 0.081 ^ (M + 1) := pow_le_pow_of_le_one (by norm_num) (by norm_num) (by omega)
    grw [ring_double, h1 M m0 (by omega), ih M hM (by omega), ← Real.exp_add, h3, Real.exp_le_exp, pow_succ]
    --> ⊢ ↑M * c + 5 * 81e-3 ^ M * A + ↑M * l + (b + ↑M * (c + l) - 6 * 81e-3 ^ M * A) ≤ b + ↑(M + M) * (c + l) - 6 * (81e-3 ^ M * 81e-3) * A
    push_cast; /-> ⊢ … ≤ b + (↑M + ↑M) * (c + l) - 6 * (81e-3 ^ M * 81e-3) * A -/ linarith [show 0 ≤ 0.081 ^ M * A by positivity]

theorem lower_rings {h : ℕ} {fa fp error : ℝ} (F : PolyFacts) (T : Unrolls h 0 error) (ha : FreeUB (wN h 1) fa) (hp : FreeLB (wN h 0) fp) :
    Lower (6 / 5 + fp - fa - 2 * error - 6 * 0.081 ^ (h + 1 + (h + 1))) := by
  refine lower_of fun ε hε => ?_
  --> ε : ℝ;  hε : ε > 0
  --> ⊢ ∃ᶠ (n : ℕ) in atTop, (6 / 5 + fp - fa - 2 * error - 6 * 81e-3 ^ (h + 1 + (h + 1)) - ε) * ar n ≤ Problem.interfaceCost n
  have e0 : 0 < ε / 8 := by positivity
  have fr : ∃ᶠ n : ℕ in atTop, ∃ j, n + 1 = 2 ^ j * (h + 1 + (h + 1)) := frequently_atTop.2 fun j => by
    --> j : ℕ  ⊢ ∃ b, j ≤ b ∧ ∃ j, b + 1 = 2 ^ j * (h + 1 + (h + 1))
    have : j < 2 ^ j * (h + 1 + (h + 1)) := j.lt_two_pow_self.trans_le (Nat.le_mul_of_pos_right _ (by omega))
    exact ⟨2 ^ j * (h + 1 + (h + 1)) - 1, by omega, j, by omega⟩
  refine fr.mp ?_
  --> ⊢ ∀ᶠ (x : ℕ) in atTop, (∃ j, x + 1 = 2 ^ j * (h + 1 + (h + 1))) → … * ar x ≤ Problem.interfaceCost x
  filter_upwards [ha _ e0, hp _ e0, T _ e0, ev_bulk F e0, ev_le 10 hε] with n ha hp h1 hb he ⟨j, hj⟩
  --> n : ℕ;  ha : ZC (Sq n) (wN h 1) ≤ Real.exp ((fa + ε / 8) * ar n)
  --> hp : Real.exp ((fp - ε / 8) * ar n) ≤ ZC (Sq n) (wN h 0)
  --> h1 : (Real.exp (-(error + ε / 8) * ar n) * ZR (Sq n) (h + 1) fun x => 0) * (TV (Sq n) ^ (h + 1)) 0 0 ≤ (TV (Sq n) ^ (h + 1 + (h + 1))) 0 fun x => 0
  --> hb : ∀ (N : ℕ), 0 < N → N ≤ n + 1 → ZR (Sq n) N 0 * (TV (Sq n) ^ N) 0 0 ≤ Real.exp (↑N * (ε / 8 * (↑n + 1)) + 5 * 81e-3 ^ N * ar n) * (TV (Sq n) ^ (N + N)) 0 0
  --> he : 10 ≤ ε * (↑n + 1);  j : ℕ;  hj : n + 1 = 2 ^ j * (h + 1 + (h + 1))
  --> ⊢ (6 / 5 + fp - fa - 2 * error - 6 * 81e-3 ^ (h + 1 + (h + 1)) - ε) * ar n ≤ Problem.interfaceCost n
  obtain ⟨Λ, l0, l1, l2, l3⟩ := bulk (Sq n)
  --> Λ : ℝ;  l0 : 0 < Λ;  l1 : ∀ (N : ℕ), NeZero N → Λ ^ N ≤ ZR (Sq n) N 0
  --> l2 : ∀ (N : ℕ), (TV (Sq n) ^ (N + N)) 0 0 ≤ Λ ^ N * (TV (Sq n) ^ N) 0 0
  --> l3 : ∀ (h : ℕ) (y : ℝ), ZC (Sq n) (wS (h + 1) y) ≤ Λ * ZC (Sq n) (wS h y)
  obtain ⟨l, rfl⟩ : ∃ l, Real.exp l = Λ := ⟨_, Real.exp_log l0⟩
  simp only [← Real.exp_nat_mul] at l1 l2
  --> l1 : ∀ (N : ℕ), NeZero N → Real.exp (↑N * l) ≤ ZR (Sq n) N 0
  --> l2 : ∀ (N : ℕ), (TV (Sq n) ^ (N + N)) 0 0 ≤ Real.exp (↑N * l) * (TV (Sq n) ^ N) 0 0
  have z1 := zz_pos (V := Sq n) (N := h + 1)
  --> z1 : 0 < (TV (Sq n) ^ (h + 1)) 0 0
  obtain ⟨z, hz⟩ : ∃ z, Real.exp z = ZC (Sq n) (wN h 0) := ⟨_, Real.exp_log ((Real.exp_pos _).trans_le hp)⟩
  grw [← Pi.zero_def, l2, ZR_zero, ← hz, mul_le_mul_iff_left₀ z1, ← Real.exp_add, Real.exp_le_exp] at h1
  --> h1 : -(error + ε / 8) * ar n + z ≤ ↑(h + 1) * l
  rw [← hz, Real.exp_le_exp] at hp
  --> hp : (fp - ε / 8) * ar n ≤ z
  have A0 : 0 ≤ ar n := by unfold ar; /-> ⊢ 0 ≤ 4 * (↑n + 1) ^ 2 -/ positivity
  have h2 := ring_doubling (l := l) (c := ε / 8 * (n + 1)) (by omega) A0
    (b := (fa - fp + 6 * 0.081 ^ (h + 1 + (h + 1)) - 6 / 5 + 2 * error + 0.75 * ε) * ar n)
    (fun N a b => le_of_mul_le_mul_right (by grw [hb N a b, l2, ← mul_assoc (Real.exp _), ← Real.exp_add]) (zz_pos (V := Sq n) (N := N))) (by
      --> ⊢ ZR (Sq n) (h + 1 + (h + 1)) 1 ≤ Real.exp ((fa - fp + 6 * 81e-3 ^ (h + 1 + (h + 1)) - 6 / 5 + 2 * error + 0.75 * ε) * ar n + ↑(h + 1 + (h + 1)) * (ε / 8 * (↑n + 1) + l) - 6 * 81e-3 ^ (h + 1 + (h + 1)) * ar n)
      have := ZR_nn (N := h + 1) (1 : Sq n → Sp)
      --> this : 0 ≤ ZR (Sq n) (h + 1) 1
      grw [ring_double, ZR_zero, ← hz, ZR_one, ha, ← Real.exp_add, ← Real.exp_add, Real.exp_le_exp]
      --> ⊢ z + ((fa + ε / 8) * ar n + -(6 / 5 * ar n)) ≤ … - …
      push_cast at h1 ⊢
      --> h1 : -(error + ε / 8) * ar n + z ≤ (↑h + 1) * l
      --> ⊢ … ≤ … + (↑h + 1 + (↑h + 1)) * (ε / 8 * (↑n + 1) + l) - …
      have : 0 ≤ 2 * (h + 1) * (ε / 8 * (n + 1)) := by positivity
      linear_combination 2 * h1 + hp + this + mul_nonneg hε.le A0 / 4) j _ hj le_rfl
  --> h2 : ZR (Sq n) (n + 1) 1 ≤ Real.exp ((fa - fp + 6 * 81e-3 ^ (h + 1 + (h + 1)) - 6 / 5 + 2 * error + 0.75 * ε) * ar n + ↑(n + 1) * (ε / 8 * (↑n + 1) + l) - 6 * 81e-3 ^ (n + 1) * ar n)
  have h3 := cost_ge n
  --> h3 : X ^ (4 * n + 3) * (TV (Sq n) ^ (n + 1 + (n + 1))) 0 0 ≤ Real.exp (Problem.interfaceCost n) * (TV (Sq n) ^ (n + 1 + (n + 1))) 0 1
  have h4 := hb _ n.add_one_pos le_rfl
  --> h4 : ZR (Sq n) (n + 1) 0 * (TV (Sq n) ^ (n + 1)) 0 0 ≤ Real.exp (↑(n + 1) * (ε / 8 * (↑n + 1)) + 5 * 81e-3 ^ (n + 1) * ar n) * (TV (Sq n) ^ (n + 1 + (n + 1))) 0 0
  have z0 := zz_pos (V := Sq n) (N := n + 1)
  --> z0 : 0 < (TV (Sq n) ^ (n + 1)) 0 0
  grw [X_pow, ← le_div_iff₀' (Real.exp_pos _), slab_le_ring, h2] at h3
  --> h3 : (TV (Sq n) ^ (n + 1 + (n + 1))) 0 0 ≤ Real.exp (Problem.interfaceCost n) * (Real.exp ((fa - fp + 6 * 81e-3 ^ (h + 1 + (h + 1)) - 6 / 5 + 2 * error + 0.75 * ε) * ar n + ↑(n + 1) * (ε / 8 * (↑n + 1) + l) - 6 * 81e-3 ^ (n + 1) * ar n) * (TV (Sq n) ^ (n + 1)) 0 0) / Real.exp (-(6 / 5 * ↑(4 * n + 3)))
  grw [h3, ← l1 _ inferInstance] at h4
  --> h4 : Real.exp (↑(n + 1) * l) * (TV (Sq n) ^ (n + 1)) 0 0 ≤ … * (Real.exp (Problem.interfaceCost n) * (Real.exp ((fa - fp + 6 * 81e-3 ^ (h + 1 + (h + 1)) - 6 / 5 + 2 * error + 0.75 * ε) * ar n + ↑(n + 1) * (ε / 8 * (↑n + 1) + l) - 6 * 81e-3 ^ (n + 1) * ar n) * (TV (Sq n) ^ (n + 1)) 0 0) / Real.exp (-(6 / 5 * ↑(4 * n + 3))))
  simp only [← mul_assoc, mul_div_right_comm (Real.exp _), ← Real.exp_add, ← Real.exp_sub, mul_le_mul_iff_left₀ z0, Real.exp_le_exp] at h4
  --> h4 : ↑(n + 1) * l ≤ ↑(n + 1) * (ε / 8) * (↑n + 1) + 5 * 81e-3 ^ (n + 1) * ar n + (Problem.interfaceCost n + … - -(6 / 5 * ↑(4 * n + 3)))
  have : 0 ≤ 0.081 ^ (n + 1) * ar n := by positivity
  push_cast [ar] at h4 this ⊢
  --> this : 0 ≤ 81e-3 ^ (n + 1) * (4 * (↑n + 1) ^ 2)
  --> h4 : (↑n + 1) * l ≤ (↑n + 1) * (ε / 8) * (↑n + 1) + 5 * 81e-3 ^ (n + 1) * (4 * (↑n + 1) ^ 2) + (Problem.interfaceCost n + (… * (4 * (↑n + 1) ^ 2) + (↑n + 1) * (ε / 8 * (↑n + 1) + l) - 6 * 81e-3 ^ (n + 1) * (4 * (↑n + 1) ^ 2)) - -(6 / 5 * (4 * ↑n + 3)))
  --> ⊢ … * (4 * (↑n + 1) ^ 2) ≤ Problem.interfaceCost n
  linarith [mul_le_mul_of_nonneg_right he n.cast_add_one_pos.le, n.cast_nonneg (α := ℝ)]

end
end Ising

end

section -- T.TubePath


/-! The witness of a path of minus spins through a ring, and its cost. -/
namespace Ising
open Finset
noncomputable section
set_option maxHeartbeats 200000
set_option autoImplicit false

variable {V : Type} [AddCommGroup V] [HasE V] [DecidableEq V]

def nbrs (a : V) : Finset V := univ.biUnion fun i => {a + HasE.e i, a - HasE.e i}

lemma card_nbrs (a : V) : #(nbrs a) ≤ 4 := card_biUnion_le_card_mul _ _ 2 fun _ _ => card_le_two

/-- A lateral walk, which uses up a floating segment in each column that it leaves. -/
inductive Lat (φ : V → (V → ℕ) → Prop) : V → (V → ℕ) → Prop
  | here {a k} : φ a k → Lat φ a k
  | step {a b k} : b ∈ nbrs a → Lat φ b k → Lat φ a (Pi.single a 1 + k)

def Up (M : ℕ → V → Prop) : ℕ → ℕ → V → (V → ℕ) → Prop
  | 0, z, a, _ => M z a
  | j + 1, z, a, k => M z a ∧ Lat (fun b k => M z b ∧ Up M j (z + 1) b k) a k

section
open Classical
variable (M : ℕ → V → Prop) (B : V → Prop) (h : ℕ)

def Wit (K : V → ℕ) (v : V) (y : ℕ) : Prop :=
  ∀ z j, y ≤ z → z + j + 1 = h → ∃ k ≤ K, Lat (fun b k => M z b ∧ Up M j (z + 1) b k) v k

def Anchored (v : V) (z : ℕ) : Prop := B v ∧ ∀ y ≤ z, M y v

def floating (v : V) : ℕ := #{t ∈ range h | M t v ∧ ¬M (t + 1) v ∧ ¬Anchored M B v t}

variable {M B h}

lemma Wit.mono {K K' v y} (w : Wit M h K v y) (hK : K ≤ K') : Wit M h K' v y :=
  fun z j hz e => (w z j hz e).imp fun _ hk => ⟨hk.1.trans hK, hk.2⟩

lemma Wit.down {K v y t} (w : Wit M h K v t) (hM : ∀ z, y ≤ z → z ≤ t → M z v) : Wit M h K v y := by
  intro z j
  --> z j : ℕ  ⊢ y ≤ z → z + j + 1 = h → ∃ k ≤ K, Lat (fun b k => M z b ∧ Up M j (z + 1) b k) v k
  induction j generalizing z with
  | zero =>
    --> ⊢ y ≤ z → z + 0 + 1 = h → ∃ k ≤ K, Lat (fun b k => M z b ∧ Up M 0 (z + 1) b k) v k
    refine fun hz e => if ht : t ≤ z then w z _ ht e else ⟨K, le_rfl, .here ⟨hM _ hz ?_, hM _ ?_ ?_⟩⟩ <;> omega
  | succ j ih =>
    --> ih : ∀ (z : ℕ), y ≤ z → z + j + 1 = h → ∃ k ≤ K, Lat (fun b k => M z b ∧ Up M j (z + 1) b k) v k
    --> ⊢ y ≤ z → z + (j + 1) + 1 = h → ∃ k ≤ K, Lat (fun b k => M z b ∧ Up M (j + 1) (z + 1) b k) v k
    refine fun hz e => if ht : t ≤ z then w z _ ht e else (ih (z + 1) ?_ ?_).imp fun k hk => ⟨hk.1, .here ⟨hM _ hz ?_, hM _ ?_ ?_, hk.2⟩⟩ <;> omega

variable (M B h) in
lemma exists_region [Fintype V] (hB : ∀ v, ¬Anchored M B v h) : ∃ A : ℕ → V → Prop, (∀ v, ¬A h v) ∧ (∀ y v, A y v → M y v) ∧
    (∀ y < h, ∀ v, M y v → M (y + 1) v → (A y v ↔ A (y + 1) v)) ∧ (∀ v, B v → M 0 v → A 0 v) ∧
    ∀ y ≤ h, ∀ a, ∀ b ∈ nbrs a, A y a → M y b → ¬A y b → Anchored M B a y ∧ Wit M h (floating M B h) b y := by
  have (v : V) (y : ℕ) : ∃ t, (y ≤ t ∧ (t < h → ¬M (t + 1) v)) ∧ ∀ z, y < z → z ≤ t → z ≤ h ∧ M z v := by
    have ex : ∃ t, y ≤ t ∧ (t < h → ¬M (t + 1) v) := ⟨y + h, by omega, by omega⟩
    refine ⟨_, Nat.find_spec ex, fun z h1 h2 => ?_⟩
    --> z : ℕ;  h1 : y < z;  h2 : z ≤ Nat.find ex
    obtain ⟨z, rfl⟩ := Nat.exists_eq_add_of_lt h1
    --> h1 : y < y + z + 1;  h2 : y + z + 1 ≤ Nat.find ex  ⊢ y + z + 1 ≤ h ∧ M (y + z + 1) v
    simpa using Nat.find_min ex h2
  choose top t1 t2 using this
  --> top : V → ℕ → ℕ;  t1 : ∀ (v : V) (y : ℕ), y ≤ top v y ∧ (top v y < h → ¬M (top v y + 1) v)
  --> t2 : ∀ (v : V) (y z : ℕ), y < z → z ≤ top v y → z ≤ h ∧ M z v
  have t3 {v y} (hM : M y v) (z) (h1 : y ≤ z) (h2 : z ≤ top v y) : M z v := h1.eq_or_lt.elim (· ▸ hM) fun h1 => (t2 v y z h1 h2).2
  have t4 (v) {y} (hy : y ≤ h) : top v y ≤ h := by by_contra e; /-> e : ¬top v y ≤ h  ⊢ False -/ exact e (t2 v y _ (by omega) le_rfl).1
  let N : Finset (V × ℕ) := {x ∈ univ ×ˢ Iic h | M x.2 x.1 ∧ (x.2 < h → ¬M (x.2 + 1) x.1) ∧ ¬Anchored M B x.1 x.2}
  let K (R : Finset (V × ℕ)) (v : V) := #{t ∈ range h | (v, t) ∈ R}
  obtain ⟨R, hR, mx⟩ := exists_max_image {R ∈ N.powerset | ∀ x ∈ R, Wit M h (K R) x.1 x.2} card ⟨∅, by simp⟩
  --> R : Finset (V × ℕ);  hR : R ∈ {R ∈ N.powerset | ∀ x ∈ R, Wit M h (K R) x.1 x.2}
  --> mx : ∀ x' ∈ {R ∈ N.powerset | ∀ x ∈ R, Wit M h (K R) x.1 x.2}, #x' ≤ #R
  simp only [mem_filter, mem_powerset] at hR mx
  --> hR : R ⊆ N ∧ ∀ x ∈ R, Wit M h (K R) x.1 x.2
  --> mx : ∀ (x' : Finset (V × ℕ)), (x' ⊆ N ∧ ∀ x ∈ x', Wit M h (K x') x.1 x.2) → #x' ≤ #R
  have add {v y} (hy : y ≤ h) (hM : M y v) (hB : ¬Anchored M B v y) (w : Wit M h (K (insert (v, top v y) R)) v (top v y)) : (v, top v y) ∈ R := by
    by_contra e
    --> e : (v, top v y) ∉ R  ⊢ False
    refine (mx _ ⟨insert_subset (mem_filter.2 ⟨by simpa using t4 v hy, t3 hM _ (t1 v y).1 le_rfl, (t1 v y).2,
      fun b => hB ⟨b.1, fun z hz => b.2 z (hz.trans (t1 v y).1)⟩⟩) hR.1, (forall_mem_insert ..).2 ⟨w, fun x hx => ?_⟩⟩).not_gt
      (card_lt_card (ssubset_insert e))
    --> x : V × ℕ;  hx : x ∈ R  ⊢ Wit M h (K (insert (v, top v y) R)) x.1 x.2
    exact (hR.2 x hx).mono fun u => card_le_card (monotone_filter_right _ fun _ _ => mem_insert_of_mem)
  refine ⟨fun y v => M y v ∧ (v, top v y) ∉ R, fun v e => e.2 (add le_rfl e.1 (hB v) fun z j _ _ => ?_), fun _ _ => And.left,
    fun y hy v h1 h2 => ?_, fun v h1 h2 => ⟨h2, fun e => (mem_filter.1 (hR.1 e)).2.2.2 ⟨h1, fun z => t3 h2 z z.zero_le⟩⟩, fun y hy a b hb ha h1 h2 => ?_⟩
  --> v : V;  e : (fun y v => M y v ∧ (v, top v y) ∉ R) h v;  z j : ℕ;  x✝¹ : top v h ≤ z
  --> x✝ : z + j + 1 = h
  --> ⊢ ∃ k ≤ K (insert (v, top v h) R), Lat (fun b k => M z b ∧ Up M j (z + 1) b k) v k
  · have := (t1 v h).1; /-> this : h ≤ top v h -/ omega
  --> y : ℕ;  hy : y < h;  v : V;  h1 : M y v;  h2 : M (y + 1) v
  --> ⊢ (fun y v => M y v ∧ (v, top v y) ∉ R) y v ↔ (fun y v => M y v ∧ (v, top v y) ∉ R) (y + 1) v
  · suffices top v y = top v (y + 1) by simp only [h1, h2, this]
    have a := t1 v y; have b := t1 v (y + 1); have c := t2 v y (top v (y + 1) + 1); have d := t2 v (y + 1) (top v y + 1)
    --> a : y ≤ top v y ∧ (top v y < h → ¬M (top v y + 1) v)
    --> b : y + 1 ≤ top v (y + 1) ∧ (top v (y + 1) < h → ¬M (top v (y + 1) + 1) v)
    --> c : y < top v (y + 1) + 1 → top v (y + 1) + 1 ≤ top v y → top v (y + 1) + 1 ≤ h ∧ M (top v (y + 1) + 1) v
    --> d : y + 1 < top v y + 1 → top v y + 1 ≤ top v (y + 1) → top v y + 1 ≤ h ∧ M (top v y + 1) v
    clear * - a b c d hy h2; grind
  --> y : ℕ;  hy : y ≤ h;  a b : V;  hb : b ∈ nbrs a;  ha : (fun y v => M y v ∧ (v, top v y) ∉ R) y a
  --> h1 : M y b;  h2 : ¬(fun y v => M y v ∧ (v, top v y) ∉ R) y b
  have w := (hR.2 _ (of_not_not (not_and.1 h2 h1))).down (t3 h1)
  --> w : Wit M h (K R) (b, top b y).1 y
  refine ⟨by_contra fun hB => ha.2 (add hy ha.1 hB fun z j hz e => ?_), w.mono fun v => card_le_card (monotone_filter_right _ fun t ht e => ?_)⟩
  --> hB : ¬Anchored M B a y;  z j : ℕ;  hz : top a y ≤ z;  e : z + j + 1 = h
  --> ⊢ ∃ k ≤ K (insert (a, top a y) R), Lat (fun b k => M z b ∧ Up M j (z + 1) b k) a k
  · obtain ⟨k, hk, l⟩ := w z j ((t1 a y).1.trans hz) e
    --> k : V → ℕ;  hk : k ≤ K R;  l : Lat (fun b k => M z b ∧ Up M j (z + 1) b k) (b, top b y).1 k
    refine ⟨_, fun v => ?_, l.step hb⟩
    --> v : V  ⊢ (Pi.single a 1 + k) v ≤ K (insert (a, top a y) R) v
    grw [Pi.add_apply, hk v]
    --> ⊢ Pi.single a 1 v + K R v ≤ K (insert (a, top a y) R) v
    by_cases hv : v = a
    --> hv : v = a
    · rw [hv, Pi.single_eq_same, Nat.one_add_le_iff]
      --> ⊢ K R a < K (insert (a, top a y) R) a
      exact card_lt_card ((ssubset_iff_of_subset (monotone_filter_right _ fun _ _ => mem_insert_of_mem)).2
        ⟨top a y, by simp; omega, by simp [ha.2]⟩)
    --> hv : ¬v = a
    · simp [K, hv]
  --> v : V;  t : ℕ;  ht : t ∈ range h;  e : (v, t) ∈ R  ⊢ M t v ∧ ¬M (t + 1) v ∧ ¬Anchored M B v t
  · have := (mem_filter.1 (hR.1 e)).2
    --> this : M (v, t).2 (v, t).1 ∧ ((v, t).2 < h → ¬M ((v, t).2 + 1) (v, t).1) ∧ ¬Anchored M B (v, t).1 (v, t).2
    exact ⟨this.1, this.2.1 (mem_range.1 ht), this.2.2⟩

lemma floating_le (v : V) (hB : ¬Anchored M B v h) (p : Prop) [Decidable p] (hp : p → ¬M h v → B v) : 2 * floating M B h v ≤
    (∑ z ∈ range h, if M z v ↔ M (z + 1) v then 0 else 1) + if (M h v ↔ M 0 v) ↔ p then 1 else 0 := by
  have key (j) : 2 * #{t ∈ range j | M t v ∧ ¬M (t + 1) v ∧ ¬Anchored M B v t} + (if M j v ∧ ¬Anchored M B v j then 1 else 0) ≤
      (∑ z ∈ range j, if M z v ↔ M (z + 1) v then 0 else 1) + if M 0 v ∧ ¬B v then 1 else 0 := by
    simp only [card_filter]
    --> ⊢ ((2 * ∑ i ∈ range j, if M i v ∧ ¬M (i + 1) v ∧ ¬Anchored M B v i then 1 else 0) + …) ≤ …
    induction j with
    --> ⊢ ((2 * ∑ i ∈ range 0, …) + if M 0 v ∧ ¬Anchored M B v 0 then 1 else 0) ≤ (∑ z ∈ range 0, …) + if M 0 v ∧ ¬B v then 1 else 0
    | zero => by_cases a : B v <;> by_cases b : M 0 v <;> simp [Anchored, a, b]
    | succ j ih =>
      --> ih : ((2 * ∑ i ∈ range j, if M i v ∧ ¬M (i + 1) v ∧ ¬Anchored M B v i then 1 else 0) + if M j v ∧ ¬Anchored M B v j then 1 else 0) ≤ (∑ z ∈ range j, if M z v ↔ M (z + 1) v then 0 else 1) + if M 0 v ∧ ¬B v then 1 else 0
      --> ⊢ ((2 * ∑ i ∈ range (j + 1), …) + if M (j + 1) v ∧ ¬Anchored M B v (j + 1) then 1 else 0) ≤ (∑ z ∈ range (j + 1), …) + if M 0 v ∧ ¬B v then 1 else 0
      have e : Anchored M B v (j + 1) ↔ Anchored M B v j ∧ M (j + 1) v := by simp [Anchored, Nat.le_add_one_iff, or_imp, forall_and, and_assoc]
      have e2 (b : Anchored M B v j) := And.intro b.1 (b.2 j le_rfl)
      --> e2 : Anchored M B v j → B v ∧ M j v
      simp only [sum_range_succ, e]
      --> ⊢ (2 * ((∑ i ∈ range j, …) + if M j v ∧ ¬M (j + 1) v ∧ ¬Anchored M B v j then 1 else 0) + if M (j + 1) v ∧ ¬(Anchored M B v j ∧ M (j + 1) v) then 1 else 0) ≤ ((∑ z ∈ range j, …) + if M j v ↔ M (j + 1) v then 0 else 1) + if M 0 v ∧ ¬B v then 1 else 0
      grind
  have := key h
  --> this : (2 * #({t ∈ range h | M t v ∧ ¬M (t + 1) v ∧ ¬Anchored M B v t}) + if M h v ∧ ¬Anchored M B v h then 1 else 0) ≤ (∑ z ∈ range h, if M z v ↔ M (z + 1) v then 0 else 1) + if M 0 v ∧ ¬B v then 1 else 0
  rw [floating]
  --> ⊢ 2 * #({t ∈ range h | M t v ∧ ¬M (t + 1) v ∧ ¬Anchored M B v t}) ≤ …
  grind
end

variable [Fintype V] {Ω : Type} [Fintype Ω]

structure TubePar where
  (g1 g2 s l : ℝ)
  g1_nn : 0 ≤ g1
  g2_nn : 0 ≤ g2
  s_nn : 0 ≤ s
  l_nn : 0 ≤ l
  hl : 1 + 4 * s * l ≤ l

def TubePar.g (p : TubePar) (a b : V) : ℝ := if a = b then p.g1 else p.g2
def TubePar.rate (p : TubePar) : ℝ := p.g1 + 4 * p.s * p.l * p.g2
lemma TubePar.rate_nn (p : TubePar) : 0 ≤ p.rate := by cases p; unfold rate; /-> g1✝ g2✝ s✝ l✝ : ℝ;  g1_nn✝ : 0 ≤ g1✝;  g2_nn✝ : 0 ≤ g2✝;  s_nn✝ : 0 ≤ s✝;  l_nn✝ : 0 ≤ l✝;  hl✝ : 1 + 4 * s✝ * l✝ ≤ l✝  ⊢ (long) -/ positivity
lemma TubePar.g_nn (p : TubePar) (a b : V) : 0 ≤ p.g a b := by cases p; unfold g; /-> g1✝ g2✝ s✝ l✝ : ℝ;  g1_nn✝ : 0 ≤ g1✝;  g2_nn✝ : 0 ≤ g2✝;  s_nn✝ : 0 ≤ s✝;  l_nn✝ : 0 ≤ l✝;  hl✝ : 1 + 4 * s✝ * l✝ ≤ l✝  ⊢ 0 ≤ if a = b then { g1 := g1✝, g2 := g2✝, s := s✝, l := l✝, g1_nn := g1_nn✝, g2_nn := g2_nn✝, s_nn := s_nn✝, l_nn := l_nn✝, hl := hl✝ }.g1 else { g1 := g1✝, g2 := g2✝, s := s✝, l := l✝, g1_nn := g1_nn✝, g2_nn := g2_nn✝, s_nn := s_nn✝, l_nn := l_nn✝, hl := hl✝ }.g2 -/ positivity

variable (V) in
structure Cover (μ : Pr Ω) (p : TubePar) (H : ℕ) where
  C : Ω → ℕ → V → Prop
  kf : Ω → V → ℕ
  base : ∀ z ≤ H, ∀ (a b : ℕ → V) k, μ.P (fun ω => (∀ y < z, C ω y (a y) ∧ C ω y (b y)) ∧ k ≤ kf ω) ≤
    (∏ y ∈ range z, p.g (a y) (b y)) * p.s ^ ∑ v, k v

namespace Cover
variable {μ : Pr Ω} {p : TubePar} {H z : ℕ} (T : Cover V μ p H) {E F : Ω → (V → ℕ) → Prop} {c d : ℝ} {k0 : V → ℕ}

def Cost (z : ℕ) (E : Ω → (V → ℕ) → Prop) (c : ℝ) (k0 : V → ℕ) : Prop := ∀ a b : ℕ → V,
  μ.P (fun ω => (∀ y < z, T.C ω y (a y) ∧ T.C ω y (b y)) ∧ ∃ k, E ω k ∧ k0 + k ≤ T.kf ω) ≤
    (∏ y ∈ range z, p.g (a y) (b y)) * p.s ^ (∑ v, k0 v) * c

lemma wt_nn {a b : ℕ → V} : 0 ≤ (∏ y ∈ range z, p.g (a y) (b y)) * p.s ^ ∑ v, k0 v :=
  mul_nonneg (prod_nonneg fun _ _ => p.g_nn _ _) (pow_nonneg p.s_nn _)

lemma triv (hz : z ≤ H) : T.Cost z (fun _ _ => True) 1 k0 := fun a b => by
  --> ⊢ (μ.P fun ω => (∀ y < z, T.C ω y (a y) ∧ T.C ω y (b y)) ∧ ∃ k, (fun x x_1 => True) ω k ∧ k0 + k ≤ T.kf ω) ≤ ((∏ y ∈ range z, p.g (a y) (b y)) * p.s ^ ∑ v, k0 v) * 1
  rw [mul_one]; /-> ⊢ … ≤ (∏ y ∈ range z, p.g (a y) (b y)) * p.s ^ ∑ v, k0 v -/ exact le_trans (μ.P_mono fun ω ⟨h1, k, _, h2⟩ => ⟨h1, le_self_add.trans h2⟩) (T.base z hz a b k0)

lemma never (hc : 0 ≤ c) (h : ∀ ω k, ¬(E ω k ∧ k0 + k ≤ T.kf ω)) : T.Cost z E c k0 := fun a b => by
  --> ⊢ (μ.P fun ω => (∀ y < z, T.C ω y (a y) ∧ T.C ω y (b y)) ∧ ∃ k, E ω k ∧ k0 + k ≤ T.kf ω) ≤ ((∏ y ∈ range z, p.g (a y) (b y)) * p.s ^ ∑ v, k0 v) * c
  simpa [h] using mul_nonneg wt_nn hc

variable {T}

lemma Cost.mono (h : T.Cost z E c k0) (hE : ∀ ω k, F ω k → E ω k) (hc : c ≤ d) : T.Cost z F d k0 := fun a b =>
  le_trans (μ.P_mono fun ω ⟨h1, k, e, h2⟩ => ⟨h1, k, hE ω k e, h2⟩) ((h a b).trans (mul_le_mul_of_nonneg_left hc wt_nn))

lemma Cost.or (h : T.Cost z E c k0) (h' : T.Cost z F d k0) : T.Cost z (fun ω k => E ω k ∨ F ω k) (c + d) k0 := fun a b => by
  --> ⊢ (μ.P fun ω => (∀ y < z, T.C ω y (a y) ∧ T.C ω y (b y)) ∧ ∃ k, (fun ω k => E ω k ∨ F ω k) ω k ∧ k0 + k ≤ T.kf ω) ≤ ((∏ y ∈ range z, p.g (a y) (b y)) * p.s ^ ∑ v, k0 v) * (c + d)
  grw [mul_add, ← h a b, ← h' a b, ← Pr.add]
  --> ⊢ … ≤ μ.E fun ω => ind ((fun ω => (∀ y < z, T.C ω y (a y) ∧ T.C ω y (b y)) ∧ ∃ k, E ω k ∧ k0 + k ≤ T.kf ω) ω) + ind ((fun ω => (∀ y < z, T.C ω y (a y) ∧ T.C ω y (b y)) ∧ ∃ k, F ω k ∧ k0 + k ≤ T.kf ω) ω)
  refine μ.mono fun ω => ?_
  --> ω : Ω  ⊢ ind ((fun ω => …) ω) ≤ …
  have (p q : Prop) : ind (p ∨ q) ≤ ind p + ind q := by by_cases h : p <;> simp [h]
  simp only [or_and_right, exists_or, and_or_left, this]

lemma Cost.layer (h : T.Cost (z + 1) E c k0) (u v : V) : T.Cost z (fun ω k => T.C ω z u ∧ T.C ω z v ∧ E ω k) (p.g u v * c) k0 := fun a b => by
  --> ⊢ (μ.P fun ω => (∀ y < z, T.C ω y (a y) ∧ T.C ω y (b y)) ∧ ∃ k, (fun ω k => T.C ω z u ∧ T.C ω z v ∧ E ω k) ω k ∧ k0 + k ≤ T.kf ω) ≤ ((∏ y ∈ range z, p.g (a y) (b y)) * p.s ^ ∑ v, k0 v) * (p.g u v * c)
  refine le_trans (μ.P_mono fun ω ⟨h1, k, e, h2⟩ => ⟨fun y hy => ?_, k, e.2.2, h2⟩)
    ((h (fun y => if y < z then a y else u) fun y => if y < z then b y else v).trans_eq ?_)
  swap
  --> ω : Ω
  --> x✝ : (∀ y < z, T.C ω y (a y) ∧ T.C ω y (b y)) ∧ ∃ k, (fun ω k => T.C ω z u ∧ T.C ω z v ∧ E ω k) ω k ∧ k0 + k ≤ T.kf ω
  --> h1 : ∀ y < z, T.C ω y (a y) ∧ T.C ω y (b y);  k : V → ℕ
  --> e : (fun ω k => T.C ω z u ∧ T.C ω z v ∧ E ω k) ω k;  h2 : k0 + k ≤ T.kf ω;  y : ℕ;  hy : y < z + 1
  --> ⊢ T.C ω y (if y < z then a y else u) ∧ T.C ω y (if y < z then b y else v)
  · rcases Nat.lt_succ_iff_lt_or_eq.1 hy with hy | hy <;> simp [hy, h1, e]
  --> ⊢ ((∏ y ∈ range (z + 1), p.g (if y < z then a y else u) (if y < z then b y else v)) * p.s ^ ∑ v, k0 v) * c = …
  · rw [prod_range_succ, prod_congr rfl fun y hy => by rw [if_pos (mem_range.1 hy), if_pos (mem_range.1 hy)]]
    --> ⊢ ((∏ y ∈ range z, p.g (a y) (b y)) * p.g (if z < z then a z else u) (if z < z then b z else v) * p.s ^ ∑ v, k0 v) * c = …
    simp only [lt_irrefl, if_false]; /-> ⊢ ((∏ y ∈ range z, p.g (a y) (b y)) * p.g u v * p.s ^ ∑ v, k0 v) * c = … -/ ring

lemma step {φ : Ω → V → (V → ℕ) → Prop} (u : V) (hc : 0 ≤ c) (h : ∀ v, T.Cost z (φ · v) c (k0 + Pi.single u 1)) :
    T.Cost z (fun ω k => ∃ v ∈ nbrs u, ∃ k', φ ω v k' ∧ k = Pi.single u 1 + k') (4 * p.s * c) k0 := fun a b => by
  --> ⊢ (μ.P fun ω => (∀ y < z, T.C ω y (a y) ∧ T.C ω y (b y)) ∧ ∃ k, (fun ω k => ∃ v ∈ nbrs u, ∃ k', φ ω v k' ∧ k = Pi.single u 1 + k') ω k ∧ k0 + k ≤ T.kf ω) ≤ ((∏ y ∈ range z, p.g (a y) (b y)) * p.s ^ ∑ v, k0 v) * (4 * p.s * c)
  refine (μ.union (nbrs u) _ ?_).trans ((sum_le_card_nsmul _ _ _ fun v _ => h v a b).trans ?_)
  --> ⊢ ∀ (ω : Ω), (… ∧ …) → ∃ i ∈ nbrs u, (∀ y < z, T.C ω y (a y) ∧ T.C ω y (b y)) ∧ ∃ k, (fun x => φ x i) ω k ∧ k0 + Pi.single u 1 + k ≤ T.kf ω
  · rintro ω ⟨h1, _, ⟨v, hv, k, e, rfl⟩, h2⟩; /-> ω : Ω;  h1 : ∀ y < z, T.C ω y (a y) ∧ T.C ω y (b y);  v : V;  hv : v ∈ nbrs u;  k : V → ℕ;  e : φ ω v k;  h2 : k0 + (Pi.single u 1 + k) ≤ T.kf ω -/ exact ⟨v, hv, h1, k, e, by rwa [add_assoc]⟩
  --> ⊢ #(nbrs u) • (((∏ y ∈ range z, p.g (a y) (b y)) * p.s ^ ∑ v, (k0 + Pi.single u 1) v) * c) ≤ …
  · refine (nsmul_le_nsmul_left (mul_nonneg wt_nn hc) (card_nbrs u)).trans_eq ?_
    --> ⊢ 4 • (((∏ y ∈ range z, p.g (a y) (b y)) * p.s ^ ∑ v, (k0 + Pi.single u 1) v) * c) = ((∏ y ∈ range z, p.g (a y) (b y)) * p.s ^ ∑ v, k0 v) * (4 * p.s * c)
    simp [sum_add_distrib]; /-> ⊢ 4 * ((∏ y ∈ range z, p.g (a y) (b y)) * p.s ^ (∑ x, k0 x + 1) * c) = ((∏ y ∈ range z, p.g (a y) (b y)) * p.s ^ ∑ x, k0 x) * (4 * p.s * c) -/ ring

lemma lat {φ : Ω → V → (V → ℕ) → Prop} (hc : 0 ≤ c) (h : ∀ v k0, T.Cost z (φ · v) c k0) (u : V) :
    T.Cost z (fun ω => Lat (φ ω) u) (p.l * c) k0 := by
  obtain ⟨n, hn⟩ : ∃ n, ∀ ω, ∑ v, T.kf ω v < ∑ v, k0 v + n := by
    obtain ⟨n, hn⟩ := Finite.exists_le fun ω => ∑ v, T.kf ω v
    --> n : ℕ;  hn : ∀ (i : Ω), ∑ v, T.kf i v ≤ n
    exact ⟨n + 1, fun ω => (hn ω).trans_lt (by omega)⟩
  induction n generalizing u k0 with
  --> hn : ∀ (ω : Ω), ∑ v, T.kf ω v < ∑ v, k0 v + 0
  | zero => exact T.never (mul_nonneg p.l_nn hc) fun ω k e => (hn ω).not_ge (sum_le_sum fun v _ => le_self_add.trans (e.2 v))
  | succ n ih =>
    --> ih : ∀ {k0 : V → ℕ} (u : V), (∀ (ω : Ω), ∑ v, T.kf ω v < ∑ v, k0 v + n) → T.Cost z (fun ω => Lat (φ ω) u) (p.l * c) k0
    --> hn : ∀ (ω : Ω), ∑ v, T.kf ω v < ∑ v, k0 v + (n + 1)
    refine ((h u k0).or (step (φ := fun ω => Lat (φ ω)) u (mul_nonneg p.l_nn hc) fun v => ih v fun ω => (hn ω).trans_eq ?_)).mono ?_ (by nlinarith [p.hl])
    --> v : V;  ω : Ω  ⊢ ∑ v, k0 v + (n + 1) = ∑ v, (k0 + Pi.single u 1) v + n
    · simp [sum_add_distrib]; /-> ⊢ ∑ v, k0 v + (n + 1) = ∑ v, k0 v + 1 + n -/ omega
    --> ⊢ ∀ (ω : Ω) (k : V → ℕ), Lat (φ ω) u k → φ ω u k ∨ ∃ v ∈ nbrs u, ∃ k', Lat (φ ω) v k' ∧ k = Pi.single u 1 + k'
    · rintro ω k (e | ⟨hv, e⟩); /-> ω : Ω;  k : V → ℕ;  e : φ ω u k -/ exacts [.inl e, .inr ⟨_, hv, _, e, rfl⟩]

lemma lat_mono {φ ψ : V → (V → ℕ) → Prop} {χ : (V → ℕ) → Prop} {a k} (l : Lat φ a k) (h : ∀ b k, φ b k → χ k ∨ ψ b k) :
    (∃ k' ≤ k, χ k') ∨ Lat ψ a k := by
  induction l with
  --> e : φ a✝ k✝  ⊢ (∃ k' ≤ k✝, χ k') ∨ Lat ψ a✝ k✝
  | here e => exact (h _ _ e).imp (⟨_, le_rfl, ·⟩) .here
  --> hb : b✝ ∈ nbrs a✝¹;  a✝ : Lat φ b✝ k✝;  ih : (∃ k' ≤ k✝, χ k') ∨ Lat ψ b✝ k✝
  --> ⊢ (∃ k' ≤ Pi.single a✝¹ 1 + k✝, χ k') ∨ Lat ψ a✝¹ (Pi.single a✝¹ 1 + k✝)
  | step hb _ ih => exact ih.imp (fun ⟨k, h1, h2⟩ => ⟨k, h1.trans le_add_self, h2⟩) (.step hb)

lemma Cost.upper (h : T.Cost z E c k0) : T.Cost z (fun ω k => ∃ k' ≤ k, E ω k') c k0 := fun a b =>
  le_trans (μ.P_mono fun ω ⟨h1, _, ⟨k, hk, e⟩, h2⟩ => ⟨h1, k, e, (add_le_add le_rfl hk).trans h2⟩) (h a b)

variable (T)

lemma up (j : ℕ) (hz : z + j < H) (a : V) (k0) : T.Cost z (fun ω => Up (T.C ω) j z a) (p.rate ^ j * p.g1) k0 := by
  induction j generalizing z a k0 with
  --> hz : z + 0 < H  ⊢ T.Cost z (fun ω => Up (T.C ω) 0 z a) (p.rate ^ 0 * p.g1) k0
  | zero => exact ((T.triv hz).layer a a).mono (fun _ _ e => ⟨e, e, trivial⟩) (by simp [TubePar.g])
  | succ j ih =>
    --> ih : ∀ {z : ℕ}, z + j < H → ∀ (a : V) (k0 : V → ℕ), T.Cost z (fun ω => Up (T.C ω) j z a) (p.rate ^ j * p.g1) k0
    --> hz : z + (j + 1) < H  ⊢ T.Cost z (fun ω => Up (T.C ω) (j + 1) z a) (p.rate ^ (j + 1) * p.g1) k0
    have h1 (b k0) := (@ih (z + 1) (by omega) b k0).layer a b
    --> h1 : ∀ (b : V) (k0 : V → ℕ), T.Cost z (fun ω k => T.C ω z a ∧ T.C ω z b ∧ Up (T.C ω) j (z + 1) b k) (p.g a b * (p.rate ^ j * p.g1)) k0
    have c0 := mul_nonneg p.g2_nn (mul_nonneg (pow_nonneg p.rate_nn j) p.g1_nn)
    --> c0 : 0 ≤ p.g2 * (p.rate ^ j * p.g1)
    have h2 (b k0) : T.Cost z (fun ω k => a ≠ b ∧ T.C ω z a ∧ T.C ω z b ∧ Up (T.C ω) j (z + 1) b k) (p.g2 * (p.rate ^ j * p.g1)) k0 := by
      by_cases e : a = b
      --> e : a = b
      · exact T.never c0 fun _ _ h => h.1.1 e
      --> e : ¬a = b
      · exact (h1 b k0).mono (fun _ _ => And.right) (by simp [TubePar.g, e])
    refine ((h1 a k0).upper.or (step a (mul_nonneg p.l_nn c0) (lat c0 h2))).mono ?_ (le_of_eq ?_)
    --> ⊢ ∀ (ω : Ω) (k : V → ℕ), Up (T.C ω) (j + 1) z a k → (∃ k' ≤ k, T.C ω z a ∧ T.C ω z a ∧ Up (T.C ω) j (z + 1) a k') ∨ ∃ v ∈ nbrs a, ∃ k', Lat (fun v k => a ≠ v ∧ T.C ω z a ∧ T.C ω z v ∧ Up (T.C ω) j (z + 1) v k) v k' ∧ k = Pi.single a 1 + k'
    · rintro ω k ⟨ha, l⟩
      --> ω : Ω;  k : V → ℕ;  ha : T.C ω z a;  l : Lat (fun b k => T.C ω z b ∧ Up (T.C ω) j (z + 1) b k) a k
      refine (lat_mono (ψ := fun b k => a ≠ b ∧ T.C ω z a ∧ T.C ω z b ∧ Up (T.C ω) j (z + 1) b k) l fun b k e => ?_).imp_right ?_
      --> l : Lat (fun b k => T.C ω z b ∧ Up (T.C ω) j (z + 1) b k) a k✝;  b : V
      --> e : T.C ω z b ∧ Up (T.C ω) j (z + 1) b k
      --> ⊢ T.C ω z a ∧ T.C ω z a ∧ Up (T.C ω) j (z + 1) a k ∨ a ≠ b ∧ T.C ω z a ∧ T.C ω z b ∧ Up (T.C ω) j (z + 1) b k
      · by_cases hb : a = b; /-> hb : a = b -/ exacts [.inl ⟨ha, hb ▸ e⟩, .inr ⟨hb, ha, e⟩]
      --> ⊢ Lat (fun b k => a ≠ b ∧ T.C ω z a ∧ T.C ω z b ∧ Up (T.C ω) j (z + 1) b k) a k → …
      · rintro (e | ⟨hv, e⟩); /-> e : a ≠ a ∧ T.C ω z a ∧ T.C ω z a ∧ Up (T.C ω) j (z + 1) a k -/ exacts [(e.1 rfl).elim, ⟨_, hv, _, e, rfl⟩]
    --> ⊢ p.g a a * (p.rate ^ j * p.g1) + 4 * p.s * (p.l * (p.g2 * (p.rate ^ j * p.g1))) = p.rate ^ (j + 1) * p.g1
    · simp only [TubePar.g, if_true, TubePar.rate, pow_succ]; /-> ⊢ p.g1 * ((p.g1 + 4 * p.s * p.l * p.g2) ^ j * p.g1) + 4 * p.s * (p.l * (p.g2 * ((p.g1 + 4 * p.s * p.l * p.g2) ^ j * p.g1))) = (p.g1 + 4 * p.s * p.l * p.g2) ^ j * (p.g1 + 4 * p.s * p.l * p.g2) * p.g1 -/ ring

def Con (z j : ℕ) (a b : V) (ω : Ω) : Prop :=
  a ≠ b ∧ (∀ y ≤ z, T.C ω y a) ∧ T.C ω z b ∧ ∃ k ≤ T.kf ω, Lat (fun b k => T.C ω z b ∧ Up (T.C ω) j (z + 1) b k) b k

theorem con (j : ℕ) (hz : z + 1 + j < H) (a b : V) : μ.P (T.Con z j a b) ≤ p.g1 ^ z * p.g2 * (p.l * (p.rate ^ j * p.g1)) := by
  have := p.g1_nn; have := p.g2_nn; have := p.l_nn; have := p.rate_nn
  --> this✝² : 0 ≤ p.g1;  this✝¹ : 0 ≤ p.g2;  this✝ : 0 ≤ p.l;  this : 0 ≤ p.rate
  by_cases e : a = b
  --> e : a = b
  · simp [Pr.P, Con, e]; /-> ⊢ 0 ≤ p.g1 ^ z * p.g2 * (p.l * (p.rate ^ j * p.g1)) -/ positivity
  --> e : ¬a = b
  refine le_trans (μ.P_mono fun ω ⟨_, h1, h2, k, hk, l⟩ => ⟨fun y hy => ⟨h1 y (by omega), ?_⟩, k, l, by simpa⟩)
    ((lat (T := T) (k0 := 0) (φ := fun ω b k => T.C ω z b ∧ Up (T.C ω) j (z + 1) b k) (c := p.rate ^ j * p.g1) (by positivity)
      (fun v k0 => (T.up j hz v k0).mono (fun _ _ => And.right) le_rfl) b (fun _ => a) fun y => if y = z then b else a).trans_eq ?_)
  swap
  --> ω : Ω;  x✝ : T.Con z j a b ω;  left✝ : a ≠ b;  h1 : ∀ y ≤ z, T.C ω y a;  h2 : T.C ω z b;  k : V → ℕ
  --> hk : k ≤ T.kf ω;  l : Lat (fun b k => T.C ω z b ∧ Up (T.C ω) j (z + 1) b k) b k;  y : ℕ
  --> hy : y < z + 1  ⊢ T.C ω y (if y = z then b else a)
  · split_ifs with e; /-> e : y = z  ⊢ T.C ω y b -/ exacts [e ▸ h2, h1 y (by omega)]
  --> ⊢ ((∏ y ∈ range (z + 1), p.g a (if y = z then b else a)) * p.s ^ ∑ v, 0 v) * (p.l * (p.rate ^ j * p.g1)) = …
  · rw [prod_range_succ, prod_congr rfl fun y hy => by rw [if_neg (mem_range.1 hy).ne]]
    --> ⊢ ((∏ y ∈ range z, p.g a a) * p.g a (if z = z then b else a) * p.s ^ ∑ v, 0 v) * (p.l * (p.rate ^ j * p.g1)) = …
    simp [TubePar.g, e]

end Cover

end
end Ising

end

section -- T.Tube




/-! The slab with an interface is almost as heavy as the twisted ring. -/
namespace Ising
open Finset
noncomputable section
set_option maxHeartbeats 200000
set_option autoImplicit false

structure TubeFacts (p : TubePar) (h : ℕ) : Prop where
  one : PolySum area p.g1
  two : p.g1 + p.g1 * p.g1 ≤ p.g2
  seg : X ^ 2 * Real.exp (0.01061 * (h + 1)) ≤ p.s

section
variable {V : Type} [AddCommGroup V] [HasE V] [Fintype V] [DecidableEq V] {h : ℕ} {p : TubePar}

lemma TubeFacts.family (F : TubeFacts p h) (a b : V) : ∃ W : Finset (Finset (V → Sp)),
    ∑ D ∈ W, ∏ γ ∈ D, kk (grad γ) ≤ p.g a b ∧ ∀ η, Good η ∧ sea η = 0 → η a = 1 → η b = 1 → ∃ D ∈ W, D ⊆ dec η := by
  let C (a b : V) := {γ ∈ contours V | γ a = 1 ∧ γ b = 1}
  have e (a b) : ∑ γ ∈ C a b, kk (grad γ) = ∑ γ ∈ contours V, kk (grad γ) * ind (γ a = 1 ∧ γ b = 1) := by
    simp only [C, sum_filter, mul_comm (kk _), ind_mul]
  have h1 (a) : ∑ γ ∈ C a a, kk (grad γ) ≤ p.g1 := by simpa only [e, and_self] using F.one.one (fun _ => le_rfl) a
  have h2 : ∑ D ∈ (C a b).image fun γ => {γ}, ∏ γ ∈ D, kk (grad γ) = ∑ γ ∈ C a b, kk (grad γ) := by simp
  have cov (η : V → Sp) (g : Good η ∧ sea η = 0) (a) (ha : η a = 1) := g.1.cover (v := a) (by simp [ha, g.2])
  --> cov : ∀ (η : V → Sp), Good η ∧ sea η = 0 → ∀ (a : V), η a = 1 → ∃ γ ∈ dec η, γ a = 1
  by_cases hab : a = b
  --> hab : a = b
  · subst hab
    --> h2 : ∑ D ∈ image (fun γ => {γ}) (C a a), ∏ γ ∈ D, kk (grad γ) = ∑ γ ∈ C a a, kk (grad γ)
    --> ⊢ ∃ W, ∑ D ∈ W, ∏ γ ∈ D, kk (grad γ) ≤ p.g a a ∧ ∀ (η : V → Sp), Good η ∧ sea η = 0 → η a = 1 → η a = 1 → ∃ D ∈ W, D ⊆ dec η
    refine ⟨_, h2.trans_le (by simpa [TubePar.g] using h1 a), fun η g ha _ => ?_⟩
    --> η : V → Sp;  g : Good η ∧ sea η = 0;  ha x✝ : η a = 1
    --> ⊢ ∃ D ∈ image (fun γ => {γ}) (C a a), D ⊆ dec η
    obtain ⟨γ, h, e⟩ := cov η g a ha
    --> F : TubeFacts p h✝;  γ : V → Sp;  h : γ ∈ dec η;  e : γ a = 1
    exact ⟨{γ}, by simp [C, e, dec_sub η h], by simpa⟩
  --> hab : ¬a = b
  have nn (D : Finset (V → Sp)) : 0 ≤ ∏ γ ∈ D, kk (grad γ) := prod_nonneg fun _ _ => kk_nn _
  refine ⟨univ.biUnion ![(C a b).image fun γ => {γ}, {x ∈ C a a ×ˢ C b b | x.1 ≠ x.2}.image fun x => {x.1, x.2}], ?_, fun η g ha hb => ?_⟩
  --> ⊢ ∑ D ∈ univ.biUnion ![image (fun γ => {γ}) (C a b), image (fun x => {x.1, x.2}) ({x ∈ C a a ×ˢ C b b | x.1 ≠ x.2})], ∏ γ ∈ D, kk (grad γ) ≤ p.g a b
  · grw [sum_biUnion_le _ _ nn, Fin.sum_univ_two]
    --> ⊢ ∑ j ∈ … 0, ∏ γ ∈ j, kk (grad γ) + ∑ j ∈ ![image (fun γ => {γ}) (C a b), image (fun x => {x.1, x.2}) ({x ∈ C a a ×ˢ C b b | x.1 ≠ x.2})] 1, ∏ γ ∈ j, kk (grad γ) ≤ p.g a b
    simp only [Matrix.cons_val]
    --> ⊢ ∑ j ∈ image (fun γ => {γ}) (C a b), ∏ γ ∈ j, kk (grad γ) + ∑ j ∈ …, ∏ γ ∈ j, kk (grad γ) ≤ p.g a b
    grw [h2, sum_le_sum_of_subset_of_nonneg (s := C a b) (t := C a a) (monotone_filter_right _ (by tauto)) (by simp), h1, sum_image_le_of_nonneg fun D _ => nn D, sum_congr rfl fun x hx => prod_pair (mem_filter.1 hx).2,
      sum_le_sum_of_subset_of_nonneg (filter_subset _ _) fun _ _ _ => mul_nonneg (kk_nn _) (kk_nn _)]
    --> ⊢ p.g1 + ∑ i ∈ C a a ×ˢ C b b, kk (grad i.1) * kk (grad i.2) ≤ p.g a b
    have := mul_le_mul (h1 a) (h1 b) (sum_nonneg fun _ _ => kk_nn _) p.g1_nn
    --> this : (∑ γ ∈ C a a, kk (grad γ)) * ∑ γ ∈ C b b, kk (grad γ) ≤ p.g1 * p.g1
    rw [sum_mul_sum, ← sum_product'] at this
    --> this : ∑ x ∈ C a a ×ˢ C b b, kk (grad x.1) * kk (grad x.2) ≤ p.g1 * p.g1
    rw [TubePar.g, if_neg hab]; /-> ⊢ p.g1 + ∑ i ∈ C a a ×ˢ C b b, kk (grad i.1) * kk (grad i.2) ≤ p.g2 -/ linarith [F.two]
  --> η : V → Sp;  g : Good η ∧ sea η = 0;  ha : η a = 1;  hb : η b = 1
  --> ⊢ ∃ D ∈ univ.biUnion ![image (fun γ => {γ}) (C a b), image (fun x => {x.1, x.2}) ({x ∈ C a a ×ˢ C b b | x.1 ≠ x.2})], D ⊆ dec η
  obtain ⟨γ, h, e⟩ := cov η g a ha
  --> F : TubeFacts p h✝;  γ : V → Sp;  h : γ ∈ dec η;  e : γ a = 1
  obtain ⟨γ', h', e'⟩ := cov η g b hb
  --> γ' : V → Sp;  h' : γ' ∈ dec η;  e' : γ' b = 1
  refine ⟨{γ, γ'}, mem_biUnion.2 ?_, by simp [insert_subset_iff, h, h']⟩
  --> ⊢ ∃ a_1 ∈ univ, {γ, γ'} ∈ … a_1
  by_cases ne : γ = γ'
  --> ne : γ = γ'
  · subst ne; /-> h' : γ ∈ dec η;  e' : γ b = 1  ⊢ ∃ a_1 ∈ univ, {γ, γ} ∈ … -/ exact ⟨0, by simp [C, e, e', dec_sub η h]⟩
  --> ne : ¬γ = γ'
  · exact ⟨1, mem_univ _, mem_image.2 ⟨(γ, γ'), by simp [C, e, e', dec_sub η h, dec_sub η h', ne], rfl⟩⟩

def minus (η : Slab h V) (y : ℕ) (v : V) : Prop := Calm η ∧ η (Fin.ofNat _ y) v = 1

def rooted (t : Sp) (η : Slab h V) (v : V) : Prop := ¬∀ y ≤ h, minus η y v

lemma floating_face (t : Sp) {η : Slab h V} (c : Calm η) : floating (minus η) (rooted t η) h ≤ fun v => #(ones (face t (col η v))) / 2 := fun v => by
  --> ⊢ floating (minus η) (rooted t η) h v ≤ (fun v => #(ones (face t (col η v))) / 2) v
  classical
  suffices 2 * floating (minus η) (rooted t η) h v ≤ #(ones (face t (col η v))) by dsimp only; /-> this : 2 * floating (minus η) (rooted t η) h v ≤ #(ones (face t (col η v)))  ⊢ floating (minus η) (rooted t η) h v ≤ #(ones (face t (col η v))) / 2 -/ omega
  have e (z : Fin (h + 1)) : minus η z v ↔ η z v = 1 := by simp [minus, c]
  grw [floating_le (B := rooted t η) v (fun a => a.1 a.2) (t = 1) fun _ a b => a (b h le_rfl), ones, card_filter, Fin.sum_univ_succ, sum_range, add_comm]
  --> ⊢ ((if (minus η h v ↔ minus η 0 v) ↔ t = 1 then 1 else 0) + ∑ i, if minus η (↑i) v ↔ minus η (↑i + 1) v then 0 else 1) ≤ (if face t (col η v) 0 = 1 then 1 else 0) + ∑ i, if face t (col η v) i.succ = 1 then 1 else 0
  refine (congrArg₂ _ (if_congr ((iff_congr (iff_congr (e (Fin.last h)) (e 0)) .rfl).trans ?_) rfl rfl)
    (sum_congr rfl fun z _ => (ite_not ..).symm.trans (if_congr ((iff_congr (e z.castSucc) (e z.succ)).not.trans ?_) rfl rfl))).le
  --> ⊢ ((η (Fin.last h) v = 1 ↔ η 0 v = 1) ↔ t = 1) ↔ face t (col η v) 0 = 1
  · simp [face, eq_neg_of_add_eq_zero_left (Fin.last_add_one h), (by decide : ∀ a b t : Sp, ((a = 1 ↔ b = 1) ↔ t = 1) ↔ a + b + t = 1)]
  --> z : Fin h;  x✝ : z ∈ univ  ⊢ ¬(η z.castSucc v = 1 ↔ η z.succ v = 1) ↔ face t (col η v) z.succ = 1
  · simp [face, eq_sub_of_add_eq (Fin.coeSucc_eq_succ (a := z)), (by decide : ∀ a b : Sp, ¬(a = 1 ↔ b = 1) ↔ a + b = 1)]

lemma exists_cut (t : Sp) {μ : Pr (Slab h V)} (T : Cover V μ p (h + 1)) (hC : T.C = minus) (hk : T.kf = fun η v => #(ones (face t (col η v))) / 2)
    (η : Slab h V) : ∃ A : Slab (h + 1) V, (A 0 * close t η 0 = close t η 0 ∧ A (Fin.last _) = 0) ∧ ind (Calm η) * #(cut (close t η) A) ≤
      ∑ v, ind (∀ y ≤ h, minus η y v) + ∑ z ∈ range h, ∑ b : V × Fin 2, (ind (T.Con z (h - 1 - z) b.1 (b.1 + HasE.e b.2) η) + ind (T.Con z (h - 1 - z) (b.1 + HasE.e b.2) b.1 η)) := by
  classical
  by_cases c : Calm η
  swap
  --> c : ¬Calm η
  · exact ⟨Fin.cons 1 0, by simp, by simpa [c] using add_nonneg (sum_ind_nn _ _) <| sum_nonneg fun _ _ => sum_nonneg fun _ _ => add_nonneg (ind_nn _) (ind_nn _)⟩
  --> c : Calm η
  obtain ⟨A, a1, a2, a3, a4, a5⟩ := exists_region (minus η) (rooted t η) h fun _ a => a.1 a.2
  --> A : ℕ → V → Prop;  a1 : ∀ (v : V), ¬A h v;  a2 : ∀ (y : ℕ) (v : V), A y v → minus η y v
  --> a3 : ∀ y < h, ∀ (v : V), minus η y v → minus η (y + 1) v → (A y v ↔ A (y + 1) v)
  --> a4 : ∀ (v : V), rooted t η v → minus η 0 v → A 0 v
  --> a5 : ∀ y ≤ h, ∀ (a b : V), b ∈ nbrs a → A y a → minus η y b → ¬A y b → Anchored (minus η) (rooted t η) a y ∧ Wit (minus η) h (floating (minus η) (rooted t η) h) b y
  have e (z v) : η z v = if minus η z v then 1 else 0 := by rcases (η z v).cases with e | e <;> simp [minus, c, e]
  refine ⟨Fin.cons (close t η 0) fun z v => if A z v then 1 else 0, ⟨funext fun v => (by decide : ∀ a : Sp, a * a = a) _, by ext; simp [a1]⟩, ?_⟩
  --> ⊢ ind (Calm η) * ↑(#(cut (close t η) (Fin.cons (close t η 0) fun z v => if A (↑z) v then 1 else 0))) ≤ …
  have con (z) (hz : z < h) (a b) (hb : b ∈ nbrs a) (h1 : A z a) (h2 : minus η z b) (h3 : ¬A z b) : T.Con z (h - 1 - z) a b η := by
    obtain ⟨h4, w⟩ := a5 z hz.le a b hb h1 h2 h3
    --> h4 : Anchored (minus η) (rooted t η) a z;  w : Wit (minus η) h (floating (minus η) (rooted t η) h) b z
    rw [Cover.Con, hC, hk]
    --> ⊢ a ≠ b ∧ (∀ y ≤ z, minus η y a) ∧ minus η z b ∧ ∃ k ≤ (fun η v => #(ones (face t (col η v))) / 2) η, Lat (fun b k => minus η z b ∧ Up (minus η) (h - 1 - z) (z + 1) b k) b k
    exact ⟨fun e => h3 (e ▸ h1), h4.2, h2, w.mono (floating_face t c) _ _ le_rfl (by omega)⟩
  rw [ind_pos c, one_mul, cut, ← sum_ind, Fintype.sum_prod_type_right, Fintype.sum_sum_type, sum_comm (s := range h)]
  --> ⊢ ∑ a₁, ∑ x, ind (dd (close t η) (x, Sum.inl a₁) = 0 ∧ dd … (x, Sum.inl a₁) ≠ 0) + ∑ a₂, ∑ x, ind (dd (close t η) (x, Sum.inr a₂) = 0 ∧ dd (Fin.cons (close t η 0) fun z v => if A (↑z) v then 1 else 0) (x, Sum.inr a₂) ≠ 0) ≤ ∑ v, ind (∀ y ≤ h, minus η y v) + ∑ y, ∑ x ∈ range h, (ind (T.Con x (h - 1 - x) y.1 (y.1 + HasE.e y.2) η) + ind (T.Con x (h - 1 - x) (y.1 + HasE.e y.2) y.1 η))
  refine add_le_add ?_ ?_
  swap
  --> ⊢ ∑ a₂, ∑ x, ind (dd (close t η) (x, Sum.inr a₂) = 0 ∧ dd (Fin.cons (close t η 0) fun z v => if A (↑z) v then 1 else 0) (x, Sum.inr a₂) ≠ 0) ≤ ∑ y, ∑ x ∈ range h, (ind (T.Con x (h - 1 - x) y.1 (y.1 + HasE.e y.2) η) + ind (T.Con x (h - 1 - x) (y.1 + HasE.e y.2) y.1 η))
  · refine sum_le_sum fun ⟨v, i⟩ _ => ?_
    --> x✝¹ : V × Fin 2;  v : V;  i : Fin 2;  x✝ : (v, i) ∈ univ
    --> ⊢ ∑ x, ind (dd (close t η) (x, Sum.inr (v, i)) = 0 ∧ dd … (x, Sum.inr (v, i)) ≠ 0) ≤ ∑ x ∈ range h, (ind (T.Con x (h - 1 - x) (v, i).1 ((v, i).1 + HasE.e (v, i).2) η) + ind (T.Con x (h - 1 - x) ((v, i).1 + HasE.e (v, i).2) (v, i).1 η))
    rw [Fin.sum_univ_castSucc, ind_neg (by simp [grad, a1]), add_zero, sum_range]
    --> ⊢ ∑ i_1, ind (dd (close t η) (i_1.castSucc, Sum.inr (v, i)) = 0 ∧ dd … (i_1.castSucc, Sum.inr (v, i)) ≠ 0) ≤ ∑ i_1, (ind (T.Con (↑i_1) (h - 1 - ↑i_1) (v, i).1 ((v, i).1 + HasE.e (v, i).2) η) + ind (T.Con (↑i_1) (h - 1 - ↑i_1) ((v, i).1 + HasE.e (v, i).2) (v, i).1 η))
    refine sum_le_sum fun z _ => ?_
    --> z : Fin h;  x✝ : z ∈ univ
    --> ⊢ ind (dd (close t η) (z.castSucc, Sum.inr (v, i)) = 0 ∧ dd … (z.castSucc, Sum.inr (v, i)) ≠ 0) ≤ ind (T.Con (↑z) (h - 1 - ↑z) (v, i).1 ((v, i).1 + HasE.e (v, i).2) η) + ind (T.Con (↑z) (h - 1 - ↑z) ((v, i).1 + HasE.e (v, i).2) (v, i).1 η)
    have h1 := con z z.2 v (v + HasE.e i) (mem_biUnion.2 ⟨i, by simp⟩)
    --> h1 : A (↑z) v → minus η (↑z) (v + HasE.e i) → ¬A (↑z) (v + HasE.e i) → T.Con (↑z) (h - 1 - ↑z) v (v + HasE.e i) η
    have h2 := con z z.2 (v + HasE.e i) v (mem_biUnion.2 ⟨i, by simp⟩)
    --> h2 : A (↑z) (v + HasE.e i) → minus η (↑z) v → ¬A (↑z) v → T.Con (↑z) (h - 1 - ↑z) (v + HasE.e i) v η
    have h3 := a2 z v; have h4 := a2 z (v + HasE.e i)
    --> h3 : A (↑z) v → minus η (↑z) v;  h4 : A (↑z) (v + HasE.e i) → minus η (↑z) (v + HasE.e i)
    simp only [dd_inr, close, Fin.cons_succ, grad, e, Fin.val_castSucc, Ne, sp_eq_zero]
    --> ⊢ ind (((if minus η (↑z) v then 1 else 0) = if minus η (↑z) (v + HasE.e i) then 1 else 0) ∧ ¬(if A (↑z) v then 1 else 0) = if A (↑z) (v + HasE.e i) then 1 else 0) ≤ ind (T.Con (↑z) (h - 1 - ↑z) v (v + HasE.e i) η) + ind (T.Con (↑z) (h - 1 - ↑z) (v + HasE.e i) v η)
    clear * - h1 h2 h3 h4
    by_cases A z v <;> by_cases A z (v + HasE.e i) <;> refine ind_le (add_nonneg (ind_nn _) (ind_nn _)) ?_ <;> simp_all
  --> ⊢ … ≤ ∑ v, ind (∀ y ≤ h, minus η y v)
  refine sum_le_sum fun v _ => ?_
  --> v : V;  x✝ : v ∈ univ
  --> ⊢ ∑ x, ind (dd (close t η) (x, Sum.inl v) = 0 ∧ dd … (x, Sum.inl v) ≠ 0) ≤ ind (∀ y ≤ h, minus η y v)
  rw [Fin.sum_univ_succ, sum_eq_zero fun z _ => ind_neg ?_, add_zero]
  --> ⊢ ind (dd (close t η) (0, Sum.inl v) = 0 ∧ dd … (0, Sum.inl v) ≠ 0) ≤ ind (∀ y ≤ h, minus η y v)
  · have := a4 v; have := a2 0 v
    --> this✝ : rooted t η v → minus η 0 v → A 0 v;  this : A 0 v → minus η 0 v
    refine ind_mono ?_
    --> ⊢ dd (close t η) (0, Sum.inl v) = 0 ∧ … → ∀ y ≤ h, minus η y v
    simp only [dd_inl, Fin.castSucc_zero, Fin.cons_zero, Fin.cons_succ, Ne, sp_eq_zero]
    --> ⊢ (close t η 0 v = close t η (Fin.succ 0) v ∧ ¬close t η 0 v = if A (↑0) v then 1 else 0) → ∀ y ≤ h, minus η y v
    rw [show close t η (Fin.succ 0) = η 0 from rfl, e 0]
    --> ⊢ ((close t η 0 v = if minus η (↑0) v then 1 else 0) ∧ …) → ∀ y ≤ h, minus η y v
    simp [rooted] at *; /-> a4 : ∀ (v : V), ∀ x ≤ h, ¬minus η x v → minus η 0 v → A 0 v;  x✝ : True;  this : ∀ x ≤ h, ¬minus η x v → minus η 0 v → A 0 v  ⊢ (close t η 0 v = if minus η 0 v then 1 else 0) → (¬close t η 0 v = if A 0 v then 1 else 0) → ∀ y ≤ h, minus η y v -/ grind
  --> z : Fin h;  x✝ : z ∈ univ  ⊢ ¬(dd (close t η) (z.succ, Sum.inl v) = 0 ∧ dd … (z.succ, Sum.inl v) ≠ 0)
  · have := a3 z z.2 v; have := a2 z v; have := a2 (z + 1) v
    --> this✝¹ : minus η (↑z) v → minus η (↑z + 1) v → (A (↑z) v ↔ A (↑z + 1) v)
    --> this✝ : A (↑z) v → minus η (↑z) v;  this : A (↑z + 1) v → minus η (↑z + 1) v
    simp [close, e, sp_eq_zero]; /-> ⊢ ((if minus η (↑z) v then 1 else 0) = if minus η (↑z + 1) v then 1 else 0) → (if A (↑z) v then 1 else 0) = if A (↑z + 1) v then 1 else 0 -/ grind
end

variable {h m n : ℕ} [NeZero m] [NeZero n] {p : TubePar} {t : Sp}

lemma TubeFacts.base (F : TubeFacts p h) (T : Nice m n) {w} (W : Weight w) (hw : ∀ c, w c ≤ wN h t c)
    (z) (hz : z ≤ h + 1) (a b : ℕ → Tor m n) (k : Tor m n → ℕ) :
    (W.gibbs (Tor m n)).P (fun η => (∀ y < z, minus η y (a y) ∧ minus η y (b y)) ∧ k ≤ fun v => #(ones (face t (col η v))) / 2) ≤
      (∏ y ∈ range z, p.g (a y) (b y)) * p.s ^ ∑ v, k v := by
  have s0 := p.s_nn
  --> s0 : 0 ≤ p.s
  have h1 := dec_le (η := id) _ (prod_nonneg fun _ _ => by positivity) <|
    W.master T.em T.en (fun v c => k v ≤ #(ones (face t c)) / 2) (p.s ^ k ·) (fun _ => by positivity) fun v => by
      --> v : Tor m n
      --> ⊢ (ZC (Tor m n) fun s => w s * ind (k v ≤ #(ones (face t s)) / 2)) ≤ (p.s ^ k v) ^ (m * n) * ZC (Tor m n) w
      by_cases e : k v = 0; /-> e : k v = 0 -/ · simp [e]
      --> e : ¬k v = 0
      have x0 := X_nn
      --> x0 : 0 ≤ X
      grw [← W.one_le, ZC_mono (w' := fun _ => 1 * (X ^ 2) ^ k v) (fun _ => mul_nonneg (W.nn _) (ind_nn _)), ZC_smul,
        free_layers T.em T.en T.poly T.large, ← F.seg, ← mul_pow]
      --> ⊢ (Real.exp (1061e-5 * ↑(Fintype.card (Fin (h + 1)))) * (X ^ 2) ^ k v) ^ Fintype.card (Tor m n) ≤ ((X ^ 2 * Real.exp (1061e-5 * (↑h + 1))) ^ k v) ^ (m * n) * 1
      · simp only [Fintype.card_prod, Fintype.card_fin, mul_one, Nat.cast_succ]
        --> ⊢ (Real.exp (1061e-5 * (↑h + 1)) * (X ^ 2) ^ k v) ^ (m * n) ≤ …
        rw [mul_pow (X ^ 2), mul_comm]; gcongr
        --> ⊢ Real.exp (1061e-5 * (↑h + 1)) ≤ Real.exp (1061e-5 * (↑h + 1)) ^ k v
        exact le_self_pow₀ (Real.one_le_exp (by positivity)) e
      --> ⊢ ∀ (c : Fin (h + 1) → Sp), w c * ind (k v ≤ #(ones (face t c)) / 2) ≤ 1 * (X ^ 2) ^ k v
      · intro c; rw [ind]; split_ifs with e
        --> c : Fin (h + 1) → Sp;  e : k v ≤ #(ones (face t c)) / 2  ⊢ w c * 1 ≤ 1 * (X ^ 2) ^ k v
        · grw [mul_one, one_mul, hw, wN_eq]; /-> ⊢ (X ^ 2) ^ (#(ones (face t c)) / 2) ≤ (X ^ 2) ^ k v -/ exact pow_le_pow_of_le_one (sq_nonneg X) (pow_le_one₀ X_nn X_le_one) e
        --> c : Fin (h + 1) → Sp;  e : ¬k v ≤ #(ones (face t c)) / 2  ⊢ w c * 0 ≤ 1 * (X ^ 2) ^ k v
        · rw [mul_zero]; /-> ⊢ 0 ≤ 1 * (X ^ 2) ^ k v -/ positivity
  --> h1 : ∀ (D : Fin (h + 1) → Finset (Tor m n → Sp)), ((Weight.gibbs (Tor m n) W).P fun ω => (∀ (v : Tor m n), k v ≤ #(ones (face t (col ω v))) / 2) ∧ ∀ (z : Fin (h + 1)), D z ⊆ dec (id ω z)) ≤ (∏ z, ∏ γ ∈ D z, kk (grad γ)) * ∏ i, p.s ^ k i
  choose D d1 d2 using F.family (V := Tor m n)
  --> D : Tor m n → Tor m n → Finset (Finset (Tor m n → Sp))
  --> d1 : ∀ (a b : Tor m n), ∑ D ∈ D a b, ∏ γ ∈ D, kk (grad γ) ≤ p.g a b
  --> d2 : ∀ (a b : Tor m n) (η : Tor m n → Sp), Good η ∧ sea η = 0 → η a = 1 → η b = 1 → ∃ D_1 ∈ D a b, D_1 ⊆ dec η
  refine (Pr.union _ (Fintype.piFinset fun y : Fin (h + 1) => if y < z then D (a y) (b y) else {∅}) _ ?_).trans
    ((sum_le_sum fun D _ => h1 D).trans ?_)
  --> ⊢ ∀ (ω : Fin (h + 1) → Tor m n → Sp), ((∀ y < z, minus ω y (a y) ∧ minus ω y (b y)) ∧ k ≤ fun v => #(ones (face t (col ω v))) / 2) → ∃ i ∈ Fintype.piFinset fun y => if ↑y < z then D (a ↑y) (b ↑y) else {∅}, (∀ (v : Tor m n), k v ≤ #(ones (face t (col ω v))) / 2) ∧ ∀ (z : Fin (h + 1)), i z ⊆ dec (id ω z)
  · rintro η ⟨c, hk⟩
    --> η : Fin (h + 1) → Tor m n → Sp;  c : ∀ y < z, minus η y (a y) ∧ minus η y (b y)
    --> hk : k ≤ fun v => #(ones (face t (col η v))) / 2
    --> ⊢ ∃ i ∈ …, (∀ (v : Tor m n), k v ≤ #(ones (face t (col η v))) / 2) ∧ ∀ (z : Fin (h + 1)), i z ⊆ dec (id η z)
    have (y : Fin (h + 1)) : ∃ d ∈ (if y < z then D (a y) (b y) else {∅}), d ⊆ dec (η y) := by
      split_ifs with e
      --> e : ↑y < z  ⊢ ∃ d ∈ D (a ↑y) (b ↑y), d ⊆ dec (η y)
      · exact d2 _ _ _ ((c y e).1.1 y) (by simpa using (c y e).1.2) (by simpa using (c y e).2.2)
      --> e : ¬↑y < z  ⊢ ∃ d ∈ {∅}, d ⊆ dec (η y)
      · simp
    choose d h2 h3 using this
    --> d : Fin (h + 1) → Finset (Tor m n → Sp)
    --> h2 : ∀ (y : Fin (h + 1)), d y ∈ if ↑y < z then D (a ↑y) (b ↑y) else {∅}
    --> h3 : ∀ (y : Fin (h + 1)), d y ⊆ dec (η y)
    exact ⟨d, Fintype.mem_piFinset.2 h2, hk, h3⟩
  --> ⊢ ∑ i ∈ Fintype.piFinset fun y => if ↑y < z then D (a ↑y) (b ↑y) else {∅}, (∏ z, ∏ γ ∈ i z, kk (grad γ)) * ∏ i, p.s ^ k i ≤ …
  rw [← sum_mul, ← prod_univ_sum _ fun _ D => ∏ γ ∈ D, kk (grad γ), prod_pow_eq_pow_sum,
    show range z = {y ∈ range (h + 1) | y < z} by ext; simp; omega, prod_filter, prod_range]
  --> ⊢ (∏ i, ∑ j ∈ if ↑i < z then D (a ↑i) (b ↑i) else {∅}, ∏ γ ∈ j, kk (grad γ)) * p.s ^ ∑ i, k i ≤ (∏ i, if ↑i < z then p.g (a ↑i) (b ↑i) else 1) * p.s ^ ∑ v, k v
  gcongr with y
  --> ⊢ ∀ i ∈ univ, 0 ≤ ∑ j ∈ if ↑i < z then D (a ↑i) (b ↑i) else {∅}, ∏ γ ∈ j, kk (grad γ)
  · exact fun _ _ => sum_nonneg fun _ _ => prod_nonneg fun _ _ => kk_nn _
  --> y : Fin (h + 1);  a✝ : y ∈ univ
  --> ⊢ ∑ j ∈ if ↑y < z then D (a ↑y) (b ↑y) else {∅}, ∏ γ ∈ j, kk (grad γ) ≤ if ↑y < z then p.g (a ↑y) (b ↑y) else 1
  · split_ifs; /-> h✝ : ↑y < z  ⊢ ∑ x ∈ D (a ↑y) (b ↑y), ∏ γ ∈ x, kk (grad γ) ≤ p.g (a ↑y) (b ↑y) -/ exacts [d1 _ _, by simp]

def TubePar.err (p : TubePar) (h : ℕ) : ℝ := 2.45 * p.g1 ^ (h + 1) + 9.8 * ∑ z ∈ range h, p.g1 ^ z * p.g2 * (p.l * (p.rate ^ (h - 1 - z) * p.g1))

theorem TubeFacts.tube (F : TubeFacts p h) (hh : h < 20) (T : Nice m n) :
    Real.exp (-500101 - p.err h * Fintype.card (Tor m n)) * ZR (Tor m n) (h + 1) (fun _ => t) * (TV (Tor m n) ^ (h + 1)) 0 0 ≤
      (TV (Tor m n) ^ (h + 1 + (h + 1))) 0 fun _ => t := by
  have G := ground_ring t hh
  --> G : Ground (wN h t) (grounds h t)
  obtain ⟨a, ha, hZ, hP⟩ := G.calm T (by simpa using hh)
  --> a : ℝ;  ha : 0 ≤ a;  hZ : Real.exp (-500100) * ZC (Tor m n) (wN h t) ≤ ZC (Tor m n) (wF (wN h t) a)
  --> hP : 0.98 ≤ (Weight.gibbs (Tor m n) ⋯).P Calm
  have hw (c) : wF (wN h t) a c ≤ wN h t c := mul_le_of_le_one_right (G.nn c) (by simp; /-> c : Fin (h + 1) → Sp  ⊢ 0 ≤ a * ↑(#(ones c)) -/ positivity)
  let C : Cover (Tor m n) _ p (h + 1) := ⟨minus, _, F.base T (G.field a) hw⟩
  choose A a1 a2 using exists_cut t C rfl rfl
  --> A : Slab h (Tor m n) → Slab (h + 1) (Tor m n)
  --> a1 : ∀ (η : Slab h (Tor m n)), A η 0 * close t η 0 = close t η 0 ∧ A η (Fin.last (h + 1)) = 0
  --> a2 : ∀ (η : Slab h (Tor m n)), ind (Calm η) * ↑(#(cut (close t η) (A η))) ≤ ∑ v, ind (∀ y ≤ h, minus η y v) + ∑ z ∈ range h, ∑ b, (ind (C.Con z (h - 1 - z) b.1 (b.1 + HasE.e b.2) η) + ind (C.Con z (h - 1 - z) (b.1 + HasE.e b.2) b.1 η))
  refine le_trans (mul_le_mul_of_nonneg_right ?_ zz_pos.le) (ring_le_slab (t.cases.imp (funext fun _ => ·) (funext fun _ => ·)) (fun σ => A (Fin.tail σ)) fun σ hσ => ?_)
  swap; /-> σ : Slab (h + 1) (Tor m n);  hσ : σ ∈ ring (h + 1) fun x => t  ⊢ A (Fin.tail σ) 0 * σ 0 = σ 0 ∧ A (Fin.tail σ) (Fin.last (h + 1)) = 0 -/ · rw [(mem_filter.1 hσ).2]; /-> ⊢ (A (Fin.tail σ) 0 * (σ (Fin.last (h + 1)) + fun x => t) = σ (Fin.last (h + 1)) + fun x => t) ∧ … -/ exact a1 _
  --> ⊢ … ≤ ∑ σ ∈ ring (h + 1) fun x => t, kk (dd σ) * (X ^ 2) ^ #(cut σ (A (Fin.tail σ)))
  have h1 : 2.45 * ((G.field a).gibbs (Tor m n)).E (fun η => ind (Calm η) * #(cut (close t η) (A η))) ≤ p.err h * Fintype.card (Tor m n) := by
    grw [Pr.mono _ a2]
    --> ⊢ (2.45 * (Weight.gibbs (Tor m n) ⋯).E fun ω => ∑ v, ind (∀ y ≤ h, minus ω y v) + ∑ z ∈ range h, ∑ b, (ind (C.Con z (h - 1 - z) b.1 (b.1 + HasE.e b.2) ω) + ind (C.Con z (h - 1 - z) (b.1 + HasE.e b.2) b.1 ω))) ≤ p.err h * ↑(Fintype.card (Tor m n))
    simp only [Pr.sum, Pr.add]
    --> ⊢ 2.45 * ((∑ i, (Weight.gibbs (Tor m n) ⋯).E fun ω => ind (∀ y ≤ h, minus ω y i)) + ∑ x ∈ range h, ∑ x_1, (((Weight.gibbs (Tor m n) ⋯).E fun ω => ind (C.Con x (h - 1 - x) x_1.1 (x_1.1 + HasE.e x_1.2) ω)) + (Weight.gibbs (Tor m n) ⋯).E fun ω => ind (C.Con x (h - 1 - x) (x_1.1 + HasE.e x_1.2) x_1.1 ω))) ≤ p.err h * ↑(Fintype.card (Tor m n))
    grw [sum_le_sum fun z hz => sum_le_sum fun b _ => add_le_add (C.con _ (by grind) _ _) (C.con _ (by grind) _ _)]
    --> ⊢ 2.45 * (… + ∑ i ∈ range h, ∑ i_1, (p.g1 ^ i * p.g2 * (p.l * (p.rate ^ (h - 1 - i) * p.g1)) + p.g1 ^ i * p.g2 * (p.l * (p.rate ^ (h - 1 - i) * p.g1)))) ≤ p.err h * ↑(Fintype.card (Tor m n))
    have full (v) : ((G.field a).gibbs (Tor m n)).P (fun η => ∀ y ≤ h, minus η y v) ≤ p.g1 ^ (h + 1) := by
      exact le_trans (Pr.P_mono _ fun η e => ⟨fun y hy => and_self_iff.2 (e y (by omega)), fun _ => Nat.zero_le _⟩)
        ((C.base _ le_rfl (fun _ => v) (fun _ => v) 0).trans_eq (by simp [TubePar.g]))
    grw [sum_le_sum fun v _ => full v]
    --> ⊢ 2.45 * (∑ i, p.g1 ^ (h + 1) + …) ≤ p.err h * ↑(Fintype.card (Tor m n))
    simp only [sum_const, ← smul_sum, sum_add_distrib, TubePar.err]
    --> ⊢ 2.45 * (#univ • p.g1 ^ (h + 1) + #univ • (∑ x ∈ range h, p.g1 ^ x * p.g2 * (p.l * (p.rate ^ (h - 1 - x) * p.g1)) + ∑ x ∈ range h, p.g1 ^ x * p.g2 * (p.l * (p.rate ^ (h - 1 - x) * p.g1)))) ≤ (2.45 * p.g1 ^ (h + 1) + 9.8 * ∑ x ∈ range h, p.g1 ^ x * p.g2 * (p.l * (p.rate ^ (h - 1 - x) * p.g1))) * ↑(Fintype.card (Tor m n))
    simp; /-> ⊢ 2.45 * (↑m * ↑n * p.g1 ^ (h + 1) + (↑m * ↑n * 2 * … + ↑m * ↑n * 2 * …)) ≤ … * (↑m * ↑n) -/ linarith
  have y0 := (mul_nonneg (by norm_num) (Pr.nonneg _ fun _ => mul_nonneg (ind_nn _) (Nat.cast_nonneg _))).trans h1
  --> y0 : 0 ≤ p.err h * ↑(Fintype.card (Tor m n))
  generalize p.err h * Fintype.card (Tor m n) = y at *
  --> y : ℝ
  --> h1 : (2.45 * (Weight.gibbs (Tor m n) ⋯).E fun η => ind (Calm η) * ↑(#(cut (close t η) (A η)))) ≤ y
  --> y0 : 0 ≤ y  ⊢ (Real.exp (-500101 - y) * ZR (Tor m n) (h + 1) fun x => t) ≤ …
  have h2 : Real.exp (-y) * Real.exp (-1) ≤ ((G.field a).gibbs (Tor m n)).E fun η => (X ^ 2) ^ #(cut (close t η) (A η)) := by
    refine le_trans ?_ (Pr.mono _ (f := fun η => Real.exp (-y) * ((1 + y) * ind (Calm η) - 2.4 * (ind (Calm η) * #(cut (close t η) (A η))))) fun η => ?_)
    --> ⊢ Real.exp (-y) * Real.exp (-1) ≤ (Weight.gibbs (Tor m n) ⋯).E fun η => Real.exp (-y) * ((1 + y) * ind (Calm η) - 2.4 * (ind (Calm η) * ↑(#(cut (close t η) (A η)))))
    · simp only [Pr.mul, Pr.sub]; gcongr
      --> ⊢ Real.exp (-1) ≤ ((1 + y) * (Weight.gibbs (Tor m n) ⋯).E fun ω => ind (Calm ω)) - 2.4 * (Weight.gibbs (Tor m n) ⋯).E fun ω => ind (Calm ω) * ↑(#(cut (close t ω) (A ω)))
      rw [Pr.P] at hP; /-> hP : 0.98 ≤ (Weight.gibbs (Tor m n) ⋯).E fun ω => ind (Calm ω) -/ nlinarith [Real.exp_neg_one_lt_d9]
    --> η : Fin (h + 1) → Tor m n → Sp
    --> ⊢ Real.exp (-y) * ((1 + y) * ind (Calm η) - 2.4 * (ind (Calm η) * ↑(#(cut (close t η) (A η))))) ≤ (X ^ 2) ^ #(cut (close t η) (A η))
    by_cases c : Calm η
    --> c : Calm η
    · rw [← pow_mul, X_pow, ← le_div_iff₀' (Real.exp_pos _), ← Real.exp_sub]
      --> ⊢ (1 + y) * ind (Calm η) - … ≤ Real.exp (-(6 / 5 * ↑(2 * #(cut (close t η) (A η)))) - -y)
      grw [← Real.add_one_le_exp]; simp [c]; /-> ⊢ 1 + y ≤ -(6 / 5 * (2 * ↑(#(cut (close t η) (A η))))) + y + 1 + 2.4 * ↑(#(cut (close t η) (A η))) -/ linarith
    --> c : ¬Calm η
    · simp [c]; /-> ⊢ 0 ≤ (X ^ 2) ^ #(cut (close t η) (A η)) -/ positivity
  rw [Weight.E_eq, le_div_iff₀ (G.field a).ZC_pos] at h2
  --> h2 : Real.exp (-y) * Real.exp (-1) * ZC (Tor m n) (wF (wN h t) a) ≤ ∑ η, cw (fun x => wF (wN h t) a) η * (X ^ 2) ^ #(cut (close t η) (A η))
  grw [← hZ] at h2
  --> h2 : Real.exp (-y) * Real.exp (-1) * (Real.exp (-500100) * ZC (Tor m n) (wN h t)) ≤ …
  refine le_trans (le_of_eq ?_) ((mul_le_mul_of_nonneg_left h2 (pow_nonneg (bw_pos t).le (Fintype.card (Tor m n)))).trans (le_trans ?_ (sum_close t _).le))
  --> ⊢ … = bw t ^ Fintype.card (Tor m n) * (Real.exp (-y) * Real.exp (-1) * (Real.exp (-500100) * ZC (Tor m n) (wN h t)))
  · rw [ZR_eq_wN, show -500101 - y = -y + -1 + -500100 by ring, Real.exp_add, Real.exp_add]
    --> ⊢ Real.exp (-y) * Real.exp (-1) * Real.exp (-500100) * (ZC (Tor m n) (wN h t) * bw t ^ Fintype.card (Tor m n)) = …
    generalize Real.exp (-500100) = small
    --> small : ℝ
    --> ⊢ Real.exp (-y) * Real.exp (-1) * small * … = bw t ^ Fintype.card (Tor m n) * (Real.exp (-y) * Real.exp (-1) * (small * ZC (Tor m n) (wN h t)))
    ring
  --> ⊢ bw t ^ Fintype.card (Tor m n) * ∑ η, cw (fun x => wF (wN h t) a) η * (X ^ 2) ^ #(cut (close t η) (A η)) ≤ ∑ η, kk (dd (close t η)) * (X ^ 2) ^ #(cut (close t η) (A (Fin.tail (close t η))))
  rw [mul_sum]
  --> ⊢ ∑ i, bw t ^ Fintype.card (Tor m n) * (cw (fun x => wF (wN h t) a) i * (X ^ 2) ^ #(cut (close t i) (A i))) ≤ …
  refine sum_le_sum fun η _ => ?_
  --> η : Fin (h + 1) → Tor m n → Sp;  x✝ : η ∈ univ
  --> ⊢ bw t ^ Fintype.card (Tor m n) * (cw (fun x => wF (wN h t) a) η * (X ^ 2) ^ #(cut (close t η) (A η))) ≤ …
  rw [← mul_assoc, kk_close, show Fin.tail (close t η) = η from rfl, cw, cw, ← mul_assoc, ← card_univ, ← prod_const, ← prod_mul_distrib]
  --> ⊢ ((∏ x, bw t * wF (wN h t) a (col η x)) * ∏ z, kk (grad (η z))) * (X ^ 2) ^ #(cut (close t η) (A η)) ≤ ((∏ v, wR h t (col η v)) * ∏ z, kk (grad (η z))) * (X ^ 2) ^ #(cut (close t η) (A η))
  gcongr with v
  --> ⊢ 0 ≤ ∏ z, kk (grad (η z))
  · exact prod_nonneg fun _ _ => kk_nn _
  --> ⊢ ∀ i ∈ univ, 0 ≤ bw t * wF (wN h t) a (col η i)
  · exact fun _ _ => mul_nonneg (bw_pos t).le ((G.field a).nn _)
  --> v : Tor m n;  a✝ : v ∈ univ  ⊢ bw t * wF (wN h t) a (col η v) ≤ wR h t (col η v)
  · rw [← le_div_iff₀' (bw_pos t)]; /-> ⊢ wF (wN h t) a (col η v) ≤ wR h t (col η v) / bw t -/ exact hw _

theorem unrolls (F : PolyFacts) (t : Sp) : Unrolls 15 t 2e-23 := fun ε hε => by
  --> ⊢ ∀ᶠ (n : ℕ) in Filter.atTop, (Real.exp (-(2e-23 + ε) * ar n) * ZR (Sq n) (15 + 1) fun x => t) * (TV (Sq n) ^ (15 + 1)) 0 0 ≤ (TV (Sq n) ^ (15 + 1 + (15 + 1))) 0 fun x => t
  let p : TubePar := ⟨0.017, 0.01729, 0.1076, 1.756, by norm_num, by norm_num, by norm_num, by norm_num, by norm_num⟩
  have T : TubeFacts p 15 := by
    refine ⟨fun S hS => le_trans ?_ (F.g1 S hS), by norm_num [p], ?_⟩
    --> S : Finset Word;  hS : ∀ w ∈ S, Shape w
    --> ⊢ ∑ w ∈ S, X ^ List.length w * (fun w => X * area w) w ≤ ∑ w ∈ S, X ^ List.length w * (fun w => X * (fun x => maxArea x ^ 1) w) w
    · have := X_nn
      --> this : 0 ≤ X
      beta_reduce; gcongr; /-> w : Word;  a✝ : w ∈ S  ⊢ area w ≤ maxArea w ^ 1 -/ simpa using area_le _
    --> ⊢ X ^ 2 * Real.exp (1061e-5 * (↑15 + 1)) ≤ p.s
    have := X_nn
    --> this : 0 ≤ X
    grw [X_le, Real.exp_bound' (n := 4)] <;> norm_num [sum_range_succ, Nat.factorial, p]
  filter_upwards [ev_nice F, ev_le 1e6 hε] with n N he
  --> n : ℕ;  N : Nice (2 * n + 2) (2 * n + 2);  he : 1e6 ≤ ε * (↑n + 1)
  refine le_trans ?_ (T.tube (by decide) N)
  --> ⊢ … ≤ (Real.exp (-500101 - p.err 15 * ↑(Fintype.card (Tor (2 * n + 2) (2 * n + 2)))) * ZR (Tor (2 * n + 2) (2 * n + 2)) (15 + 1) fun x => t) * (TV (Tor (2 * n + 2) (2 * n + 2)) ^ (15 + 1)) 0 0
  have := ZR_nn (V := Sq n) (N := 16) fun _ => t
  --> this : 0 ≤ ZR (Sq n) 16 fun x => t
  have := zz_pos (V := Sq n) (N := 16)
  --> this : 0 < (TV (Sq n) ^ 16) 0 0
  gcongr
  --> ⊢ -(2e-23 + ε) * ar n ≤ -500101 - p.err 15 * ↑(Fintype.card (Tor (2 * n + 2) (2 * n + 2)))
  grw [show p.err 15 ≤ 2e-23 by norm_num [TubePar.err, TubePar.rate, sum_range_succ, p], card_Sq, ar]
  --> ⊢ -(2e-23 + ε) * (4 * (↑n + 1) ^ 2) ≤ -500101 - 2e-23 * (4 * (↑n + 1) ^ 2)
  nlinarith [n.cast_nonneg (α := ℝ)]

end
end Ising

end

section -- C.Runs


/-! The meaning of `run` in num/. -/
namespace Check

def Runs {α β : Type} (ok : α → Prop) (result : α → β) (fallback value : β) : Prop :=
  value = fallback ∨ ∃ x, ok x ∧ value = result x

variable {α β : Type} {ok : α → Prop} {result : α → β} {fallback value : β}

@[elab_as_elim] theorem Runs.elim {P : β → Prop} (h : Runs ok result fallback value) (failed : P fallback)
    (passed : ∀ x, ok x → P (result x)) : P value := by
  rcases h with rfl | ⟨x, hx, rfl⟩
  --> failed : P value
  exacts [failed, passed x hx]

theorem Runs.of_eq {y : β} (h : Runs ok result fallback value) (e : value = y) (ne : y ≠ fallback) : ∃ x, ok x ∧ result x = y :=
  (h.resolve_left (e ▸ ne)).imp fun _ hx => ⟨hx.1, hx.2.symm.trans e⟩

end Check

end

section -- N.Levels


/-! Upper bounds as logarithms. The level k stands for 2^((k - ONE) / 32), and a product has the sum of the levels of its factors.

Generated from num/levels.py. -/
namespace Check
open scoped Classical
noncomputable section
set_option autoImplicit false
set_option genInjectivity false
set_option genSizeOf false

scoped notation "ONE" => 8192

scoped notation "FLOOR" => 49152

scoped notation "MAX" => 18446744073709551615

def power (k : ℕ) :=
  (((2 : ℕ) ^ k))

def shortLength (n : ℕ) :=
  ((∑ k ∈ (Finset.range (16 : ℕ)), (if (n < (Check.power k)) then (0 : ℕ) else (1 : ℕ))))

def halfLength (n : ℕ) :=
  (((Check.shortLength (min n (65535 : ℕ))) + (Check.shortLength (n / (65536 : ℕ)))))

def bitLength (n : ℕ) :=
  ((if (n < (4294967296 : ℕ)) then (Check.halfLength n) else ((32 : ℕ) + (Check.halfLength (n / (4294967296 : ℕ))))))

/-- Slightly more than 2^(16 + k / 32), for k below 32. -/
def fraction (k : ℕ) :=
  (((65544 : ℕ) + ((k * ((364694 : ℕ) + (k * ((3706 : ℕ) + (k * (40 : ℕ)))))) / (256 : ℕ))))

def powerAbove (k : ℕ) :=
  ((((((Check.fraction (k % (32 : ℕ))) * ((2 : ℕ) ^ (min (k / (32 : ℕ)) (16 : ℕ)))) / (65536 : ℕ)) + (1 : ℕ)) * ((2 : ℕ) ^ ((k / (32 : ℕ)) - (16 : ℕ)))))

def antilog (k : ℕ) :=
  ((Check.powerAbove (k - (49152 : ℕ))))

/-- More than 32 log2(n + 1). -/
def shortLog (n : ℕ) :=
  ((if (n < (1024 : ℕ)) then (∑ k ∈ (Finset.range (321 : ℕ)), (if ((((Check.fraction (k % (32 : ℕ))) - (32 : ℕ)) * ((2 : ℕ) ^ (k / (32 : ℕ)))) < ((n + (1 : ℕ)) * (65536 : ℕ))) then (1 : ℕ) else (0 : ℕ))) else ((32 : ℕ) * n)))

def logAbove (n : ℕ) :=
  (let shift : ℕ := ((Check.bitLength n) - (10 : ℕ)); (((32 : ℕ) * shift) + (Check.shortLog (n / (Check.power shift)))))

def levelOfSum (n : ℕ) (shift : ℕ) :=
  ((if (n = (0 : ℕ)) then (0 : ℕ) else (((Check.logAbove n) + (49152 : ℕ)) - shift)))

def increment (gap : ℕ) :=
  (((Check.logAbove ((1048576 : ℕ) + (Check.powerAbove ((640 : ℕ) - gap)))) - (640 : ℕ)))

def plus (a : ℕ) (b : ℕ) :=
  (((max a b) + (Check.increment (min ((max a b) - (min a b)) (192 : ℕ)))))

/-- The level of a sum. It is computable if the sum is not above `top`, and tight if it is within 40 bits. -/
def totalBelow (top : ℕ) (terms : Finset ℕ) (term : ℕ → ℕ) :=
  (let shift : ℕ := ((51072 : ℕ) - top); (Check.levelOfSum (∑ t ∈ terms, (Check.antilog ((term t) + shift))) shift))

/-- The level of a sum whose terms have this many factors. The sum of their fourth roots gives its rough size. -/
def total (factors : ℕ) (terms : Finset ℕ) (term : ℕ → ℕ) :=
  (let attempt : ℕ → ℕ → ℕ := fun (top : ℕ) (quarters : ℕ) => ((Check.totalBelow top terms (fun (t : ℕ) => (((term t) * quarters) / (4 : ℕ))))); let rough : ℕ := (((4 : ℕ) * (attempt (((factors * (8192 : ℕ)) / (4 : ℕ)) + (480 : ℕ)) (1 : ℕ))) + (4 : ℕ)); (attempt (if ((Finset.card terms) < (1024 : ℕ)) then rough else (attempt rough (4 : ℕ))) (4 : ℕ)))

/-- The level of a Euclidean norm, as one factor. -/
def euclidean (factors : ℕ) (terms : Finset ℕ) (term : ℕ → ℕ) :=
  ((((Check.total (2 : ℕ) terms (fun (t : ℕ) => ((2 : ℕ) * ((term t) - ((factors - (1 : ℕ)) * (8192 : ℕ)))))) + (1 : ℕ)) / (2 : ℕ)))

def dyadic (k : ℕ) :=
  ((((2 : ℝ) ^ k) / ((2 : ℝ) ^ (512 : ℕ))))

def realLevel (k : ℕ) :=
  (((Nat.cast (Check.fraction (k % (32 : ℕ))) : ℝ) * (Check.dyadic ((k / (32 : ℕ)) + (240 : ℕ)))))

/-- Loops of seven steps don't start threads. -/
def serialSum (n : ℕ) (term : ℕ → ℝ) :=
  (let guarded : ℕ → ℝ := fun (k : ℕ) => ((if (k < n) then (term k) else (0 : ℝ))); (∑ a ∈ (Finset.range ((n / (49 : ℕ)) + (1 : ℕ))), (∑ b ∈ (Finset.range (7 : ℕ)), (∑ c ∈ (Finset.range (7 : ℕ)), (guarded ((((a * (7 : ℕ)) + b) * (7 : ℕ)) + c))))))

end
end Check

end

section -- N.Selection



/-! Lists of the candidates that pass a test. A candidate's code is KEEP, or else 2^32 times the loss from dropping it.

Generated from num/selection.py. -/
namespace Check
open scoped Classical
noncomputable section
set_option autoImplicit false
set_option genInjectivity false
set_option genSizeOf false

scoped notation "KEEP" => 288230376151711744

def keepIf (test : Prop) :=
  (((if test then (1 : ℕ) else (0 : ℕ)) * (288230376151711744 : ℕ)))

def withBit (code : ℕ) (j : ℕ) :=
  ((code + ((code / (288230376151711744 : ℕ)) * (Check.power j))))

def isIncreasing (key : ℕ → ℕ) (t : ℕ) :=
  (((t = (0 : ℕ)) ∨ ((key (t - (1 : ℕ))) < (key t))))

/-- For increasing keys, exactly k are below the wanted one. -/
def isRank (count : ℕ) (key : ℕ → ℕ) (wanted : ℕ) (k : ℕ) :=
  (((k ≤ count) ∧ (((k = (0 : ℕ)) ∨ ((key (k - (1 : ℕ))) < wanted)) ∧ ((k = count) ∨ (wanted ≤ (key k))))))

/-- Candidate j of chunk c has the position 32 c + j. -/
structure Sieve where
  chunk : ℕ → ℕ
  count : ℕ
  position : ℕ → ℕ
  rank : ℕ → ℕ
  isKept : ℕ → Prop

structure Sieve.Ok (it : Sieve) (chunks : ℕ) (size : ℕ → ℕ) (code : ℕ → ℕ → ℕ) : Prop where
  chunk : ∀ (c : ℕ), it.chunk c = (let codes : ℕ → ℕ := (code c); (∑ j ∈ (Finset.range (min (size c) (32 : ℕ))), (Check.withBit (codes j) j)))
  isKept : ∀ (p : ℕ), it.isKept p = (((((it.chunk (p / (32 : ℕ))) / (Check.power (p % (32 : ℕ)))) % (2 : ℕ)) = (1 : ℕ)))
  listed : (∀ k < it.count, ((((it.position k) / (32 : ℕ)) < chunks) ∧ ((it.isKept (it.position k)) ∧ (Check.isIncreasing it.position k))))
  counted : ((∑ c ∈ (Finset.range chunks), ((it.chunk c) / (288230376151711744 : ℕ))) = it.count)

structure Where where
  sieve : Sieve

structure Where.Ok (it : Where) (n : ℕ) (test : ℕ → Prop) : Prop where
  sieve : Sieve.Ok it.sieve ((n / (32 : ℕ)) + (1 : ℕ)) (fun (c : ℕ) => (n - ((32 : ℕ) * c))) (fun (c : ℕ) (j : ℕ) => (Check.keepIf (test (((32 : ℕ) * c) + j))))

/-- A list of items, divided into `count` consecutive rows. -/
structure Division where
  count : ℕ
  items : ℕ
  start : ℕ → ℕ
  owner : ℕ → ℕ

def span (rows : Division) (r : ℕ) :=
  ((Finset.Ico (rows.start r) (rows.start (r + (1 : ℕ)))))

def isPlaced (rows : Division) (t : ℕ) :=
  (let r : ℕ := (rows.owner t); ((r < rows.count) ∧ (((rows.start r) ≤ t) ∧ (t < (rows.start (r + (1 : ℕ)))))))

def isDivision (rows : Division) :=
  (((∀ t < rows.items, (Check.isPlaced rows t)) ∧ ((∀ r < rows.count, ((rows.start r) ≤ (rows.start (r + (1 : ℕ))))) ∧ ((rows.start rows.count) ≤ rows.items))))

def nothing (i : ℕ) :=
  ((0 : ℕ))

def shifted (f : ℕ → ℕ) (first : ℕ) :=
  ((fun (j : ℕ) => (f (first + j))))

/-- The candidates of row r are those from `first r` to `last r`. -/
structure Select where
  size : ℕ → ℕ
  firstChunk : ℕ → ℕ
  chunkRow : ℕ → ℕ
  chunks : Division
  skipped : ℕ → ℕ
  sieve : Sieve
  start : ℕ → ℕ
  rows : Division
  candidate : ℕ → ℕ
  position : ℕ → ℕ → ℕ

structure Select.Ok (it : Select) (count : ℕ) (first : ℕ → ℕ) (last : ℕ → ℕ) (code : ℕ → ℕ → ℕ) : Prop where
  size : ∀ (r : ℕ), it.size r = (((((last r) - (first r)) / (32 : ℕ)) + (1 : ℕ)))
  chunks : it.chunks = (Check.Division.mk count (it.firstChunk count) it.firstChunk it.chunkRow)
  skipped : ∀ (c : ℕ), it.skipped c = (let r : ℕ := (it.chunkRow c); ((first r) + ((32 : ℕ) * (c - (it.firstChunk r)))))
  sieve : Sieve.Ok it.sieve it.chunks.items (fun (c : ℕ) => ((last (it.chunkRow c)) - (it.skipped c))) (fun (c : ℕ) => (Check.shifted (code (it.chunkRow c)) (it.skipped c)))
  rows : it.rows = (Check.Division.mk count it.sieve.count it.start (fun (k : ℕ) => (it.chunkRow ((it.sieve.position k) / (32 : ℕ)))))
  candidate : ∀ (k : ℕ), it.candidate k = (let p : ℕ := (it.sieve.position k); ((it.skipped (p / (32 : ℕ))) + (p % (32 : ℕ))))
  divided : (Check.isDivision it.chunks)
  sized : (∀ r < count, ((it.firstChunk (r + (1 : ℕ))) = ((it.firstChunk r) + (it.size r))))
  ranked : (∀ r < (count + (1 : ℕ)), (Check.isRank it.sieve.count it.sieve.position ((32 : ℕ) * (it.firstChunk r)) (it.start r)))

def clip (k : ℕ) :=
  ((if (k < (49792 : ℕ)) then ((Check.antilog k) * (4294967296 : ℕ)) else (288230376151711744 : ℕ)))

def clipped (mass : ℕ → ℕ) (shift : ℕ) :=
  ((fun (t : ℕ) => (Check.clip ((mass t) + shift))))

/-- Keeps the candidates whose mass reaches the cutoff, and adds up the mass of the others. -/
structure Prune where
  shift : ℕ → ℕ
  kept : Select
  lost : ℕ → ℕ

structure Prune.Ok (it : Prune) (count : ℕ) (first : ℕ → ℕ) (last : ℕ → ℕ) (mass : ℕ → ℕ → ℕ) (cutoff : ℕ → ℕ) : Prop where
  shift : ∀ (r : ℕ), it.shift r = (((49792 : ℕ) - (cutoff r)))
  kept : Select.Ok it.kept count first last (fun (r : ℕ) => (Check.clipped (mass r) (it.shift r)))
  lost : ∀ (r : ℕ), it.lost r = ((Check.levelOfSum (∑ c ∈ (Check.span it.kept.chunks r), (((it.kept.sieve.chunk c) % (288230376151711744 : ℕ)) / (4294967296 : ℕ))) (it.shift r)))

/-- Divides a list by the owners of its items, which must not decrease. -/
structure Blocks where
  start : ℕ → ℕ
  rows : Division

structure Blocks.Ok (it : Blocks) (count : ℕ) (items : ℕ) (owner : ℕ → ℕ) : Prop where
  rows : it.rows = (Check.Division.mk count items it.start owner)
  divided : (Check.isDivision it.rows)

/-- Divides a sorted list into the runs with the same key. -/
structure Groups where
  count : ℕ
  start : ℕ → ℕ
  owner : ℕ → ℕ
  key : ℕ → ℕ
  rows : Division

structure Groups.Ok (it : Groups) (items : ℕ) (itemKey : ℕ → ℕ) : Prop where
  rows : it.rows = (Check.Division.mk it.count items it.start it.owner)
  divided : (Check.isDivision it.rows)
  keyed : (∀ t < items, ((itemKey t) = (it.key (it.owner t))))
  sorted : (∀ g < it.count, ((Check.isIncreasing it.key g) ∧ ((it.start g) < (it.start (g + (1 : ℕ))))))

end
end Check

end

section -- N.Floats



/-! Floating-point numbers. The word e 2^56 + s 2^54 + m stands for (-1)^s m 2^(e - 256).

Generated from num/floats.py. -/
namespace Check
open scoped Classical
noncomputable section
set_option autoImplicit false
set_option genInjectivity false
set_option genSizeOf false

/-- Real numbers, each with a word that approximates it. -/
structure Numbers where
  word : ℕ → ℕ
  exact : ℕ → ℝ

def scaleOf (field : ℕ) :=
  ((((-(1 : ℝ)) ^ field) * (Check.dyadic ((field / (4 : ℕ)) + (256 : ℕ)))))

def realOf (word : ℕ) :=
  (((Nat.cast (word % (18014398509481984 : ℕ)) : ℝ) * (Check.scaleOf (word / (18014398509481984 : ℕ)))))

def levelOf (word : ℕ) :=
  (((((word / (72057594037927936 : ℕ)) * (32 : ℕ)) + (Check.shortLog ((word / (17592186044416 : ℕ)) % (1024 : ℕ)))) + (1408 : ℕ)))

def ofWords (word : ℕ → ℕ) :=
  ((Check.Numbers.mk word (fun (i : ℕ) => (Check.realOf (word i)))))

def gather (x : Numbers) (index : ℕ → ℕ) :=
  ((Check.Numbers.mk (fun (i : ℕ) => (x.word (index i))) (fun (i : ℕ) => (x.exact (index i)))))

def either (isFirst : ℕ → Prop) (x : Numbers) (y : Numbers) :=
  ((Check.Numbers.mk (fun (i : ℕ) => (if (isFirst i) then (x.word i) else (y.word i))) (fun (i : ℕ) => (if (isFirst i) then (x.exact i) else (y.exact i)))))

def isWord (word : ℕ) :=
  (((((word / (36028797018963968 : ℕ)) % (2 : ℕ)) = (0 : ℕ)) ∧ (word ≤ (18446744073709551615 : ℕ))))

def mismatch (word : ℕ) (x : ℝ) :=
  ((if ((Check.isWord word) ∧ (((abs (x - (Check.realOf word))) * (Nat.cast (9007199254740992 : ℕ) : ℝ)) ≤ (abs (Check.realOf word)))) then (0 : ℕ) else (1 : ℕ)))

structure Floats where
  word : ℕ → ℕ
  numbers : Numbers

structure Floats.Ok (it : Floats) (n : ℕ) (exact : ℕ → ℝ) : Prop where
  numbers : it.numbers = (Check.Numbers.mk it.word exact)
  near : (∀ i < n, ((Check.mismatch (it.word i) (exact i)) = (0 : ℕ)))

end
end Check

end

section -- N.Vectors



/-! Approximate complex vectors. Several, called lanes, share their bounds. `values lane 0` is the real part of a lane,
and `values lane 1` is its imaginary part. The word 2^63 + m stands for m 2^(exponent - 318).

Generated from num/vectors.py. -/
namespace Check
open scoped Classical
noncomputable section
set_option autoImplicit false
set_option genInjectivity false
set_option genSizeOf false

/-- Levels above the size of each entry, and above its error. -/
structure Ranges where
  size : ℕ
  exponent : ℕ → ℕ
  level : ℕ → ℕ
  radius : ℕ → ℕ

def extent (x : Ranges) (i : ℕ) :=
  ((Check.plus (x.level i) (x.radius i)))

def fixed (word : ℕ) (centre : ℕ) (exponent : ℕ) :=
  ((((Nat.cast word : ℝ) - (Nat.cast centre : ℝ)) * (Check.dyadic (exponent + (194 : ℕ)))))

/-- Within 3 below a b / 2^64. -/
def highProduct (a : ℕ) (b : ℕ) :=
  (((((a / (4294967296 : ℕ)) * (b / (4294967296 : ℕ))) + (((a / (4294967296 : ℕ)) * (b % (4294967296 : ℕ))) / (4294967296 : ℕ))) + (((a % (4294967296 : ℕ)) * (b / (4294967296 : ℕ))) / (4294967296 : ℕ))))

def negateIf (test : Prop) (word : ℕ) :=
  ((if test then ((18446744073709551615 : ℕ) - word) else word))

/-- About factor / 2, plus the signed product. Odd factors are negative. -/
def scaled (factor : ℕ) (word : ℕ) :=
  ((Check.highProduct factor (Check.negateIf ((factor % (2 : ℕ)) = (1 : ℕ)) word)))

def interleaved (lanes : ℕ) (x : Numbers) (lane : ℕ) (c : ℕ) :=
  (let offset : ℕ := (((2 : ℕ) * lane) + c); (Check.gather x (fun (i : ℕ) => ((i * ((2 : ℕ) * lanes)) + offset))))

def join (x : Ranges) (y : Ranges) :=
  (let both : (ℕ → ℕ) → (ℕ → ℕ) → ℕ → ℕ := fun (f : ℕ → ℕ) (g : ℕ → ℕ) (i : ℕ) => ((if (i < x.size) then (f i) else (g (i - x.size)))); (Check.Ranges.mk (x.size + y.size) (both x.exponent y.exponent) (both x.level y.level) (both x.radius y.radius)))

def joinValues (size : ℕ) (x : ℕ → ℕ → Numbers) (y : ℕ → ℕ → Numbers) (lane : ℕ) (c : ℕ) :=
  ((Check.either (fun (i : ℕ) => (i < size)) (x lane c) (Check.gather (y lane c) (fun (i : ℕ) => (i - size)))))

structure Pairing where
  size : ℕ
  left : ℕ → ℕ
  right : ℕ → ℕ

def same (i : ℕ) :=
  (i)

def productRadius (a : ℕ) (ra : ℕ) (b : ℕ) (rb : ℕ) :=
  (((Check.plus (ra + (Check.plus b rb)) (a + rb)) - (8192 : ℕ)))

def times (pairs : Pairing) (x : Ranges) (y : Ranges) :=
  (let added : (ℕ → ℕ) → (ℕ → ℕ) → ℕ → ℕ → ℕ := fun (f : ℕ → ℕ) (g : ℕ → ℕ) (bias : ℕ) (t : ℕ) => ((((f (pairs.left t)) + (g (pairs.right t))) - bias)); let radius : ℕ → ℕ := fun (t : ℕ) => (let i : ℕ := (pairs.left t); let j : ℕ := (pairs.right t); (Check.productRadius (x.level i) (x.radius i) (y.level j) (y.radius j))); (Check.Ranges.mk pairs.size (added x.exponent y.exponent (254 : ℕ)) (added x.level y.level (8192 : ℕ)) radius))

/-- About 2^62 plus the signed product. -/
def fixedProduct (a : ℕ) (b : ℕ) :=
  (((((9223372036854775808 : ℕ) - (a / (2 : ℕ))) + (Check.highProduct a b)) - (b / (2 : ℕ))))

def timesValues (lanes : Pairing) (pairs : Pairing) (x : ℕ → ℕ → Numbers) (y : ℕ → ℕ → Numbers) (lane : ℕ) (c : ℕ) :=
  (let left : ℕ → Numbers := (x (lanes.left lane)); let right : ℕ → Numbers := (y (lanes.right lane)); let x0 : Numbers := (left (0 : ℕ)); let x1 : Numbers := (left (1 : ℕ)); let y0 : Numbers := (right c); let y1 : Numbers := (right ((1 : ℕ) - c)); let word : ℕ → ℕ := fun (t : ℕ) => (let i : ℕ := (pairs.left t); let j : ℕ := (pairs.right t); (min ((Check.fixedProduct (x0.word i) (y0.word j)) + (Check.fixedProduct (x1.word i) (Check.negateIf (c = (0 : ℕ)) (y1.word j)))) (18446744073709551615 : ℕ))); let exact : ℕ → ℝ := fun (t : ℕ) => (let i : ℕ := (pairs.left t); let j : ℕ := (pairs.right t); (((x0.exact i) * (y0.exact j)) + (((x1.exact i) * (y1.exact j)) * ((Nat.cast ((2 : ℕ) * c) : ℝ) - (1 : ℝ))))); (Check.Numbers.mk word exact))

/-- A matrix, and the bounds of the vector that it multiplies. The terms of row r are numbered from `first r` to `last r`. -/
structure Sparse where
  input : Ranges
  rows : ℕ
  first : ℕ → ℕ
  last : ℕ → ℕ
  column : ℕ → ℕ → ℕ
  coefficients : ℕ → Numbers

def summing (rows : Division) (count : ℕ) (x : Ranges) (coefficients : ℕ → Numbers) :=
  ((Check.Sparse.mk x count rows.start (fun (r : ℕ) => (rows.start (r + (1 : ℕ)))) (fun (r : ℕ) => Check.same) coefficients))

/-- The rows of both matrices. -/
def above (a : Sparse) (b : Sparse) :=
  (let both : (ℕ → ℕ) → (ℕ → ℕ) → ℕ → ℕ := fun (f : ℕ → ℕ) (g : ℕ → ℕ) (r : ℕ) => ((if (r < a.rows) then (f r) else (g (r - a.rows)))); let column : ℕ → ℕ → ℕ := fun (r : ℕ) (t : ℕ) => ((if (r < a.rows) then (a.column r t) else (a.input.size + (b.column (r - a.rows) t)))); let coefficients : ℕ → Numbers := fun (r : ℕ) => ((Check.either (fun (t : ℕ) => (r < a.rows)) (a.coefficients r) (b.coefficients (r - a.rows)))); (Check.Sparse.mk (Check.join a.input b.input) (a.rows + b.rows) (both a.first b.first) (both a.last b.last) column coefficients))

/-- The sum of the results. -/
def beside (a : Sparse) (b : Sparse) :=
  (let middle : ℕ → ℕ := fun (r : ℕ) => ((max (a.first r) (a.last r))); let second : ℕ → ℕ → ℕ := fun (r : ℕ) (t : ℕ) => (((b.first r) + (t - (middle r)))); let column : ℕ → ℕ → ℕ := fun (r : ℕ) (t : ℕ) => ((if (t < (middle r)) then (a.column r t) else (a.input.size + (b.column r (second r t))))); let coefficients : ℕ → Numbers := fun (r : ℕ) => ((Check.either (fun (t : ℕ) => (t < (middle r))) (a.coefficients r) (Check.gather (b.coefficients r) (second r)))); (Check.Sparse.mk (Check.join a.input b.input) a.rows a.first (fun (r : ℕ) => ((middle r) + ((b.last r) - (b.first r)))) column coefficients))

end
end Check

end

section -- N.Linear



/-! Multiplying vectors by a sparse matrix. A row that needs `extra` bits is heavy, and its large terms are multiplied exactly.

Generated from num/linear.py. -/
namespace Check
open scoped Classical
noncomputable section
set_option autoImplicit false
set_option genInjectivity false
set_option genSizeOf false

/-- `lost` is a level above the terms of a row that aren't listed. -/
structure Terms where
  input : Ranges
  rows : Division
  column : ℕ → ℕ
  coefficients : Numbers
  lost : ℕ → ℕ

structure Thin where
  column : ℕ → ℕ → ℕ
  word : ℕ → ℕ → ℕ
  mass : ℕ → ℕ → ℕ
  chosen : Prune
  kept : (ℕ → ℕ → ℕ) → ℕ → ℕ
  exact : ℕ → ℝ
  terms : Terms

structure Thin.Ok (it : Thin) (m : Sparse) (cutoff : ℕ → ℕ) : Prop where
  column : ∀ (r : ℕ) (t : ℕ), it.column r t = ((m.column r t))
  word : ∀ (r : ℕ) (t : ℕ), it.word r t = (((m.coefficients r).word t))
  mass : ∀ (r : ℕ) (t : ℕ), it.mass r t = (((Check.levelOf (it.word r t)) + (Check.extent m.input (it.column r t))))
  chosen : Prune.Ok it.chosen m.rows m.first m.last it.mass (fun (r : ℕ) => ((cutoff r) + (8192 : ℕ)))
  kept : ∀ (f : ℕ → ℕ → ℕ) (k : ℕ), it.kept f k = ((f (it.chosen.kept.rows.owner k) (it.chosen.kept.candidate k)))
  exact : ∀ (k : ℕ), it.exact k = (((m.coefficients (it.chosen.kept.rows.owner k)).exact (it.chosen.kept.candidate k)))
  terms : it.terms = (Check.Terms.mk m.input it.chosen.kept.rows (it.kept it.column) (Check.Numbers.mk (it.kept it.word) it.exact) (fun (r : ℕ) => ((it.chosen.lost r) - (8192 : ℕ))))

def rescale (n : ℕ) (up : ℕ) (down : ℕ) :=
  (((n * (Check.power (up - down))) / (Check.power (min (down - up) (63 : ℕ)))))

/-- The coefficient in fixed point, given the exponents of the input and output, or 0 for a large term. -/
def factorOf (word : ℕ) (source : ℕ) (target : ℕ) (extra : ℕ) :=
  (let up : ℕ := (((word / (72057594037927936 : ℕ)) + source) + extra); let down : ℕ := (target + (196 : ℕ)); (if ((extra ≠ (0 : ℕ)) ∧ ((down + (3 : ℕ)) < up)) then (0 : ℕ) else (((((Check.rescale (word % (18014398509481984 : ℕ)) up down) / (2 : ℕ)) * (2 : ℕ)) + (2 : ℕ)) - ((word / (18014398509481984 : ℕ)) % (2 : ℕ)))))

def roundingOf (level : ℕ) (size : ℕ) (base : ℕ) (extra : ℕ) :=
  (((((Check.logAbove (((5 : ℕ) * size) + (base / (4503599627370496 : ℕ)))) + ((level / (32 : ℕ)) * (32 : ℕ))) + (16 : ℕ)) - ((32 : ℕ) * (extra + (58 : ℕ)))))

/-- The bounds of the result. `tolerance` is the acceptable rounding error of a row with a given level. -/
structure Linear where
  terms : Terms
  entry : ℕ → ℕ
  image : ℕ → ℕ → ℕ
  level : ℕ → ℕ
  extra : ℕ → ℕ
  factor : ℕ → ℕ
  base : ℕ → ℕ
  rounding : ℕ → ℕ
  radius : ℕ → ℕ
  ranges : Ranges
  heavy : Where
  heavyRows : ℕ
  firstLarge : ℕ → ℕ
  misplaced : ℕ → ℕ
  isListed : ℕ → Prop

structure Linear.Ok (it : Linear) (given : Terms) (tolerance : ℕ → ℕ → ℕ) : Prop where
  terms : it.terms = given
  entry : ∀ (t : ℕ), it.entry t = ((((it.terms.column t) * (65536 : ℕ)) + (Check.levelOf (it.terms.coefficients.word t))))
  image : ∀ (r : ℕ) (isRadius : ℕ), it.image r isRadius = (let term : ℕ → ℕ := fun (t : ℕ) => (let packed : ℕ := (it.entry t); let i : ℕ := (packed / (65536 : ℕ)); ((packed % (65536 : ℕ)) + (if (isRadius = (0 : ℕ)) then (it.terms.input.level i) else (it.terms.input.radius i)))); ((Check.total (2 : ℕ) (Check.span it.terms.rows r) term) - (8192 : ℕ)))
  level : ∀ (r : ℕ), it.level r = (((max (it.image r (0 : ℕ)) (4096 : ℕ)) + (1 : ℕ)))
  factor : ∀ (t : ℕ), it.factor t = (let r : ℕ := (it.terms.rows.owner t); (Check.factorOf (it.terms.coefficients.word t) (it.terms.input.exponent ((it.entry t) / (65536 : ℕ))) ((it.level r) / (32 : ℕ)) (it.extra r)))
  base : ∀ (r : ℕ), it.base r = ((∑ t ∈ (Check.span it.terms.rows r), ((it.factor t) / (2 : ℕ))))
  rounding : ∀ (r : ℕ), it.rounding r = ((Check.roundingOf (it.level r) (Finset.card (Check.span it.terms.rows r)) (it.base r) (it.extra r)))
  radius : ∀ (r : ℕ), it.radius r = ((Check.plus (Check.plus (it.image r (1 : ℕ)) (it.terms.lost r)) (it.rounding r)))
  ranges : it.ranges = (Check.Ranges.mk it.terms.rows.count (fun (r : ℕ) => ((it.level r) / (32 : ℕ))) it.level it.radius)
  heavy : Where.Ok it.heavy (it.ranges.size + it.terms.rows.items) (fun (p : ℕ) => (if (p < it.ranges.size) then ((it.extra p) ≠ (0 : ℕ)) else ((it.factor (p - it.ranges.size)) = (0 : ℕ))))
  misplaced : ∀ (r : ℕ), it.misplaced r = ((if (Check.isRank it.heavy.sieve.count it.heavy.sieve.position (it.ranges.size + (it.terms.rows.start r)) (it.firstLarge r)) then (0 : ℕ) else (1 : ℕ)))
  isListed : ∀ (r : ℕ), it.isListed r = (let k : ℕ := (it.heavy.sieve.rank r); (((it.extra r) ≤ (64 : ℕ)) ∧ ((k < it.heavyRows) ∧ (((it.heavy.sieve.position k) = r) ∧ (((it.misplaced r) = (0 : ℕ)) ∧ ((it.misplaced (r + (1 : ℕ))) = (0 : ℕ)))))))
  listed : (∀ r < it.ranges.size, ((((it.rounding r) + (200 : ℕ)) ≤ (it.level r)) ∧ (((it.extra r) = (0 : ℕ)) ∨ (it.isListed r))))

def misrounded (word : ℕ) (x : ℝ) (exponent : ℕ) :=
  ((if ((abs (x - (Check.fixed word (9223372036854775808 : ℕ) exponent))) ≤ (Check.dyadic (exponent + (202 : ℕ)))) then (0 : ℕ) else (1 : ℕ)))

structure Multiply where
  raw : ℕ → ℕ → ℕ
  large : ℕ → ℕ → ℝ
  slow : ℕ → ℝ
  precise : ℕ → ℝ
  rounded : ℕ → ℕ
  word : ℕ → ℕ
  exact : ℕ → ℝ
  values : ℕ → ℕ → Numbers
  isRounded : ℕ → Prop

structure Multiply.Ok (it : Multiply) (lanes : ℕ) (linear : Linear) (x : ℕ → ℕ → Numbers) : Prop where
  raw : ∀ (r : ℕ) (offset : ℕ), it.raw r offset = (let word : ℕ → ℕ := (x (offset / (2 : ℕ)) (offset % (2 : ℕ))).word; (∑ t ∈ (Check.span linear.terms.rows r), (Check.scaled (linear.factor t) (word ((linear.entry t) / (65536 : ℕ))))))
  large : ∀ (offset : ℕ) (k : ℕ), it.large offset k = (let t : ℕ := ((linear.heavy.sieve.position k) - linear.ranges.size); ((linear.terms.coefficients.exact t) * ((x (offset / (2 : ℕ)) (offset % (2 : ℕ))).exact ((linear.entry t) / (65536 : ℕ)))))
  slow : ∀ (k : ℕ), it.slow k = (let r : ℕ := (linear.heavy.sieve.position (k / ((2 : ℕ) * lanes))); let offset : ℕ := (k % ((2 : ℕ) * lanes)); let small : ℝ := (Check.fixed (it.raw r offset) (linear.base r) ((((linear.level r) / (32 : ℕ)) + (4 : ℕ)) - (linear.extra r))); (small + (∑ t ∈ (Finset.Ico (linear.firstLarge r) (linear.firstLarge (r + (1 : ℕ)))), (it.large offset t))))
  precise : ∀ (k : ℕ), it.precise k = ((it.slow (((linear.heavy.sieve.rank (k / ((2 : ℕ) * lanes))) * ((2 : ℕ) * lanes)) + (k % ((2 : ℕ) * lanes)))))
  word : ∀ (k : ℕ), it.word k = (let r : ℕ := (k / ((2 : ℕ) * lanes)); (min (if ((linear.extra r) = (0 : ℕ)) then ((16 : ℕ) * (((it.raw r (k % ((2 : ℕ) * lanes))) + (576460752303423488 : ℕ)) - (linear.base r))) else (it.rounded k)) (18446744073709551615 : ℕ)))
  exact : ∀ (k : ℕ), it.exact k = (let r : ℕ := (k / ((2 : ℕ) * lanes)); (if ((linear.extra r) = (0 : ℕ)) then (Check.fixed (it.word k) (9223372036854775808 : ℕ) ((linear.level r) / (32 : ℕ))) else (it.precise k)))
  values : it.values = (Check.interleaved lanes (Check.Numbers.mk it.word it.exact))
  isRounded : ∀ (k : ℕ), it.isRounded k = (let r : ℕ := (linear.heavy.sieve.position (k / ((2 : ℕ) * lanes))); ((Check.misrounded (it.word ((r * ((2 : ℕ) * lanes)) + (k % ((2 : ℕ) * lanes)))) (it.slow k) ((linear.level r) / (32 : ℕ))) = (0 : ℕ)))
  close : (∀ k < (linear.heavyRows * ((2 : ℕ) * lanes)), (it.isRounded k))

/-- At least the sum of the squares of the weighted entries. -/
def squares (linear : Linear) (x : Numbers) (weight : ℕ → ℕ) :=
  (let light : ℕ → ℕ := fun (r : ℕ) => (let word : ℕ := (x.word r); ((((weight r) + (Check.logAbove ((max word (9223372036854775808 : ℕ)) - (min word (9223372036854775808 : ℕ))))) + (((linear.level r) / (32 : ℕ)) * (32 : ℕ))) - (1984 : ℕ))); let heavy : ℕ → ℝ := fun (r : ℕ) => ((((Check.realLevel (weight r)) * (x.exact r)) ^ (2 : ℕ))); let lights : ℕ := (Check.euclidean (2 : ℕ) (Finset.range linear.ranges.size) (fun (r : ℕ) => (if ((linear.extra r) = (0 : ℕ)) then (light r) else (0 : ℕ)))); (((Check.realLevel lights) ^ (2 : ℕ)) + (∑ k ∈ (Finset.range linear.heavyRows), (heavy (linear.heavy.sieve.position k)))))

def uncertainty (x : Ranges) (weight : ℕ → ℕ) :=
  ((Check.realLevel (Check.euclidean (2 : ℕ) (Finset.range x.size) (fun (r : ℕ) => ((weight r) + (x.radius r))))))

def isWithin (linear : Linear) (x : ℕ → Numbers) (weight : ℕ → ℕ) (error : ℝ) (limit : ℝ) :=
  (let part : ℕ → ℝ := fun (c : ℕ) => ((Check.squares linear (x c) weight)); let measured : ℝ := ((part (0 : ℕ)) + (part (1 : ℕ))); ((((Real.sqrt measured) + error) ^ (2 : ℕ)) < limit))

end
end Check

end

section -- N.Constants



/-! Tables of real numbers. Their balls are kept short, so that arithmetic with them is fast.

Generated from num/constants.py. -/
namespace Check
open scoped Classical
noncomputable section
set_option autoImplicit false
set_option genInjectivity false
set_option genSizeOf false

scoped notation "PERIOD" => 32768

/-- The same number, whose ball has only 256 fractional bits. -/
def short (x : ℝ) :=
  (((x + ((2 : ℝ) ^ (12800 : ℕ))) - ((2 : ℝ) ^ (12800 : ℕ))))

def wave (k : ℕ) :=
  (let angle : ℝ := ((Real.pi * (Nat.cast ((k / (4 : ℕ)) * ((256 : ℕ) ^ ((k / (2 : ℕ)) % (2 : ℕ)))) : ℝ)) / (Nat.cast (16384 : ℕ) : ℝ)); (Check.short (if ((k % (2 : ℕ)) = (0 : ℕ)) then (Real.cos angle) else (Real.sin angle))))

def cosine (k : ℕ) :=
  ((Check.short (((Check.wave (((4 : ℕ) * (k / (256 : ℕ))) + (2 : ℕ))) * (Check.wave ((4 : ℕ) * (k % (256 : ℕ))))) - ((Check.wave (((4 : ℕ) * (k / (256 : ℕ))) + (3 : ℕ))) * (Check.wave (((4 : ℕ) * (k % (256 : ℕ))) + (1 : ℕ)))))))

/-- The weight of k broken bonds. -/
def bondPower (k : ℕ) :=
  ((Check.short ((Real.exp (-((6 : ℝ) / (5 : ℝ)))) ^ k)))

end
end Check

end

section -- N.Rotations



/-! The factors of the gates: a Cholesky factor of the bond weights, and orthogonal matrices.

Generated from num/rotations.py. -/
namespace Check
open scoped Classical
noncomputable section
set_option autoImplicit false
set_option genInjectivity false
set_option genSizeOf false

scoped notation "SIDE_BITS" => 8

scoped notation "SIDE" => 256

scoped notation "AREA" => 65536

scoped notation "GATES" => 4

def bitOf (n : ℕ) (z : ℕ) :=
  (((n / (Check.power z)) % (2 : ℕ)))

def distance (r : ℕ) (s : ℕ) :=
  ((∑ z ∈ (Finset.range (16 : ℕ)), (((Check.bitOf r z) + (Check.bitOf s z)) % (2 : ℕ))))

def cell (g : ℕ) (i : ℕ) (j : ℕ) :=
  (((((g * (256 : ℕ)) + i) * (256 : ℕ)) + j))

def bondRoot (k : ℕ) :=
  ((if (k = (0 : ℕ)) then (1 : ℝ) else (if (k = (1 : ℕ)) then (0 : ℝ) else (if (k = (2 : ℕ)) then (Check.bondPower (1 : ℕ)) else (Check.short (Real.sqrt ((1 : ℝ) - (Check.bondPower (2 : ℕ)))))))))

def cholesky (t : ℕ) :=
  ((Check.short (∏ z ∈ (Finset.range (8 : ℕ)), (Check.bondRoot (((2 : ℕ) * (Check.bitOf (t / (256 : ℕ)) z)) + (Check.bitOf (t % (256 : ℕ)) z))))))

/-- Matrix g is minus the product of the reflections in the rows of a given matrix. -/
structure Rotations where
  normal : ℕ → ℝ
  gram : ℕ → ℝ
  step : ℕ → ℝ
  entry : ℕ → ℝ

structure Rotations.Ok (it : Rotations) (bits : ℕ → ℕ) (given : ℕ → ℝ) : Prop where
  gram : ∀ (t : ℕ), it.gram t = (let g : ℕ := (t / (65536 : ℕ)); (∑ i ∈ (Finset.range (Check.power (bits g))), ((it.normal (Check.cell g ((t / (256 : ℕ)) % (256 : ℕ)) i)) * (it.normal (Check.cell g (t % (256 : ℕ)) i)))))
  step : ∀ (t : ℕ), it.step t = (let g : ℕ := (t / (65536 : ℕ)); let l : ℕ := (t % (256 : ℕ)); let earlier : ℕ → ℝ := fun (j : ℕ) => ((if (j < t) then (it.step j) else (0 : ℝ))); let overlap : ℝ := ((it.normal (Check.cell g l ((t / (256 : ℕ)) % (256 : ℕ)))) - (Check.serialSum l (fun (k : ℕ) => ((earlier ((t - l) + k)) * (it.gram (Check.cell g l k)))))); (Check.short (((2 : ℝ) * overlap) / (it.gram (Check.cell g l l)))))
  entry : ∀ (t : ℕ), it.entry t = (let g : ℕ := (t / (65536 : ℕ)); let i : ℕ := ((t / (256 : ℕ)) % (256 : ℕ)); (Check.short ((∑ l ∈ (Finset.range (Check.power (bits g))), ((it.step (Check.cell g i l)) * (it.normal (Check.cell g l (t % (256 : ℕ)))))) - (Nat.cast (if (i = (t % (256 : ℕ))) then (1 : ℕ) else (0 : ℕ)) : ℝ))))

end
end Check

end

section -- N.Gates




/-! The square root of the bond weights, as a product of two gates: Q(i leaves + j, h nodes + l) = near(i, l) far(j, h).

Generated from num/gates.py. -/
namespace Check
open scoped Classical
noncomputable section
set_option autoImplicit false
set_option genInjectivity false
set_option genSizeOf false

scoped notation "WIDTH" => 1024

/-- A square matrix, padded with zero columns. An entry is at most the `scale` of its row times the `column` of its column. -/
structure Gate where
  size : ℕ
  width : ℕ
  rotation : ℕ → ℕ → ℝ
  exact : ℕ → ℝ
  floats : Floats
  entries : Numbers
  level : ℕ → ℕ
  scale : ℕ → ℕ
  column : ℕ → ℕ

structure Gate.Ok (it : Gate) (n : ℕ) (stride : ℕ) (given : ℕ → ℕ → ℝ) : Prop where
  size : it.size = n
  width : it.width = stride
  rotation : it.rotation = given
  exact : ∀ (k : ℕ), it.exact k = (let l : ℕ := (k % it.width); (if (l < it.size) then (Check.short (∑ j ∈ (Finset.range it.size), ((Check.cholesky (((k / it.width) * (256 : ℕ)) + j)) * (it.rotation j l)))) else (0 : ℝ)))
  floats : Floats.Ok it.floats (it.size * it.width) it.exact
  entries : it.entries = it.floats.numbers
  level : ∀ (k : ℕ), it.level k = ((Check.levelOf (it.entries.word k)))
  bounded : (∀ k < (it.size * it.width), (((it.level k) + (8192 : ℕ)) ≤ ((it.scale (k / it.width)) + (it.column (k % it.width)))))

structure Site where
  nodes : ℕ
  leaves : ℕ
  size : ℕ
  near : Gate
  far : Gate
  weights : Numbers

/-- A ring of layers, whose first bond is reversed if `twist` is 1. -/
structure Geometry where
  twist : ℕ
  nearBits : ℕ
  farBits : ℕ

def heightOf (geometry : Geometry) :=
  ((geometry.nearBits + geometry.farBits))

/-- The near gate has the layers that are near the first bond. -/
def layerBit (geometry : Geometry) (z : ℕ) :=
  (let height : ℕ := (Check.heightOf geometry); (((min ((2 : ℕ) * z) (((2 : ℕ) * (height - z)) - (1 : ℕ))) + geometry.farBits) % height))

def faces (geometry : Geometry) (r : ℕ) :=
  (let height : ℕ := (Check.heightOf geometry); let spin : ℕ → ℕ := fun (z : ℕ) => ((Check.bitOf r (Check.layerBit geometry z))); (∑ z ∈ (Finset.range height), ((((spin (((height - (1 : ℕ)) + z) % height)) + (spin z)) + (if (z = (0 : ℕ)) then geometry.twist else (0 : ℕ))) % (2 : ℕ))))

structure Column where
  nodes : ℕ
  leaves : ℕ
  near : Gate
  far : Gate
  weight : ℕ → ℝ
  weights : Floats
  site : Site

structure Column.Ok (it : Column) (geometry : Geometry) (rotation : ℕ → ℕ → ℕ → ℝ) : Prop where
  nodes : it.nodes = (Check.power geometry.nearBits)
  leaves : it.leaves = (Check.power geometry.farBits)
  near : Gate.Ok it.near it.nodes it.nodes (rotation (0 : ℕ))
  far : Gate.Ok it.far it.leaves (1024 : ℕ) (rotation (1 : ℕ))
  weight : ∀ (r : ℕ), it.weight r = ((Check.bondPower ((2 : ℕ) * ((Check.faces geometry r) / (2 : ℕ)))))
  weights : Floats.Ok it.weights (it.nodes * it.leaves) it.weight
  site : it.site = (Check.Site.mk it.nodes it.leaves (it.nodes * it.leaves) it.near it.far it.weights.numbers)
  small : ((geometry.nearBits ≤ (8 : ℕ)) ∧ (((0 : ℕ) < geometry.farBits) ∧ (geometry.farBits ≤ (8 : ℕ))))

/-- Each term of a bundle has a column of a gate, and a level. -/
structure Bundles where
  count : ℕ
  terms : ℕ → Finset ℕ
  column : ℕ → ℕ → ℕ
  level : ℕ → ℕ → ℕ

def weighted (bundles : Bundles) (g : ℕ) (factor : ℕ → ℕ) :=
  (let column : ℕ → ℕ := (bundles.column g); let level : ℕ → ℕ := (bundles.level g); (fun (t : ℕ) => ((factor (column t)) + (level t))))

def termLevel (gate : Gate) (bundles : Bundles) (row : ℕ) (g : ℕ) :=
  ((Check.weighted bundles g (Check.shifted gate.level (row * gate.width))))

/-- Two bounds, each with two factors, on a row of the gate applied to a bundle. -/
structure Majorant where
  size : ℕ → ℕ
  rough : ℕ → ℕ → ℕ
  bound : ℕ → ℕ → ℕ

structure Majorant.Ok (it : Majorant) (gate : Gate) (bundles : Bundles) : Prop where
  size : ∀ (g : ℕ), it.size g = (((Check.total (2 : ℕ) (bundles.terms g) (Check.weighted bundles g gate.column)) - (8192 : ℕ)))
  rough : ∀ (row : ℕ) (g : ℕ), it.rough row g = (((gate.scale row) + (it.size g)))
  bound : ∀ (row : ℕ) (g : ℕ), it.bound row g = ((Check.totalBelow (it.rough row g) (bundles.terms g) (Check.termLevel gate bundles row g)))

end
end Check

end

section -- N.Tensor



/-! Sparse symmetric matrices: B(s) for each slice s below the size of the site, and then the corner C.

Generated from num/tensor.py. -/
namespace Check
open scoped Classical
noncomputable section
set_option autoImplicit false
set_option genInjectivity false
set_option genSizeOf false

scoped notation "HEAVY" => 32

scoped notation "STATES" => 262144

scoped notation "PAIRS" => 68719476736

/-- The key of entry (a, b) of slice s, for a ≤ b, is (a STATES + b) WIDTH nodes + s. -/
structure Stored where
  states : ℕ
  count : ℕ
  key : ℕ → ℕ
  word : ℕ → ℕ

def pairOf (a : ℕ) (b : ℕ) :=
  ((((min a b) * (262144 : ℕ)) + (max a b)))

def multiplicity (pair : ℕ) :=
  ((if ((pair / (262144 : ℕ)) = (pair % (262144 : ℕ))) then (1 : ℕ) else (2 : ℕ)))

/-- The entries of both triangles are listed by (s STATES + a) STATES + b, with the stored item of each. -/
def listsBoth (stored : ℕ) (key : ℕ → ℕ) (stride : ℕ) (count : ℕ) (entry : ℕ → ℕ) (item : ℕ → ℕ) :=
  (let isEntry : ℕ → Prop := fun (t : ℕ) => (let s : ℕ := ((entry t) / (68719476736 : ℕ)); ((s < stride) ∧ (((item t) < stored) ∧ ((key (item t)) = (((Check.pairOf (((entry t) / (262144 : ℕ)) % (262144 : ℕ)) ((entry t) % (262144 : ℕ))) * stride) + s))))); ((∀ t < count, ((isEntry t) ∧ (Check.isIncreasing entry t))) ∧ ((∑ u ∈ (Finset.range stored), (Check.multiplicity ((key u) / stride))) = count)))

/-- A line is a row of a slice. -/
structure Tensor where
  stored : Stored
  stride : ℕ
  isItem : ℕ → Prop
  fibres : Groups
  count : ℕ
  entry : ℕ → ℕ
  item : ℕ → ℕ
  column : ℕ → ℕ
  word : ℕ → ℕ
  lines : Groups
  slice : ℕ → ℕ
  state : ℕ → ℕ
  slices : Blocks
  find : ℕ → ℕ
  byState : ℕ → ℕ
  stateKey : ℕ → ℕ
  states : Blocks

structure Tensor.Ok (it : Tensor) (q : Site) (data : Stored) : Prop where
  stored : it.stored = data
  stride : it.stride = ((1024 : ℕ) * q.nodes)
  isItem : ∀ (u : ℕ), it.isItem u = (let pair : ℕ := ((data.key u) / it.stride); ((((pair / (262144 : ℕ)) ≤ (pair % (262144 : ℕ))) ∧ ((pair % (262144 : ℕ)) < data.states)) ∧ ((((data.key u) % it.stride) ≤ q.size) ∧ (Check.isWord (data.word u)))))
  large : ((32 : ℕ) ≤ data.states)
  small : (data.states ≤ (262144 : ℕ))
  items : (∀ u < data.count, ((it.isItem u) ∧ (Check.isIncreasing data.key u)))
  fibres : Groups.Ok it.fibres data.count (fun (u : ℕ) => ((data.key u) / q.nodes))
  listed : (Check.listsBoth data.count data.key it.stride it.count it.entry it.item)
  column : ∀ (t : ℕ), it.column t = (((it.entry t) % (262144 : ℕ)))
  word : ∀ (t : ℕ), it.word t = ((data.word (it.item t)))
  lines : Groups.Ok it.lines it.count (fun (t : ℕ) => ((it.entry t) / (262144 : ℕ)))
  slice : ∀ (r : ℕ), it.slice r = (((it.lines.key r) / (262144 : ℕ)))
  state : ∀ (r : ℕ), it.state r = (((it.lines.key r) % (262144 : ℕ)))
  slices : Blocks.Ok it.slices (q.size + (1 : ℕ)) it.lines.count it.slice
  stateKey : ∀ (t : ℕ), it.stateKey t = ((((it.state (it.byState t)) * it.stride) + (it.slice (it.byState t))))
  permuted : (∀ t < it.lines.count, (((it.byState t) < it.lines.count) ∧ (Check.isIncreasing it.stateKey t)))
  states : Blocks.Ok it.states data.states it.lines.count (fun (t : ℕ) => ((it.stateKey t) / it.stride))

def lineLevels (tensor : Tensor) (factor : ℕ → ℕ) (t : ℕ) :=
  (((Check.levelOf (tensor.word t)) + (factor (tensor.column t))))

end
end Check

end

section -- N.Corner




/-! Bounds on the inverse of the corner C. If |C z| is at most the `margin` of a positive vector, then |z| is at most that vector.

Generated from num/corner.py. -/
namespace Check
open scoped Classical
noncomputable section
set_option autoImplicit false
set_option genInjectivity false
set_option genSizeOf false

def cornerLine (tensor : Tensor) (a : ℕ) :=
  (((tensor.lines.count - tensor.stored.states) + a))

def cornerSum (tensor : Tensor) (a : ℕ) (term : ℕ → ℕ → ℝ) :=
  ((∑ t ∈ (Check.span tensor.lines.rows (Check.cornerLine tensor a)), (term (tensor.word t) (tensor.column t))))

def margin (tensor : Tensor) (x : ℕ → ℝ) (a : ℕ) :=
  ((Check.cornerSum tensor a (fun (word : ℕ) (b : ℕ) => ((if (a = b) then (Check.realOf word) else (-(abs (Check.realOf word)))) * (x b)))))

def cornerTimes (tensor : Tensor) (x : ℕ → ℝ) (a : ℕ) :=
  ((Check.cornerSum tensor a (fun (word : ℕ) (b : ℕ) => ((Check.realOf word) * (x b)))))

def mantissaOf (code : ℕ) :=
  (((2048 : ℕ) + (code % (2048 : ℕ))))

def deviation (code : ℕ) :=
  (((Nat.cast (Check.mantissaOf code) : ℝ) * (Check.dyadic ((code / (2048 : ℕ)) + (370 : ℕ)))))

def deviationLevel (code : ℕ) :=
  (((Check.logAbove (Check.mantissaOf code)) + ((32 : ℕ) * ((code / (2048 : ℕ)) + (114 : ℕ)))))

/-- A diagonal matrix, the square of `deviation (code a)`. -/
structure Scales where
  code : ℕ → ℕ
  level : ℕ → ℕ

/-- Scales Δ₁ ≤ Δ₀ with C⁻¹ + defect C⁻² Δ₀⁻¹ C⁻² ≤ Δ₁, by Schur's test. Δ₀ is about C⁻¹ + inflation C⁻². -/
structure Metric where
  bound : ℕ → ℕ → ℝ
  slack : ℕ → ℕ → ℝ
  code : ℕ → ℕ
  variance : ℕ → ℝ
  weight : ℕ → ℝ
  isDominant : ℕ → Prop
  level : ℕ → ℕ
  scales : ℕ → Scales

structure Metric.Ok (it : Metric) (q : Site) (tensor : Tensor) (defect : ℝ) (inflation : ℝ) : Prop where
  slack : ∀ (k : ℕ) (a : ℕ), it.slack k a = ((Check.margin tensor (it.bound k) a))
  variance : ∀ (t : ℕ), it.variance t = (((Check.deviation (it.code t)) ^ (2 : ℕ)))
  isDominant : ∀ (a : ℕ), it.isDominant a = ((((tensor.lines.key (Check.cornerLine tensor a)) = ((q.size * (262144 : ℕ)) + a)) ∧ ((∀ k < (5 : ℕ), ((0 : ℝ) < (it.bound k a))) ∧ ((((0 : ℝ) < (it.weight a)) ∧ ((it.weight a) ≤ (it.slack (1 : ℕ) a))) ∧ (((it.bound (1 : ℕ) a) ≤ (it.slack (2 : ℕ) a)) ∧ (((it.bound (2 : ℕ) a) ≤ ((it.variance ((2 : ℕ) * a)) * (it.slack (3 : ℕ) a))) ∧ (((it.bound (3 : ℕ) a) ≤ (it.slack (4 : ℕ) a)) ∧ ((((it.bound (1 : ℕ) a) + (defect * (it.bound (4 : ℕ) a))) ≤ ((it.variance (((2 : ℕ) * a) + (1 : ℕ))) * (it.weight a))) ∧ ((it.variance (((2 : ℕ) * a) + (1 : ℕ))) ≤ (it.variance ((2 : ℕ) * a)))))))))))
  dominant : ((tensor.stored.states ≤ tensor.lines.count) ∧ (∀ a < tensor.stored.states, (it.isDominant a)))
  level : ∀ (t : ℕ), it.level t = ((Check.deviationLevel (it.code t)))
  scales : ∀ (k : ℕ), it.scales k = ((Check.Scales.mk (fun (a : ℕ) => (it.code (((2 : ℕ) * a) + k))) (fun (a : ℕ) => (it.level (((2 : ℕ) * a) + k)))))

/-- The bounds of C⁻² applied to the entries of x from `first` on. -/
structure Inverse where
  scale : ℕ → ℕ
  exponent : ℕ → ℕ
  tolerance : ℕ → ℕ
  residual : ℕ → ℕ
  bound : ℕ → ℕ → ℝ
  slack : ℕ → ℕ → ℝ
  error : ℕ → ℕ
  isBounded : ℕ → Prop
  ranges : Ranges

structure Inverse.Ok (it : Inverse) (tensor : Tensor) (metric : Metric) (x : Ranges) (first : ℕ) (allowance : ℕ) : Prop where
  exponent : ∀ (a : ℕ), it.exponent a = (((it.scale a) + (128 : ℕ)))
  residual : ∀ (a : ℕ), it.residual a = ((Check.plus ((it.tolerance a) + (16 : ℕ)) (x.radius (first + a))))
  slack : ∀ (k : ℕ) (a : ℕ), it.slack k a = ((Check.margin tensor (it.bound k) a))
  isBounded : ∀ (a : ℕ), it.isBounded a = ((((Check.realLevel (it.residual a)) ≤ (it.slack (0 : ℕ) a)) ∧ ((((0 : ℝ) < (it.bound (0 : ℕ) a)) ∧ ((it.bound (0 : ℕ) a) ≤ (it.slack (1 : ℕ) a))) ∧ (((0 : ℝ) < (it.bound (1 : ℕ) a)) ∧ ((it.bound (1 : ℕ) a) ≤ (Check.dyadic ((it.error a) + (256 : ℕ))))))))
  bounded : (∀ a < tensor.stored.states, (it.isBounded a))
  ranges : it.ranges = (Check.Ranges.mk tensor.stored.states it.exponent (fun (a : ℕ) => (((32 : ℕ) * (it.exponent a)) + (48 : ℕ))) (fun (a : ℕ) => ((32 : ℕ) * (it.error a))))

structure Solve where
  guess : ℕ → ℕ → ℕ
  word : ℕ → ℕ
  exact : ℕ → ℝ
  applied : (ℕ → ℝ) → ℕ → ℝ
  image : ℕ → ℝ
  isSolved : ℕ → Prop
  values : ℕ → ℕ → Numbers

structure Solve.Ok (it : Solve) (lanes : ℕ) (tensor : Tensor) (metric : Metric) (inverse : Inverse) (x : Ranges) (first : ℕ) (given : ℕ → ℕ → Numbers) : Prop where
  word : ∀ (k : ℕ), it.word k = ((min (it.guess (k / ((2 : ℕ) * lanes)) (k % ((2 : ℕ) * lanes))) (18446744073709551615 : ℕ)))
  exact : ∀ (k : ℕ), it.exact k = ((Check.fixed (it.word k) (9223372036854775808 : ℕ) (inverse.exponent (k / ((2 : ℕ) * lanes)))))
  applied : ∀ (f : ℕ → ℝ) (k : ℕ), it.applied f k = ((Check.cornerTimes tensor (fun (b : ℕ) => (f ((b * ((2 : ℕ) * lanes)) + (k % ((2 : ℕ) * lanes))))) (k / ((2 : ℕ) * lanes))))
  image : ∀ (k : ℕ), it.image k = ((it.applied it.exact k))
  isSolved : ∀ (k : ℕ), it.isSolved k = (let a : ℕ := (k / ((2 : ℕ) * lanes)); ((abs ((it.applied it.image k) - ((given ((k % ((2 : ℕ) * lanes)) / (2 : ℕ)) (k % (2 : ℕ))).exact (first + a)))) ≤ (Check.dyadic (((inverse.tolerance a) / (32 : ℕ)) + (256 : ℕ)))))
  solved : (∀ k < (tensor.stored.states * ((2 : ℕ) * lanes)), (it.isSolved k))
  values : it.values = (Check.interleaved lanes (Check.Numbers.mk it.word it.exact))

end
end Check

end

section -- N.Links



/-! The terms of B(s) C B(s).

Generated from num/links.py. -/
namespace Check
open scoped Classical
noncomputable section
set_option autoImplicit false
set_option genInjectivity false
set_option genSizeOf false

/-- The key of the line in the same slice whose state is the column of entry t. -/
def neighbour (tensor : Tensor) (key : ℕ) (t : ℕ) :=
  ((((key / (262144 : ℕ)) * (262144 : ℕ)) + (tensor.column t)))

def isAbsent (tensor : Tensor) (key : ℕ) :=
  (let r : ℕ := (tensor.find key); ((Check.isRank tensor.lines.count tensor.lines.key key r) ∧ ((r = tensor.lines.count) ∨ ((tensor.lines.key r) ≠ key))))

/-- For each line, the entries in its row of C that lead to another line of its slice. -/
structure Links where
  first : ℕ → ℕ → ℕ
  code : ℕ → ℕ → ℕ
  kept : Select
  target : ℕ → ℕ
  line : ℕ → ℕ

structure Links.Ok (it : Links) (tensor : Tensor) : Prop where
  first : ∀ (r : ℕ) (k : ℕ), it.first r k = ((tensor.lines.start ((Check.cornerLine tensor (tensor.state r)) + k)))
  code : ∀ (r : ℕ) (t : ℕ), it.code r t = ((Check.keepIf (¬(Check.isAbsent tensor (Check.neighbour tensor (tensor.lines.key r) t)))))
  kept : Select.Ok it.kept tensor.lines.count (fun (r : ℕ) => (it.first r (0 : ℕ))) (fun (r : ℕ) => (it.first r (1 : ℕ))) it.code
  target : ∀ (k : ℕ), it.target k = ((Check.neighbour tensor (tensor.lines.key (it.kept.rows.owner k)) (it.kept.candidate k)))
  found : (∀ k < it.kept.rows.items, (((it.line k) < tensor.lines.count) ∧ ((tensor.lines.key (it.line k)) = (it.target k))))

end
end Check

end

section -- N.Chances



/-! Bounds the probability that no couple of probes finds the share step^STEPS of the squared norm of a tensor.

A share has the grade k if it is at least step^k, and any share has the grade LOST. The grades of the factors of a share add up.

Generated from num/chances.py. -/
namespace Check
open scoped Classical
noncomputable section
set_option autoImplicit false
set_option genInjectivity false
set_option genSizeOf false

scoped notation "PROBES" => 7

scoped notation "STEPS" => 24

scoped notation "LOST" => 25

scoped notation "GRADES" => 26

def isNegligible (probability : ℝ) :=
  ((probability ≤ ((1 : ℝ) / (Nat.cast (1000000000 : ℕ) : ℝ))))

/-- A bound on the probability that a probe finds less than this share. -/
def shortfall (share : ℝ) :=
  ((if (((0 : ℝ) < share) ∧ (share < (0.996 : ℝ))) then ((1 : ℝ) - (Real.exp (-(share + (0.004 : ℝ))))) else (1 : ℝ)))

/-- Bounds the mean of f at a grade that exceeds k with probability `tail k`, on an event of probability `limit`. -/
def expected (tail : ℕ → ℝ) (limit : ℝ) (f : ℕ → ℝ) :=
  (((limit * (f (0 : ℕ))) + (Check.serialSum (25 : ℕ) (fun (k : ℕ) => ((max ((f (k + (1 : ℕ))) - (f k)) (0 : ℝ)) * (min limit (tail k)))))))

/-- The earlier probe of a couple has two factors if `isDouble` is 1. `missed n best` is for n more probes, after one of grade `best`. -/
structure Odds where
  tail : ℕ → ℝ
  given : ℕ → ℕ → ℕ → ℝ
  following : ℕ → ℕ → ℝ
  result : ℝ

structure Odds.Ok (it : Odds) (step : ℝ) (isDouble : ℕ) (trials : ℕ) (missed : ℕ → ℕ → ℝ) : Prop where
  tail : ∀ (k : ℕ), it.tail k = ((Check.short (Check.shortfall (step ^ k))))
  given : ∀ (n : ℕ) (best : ℕ) (first : ℕ), it.given n best first = ((Check.expected it.tail (1 : ℝ) (fun (second : ℕ) => (missed n (min best (first + (isDouble * second)))))))
  following : ∀ (n : ℕ) (best : ℕ), it.following n best = ((Check.expected it.tail (if (best = (25 : ℕ)) then (1 : ℝ) else (it.tail ((24 : ℕ) - best))) (it.given n best)))
  start : (∀ best < (26 : ℕ), ((1 : ℝ) ≤ (missed (0 : ℕ) best)))
  follows : (∀ n < (7 : ℕ), (∀ best < (26 : ℕ), ((it.following n best) ≤ (missed (n + (1 : ℕ)) best))))
  certain : (((0 : ℝ) < step) ∧ (Check.isNegligible ((missed (7 : ℕ) (25 : ℕ)) ^ trials)))
  result : it.result = (step ^ (24 : ℕ))

end
end Check

end

section -- N.Probes




/-! Random vectors whose entries are nearly complex Gaussians, by the method of Box and Muller.

Generated from num/probes.py. -/
namespace Check
open scoped Classical
noncomputable section
set_option autoImplicit false
set_option genInjectivity false
set_option genSizeOf false

scoped notation "MAX_MODULUS" => 23068672

scoped notation "UNIT_CODE" => 268288

def decayStep (k : ℕ) :=
  ((Check.short (Real.exp (-(Check.dyadic ((468 : ℕ) + ((5 : ℕ) * k)))))))

def decayPower (k : ℕ) :=
  ((Check.short ((Check.decayStep (k / (32 : ℕ))) ^ (k % (32 : ℕ)))))

/-- 2^63 exp(-d 2^(10 i - 44)) at 1024 i + d, and then the cosines in fixed point. -/
def tabulated (k : ℕ) :=
  (let row : ℕ := ((k / (1024 : ℕ)) * (64 : ℕ)); (if (k < (5120 : ℕ)) then (((Nat.cast (9223372036854775808 : ℕ) : ℝ) * (Check.decayPower (row + (k % (32 : ℕ))))) * (Check.decayPower ((row + (32 : ℕ)) + ((k / (32 : ℕ)) % (32 : ℕ))))) else ((Nat.cast (67108864 : ℕ) : ℝ) * ((1 : ℝ) + (Check.cosine (k - (5120 : ℕ)))))))

/-- About 2^62 exp(-m / 2^44). -/
def decay (rounded : ℕ → ℕ) (m : ℕ) :=
  (let step : ℕ → ℕ → ℕ := fun (i : ℕ) (x : ℕ) => (((2 : ℕ) * (Check.highProduct x (rounded (((1024 : ℕ) * i) + ((m / ((1024 : ℕ) ^ i)) % (1024 : ℕ))))))); (step (4 : ℕ) (step (3 : ℕ) (step (2 : ℕ) (step (1 : ℕ) (step (0 : ℕ) (4611686018427387904 : ℕ)))))))

/-- About 2^26 times one more than the cosine, or the sine, of 2π uniform / 2^62. -/
def phase (rounded : ℕ → ℕ) (uniform : ℕ) (c : ℕ) :=
  (let angle : ℕ := (((uniform / (274877906944 : ℕ)) + ((c * (3 : ℕ)) * (4194304 : ℕ))) % (16777216 : ℕ)); let k : ℕ := ((5120 : ℕ) + (angle / (512 : ℕ))); (min ((((rounded k) * ((512 : ℕ) - (angle % (512 : ℕ)))) + ((rounded (k + (1 : ℕ))) * (angle % (512 : ℕ)))) / (512 : ℕ)) (134217728 : ℕ)))

structure Gaussian where
  rounded : ℕ → ℕ
  tail : ℕ → ℕ
  modulus : ℕ → ℕ
  isModulus : ℕ → ℕ → Prop

structure Gaussian.Ok (it : Gaussian) : Prop where
  close : (∀ k < (37889 : ℕ), ((abs ((Nat.cast (it.rounded k) : ℝ) - (Check.tabulated k))) ≤ (1 : ℝ)))
  tail : ∀ (modulus : ℕ), it.tail modulus = ((Check.decay it.rounded (modulus * modulus)))
  isModulus : ∀ (uniform : ℕ) (r : ℕ), it.isModulus uniform r = (((r ≤ (23068672 : ℕ)) ∧ ((((it.tail (r + (2 : ℕ))) + (40 : ℕ)) ≤ uniform) ∧ ((r ≤ (2 : ℕ)) ∨ ((uniform + (41 : ℕ)) ≤ (it.tail (r - (2 : ℕ))))))))

def probeRanges (size : ℕ) (code : ℕ → ℕ) :=
  ((Check.Ranges.mk size (fun (i : ℕ) => (((code i) / (2048 : ℕ)) + (128 : ℕ))) (fun (i : ℕ) => ((Check.deviationLevel (code i)) + (80 : ℕ))) Check.nothing))

structure Probes where
  uniform : ℕ → ℕ
  modulus : ℕ → ℕ
  word : ℕ → ℕ
  exact : ℕ → ℝ
  values : ℕ → ℕ → Numbers
  intensity : ℕ → ℝ

structure Probes.Ok (it : Probes) (gaussian : Gaussian) (size : ℕ) (code : ℕ → ℕ) (d : Chance.Draw) : Prop where
  uniform : ∀ (k : ℕ), it.uniform k = ((Chance.randint (Chance.part d ((k / (2 : ℕ)) % (7 : ℕ))) (((2 : ℕ) * (k / (14 : ℕ))) + (k % (2 : ℕ))) (4611686018427387904 : ℕ)))
  modulus : ∀ (k : ℕ), it.modulus k = ((gaussian.modulus (it.uniform ((2 : ℕ) * k))))
  close : (∀ k < (size * (7 : ℕ)), (gaussian.isModulus (it.uniform ((2 : ℕ) * k)) (it.modulus k)))
  word : ∀ (k : ℕ), it.word k = (let length : ℕ := ((Check.mantissaOf (code (k / (14 : ℕ)))) * (it.modulus (k / (2 : ℕ)))); (((9223372036854775808 : ℕ) - (length * (67108864 : ℕ))) + (length * (Check.phase gaussian.rounded (it.uniform (((k / (2 : ℕ)) * (2 : ℕ)) + (1 : ℕ))) (k % (2 : ℕ))))))
  exact : ∀ (k : ℕ), it.exact k = ((Check.fixed (it.word k) (9223372036854775808 : ℕ) (((code (k / (14 : ℕ))) / (2048 : ℕ)) + (128 : ℕ))))
  values : it.values = (Check.interleaved (7 : ℕ) (Check.Numbers.mk it.word it.exact))
  intensity : ∀ (k : ℕ), it.intensity k = ((if (k < (7 : ℕ)) then (1 : ℝ) else ((Nat.cast ((it.modulus (k - (7 : ℕ))) ^ (2 : ℕ)) : ℝ) * (Check.dyadic (468 : ℕ)))))

/-- A constant, plus multiples of the squares of the first entries of a probe. Its mean is the `budget`. -/
def envelope (probes : Probes) (p : ℕ) (weight : ℕ → ℝ) :=
  ((∑ a ∈ (Finset.range (32 : ℕ)), ((abs (weight a)) * (probes.intensity ((a * (7 : ℕ)) + p)))))

def budget (weight : ℕ → ℝ) :=
  ((∑ a ∈ (Finset.range (32 : ℕ)), (abs (weight a))))

end
end Check

end

section -- N.NormTest




/-! Tests that E₀ = Σ B C B - λ C³ is small, by applying it to probes.

Generated from num/norm_test.py. -/
namespace Check
open scoped Classical
noncomputable section
set_option autoImplicit false
set_option genInjectivity false
set_option genSizeOf false

structure NormTuning where
  allowance : ℕ
  trials : ℕ
  share : ℝ
  weight : ℕ → ℝ

def lineTerms (tensor : Tensor) (x : Ranges) (column : ℕ → ℕ) :=
  ((Check.Terms.mk x tensor.lines.rows column (Check.ofWords tensor.word) Check.nothing))

/-- Checks columns that were found by a hint. -/
def reaches (linear : Linear) (size : ℕ) (key : ℕ → ℕ) (wanted : ℕ → ℕ) :=
  (let isFound : ℕ → Prop := fun (t : ℕ) => (let i : ℕ := ((linear.entry t) / (65536 : ℕ)); ((i < size) ∧ ((key i) = (wanted t)))); (∀ t < linear.terms.rows.items, (isFound t)))

/-- The constants are 1 and -λ. -/
structure NormPlan where
  probes : Ranges
  root : ℕ → ℕ
  first : Linear
  second : Linear
  target : ℕ → ℕ
  third : Linear
  last : Linear

structure NormPlan.Ok (it : NormPlan) (q : Site) (tensor : Tensor) (links : Links) (metric : Scales) (constants : Numbers) (allowance : ℕ) : Prop where
  probes : it.probes = (Check.probeRanges tensor.stored.states metric.code)
  root : ∀ (r : ℕ), it.root r = (((16384 : ℕ) - (metric.level (tensor.state r))))
  first : Linear.Ok it.first (Check.lineTerms tensor it.probes tensor.column) (fun (r : ℕ) (level : ℕ) => (((allowance + (24576 : ℕ)) - level) - ((2 : ℕ) * (it.root r))))
  second : Linear.Ok it.second (Check.Terms.mk it.first.ranges links.kept.rows links.line (Check.gather (Check.ofWords tensor.word) links.kept.candidate) Check.nothing) (fun (r : ℕ) (level : ℕ) => ((allowance + (8192 : ℕ)) - (it.first.level r)))
  target : ∀ (t : ℕ), it.target t = ((Check.neighbour tensor ((tensor.entry t) / (262144 : ℕ)) t))
  third : Linear.Ok it.third (Check.lineTerms tensor it.second.ranges (fun (t : ℕ) => (tensor.find (it.target t)))) (fun (r : ℕ) (level : ℕ) => ((allowance + (it.root r)) - (8192 : ℕ)))
  transposed : (Check.reaches it.third tensor.lines.count tensor.lines.key it.target)
  last : Linear.Ok it.last (Check.Terms.mk it.third.ranges tensor.states.rows tensor.byState (Check.gather constants (fun (t : ℕ) => ((tensor.slice (tensor.byState t)) / q.size))) Check.nothing) (fun (a : ℕ) (level : ℕ) => ((allowance + (8192 : ℕ)) - (metric.level a)))

structure NormTrial where
  probes : Probes
  first : Multiply
  second : Multiply
  third : Multiply
  last : Multiply
  result : ℕ

structure NormTrial.Ok (it : NormTrial) (gaussian : Gaussian) (metric : Scales) (plan : NormPlan) (error : ℝ) (weight : ℕ → ℝ) (d : Chance.Draw) : Prop where
  probes : Probes.Ok it.probes gaussian plan.probes.size metric.code d
  first : Multiply.Ok it.first (7 : ℕ) plan.first it.probes.values
  second : Multiply.Ok it.second (7 : ℕ) plan.second it.first.values
  third : Multiply.Ok it.third (7 : ℕ) plan.third it.second.values
  last : Multiply.Ok it.last (7 : ℕ) plan.last it.third.values
  small : (∀ p < (7 : ℕ), (Check.isWithin plan.last (it.last.values p) metric.level error (Check.envelope it.probes p weight)))
  result : it.result = (0 : ℕ)

structure NormTest where
  plan : NormPlan
  error : ℝ
  trial : Chance.Draw → ℕ
  result : Chance.Draw → ℕ

structure NormTest.Ok (it : NormTest) (gaussian : Gaussian) (q : Site) (tensor : Tensor) (links : Links) (metric : Scales) (constants : Numbers) (tuning : NormTuning) (bound : ℝ) : Prop where
  plan : NormPlan.Ok it.plan q tensor links metric constants tuning.allowance
  error : it.error = (Check.uncertainty it.plan.last.ranges metric.level)
  certain : ((Check.isNegligible ((Check.shortfall tuning.share) ^ ((7 : ℕ) * tuning.trials))) ∧ ((Check.budget tuning.weight) ≤ (tuning.share * (bound ^ (2 : ℕ)))))
  trial : ∀ (d : Chance.Draw), Runs (fun that => NormTrial.Ok that gaussian metric it.plan it.error tuning.weight d) NormTrial.result ((1 : ℕ)) (it.trial d)
  result : ∀ (d : Chance.Draw), it.result d = ((∑ i ∈ (Finset.range tuning.trials), (it.trial (Chance.part d i))))

end
end Check

end

section -- N.Dots



/-! Dot products of floating-point numbers.

Generated from num/dots.py. -/
namespace Check
open scoped Classical
noncomputable section
set_option autoImplicit false
set_option genInjectivity false
set_option genSizeOf false

/-- `bound` is a level above all the products, and `tolerance` is the level of error that needs slow arithmetic. -/
structure Job where
  terms : Finset ℕ
  bound : ℕ
  tolerance : ℕ
  x : Numbers
  y : Numbers

def quickUnit (job : Job) :=
  (((max (job.bound / (32 : ℕ)) (105 : ℕ)) - (51 : ℕ)))

def errorAt (job : Job) (unit : ℕ) :=
  (((((32 : ℕ) * unit) + (Check.shortLog (Finset.card job.terms))) + (83 : ℕ)))

def isQuick (job : Job) :=
  (((Check.errorAt job (Check.quickUnit job)) ≤ job.tolerance))

def unitOf (job : Job) :=
  ((if (Check.isQuick job) then (Check.quickUnit job) else ((job.tolerance - (Check.errorAt job (5 : ℕ))) / (32 : ℕ))))

def errorOf (job : Job) :=
  ((Check.errorAt job (Check.unitOf job)))

/-- 2^53 plus the product of two words, in units of 2^(limit - 462), unless the product is larger than that. -/
def floatProduct (x : ℕ) (y : ℕ) (limit : ℕ) (otherwise : ℕ) :=
  (let field : ℕ := ((x / (18014398509481984 : ℕ)) + (y / (18014398509481984 : ℕ))); let high : ℕ := ((x / (4194304 : ℕ)) % (4294967296 : ℕ)); let other : ℕ := ((y / (4194304 : ℕ)) % (4294967296 : ℕ)); let size : ℕ := ((((high * other) / (64 : ℕ)) + (((high * (y % (4194304 : ℕ))) + ((x % (4194304 : ℕ)) * other)) / (268435456 : ℕ))) / (Check.power (min (limit - (field / (4 : ℕ))) (63 : ℕ)))); (if (((field / (4 : ℕ)) ≤ limit) ∧ (size ≤ (9007199254740992 : ℕ))) then (((9007199254740992 : ℕ) + size) - (((field % (2 : ℕ)) * size) * (2 : ℕ))) else otherwise))

/-- The word for raw - base, or MAX. -/
def packWord (raw : ℕ) (base : ℕ) (unit : ℕ) :=
  (let size : ℕ := ((max raw base) - (min raw base)); let shift : ℕ := (min ((64 : ℕ) - (Check.bitLength size)) (63 : ℕ)); let scaled : ℕ := (size * (Check.power shift)); let word : ℕ := (((((unit + (10 : ℕ)) - shift) * (72057594037927936 : ℕ)) + ((if (raw < base) then (1 : ℕ) else (0 : ℕ)) * (18014398509481984 : ℕ))) + (scaled / (1024 : ℕ))); (if ((raw < (18446744073709551615 : ℕ)) ∧ ((scaled ≤ (18446744073709551615 : ℕ)) ∧ (((9223372036854775808 : ℕ) ≤ scaled) ∨ (size = (0 : ℕ))))) then (min word (18446744073709551615 : ℕ)) else (18446744073709551615 : ℕ)))

def quickSum (job : Job) :=
  (let unit : ℕ := (Check.quickUnit job); let limit : ℕ := (unit + (206 : ℕ)); (Check.packWord (∑ t ∈ job.terms, (Check.floatProduct (job.x.word t) (job.y.word t) limit (18446744073709551615 : ℕ))) ((Finset.card job.terms) * (9007199254740992 : ℕ)) unit))

def quickDot (job : Job) :=
  ((if (Check.isQuick job) then (Check.quickSum job) else (18446744073709551615 : ℕ)))

/-- The terms that don't fit in a word are multiplied exactly. -/
def slowDot (job : Job) :=
  (let unit : ℕ := (Check.unitOf job); let small : ℕ → ℕ → ℕ := fun (t : ℕ) (otherwise : ℕ) => ((Check.floatProduct (job.x.word t) (job.y.word t) (unit + (206 : ℕ)) otherwise)); let large : ℝ := (∑ t ∈ job.terms, (if ((small t (18446744073709551615 : ℕ)) = (18446744073709551615 : ℕ)) then ((job.x.exact t) * (job.y.exact t)) else (0 : ℝ))); (large + (((Nat.cast (∑ t ∈ job.terms, (small t (9007199254740992 : ℕ))) : ℝ) - (Nat.cast ((Finset.card job.terms) * (9007199254740992 : ℕ)) : ℝ)) * (Check.dyadic (unit + (256 : ℕ))))))

/-- Each result is within `errorOf` of the true one. -/
structure Dots where
  quick : ℕ → ℕ
  hard : ℕ → ℕ
  slot : ℕ → ℕ
  count : ℕ
  slow : ℕ → ℝ
  rounded : Floats
  slowWord : ℕ → ℕ
  word : ℕ → ℕ
  exact : ℕ → ℝ
  results : Numbers

structure Dots.Ok (it : Dots) (n : ℕ) (job : ℕ → Job) : Prop where
  quick : ∀ (i : ℕ), it.quick i = ((Check.quickDot (job i)))
  slow : ∀ (k : ℕ), it.slow k = ((Check.slowDot (job (it.hard k))))
  rounded : Floats.Ok it.rounded it.count it.slow
  slowWord : ∀ (i : ℕ), it.slowWord i = ((it.rounded.word (it.slot i)))
  word : ∀ (i : ℕ), it.word i = (let result : ℕ := (it.quick i); (if (result ≠ (18446744073709551615 : ℕ)) then result else (it.slowWord i)))
  exact : ∀ (i : ℕ), it.exact i = ((if ((it.quick i) ≠ (18446744073709551615 : ℕ)) then (Check.realOf (it.quick i)) else (it.slow (it.slot i))))
  results : it.results = (Check.Numbers.mk it.word it.exact)
  slotted : (∀ i < n, (((it.quick i) ≠ (18446744073709551615 : ℕ)) ∨ (((it.slot i) < it.count) ∧ ((it.hard (it.slot i)) = i))))

end
end Check

end

section -- N.Tree




/-! Applying a gate to the lowest digit of the keys of a list, keeping only the results that matter.

Generated from num/tree.py. -/
namespace Check
open scoped Classical
noncomputable section
set_option autoImplicit false
set_option genInjectivity false
set_option genSizeOf false

scoped notation "QUICK_MARGIN" => 96

scoped notation "TERM_MARGIN" => 96

/-- A key is (parent places + place) width + column. Batch r applies row r % size of the gate to parent r // size. -/
structure Tier where
  gate : Gate
  parents : ℕ
  places : ℕ
  groups : Groups
  key : ℕ → ℕ
  level : ℕ → ℕ

def columnIn (tier : Tier) (g : ℕ) :=
  (let base : ℕ := ((tier.groups.key g) * tier.gate.width); (fun (t : ℕ) => ((tier.key t) - base)))

def bundlesOf (tier : Tier) :=
  ((Check.Bundles.mk tier.groups.count (Check.span tier.groups.rows) (Check.columnIn tier) (fun (g : ℕ) => tier.level)))

def placeOf (tier : Tier) (g : ℕ) :=
  (((tier.groups.key g) % tier.places))

def gateIndex (tier : Tier) (r : ℕ) (g : ℕ) :=
  (let column : ℕ → ℕ := (Check.columnIn tier g); let row : ℕ := ((r % tier.gate.size) * tier.gate.width); (fun (t : ℕ) => (row + (column t))))

/-- An error at a place of a batch costs at most `exact`, and at most `quick` plus the parent's `common`. These have three factors. -/
structure Costs where
  common : ℕ → ℕ → ℕ
  quick : ℕ → ℕ → ℕ
  exact : ℕ → ℕ → ℕ

structure Outputs where
  batches : ℕ
  families : Blocks
  majorant : Majorant
  rough : ℕ → ℕ
  quick : ℕ → ℕ → ℕ
  cost : ℕ → ℕ → ℕ
  mass : ℕ → ℕ → ℕ
  chosen : Prune
  count : ℕ
  batch : ℕ → ℕ
  group : ℕ → ℕ
  key : ℕ → ℕ

structure Outputs.Ok (it : Outputs) (tier : Tier) (costs : Costs) (cutoff : ℕ) : Prop where
  batches : it.batches = (tier.parents * tier.gate.size)
  families : Blocks.Ok it.families tier.parents tier.groups.count (fun (g : ℕ) => ((tier.groups.key g) / tier.places))
  majorant : Majorant.Ok it.majorant tier.gate (Check.bundlesOf tier)
  rough : ∀ (g : ℕ), it.rough g = (((it.majorant.size g) + (costs.common (it.families.rows.owner g) (Check.placeOf tier g))))
  quick : ∀ (r : ℕ), it.quick r = (let cost : ℕ → ℕ := (costs.quick r); let scale : ℕ := (tier.gate.scale (r % tier.gate.size)); (fun (g : ℕ) => (((it.rough g) + (cost (Check.placeOf tier g))) + scale)))
  cost : ∀ (r : ℕ) (g : ℕ), it.cost r g = ((costs.exact r (Check.placeOf tier g)))
  mass : ∀ (r : ℕ), it.mass r = (let estimate : ℕ → ℕ := (it.quick r); let row : ℕ := (r % tier.gate.size); let enough : ℕ := (cutoff - (96 : ℕ)); let result : ℕ → ℕ := fun (g : ℕ) => (let first : ℕ := (estimate g); (if (first < enough) then first else ((it.majorant.bound row g) + (it.cost r g)))); result)
  chosen : Prune.Ok it.chosen it.batches (fun (r : ℕ) => (it.families.start (r / tier.gate.size))) (fun (r : ℕ) => (it.families.start ((r / tier.gate.size) + (1 : ℕ)))) it.mass (fun (r : ℕ) => cutoff)
  count : it.count = it.chosen.kept.rows.items
  batch : it.batch = it.chosen.kept.rows.owner
  group : it.group = it.chosen.kept.candidate
  key : ∀ (k : ℕ), it.key k = ((((it.batch k) * tier.places) + (Check.placeOf tier (it.group k))))

/-- The Euclidean norm over the batches of the cost of their errors. -/
structure Loss where
  batch : ℕ → ℕ
  level : ℕ

structure Loss.Ok (it : Loss) (outputs : Outputs) (top : ℕ) (term : ℕ → ℕ) : Prop where
  batch : ∀ (r : ℕ), it.batch r = ((Check.plus (outputs.chosen.lost r) (Check.totalBelow top (Check.span outputs.chosen.kept.rows r) term)))
  level : it.level = (Check.euclidean (5 : ℕ) (Finset.range outputs.batches) it.batch)

/-- For a list of numbers. -/
structure Stage where
  outputs : Outputs
  excess : ℕ → ℕ → ℕ
  cost : ℕ → ℕ → ℕ
  bound : ℕ → ℕ → ℕ
  job : ℕ → ℕ → ℕ → Job
  task : ℕ → Job
  rounding : ℕ → ℕ
  dots : Dots
  loss : Loss

structure Stage.Ok (it : Stage) (tier : Tier) (values : Numbers) (costs : Costs) (cutoff : ℕ) (allowance : ℕ) : Prop where
  outputs : Outputs.Ok it.outputs tier costs cutoff
  excess : ∀ (r : ℕ) (g : ℕ), it.excess r g = (((it.outputs.quick r g) - (allowance + (1024 : ℕ))))
  cost : ∀ (r : ℕ) (g : ℕ), it.cost r g = ((if ((it.excess r g) = (0 : ℕ)) then (((it.outputs.rough g) - (it.outputs.majorant.size g)) + (costs.quick r (Check.placeOf tier g))) else (it.outputs.cost r g)))
  bound : ∀ (r : ℕ) (g : ℕ), it.bound r g = (let row : ℕ := (r % tier.gate.size); ((if ((it.excess r g) = (0 : ℕ)) then (it.outputs.majorant.rough row g) else (it.outputs.majorant.bound row g)) - (8192 : ℕ)))
  job : ∀ (r : ℕ) (g : ℕ) (level : ℕ), it.job r g level = (let coefficients : Numbers := (Check.gather tier.gate.entries (Check.gateIndex tier r g)); (Check.Job.mk (Check.span tier.groups.rows g) (it.bound r g) ((allowance - level) - (8192 : ℕ)) coefficients values))
  task : ∀ (k : ℕ), it.task k = (let r : ℕ := (it.outputs.batch k); let g : ℕ := (it.outputs.group k); (it.job r g (it.cost r g)))
  rounding : ∀ (k : ℕ), it.rounding k = (let r : ℕ := (it.outputs.batch k); let g : ℕ := (it.outputs.group k); let level : ℕ := (it.cost r g); (((Check.errorOf (it.job r g level)) + level) + (8192 : ℕ)))
  dots : Dots.Ok it.dots it.outputs.count it.task
  loss : Loss.Ok it.loss it.outputs (allowance + (512 : ℕ)) it.rounding

/-- For a list of vectors. The results are linear combinations that lack their small terms. -/
structure Spread where
  outputs : Outputs
  group : ℕ → ℕ
  cost : ℕ → ℕ
  level : ℕ → ℕ
  mass : ℕ → ℕ → ℕ
  terms : Prune
  index : ℕ → ℕ
  loss : Loss

structure Spread.Ok (it : Spread) (tier : Tier) (costs : Costs) (cutoff : ℕ) : Prop where
  outputs : Outputs.Ok it.outputs tier costs cutoff
  group : ∀ (k : ℕ), it.group k = ((it.outputs.group k))
  cost : ∀ (k : ℕ), it.cost k = ((it.outputs.cost (it.outputs.batch k) (it.group k)))
  level : ∀ (k : ℕ), it.level k = (((it.outputs.majorant.bound ((it.outputs.batch k) % tier.gate.size) (it.group k)) - (8192 : ℕ)))
  mass : ∀ (k : ℕ), it.mass k = ((Check.termLevel tier.gate (Check.bundlesOf tier) ((it.outputs.batch k) % tier.gate.size) (it.group k)))
  terms : Prune.Ok it.terms it.outputs.count (fun (k : ℕ) => (tier.groups.start (it.group k))) (fun (k : ℕ) => (tier.groups.start ((it.group k) + (1 : ℕ)))) it.mass (fun (k : ℕ) => ((cutoff - (96 : ℕ)) - (it.cost k)))
  index : ∀ (t : ℕ), it.index t = (let k : ℕ := (it.terms.kept.rows.owner t); (Check.gateIndex tier (it.outputs.batch k) (it.group k) (it.terms.kept.candidate t)))
  loss : Loss.Ok it.loss it.outputs (cutoff + (1024 : ℕ)) (fun (k : ℕ) => ((it.terms.lost k) + (it.cost k)))

/-- An error at a place of a leaf costs at most `exact`, and at most the leaf's `bonus` plus its node's `rough`, which has two factors. -/
structure Sensitivity where
  bonus : ℕ → ℕ
  rough : ℕ → ℕ → ℕ
  exact : ℕ → ℕ → ℕ

def constantly (value : ℕ) (place : ℕ) :=
  (value)

structure Pullback where
  bonus : ℕ → ℕ
  reach : ℕ → ℕ
  atNode : ℕ → ℕ → ℕ
  near : Costs
  far : Costs

structure Pullback.Ok (it : Pullback) (q : Site) (sensitivity : Sensitivity) : Prop where
  bonus : ∀ (r : ℕ), it.bonus r = ((sensitivity.bonus r))
  reach : ∀ (k : ℕ), it.reach k = (let leaves : Finset ℕ := (Finset.range (if ((k % (1024 : ℕ)) < q.leaves) then q.leaves else (0 : ℕ))); (Check.euclidean (2 : ℕ) leaves (fun (j : ℕ) => ((it.bonus (((k / (1024 : ℕ)) * q.leaves) + j)) + (q.far.level ((j * (1024 : ℕ)) + (k % (1024 : ℕ))))))))
  atNode : ∀ (i : ℕ), it.atNode i = (let rough : ℕ → ℕ := (sensitivity.rough i); let factor : ℕ → ℕ := (Check.shifted it.reach (i * (1024 : ℕ))); (fun (place : ℕ) => ((factor (place % (1024 : ℕ))) + (rough (place / (1024 : ℕ))))))
  near : it.near = (Check.Costs.mk (fun (parent : ℕ) => Check.nothing) it.atNode it.atNode)
  far : it.far = (Check.Costs.mk sensitivity.rough (fun (r : ℕ) => (Check.constantly (it.bonus r))) sensitivity.exact)

end
end Check

end

section -- N.Sparsify




/-! Sparse approximations to the matrices G(σ) = Σ Q(σ, s) B(s), as the outer and the middle factors of w G³.

Generated from num/sparsify.py. -/
namespace Check
open scoped Classical
noncomputable section
set_option autoImplicit false
set_option genInjectivity false
set_option genSizeOf false

def leafScale (q : Site) (r : ℕ) :=
  ((((q.near.scale (r / q.leaves)) + (q.far.scale (r % q.leaves))) - (8192 : ℕ)))

/-- What an error in a row of G is multiplied by, either in w G³ or in mix² w G². -/
structure Partners where
  n : ℕ
  entries : ℕ → Finset ℕ
  norm : ℕ → ℕ
  scaledNorm : ℕ → ℕ
  stateNorm : ℕ → ℕ
  weight : ℕ → ℕ
  groups : Groups
  owners : Blocks
  near : Majorant
  nodeWeight : ℕ → ℕ
  far : Majorant
  importance : ℕ → ℕ
  sensitivity : Sensitivity

structure Partners.Ok (it : Partners) (q : Site) (tensor : Tensor) (metric : ℕ → ℕ) (mix : ℕ) : Prop where
  n : it.n = tensor.stored.states
  entries : ∀ (t : ℕ), it.entries t = ((Check.span tensor.lines.rows (tensor.byState t)))
  norm : ∀ (t : ℕ), it.norm t = ((Check.euclidean (2 : ℕ) (it.entries t) (Check.lineLevels tensor metric)))
  scaledNorm : ∀ (t : ℕ), it.scaledNorm t = (let key : ℕ := (tensor.stateKey t); (((q.near.column (key % q.nodes)) + (q.far.column ((key / q.nodes) % (1024 : ℕ)))) + (it.norm t)))
  stateNorm : ∀ (a : ℕ), it.stateNorm a = (((Check.total (3 : ℕ) (Check.span tensor.states.rows a) it.scaledNorm) - (16384 : ℕ)))
  weight : ∀ (t : ℕ), it.weight t = (((max (Check.total (2 : ℕ) (it.entries t) (Check.lineLevels tensor it.stateNorm)) (mix + (it.norm t))) - (8192 : ℕ)))
  groups : Groups.Ok it.groups tensor.lines.count (fun (t : ℕ) => ((tensor.stateKey t) / q.nodes))
  owners : Blocks.Ok it.owners it.n it.groups.count (fun (g : ℕ) => ((it.groups.key g) / (1024 : ℕ)))
  near : Majorant.Ok it.near q.near (Check.bundlesOf (Check.Tier.mk q.near (1 : ℕ) (268435456 : ℕ) it.groups tensor.stateKey it.weight))
  nodeWeight : ∀ (k : ℕ), it.nodeWeight k = (((it.near.bound (k / it.groups.count) (k % it.groups.count)) - (8192 : ℕ)))
  far : Majorant.Ok it.far q.far (Check.Bundles.mk (q.nodes * it.n) (fun (k : ℕ) => (Check.span it.owners.rows (k % it.n))) (fun (k : ℕ) (g : ℕ) => ((it.groups.key g) % (1024 : ℕ))) (fun (k : ℕ) => (Check.shifted it.nodeWeight ((k / it.n) * it.groups.count))))
  importance : ∀ (r : ℕ), it.importance r = (((((Check.levelOf (q.weights.word r)) + (max (Check.leafScale q r) mix)) + (32 : ℕ)) - (8192 : ℕ)))
  sensitivity : it.sensitivity = (Check.Sensitivity.mk (fun (r : ℕ) => (((it.importance r) + (q.far.scale (r % q.leaves))) - (8192 : ℕ))) (fun (i : ℕ) => (Check.shifted (fun (k : ℕ) => ((it.far.size k) + (8192 : ℕ))) (i * it.n))) (fun (r : ℕ) (a : ℕ) => ((it.importance r) + (it.far.bound (r % q.leaves) (((r / q.leaves) * it.n) + a)))))

structure Outer where
  partners : Partners
  costs : Pullback
  near : Spread
  groups : Groups
  far : Spread
  count : ℕ
  key : ℕ → ℕ
  leaves : Blocks
  find : ℕ → ℕ → ℕ

structure Outer.Ok (it : Outer) (q : Site) (tensor : Tensor) (metric : ℕ → ℕ) (mix : ℕ) (cutoff : ℕ → ℕ) : Prop where
  partners : Partners.Ok it.partners q tensor metric mix
  costs : Pullback.Ok it.costs q it.partners.sensitivity
  near : Spread.Ok it.near (Check.Tier.mk q.near (1 : ℕ) (268435456 : ℕ) it.partners.groups tensor.stateKey it.partners.norm) it.costs.near (cutoff (0 : ℕ))
  groups : Groups.Ok it.groups it.near.outputs.count (fun (k : ℕ) => ((it.near.outputs.key k) / (1024 : ℕ)))
  far : Spread.Ok it.far (Check.Tier.mk q.far q.nodes (262144 : ℕ) it.groups it.near.outputs.key it.near.level) it.costs.far (cutoff (1 : ℕ))
  count : it.count = it.far.outputs.count
  key : it.key = it.far.outputs.key
  leaves : Blocks.Ok it.leaves q.size it.count (fun (k : ℕ) => ((it.key k) / (262144 : ℕ)))
  sorted : (∀ k < it.count, (Check.isIncreasing it.key k))

def bothStates (f : ℕ → ℕ) (pair : ℕ) :=
  (((f (pair / (262144 : ℕ))) + (f (pair % (262144 : ℕ)))))

structure Middle where
  n : ℕ
  effective : ℕ → ℕ → ℕ
  shape : ℕ → ℕ
  peak : ℕ → ℕ
  isCovered : ℕ → Prop
  importance : ℕ → ℕ
  sensitivity : Sensitivity
  costs : Pullback
  rootLevel : ℕ → ℕ
  near : Stage
  groups : Groups
  nodeLevel : ℕ → ℕ
  far : Stage
  key : ℕ → ℕ
  anchors : Groups
  leaves : Blocks
  partner : ℕ → ℕ
  doubling : ℕ → ℕ
  triangle : Numbers

structure Middle.Ok (it : Middle) (q : Site) (tensor : Tensor) (outer : Outer) (cutoff : ℕ → ℕ) (allowance : ℕ) : Prop where
  n : it.n = tensor.stored.states
  isCovered : ∀ (k : ℕ), it.isCovered k = (let r : ℕ := ((outer.key k) / (262144 : ℕ)); let a : ℕ := ((outer.key k) % (262144 : ℕ)); (((outer.far.level k) ≤ (it.effective r a)) ∧ (((outer.far.level k) + (8192 : ℕ)) ≤ ((it.shape r) + (it.peak (((r / q.leaves) * it.n) + a))))))
  covered : (∀ k < outer.count, (it.isCovered k))
  importance : ∀ (r : ℕ), it.importance r = (((Check.levelOf (q.weights.word r)) + (32 : ℕ)))
  sensitivity : it.sensitivity = (Check.Sensitivity.mk (fun (r : ℕ) => (((it.importance r) + ((2 : ℕ) * (it.shape r))) - (16384 : ℕ))) (fun (i : ℕ) => (Check.bothStates (Check.shifted it.peak (i * it.n)))) (fun (r : ℕ) (pair : ℕ) => ((it.importance r) + (Check.bothStates (it.effective r) pair))))
  costs : Pullback.Ok it.costs q it.sensitivity
  rootLevel : ∀ (u : ℕ), it.rootLevel u = ((Check.levelOf (tensor.stored.word u)))
  near : Stage.Ok it.near (Check.Tier.mk q.near (1 : ℕ) (70368744177664 : ℕ) tensor.fibres tensor.stored.key it.rootLevel) (Check.ofWords tensor.stored.word) it.costs.near (cutoff (0 : ℕ)) allowance
  groups : Groups.Ok it.groups it.near.outputs.count (fun (k : ℕ) => ((it.near.outputs.key k) / (1024 : ℕ)))
  nodeLevel : ∀ (k : ℕ), it.nodeLevel k = ((Check.levelOf (it.near.dots.word k)))
  far : Stage.Ok it.far (Check.Tier.mk q.far q.nodes (68719476736 : ℕ) it.groups it.near.outputs.key it.nodeLevel) it.near.dots.results it.costs.far (cutoff (1 : ℕ)) allowance
  key : it.key = it.far.outputs.key
  anchors : Groups.Ok it.anchors it.far.outputs.count (fun (k : ℕ) => ((it.key k) / (262144 : ℕ)))
  leaves : Blocks.Ok it.leaves q.size it.anchors.count (fun (g : ℕ) => ((it.anchors.key g) / (262144 : ℕ)))
  partnered : (∀ g < it.anchors.count, (((it.partner g) < outer.count) ∧ ((outer.key (it.partner g)) = (it.anchors.key g))))
  doubling : ∀ (k : ℕ), it.doubling k = ((Check.multiplicity ((it.key k) % (68719476736 : ℕ))))
  triangle : it.triangle = (Check.Numbers.mk (fun (k : ℕ) => ((it.far.dots.word k) + (((it.doubling k) - (1 : ℕ)) * (72057594037927936 : ℕ)))) (fun (k : ℕ) => ((Nat.cast (it.doubling k) : ℝ) * (it.far.dots.exact k))))
  doubled : (∀ k < it.far.outputs.count, (Check.isWord (it.triangle.word k)))

end
end Check

end

section -- N.EdgeTest




/-! Tests that E₁ = Σ w Q G³ - κ' C B C and E₂ = Σ w Q Q G² - κ C B C⁻² B C are small, between pairs of probes.
A probe is a vector x over the states, followed by a vector y over the slices. The rows of E₂ follow those of 2 E₁.
Q is a Cholesky factor L times a rotation O, so Qᵀ t + m has the same norm as Lᵀ t + O m, which has fewer terms.

Generated from num/edge_test.py. -/
namespace Check
open scoped Classical
noncomputable section
set_option autoImplicit false
set_option genInjectivity false
set_option genSizeOf false

scoped notation "COUPLES" => 21

scoped notation "MIX" => 0

scoped notation "ALLOWANCE" => 1

scoped notation "OUTER" => 2

scoped notation "MIDDLE" => 4

scoped notation "FIELD" => 6

scoped notation "INVERSE" => 8

scoped notation "SUMS" => 9

scoped notation "FIRST" => 13

scoped notation "LAST" => 17

/-- The constants above are the positions of the levels. -/
structure EdgeTuning where
  level : ℕ → ℕ
  trials : ℕ
  step : ℕ → ℝ
  weight : ℕ → ℕ → ℕ → ℝ

def otherProbe (couple : ℕ) :=
  ((((couple + (1 : ℕ)) + (couple / (7 : ℕ))) % (7 : ℕ)))

def earlier (couple : ℕ) :=
  ((min (couple % (7 : ℕ)) (Check.otherProbe couple)))

def later (couple : ℕ) :=
  ((max (couple % (7 : ℕ)) (Check.otherProbe couple)))

/-- Lᵀ, and the rotations of the two gates. -/
structure Factors where
  exact : ℕ → ℝ
  floats : Floats
  row : ℕ → ℕ → Numbers

structure Factors.Ok (it : Factors) (q : Site) : Prop where
  exact : ∀ (t : ℕ), it.exact t = (let i : ℕ := ((t / (256 : ℕ)) % (256 : ℕ)); let j : ℕ := (t % (256 : ℕ)); (if ((t / (65536 : ℕ)) = (0 : ℕ)) then (Check.cholesky ((j * (256 : ℕ)) + i)) else (if ((t / (65536 : ℕ)) = (1 : ℕ)) then (q.near.rotation i j) else (q.far.rotation i j))))
  floats : Floats.Ok it.floats (196608 : ℕ) it.exact
  row : ∀ (g : ℕ) (i : ℕ), it.row g i = ((Check.gather it.floats.numbers (Check.cell g i)))

def gateRow (gate : Gate) (i : ℕ) :=
  ((Check.gather gate.entries (fun (l : ℕ) => ((i * gate.width) + l))))

def dense (size : ℕ) (rows : ℕ) (row : ℕ → Numbers) (x : Ranges) (column : ℕ → ℕ → ℕ) :=
  ((Check.Sparse.mk x rows Check.nothing (fun (r : ℕ) => size) column row))

def blockwise (size : ℕ) (rows : ℕ) (row : ℕ → Numbers) (x : Ranges) (first : ℕ) :=
  ((Check.dense size rows (fun (r : ℕ) => (row (r % size))) x (fun (r : ℕ) (k : ℕ) => (first + (((r / size) * size) + k)))))

def spreadTerms (gate : Gate) (spread : Spread) (x : Ranges) (index : ℕ → ℕ) :=
  (let kept : Select := spread.terms.kept; (Check.Terms.mk x kept.rows (fun (t : ℕ) => (index (kept.candidate t))) (Check.gather gate.entries spread.index) Check.nothing))

def leading (size : ℕ) (x : Ranges) :=
  ((Check.Ranges.mk size x.exponent x.level x.radius))

def repeated (x : Numbers) (i : ℕ) :=
  ((Check.gather x (Check.constantly i)))

/-- Multiplies a probe by each B, B C, G and G². -/
structure TreePlan where
  n : ℕ
  code : ℕ → ℕ
  probes : Ranges
  allowance : ℕ
  boost : ℕ
  outer : Outer
  middle : Middle
  lines : Linear
  edgeTolerance : ℕ → ℕ → ℕ
  edges : Linear
  near : Linear
  far : Linear
  inner : Linear

structure TreePlan.Ok (it : TreePlan) (q : Site) (tensor : Tensor) (metric : Scales) (tuning : EdgeTuning) : Prop where
  n : it.n = tensor.stored.states
  code : ∀ (i : ℕ), it.code i = ((if (i < it.n) then (metric.code i) else (268288 : ℕ)))
  probes : it.probes = (Check.probeRanges ((it.n + q.size) + (1 : ℕ)) it.code)
  allowance : it.allowance = (tuning.level (1 : ℕ))
  boost : it.boost = ((2 : ℕ) * ((8192 : ℕ) - (tuning.level (0 : ℕ))))
  outer : Outer.Ok it.outer q tensor metric.level (tuning.level (0 : ℕ)) (fun (k : ℕ) => ((tuning.level ((2 : ℕ) + k)) + (32768 : ℕ)))
  middle : Middle.Ok it.middle q tensor it.outer (fun (k : ℕ) => ((tuning.level ((4 : ℕ) + k)) + (32768 : ℕ))) (it.allowance + (32768 : ℕ))
  lines : Linear.Ok it.lines (Check.lineTerms tensor it.probes tensor.column) (fun (r : ℕ) (level : ℕ) => (it.allowance + (((8192 : ℕ) - level) / (2 : ℕ))))
  edgeTolerance : ∀ (r : ℕ) (level : ℕ), it.edgeTolerance r level = (let scale : ℕ := (metric.level (tensor.state r)); (min ((it.allowance + scale) - (8192 : ℕ)) (((tuning.level (8 : ℕ)) + (7936 : ℕ)) - scale)))
  edges : Linear.Ok it.edges (Check.lineTerms tensor it.lines.ranges (fun (t : ℕ) => (Check.cornerLine tensor (tensor.column t)))) it.edgeTolerance
  near : Linear.Ok it.near (Check.spreadTerms q.near it.outer.near it.lines.ranges tensor.byState) (fun (k : ℕ) (level : ℕ) => ((it.allowance + (24576 : ℕ)) - (it.outer.near.cost k)))
  far : Linear.Ok it.far (Check.spreadTerms q.far it.outer.far it.near.ranges Check.same) (fun (k : ℕ) (level : ℕ) => ((it.allowance + (24576 : ℕ)) - (it.outer.far.cost k)))
  inner : Linear.Ok it.inner (Check.Terms.mk it.far.ranges it.middle.anchors.rows (fun (k : ℕ) => (it.outer.find ((it.middle.key k) / (68719476736 : ℕ)) ((it.middle.key k) % (262144 : ℕ)))) it.middle.triangle Check.nothing) (fun (g : ℕ) (level : ℕ) => (((it.allowance + (16384 : ℕ)) - (it.middle.importance ((it.middle.anchors.key g) / (262144 : ℕ)))) - (it.outer.far.level (it.middle.partner g))))
  found : (Check.reaches it.inner it.outer.count it.outer.key (fun (k : ℕ) => ((((it.middle.key k) / (68719476736 : ℕ)) * (262144 : ℕ)) + ((it.middle.key k) % (262144 : ℕ)))))

structure TreeValues where
  probes : Probes
  lines : Multiply
  edges : Multiply
  near : Multiply
  far : Multiply
  inner : Multiply

structure TreeValues.Ok (it : TreeValues) (gaussian : Gaussian) (plan : TreePlan) (d : Chance.Draw) : Prop where
  probes : Probes.Ok it.probes gaussian plan.probes.size plan.code d
  lines : Multiply.Ok it.lines (7 : ℕ) plan.lines it.probes.values
  edges : Multiply.Ok it.edges (7 : ℕ) plan.edges it.lines.values
  near : Multiply.Ok it.near (7 : ℕ) plan.near it.lines.values
  far : Multiply.Ok it.far (7 : ℕ) plan.far it.near.values
  inner : Multiply.Ok it.inner (7 : ℕ) plan.inner it.far.values

/-- The vectors Q y and C⁻² Σ y B C x. -/
structure FieldPlan where
  fieldCost : ℕ → ℕ
  mixCost : ℕ → ℕ
  divided : ℕ → (ℕ → ℕ) → ℕ → ℕ
  mixCutoff : ℕ → ℕ
  fieldCutoff : ℕ → ℕ
  sliceAt : ℕ → ℕ
  mixes : Pairing
  forward : Sparse
  contraction : Sparse
  mixTerms : Thin
  mixed : Linear
  fieldTerms : Thin
  field : Linear
  inverse : Inverse

structure FieldPlan.Ok (it : FieldPlan) (q : Site) (tensor : Tensor) (metric : Metric) (constants : Numbers) (tuning : EdgeTuning) (tree : TreePlan) : Prop where
  divided : ∀ (level : ℕ) (cost : ℕ → ℕ) (r : ℕ), it.divided level cost r = ((min ((level + (8192 : ℕ)) - (cost r)) (8448 : ℕ)))
  mixCutoff : ∀ (r : ℕ), it.mixCutoff r = ((if (r < q.size) then (it.divided (tuning.level (6 : ℕ)) it.mixCost r) else (((tuning.level (8 : ℕ)) + (8064 : ℕ)) - ((metric.scales (1 : ℕ)).level (r - q.size)))))
  fieldCutoff : it.fieldCutoff = (it.divided (tuning.level (7 : ℕ)) it.fieldCost)
  sliceAt : ∀ (t : ℕ), it.sliceAt t = ((tensor.slice (tensor.byState t)))
  mixes : it.mixes = (Check.Pairing.mk tensor.lines.count (fun (t : ℕ) => (tree.n + (it.sliceAt t))) tensor.byState)
  forward : it.forward = (Check.dense q.nodes q.size (fun (r : ℕ) => (Check.gateRow q.near (r / q.leaves))) tree.probes (fun (r : ℕ) (l : ℕ) => (tree.n + (((r % q.leaves) * q.nodes) + l))))
  contraction : it.contraction = (Check.summing tensor.states.rows tree.n (Check.times it.mixes tree.probes tree.edges.ranges) (fun (a : ℕ) => (Check.gather constants (fun (t : ℕ) => ((it.sliceAt t) / q.size)))))
  mixTerms : Thin.Ok it.mixTerms (Check.above it.forward it.contraction) it.mixCutoff
  mixed : Linear.Ok it.mixed it.mixTerms.terms (fun (r : ℕ) (level : ℕ) => (it.mixCutoff r))
  fieldTerms : Thin.Ok it.fieldTerms (Check.blockwise q.leaves q.size (Check.gateRow q.far) it.mixed.ranges (0 : ℕ)) it.fieldCutoff
  field : Linear.Ok it.field it.fieldTerms.terms (fun (r : ℕ) (level : ℕ) => (it.fieldCutoff r))
  inverse : Inverse.Ok it.inverse tensor metric it.mixed.ranges q.size (tuning.level (8 : ℕ))

structure FieldValues where
  mixes : ℕ → ℕ → Numbers
  mixed : Multiply
  field : Multiply
  inverse : Solve

structure FieldValues.Ok (it : FieldValues) (q : Site) (tensor : Tensor) (metric : Metric) (plan : FieldPlan) (tree : TreeValues) : Prop where
  mixes : it.mixes = (Check.timesValues (Check.Pairing.mk (7 : ℕ) Check.same Check.same) plan.mixes tree.probes.values tree.edges.values)
  mixed : Multiply.Ok it.mixed (7 : ℕ) plan.mixed (Check.joinValues plan.forward.input.size tree.probes.values it.mixes)
  field : Multiply.Ok it.field (7 : ℕ) plan.field it.mixed.values
  inverse : Solve.Ok it.inverse (7 : ℕ) tensor metric plan.inverse plan.mixed.ranges q.size it.mixed.values

/-- The constants are 1, 0, -2κ' and -κ. -/
structure EdgePlan where
  tree : TreePlan
  fields : FieldPlan
  cutoff : ℕ → ℕ → ℕ
  tolerance : ℕ → ℕ → ℕ → ℕ
  weighted : Blocks → Ranges → Sparse
  bySlice : Ranges → ℕ → Sparse
  cubes : Pairing
  squares : Pairing
  corners : Pairing
  inverses : Pairing
  cubic : Sparse
  columns : Sparse
  slices : Sparse
  sumTerms : Thin
  sums : Linear
  factors : Factors
  products : Pairing
  inField : Ranges
  firstTerms : Thin
  first : Linear
  node : ℕ → ℕ
  lastTerms : Thin
  last : Linear
  weight : ℕ → ℕ → ℕ

structure EdgePlan.Ok (it : EdgePlan) (q : Site) (tensor : Tensor) (metric : Metric) (constants : Numbers) (tuning : EdgeTuning) : Prop where
  tree : TreePlan.Ok it.tree q tensor (metric.scales (1 : ℕ)) tuning
  fields : FieldPlan.Ok it.fields q tensor metric constants tuning it.tree
  cutoff : ∀ (stage : ℕ) (r : ℕ), it.cutoff stage r = ((tuning.level (stage + (r / q.size))))
  tolerance : ∀ (stage : ℕ) (r : ℕ) (level : ℕ), it.tolerance stage r level = (((it.cutoff stage r) + (64 : ℕ)))
  weighted : ∀ (leaves : Blocks) (x : Ranges), it.weighted leaves x = ((Check.summing leaves.rows q.size x (Check.repeated q.weights)))
  bySlice : ∀ (x : Ranges) (k : ℕ), it.bySlice x k = ((Check.summing tensor.slices.rows q.size x (fun (s : ℕ) => (Check.repeated constants k))))
  cubes : it.cubes = (Check.Pairing.mk it.tree.middle.anchors.count it.tree.middle.partner Check.same)
  squares : it.squares = (Check.Pairing.mk it.tree.outer.count Check.same Check.same)
  corners : it.corners = (Check.Pairing.mk tensor.lines.count Check.same (fun (r : ℕ) => (Check.cornerLine tensor (tensor.state r))))
  inverses : it.inverses = (Check.Pairing.mk tensor.lines.count Check.same tensor.state)
  cubic : it.cubic = (it.weighted it.tree.middle.leaves (Check.times it.cubes it.tree.far.ranges it.tree.inner.ranges))
  columns : it.columns = (Check.above (Check.beside it.cubic it.cubic) (it.weighted it.tree.outer.leaves (Check.times it.squares it.tree.far.ranges it.tree.far.ranges)))
  slices : it.slices = (Check.above (it.bySlice (Check.times it.corners it.tree.edges.ranges it.tree.lines.ranges) (2 : ℕ)) (it.bySlice (Check.times it.inverses it.tree.edges.ranges it.fields.inverse.ranges) (3 : ℕ)))
  sumTerms : Thin.Ok it.sumTerms (Check.above it.columns it.slices) (it.cutoff (9 : ℕ))
  sums : Linear.Ok it.sums it.sumTerms.terms (it.tolerance (9 : ℕ))
  factors : Factors.Ok it.factors q
  products : it.products = (Check.Pairing.mk q.size (fun (r : ℕ) => (q.size + r)) Check.same)
  inField : it.inField = (Check.join (Check.leading q.size it.sums.ranges) (Check.times it.products it.sums.ranges it.fields.field.ranges))
  firstTerms : Thin.Ok it.firstTerms (Check.above (Check.blockwise q.leaves ((2 : ℕ) * q.size) (it.factors.row (0 : ℕ)) it.inField (0 : ℕ)) (Check.blockwise q.nodes ((2 : ℕ) * q.size) (it.factors.row (1 : ℕ)) it.sums.ranges ((2 : ℕ) * q.size))) (it.cutoff (13 : ℕ))
  first : Linear.Ok it.first it.firstTerms.terms (it.tolerance (13 : ℕ))
  node : ∀ (r : ℕ), it.node r = (((r % q.size) / q.leaves))
  lastTerms : Thin.Ok it.lastTerms (Check.beside (Check.dense q.nodes ((2 : ℕ) * q.size) (fun (r : ℕ) => (it.factors.row (0 : ℕ) (it.node r))) it.first.ranges (fun (r : ℕ) (i : ℕ) => (((r / q.size) * q.size) + ((i * q.leaves) + (r % q.leaves))))) (Check.dense q.leaves ((2 : ℕ) * q.size) (fun (r : ℕ) => (it.factors.row (2 : ℕ) (r % q.leaves))) it.first.ranges (fun (r : ℕ) (h : ℕ) => ((((2 : ℕ) + (r / q.size)) * q.size) + ((h * q.nodes) + (it.node r)))))) (it.cutoff (17 : ℕ))
  last : Linear.Ok it.last it.lastTerms.terms (it.tolerance (17 : ℕ))
  weight : ∀ (test : ℕ) (r : ℕ), it.weight test r = ((if ((r / q.size) = test) then (8192 : ℕ) else (0 : ℕ)))

structure EdgeTrial where
  tree : TreeValues
  fields : FieldValues
  coupled : Pairing → (ℕ → ℕ → Numbers) → (ℕ → ℕ → Numbers) → ℕ → ℕ → Numbers
  reversed : Pairing → (ℕ → ℕ → Numbers) → (ℕ → ℕ → Numbers) → ℕ → ℕ → Numbers
  cubes : ℕ → ℕ → Numbers
  columns : ℕ → ℕ → Numbers
  slices : ℕ → ℕ → Numbers
  sums : Multiply
  products : ℕ → ℕ → Numbers
  first : Multiply
  last : Multiply
  limit : ℕ → ℕ → ℝ
  result : ℕ

structure EdgeTrial.Ok (it : EdgeTrial) (gaussian : Gaussian) (q : Site) (tensor : Tensor) (metric : Metric) (plan : EdgePlan) (error : ℕ → ℝ) (weight : ℕ → ℕ → ℕ → ℝ) (d : Chance.Draw) : Prop where
  tree : TreeValues.Ok it.tree gaussian plan.tree d
  fields : FieldValues.Ok it.fields q tensor metric plan.fields it.tree
  coupled : it.coupled = (Check.timesValues (Check.Pairing.mk (21 : ℕ) Check.later Check.earlier))
  reversed : it.reversed = (Check.timesValues (Check.Pairing.mk (21 : ℕ) Check.earlier Check.later))
  cubes : it.cubes = (Check.joinValues plan.cubes.size (it.coupled plan.cubes it.tree.far.values it.tree.inner.values) (it.reversed plan.cubes it.tree.far.values it.tree.inner.values))
  columns : it.columns = (Check.joinValues (plan.cubes.size + plan.cubes.size) it.cubes (it.coupled plan.squares it.tree.far.values it.tree.far.values))
  slices : it.slices = (Check.joinValues plan.corners.size (it.coupled plan.corners it.tree.edges.values it.tree.lines.values) (it.coupled plan.inverses it.tree.edges.values it.fields.inverse.values))
  sums : Multiply.Ok it.sums (21 : ℕ) plan.sums (Check.joinValues plan.columns.input.size it.columns it.slices)
  products : it.products = (Check.timesValues (Check.Pairing.mk (21 : ℕ) Check.same Check.earlier) plan.products it.sums.values it.fields.field.values)
  first : Multiply.Ok it.first (21 : ℕ) plan.first (Check.joinValues plan.inField.size (Check.joinValues q.size it.sums.values it.products) it.sums.values)
  last : Multiply.Ok it.last (21 : ℕ) plan.last (Check.joinValues plan.first.ranges.size it.first.values it.first.values)
  limit : ∀ (test : ℕ) (p : ℕ), it.limit test p = ((Check.envelope it.tree.probes (Check.later p) (fun (a : ℕ) => (Check.envelope it.tree.probes (Check.earlier p) (weight test a)))))
  small : (∀ test < (2 : ℕ), (∀ p < (21 : ℕ), (Check.isWithin plan.last (it.last.values p) (plan.weight test) (error test) (it.limit test p))))
  result : it.result = (0 : ℕ)

/-- `gain` is at least the norm of Q. The bounds are on 2 E₁ and E₂. -/
structure EdgeTest where
  plan : EdgePlan
  outerLoss : ℕ
  middleLoss : ℕ
  error : ℕ → ℝ
  share : ℕ → ℝ
  isCertain : ℕ → Prop
  trial : Chance.Draw → ℕ
  result : Chance.Draw → ℕ

structure EdgeTest.Ok (it : EdgeTest) (gaussian : Gaussian) (q : Site) (tensor : Tensor) (metric : Metric) (constants : Numbers) (tuning : EdgeTuning) (gain : ℝ) (bound : ℕ → ℝ) : Prop where
  plan : EdgePlan.Ok it.plan q tensor metric constants tuning
  outerLoss : it.outerLoss = (Check.plus it.plan.tree.outer.near.loss.level it.plan.tree.outer.far.loss.level)
  middleLoss : it.middleLoss = (Check.plus it.plan.tree.middle.near.loss.level it.plan.tree.middle.far.loss.level)
  error : ∀ (test : ℕ), it.error test = ((Check.uncertainty it.plan.last.ranges (it.plan.weight test)))
  share : ∀ (test : ℕ), Runs (fun that => Odds.Ok that (tuning.step test) test tuning.trials (tuning.weight ((3 : ℕ) + test))) Odds.result ((0 : ℝ)) (it.share test)
  isCertain : ∀ (test : ℕ), it.isCertain test = (let loss : ℝ := (gain * (Check.realLevel (if (test = (0 : ℕ)) then ((Check.plus it.outerLoss it.middleLoss) + (32 : ℕ)) else (it.outerLoss + it.plan.tree.boost)))); ((loss ≤ (bound test)) ∧ ((Check.budget (fun (a : ℕ) => (Check.budget (tuning.weight test a)))) < ((it.share test) * (((bound test) - loss) ^ (2 : ℕ))))))
  certain : (∀ test < (2 : ℕ), (it.isCertain test))
  trial : ∀ (d : Chance.Draw), Runs (fun that => EdgeTrial.Ok that gaussian q tensor metric it.plan it.error tuning.weight d) EdgeTrial.result ((1 : ℕ)) (it.trial d)
  result : ∀ (d : Chance.Draw), it.result d = ((∑ i ∈ (Finset.range tuning.trials), (it.trial (Chance.part d i))))

end
end Check

end

section -- N.Gap



/-! The gaps of the transfer matrices of the strips of width 0 and 2, by Schur's test.

With a diagonal matrix d below C, each ± B(s) is below d times a template, which depends only on the kind of a state.
Class j > 0 of the columns is one special column, and class 0 has all the others. Numbers are rounded up to multiples of 1 / UNIT.

Generated from num/gap.py. -/
namespace Check
open scoped Classical
noncomputable section
set_option autoImplicit false
set_option genInjectivity false
set_option genSizeOf false

scoped notation "UNIT" => 1073741824

structure Lumping where
  kinds : ℕ
  classes : ℕ
  balance : ℕ → ℕ
  kind : ℕ → ℕ
  special : ℕ → ℕ
  test : ℕ → ℕ

def magnitude (word : ℕ) :=
  (((Check.rescale ((word % (18014398509481984 : ℕ)) + (2 : ℕ)) (word / (72057594037927936 : ℕ)) (226 : ℕ)) + (1 : ℕ)))

def productAbove (word : ℕ) (x : ℕ) (y : ℕ) :=
  (((Check.rescale (((((word % (18014398509481984 : ℕ)) / (1073741824 : ℕ)) + (1 : ℕ)) * (Check.mantissaOf x)) * (Check.mantissaOf y)) (((word / (72057594037927936 : ℕ)) + (x / (2048 : ℕ))) + (y / (2048 : ℕ))) (480 : ℕ)) + (1 : ℕ)))

structure Bonds where
  above : ℕ → ℕ

structure Bonds.Ok (it : Bonds) : Prop where
  bounded : (∀ k < (17 : ℕ), (((Check.bondPower k) * (Nat.cast (1073741824 : ℕ) : ℝ)) ≤ (Nat.cast (it.above k) : ℝ)))

def dotAbove (n : ℕ) (x : ℕ → ℕ) (y : ℕ → ℕ) :=
  ((((∑ k ∈ (Finset.range n), ((x k) * (y k))) / (1073741824 : ℕ)) + (1 : ℕ)))

/-- Entry (c rows + i) columns + j is above the sum of `left c i l * right c j h * x c l h`. -/
structure Kronecker where
  half : ℕ → ℕ
  entry : ℕ → ℕ

structure Kronecker.Ok (it : Kronecker) (count : ℕ) (rows : ℕ) (columns : ℕ) (left : ℕ → ℕ → ℕ → ℕ) (right : ℕ → ℕ → ℕ → ℕ) (x : ℕ → ℕ → ℕ → ℕ) : Prop where
  half : ∀ (t : ℕ), it.half t = (let c : ℕ := ((t / rows) / columns); (Check.dotAbove columns (right c ((t / rows) % columns)) (x c (t % rows))))
  entry : ∀ (t : ℕ), it.entry t = (let c : ℕ := ((t / columns) / rows); (Check.dotAbove rows (left c ((t / columns) % rows)) (Check.shifted it.half (((c * columns) + (t % columns)) * rows))))

structure Templates where
  n : ℕ
  floor : ℕ → ℝ
  kind : ℕ → ℕ
  balance : ℕ → ℕ
  reciprocal : ℕ → ℕ
  line : ℕ → ℕ
  entry : ℕ → ℕ
  isCovered : ℕ → Prop
  level : ℕ → ℕ
  square : ℕ → ℕ
  mass : ℝ

structure Templates.Ok (it : Templates) (q : Site) (tensor : Tensor) (metric : Metric) (lumping : Lumping) : Prop where
  n : it.n = tensor.stored.states
  floor : ∀ (a : ℕ), it.floor a = ((Check.short ((metric.slack (1 : ℕ) a) / (metric.bound (1 : ℕ) a))))
  kind : ∀ (a : ℕ), it.kind a = ((if (a = (0 : ℕ)) then (0 : ℕ) else ((lumping.kind a) + (1 : ℕ))))
  balanced : (∀ t < ((2 : ℕ) * it.n), (((1 : ℝ) ≤ (((Check.deviation (it.reciprocal t)) * (Check.deviation (it.balance t))) * (it.floor (t / (2 : ℕ))))) ∧ ((it.kind (t / (2 : ℕ))) < lumping.kinds)))
  line : ∀ (r : ℕ), it.line r = (let k : ℕ := (min (tensor.slice r) (1 : ℕ)); let own : ℕ := (it.reciprocal (((2 : ℕ) * (tensor.state r)) + k)); (∑ t ∈ (Check.span tensor.lines.rows r), (Check.productAbove (tensor.word t) own (it.balance (((2 : ℕ) * (tensor.column t)) + k)))))
  isCovered : ∀ (r : ℕ), it.isCovered r = (((q.size ≤ (tensor.slice r)) ∨ ((it.line r) ≤ (it.entry (((it.kind (tensor.state r)) * q.size) + (tensor.slice r))))))
  covered : (∀ r < tensor.lines.count, (it.isCovered r))
  level : ∀ (a : ℕ), it.level a = (((Check.deviationLevel (it.reciprocal ((2 : ℕ) * a))) + (Check.deviationLevel (it.balance ((2 : ℕ) * a)))))
  square : ∀ (t : ℕ), it.square t = (let key : ℕ := (tensor.entry t); (if ((key / (68719476736 : ℕ)) < q.size) then (((((2 : ℕ) * (Check.levelOf (tensor.word t))) + (it.level ((key / (262144 : ℕ)) % (262144 : ℕ)))) + (it.level (key % (262144 : ℕ)))) - (40960 : ℕ)) else (0 : ℕ)))
  mass : it.mass = (Check.realLevel (Check.totalBelow (8704 : ℕ) (Finset.range tensor.count) it.square))

/-- The first entries of the slices. Those of G are nearly as large as for a boundary of plus spins. -/
structure Vacuum where
  first : ℕ → ℝ
  entry : ℕ → ℝ
  half : ℕ → ℝ
  field : ℕ → ℝ

structure Vacuum.Ok (it : Vacuum) (q : Site) (tensor : Tensor) : Prop where
  first : ∀ (r : ℕ), it.first r = ((∑ t ∈ (Check.span tensor.lines.rows r), (if ((tensor.column t) = (0 : ℕ)) then (Check.realOf (tensor.word t)) else (0 : ℝ))))
  entry : ∀ (s : ℕ), it.entry s = ((∑ r ∈ (Check.span tensor.slices.rows s), (if ((tensor.state r) = (0 : ℕ)) then (it.first r) else (0 : ℝ))))
  half : ∀ (t : ℕ), it.half t = ((∑ l ∈ (Finset.range q.nodes), ((q.near.exact (((t / q.leaves) * q.nodes) + l)) * (it.entry (((t % q.leaves) * q.nodes) + l)))))
  field : ∀ (r : ℕ), it.field r = ((∑ h ∈ (Finset.range q.leaves), ((q.far.exact (((r % q.leaves) * (1024 : ℕ)) + h)) * (it.half (((r / q.leaves) * q.leaves) + h)))))
  aligned : (∀ r < q.size, ((((0.9936 : ℝ) * (Check.bondPower (Check.distance r (0 : ℕ)))) * (it.entry q.size)) ≤ (it.field r)))

/-- The transfer matrix between classes for one column, next to a state of each kind. -/
structure Lumped where
  powers : Bonds
  near : ℕ → ℕ
  far : ℕ → ℕ
  fields : Kronecker
  weight : ℕ → ℕ → ℕ
  classOf : ℕ → ℕ
  ordinary : ℕ → ℕ
  bond : ℕ → ℕ
  bonds : ℕ → ℕ → ℕ → ℕ
  spread : Kronecker
  rest : ℕ → ℕ
  coupling : ℕ → ℕ
  entry : ℕ → ℕ → ℕ → ℕ

structure Lumped.Ok (it : Lumped) (q : Site) (lumping : Lumping) (templates : Templates) : Prop where
  powers : Bonds.Ok it.powers
  near : ∀ (k : ℕ), it.near k = ((Check.magnitude (q.near.entries.word k)))
  far : ∀ (k : ℕ), it.far k = ((Check.magnitude (q.far.entries.word k)))
  fields : Kronecker.Ok it.fields lumping.kinds q.nodes q.leaves (fun (c : ℕ) (i : ℕ) => (Check.shifted it.near (i * q.nodes))) (fun (c : ℕ) (j : ℕ) => (Check.shifted it.far (j * (1024 : ℕ)))) (fun (c : ℕ) (l : ℕ) (h : ℕ) => (templates.entry ((c * q.size) + ((h * q.nodes) + l))))
  weight : ∀ (c : ℕ) (r : ℕ), it.weight c r = (((((Check.magnitude (q.weights.word r)) * (it.fields.entry ((c * q.size) + r))) / (1073741824 : ℕ)) + (1 : ℕ)))
  classified : (∀ r < q.size, (((it.classOf r) < lumping.classes) ∧ (((it.classOf r) = (0 : ℕ)) ∨ ((lumping.special (it.classOf r)) = r))))
  ordinary : ∀ (t : ℕ), it.ordinary t = ((if ((it.classOf (t % q.size)) = (0 : ℕ)) then (it.weight (t / q.size) (t % q.size)) else (0 : ℕ)))
  bond : ∀ (t : ℕ), it.bond t = ((it.powers.above (Check.distance (t / (256 : ℕ)) (t % (256 : ℕ)))))
  bonds : ∀ (c : ℕ) (i : ℕ), it.bonds c i = ((Check.shifted it.bond (i * (256 : ℕ))))
  spread : Kronecker.Ok it.spread lumping.kinds q.nodes q.leaves it.bonds it.bonds (fun (c : ℕ) (i : ℕ) => (Check.shifted it.ordinary ((c * q.size) + (i * q.leaves))))
  covered : (∀ t < (lumping.kinds * q.size), ((it.spread.entry t) ≤ (it.rest (((t / q.size) * lumping.classes) + (it.classOf (t % q.size))))))
  coupling : ∀ (t : ℕ), it.coupling t = (let i : ℕ := (t / lumping.classes); let j : ℕ := (t % lumping.classes); (it.powers.above (if (i = j) then (0 : ℕ) else (if ((i = (0 : ℕ)) ∨ (j = (0 : ℕ))) then (1 : ℕ) else (Check.distance (lumping.special i) (lumping.special j))))))
  entry : ∀ (c : ℕ) (i : ℕ) (j : ℕ), it.entry c i j = ((if (j = (0 : ℕ)) then (it.rest ((c * lumping.classes) + i)) else ((((it.coupling ((i * lumping.classes) + j)) * (it.weight c (lumping.special j))) / (1073741824 : ℕ)) + (1 : ℕ))))

/-- Pair p has the kinds p / kinds and p % kinds. Its term for the columns of plus spins is left out if p is 0. -/
structure Gap where
  templates : Templates
  vacuum : Vacuum
  lumped : Lumped
  pairs : ℕ
  top : ℝ
  factor : ℝ
  isNarrow : ℕ → Prop
  test : ℕ → ℕ
  coupled : ℕ → ℕ → ℕ → ℕ
  image : Kronecker
  isWide : ℕ → Prop
  result : ℕ

structure Gap.Ok (it : Gap) (q : Site) (tensor : Tensor) (metric : Metric) (lumping : Lumping) (narrow : ℝ) (wide : ℝ) (mass : ℝ) : Prop where
  templates : Templates.Ok it.templates q tensor metric lumping
  vacuum : Vacuum.Ok it.vacuum q tensor
  lumped : Lumped.Ok it.lumped q lumping it.templates
  pairs : it.pairs = (lumping.kinds * lumping.kinds)
  top : it.top = ((it.vacuum.entry (0 : ℕ)) / (it.templates.floor (0 : ℕ)))
  factor : it.factor = ((q.near.exact (0 : ℕ)) * (q.far.exact (0 : ℕ)))
  positive : (((0.75 : ℝ) ≤ it.top) ∧ (((0 : ℝ) ≤ it.factor) ∧ (((Nat.cast (it.lumped.weight (0 : ℕ) (0 : ℕ)) : ℝ) ≤ ((((1.4 : ℝ) * it.factor) * it.top) * (Nat.cast (1073741824 : ℕ) : ℝ))) ∧ ((it.lumped.classOf (0 : ℕ)) = (1 : ℕ)))))
  signs : (((0 : ℝ) ≤ narrow) ∧ ((0 : ℝ) < wide))
  light : (it.templates.mass ≤ mass)
  isNarrow : ∀ (p : ℕ), it.isNarrow p = (let overlap : ℕ := (Check.dotAbove q.size (Check.shifted it.templates.entry ((p / lumping.kinds) * q.size)) (Check.shifted it.templates.entry ((p % lumping.kinds) * q.size))); ((Nat.cast overlap : ℝ) ≤ ((narrow + (Nat.cast (if (p = (0 : ℕ)) then (1 : ℕ) else (0 : ℕ)) : ℝ)) * (Nat.cast (1073741824 : ℕ) : ℝ))))
  narrowGap : (∀ p < it.pairs, (it.isNarrow p))
  coupled : ∀ (p : ℕ) (i : ℕ) (j : ℕ), it.coupled p i j = (let product : ℕ := ((it.lumped.coupling ((i * lumping.classes) + j)) * (it.test ((((p * lumping.classes) + i) * lumping.classes) + j))); (if ((p = (0 : ℕ)) ∧ ((i = (1 : ℕ)) ∧ (j = (1 : ℕ)))) then (0 : ℕ) else ((product / (1073741824 : ℕ)) + (1 : ℕ))))
  image : Kronecker.Ok it.image it.pairs lumping.classes lumping.classes (fun (p : ℕ) => (it.lumped.entry (p / lumping.kinds))) (fun (p : ℕ) => (it.lumped.entry (p % lumping.kinds))) it.coupled
  isWide : ∀ (t : ℕ), it.isWide t = (((Nat.cast (it.image.entry t) : ℝ) < (wide * (Nat.cast (it.test t) : ℝ))))
  wideGap : (∀ t < ((it.pairs * lumping.classes) * lumping.classes), (it.isWide t))
  result : it.result = (0 : ℕ)

end
end Check

end

section -- N.Modular



/-! Tests identities between integer polynomials at a random point, modulo a random prime.

The basis is that of the polynomials with Cₙ(2 cos θ) = 2 cos(n θ). A claim has the digits of each coefficient in base 2^32, plus 2^31.

Generated from num/modular.py. -/
namespace Check
open scoped Classical
noncomputable section
set_option autoImplicit false
set_option genInjectivity false
set_option genSizeOf false

scoped notation "CANDIDATES" => 150

scoped notation "DEGREE" => 32768

scoped notation "CLAIM_DIGITS" => 34

/-- `wrap` is congruent to 2^48. -/
structure Modulus where
  p : ℕ
  wrap : ℕ

def folded (m : Modulus) (x : ℕ) :=
  (((x % (281474976710656 : ℕ)) + ((x / (281474976710656 : ℕ)) * m.wrap)))

def dot (m : Modulus) (terms : Finset ℕ) (x : ℕ → ℕ) (y : ℕ → ℕ) :=
  ((∑ t ∈ terms, (Check.folded m ((x t) * (y t)))))

/-- A term is 2^32 times its index, plus its coefficient, minus the offset. -/
def packedDot (m : Modulus) (terms : Finset ℕ) (packed : ℕ → ℕ) (offset : ℕ) (x : ℕ → ℕ) :=
  (let term : ℕ → ℕ := fun (word : ℕ) => ((Check.folded m (((word % (4294967296 : ℕ)) + offset) * (x (word / (4294967296 : ℕ)))))); ((∑ t ∈ terms, (term (packed t))) % m.p))

structure Recurrence where
  term : ℕ → ℕ

structure Recurrence.Ok (it : Recurrence) (p : ℕ) (n : ℕ) (first : ℕ) (second : ℕ) (step : ℕ → ℕ → ℕ) : Prop where
  recurs : (((it.term (0 : ℕ)) = first) ∧ (((it.term (1 : ℕ)) = second) ∧ (∀ i < (n - (1 : ℕ)), ((it.term (i + (2 : ℕ))) = ((step (it.term i) (it.term (i + (1 : ℕ)))) % p)))))

def candidateOf (d : Chance.Draw) (i : ℕ) :=
  (((2147483649 : ℕ) + ((2 : ℕ) * (Chance.randint d i (1073741824 : ℕ)))))

def smallDivisors (n : ℕ) :=
  ((∑ k ∈ (Finset.Ico (2 : ℕ) (65536 : ℕ)), (if ((n % k) = (0 : ℕ)) then (1 : ℕ) else (0 : ℕ))))

structure Point where
  choice : ℕ
  p : ℕ
  modulus : Modulus
  y : ℕ
  basis : Recurrence
  powers : Recurrence

structure Point.Ok (it : Point) (d : Chance.Draw) : Prop where
  p : it.p = (Check.candidateOf d it.choice)
  first : ((it.choice < (150 : ℕ)) ∧ (((Check.smallDivisors it.p) = (0 : ℕ)) ∧ (∀ i < it.choice, ((Check.smallDivisors (Check.candidateOf d i)) ≠ (0 : ℕ)))))
  modulus : it.modulus = (Check.Modulus.mk it.p ((281474976710656 : ℕ) % it.p))
  y : it.y = (Chance.randint d (150 : ℕ) (2147483648 : ℕ))
  basis : Recurrence.Ok it.basis it.p (32768 : ℕ) (2 : ℕ) it.y (fun (a : ℕ) (b : ℕ) => ((it.y * b) + (it.p - (a % it.p))))
  powers : Recurrence.Ok it.powers it.p (1088 : ℕ) (1 : ℕ) (2 : ℕ) (fun (a : ℕ) (b : ℕ) => ((2 : ℕ) * b))

def claimedResidue (point : Point) (claim : ℕ → ℕ → ℕ) :=
  (let residue : ℕ → ℕ := fun (n : ℕ) => (((Check.dot point.modulus (Finset.range (34 : ℕ)) (fun (k : ℕ) => ((((claim n k) % (4294967296 : ℕ)) + (point.p - (2147483648 : ℕ))) % point.p)) (fun (k : ℕ) => (point.powers.term ((32 : ℕ) * k)))) % point.p)); ((Check.dot point.modulus (Finset.range (32768 : ℕ)) residue point.basis.term) % point.p))

def coefficient (claim : ℕ → ℕ → ℕ) (n : ℕ) :=
  ((∑ k ∈ (Finset.range (34 : ℕ)), (((Nat.cast ((claim n k) % (4294967296 : ℕ)) : ℝ) - (Nat.cast (2147483648 : ℕ) : ℝ)) * ((2 : ℝ) ^ ((32 : ℕ) * k)))))

end
end Check

end

section -- N.Quadratic




/-! Verifies Σ Tr(B C B C), and then Tr C⁴.

State a has the polynomial of degree a / lanes + 1 in lane a % lanes. Each claim is a sum of quadratic forms of the lanes.

Generated from num/quadratic.py. -/
namespace Check
open scoped Classical
noncomputable section
set_option autoImplicit false
set_option genInjectivity false
set_option genSizeOf false

def claimedTrace (claim : ℕ → ℕ → ℕ) :=
  (((Check.coefficient claim (0 : ℕ)) / ((2 : ℝ) ^ (1024 : ℕ))))

structure QuadraticTrial where
  point : Point
  scale : ℕ → ℕ
  entry : ℕ → ℕ
  link : ℕ → ℕ
  applied : Division → (ℕ → ℕ) → (ℕ → ℕ) → ℕ → ℕ
  probe : ℕ → ℕ
  first : ℕ → ℕ
  second : ℕ → ℕ
  form : ℕ → ℕ
  isTrue : ℕ → Prop
  result : ℕ

structure QuadraticTrial.Ok (it : QuadraticTrial) (q : Site) (tensor : Tensor) (links : Links) (lanes : ℕ) (claims : ℕ → ℕ → ℕ → ℕ) (d : Chance.Draw) : Prop where
  point : Point.Ok it.point d
  scale : ∀ (field : ℕ), it.scale field = ((((it.point.powers.term (field / (4 : ℕ))) * (if ((field % (2 : ℕ)) = (0 : ℕ)) then (1 : ℕ) else (it.point.p - (1 : ℕ)))) % it.point.p))
  entry : ∀ (t : ℕ), it.entry t = (let word : ℕ := (tensor.word t); (((tensor.column t) * (4294967296 : ℕ)) + ((((word % (18014398509481984 : ℕ)) % it.point.p) * (it.scale (word / (18014398509481984 : ℕ)))) % it.point.p)))
  link : ∀ (k : ℕ), it.link k = ((((links.line k) * (4294967296 : ℕ)) + ((it.entry (links.kept.candidate k)) % (4294967296 : ℕ))))
  applied : ∀ (rows : Division) (packed : ℕ → ℕ) (x : ℕ → ℕ) (k : ℕ), it.applied rows packed x k = (let lane : ℕ := (k % lanes); (Check.packedDot it.point.modulus (Check.span rows (k / lanes)) packed (0 : ℕ) (fun (i : ℕ) => (x ((i * lanes) + lane)))))
  probe : ∀ (k : ℕ), it.probe k = ((if (((k / lanes) % lanes) = (k % lanes)) then (it.point.basis.term (((k / lanes) / lanes) + (1 : ℕ))) else (0 : ℕ)))
  first : ∀ (k : ℕ), it.first k = ((it.applied tensor.lines.rows it.entry it.probe k))
  second : ∀ (k : ℕ), it.second k = ((it.applied tensor.lines.rows it.entry (Check.shifted it.first ((Check.cornerLine tensor (0 : ℕ)) * lanes)) k))
  form : ∀ (r : ℕ), it.form r = (((Check.dot it.point.modulus (Finset.range lanes) (Check.shifted it.first (r * lanes)) (Check.shifted (it.applied links.kept.rows it.link it.second) (r * lanes))) % it.point.p))
  isTrue : ∀ (k : ℕ), it.isTrue k = ((((∑ r ∈ (Finset.range tensor.lines.count), (if (((tensor.slice r) / q.size) = k) then (it.form r) else (0 : ℕ))) % it.point.p) = (Check.claimedResidue it.point (claims k))))
  small : ((tensor.stored.states ≤ ((16000 : ℕ) * lanes)) ∧ (lanes ≤ (1024 : ℕ)))
  agrees : (∀ k < (2 : ℕ), (it.isTrue k))
  result : it.result = (0 : ℕ)

end
end Check

end

section -- N.Cycles




/-! Traces of fourth powers of sparse symmetric matrices, by the smallest vertex of each cycle.

If L is lower triangular, L + Lᵀ = 2 G and P = G L, then 2 Tr G⁴ = 2 Σ P(a, c)² + Σ P(a, a) (P(a, a) + G(a, a)²), over c < a.

Generated from num/cycles.py. -/
namespace Check
open scoped Classical
noncomputable section
set_option autoImplicit false
set_option genInjectivity false
set_option genSizeOf false

structure Pattern where
  count : ℕ
  entry : ℕ → ℕ
  item : ℕ → ℕ
  vertices : Blocks
  column : ℕ → ℕ
  limit : ℕ → ℕ
  stop : ℕ → ℕ

structure Pattern.Ok (it : Pattern) (states : ℕ) (pairs : Groups) : Prop where
  listed : (Check.listsBoth pairs.count pairs.key (1 : ℕ) it.count it.entry it.item)
  vertices : Blocks.Ok it.vertices states it.count (fun (t : ℕ) => ((it.entry t) / (262144 : ℕ)))
  column : ∀ (t : ℕ), it.column t = (((it.entry t) % (262144 : ℕ)))
  limit : ∀ (t : ℕ), it.limit t = (((((it.column t) * (262144 : ℕ)) + (min (it.vertices.rows.owner t) (it.column t))) + (1 : ℕ)))
  ranked : (∀ t < it.count, (Check.isRank it.count it.entry (it.limit t) (it.stop t)))

/-- The terms of row a, summed over the lanes. A path is 2^32 times its first edge, plus its second. -/
structure Cycles where
  path : ℕ → ℕ
  count : ℕ
  start : ℕ → ℕ
  paths : ℕ
  first : ℕ → ℕ
  operands : ℕ → ℕ
  isPath : ℕ → Prop
  rows : Division
  term : ℕ → ℕ → ℕ
  diagonal : ℕ → ℕ
  square : ℕ → Finset ℕ → ℕ → ℕ
  corner : ℕ → ℕ
  result : ℕ

structure Cycles.Ok (it : Cycles) (m : Modulus) (pattern : Pattern) (lanes : ℕ) (value : ℕ → ℕ) (a : ℕ) : Prop where
  first : ∀ (t : ℕ), it.first t = ((pattern.vertices.start (pattern.column t)))
  operands : ∀ (k : ℕ), it.operands k = (let second : ℕ := ((it.path k) % (4294967296 : ℕ)); (((((pattern.item second) * lanes) * (17179869184 : ℕ)) + ((Check.multiplicity (pattern.entry second)) * (4294967296 : ℕ))) + ((pattern.item ((it.path k) / (4294967296 : ℕ))) * lanes)))
  isPath : ∀ (k : ℕ), it.isPath k = (let t : ℕ := ((it.path k) / (4294967296 : ℕ)); ((t < pattern.count) ∧ (((pattern.vertices.rows.owner t) = a) ∧ (((it.first t) ≤ ((it.path k) % (4294967296 : ℕ))) ∧ (((it.path k) % (4294967296 : ℕ)) < (pattern.stop t))))))
  rows : it.rows = (Check.Division.mk it.count it.paths it.start (fun (k : ℕ) => (pattern.column ((it.path k) % (4294967296 : ℕ)))))
  valid : (∀ k < it.paths, ((it.isPath k) ∧ (Check.isIncreasing it.operands k)))
  complete : ((∑ t ∈ (Check.span pattern.vertices.rows a), ((pattern.stop t) - (it.first t))) = it.paths)
  divided : (Check.isDivision it.rows)
  term : ∀ (g : ℕ) (packed : ℕ), it.term g packed = (((Check.folded m ((value ((packed / (17179869184 : ℕ)) + g)) * (value ((packed % (4294967296 : ℕ)) + g)))) * ((packed / (4294967296 : ℕ)) % (4 : ℕ))))
  diagonal : ∀ (g : ℕ), it.diagonal g = ((((∑ t ∈ (Check.span pattern.vertices.rows a), (if ((pattern.column t) = a) then (value (((pattern.item t) * lanes) + g)) else (0 : ℕ))) ^ (2 : ℕ)) % m.p))
  square : ∀ (c : ℕ) (terms : Finset ℕ) (g : ℕ), it.square c terms g = (let entry : ℕ := ((∑ k ∈ terms, (it.term g (it.operands k))) % m.p); ((entry * ((entry + (if (c = a) then (it.diagonal g) else entry)) % m.p)) % m.p))
  corner : ∀ (c : ℕ), it.corner c = (let terms : Finset ℕ := (Check.span it.rows c); (if ((Finset.card terms) = (0 : ℕ)) then (0 : ℕ) else (∑ g ∈ (Finset.range lanes), (it.square c terms g))))
  result : it.result = ((∑ c ∈ (Finset.range it.count), (it.corner c)) % m.p)

end
end Check

end

section -- N.Ladder




/-! Matrices of integer polynomials that nearly interpolate multiples of the matrices G(σ).

A ladder for x has 14 rungs, and rung m is near 4096^m x. To multiply it by a real number, convolve it with that number's digits.

Generated from num/ladder.py. -/
namespace Check
open scoped Classical
noncomputable section
set_option autoImplicit false
set_option genInjectivity false
set_option genSizeOf false

scoped notation "RUNGS" => 14

scoped notation "GROWTH" => 28673

/-- At point k = i leaves + j, group g has `factor u` times the column with `node u` and `leaf k`, where u is g positions + i. -/
structure Cover where
  groups : ℕ
  positions : ℕ
  node : ℕ → ℕ
  leaf : ℕ → ℕ
  factor : ℕ → ℝ
  weight : ℕ → ℝ

def pointsOf (q : Site) (cover : Cover) :=
  ((cover.positions * q.leaves))

def angleOf (points : ℕ) (k : ℕ) :=
  (let step : ℕ := ((((2 : ℕ) * k) + (1 : ℕ)) * ((8192 : ℕ) / points)); (fun (n : ℕ) => ((n * step) % (32768 : ℕ))))

structure Digits where
  digit : ℕ → ℕ
  isClose : ℕ → Prop

structure Digits.Ok (it : Digits) (n : ℕ) (x : ℕ → ℝ) : Prop where
  isClose : ∀ (t : ℕ), it.isClose t = (let m : ℕ := (t % (14 : ℕ)); let rung : ℝ := (∑ k ∈ (Finset.range (m + (1 : ℕ))), (((Nat.cast (it.digit (((t / (14 : ℕ)) * (14 : ℕ)) + k)) : ℝ) - (2048 : ℝ)) * (Check.dyadic ((512 : ℕ) + ((12 : ℕ) * (m - k)))))); (((it.digit t) ≤ (4096 : ℕ)) ∧ ((abs (rung - ((Check.dyadic ((512 : ℕ) + ((12 : ℕ) * m))) * (x (t / (14 : ℕ)))))) ≤ (1 : ℝ))))
  close : (∀ t < (n * (14 : ℕ)), (it.isClose t))

/-- Digit k of 2048 times the size of a word. -/
def wordDigit (word : ℕ) (k : ℕ) :=
  (let up : ℕ := ((word / (72057594037927936 : ℕ)) + ((12 : ℕ) * k)); (((((word % (18014398509481984 : ℕ)) / (Check.power (min ((245 : ℕ) - up) (63 : ℕ)))) % (4096 : ℕ)) * (Check.power (min (up - (245 : ℕ)) (12 : ℕ)))) % (4096 : ℕ)))

/-- The sum of the errors of the entries is at most `error`, after division by `scale`. -/
structure Interpolation where
  points : ℕ
  leaf : ℕ → ℕ
  node : ℕ → ℕ
  cosines : Digits
  far : Digits
  near : Digits
  pairs : Groups
  slice : ℕ → ℕ
  digit : ℕ → ℕ
  pieces : Select
  piece : ℕ → ℕ
  mass : ℕ
  scale : ℝ
  error : ℝ

structure Interpolation.Ok (it : Interpolation) (q : Site) (tensor : Tensor) (cover : Cover) : Prop where
  points : it.points = (Check.pointsOf q cover)
  leaf : ∀ (k : ℕ), it.leaf k = (((cover.leaf k) % q.leaves))
  node : ∀ (u : ℕ), it.node u = (((cover.node u) % q.nodes))
  cosines : Digits.Ok it.cosines (32768 : ℕ) Check.cosine
  far : Digits.Ok it.far (q.leaves * q.leaves) (fun (t : ℕ) => ((2047 : ℝ) * (q.far.exact (((t % q.leaves) * (1024 : ℕ)) + (t / q.leaves)))))
  near : Digits.Ok it.near ((cover.groups * cover.positions) * q.nodes) (fun (t : ℕ) => (((2047 : ℝ) * (cover.factor (t / q.nodes))) * (q.near.exact (((it.node (t / q.nodes)) * q.nodes) + (t % q.nodes)))))
  pairs : Groups.Ok it.pairs tensor.stored.count (fun (u : ℕ) => ((tensor.stored.key u) / tensor.stride))
  slice : ∀ (t : ℕ), it.slice t = (((tensor.stored.key (t / (14 : ℕ))) % tensor.stride))
  digit : ∀ (t : ℕ), it.digit t = ((Check.wordDigit (tensor.stored.word (t / (14 : ℕ))) (t % (14 : ℕ))))
  pieces : Select.Ok it.pieces it.pairs.count (fun (p : ℕ) => ((it.pairs.start p) * (14 : ℕ))) (fun (p : ℕ) => ((it.pairs.start (p + (1 : ℕ))) * (14 : ℕ))) (fun (p : ℕ) (t : ℕ) => (Check.keepIf (((it.digit t) ≠ (0 : ℕ)) ∧ ((it.slice t) < q.size))))
  piece : ∀ (k : ℕ), it.piece k = (let t : ℕ := (it.pieces.candidate k); let size : ℕ := (it.digit t); (((((it.slice t) * (14 : ℕ)) + ((13 : ℕ) - (t % (14 : ℕ)))) * (4294967296 : ℕ)) + (((4096 : ℕ) + size) - (((2 : ℕ) * size) * (((tensor.stored.word (t / (14 : ℕ))) / (18014398509481984 : ℕ)) % (2 : ℕ))))))
  exact : (∀ u < tensor.stored.count, (((89 : ℕ) ≤ ((tensor.stored.word u) / (72057594037927936 : ℕ))) ∧ (((tensor.stored.word u) / (72057594037927936 : ℕ)) ≤ (203 : ℕ))))
  small : ((((8192 : ℕ) % it.points) = (0 : ℕ)) ∧ (cover.groups ≤ (1024 : ℕ)))
  mass : it.mass = (∑ k ∈ (Finset.range it.pieces.rows.items), (it.digit (it.pieces.candidate k)))
  scale : it.scale = ((Nat.cast (it.points * (4190209 : ℕ)) : ℝ) * (Check.dyadic (679 : ℕ)))
  error : it.error = (((Nat.cast ((4 : ℕ) * it.mass) : ℝ) * (Nat.cast ((it.points * (28673 : ℕ)) ^ (2 : ℕ)) : ℝ)) / it.scale)

def convolve (point : Point) (digits : Digits) (i : ℕ) (ladder : ℕ → ℕ) (m : ℕ) :=
  (let offset : ℕ := (point.p - (2048 : ℕ)); (Check.dot point.modulus (Finset.range (m + (1 : ℕ))) (Check.shifted (fun (t : ℕ) => ((digits.digit t) + offset)) (i * (14 : ℕ))) (fun (k : ℕ) => (ladder (m - k)))))

structure Evaluation where
  unit : ℕ → ℕ
  cosines : ℕ → ℕ
  lagrange : ℕ → ℕ
  far : ℕ → ℕ
  near : ℕ → ℕ
  entry : ℕ → ℕ

structure Evaluation.Ok (it : Evaluation) (q : Site) (cover : Cover) (plan : Interpolation) (point : Point) : Prop where
  unit : ∀ (m : ℕ), it.unit m = ((point.powers.term ((12 : ℕ) * m)))
  cosines : ∀ (t : ℕ), it.cosines t = (((Check.convolve point plan.cosines (t % (32768 : ℕ)) it.unit (t / (32768 : ℕ))) % point.p))
  lagrange : ∀ (t : ℕ), it.lagrange t = (let angle : ℕ → ℕ := (Check.angleOf plan.points (t / (14 : ℕ))); let rung : ℕ → ℕ := (Check.shifted it.cosines ((t % (14 : ℕ)) * (32768 : ℕ))); (((it.unit (t % (14 : ℕ))) + (Check.dot point.modulus (Finset.Ico (1 : ℕ) plan.points) (fun (n : ℕ) => (rung (angle n))) point.basis.term)) % point.p))
  far : ∀ (t : ℕ), it.far t = (let row : ℕ := (((t / (14 : ℕ)) / cover.positions) * q.leaves); let first : ℕ := (((t / (14 : ℕ)) % cover.positions) * q.leaves); let m : ℕ := (t % (14 : ℕ)); ((∑ j ∈ (Finset.range q.leaves), (Check.convolve point plan.far (row + (plan.leaf (first + j))) (Check.shifted it.lagrange ((first + j) * (14 : ℕ))) m)) % point.p))
  near : ∀ (t : ℕ), it.near t = (let s : ℕ := ((t / cover.groups) / (14 : ℕ)); let m : ℕ := ((t / cover.groups) % (14 : ℕ)); let slots : ℕ := ((t % cover.groups) * cover.positions); let first : ℕ := ((s / q.nodes) * cover.positions); let l : ℕ := (s % q.nodes); ((∑ i ∈ (Finset.range cover.positions), (Check.convolve point plan.near (((slots + i) * q.nodes) + l) (Check.shifted it.far ((first + i) * (14 : ℕ))) m)) % point.p))
  entry : ∀ (t : ℕ), it.entry t = (let g : ℕ := (t % cover.groups); (Check.packedDot point.modulus (Check.span plan.pieces.rows (t / cover.groups)) plan.piece (point.p - (4096 : ℕ)) (fun (i : ℕ) => (it.near ((i * cover.groups) + g)))))

end
end Check

end

section -- N.Quartic




/-! Verifies Σ w Tr G⁴. The claim is twice the sum over the groups of the trace of the fourth power of their matrices.

Generated from num/quartic.py. -/
namespace Check
open scoped Classical
noncomputable section
set_option autoImplicit false
set_option genInjectivity false
set_option genSizeOf false

structure QuarticTrial where
  point : Point
  values : Evaluation
  row : ℕ → ℕ
  found : ℕ
  result : ℕ

structure QuarticTrial.Ok (it : QuarticTrial) (q : Site) (cover : Cover) (plan : Interpolation) (pattern : Pattern) (claim : ℕ → ℕ → ℕ) (d : Chance.Draw) : Prop where
  point : Point.Ok it.point d
  values : Evaluation.Ok it.values q cover plan it.point
  row : ∀ (a : ℕ), Runs (fun that => Cycles.Ok that it.point.modulus pattern cover.groups it.values.entry a) Cycles.result ((18446744073709551615 : ℕ)) (it.row a)
  found : it.found = (∑ a ∈ (Finset.range pattern.vertices.rows.count), (it.row a))
  agrees : ((it.found < (18446744073709551615 : ℕ)) ∧ ((it.found % it.point.p) = (Check.claimedResidue it.point claim)))
  result : it.result = (0 : ℕ)

structure Quartic where
  plan : Interpolation
  pattern : Pattern
  coverage : ℕ → ℝ
  quadrature : ℕ → ℝ
  estimate : ℝ
  trial : Chance.Draw → ℕ
  result : Chance.Draw → ℕ

structure Quartic.Ok (it : Quartic) (q : Site) (tensor : Tensor) (cover : Cover) (claim : ℕ → ℕ → ℕ) (value : ℝ) (error : ℝ) : Prop where
  plan : Interpolation.Ok it.plan q tensor cover
  pattern : Pattern.Ok it.pattern tensor.stored.states it.plan.pairs
  small : ((it.plan.pairs.count * cover.groups) < (4294967296 : ℕ))
  coverage : ∀ (r : ℕ), it.coverage r = (let atPosition : ℕ → ℝ := fun (i : ℕ) => ((∑ j ∈ (Finset.range q.leaves), (if ((it.plan.leaf ((i * q.leaves) + j)) = (r % q.leaves)) then (cover.weight ((i * q.leaves) + j)) else (0 : ℝ)))); (∑ u ∈ (Finset.range (cover.groups * cover.positions)), (if ((it.plan.node u) = (r / q.leaves)) then (((cover.factor u) ^ (4 : ℕ)) * (atPosition (u % cover.positions))) else (0 : ℝ))))
  covered : (∀ r < q.size, ((abs ((it.coverage r) - (q.weights.exact r))) ≤ (it.plan.error * (q.weights.exact r))))
  light : ((∀ k < it.plan.points, ((0 : ℝ) ≤ (cover.weight k))) ∧ (((Nat.cast cover.groups : ℝ) * (∑ k ∈ (Finset.range it.plan.points), (cover.weight k))) ≤ (Nat.cast (32768 : ℕ) : ℝ)))
  quadrature : ∀ (n : ℕ), it.quadrature n = (let factor : ℝ := (Check.coefficient claim n); (if (factor = (0 : ℝ)) then (0 : ℝ) else (factor * (∑ k ∈ (Finset.range it.plan.points), ((cover.weight k) * (Check.cosine (Check.angleOf it.plan.points k n)))))))
  estimate : it.estimate = ((∑ n ∈ (Finset.range (32768 : ℕ)), (it.quadrature n)) / (it.plan.scale ^ (4 : ℕ)))
  close : (((((abs (it.estimate - value)) + ((128 : ℝ) * it.plan.error)) ≤ error) ∧ (error ≤ (0.001 : ℝ))) ∧ (value ≤ (1.09 : ℝ)))
  trial : ∀ (d : Chance.Draw), Runs (fun that => QuarticTrial.Ok that q cover it.plan it.pattern claim d) QuarticTrial.result ((1 : ℕ)) (it.trial d)
  result : ∀ (d : Chance.Draw), it.result d = ((∑ i ∈ (Finset.range (2 : ℕ)), (it.trial (Chance.part d i))))

end
end Check

end

section -- N.Certificate






/-! Bounds the free energy of a ring, from an approximate fixed point B, C of its corner transfer matrix equations.

Generated from num/certificate.py. -/
namespace Check
open scoped Classical
noncomputable section
set_option autoImplicit false
set_option genInjectivity false
set_option genSizeOf false

/-- What is claimed about a fixed point. `quartic` is within `error` of Σ w Tr G⁴, `defect` bounds E₀, and `residual` bounds 2 E₁ and E₂.
`gap` holds for the narrow strips, and `wideGap` for all. -/
structure Bounds where
  quartic : ℝ
  error : ℝ
  defect : ℝ
  residual : ℕ → ℝ
  mass : ℝ
  gap : ℝ
  wideGap : ℝ
  circumference : ℕ

structure Witness where
  stored : Stored
  bounds : Bounds
  claims : ℕ → ℕ → ℕ → ℕ
  lanes : ℕ
  cover : Cover
  lumping : Lumping
  inflation : ℝ
  normTuning : NormTuning
  edgeTuning : EdgeTuning

structure CornerTests where
  links : Links
  norm : Chance.Draw → ℕ
  trial : Chance.Draw → ℕ
  result : Chance.Draw → ℕ

structure CornerTests.Ok (it : CornerTests) (gaussian : Gaussian) (q : Site) (tensor : Tensor) (metric : Scales) (constants : Numbers) (witness : Witness) : Prop where
  links : Links.Ok it.links tensor
  norm : Runs (fun that => NormTest.Ok that gaussian q tensor it.links metric constants witness.normTuning witness.bounds.defect) NormTest.result (fun _ => (1 : ℕ)) (it.norm)
  trial : ∀ (d : Chance.Draw), Runs (fun that => QuadraticTrial.Ok that q tensor it.links witness.lanes witness.claims d) QuadraticTrial.result ((1 : ℕ)) (it.trial d)
  result : ∀ (d : Chance.Draw), it.result d = (((it.norm d) + (∑ i ∈ (Finset.range (2 : ℕ)), (it.trial (Chance.part d i)))))

/-- By how much the free energy can exceed log κ. -/
structure Excess where
  residual : ℝ
  variance : ℝ
  dimension : ℝ
  value : ℝ

structure Excess.Ok (it : Excess) (bounds : Bounds) (height : ℕ) (kappa : ℝ) : Prop where
  residual : it.residual = (((((bounds.residual (1 : ℕ)) / kappa) ^ (2 : ℕ)) + ((bounds.residual (0 : ℕ)) / kappa)) + bounds.defect)
  variance : it.variance = ((1.001 : ℝ) * ((it.residual ^ (2 : ℕ)) + ((max ((bounds.gap + bounds.wideGap) - (1 : ℝ)) (0 : ℝ)) * (bounds.defect ^ (2 : ℕ)))))
  dimension : it.dimension = ((((((1 : ℝ) + (Check.bondPower (3 : ℕ))) * ((1 : ℝ) + (Check.bondPower (1 : ℕ)))) ^ height) * ((1.001 : ℝ) * bounds.mass)) ^ (2 : ℕ))
  small : (((bounds.error * (Nat.cast (1000000 : ℕ) : ℝ)) ≤ it.residual) ∧ (((0.000000000000000000000000000000000000000000001 : ℝ) ≤ it.variance) ∧ (it.variance ≤ (0.00000000000000000001 : ℝ))))
  ranges : (((bounds.circumference % (2 : ℕ)) = (0 : ℕ)) ∧ ((((80 : ℕ) ≤ bounds.circumference) ∧ (bounds.circumference ≤ (116 : ℕ))) ∧ (((0 : ℝ) ≤ bounds.wideGap) ∧ (bounds.wideGap ≤ (0.69 : ℝ)))))
  decays : (((135000000 : ℝ) * (((420 : ℝ) * it.variance) + ((bounds.gap ^ (bounds.circumference - (2 : ℕ))) * it.dimension))) ≤ (bounds.wideGap ^ bounds.circumference))
  value : it.value = (it.variance * (((1.0001 : ℝ) / (((1 : ℝ) - bounds.gap) * ((1 : ℝ) - bounds.wideGap))) + (0.12 : ℝ)))

/-- `energy` is a lower bound if `isUpper` is 0, and otherwise an upper bound. -/
structure Certificate where
  gaussian : Gaussian
  column : Column
  q : Site
  bounds : Bounds
  tensor : Tensor
  metric : Metric
  traces : ℕ → ℝ
  ratio : ℝ
  kappa : ℝ → ℝ
  excess : Excess
  constant : ℕ → ℝ
  constants : Floats
  gap : ℕ → ℕ
  corner : Chance.Draw → ℕ
  quartic : Chance.Draw → ℕ
  edge : Chance.Draw → ℕ
  result : Chance.Draw → ℕ

structure Certificate.Ok (it : Certificate) (geometry : Geometry) (rotation : ℕ → ℕ → ℕ → ℝ) (witness : Witness) (isUpper : ℕ) (energy : ℝ) : Prop where
  gaussian : Gaussian.Ok it.gaussian
  column : Column.Ok it.column geometry rotation
  q : it.q = it.column.site
  bounds : it.bounds = witness.bounds
  tensor : Tensor.Ok it.tensor it.q witness.stored
  metric : Metric.Ok it.metric it.q it.tensor ((1.0001 : ℝ) * it.bounds.defect) witness.inflation
  traces : ∀ (k : ℕ), it.traces k = ((Check.claimedTrace (witness.claims k)))
  ratio : it.ratio = ((it.traces (0 : ℕ)) / (it.traces (1 : ℕ)))
  kappa : ∀ (sign : ℝ), it.kappa sign = (((it.bounds.quartic + (sign * it.bounds.error)) / ((it.traces (0 : ℕ)) * it.ratio)))
  normalised : (((abs (it.ratio - (1 : ℝ))) ≤ (0.00001 : ℝ)) ∧ (((1 : ℝ) ≤ (it.traces (1 : ℕ))) ∧ (((1 : ℝ) ≤ (it.kappa (-(1 : ℝ)))) ∧ ((((0 : ℝ) < it.bounds.gap) ∧ (it.bounds.gap ≤ (0.6 : ℝ))) ∧ ((0 : ℝ) ≤ it.bounds.defect)))))
  excess : Excess.Ok it.excess it.bounds (Check.heightOf geometry) (it.kappa (0 : ℝ))
  lower : ((isUpper ≠ (0 : ℕ)) ∨ (energy ≤ ((Real.log (it.kappa (-(1 : ℝ)))) - (((1.001 : ℝ) * (it.bounds.defect ^ (2 : ℕ))) / ((1 : ℝ) - it.bounds.gap)))))
  upper : ((isUpper = (0 : ℕ)) ∨ (((Check.heightOf geometry) ≤ (16 : ℕ)) ∧ (((Real.log (it.kappa (1 : ℝ))) + it.excess.value) ≤ energy)))
  constant : ∀ (k : ℕ), it.constant k = ((Check.short (if (k = (1 : ℕ)) then (0 : ℝ) else (if (k = (2 : ℕ)) then ((-(2 : ℝ)) * ((it.kappa (0 : ℝ)) * it.ratio)) else (if (k = (3 : ℕ)) then (-(it.kappa (0 : ℝ))) else (if (k = (5 : ℕ)) then (-it.ratio) else (1 : ℝ)))))))
  constants : Floats.Ok it.constants (6 : ℕ) it.constant
  gap : ∀ (unused : ℕ), Runs (fun that => Gap.Ok that it.q it.tensor it.metric witness.lumping ((0.9999 : ℝ) * it.bounds.gap) (Check.short ((it.bounds.gap * it.ratio) * ((it.kappa (-(1 : ℝ))) ^ (2 : ℕ)))) it.bounds.mass) Gap.result ((1 : ℕ)) (it.gap unused)
  corner : Runs (fun that => CornerTests.Ok that it.gaussian it.q it.tensor (it.metric.scales (0 : ℕ)) (Check.gather it.constants.numbers (fun (k : ℕ) => ((4 : ℕ) + k))) witness) CornerTests.result (fun _ => (1 : ℕ)) (it.corner)
  quartic : Runs (fun that => Quartic.Ok that it.q it.tensor witness.cover (witness.claims (2 : ℕ)) it.bounds.quartic it.bounds.error) Quartic.result (fun _ => (1 : ℕ)) (it.quartic)
  edge : Runs (fun that => EdgeTest.Ok that it.gaussian it.q it.tensor it.metric it.constants.numbers witness.edgeTuning (Real.sqrt (((1 : ℝ) + (Check.bondPower (1 : ℕ))) ^ (Check.heightOf geometry))) it.bounds.residual) EdgeTest.result (fun _ => (1 : ℕ)) (it.edge)
  result : ∀ (d : Chance.Draw), it.result d = (((((it.gap (0 : ℕ)) + (it.corner d)) + (it.quartic d)) + (if (isUpper = (0 : ℕ)) then (0 : ℕ) else (it.edge d))))

end
end Check

end

section -- N.Polygons


/-! Bounds sums over self-avoiding polygons, in units of 2⁻³⁶.

A walk that ends at (x, y) is at the place 64 y + x + 32. The digits of its code, in base 4, are its steps from last to first.

Generated from num/polygons.py. -/
namespace Check
open scoped Classical
noncomputable section
set_option autoImplicit false
set_option genInjectivity false
set_option genSizeOf false

scoped notation "EDGES" => 120

scoped notation "DEPTH" => 32

def moved (p : ℕ) (d : ℕ) :=
  ((if (d = (0 : ℕ)) then (p + (1 : ℕ)) else (if (d = (1 : ℕ)) then (p + (64 : ℕ)) else (if (d = (2 : ℕ)) then (p - (1 : ℕ)) else (p - (64 : ℕ))))))

def isFinal (p : ℕ) :=
  (((p = (96 : ℕ)) ∨ (((p % (64 : ℕ)) = (0 : ℕ)) ∨ ((1984 : ℕ) ≤ p))))

def walkState (left : ℕ) (p : ℕ) (code : ℕ) :=
  ((((left * (131072 : ℕ)) + (p * (64 : ℕ))) + (code % (64 : ℕ))))

def extended (returns : ℕ → ℕ → ℕ → ℕ) (memory : ℕ) (p : ℕ) (code : ℕ) (rest : ℕ → ℕ → ℕ) :=
  (((((∑ d ∈ (Finset.range (4 : ℕ)), (if (((33 : ℕ) < (Check.moved p d)) ∧ ((returns (memory + (1 : ℕ)) (((4 : ℕ) * code) + d) (4096 : ℕ)) = (0 : ℕ))) then (rest (Check.moved p d) (((4 : ℕ) * code) + d)) else (0 : ℕ))) * (25 : ℕ)) / (83 : ℕ)) + (1 : ℕ)))

/-- `tail` has the weight (n² / 16)² for a polygon of n edges, and remembers only three steps. `tree` has the weight (n² / 16)²⁻ᵏ. -/
structure Polygons where
  returns : ℕ → ℕ → ℕ → ℕ
  tail : ℕ → ℕ
  tree : ℕ → ℕ → ℕ → ℕ → ℕ → ℕ
  moment : ℕ → ℝ
  areBounded : Prop

structure Polygons.Ok (it : Polygons) : Prop where
  returns : ∀ (steps : ℕ) (code : ℕ) (p : ℕ), it.returns steps code p = ((if (steps = (0 : ℕ)) then (0 : ℕ) else (if ((Check.moved p (code % (4 : ℕ))) = (4096 : ℕ)) then (1 : ℕ) else (it.returns (steps - (1 : ℕ)) (code / (4 : ℕ)) (Check.moved p (code % (4 : ℕ)))))))
  tail : ∀ (i : ℕ), it.tail i = (let left : ℕ := (i / (131072 : ℕ)); let p : ℕ := ((i / (64 : ℕ)) % (2048 : ℕ)); let rest : ℕ → ℕ → ℕ := fun (q : ℕ) (code : ℕ) => (let j : ℕ := (Check.walkState (left - (1 : ℕ)) q code); (if (j < i) then (it.tail j) else (0 : ℕ))); let crude : ℕ := (((max ((120 : ℕ) - left) (if (p = (96 : ℕ)) then (0 : ℕ) else (40 : ℕ))) ^ (4 : ℕ)) * (268435456 : ℕ)); (if ((left = (0 : ℕ)) ∨ ((Check.isFinal p) ∨ ((((left + p) + (p / (64 : ℕ))) % (2 : ℕ)) = (0 : ℕ)))) then crude else (Check.extended it.returns (min (3 : ℕ) ((119 : ℕ) - left)) p (i % (64 : ℕ)) rest)))
  tree : ∀ (left : ℕ) (k : ℕ) (p : ℕ) (code : ℕ) (limit : ℕ), it.tree left k p code limit = (let rest : ℕ → ℕ → ℕ := fun (q : ℕ) (longer : ℕ) => ((if (left = (0 : ℕ)) then (0 : ℕ) else (it.tree (left - (1 : ℕ)) k q longer ((limit / (3 : ℕ)) * (10 : ℕ))))); let bound : ℕ := (it.tail (Check.walkState (left + (88 : ℕ)) p code)); let crude : ℕ := (((bound / (((32 : ℕ) - left) ^ ((2 : ℕ) * k))) + (1 : ℕ)) * ((16 : ℕ) ^ k)); (if ((left = (0 : ℕ)) ∨ ((Check.isFinal p) ∨ (bound < limit))) then crude else (Check.extended it.returns ((31 : ℕ) - left) p code rest)))
  moment : ∀ (k : ℕ), it.moment k = ((if (k ≤ (2 : ℕ)) then ((((0.3012 : ℝ) ^ (2 : ℕ)) * (Nat.cast (it.tree (30 : ℕ) ((2 : ℕ) - k) (33 : ℕ) (0 : ℕ) (10000 : ℕ)) : ℝ)) / (Nat.cast (68719476736 : ℕ) : ℝ)) else (0 : ℝ)))
  areBounded : it.areBounded = (((it.moment (0 : ℕ)) ≤ (0.0106 : ℝ)) ∧ (((it.moment (1 : ℕ)) ≤ (0.017 : ℝ)) ∧ ((it.moment (2 : ℕ)) ≤ (0.08 : ℝ))))

end
end Check

end

section -- N.Bracket




/-! Checks two certificates. The first bounds the free energy of one ring from below, and the second that of the other from above.

Generated from num/bracket.py. -/
namespace Check
open scoped Classical
noncomputable section
set_option autoImplicit false
set_option genInjectivity false
set_option genSizeOf false

def geometryOf (natural : ℕ → ℕ) (twist : ℕ) :=
  ((Check.Geometry.mk twist (natural (0 : ℕ)) (natural (1 : ℕ))))

structure Given where
  key : ℕ → ℕ
  word : ℕ → ℕ
  factor : ℕ → ℝ
  weight : ℕ → ℝ
  claims : ℕ → ℕ → ℕ → ℕ
  node : ℕ → ℕ
  leaf : ℕ → ℕ
  lumping : ℕ → ℕ → ℕ
  envelopes : ℕ → ℕ → ℕ → ℝ
  witness : Witness
  certificate : Certificate
  result : Chance.Draw → ℕ

structure Given.Ok (it : Given) (rotations : Rotations) (natural : ℕ → ℕ) (number : ℕ → ℝ) (c : ℕ) (twist : ℕ) : Prop where
  witness : it.witness = (Check.Witness.mk (Check.Stored.mk (natural (2 : ℕ)) (natural (3 : ℕ)) it.key it.word) (Check.Bounds.mk (number (1 : ℕ)) (number (2 : ℕ)) (number (3 : ℕ)) (fun (k : ℕ) => (number ((4 : ℕ) + k))) (number (6 : ℕ)) (number (7 : ℕ)) (number (8 : ℕ)) (natural (4 : ℕ))) it.claims (natural (5 : ℕ)) (Check.Cover.mk (natural (6 : ℕ)) (natural (7 : ℕ)) it.node it.leaf it.factor it.weight) (Check.Lumping.mk (natural (8 : ℕ)) (natural (9 : ℕ)) (it.lumping (0 : ℕ)) (it.lumping (1 : ℕ)) (it.lumping (2 : ℕ)) (it.lumping (3 : ℕ))) (number (9 : ℕ)) (Check.NormTuning.mk (natural (10 : ℕ)) (natural (11 : ℕ)) (number (10 : ℕ)) (it.envelopes (2 : ℕ) (0 : ℕ))) (Check.EdgeTuning.mk (Check.shifted natural (13 : ℕ)) (natural (12 : ℕ)) (fun (k : ℕ) => (number ((11 : ℕ) + k))) it.envelopes))
  certificate : Certificate.Ok it.certificate (Check.geometryOf natural twist) (fun (g : ℕ) (i : ℕ) (j : ℕ) => (rotations.entry (Check.cell (((2 : ℕ) * c) + g) i j))) it.witness c (number (0 : ℕ))
  result : it.result = it.certificate.result

/-- The second ring is twisted if `side` is 1. Its free energy exceeds that of the first by at most `difference 0`. -/
structure Bracket where
  natural : ℕ → ℕ → ℕ
  number : ℕ → ℕ → ℝ
  normal : ℕ → ℝ
  rotations : Rotations
  polygons : Polygons
  isValid : Prop
  check : ℕ → Chance.Draw → ℕ
  result : Chance.Draw → ℕ

structure Bracket.Ok (it : Bracket) (side : ℕ) (difference : ℕ → ℝ) : Prop where
  rotations : Rotations.Ok it.rotations (fun (g : ℕ) => (it.natural (g / (2 : ℕ)) (g % (2 : ℕ)))) it.normal
  polygons : Polygons.Ok it.polygons
  isValid : it.isValid = ((((it.number (1 : ℕ) (0 : ℕ)) - (it.number (0 : ℕ) (0 : ℕ))) ≤ (difference (0 : ℕ))) ∧ it.polygons.areBounded)
  check : ∀ (c : ℕ), Runs (fun that => Given.Ok that it.rotations (it.natural c) (it.number c) c (((side + c) + (1 : ℕ)) % (2 : ℕ))) Given.result (fun _ => (1 : ℕ)) (it.check c)
  result : ∀ (d : Chance.Draw), it.result d = ((if it.isValid then (∑ c ∈ (Finset.range (2 : ℕ)), (if (((it.natural c (0 : ℕ)) + (it.natural c (1 : ℕ))) = (16 : ℕ)) then (it.check c d) else (1 : ℕ))) else (1 : ℕ)))

end
end Check

end

section -- P.Sums


/-! Sums over lists with keys, and Euclidean norms. -/
namespace Check
open Finset
noncomputable section
set_option maxHeartbeats 200000
set_option autoImplicit false

variable {ι κ M : Type} [AddCommMonoid M] {i j k m n w : ℕ}

lemma divmod (h : j < n) (i : ℕ) : (i * n + j) / n = i ∧ (i * n + j) % n = j :=
  (Nat.div_mod_unique (by omega)).2 ⟨by ring, h⟩

lemma pair_lt (hi : i < m) (hj : j < n) : i * n + j < m * n :=
  (Nat.div_lt_iff_lt_mul (by omega)).1 ((divmod hj i).1.trans_lt hi)

lemma pair_eq (h : j < n) : k = i * n + j ↔ k / n = i ∧ k % n = j :=
  ⟨fun e => e ▸ divmod h i, fun e => by rw [← e.1, ← e.2, Nat.div_add_mod']⟩

lemma unpair_lt (h : k < m * n) : k / n < m ∧ k % n < n :=
  have := Nat.pos_of_lt_mul_left h
  ⟨(Nat.div_lt_iff_lt_mul this).2 h, Nat.mod_lt _ this⟩

lemma unpair (h : k < m * n) : ∃ i < m, ∃ j < n, k = i * n + j :=
  ⟨_, (unpair_lt h).1, _, (unpair_lt h).2, (Nat.div_add_mod' ..).symm⟩

lemma sum_pairs (m n : ℕ) (f : ℕ → M) : ∑ k ∈ range (m * n), f k = ∑ i ∈ range m, ∑ j ∈ range n, f (i * n + j) := by
  induction m with
  | zero => simp
  | succ m ih => rw [Nat.succ_mul, sum_range_add, ih, sum_range_succ]

lemma sum_ext {f g : ℕ → M} (h : ∀ i < n, f i = g i) : ∑ i ∈ range n, f i = ∑ i ∈ range n, g i :=
  sum_congr rfl fun i hi => h i (mem_range.1 hi)

lemma sum_vanish {f : ℕ → M} (h : ∀ i < n, f i = 0) : ∑ i ∈ range n, f i = 0 := (sum_ext h).trans sum_const_zero

lemma sum_mono {f g : ℕ → ℝ} (h : ∀ i < n, f i ≤ g i) : ∑ i ∈ range n, f i ≤ ∑ i ∈ range n, g i :=
  sum_le_sum fun i hi => h i (mem_range.1 hi)

lemma sum_trim {f : ℕ → M} (le : m ≤ n) (h : ∀ i < n, m ≤ i → f i = 0) : ∑ i ∈ range n, f i = ∑ i ∈ range m, f i :=
  (sum_subset (range_mono le) (by simpa using h)).symm

lemma sum_only {f : ℕ → M} (lt : k < n) (h : ∀ i < n, i ≠ k → f i = 0) : ∑ i ∈ range n, f i = f k :=
  sum_eq_single_of_mem k (mem_range.2 lt) fun i hi => h i (mem_range.1 hi)

/-- `e` is a bijection from `s` to `t`. -/
structure Lists (s : Finset ι) (e : ι → κ) (t : Finset κ) : Prop where
  mem : ∀ i ∈ s, e i ∈ t
  inj : ∀ i ∈ s, ∀ j ∈ s, e i = e j → i = j
  surj : ∀ k ∈ t, ∃ i ∈ s, e i = k

variable {s : Finset ι} {t : Finset κ} {e : ι → κ}

lemma Lists.of_card (mem : ∀ i ∈ s, e i ∈ t) (inj : ∀ i ∈ s, ∀ j ∈ s, e i = e j → i = j) (h : #t ≤ #s) : Lists s e t :=
  ⟨mem, inj, fun _ hk => surjOn_of_injOn_of_card_le e mem inj h hk⟩

lemma Lists.sum (h : Lists s e t) (f : κ → M) : ∑ i ∈ s, f (e i) = ∑ k ∈ t, f k := sum_nbij e h.mem h.inj h.surj fun _ _ => rfl

def Sorted (n : ℕ) (key : ℕ → ℕ) : Prop := ∀ j < n, ∀ i < j, key i < key j

variable {key owner : ℕ → ℕ}

lemma Sorted.le (h : Sorted n key) (hj : j < n) (le : i ≤ j) : key i ≤ key j := by
  rcases le.eq_or_lt with rfl | lt
  --> hj : i < n;  le : i ≤ i  ⊢ key i ≤ key i
  exacts [le_rfl, (h j hj i lt).le]

lemma Sorted.inj (h : Sorted n key) (hi : i < n) (hj : j < n) (e : key i = key j) : i = j := by
  have := h i hi j
  --> this : j < i → key j < key i
  have := h j hj i
  --> this : i < j → key i < key j
  omega

/-- The sparse vector whose item `t` has the index `key t` and the value `f t`. -/
def lookup (n : ℕ) (key : ℕ → ℕ) (f : ℕ → M) (k : ℕ) : M := ∑ t ∈ range n with key t = k, f t

section
variable {f g : ℕ → M}

lemma lookup_ext (h : ∀ t < n, key t = k → f t = g t) : lookup n key f k = lookup n key g k :=
  sum_congr rfl (by simpa using h)

lemma lookup_rekey (h : ∀ t < n, key t = k ↔ owner t = j) : lookup n key f k = lookup n owner f j :=
  sum_congr (filter_congr fun t ht => h t (mem_range.1 ht)) fun _ _ => rfl

lemma lookup_absent (h : ∀ t < n, key t ≠ k) : lookup n key f k = 0 :=
  (lookup_ext fun t ht e => (h t ht e).elim).trans sum_const_zero

lemma Sorted.lookup (h : Sorted n key) (hi : i < n) : lookup n key f (key i) = f i :=
  sum_eq_single_of_mem i (by simpa) fun j hj ne => (ne (h.inj (by simp_all) hi (mem_filter.1 hj).2)).elim

@[elab_as_elim] lemma Sorted.lookup_cases {P : M → Prop} (h : Sorted n key) (absent : (∀ t < n, key t ≠ k) → P 0)
    (present : ∀ t < n, key t = k → P (f t)) : P (Check.lookup n key f k) := by
  by_cases! c : ∃ t < n, key t = k
  --> c : ∃ t < n, key t = k
  · obtain ⟨t, ht, rfl⟩ := c
    --> t : ℕ;  ht : t < n;  absent : (∀ t_1 < n, key t_1 ≠ key t) → P 0
    --> present : ∀ t_1 < n, key t_1 = key t → P (f t_1)  ⊢ P (Check.lookup n key f (key t))
    rw [h.lookup ht]
    --> ⊢ P (f t)
    exact present t ht rfl
  --> c : ∀ t < n, key t ≠ k
  · rw [lookup_absent c]
    --> ⊢ P 0
    exact absent c

lemma lookup_comp (h : ∀ t < n, owner t < m) : lookup m key (lookup n owner f) k = lookup n (fun t => key (owner t)) f k := by
  unfold lookup
  --> ⊢ ∑ t ∈ range m with key t = k, ∑ t ∈ range n with owner t = t, f t = ∑ t ∈ range n with (fun t => key (owner t)) t = k, f t
  rw [sum_fiberwise_eq_sum_filter]
  --> ⊢ ∑ i ∈ range n with owner i ∈ {t ∈ range m | key t = k}, f i = …
  exact sum_congr (filter_congr fun t ht => by simp [h t (mem_range.1 ht)]) fun _ _ => rfl

lemma sum_lookup (h : ∀ t < n, key t < m) : ∑ k ∈ range m, lookup n key f k = ∑ t ∈ range n, f t :=
  sum_fiberwise_of_maps_to (by simpa using h) f

lemma lookup_div (le : m ≤ w) (h : ∀ t < n, key t % w < m) :
    lookup n (fun t => key t / w) f k = ∑ l ∈ range m, lookup n key f (k * w + l) := by
  refine (sum_fiberwise_of_maps_to (g := fun t => key t % w) (t := range m) (by simp_all) f).symm.trans (sum_ext fun l hl => ?_)
  --> l : ℕ;  hl : l < m
  --> ⊢ ∑ i ∈ {t ∈ range n | (fun t => key t / w) t = k} with key i % w = l, f i = lookup n key f (k * w + l)
  simp only [lookup, filter_filter, pair_eq (hl.trans_le le)]

lemma lookup_mono {f g : ℕ → ℝ} (h : ∀ t < n, key t = k → f t ≤ g t) : lookup n key f k ≤ lookup n key g k :=
  sum_le_sum (by simpa using h)

lemma smul_lookup [Module ℝ M] (c : ℝ) : c • lookup n key f k = lookup n key (fun t => c • f t) k := smul_sum

lemma lookup_smul [Module ℝ M] (c : ℕ → ℝ) (x : M) : lookup n key c k • x = lookup n key (fun t => c t • x) k := sum_smul
end

variable {E F R : Type} [SeminormedAddCommGroup E] [SeminormedAddCommGroup F] [NormedField R]

def l2 (s : Finset ι) (f : ι → E) : ℝ := √(∑ i ∈ s, ‖f i‖ ^ 2)

variable {f g : ι → E}

@[simp] lemma l2_nn : 0 ≤ l2 s f := Real.sqrt_nonneg _

@[simp] lemma norm_l2 : ‖l2 s f‖ = l2 s f := Real.norm_of_nonneg l2_nn

lemma l2_sq : l2 s f ^ 2 = ∑ i ∈ s, ‖f i‖ ^ 2 := Real.sq_sqrt (by positivity)

lemma l2_sq_real {f : ι → ℝ} : l2 s f ^ 2 = ∑ i ∈ s, f i ^ 2 := by simp [l2_sq]

lemma l2_le_l2 {g : ι → F} (h : ∀ i ∈ s, ‖f i‖ ≤ ‖g i‖) : l2 s f ≤ l2 s g := by
  unfold l2
  --> ⊢ √(∑ i ∈ s, ‖f i‖ ^ 2) ≤ √(∑ i ∈ s, ‖g i‖ ^ 2)
  gcongr with i hi
  --> i : ι;  hi : i ∈ s  ⊢ ‖f i‖ ≤ ‖g i‖
  exact h i hi

lemma l2_congr {g : ι → F} (h : ∀ i ∈ s, ‖f i‖ = ‖g i‖) : l2 s f = l2 s g :=
  (l2_le_l2 fun i hi => (h i hi).le).antisymm (l2_le_l2 fun i hi => (h i hi).ge)

lemma l2_mono {g : ι → ℝ} (h : ∀ i ∈ s, ‖f i‖ ≤ g i) : l2 s f ≤ l2 s g := l2_le_l2 fun i hi => (h i hi).trans (Real.le_norm_self _)

lemma l2_eq_norm : l2 s f = ‖WithLp.toLp 2 fun i : s => f i‖ := by rw [PiLp.norm_eq_of_L2, l2, ← sum_coe_sort]

lemma l2_add : l2 s (fun i => f i + g i) ≤ l2 s f + l2 s g := by
  simp only [l2_eq_norm]
  --> ⊢ ‖WithLp.toLp 2 fun i => f ↑i + g ↑i‖ ≤ ‖WithLp.toLp 2 fun i => f ↑i‖ + ‖WithLp.toLp 2 fun i => g ↑i‖
  exact norm_add_le (WithLp.toLp 2 fun i : s => f i) (WithLp.toLp 2 fun i : s => g i)

lemma l2_le_add (f g : ι → E) : l2 s f ≤ l2 s g + l2 s fun i => f i - g i := by
  simpa using l2_add (s := s) (f := g) (g := fun i => f i - g i)

lemma l2_sum (f : κ → ι → E) : l2 s (fun i => ∑ k ∈ t, f k i) ≤ ∑ k ∈ t, l2 s (f k) := by
  induction t using Finset.cons_induction with
  --> ⊢ (l2 s fun i => ∑ k ∈ ∅, f k i) ≤ ∑ k ∈ ∅, l2 s (f k)
  | empty => simp [l2]
  | cons k t _ ih =>
    --> k : κ;  h✝ : k ∉ t;  ih : (l2 s fun i => ∑ k ∈ t, f k i) ≤ ∑ k ∈ t, l2 s (f k)
    --> ⊢ (l2 s fun i => ∑ k ∈ cons k t h✝, f k i) ≤ ∑ k ∈ cons k t h✝, l2 s (f k)
    simp only [sum_cons]
    --> ⊢ (l2 s fun i => f k i + ∑ k ∈ t, f k i) ≤ l2 s (f k) + ∑ k ∈ t, l2 s (f k)
    grw [l2_add, ih]

lemma l2_mul (c : R) (f : ι → R) : l2 s (fun i => c * f i) = ‖c‖ * l2 s f := by
  simp [l2, mul_pow, ← mul_sum]

lemma l2_l2 (f : ι → κ → E) : l2 s (fun i => l2 t (f i)) = l2 (s ×ˢ t) fun p => f p.1 p.2 := by
  rw [l2, l2, sum_product]
  --> ⊢ √(∑ i ∈ s, ‖l2 t (f i)‖ ^ 2) = √(∑ x ∈ s, ∑ y ∈ t, ‖f (x, y).1 (x, y).2‖ ^ 2)
  simp only [norm_l2, l2_sq]

lemma l2_comm (f : ι → κ → E) : l2 s (fun i => l2 t (f i)) = l2 t fun k => l2 s fun i => f i k := by
  rw [l2_l2, l2_l2, l2, l2, sum_product, sum_product_right]

lemma l2_pairs (f : ℕ → E) : l2 (range (m * n)) f = l2 (range m) fun i => l2 (range n) fun j => f (i * n + j) := by
  rw [l2_l2, l2, l2, sum_product, sum_pairs]

lemma l2_dot (f g : ι → R) : ‖∑ i ∈ s, f i * g i‖ ≤ l2 s f * l2 s g :=
  (norm_sum_le_of_le s fun _ _ => norm_mul_le _ _).trans (Real.sum_mul_le_sqrt_mul_sqrt ..)

end
end Check

end

section -- P.Levels



/-! The arithmetic of levels gives upper bounds. -/
namespace Check
open Finset
noncomputable section
set_option maxHeartbeats 200000
set_option autoImplicit false

variable {a b k l m n : ℕ} {y z : ℤ}

def lv (z : ℤ) : ℝ := 2 ^ (z / 32 : ℝ)

lemma lv_pos (z : ℤ) : 0 < lv z := Real.rpow_pos_of_pos two_pos _

@[simp] lemma lv_nn (z : ℤ) : 0 ≤ lv z := (lv_pos z).le

lemma lv_add (y z : ℤ) : lv (y + z) = lv y * lv z := by simp [lv, add_div, Real.rpow_add]

lemma lv_le (h : y ≤ z := by omega) : lv y ≤ lv z := by
  unfold lv
  --> ⊢ 2 ^ (↑y / 32) ≤ 2 ^ (↑z / 32)
  gcongr
  --> ⊢ 1 ≤ 2
  norm_num

lemma lv_pow (z : ℤ) (k : ℕ) : lv z ^ k = lv (k * z) := by
  rw [lv, lv, ← Real.rpow_mul_natCast two_pos.le]
  --> ⊢ 2 ^ (↑z / 32 * ↑k) = 2 ^ (↑(↑k * z) / 32)
  push_cast
  --> ⊢ 2 ^ (↑z / 32 * ↑k) = 2 ^ (↑k * ↑z / 32)
  ring_nf

lemma two_pow_eq (k : ℕ) : (2 : ℝ) ^ k = lv (32 * k) := by simp [lv]

lemma lv_le_mul {x : ℤ} {u v : ℝ} (hu : lv y ≤ u) (hv : lv z ≤ v) (h : x ≤ y + z := by omega) : lv x ≤ u * v :=
  (lv_le h).trans (lv_add y z ▸ mul_le_mul hu hv (lv_nn _) ((lv_nn _).trans hu))

lemma mul_le_lv {x : ℤ} {u v : ℝ} (hu : u ≤ lv y) (hv : v ≤ lv z) (v0 : 0 ≤ v) (h : y + z ≤ x := by omega) : u * v ≤ lv x :=
  (lv_add y z ▸ mul_le_mul hu hv v0 (lv_nn _)).trans (lv_le h)

lemma div_near (a : ℕ) (h : 0 < b) : (a / b : ℕ) * (b : ℝ) ≤ a ∧ (a + 1 : ℝ) ≤ ((a / b : ℕ) + 1) * b :=
  ⟨mod_cast Nat.div_mul_le_self a b, mod_cast (Nat.div_lt_iff_lt_mul h).1 (Nat.lt_succ_self _)⟩

lemma fraction_near (k : ℕ) : lv (512 + k % 32 : ℕ) ≤ fraction (k % 32) ∧ (fraction (k % 32) - 32 + 1 : ℕ) ≤ lv (512 + k % 32 : ℕ) := by
  have table : ∀ k < 32, 2 ^ (512 + k) ≤ fraction k ^ 32 ∧ (fraction k - 32 + 1) ^ 32 ≤ 2 ^ (512 + k) := by decide +kernel
  have h := table (k % 32) (by omega)
  --> h : 2 ^ (512 + k % 32) ≤ fraction (k % 32) ^ 32 ∧ (fraction (k % 32) - 32 + 1) ^ 32 ≤ 2 ^ (512 + k % 32)
  constructor <;> refine le_of_pow_le_pow_left₀ (n := 32) (by decide) (by simp) ?_ <;> erw [lv_pow, ← two_pow_eq]
  --> ⊢ 2 ^ (512 + k % 32) ≤ ↑(fraction (k % 32)) ^ 32
  exacts [mod_cast h.1, mod_cast h.2]

lemma le_powerAbove (k : ℕ) : lv k ≤ powerAbove k := by
  have h := (div_near (fraction (k % 32) * 2 ^ min (k / 32) 16) (b := 65536) (by decide)).2
  --> h : ↑(fraction (k % 32) * 2 ^ min (k / 32) 16) + 1 ≤ (↑(fraction (k % 32) * 2 ^ min (k / 32) 16 / 65536) + 1) * ↑65536
  have low : lv (512 + k % 32 + 32 * min (k / 32) 16 : ℕ) ≤ _ := lv_le_mul (fraction_near k).1 (two_pow_eq (min (k / 32) 16)).ge
  --> low : lv ↑(512 + k % 32 + 32 * min (k / 32) 16) ≤ ↑(fraction (k % 32)) * 2 ^ min (k / 32) 16
  rw [Nat.cast_mul, Nat.cast_pow] at h
  --> h : ↑(fraction (k % 32)) * ↑2 ^ min (k / 32) 16 + 1 ≤ …
  have : lv (k + 32 * (16 : ℕ)) ≤ _ := lv_le_mul (low.trans ((lt_add_one _).le.trans h)) (two_pow_eq (k / 32 - 16)).ge
  --> this : lv (↑k + 32 * ↑16) ≤ (↑(fraction (k % 32) * 2 ^ min (k / 32) 16 / 65536) + 1) * ↑65536 * 2 ^ (k / 32 - 16)
  rw [lv_add, ← two_pow_eq] at this
  --> this : lv ↑k * 2 ^ 16 ≤ (↑(fraction (k % 32) * 2 ^ min (k / 32) 16 / 65536) + 1) * ↑65536 * 2 ^ (k / 32 - 16)
  unfold powerAbove
  --> ⊢ lv ↑k ≤ ↑((fraction (k % 32) * 2 ^ min (k / 32) 16 / 65536 + 1) * 2 ^ (k / 32 - 16))
  push_cast at this ⊢
  --> this : lv ↑k * 2 ^ 16 ≤ (↑(fraction (k % 32) * 2 ^ min (k / 32) 16 / 65536) + 1) * 65536 * 2 ^ (k / 32 - 16)
  --> ⊢ lv ↑k ≤ (↑(fraction (k % 32) * 2 ^ min (k / 32) 16 / 65536) + 1) * 2 ^ (k / 32 - 16)
  linarith

lemma le_antilog (k : ℕ) : lv (k - FLOOR) ≤ antilog k := le_trans lv_le (le_powerAbove (k - FLOOR))

lemma shortLog_le (h : n < 1024) : shortLog n ≤ 321 := by
  rw [shortLog, if_pos h, ← card_filter]
  --> ⊢ #({i ∈ range 321 | (fraction (i % 32) - 32) * 2 ^ (i / 32) < (n + 1) * 65536}) ≤ 321
  exact (card_filter_le ..).trans (card_range _).le

lemma le_lv (c : ℝ) (k : ℕ) (h : c ^ 32 ≤ 2 ^ k := by norm_num) : c ≤ lv k :=
  le_of_pow_le_pow_left₀ (n := 32) (by decide) (lv_nn _) (h.trans_eq ((two_pow_eq k).trans (lv_pow k 32).symm))

lemma lt_shortLog (n : ℕ) : n + 1 + 1 / 2 ^ 16 ≤ lv (shortLog n) := by
  by_cases h : n < 1024
  --> h : n < 1024
  · by_contra! c
    --> c : lv ↑(shortLog n) < ↑n + 1 + 1 / 2 ^ 16  ⊢ False
    have small : shortLog n < 321 := by
      by_contra! large
      --> large : 321 ≤ shortLog n  ⊢ False
      have := mul_le_lv (x := shortLog n) (le_lv 1.01 1) (two_pow_eq 10).le (by simp)
      --> this : 1.01 * 2 ^ 10 ≤ lv ↑(shortLog n)
      rify at h
      --> h : ↑n < 1024
      linarith
    suffices #(range (shortLog n + 1)) ≤ shortLog n by simp at this
    conv_rhs => rw [shortLog, if_pos h, ← card_filter]
    --> ⊢ #(range (shortLog n + 1)) ≤ #({i ∈ range 321 | (fraction (i % 32) - 32) * 2 ^ (i / 32) < (n + 1) * 65536})
    refine card_le_card fun k hk => ?_
    --> k : ℕ;  hk : k ∈ range (shortLog n + 1)
    --> ⊢ k ∈ {i ∈ range 321 | (fraction (i % 32) - 32) * 2 ^ (i / 32) < (n + 1) * 65536}
    rw [mem_range] at hk
    --> hk : k < shortLog n + 1
    have := mul_le_lv (x := shortLog n + 32 * (16 : ℕ)) (fraction_near k).2 (two_pow_eq (k / 32)).le (by simp)
    --> this : ↑(fraction (k % 32) - 32 + 1) * 2 ^ (k / 32) ≤ lv (↑(shortLog n) + 32 * ↑16)
    rw [lv_add, ← two_pow_eq] at this
    --> this : ↑(fraction (k % 32) - 32 + 1) * 2 ^ (k / 32) ≤ lv ↑(shortLog n) * 2 ^ 16
    refine mem_filter.2 ⟨mem_range.2 (by omega), (Nat.cast_lt (α := ℝ)).1 ?_⟩
    --> ⊢ ↑((fraction (k % 32) - 32) * 2 ^ (k / 32)) < ↑((n + 1) * 65536)
    push_cast at this ⊢
    --> this : (↑(fraction (k % 32) - 32) + 1) * 2 ^ (k / 32) ≤ lv ↑(shortLog n) * 2 ^ 16
    --> ⊢ ↑(fraction (k % 32) - 32) * 2 ^ (k / 32) < (↑n + 1) * 65536
    linarith [one_le_pow₀ (n := k / 32) (one_le_two (α := ℝ))]
  --> h : ¬n < 1024
  · rw [shortLog, if_neg h]
    --> ⊢ ↑n + 1 + 1 / 2 ^ 16 ≤ lv ↑(32 * n)
    push_cast
    --> ⊢ ↑n + 1 + 1 / 2 ^ 16 ≤ lv (32 * ↑n)
    have : n + 2 ≤ 2 ^ n := (show n + 2 ≤ 2 * n by omega).trans (Nat.mul_le_pow (by decide) n)
    rify at this
    --> this : ↑n + 2 ≤ 2 ^ n
    linarith [two_pow_eq n]

lemma le_shortLog (n : ℕ) : n + 1 ≤ lv (shortLog n) := by linarith [lt_shortLog n]

lemma le_shortLog_div (n k : ℕ) : n + 1 ≤ lv (32 * k + shortLog (n / 2 ^ k) : ℕ) :=
  (div_near n (b := 2 ^ k) (by simp)).2.trans (mul_le_lv (z := 32 * k) (le_shortLog _) (by simp [two_pow_eq]) (by simp))

lemma le_logAbove (n : ℕ) : n + 1 ≤ lv (logAbove n) := le_shortLog_div ..

lemma le_levelOfSum (n shift : ℕ) : n ≤ lv (levelOfSum n shift + shift - FLOOR) := by
  unfold levelOfSum
  --> ⊢ ↑n ≤ lv (↑(if n = 0 then 0 else logAbove n + 49152 - shift) + ↑shift - 49152)
  split_ifs with h
  --> h : n = 0  ⊢ ↑n ≤ lv (↑0 + ↑shift - 49152)
  · simp [h]
  --> h : ¬n = 0  ⊢ ↑n ≤ lv (↑(logAbove n + 49152 - shift) + ↑shift - 49152)
  · exact (lt_add_one _).le.trans ((le_logAbove n).trans lv_le)

lemma le_increment (k : ℕ) : 1 + lv (-k) ≤ lv (increment k) := by
  have h := mul_le_lv (x := increment k) (le_logAbove (1048576 + powerAbove (640 - k))) le_rfl (lv_nn (-640)) (by unfold increment; /-> ⊢ ↑(logAbove (1048576 + powerAbove (640 - k))) + -640 ≤ ↑(logAbove (1048576 + powerAbove (640 - k)) - 640) -/ omega)
  --> h : (↑(1048576 + powerAbove (640 - k)) + 1) * lv (-640) ≤ lv ↑(increment k)
  have one : lv (32 * (0 : ℕ)) ≤ _ := lv_le_mul (two_pow_eq 20).ge (le_refl (lv (-640)))
  --> one : lv (32 * ↑0) ≤ 2 ^ 20 * lv (-640)
  have rest : lv (-k) ≤ _ := lv_le_mul (le_powerAbove (640 - k)) (le_refl (lv (-640)))
  --> rest : lv (-↑k) ≤ ↑(powerAbove (640 - k)) * lv (-640)
  rw [← two_pow_eq] at one
  --> one : 2 ^ 0 ≤ 2 ^ 20 * lv (-640)
  push_cast at h
  --> h : (1048576 + ↑(powerAbove (640 - k)) + 1) * lv (-640) ≤ lv ↑(increment k)
  linarith [lv_nn (-640)]

/-- The number whose level, with `n` factors, is `k`. -/
def cap (n k : ℕ) : ℝ := lv (k - ONE * n)

@[simp] lemma cap_nn : 0 ≤ cap n k := lv_nn _

lemma cap_le (h : k + ONE * m ≤ l + ONE * n := by omega) : cap n k ≤ cap m l := lv_le

lemma cap_mul : cap n k * cap m l = cap (n + m) (k + l) := (lv_add ..).symm.trans (congrArg lv (by omega))

lemma cap_double (j : ℕ) : cap n (k + 32 * j) = 2 ^ j * cap n k := by
  rw [two_pow_eq, cap, cap, ← lv_add]
  --> ⊢ lv (↑(k + 32 * j) - 8192 * ↑n) = lv (32 * ↑j + (↑k - 8192 * ↑n))
  exact congrArg lv (by omega)

lemma cap_plus : cap n a + cap n b ≤ cap n (plus a b) := by
  wlog h : b ≤ a
  --> this : ∀ {a b n : ℕ}, b ≤ a → cap n a + cap n b ≤ cap n (plus a b);  h : ¬b ≤ a
  · simpa only [add_comm (cap n b), plus, max_comm b, min_comm b] using this (a := b) (b := a) (n := n) (by omega)
  --> h : b ≤ a
  have := mul_le_lv (x := plus a b - ONE * n) (le_increment (min (a - b) 192)) le_rfl (lv_nn (a - ONE * n)) (by simp [plus, h]; /-> ⊢ ↑(increment (min (a - b) 192)) + (↑a - 8192 * ↑n) ≤ ↑a + ↑(increment (min (a - b) 192)) - 8192 * ↑n -/ omega)
  --> this : (1 + lv (-↑(min (a - b) 192))) * lv (↑a - 8192 * ↑n) ≤ lv (↑(plus a b) - 8192 * ↑n)
  have : lv (b - ONE * n) ≤ lv (-(min (a - b) 192 : ℕ)) * lv (a - ONE * n) := lv_le_mul le_rfl le_rfl
  unfold cap
  --> ⊢ lv (↑a - 8192 * ↑n) + lv (↑b - 8192 * ↑n) ≤ lv (↑(plus a b) - 8192 * ↑n)
  linarith

variable {s : Finset ℕ} {term : ℕ → ℕ}

lemma cap_levelOfSum : a * lv (FLOOR - k - ONE * n) ≤ cap n (levelOfSum a k) := mul_le_lv (le_levelOfSum a k) le_rfl (lv_nn _)

lemma cap_totalBelow : ∑ t ∈ s, cap n (term t) ≤ cap n (totalBelow a s term) := by
  refine le_trans ?_ cap_levelOfSum
  --> ⊢ ∑ t ∈ s, cap n (term t) ≤ ↑(∑ t ∈ s, antilog (term t + (51072 - a))) * lv (49152 - ↑(51072 - a) - 8192 * ↑n)
  rw [Nat.cast_sum, sum_mul]
  --> ⊢ ∑ t ∈ s, cap n (term t) ≤ ∑ i ∈ s, ↑(antilog (term i + (51072 - a))) * lv (49152 - ↑(51072 - a) - 8192 * ↑n)
  exact sum_le_sum fun t _ => lv_le_mul (le_antilog _) le_rfl

lemma dyadic_eq (k : ℕ) : dyadic k = cap 2 (32 * k) := by
  rw [dyadic, two_pow_eq, two_pow_eq, div_eq_iff (lv_pos _).ne', cap, ← lv_add]
  --> ⊢ lv (32 * ↑k) = lv (↑(32 * k) - 8192 * ↑2 + 32 * ↑512)
  exact congrArg lv (by omega)

lemma dyadic_pos (k : ℕ) : 0 < dyadic k := dyadic_eq k ▸ lv_pos _

@[simp] lemma dyadic_nn (k : ℕ) : 0 ≤ dyadic k := (dyadic_pos k).le

lemma dyadic_le (h : k ≤ l := by omega) : dyadic k ≤ dyadic l := by
  simp only [dyadic_eq]
  --> ⊢ cap 2 (32 * k) ≤ cap 2 (32 * l)
  exact cap_le

lemma dyadic_shift (k l j : ℕ) (h : k = l + j := by omega) : dyadic k = 2 ^ j * dyadic l := by
  simp only [dyadic_eq, h, mul_add, cap_double]

lemma dyadic_mul (a b k : ℕ) (h : a + b = k + 512 := by omega) : dyadic a * dyadic b = dyadic k := by
  simp only [dyadic_eq, cap_mul]
  --> ⊢ cap (2 + 2) (32 * a + 32 * b) = cap 2 (32 * k)
  exact congrArg lv (by omega)

@[simp] lemma dyadic_one : dyadic 512 = 1 := div_self (by positivity)

lemma le_realLevel (k : ℕ) : cap 1 k ≤ realLevel k := lv_le_mul (fraction_near k).1 (dyadic_eq _).ge

lemma realLevel_pos (k : ℕ) : 0 < realLevel k := (lv_pos _).trans_le (le_realLevel k)

variable {E F R : Type} [SeminormedAddCommGroup E] [SeminormedAddCommGroup F] [NormedField R]

structure Lev (n k : ℕ) (x : E) : Prop where
  le : ‖x‖ ≤ cap n k

namespace Lev
variable {x y : E} {f : ℕ → E} {c : ℝ}

@[simp] lemma zero : Lev n k (0 : E) := ⟨by simp⟩

lemma of_le (h0 : 0 ≤ c) (h : c ≤ cap n k) : Lev n k c := ⟨(Real.norm_of_nonneg h0).trans_le h⟩

lemma self : Lev n k (cap n k) := of_le cap_nn le_rfl

lemma real (h : Lev n k c) : c ≤ cap n k := (Real.le_norm_self c).trans h.le

lemma mono (h : Lev n k x) (le : k + ONE * m ≤ l + ONE * n := by omega) : Lev m l x := ⟨h.le.trans (cap_le le)⟩

lemma below {z : F} (h : Lev n k x) (le : ‖z‖ ≤ ‖x‖) : Lev n k z := ⟨le.trans h.le⟩

lemma bound (h : Lev n k c) (le : ‖x‖ ≤ c) : Lev n k x := ⟨le.trans h.real⟩

lemma norm (h : Lev n k x) : Lev n k ‖x‖ := h.below (norm_norm x).le

lemma abs (h : Lev n k c) : Lev n k |c| := h.norm

lemma neg (h : Lev n k x) : Lev n k (-x) := h.below (norm_neg x).le

lemma cast (h : Lev n k x) (e : x = y) : Lev n k y := e ▸ h

lemma mul {x y : R} (hx : Lev n k x) (hy : Lev m l y) : Lev (n + m) (k + l) (x * y) :=
  ⟨cap_mul ▸ norm_mul_le_of_le hx.le hy.le⟩

lemma smul [NormedSpace ℝ E] (hc : Lev n k c) (hx : Lev m l x) : Lev (n + m) (k + l) (c • x) :=
  (hc.norm.mul hx.norm).bound (norm_smul_le c x)

lemma add (hx : Lev n a x) (hy : Lev n b y) : Lev n (plus a b) (x + y) := ⟨(norm_add_le_of_le hx.le hy.le).trans cap_plus⟩

lemma sum (h : ∀ t ∈ s, Lev n (term t) (f t)) : Lev n (totalBelow a s term) (∑ t ∈ s, f t) :=
  ⟨(norm_sum_le_of_le s fun t ht => (h t ht).le).trans cap_totalBelow⟩

lemma total (h : ∀ t ∈ s, Lev n (term t) (f t)) : Lev n (total n s term) (∑ t ∈ s, f t) := sum fun t ht => (h t ht).mono

/-- Subtracting `ONE` from a level removes a factor. -/
lemma reduce (m : ℕ) (h : Lev m k x) (le : l + ONE * n ≤ ONE * m := by omega) : Lev n (k - l) x := h.mono

lemma euclidean (h : ∀ t ∈ s, Lev (n + 1) (term t) (f t)) : Lev 1 (euclidean (n + 1) s term) (l2 s f) := by
  refine of_le l2_nn (Real.sqrt_le_iff.2 ⟨cap_nn, ?_⟩)
  --> ⊢ ∑ i ∈ s, ‖f i‖ ^ 2 ≤ cap 1 (Check.euclidean (n + 1) s term) ^ 2
  simp only [sq, cap_mul, Check.euclidean]
  --> ⊢ ∑ x ∈ s, ‖f x‖ * ‖f x‖ ≤ cap (1 + 1) (((Check.total 2 s fun t => 2 * (term t - (n + 1 - 1) * 8192)) + 1) / 2 + ((Check.total 2 s fun t => 2 * (term t - (n + 1 - 1) * 8192)) + 1) / 2)
  exact (total (n := 2) (term := fun t => 2 * (term t - (n + 1 - 1) * ONE)) fun t ht => ((h t ht).norm.mul (h t ht).norm).mono).real.trans cap_le

lemma two_pow (k : ℕ) : Lev 0 (32 * k) ((2 : ℝ) ^ k) := of_le (by simp) ((two_pow_eq k).trans_le lv_le)

lemma two : Lev 0 32 (2 : ℝ) := by simpa using two_pow 1

lemma dyadic (k : ℕ) : Lev 2 (32 * k) (dyadic k) := of_le (dyadic_nn k) (dyadic_eq k).le

lemma succ (k : ℕ) : Lev 0 (logAbove k) (k + 1 : ℝ) := of_le (by positivity) ((le_logAbove k).trans lv_le)

lemma short (k : ℕ) : Lev 0 (shortLog k) (k + 1 : ℝ) := of_le (by positivity) ((le_shortLog k).trans lv_le)

lemma nat (k : ℕ) : Lev 0 (logAbove k) (k : ℝ) := (succ k).bound (by simp)

lemma number (c : ℝ) (k : ℕ) (h : |c| ^ 32 ≤ 2 ^ k := by norm_num) : Lev 0 k c :=
  ⟨(le_lv _ k h).trans lv_le⟩

lemma le_dyadic (h : Lev n k x) (j : ℕ) (le : k + ONE * 2 ≤ 32 * j + ONE * n := by omega) : ‖x‖ ≤ Check.dyadic j := dyadic_eq j ▸ (h.mono le).le

lemma realLevel (h : Lev 1 k x) : ‖x‖ ≤ realLevel k := h.le.trans (le_realLevel k)

end Lev

lemma serialSum_eq (n : ℕ) (f : ℕ → ℝ) : serialSum n f = ∑ k ∈ range n, f k := by
  trans ∑ k ∈ range ((n / 49 + 1) * 7 * 7), if k < n then f k else 0
  --> ⊢ serialSum n f = ∑ k ∈ range ((n / 49 + 1) * 7 * 7), if k < n then f k else 0
  · rw [sum_pairs, sum_pairs]
    --> ⊢ serialSum n f = ∑ i ∈ range (n / 49 + 1), ∑ j ∈ range 7, ∑ j_1 ∈ range 7, if (i * 7 + j) * 7 + j_1 < n then f ((i * 7 + j) * 7 + j_1) else 0
    rfl
  --> ⊢ (∑ k ∈ range ((n / 49 + 1) * 7 * 7), if k < n then f k else 0) = ∑ k ∈ range n, f k
  · rw [sum_trim (m := n) (by omega) fun _ _ h => if_neg h.not_gt]
    --> ⊢ (∑ i ∈ range n, if i < n then f i else 0) = ∑ k ∈ range n, f k
    exact sum_ext fun _ h => if_pos h

end
end Check

end

section -- P.Selection



/-! The lists that a selection makes are complete and have no repetitions. -/
namespace Check
open Finset
noncomputable section
set_option maxHeartbeats 200000
set_option autoImplicit false

variable {M : Type} [AddCommMonoid M] {c g k m n r t count items : ℕ} {key owner size first last : ℕ → ℕ} {code : ℕ → ℕ → ℕ} {rows : Division}

lemma sorted_of (h : ∀ t < n, isIncreasing key t) : Sorted n key := by
  intro j hj i hi
  --> j : ℕ;  hj : j < n;  i : ℕ;  hi : i < j  ⊢ key i < key j
  induction hi with
  --> hj : i.succ < n  ⊢ key i < key i.succ
  | refl => exact (h _ hj).resolve_left i.succ_ne_zero
  --> a✝ : i.succ.le m✝;  ih : m✝ < n → key i < key m✝;  hj : m✝.succ < n  ⊢ key i < key m✝.succ
  | step _ ih => exact (ih (by omega)).trans ((h _ hj).resolve_left (Nat.succ_ne_zero _))

lemma isRank.iff (h : isRank n key c k) (sorted : Sorted n key) (t : ℕ) : t < k ↔ t < n ∧ key t < c := by
  have := @sorted.le t (k - 1)
  --> this : k - 1 < n → t ≤ k - 1 → key t ≤ key (k - 1)
  have := @sorted.le k t
  --> this : t < n → k ≤ t → key k ≤ key t
  unfold isRank at h
  --> h : k ≤ n ∧ (k = 0 ∨ key (k - 1) < c) ∧ (k = n ∨ c ≤ key k)
  omega

structure Divides (rows : Division) (count items : ℕ) (owner : ℕ → ℕ) : Prop where
  count_eq : rows.count = count
  items_eq : rows.items = items
  owner_eq : rows.owner = owner
  lt : ∀ t < items, owner t < count
  mem : ∀ r < count, ∀ {t}, t ∈ span rows r ↔ t < items ∧ owner t = r

lemma mem_span : t ∈ span rows r ↔ rows.start r ≤ t ∧ t < rows.start (r + 1) := mem_Ico

lemma isDivision.mono (h : isDivision rows) (i j) (le : i ≤ j) (hj : j ≤ rows.count) : rows.start i ≤ rows.start j := by
  induction le with
  --> hj : i ≤ rows.count  ⊢ rows.start i ≤ rows.start i
  | refl => rfl
  --> a✝ : i.le m✝;  ih : m✝ ≤ rows.count → rows.start i ≤ rows.start m✝;  hj : m✝.succ ≤ rows.count
  --> ⊢ rows.start i ≤ rows.start m✝.succ
  | step _ ih => exact (ih (by omega)).trans (h.2.1 _ hj)

lemma isDivision.divides {start} (h : isDivision rows) (e : rows = ⟨count, items, start, owner⟩) : Divides rows count items owner := by
  subst e
  --> h : isDivision { count := count, items := items, start := start, owner := owner }
  --> ⊢ Divides { count := count, items := items, start := start, owner := owner } count items owner
  have mono := h.mono
  --> mono : ∀ (i j : ℕ), i ≤ j → j ≤ { count := count, items := items, start := start, owner := owner }.count → { count := count, items := items, start := start, owner := owner }.start i ≤ { count := count, items := items, start := start, owner := owner }.start j
  simp only [isDivision, isPlaced] at h mono
  --> h : (∀ t < items, owner t < count ∧ start (owner t) ≤ t ∧ t < start (owner t + 1)) ∧ (∀ r < count, start r ≤ start (r + 1)) ∧ start count ≤ items
  --> mono : ∀ (i j : ℕ), i ≤ j → j ≤ count → start i ≤ start j
  obtain ⟨placed, -, top⟩ := h
  --> placed : ∀ t < items, owner t < count ∧ start (owner t) ≤ t ∧ t < start (owner t + 1)
  --> top : start count ≤ items
  refine ⟨rfl, rfl, rfl, fun t ht => (placed t ht).1, fun r hr t => mem_span.trans ⟨fun ht => ?_, fun ht => ht.2 ▸ (placed t ht.1).2⟩⟩
  --> r : ℕ;  hr : r < count;  t : ℕ
  --> ht : { count := count, items := items, start := start, owner := owner }.start r ≤ t ∧ t < { count := count, items := items, start := start, owner := owner }.start (r + 1)
  --> ⊢ t < items ∧ owner t = r
  have := placed t (ht.2.trans_le ((mono _ _ hr le_rfl).trans top))
  --> this : owner t < count ∧ start (owner t) ≤ t ∧ t < start (owner t + 1)
  have := mono (r + 1) count
  --> this : r + 1 ≤ count → count ≤ count → start (r + 1) ≤ start count
  have := mono (r + 1) (owner t)
  --> this : r + 1 ≤ owner t → owner t ≤ count → start (r + 1) ≤ start (owner t)
  have := mono (owner t + 1) r
  --> this : owner t + 1 ≤ r → r ≤ count → start (owner t + 1) ≤ start r
  dsimp only at ht
  --> ht : start r ≤ t ∧ t < start (r + 1)
  omega

lemma Divides.placed (h : Divides rows count items owner) (ht : t < items) : t ∈ span rows (owner t) := (h.mem _ (h.lt t ht)).2 ⟨ht, rfl⟩

lemma Divides.sum (h : Divides rows count items owner) (hr : r < count) (f : ℕ → M) : ∑ t ∈ span rows r, f t = lookup items owner f r :=
  sum_congr (by ext; simp [h.mem r hr]) fun _ _ => rfl

lemma Divides.sum_all (h : Divides rows count items owner) (f : ℕ → M) : ∑ r ∈ range count, ∑ t ∈ span rows r, f t = ∑ t ∈ range items, f t :=
  (sum_ext fun _ hr => h.sum hr f).trans (sum_lookup h.lt)

lemma Blocks.Ok.divides {b : Blocks} (h : b.Ok count items owner) : Divides b.rows count items owner := h.divided.divides h.rows

namespace Groups.Ok
variable {G : Groups} (h : G.Ok items key)
include h

lemma divides : Divides G.rows G.count items G.owner := h.divided.divides h.rows

lemma keys : Sorted G.count G.key := sorted_of fun g hg => (h.sorted g hg).1

lemma mem (hg : g < G.count) : t ∈ span G.rows g ↔ t < items ∧ key t = G.key g :=
  (h.divides.mem g hg).trans <| and_congr_right fun ht => h.keyed t ht ▸ ⟨congrArg _, h.keys.inj (h.divides.lt t ht) hg⟩

lemma nonempty (hg : g < G.count) : ∃ t < items, key t = G.key g :=
  ⟨_, (h.mem hg).1 (mem_span.2 ⟨le_rfl, by simpa only [h.rows] using (h.sorted g hg).2⟩)⟩

lemma sum (hg : g < G.count) (f : ℕ → M) : ∑ t ∈ span G.rows g, f t = lookup items key f (G.key g) :=
  sum_congr (by ext; simp [h.mem hg]) fun _ _ => rfl

lemma lookup (p : ℕ → ℕ) (f : ℕ → M) :
    lookup G.count (fun g => p (G.key g)) (fun g => ∑ t ∈ span G.rows g, f t) k = lookup items (fun t => p (key t)) f k := by
  rw [lookup_ext fun g hg _ => h.divides.sum hg f, lookup_comp h.divides.lt]
  --> ⊢ Check.lookup items (fun t => p (G.key (G.owner t))) f k = Check.lookup items (fun t => p (key t)) f k
  exact lookup_rekey fun t ht => by rw [h.keyed t ht]

end Groups.Ok

def IsCode (c : ℕ) : Prop := c = KEEP ∨ c % 2 ^ 32 = 0 ∧ c < 2 ^ 53

lemma isCode_keepIf (p : Prop) : IsCode (keepIf p) := by by_cases h : p <;> simp [IsCode, keepIf, h]

@[simp] lemma keepIf_eq {p : Prop} : keepIf p = KEEP ↔ p := by simp [keepIf]

lemma sum_withBit {code : ℕ → ℕ} (h : ∀ j, IsCode (code j)) (m : ℕ) : ∃ mask < 2 ^ m, (∀ j < m, mask.testBit j → code j = KEEP) ∧
    ∑ j ∈ range m, code j % KEEP / 2 ^ 32 ≤ m * (2 ^ 21 - 1) ∧
    ∑ j ∈ range m, withBit (code j) j = 2 ^ 32 * (2 ^ 26 * (∑ j ∈ range m, code j / KEEP) + ∑ j ∈ range m, code j % KEEP / 2 ^ 32) + mask := by
  induction m with
  --> ⊢ ∃ mask < 2 ^ 0, (∀ j < 0, …) ∧ ∑ j ∈ range 0, … ≤ 0 * (2 ^ 21 - 1) ∧ ∑ j ∈ range 0, withBit (code j) j = 2 ^ 32 * (2 ^ 26 * ∑ j ∈ range 0, code j / 288230376151711744 + ∑ j ∈ range 0, …) + mask
  | zero => simp
  | succ m ih =>
    --> ih : ∃ mask < 2 ^ m, (∀ j < m, mask.testBit j = true → code j = 288230376151711744) ∧ ∑ j ∈ range m, code j % 288230376151711744 / 2 ^ 32 ≤ m * (2 ^ 21 - 1) ∧ ∑ j ∈ range m, withBit (code j) j = 2 ^ 32 * (2 ^ 26 * ∑ j ∈ range m, code j / 288230376151711744 + ∑ j ∈ range m, code j % 288230376151711744 / 2 ^ 32) + mask
    --> ⊢ ∃ mask < 2 ^ (m + 1), (∀ j < m + 1, …) ∧ ∑ j ∈ range (m + 1), … ≤ (m + 1) * (2 ^ 21 - 1) ∧ ∑ j ∈ range (m + 1), withBit (code j) j = 2 ^ 32 * (2 ^ 26 * ∑ j ∈ range (m + 1), code j / 288230376151711744 + ∑ j ∈ range (m + 1), …) + mask
    obtain ⟨mask, lt, bits, loss, e⟩ := ih
    --> mask : ℕ;  lt : mask < 2 ^ m;  bits : ∀ j < m, mask.testBit j = true → code j = 288230376151711744
    --> loss : ∑ j ∈ range m, code j % 288230376151711744 / 2 ^ 32 ≤ m * (2 ^ 21 - 1)
    --> e : ∑ j ∈ range m, withBit (code j) j = 2 ^ 32 * (2 ^ 26 * ∑ j ∈ range m, code j / 288230376151711744 + ∑ j ∈ range m, code j % 288230376151711744 / 2 ^ 32) + mask
    have c : code m / KEEP = 1 ∨ code m / KEEP = 0 := by cases h m <;> omega
    refine ⟨2 ^ m * (code m / KEEP) + mask, by rcases c with c | c <;> rw [c] <;> omega, fun j hj => ?_, ?_⟩
    --> j : ℕ;  hj : j < m + 1
    --> ⊢ (2 ^ m * (code m / 288230376151711744) + mask).testBit j = true → code j = 288230376151711744
    · rw [Nat.testBit_two_pow_mul_add _ lt]
      --> ⊢ (if j < m then mask.testBit j else (code m / 288230376151711744).testBit (j - m)) = true → code j = 288230376151711744
      split_ifs with low
      --> low : j < m  ⊢ mask.testBit j = true → code j = 288230376151711744
      · exact bits j low
      --> low : ¬j < m  ⊢ (code m / 288230376151711744).testBit (j - m) = true → code j = 288230376151711744
      · obtain rfl : j = m := by omega
        --> ⊢ (code j / 288230376151711744).testBit (j - j) = true → code j = 288230376151711744
        rw [Nat.sub_self, Nat.testBit_zero, decide_eq_true_eq]
        --> ⊢ code j / 288230376151711744 % 2 = 1 → code j = 288230376151711744
        cases h j <;> omega
    --> ⊢ … ∧ … = … + (2 ^ m * (code m / 288230376151711744) + mask)
    · simp only [sum_range_succ, e]
      --> ⊢ ∑ j ∈ range m, … + code m % 288230376151711744 / 2 ^ 32 ≤ (m + 1) * (2 ^ 21 - 1) ∧ 2 ^ 32 * (2 ^ 26 * ∑ j ∈ range m, code j / 288230376151711744 + ∑ j ∈ range m, …) + mask + withBit (code m) m = 2 ^ 32 * (2 ^ 26 * (∑ j ∈ range m, code j / 288230376151711744 + code m / 288230376151711744) + (∑ j ∈ range m, code j % 288230376151711744 / 2 ^ 32 + code m % 288230376151711744 / 2 ^ 32)) + …
      rcases c with c | c <;> rw [withBit, power, c] <;> cases h m <;> omega

namespace Sieve.Ok
variable {s : Sieve} (h : s.Ok n size code) (codes : ∀ c j, IsCode (code c j))
include h

lemma sorted : Sorted s.count s.position := sorted_of fun k hk => (h.listed k hk).2.2

include codes

lemma parts (c : ℕ) : s.chunk c / KEEP = ∑ j ∈ range (min (size c) 32), code c j / KEEP ∧
    s.chunk c % KEEP / 2 ^ 32 = ∑ j ∈ range (min (size c) 32), code c j % KEEP / 2 ^ 32 ∧
    ∀ j < 32, (s.chunk c).testBit j → j < size c ∧ code c j = KEEP := by
  obtain ⟨mask, lt, bits, loss, e⟩ := sum_withBit (codes c) (min (size c) 32)
  --> mask : ℕ;  lt : mask < 2 ^ min (size c) 32
  --> bits : ∀ j < min (size c) 32, mask.testBit j = true → code c j = 288230376151711744
  --> loss : ∑ j ∈ range (min (size c) 32), code c j % 288230376151711744 / 2 ^ 32 ≤ min (size c) 32 * (2 ^ 21 - 1)
  --> e : ∑ j ∈ range (min (size c) 32), withBit (code c j) j = 2 ^ 32 * (2 ^ 26 * ∑ j ∈ range (min (size c) 32), code c j / 288230376151711744 + ∑ j ∈ range (min (size c) 32), code c j % 288230376151711744 / 2 ^ 32) + mask
  have small : mask < 2 ^ 32 := lt.trans_le (Nat.pow_le_pow_right two_pos (min_le_right ..))
  rw [(h.chunk c).trans e]
  refine ⟨by omega, by omega, fun j hj bit => ?_⟩
  --> j : ℕ;  hj : j < 32
  --> bit : (2 ^ 32 * (2 ^ 26 * ∑ j ∈ range (min (size c) 32), code c j / 288230376151711744 + ∑ j ∈ range (min (size c) 32), code c j % 288230376151711744 / 2 ^ 32) + mask).testBit j = true
  rw [Nat.testBit_two_pow_mul_add _ small, if_pos hj] at bit
  --> bit : mask.testBit j = true
  have := (Nat.pow_lt_pow_iff_right one_lt_two).1 ((Nat.ge_two_pow_of_testBit bit).trans_lt lt)
  --> this : j < min (size c) 32
  exact ⟨by omega, bits j this bit⟩

end Sieve.Ok

lemma sum_min (f : ℕ → M) : ∑ j ∈ range (min m n), f j = ∑ j ∈ range n, if j < m then f j else 0 := by
  rw [← sum_filter]
  --> ⊢ ∑ j ∈ range (min m n), f j = ∑ a ∈ range n with a < m, f a
  exact sum_congr (by ext; simp [and_comm]) fun _ _ => rfl

lemma Sieve.Ok.lists {s : Sieve} (h : s.Ok n size code) (codes : ∀ c j, IsCode (code c j)) :
    Lists (range s.count) s.position {p ∈ range (n * 32) | p % 32 < size (p / 32) ∧ code (p / 32) (p % 32) = KEEP} := by
  refine .of_card (fun k hk => ?_) (fun i hi j hj => h.sorted.inj (mem_range.1 hi) (mem_range.1 hj)) ?_
  --> k : ℕ;  hk : k ∈ range s.count
  --> ⊢ s.position k ∈ {p ∈ range (n * 32) | p % 32 < size (p / 32) ∧ code (p / 32) (p % 32) = 288230376151711744}
  · obtain ⟨lt, kept, -⟩ := h.listed k (mem_range.1 hk)
    --> lt : s.position k / 32 < n;  kept : s.isKept (s.position k)
    rw [h.isKept] at kept
    --> kept : s.chunk (s.position k / 32) / power (s.position k % 32) % 2 = 1
    exact mem_filter.2 ⟨mem_range.2 (by omega), (h.parts codes _).2.2 _ (by omega) (Nat.testBit_eq_decide_div_mod_eq.trans (decide_eq_true kept))⟩
  --> ⊢ #… ≤ #(range s.count)
  · rw [card_range, ← h.counted, card_filter, sum_pairs]
    --> ⊢ (∑ i ∈ range n, ∑ j ∈ range 32, if (i * 32 + j) % 32 < size ((i * 32 + j) / 32) ∧ code ((i * 32 + j) / 32) ((i * 32 + j) % 32) = 288230376151711744 then 1 else 0) ≤ ∑ c ∈ range n, s.chunk c / 288230376151711744
    refine sum_le_sum fun c _ => ?_
    --> c : ℕ;  x✝ : c ∈ range n
    --> ⊢ (∑ j ∈ range 32, if (c * 32 + j) % 32 < size ((c * 32 + j) / 32) ∧ code ((c * 32 + j) / 32) ((c * 32 + j) % 32) = 288230376151711744 then 1 else 0) ≤ s.chunk c / 288230376151711744
    rw [(h.parts codes c).1, sum_min]
    --> ⊢ … ≤ ∑ j ∈ range 32, if j < size c then code c j / 288230376151711744 else 0
    refine sum_le_sum fun j hj => ?_
    --> j : ℕ;  hj : j ∈ range 32  ⊢ (if … then 1 else 0) ≤ …
    simp only [divmod (mem_range.1 hj)]
    --> ⊢ (if j < size c ∧ code c j = 288230376151711744 then 1 else 0) ≤ …
    split_ifs <;> omega

lemma Where.Ok.listed {w : Where} {test : ℕ → Prop} (h : w.Ok n test) (p : ℕ) : (∃ k < w.sieve.count, w.sieve.position k = p) ↔ p < n ∧ test p := by
  obtain ⟨mem, -, surj⟩ := h.sieve.lists fun _ _ => isCode_keepIf _
  --> mem : ∀ i ∈ range w.sieve.count, w.sieve.position i ∈ {p ∈ range ((n / 32 + 1) * 32) | p % 32 < n - 32 * (p / 32) ∧ keepIf (test (32 * (p / 32) + p % 32)) = 288230376151711744}
  --> surj : ∀ k ∈ {p ∈ range ((n / 32 + 1) * 32) | p % 32 < n - 32 * (p / 32) ∧ keepIf (test (32 * (p / 32) + p % 32)) = 288230376151711744}, ∃ i ∈ range w.sieve.count, w.sieve.position i = k
  simp only [mem_filter, mem_range, keepIf_eq, Nat.div_add_mod] at mem surj
  --> mem : ∀ i < w.sieve.count, w.sieve.position i < (n / 32 + 1) * 32 ∧ w.sieve.position i % 32 < n - 32 * (w.sieve.position i / 32) ∧ test (w.sieve.position i)
  --> surj : ∀ (k : ℕ), k < (n / 32 + 1) * 32 ∧ k % 32 < n - 32 * (k / 32) ∧ test k → ∃ i < w.sieve.count, w.sieve.position i = k
  refine ⟨?_, fun hp => surj p ⟨by omega, by omega, hp.2⟩⟩
  --> ⊢ (∃ k < w.sieve.count, w.sieve.position k = p) → p < n ∧ test p
  rintro ⟨k, hk, rfl⟩
  --> k : ℕ;  hk : k < w.sieve.count  ⊢ w.sieve.position k < n ∧ test (w.sieve.position k)
  have := mem k hk
  --> this : w.sieve.position k < (n / 32 + 1) * 32 ∧ w.sieve.position k % 32 < n - 32 * (w.sieve.position k / 32) ∧ test (w.sieve.position k)
  exact ⟨by omega, this.2.2⟩

lemma sum_chunks (f : ℕ → M) (n : ℕ) : ∑ c ∈ range m, ∑ j ∈ range (min (n - 32 * c) 32), f (32 * c + j) = ∑ t ∈ range (min n (32 * m)), f t := by
  simp only [sum_min, mul_comm 32, sum_pairs, Nat.lt_sub_iff_add_lt']

namespace Select.Ok
variable {s : Select} (h : s.Ok count first last code)
include h

lemma mem_chunks (hr : r < count) (c : ℕ) :
    s.firstChunk r ≤ c ∧ c < s.firstChunk (r + 1) ↔ c < s.chunks.items ∧ s.chunkRow c = r := by
  simpa only [mem_span, h.chunks] using (h.divided.divides h.chunks).mem r hr

lemma divides' : Divides s.rows count s.sieve.count fun k => s.chunkRow (s.sieve.position k / 32) := by
  have chunks := h.divided.divides h.chunks
  --> chunks : Divides s.chunks count (s.firstChunk count) s.chunkRow
  rw [h.rows]
  --> ⊢ Divides { count := count, items := s.sieve.count, start := s.start, owner := … } count s.sieve.count fun k => s.chunkRow (s.sieve.position k / 32)
  refine ⟨rfl, rfl, rfl, fun k hk => chunks.lt _ (chunks.items_eq ▸ (h.sieve.listed k hk).1), fun r hr k => ?_⟩
  --> r : ℕ;  hr : r < count;  k : ℕ  ⊢ k ∈ span … r ↔ k < s.sieve.count ∧ … = r
  have := (h.ranked r (by omega)).iff h.sieve.sorted k
  --> this : k < s.start r ↔ k < s.sieve.count ∧ s.sieve.position k < 32 * s.firstChunk r
  have := (h.ranked (r + 1) (by omega)).iff h.sieve.sorted k
  --> this : k < s.start (r + 1) ↔ k < s.sieve.count ∧ s.sieve.position k < 32 * s.firstChunk (r + 1)
  have := h.mem_chunks hr (s.sieve.position k / 32)
  --> this : s.firstChunk r ≤ s.sieve.position k / 32 ∧ s.sieve.position k / 32 < s.firstChunk (r + 1) ↔ s.sieve.position k / 32 < s.chunks.items ∧ s.chunkRow (s.sieve.position k / 32) = r
  have := fun hk => (h.sieve.listed k hk).1
  --> this : k < s.sieve.count → s.sieve.position k / 32 < s.chunks.items
  simp only [mem_span]
  --> ⊢ s.start r ≤ k ∧ k < s.start (r + 1) ↔ k < s.sieve.count ∧ s.chunkRow (s.sieve.position k / 32) = r
  omega

lemma divides : Divides s.rows count s.rows.items s.rows.owner := by
  rw [h.divides'.items_eq, h.divides'.owner_eq]
  --> ⊢ Divides s.rows count s.sieve.count fun k => s.chunkRow (s.sieve.position k / 32)
  exact h.divides'

lemma lists (codes : ∀ r t, IsCode (code r t)) (hr : r < count) : Lists (span s.rows r) s.candidate {t ∈ Ico (first r) (last r) | code r t = KEEP} := by
  obtain ⟨mem, inj, surj⟩ := h.sieve.lists fun _ _ => codes _ _
  --> mem : ∀ i ∈ range s.sieve.count, s.sieve.position i ∈ {p ∈ range (s.chunks.items * 32) | p % 32 < last (s.chunkRow (p / 32)) - s.skipped (p / 32) ∧ shifted (code (s.chunkRow (p / 32))) (s.skipped (p / 32)) (p % 32) = 288230376151711744}
  --> inj : ∀ i ∈ range s.sieve.count, ∀ j ∈ range s.sieve.count, s.sieve.position i = s.sieve.position j → i = j
  --> surj : ∀ k ∈ {p ∈ range (s.chunks.items * 32) | p % 32 < last (s.chunkRow (p / 32)) - s.skipped (p / 32) ∧ shifted (code (s.chunkRow (p / 32))) (s.skipped (p / 32)) (p % 32) = 288230376151711744}, ∃ i ∈ range s.sieve.count, s.sieve.position i = k
  simp only [mem_filter, mem_range, shifted, h.skipped] at mem inj surj
  --> inj : ∀ i < s.sieve.count, ∀ j < s.sieve.count, s.sieve.position i = s.sieve.position j → i = j
  --> surj : ∀ (k : ℕ), k < s.chunks.items * 32 ∧ k % 32 < last (s.chunkRow (k / 32)) - (first (s.chunkRow (k / 32)) + 32 * (k / 32 - s.firstChunk (s.chunkRow (k / 32)))) ∧ code (s.chunkRow (k / 32)) (first (s.chunkRow (k / 32)) + 32 * (k / 32 - s.firstChunk (s.chunkRow (k / 32))) + k % 32) = 288230376151711744 → ∃ i < s.sieve.count, s.sieve.position i = k
  have key (k) (hk : k ∈ span s.rows r) : k < s.sieve.count ∧ s.candidate k + 32 * s.firstChunk r = first r + s.sieve.position k ∧
      (first r ≤ s.candidate k ∧ s.candidate k < last r) ∧ code r (s.candidate k) = KEEP := by
    obtain ⟨hk, e⟩ := (h.divides'.mem r hr).1 hk
    --> hk : k < s.sieve.count;  e : s.chunkRow (s.sieve.position k / 32) = r
    have := (h.mem_chunks hr _).2 ⟨(h.sieve.listed k hk).1, e⟩
    --> this : s.firstChunk r ≤ s.sieve.position k / 32 ∧ s.sieve.position k / 32 < s.firstChunk (r + 1)
    have kept := mem k hk
    simp only [h.candidate, h.skipped, e] at kept ⊢
    --> kept : s.sieve.position k < s.chunks.items * 32 ∧ s.sieve.position k % 32 < last r - (first r + 32 * (s.sieve.position k / 32 - s.firstChunk r)) ∧ code r (first r + 32 * (s.sieve.position k / 32 - s.firstChunk r) + s.sieve.position k % 32) = 288230376151711744
    --> ⊢ (long)
    omega
  refine ⟨fun k hk => by simpa using (key k hk).2.2, fun i hi j hj e => inj i (key i hi).1 j (key j hj).1 ?_, fun t ht => ?_⟩
  --> i : ℕ;  hi : i ∈ span s.rows r;  j : ℕ;  hj : j ∈ span s.rows r;  e : s.candidate i = s.candidate j
  --> ⊢ s.sieve.position i = s.sieve.position j
  · have := (key i hi).2.1
    --> this : s.candidate i + 32 * s.firstChunk r = first r + s.sieve.position i
    have := (key j hj).2.1
    --> this : s.candidate j + 32 * s.firstChunk r = first r + s.sieve.position j
    omega
  --> t : ℕ;  ht : t ∈ {t ∈ Ico (first r) (last r) | code r t = 288230376151711744}
  --> ⊢ ∃ i ∈ span s.rows r, s.candidate i = t
  · rw [mem_filter, mem_Ico] at ht
    --> ht : (first r ≤ t ∧ t < last r) ∧ code r t = 288230376151711744
    obtain ⟨p, hp⟩ : ∃ p, p = 32 * s.firstChunk r + (t - first r) := ⟨_, rfl⟩
    obtain ⟨lt, e⟩ := (h.mem_chunks hr (p / 32)).1 (by rw [h.sized r hr, h.size]; /-> ⊢ s.firstChunk r ≤ p / 32 ∧ p / 32 < s.firstChunk r + ((last r - first r) / 32 + 1) -/ omega)
    --> lt : p / 32 < s.chunks.items;  e : s.chunkRow (p / 32) = r
    obtain ⟨k, hk, rfl⟩ := surj p (by rw [e]; /-> ⊢ p < s.chunks.items * 32 ∧ p % 32 < last r - (first r + 32 * (p / 32 - s.firstChunk r)) ∧ code r (first r + 32 * (p / 32 - s.firstChunk r) + p % 32) = 288230376151711744 -/ exact ⟨by omega, by omega, (congrArg _ (by omega)).trans ht.2⟩)
    --> k : ℕ;  hk : k < s.sieve.count;  hp : s.sieve.position k = 32 * s.firstChunk r + (t - first r)
    --> lt : s.sieve.position k / 32 < s.chunks.items;  e : s.chunkRow (s.sieve.position k / 32) = r
    have hk := (h.divides'.mem r hr).2 ⟨hk, e⟩
    --> hk : k ∈ span s.rows r
    have := (key k hk).2.1
    --> this : s.candidate k + 32 * s.firstChunk r = first r + s.sieve.position k
    exact ⟨k, hk, by omega⟩

lemma loss (codes : ∀ r t, IsCode (code r t)) (hr : r < count) :
    ∑ c ∈ span s.chunks r, s.sieve.chunk c % KEEP / 2 ^ 32 = ∑ t ∈ Ico (first r) (last r), code r t % KEEP / 2 ^ 32 := by
  have size := h.size r
  --> size : s.size r = (last r - first r) / 32 + 1
  have sized := h.sized r hr
  --> sized : s.firstChunk (r + 1) = s.firstChunk r + s.size r
  simp only [span, h.chunks, sum_Ico_eq_sum_range, sized, Nat.add_sub_cancel_left]
  --> ⊢ ∑ x ∈ range (s.size r), s.sieve.chunk (s.firstChunk r + x) % 288230376151711744 / 2 ^ 32 = ∑ k ∈ range (last r - first r), code r (first r + k) % 288230376151711744 / 2 ^ 32
  rw [← min_eq_left (show last r - first r ≤ 32 * s.size r by omega), ← sum_chunks]
  --> ⊢ … = ∑ c ∈ range (s.size r), ∑ j ∈ range (min (last r - first r - 32 * c) 32), code r (first r + (32 * c + j)) % 288230376151711744 / 2 ^ 32
  refine sum_ext fun c hc => ?_
  --> c : ℕ;  hc : c < s.size r  ⊢ s.sieve.chunk (s.firstChunk r + c) % 288230376151711744 / 2 ^ 32 = …
  simp only [(h.sieve.parts (fun _ _ => codes _ _) _).2.1, shifted, h.skipped, ((h.mem_chunks hr (s.firstChunk r + c)).1 (by omega)).2,
    Nat.add_sub_cancel_left, Nat.sub_sub, add_assoc]

end Select.Ok

lemma clip_cases (k : ℕ) : clip k = KEEP ∨ clip k = antilog k * 2 ^ 32 ∧ antilog k < 2 ^ 21 := by
  have table : ∀ k < 640, powerAbove k < 2 ^ 21 := by decide +kernel
  unfold clip
  --> ⊢ (if k < 49792 then antilog k * 4294967296 else 288230376151711744) = 288230376151711744 ∨ (if k < 49792 then antilog k * 4294967296 else 288230376151711744) = antilog k * 2 ^ 32 ∧ antilog k < 2 ^ 21
  split_ifs
  --> h✝ : k < 49792
  --> ⊢ antilog k * 4294967296 = 288230376151711744 ∨ antilog k * 4294967296 = antilog k * 2 ^ 32 ∧ antilog k < 2 ^ 21
  exacts [.inr ⟨by omega, table _ (by omega)⟩, .inl rfl]

lemma isCode_clip (k : ℕ) : IsCode (clip k) := (clip_cases k).imp id (by omega)

namespace Prune.Ok
variable {p : Prune} {mass : ℕ → ℕ → ℕ} {cutoff : ℕ → ℕ} (h : p.Ok count first last mass cutoff) (hr : r < count)
include h hr

lemma lists : Lists (span p.kept.rows r) p.kept.candidate {t ∈ Ico (first r) (last r) | clip (mass r t + p.shift r) = KEEP} :=
  h.kept.lists (fun _ _ => isCode_clip _) hr

lemma mem (hk : k ∈ span p.kept.rows r) : p.kept.candidate k ∈ Ico (first r) (last r) := (mem_filter.1 ((h.lists hr).mem k hk)).1

lemma sum_le {f : ℕ → ℝ} (hf : ∀ t, 0 ≤ f t) : ∑ k ∈ span p.kept.rows r, f (p.kept.candidate k) ≤ ∑ t ∈ Ico (first r) (last r), f t :=
  ((h.lists hr).sum f).trans_le (sum_le_sum_of_subset_of_nonneg (filter_subset ..) fun t _ _ => hf t)

lemma loss {E : Type} [SeminormedAddCommGroup E] (f : ℕ → E) (hf : ∀ t ∈ Ico (first r) (last r), Lev n (mass r t) (f t)) :
    Lev n (p.lost r) (∑ t ∈ Ico (first r) (last r), f t - ∑ k ∈ span p.kept.rows r, f (p.kept.candidate k)) := by
  have e := h.kept.loss (fun _ _ => isCode_clip _) hr
  --> e : ∑ c ∈ span p.kept.chunks r, p.kept.sieve.chunk c % 288230376151711744 / 2 ^ 32 = ∑ t ∈ Ico (first r) (last r), clipped (mass r) (p.shift r) t % 288230376151711744 / 2 ^ 32
  simp only [Nat.reducePow, clipped] at e
  --> e : ∑ x ∈ span p.kept.chunks r, p.kept.sieve.chunk x % 288230376151711744 / 4294967296 = ∑ t ∈ Ico (first r) (last r), clip (mass r t + p.shift r) % 288230376151711744 / 4294967296
  rw [(h.lists hr).sum, sum_filter, ← sum_sub_distrib, h.lost, e]
  --> ⊢ Lev n (levelOfSum (∑ t ∈ Ico (first r) (last r), clip (mass r t + p.shift r) % 288230376151711744 / 4294967296) (p.shift r)) (∑ x ∈ Ico (first r) (last r), (f x - if clip (mass r x + p.shift r) = 288230376151711744 then f x else 0))
  refine ⟨le_trans ?_ cap_levelOfSum⟩
  --> ⊢ ‖∑ x ∈ Ico (first r) (last r), …‖ ≤ ↑(∑ t ∈ Ico (first r) (last r), clip (mass r t + p.shift r) % 288230376151711744 / 4294967296) * lv (49152 - ↑(p.shift r) - 8192 * ↑n)
  rw [Nat.cast_sum, sum_mul]
  --> ⊢ … ≤ ∑ i ∈ Ico (first r) (last r), ↑(clip (mass r i + p.shift r) % 288230376151711744 / 4294967296) * …
  refine norm_sum_le_of_le _ fun t ht => ?_
  --> t : ℕ;  ht : t ∈ Ico (first r) (last r)
  --> ⊢ ‖f t - if clip (mass r t + p.shift r) = 288230376151711744 then f t else 0‖ ≤ ↑(clip (mass r t + p.shift r) % 288230376151711744 / 4294967296) * …
  split_ifs with kept
  --> kept : clip (mass r t + p.shift r) = 288230376151711744  ⊢ ‖f t - f t‖ ≤ …
  · simp [kept]
  --> kept : ¬clip (mass r t + p.shift r) = 288230376151711744  ⊢ ‖f t - 0‖ ≤ …
  · have := (clip_cases _).resolve_left kept
    --> this : clip (mass r t + p.shift r) = antilog (mass r t + p.shift r) * 2 ^ 32 ∧ antilog (mass r t + p.shift r) < 2 ^ 21
    rw [sub_zero, show clip (mass r t + p.shift r) % KEEP / 4294967296 = antilog (mass r t + p.shift r) by omega]
    --> ⊢ ‖f t‖ ≤ ↑(antilog (mass r t + p.shift r)) * lv (49152 - ↑(p.shift r) - 8192 * ↑n)
    exact (hf t ht).le.trans (lv_le_mul (le_antilog _) le_rfl)

end Prune.Ok

end
end Check

end

section -- P.Floats



/-! Floating-point words and their levels. -/
namespace Check
open Finset
noncomputable section
set_option maxHeartbeats 200000
set_option autoImplicit false

/-- A power of two as a literal, which is how the program has it. -/
scoped macro:max "pow2 " n:num : term => pure (Lean.Syntax.mkNatLit (2 ^ n.getNat))

variable {i k n w : ℕ} {x : ℝ}

lemma of_flag {p : Prop} {_ : Decidable p} (h : (if p then 0 else 1) = 0) : p := by simpa using h

lemma near_mul {a a' b b' ε δ A B : ℝ} (ha : |a - a'| ≤ ε) (hb : |b - b'| ≤ δ) (hA : |a'| ≤ A) (hB : |b'| ≤ B) :
    |a * b - a' * b'| ≤ ε * (B + δ) + A * δ := by
  rw [show a * b - a' * b' = (a - a') * (b' + (b - b')) + a' * (b - b') by ring]
  --> ⊢ |(a - a') * (b' + (b - b')) + a' * (b - b')| ≤ ε * (B + δ) + A * δ
  simp only [← Real.norm_eq_abs] at *
  --> ha : ‖a - a'‖ ≤ ε;  hb : ‖b - b'‖ ≤ δ;  hA : ‖a'‖ ≤ A;  hB : ‖b'‖ ≤ B
  --> ⊢ ‖(a - a') * (b' + (b - b')) + a' * (b - b')‖ ≤ ε * (B + δ) + A * δ
  exact norm_add_le_of_le (norm_mul_le_of_le ha (norm_add_le_of_le hB hb)) (norm_mul_le_of_le hA hb)

lemma near_scale {a b c : ℝ} (h : |a| ≤ c) (k n : ℕ) (e : b = (-1) ^ k * a * dyadic n) : |b| ≤ c * dyadic n := by
  simpa [e, abs_of_pos (dyadic_pos n), dyadic_pos]

lemma near_sum {ι : Type} {s : Finset ι} {f g e : ι → ℝ} (h : ∀ t ∈ s, |f t - g t| ≤ e t) : |∑ t ∈ s, f t - ∑ t ∈ s, g t| ≤ ∑ t ∈ s, e t := by
  rw [← sum_sub_distrib]
  exact (abs_sum_le_sum_abs ..).trans (sum_le_sum h)

lemma sign_cases {R : Type} [Ring R] (k : ℕ) : k % 2 = 0 ∧ (-1 : R) ^ k = 1 ∨ k % 2 = 1 ∧ (-1 : R) ^ k = -1 := by
  rw [neg_one_pow_eq_pow_mod_two]
  --> ⊢ k % 2 = 0 ∧ (-1) ^ (k % 2) = 1 ∨ k % 2 = 1 ∧ (-1) ^ (k % 2) = -1
  rcases k.mod_two_eq_zero_or_one with h | h <;> simp [h]

lemma cast_gap (a b : ℕ) : (max a b - min a b : ℕ) = |(a - b : ℝ)| := by
  rw [Nat.cast_sub min_le_max, Nat.cast_max, Nat.cast_min, max_sub_min_eq_abs']

lemma shift_eq (h : n < 2 ^ 63) (k : ℕ) : n / power (min k 63) = n / 2 ^ k := by
  rcases le_total k 63 with c | c
  --> c : k ≤ 63
  · rw [min_eq_left c, power]
  --> c : 63 ≤ k
  · rw [min_eq_right c, power, Nat.div_eq_of_lt h, Nat.div_eq_of_lt (h.trans_le (Nat.pow_le_pow_right two_pos c))]

lemma realOf_eq (w : ℕ) : realOf w = (-1) ^ (w / pow2 54) * (w % pow2 54 : ℕ) * dyadic (w / pow2 56 + 256) := by
  simp only [realOf, scaleOf, Nat.div_div_eq_div_mul, Nat.reduceMul]
  --> ⊢ ↑(w % 18014398509481984) * ((-1) ^ (w / 18014398509481984) * …) = (-1) ^ (w / 18014398509481984) * ↑(w % 18014398509481984) * dyadic (w / 72057594037927936 + 256)
  ring

lemma abs_realOf (w : ℕ) : |realOf w| = (w % pow2 54 : ℕ) * dyadic (w / pow2 56 + 256) := by
  simp [realOf_eq, abs_of_pos (dyadic_pos _)]

lemma realOf_mk {e s m : ℕ} (hs : s < 2) (hm : m < pow2 54) (h : w = e * pow2 56 + s * pow2 54 + m) : realOf w = (-1) ^ s * m * dyadic (e + 256) := by
  rw [realOf_eq, neg_one_pow_eq_pow_mod_two, show w / pow2 54 % 2 = s by omega, show w % pow2 54 = m by omega, show w / pow2 56 = e by omega]

structure IsFloat (word : ℕ) (x : ℝ) : Prop where
  valid : isWord word
  near : ∃ θ, |θ - 1| ≤ 1 / 2 ^ 53 ∧ x = θ * realOf word

abbrev Numbers.Valid (x : Numbers) (i : ℕ) : Prop := IsFloat (x.word i) (x.exact i)

lemma isWord.float (h : isWord w) : IsFloat w (realOf w) := ⟨h, 1, by simp⟩

lemma IsFloat.abs_le (h : IsFloat w x) : |x| ≤ (w % pow2 54 + 2 : ℕ) * dyadic (w / pow2 56 + 256) := by
  obtain ⟨θ, near, rfl⟩ := h.near
  --> θ : ℝ;  near : |θ - 1| ≤ 1 / 2 ^ 53;  h : IsFloat w (θ * realOf w)
  --> ⊢ |θ * realOf w| ≤ ↑(w % 18014398509481984 + 2) * dyadic (w / 72057594037927936 + 256)
  have : (w % pow2 54 : ℕ) ≤ (pow2 54 : ℝ) := mod_cast (Nat.mod_lt _ (by decide)).le
  rw [abs_mul, abs_realOf, ← mul_assoc, Nat.cast_add]
  --> ⊢ |θ| * ↑(w % 18014398509481984) * … ≤ (↑(w % 18014398509481984) + ↑2) * dyadic (w / 72057594037927936 + 256)
  grw [show |θ| ≤ 1 + 1 / 2 ^ 53 by grind]
  --> ⊢ (1 + 1 / 2 ^ 53) * ↑(w % 18014398509481984) * … ≤ …
  exacts [mul_le_mul_of_nonneg_right (by push_cast; linarith) (dyadic_nn _), dyadic_nn _]

lemma IsFloat.level (h : IsFloat w x) : Lev 1 (levelOf w) x := by
  have top : Lev 0 (shortLog (w / pow2 44 % 1024)) _ := .of_le (by positivity) ((lt_shortLog (w / pow2 44 % 1024)).trans lv_le)
  --> top : Lev 0 (shortLog (w / 17592186044416 % 1024)) (↑(w / 17592186044416 % 1024) + 1 + 1 / 2 ^ 16)
  refine (((top.mul (.two_pow 44)).mul (.dyadic (w / pow2 56 + 256))).bound ?_).mono (by unfold levelOf; /-> ⊢ shortLog (w / 17592186044416 % 1024) + 32 * 44 + 32 * (w / 72057594037927936 + 256) + 8192 * 1 ≤ w / 72057594037927936 * 32 + shortLog (w / 17592186044416 % 1024) + 1408 + 8192 * (0 + 0 + 2) -/ omega)
  --> ⊢ ‖x‖ ≤ (↑(w / 17592186044416 % 1024) + 1 + 1 / 2 ^ 16) * 2 ^ 44 * dyadic (w / 72057594037927936 + 256)
  refine h.abs_le.trans (mul_le_mul_of_nonneg_right ?_ (dyadic_nn _))
  --> ⊢ ↑(w % 18014398509481984 + 2) ≤ (↑(w / 17592186044416 % 1024) + 1 + 1 / 2 ^ 16) * 2 ^ 44
  have := (Nat.cast_le (α := ℝ)).2 (show w % pow2 54 ≤ (w / pow2 44 % 1024 + 1) * pow2 44 by omega)
  --> this : ↑(w % 18014398509481984) ≤ ↑((w / 17592186044416 % 1024 + 1) * 17592186044416)
  push_cast at this ⊢
  --> this : ↑(w % 18014398509481984) ≤ (↑(w / 17592186044416 % 1024) + 1) * 17592186044416
  --> ⊢ ↑(w % 18014398509481984) + 2 ≤ (↑(w / 17592186044416 % 1024) + 1 + 1 / 2 ^ 16) * 2 ^ 44
  linarith

lemma isWord.level_lt (h : isWord w) : levelOf w < 65536 := by
  have := shortLog_le (Nat.mod_lt (w / pow2 44) (by decide))
  --> this : shortLog (w / 17592186044416 % 1024) ≤ 321
  have := h.2
  --> this : w ≤ 18446744073709551615
  unfold levelOf
  --> ⊢ w / 72057594037927936 * 32 + shortLog (w / 17592186044416 % 1024) + 1408 < 65536
  omega

lemma Floats.Ok.float {f : Floats} {exact : ℕ → ℝ} (h : f.Ok n exact) (hi : i < n) : IsFloat (f.word i) (exact i) := by
  obtain ⟨valid, near⟩ := of_flag (h.near i hi)
  --> valid : isWord (f.word i)
  --> near : |exact i - realOf (f.word i)| * ↑9007199254740992 ≤ |realOf (f.word i)|
  refine ⟨valid, ?_⟩
  --> ⊢ ∃ θ, |θ - 1| ≤ 1 / 2 ^ 53 ∧ exact i = θ * realOf (f.word i)
  push_cast at near
  --> near : |exact i - realOf (f.word i)| * 9007199254740992 ≤ |realOf (f.word i)|
  by_cases zero : realOf (f.word i) = 0
  --> zero : realOf (f.word i) = 0
  · exact ⟨1, by simp, by grind⟩
  --> zero : ¬realOf (f.word i) = 0
  · refine ⟨_, ?_, (div_mul_cancel₀ _ zero).symm⟩
    --> ⊢ |exact i / realOf (f.word i) - 1| ≤ 1 / 2 ^ 53
    rw [div_sub_one zero, abs_div, div_le_iff₀ (abs_pos.2 zero)]
    --> ⊢ |exact i - realOf (f.word i)| ≤ 1 / 2 ^ 53 * |realOf (f.word i)|
    linarith

lemma Floats.Ok.valid {f : Floats} {exact : ℕ → ℝ} (h : f.Ok n exact) (hi : i < n) : f.numbers.Valid i := h.numbers ▸ h.float hi

end
end Check

end

section -- P.Rotations




/-! Products of reflections are orthogonal, and the Cholesky factor gives the bond weights. -/
namespace Check
open Finset Ising
noncomputable section
set_option maxHeartbeats 200000
set_option autoImplicit false

variable {a b g i j k l m n z : ℕ}

@[simp] lemma short_eq (x : ℝ) : short x = x := add_sub_cancel_right ..

@[simp] lemma bondPower_eq (k : ℕ) : bondPower k = X ^ k := short_eq _

lemma cosine_eq (k : ℕ) : cosine k = Real.cos (Real.pi * k / 16384) := by
  conv_rhs => rw [← Nat.div_add_mod' k 256, Nat.cast_add, mul_add, add_div, Real.cos_add]
  --> ⊢ cosine k = Real.cos (Real.pi * ↑(k / 256 * 256) / 16384) * Real.cos (Real.pi * ↑(k % 256) / 16384) - Real.sin (Real.pi * ↑(k / 256 * 256) / 16384) * Real.sin (Real.pi * ↑(k % 256) / 16384)
  have halves (a) : 4 * a / 2 = 2 * a ∧ 4 * a % 2 = 0 := by omega
  simp [cosine, wave, Nat.add_div, Nat.add_mod, halves]

abbrev Mat := ℕ → ℕ → ℝ

def Mat.fin (A : Mat) (n : ℕ) : Matrix (Fin n) (Fin n) ℝ := .of fun a b => A a b

def gram (n : ℕ) (A : Mat) : Mat := fun i j => ∑ l ∈ range n, A i l * A j l

def Orthogonal (n : ℕ) (O : Mat) : Prop := ∀ i < n, ∀ j < n, gram n O i j = if i = j then 1 else 0

lemma Orthogonal.transpose {O : Mat} (h : Orthogonal n O) : Orthogonal n fun i j => O j i := by
  have iff (O : Mat) : Orthogonal n O ↔ O.fin n * (O.fin n).transpose = 1 := by
    simp [← Matrix.ext_iff, Orthogonal, gram, Mat.fin, Matrix.mul_apply, Matrix.one_apply, Fin.forall_iff, sum_range]
  exact (iff _).2 (mul_eq_one_comm.1 ((iff O).1 h))

lemma reflections {v step : Mat} (h : ∀ i < n, ∀ l < m, step i l = 2 * (v l i - ∑ k ∈ range l, step i k * gram n v l k) / gram n v l l) :
    Orthogonal n fun i j => ∑ l ∈ range m, step i l * v l j - if i = j then 1 else 0 := by
  intro i hi j hj
  --> i : ℕ;  hi : i < n;  j : ℕ;  hj : j < n
  --> ⊢ gram n (fun i j => ∑ l ∈ range m, step i l * v l j - if i = j then 1 else 0) i j = if i = j then 1 else 0
  induction m with
  --> h : ∀ i < n, ∀ l < 0, step i l = 2 * (v l i - ∑ k ∈ range l, step i k * gram n v l k) / gram n v l l
  --> ⊢ gram n (fun i j => ∑ l ∈ range 0, step i l * v l j - if i = j then 1 else 0) i j = if i = j then 1 else 0
  | zero => simp [gram, hj]
  | succ m ih =>
    --> ih : (∀ i < n, ∀ l < m, step i l = 2 * (v l i - ∑ k ∈ range l, step i k * gram n v l k) / gram n v l l) → gram n (fun i j => ∑ l ∈ range m, step i l * v l j - if i = j then 1 else 0) i j = if i = j then 1 else 0
    --> h : ∀ i < n, ∀ l < m + 1, step i l = 2 * (v l i - ∑ k ∈ range l, step i k * gram n v l k) / gram n v l l
    --> ⊢ gram n (fun i j => ∑ l ∈ range (m + 1), step i l * v l j - if i = j then 1 else 0) i j = if i = j then 1 else 0
    let x (i j) := ∑ l ∈ range m, step i l * v l j - if i = j then 1 else 0
    have overlap (i) (hi : i < n) : step i m = 2 * (-∑ j ∈ range n, v m j * x i j) / gram n v m m := by
      simp [h i hi m m.lt_succ_self, x, gram, mul_sub, mul_sum, hi, sum_comm (s := range m), mul_left_comm]
    rw [← ih fun i hi l hl => h i hi l (by omega)]
    --> ⊢ … = gram n (fun i j => ∑ l ∈ range m, step i l * v l j - if i = j then 1 else 0) i j
    trans gram n x i j + (step i m * ∑ l ∈ range n, v m l * x j l + step j m * ∑ l ∈ range n, v m l * x i l + step i m * step j m * gram n v m m)
    --> ⊢ … = gram n x i j + (step i m * ∑ l ∈ range n, v m l * x j l + step j m * ∑ l ∈ range n, v m l * x i l + step i m * step j m * gram n v m m)
    · simp only [gram, mul_sum, ← sum_add_distrib, sum_range_succ]
      --> ⊢ ∑ x ∈ range n, (∑ l ∈ range m, step i l * v l x + step i m * v m x - if i = x then 1 else 0) * (∑ l ∈ range m, step j l * v l x + step j m * v m x - if j = x then 1 else 0) = ∑ x_1 ∈ range n, (x i x_1 * x j x_1 + (step i m * (v m x_1 * x j x_1) + step j m * (v m x_1 * x i x_1) + step i m * step j m * (v m x_1 * v m x_1)))
      exact sum_ext fun _ _ => by simp only [x]; /-> x✝ : x✝¹ < n  ⊢ (long) -/ ring
    --> ⊢ gram n x i j + (step i m * ∑ l ∈ range n, v m l * x j l + step j m * ∑ l ∈ range n, v m l * x i l + step i m * step j m * gram n v m m) = …
    · rw [add_eq_left, overlap i hi, overlap j hj]
      --> ⊢ (2 * -∑ j ∈ range n, v m j * x i j) / gram n v m m * ∑ l ∈ range n, v m l * x j l + (2 * -∑ j_1 ∈ range n, v m j_1 * x j j_1) / gram n v m m * ∑ l ∈ range n, v m l * x i l + (2 * -∑ j ∈ range n, v m j * x i j) / gram n v m m * ((2 * -∑ j_1 ∈ range n, v m j_1 * x j j_1) / gram n v m m) * gram n v m m = 0
      clear * -
      grind

lemma cell_parts (hi : i < SIDE) (hj : j < SIDE) (g : ℕ) : cell g i j / AREA = g ∧ cell g i j / SIDE % SIDE = i ∧ cell g i j % SIDE = j := by
  unfold cell
  --> ⊢ ((g * 256 + i) * 256 + j) / 65536 = g ∧ ((g * 256 + i) * 256 + j) / 256 % 256 = i ∧ ((g * 256 + i) * 256 + j) % 256 = j
  omega

theorem Rotations.Ok.orthogonal {R : Rotations} {bits given} (h : R.Ok bits given) (small : power (bits g) ≤ SIDE) :
    Orthogonal (power (bits g)) fun i j => R.entry (cell g i j) := by
  have parts {i j} (hi : i < power (bits g)) (hj : j < power (bits g)) := cell_parts (hi.trans_le small) (hj.trans_le small) g
  --> parts : ∀ {i j : ℕ}, i < power (bits g) → j < power (bits g) → cell g i j / 65536 = g ∧ cell g i j / 256 % 256 = i ∧ cell g i j % 256 = j
  refine fun i hi j hj => (sum_ext fun l hl => ?_).trans (reflections (m := power (bits g)) (v := fun l j => R.normal (cell g l j))
    (step := fun i l => R.step (cell g i l)) (fun i hi l hl => ?_) i hi j hj)
  --> i : ℕ;  hi : i < power (bits g);  j : ℕ;  hj : j < power (bits g);  l : ℕ;  hl : l < power (bits g)
  --> ⊢ (fun i j => R.entry (cell g i j)) i l * (fun i j => R.entry (cell g i j)) j l = (fun i j => ∑ l ∈ range (power (bits g)), R.step (cell g i l) * R.normal (cell g l j) - if i = j then 1 else 0) i l * (fun i j => ∑ l ∈ range (power (bits g)), R.step (cell g i l) * R.normal (cell g l j) - if i = j then 1 else 0) j l
  · simp only [h.entry, short_eq, parts hi hl, parts hj hl, Nat.cast_ite, Nat.cast_one, Nat.cast_zero]
  --> hi✝ : i✝ < power (bits g);  j : ℕ;  hj : j < power (bits g);  i : ℕ;  hi : i < power (bits g);  l : ℕ
  --> hl : l < power (bits g)
  --> ⊢ R.step (cell g i l) = 2 * (R.normal (cell g l i) - ∑ k ∈ range l, R.step (cell g i k) * Check.gram (power (bits g)) (fun l j => R.normal (cell g l j)) l k) / Check.gram (power (bits g)) (fun l j => R.normal (cell g l j)) l l
  · rw [h.step]
    --> ⊢ (let g_1 := cell g i l / 65536; let l_1 := cell g i l % 256; let earlier := fun j => if j < cell g i l then R.step j else 0; let overlap := R.normal (cell g_1 l_1 (cell g i l / 256 % 256)) - serialSum l_1 fun k => earlier (cell g i l - l_1 + k) * R.gram (cell g_1 l_1 k); short (2 * overlap / R.gram (cell g_1 l_1 l_1))) = …
    simp only [short_eq, serialSum_eq, h.gram, parts hi hl, parts hl hl]
    --> ⊢ 2 * (R.normal (cell g l i) - ∑ k ∈ range l, (if cell g i l - l + k < cell g i l then R.step (cell g i l - l + k) else 0) * ∑ i ∈ range (power (bits (cell g l k / 65536))), R.normal (cell (cell g l k / 65536) (cell g l k / 256 % 256) i) * R.normal (cell (cell g l k / 65536) (cell g l k % 256) i)) / ∑ x ∈ range (power (bits g)), R.normal (cell g l x) * R.normal (cell g l x) = …
    congr 3
    --> ⊢ ∑ k ∈ range l, (if cell g i l - l + k < cell g i l then R.step (cell g i l - l + k) else 0) * ∑ i ∈ range (power (bits (cell g l k / 65536))), R.normal (cell (cell g l k / 65536) (cell g l k / 256 % 256) i) * R.normal (cell (cell g l k / 65536) (cell g l k % 256) i) = ∑ k ∈ range l, R.step (cell g i k) * Check.gram (power (bits g)) (fun l j => R.normal (cell g l j)) l k
    refine sum_ext fun k hk => ?_
    --> k : ℕ;  hk : k < l
    --> ⊢ (if cell g i l - l + k < cell g i l then R.step (cell g i l - l + k) else 0) * ∑ i ∈ range (power (bits (cell g l k / 65536))), R.normal (cell (cell g l k / 65536) (cell g l k / 256 % 256) i) * R.normal (cell (cell g l k / 65536) (cell g l k % 256) i) = R.step (cell g i k) * Check.gram (power (bits g)) (fun l j => R.normal (cell g l j)) l k
    simp only [parts hl (hk.trans hl)]
    --> ⊢ … * ∑ x ∈ range (power (bits g)), R.normal (cell g l x) * R.normal (cell g k x) = …
    simp [cell, hk, Check.gram]

lemma bitOf_eq (n z : ℕ) : bitOf n z = (n.testBit z).toNat := (Nat.toNat_testBit ..).symm

lemma bitOf_high (h : n < 2 ^ b) (le : b ≤ z) : bitOf n z = 0 := by
  simp [bitOf_eq, Nat.testBit_lt_two_pow (h.trans_le (Nat.pow_le_pow_right two_pos le))]

lemma bitOf_pair (h : j < 2 ^ b) (i z : ℕ) : bitOf (i * 2 ^ b + j) z = if z < b then bitOf j z else bitOf i (z - b) := by
  simp only [bitOf_eq, mul_comm i, Nat.testBit_two_pow_mul_add _ h, apply_ite Bool.toNat]

lemma sum_bits (f : Mat) : ∑ j ∈ range (2 ^ b), ∏ z ∈ range b, f z (bitOf j z) = ∏ z ∈ range b, ∑ c ∈ range 2, f z c := by
  induction b generalizing f with
  --> ⊢ ∑ j ∈ range (2 ^ 0), ∏ z ∈ range 0, f z (bitOf j z) = ∏ z ∈ range 0, ∑ c ∈ range 2, f z c
  | zero => simp
  | succ b ih =>
    --> ih : ∀ (f : Mat), ∑ j ∈ range (2 ^ b), ∏ z ∈ range b, f z (bitOf j z) = ∏ z ∈ range b, ∑ c ∈ range 2, f z c
    --> ⊢ ∑ j ∈ range (2 ^ (b + 1)), ∏ z ∈ range (b + 1), f z (bitOf j z) = ∏ z ∈ range (b + 1), ∑ c ∈ range 2, f z c
    simp only [pow_succ, sum_pairs, prod_range_succ', ← ih, sum_mul_sum]
    --> ⊢ ∑ i ∈ range (2 ^ b), ∑ j ∈ range 2, (∏ k ∈ range b, f (k + 1) (bitOf (i * 2 + j) (k + 1))) * f 0 (bitOf (i * 2 + j) 0) = ∑ i ∈ range (2 ^ b), ∑ j ∈ range 2, (∏ z ∈ range b, f (z + 1) (bitOf i z)) * f 0 j
    refine sum_ext fun i _ => sum_ext fun c hc => ?_
    --> i : ℕ;  x✝ : i < 2 ^ b;  c : ℕ;  hc : c < 2
    --> ⊢ (∏ k ∈ range b, f (k + 1) (bitOf (i * 2 + c) (k + 1))) * f 0 (bitOf (i * 2 + c) 0) = … * f 0 c
    have bits (z) : bitOf (i * 2 + c) z = _ := bitOf_pair (b := 1) hc i z
    --> bits : ∀ (z : ℕ), bitOf (i * 2 + c) z = if z < 1 then bitOf c z else bitOf i (z - 1)
    simp [bits, show bitOf c 0 = c by simp [bitOf, power]; /-> ⊢ c ≤ 1 -/ omega]

lemma distance_eq (le : b ≤ 16) (hi : i < 2 ^ b) (hj : j < 2 ^ b) : distance i j = ∑ z ∈ range b, (bitOf i z + bitOf j z) % 2 :=
  sum_trim le fun z _ hz => by simp [bitOf_high hi hz, bitOf_high hj hz]

@[simp] lemma distance_self : distance i i = 0 := sum_vanish (by omega)

lemma distance_comm : distance i j = distance j i := sum_ext (by omega)

lemma distance_pair (le : b + a ≤ 16) (hi : i < 2 ^ a) (hj : j < 2 ^ b) (hk : k < 2 ^ a) (hl : l < 2 ^ b) :
    distance (i * 2 ^ b + j) (k * 2 ^ b + l) = distance i k + distance j l := by
  rw [distance_eq le ((pair_lt hi hj).trans_eq (by ring)) ((pair_lt hk hl).trans_eq (by ring)), distance_eq (by omega) hi hk, distance_eq (by omega) hj hl,
    sum_range_add, add_comm]
  --> ⊢ ∑ x ∈ range a, (bitOf (i * 2 ^ b + j) (b + x) + bitOf (k * 2 ^ b + l) (b + x)) % 2 + ∑ x ∈ range b, (bitOf (i * 2 ^ b + j) x + bitOf (k * 2 ^ b + l) x) % 2 = ∑ z ∈ range a, (bitOf i z + bitOf k z) % 2 + ∑ z ∈ range b, (bitOf j z + bitOf l z) % 2
  congr 1 <;> exact sum_ext fun z hz => by simp [bitOf_pair hj, bitOf_pair hl, hz]

lemma bit_cases (n z : ℕ) : bitOf n z = 0 ∨ bitOf n z = 1 := Nat.mod_two_eq_zero_or_one _

lemma sum_distance (le : b ≤ 16) (hi : i < 2 ^ b) (x : ℝ) : ∑ j ∈ range (2 ^ b), x ^ distance i j = (1 + x) ^ b := by
  rw [sum_ext fun j hj => by rw [distance_eq le hi hj, ← prod_pow_eq_pow_sum], sum_bits fun z c => x ^ ((bitOf i z + c) % 2), pow_eq_prod_const]
  --> ⊢ ∏ z ∈ range b, ∑ c ∈ range 2, x ^ ((bitOf i z + c) % 2) = ∏ _k ∈ range b, (1 + x)
  exact prod_congr rfl fun z _ => by rcases bit_cases i z with h | h <;> simp [sum_range_succ, h, add_comm]

def chol : Mat := fun i j => cholesky (i * SIDE + j)

lemma chol_eq (le : b ≤ 8) (hi : i < 2 ^ b) (hj : j < 2 ^ b) : chol i j = ∏ z ∈ range b, bondRoot (2 * bitOf i z + bitOf j z) := by
  simp only [chol, cholesky, short_eq, divmod (n := SIDE) (hj.trans_le (Nat.pow_le_pow_right two_pos le))]
  --> ⊢ ∏ x ∈ range 8, bondRoot (2 * bitOf i x + bitOf j x) = ∏ x ∈ range b, bondRoot (2 * bitOf i x + bitOf j x)
  refine (prod_subset (range_mono le) fun z _ hz => ?_).symm
  --> z : ℕ;  x✝ : z ∈ range 8;  hz : z ∉ range b  ⊢ bondRoot (2 * bitOf i z + bitOf j z) = 1
  rw [mem_range, not_lt] at hz
  --> hz : b ≤ z
  simp [bitOf_high hi hz, bitOf_high hj hz, bondRoot]

lemma gram_chol (le : b ≤ 8) (hi : i < 2 ^ b) (hj : j < 2 ^ b) : gram (2 ^ b) chol i j = X ^ distance i j := by
  rw [gram, sum_ext fun l hl => by rw [chol_eq le hi hl, chol_eq le hj hl, ← prod_mul_distrib],
    sum_bits fun z c => bondRoot (2 * bitOf i z + c) * bondRoot (2 * bitOf j z + c), distance_eq (by omega) hi hj, ← prod_pow_eq_pow_sum]
  --> ⊢ ∏ z ∈ range b, ∑ c ∈ range 2, bondRoot (2 * bitOf i z + c) * bondRoot (2 * bitOf j z + c) = ∏ i_1 ∈ range b, X ^ ((bitOf i i_1 + bitOf j i_1) % 2)
  refine prod_congr rfl fun z _ => ?_
  --> z : ℕ;  x✝ : z ∈ range b
  --> ⊢ ∑ c ∈ range 2, bondRoot (2 * bitOf i z + c) * bondRoot (2 * bitOf j z + c) = X ^ ((bitOf i z + bitOf j z) % 2)
  have := Real.sq_sqrt (sub_nonneg.2 (pow_le_one₀ (n := 2) X_nn X_le_one))
  --> this : √(1 - X ^ 2) ^ 2 = 1 - X ^ 2
  rcases bit_cases i z with h | h <;> rcases bit_cases j z with k | k <;> simp [sum_range_succ, h, k, bondRoot, ← sq, this]

lemma dot_gram (A : Mat) (x y : ℕ → ℝ) : ∑ l ∈ range m, (∑ i ∈ range n, x i * A i l) * ∑ j ∈ range n, y j * A j l =
    ∑ i ∈ range n, ∑ j ∈ range n, x i * y j * gram m A i j := by
  simp only [sum_mul_sum]
  --> ⊢ ∑ x_1 ∈ range m, ∑ i ∈ range n, ∑ j ∈ range n, x i * A i x_1 * (y j * A j x_1) = …
  simp only [gram, mul_sum, sum_comm (s := range m) (t := range n), mul_mul_mul_comm (x _) (A ..)]

lemma Orthogonal.dot {O : Mat} (h : Orthogonal n O) (x y : ℕ → ℝ) :
    ∑ l ∈ range n, (∑ i ∈ range n, x i * O i l) * ∑ j ∈ range n, y j * O j l = ∑ i ∈ range n, x i * y i := by
  refine (dot_gram ..).trans (sum_ext fun i hi => ?_)
  --> i : ℕ;  hi : i < n  ⊢ ∑ j ∈ range n, x i * y j * gram n O i j = x i * y i
  rw [sum_ext fun j hj => by rw [h i hi j hj]]
  --> ⊢ (∑ i_1 ∈ range n, x i * y i_1 * if i = i_1 then 1 else 0) = x i * y i
  simp [hi]

end
end Check

end

section -- P.Gates



/-! The gates multiply to a square root of the bond weights. -/
namespace Check
open Finset Ising
noncomputable section
set_option maxHeartbeats 200000
set_option autoImplicit false

variable {E M : Type} [SeminormedAddCommGroup E] [AddCommMonoid M] {b g i j k l m n r s w : ℕ} {gate : Gate} {O : Mat} {q : Site}

lemma Lev.factor {s : Finset ℕ} {term : ℕ → ℕ} {f : ℕ → E} (h : ∀ t ∈ s, Lev (m + n) (k + term t) (f t)) :
    Lev (m + n) (k + Check.total n s term) (∑ t ∈ s, f t) :=
  (self.mul (total fun _ _ => self)).bound ((norm_sum_le_of_le s fun t ht => (h t ht).le).trans_eq (by simp only [mul_sum, cap_mul]))

def Gate.mat (gate : Gate) : Mat := fun i l => gate.exact (i * gate.width + l)

namespace Gate.Ok
variable (h : gate.Ok n w O)
include h

lemma entries_exact : gate.entries.exact = gate.exact := by rw [h.entries, h.floats.numbers]

lemma valid (hi : i < n) (hl : l < w) : gate.entries.Valid (i * gate.width + l) :=
  h.entries ▸ h.floats.valid (pair_lt (h.size ▸ hi) (h.width ▸ hl))

lemma lev (hi : i < n) (hl : l < w) : Lev 1 (gate.level (i * gate.width + l)) (gate.mat i l) := by
  simpa only [h.level, mat, h.entries_exact] using (h.valid hi hl).level

lemma level_le (hi : i < n) (hl : l < w) : gate.level (i * gate.width + l) + ONE ≤ gate.scale i + gate.column l := by
  rw [← h.width] at hl
  --> hl : l < gate.width
  simpa only [divmod hl] using h.bounded _ (pair_lt (hi.trans_eq h.size.symm) hl)

lemma mat_eq (hl : l < w) : gate.mat i l = if l < n then ∑ j ∈ range n, chol i j * O j l else 0 := by
  simp only [mat, h.exact, h.width, h.size, h.rotation, divmod hl, short_eq, chol]

lemma gram (orth : Orthogonal n O) (le : n ≤ w) : gram n gate.mat i j = gram n chol i j :=
  (sum_ext fun l hl => by simp only [h.mat_eq (hl.trans_le le), if_pos hl]).trans (orth.dot (chol i) (chol j))

end Gate.Ok

namespace Majorant.Ok
variable {majorant : Majorant} {bundles : Bundles} (h : majorant.Ok gate bundles) {f : ℕ → E}
  (hf : ∀ t ∈ bundles.terms g, Lev 2 (termLevel gate bundles i g t) (f t))
include h hf

lemma lev_bound : Lev 2 (majorant.bound i g) (∑ t ∈ bundles.terms g, f t) := h.bound i g ▸ .sum hf

lemma lev_rough (ok : gate.Ok n w O) (hi : i < n) (lt : ∀ t ∈ bundles.terms g, bundles.column g t < w) :
    Lev 2 (gate.scale i + majorant.size g) (∑ t ∈ bundles.terms g, f t) := by
  rw [h.size]
  --> ⊢ Lev 2 (gate.scale i + (total 2 (bundles.terms g) (weighted bundles g gate.column) - 8192)) (∑ t ∈ bundles.terms g, f t)
  refine (Lev.factor (m := 1) (n := 2) (k := gate.scale i) (term := weighted bundles g gate.column) fun t ht => (hf t ht).mono ?_).mono
  --> t : ℕ;  ht : t ∈ bundles.terms g
  --> ⊢ termLevel gate bundles i g t + 8192 * (1 + 2) ≤ gate.scale i + weighted bundles g gate.column t + 8192 * 2
  have := ok.level_le hi (lt t ht)
  --> this : gate.level (i * gate.width + bundles.column g t) + 8192 ≤ gate.scale i + gate.column (bundles.column g t)
  simp only [termLevel, weighted, shifted]
  --> ⊢ gate.level (i * gate.width + bundles.column g t) + bundles.level g t + 8192 * (1 + 2) ≤ gate.scale i + (gate.column (bundles.column g t) + bundles.level g t) + 8192 * 2
  omega

omit hf in
lemma both {s : Finset ℕ} {f : ℕ → ℝ} {x : E} (ok : gate.Ok n w O) (hi : i < n) (lt : ∀ t ∈ bundles.terms g, bundles.column g t < w) (e : bundles.terms g = s)
    (le : ‖x‖ ≤ ∑ t ∈ s, f t) (hf : ∀ t ∈ s, Lev 2 (termLevel gate bundles i g t) (f t)) : Lev 2 (majorant.bound i g) x ∧ Lev 2 (gate.scale i + majorant.size g) x := by
  subst e
  --> le : ‖x‖ ≤ ∑ t ∈ bundles.terms g, f t
  --> hf : ∀ t ∈ bundles.terms g, Lev 2 (termLevel gate bundles i g t) (f t)
  exact ⟨(h.lev_bound hf).bound le, (h.lev_rough hf ok hi lt).bound le⟩

end Majorant.Ok

namespace Site
variable (q)

def product (A B : Mat) : Mat := fun r s => A (r / q.leaves) (s % q.nodes) * B (r % q.leaves) (s / q.nodes)

def Q : Mat := q.product q.near.mat q.far.mat

structure Ok : Prop where
  nodes : ∃ a ≤ 8, q.nodes = 2 ^ a
  leaves : ∃ b ≤ 8, q.leaves = 2 ^ b
  size : q.size = q.nodes * q.leaves
  near : q.near.Ok q.nodes q.nodes q.near.rotation
  far : q.far.Ok q.leaves WIDTH q.far.rotation
  nearOrthogonal : Orthogonal q.nodes q.near.rotation
  farOrthogonal : Orthogonal q.leaves q.far.rotation
  weights : ∀ r < q.size, q.weights.Valid r
  nn : ∀ r, 0 ≤ q.weights.exact r

end Site

namespace Site.Ok
variable (h : q.Ok)
include h

lemma sizes : 0 < q.nodes ∧ q.nodes ≤ SIDE ∧ 0 < q.leaves ∧ q.leaves ≤ SIDE ∧ 0 < q.size ∧ q.size ≤ q.nodes * SIDE := by
  obtain ⟨a, ha, ea⟩ := h.nodes
  --> a : ℕ;  ha : a ≤ 8;  ea : q.nodes = 2 ^ a
  obtain ⟨b, hb, eb⟩ := h.leaves
  --> b : ℕ;  hb : b ≤ 8;  eb : q.leaves = 2 ^ b
  have le {a} (ha : a ≤ 8) : 2 ^ a ≤ SIDE := Nat.pow_le_pow_right two_pos ha
  simp [h.size, ea, eb, le ha, le hb]

lemma narrow : q.leaves ≤ WIDTH := h.sizes.2.2.2.1.trans (by decide)

lemma sum_slices (f : ℕ → M) : ∑ s ∈ range q.size, f s = ∑ j ∈ range q.leaves, ∑ l ∈ range q.nodes, f (j * q.nodes + l) := by
  rw [h.size, mul_comm, sum_pairs]

lemma product_smul [Module ℝ M] (A B : Mat) (x : ℕ → M) : ∑ s ∈ range q.size, q.product A B r s • x s =
    ∑ j ∈ range q.leaves, B (r % q.leaves) j • ∑ l ∈ range q.nodes, A (r / q.leaves) l • x (j * q.nodes + l) := by
  simp only [h.sum_slices, smul_sum, smul_smul]
  --> ⊢ ∑ j ∈ range q.leaves, ∑ l ∈ range q.nodes, q.product A B r (j * q.nodes + l) • x (j * q.nodes + l) = ∑ x_1 ∈ range q.leaves, ∑ x_2 ∈ range q.nodes, (B (r % q.leaves) x_1 * A (r / q.leaves) x_2) • x (x_1 * q.nodes + x_2)
  exact sum_ext fun j _ => sum_ext fun l hl => by simp only [product, divmod hl, mul_comm (A ..)]

lemma gram_product (A B : Mat) : gram q.size (q.product A B) r s = gram q.nodes A (r / q.leaves) (s / q.leaves) * gram q.leaves B (r % q.leaves) (s % q.leaves) := by
  simp only [gram, h.sum_slices, sum_mul_sum]
  --> ⊢ ∑ j ∈ range q.leaves, ∑ l ∈ range q.nodes, q.product A B r (j * q.nodes + l) * q.product A B s (j * q.nodes + l) = ∑ i ∈ range q.nodes, ∑ j ∈ range q.leaves, A (r / q.leaves) i * A (s / q.leaves) i * (B (r % q.leaves) j * B (s % q.leaves) j)
  exact sum_comm.trans (sum_ext fun l hl => sum_ext fun j _ => by simp only [product, divmod hl]; /-> l : ℕ;  hl : l < q.nodes;  j : ℕ;  x✝ : j < q.leaves  ⊢ A (r / q.leaves) l * B (r % q.leaves) j * (A (s / q.leaves) l * B (s % q.leaves) j) = A (r / q.leaves) l * A (s / q.leaves) l * … -/ ring)

lemma orthogonal : Orthogonal q.size (q.product q.near.rotation q.far.rotation) := by
  intro r hr s hs
  --> r : ℕ;  hr : r < q.size;  s : ℕ;  hs : s < q.size
  --> ⊢ gram q.size (q.product q.near.rotation q.far.rotation) r s = if r = s then 1 else 0
  obtain ⟨i, hi, j, hj, rfl⟩ := unpair (h.size ▸ hr)
  --> i : ℕ;  hi : i < q.nodes;  j : ℕ;  hj : j < q.leaves;  hr : i * q.leaves + j < q.size
  --> ⊢ gram q.size … (i * q.leaves + j) s = if i * q.leaves + j = s then 1 else 0
  obtain ⟨k, hk, l, hl, rfl⟩ := unpair (h.size ▸ hs)
  --> k : ℕ;  hk : k < q.nodes;  l : ℕ;  hl : l < q.leaves;  hs : k * q.leaves + l < q.size
  --> ⊢ gram q.size … (i * q.leaves + j) (k * q.leaves + l) = if i * q.leaves + j = k * q.leaves + l then 1 else 0
  simp only [h.gram_product, pair_eq hl, divmod hj, divmod hl, h.nearOrthogonal i hi k hk, h.farOrthogonal j hj l hl, ite_zero_mul_ite_zero, mul_one]

lemma distance (hr : r < q.size) (hs : s < q.size) : distance r s = distance (r / q.leaves) (s / q.leaves) + distance (r % q.leaves) (s % q.leaves) := by
  obtain ⟨a, ha, ea⟩ := h.nodes
  --> a : ℕ;  ha : a ≤ 8;  ea : q.nodes = 2 ^ a
  obtain ⟨b, hb, eb⟩ := h.leaves
  --> b : ℕ;  hb : b ≤ 8;  eb : q.leaves = 2 ^ b
  simp only [h.size, ea, eb] at hr hs ⊢
  --> hr : r < 2 ^ a * 2 ^ b;  hs : s < 2 ^ a * 2 ^ b
  --> ⊢ Check.distance r s = Check.distance (r / 2 ^ b) (s / 2 ^ b) + Check.distance (r % 2 ^ b) (s % 2 ^ b)
  simpa only [Nat.div_add_mod'] using distance_pair (by omega) (unpair_lt hr).1 (unpair_lt hr).2 (unpair_lt hs).1 (unpair_lt hs).2

theorem gram (hr : r < q.size) (hs : s < q.size) : gram q.size q.Q r s = X ^ Check.distance r s := by
  rw [Q, h.gram_product, h.distance hr hs, pow_add, h.near.gram h.nearOrthogonal le_rfl, h.far.gram h.farOrthogonal h.narrow]
  --> ⊢ Check.gram q.nodes chol (r / q.leaves) (s / q.leaves) * Check.gram q.leaves chol (r % q.leaves) (s % q.leaves) = X ^ Check.distance (r / q.leaves) (s / q.leaves) * X ^ Check.distance (r % q.leaves) (s % q.leaves)
  obtain ⟨a, ha, ea⟩ := h.nodes
  --> a : ℕ;  ha : a ≤ 8;  ea : q.nodes = 2 ^ a
  obtain ⟨b, hb, eb⟩ := h.leaves
  --> b : ℕ;  hb : b ≤ 8;  eb : q.leaves = 2 ^ b
  simp only [h.size, ea, eb] at hr hs ⊢
  --> hr : r < 2 ^ a * 2 ^ b;  hs : s < 2 ^ a * 2 ^ b
  --> ⊢ Check.gram (2 ^ a) chol (r / 2 ^ b) (s / 2 ^ b) * Check.gram (2 ^ b) chol (r % 2 ^ b) (s % 2 ^ b) = X ^ Check.distance (r / 2 ^ b) (s / 2 ^ b) * X ^ Check.distance (r % 2 ^ b) (s % 2 ^ b)
  rw [gram_chol ha (unpair_lt hr).1 (unpair_lt hs).1, gram_chol hb (unpair_lt hr).2 (unpair_lt hs).2]

end Site.Ok

theorem Column.Ok.ok {column : Column} {geometry rotation} (h : column.Ok geometry rotation)
    (near : power geometry.nearBits ≤ SIDE → Orthogonal (power geometry.nearBits) (rotation 0))
    (far : power geometry.farBits ≤ SIDE → Orthogonal (power geometry.farBits) (rotation 1)) : column.site.Ok := by
  obtain ⟨ha, -, hb⟩ := h.small
  --> ha : geometry.nearBits ≤ 8;  hb : geometry.farBits ≤ 8
  constructor <;> simp only [h.site, h.near.rotation, h.far.rotation]
  --> ⊢ ∃ a ≤ 8, column.nodes = 2 ^ a
  exacts [⟨_, ha, h.nodes⟩, ⟨_, hb, h.leaves⟩, h.near, h.far, h.nodes ▸ near (Nat.pow_le_pow_right two_pos ha), h.leaves ▸ far (Nat.pow_le_pow_right two_pos hb),
    fun _ => h.weights.valid, by simp [h.weights.numbers, h.weight, X_nn]]

end
end Check

end

section -- P.Tensor



/-! The matrices that a tensor stands for, and sums over its lines. -/
namespace Check
open Finset
noncomputable section
set_option maxHeartbeats 200000
set_option autoImplicit false

variable {M N : Type} [AddCommMonoid M] [AddCommMonoid N] {a b e k m n r s t u w : ℕ} {key : ℕ → ℕ}

lemma Sorted.lookup_map (h : Sorted n key) (f : ℕ → M) (φ : M → N) (zero : φ 0 = 0) : φ (Check.lookup n key f k) = Check.lookup n key (fun t => φ (f t)) k :=
  h.lookup_cases (fun c => zero.trans (lookup_absent c).symm) fun t ht e => by rw [← e, h.lookup ht]

lemma Sorted.sum_digit (h : Sorted n key) (le : m ≤ w) (lt : ∀ t < n, key t % w < m) (f : ℕ → M) (φ : M → ℕ → N) (zero : ∀ l, φ 0 l = 0) :
    Check.lookup n (fun t => key t / w) (fun t => φ (f t) (key t % w)) k = ∑ l ∈ range m, φ (Check.lookup n key f (k * w + l)) l := by
  refine (lookup_div le lt).trans (sum_ext fun l hl => ?_)
  --> l : ℕ;  hl : l < m
  --> ⊢ Check.lookup n key (fun t => φ (f t) (key t % w)) (k * w + l) = φ (Check.lookup n key f (k * w + l)) l
  rw [h.lookup_map f (φ · l) (zero l)]
  --> ⊢ … = Check.lookup n key (fun t => φ (f t) l) (k * w + l)
  exact lookup_ext fun t _ e => by rw [((pair_eq (hl.trans_le le)).1 e).2]

/-- The key of the item for entry `e`. -/
def itemKey (stride e : ℕ) : ℕ := pairOf (e / STATES % STATES) (e % STATES) * stride + e / PAIRS

lemma entry_parts (ha : a < STATES) (hb : b < STATES) (s : ℕ) : ((s * STATES + a) * STATES + b) / PAIRS = s ∧
    ((s * STATES + a) * STATES + b) / STATES % STATES = a ∧ ((s * STATES + a) * STATES + b) % STATES = b := by omega

lemma pairOf_comm : pairOf a b = pairOf b a := by rw [pairOf, pairOf, min_comm, max_comm]

lemma pairOf_parts (ha : a < STATES) (hb : b < STATES) : pairOf a b / STATES = min a b ∧ pairOf a b % STATES = max a b := divmod (max_lt ha hb) _

namespace listsBoth
variable {stride count : ℕ} {entry item : ℕ → ℕ} (h : listsBoth n key stride count entry item)
include h

lemma sorted : Sorted count entry := sorted_of fun t ht => (h.1 t ht).2

lemma sound (ht : t < count) : entry t / PAIRS < stride ∧ item t < n ∧ key (item t) = itemKey stride (entry t) := (h.1 t ht).1

lemma complete (hu : u < n) (lt : e / PAIRS < stride) (he : key u = itemKey stride e) : ∃ t < count, item t = u ∧ entry t = e := by
  let both (s p : ℕ) : Finset ℕ := {(s * STATES + p / STATES) * STATES + p % STATES, (s * STATES + p % STATES) * STATES + p / STATES}
  have mem {e k} (lt : e / PAIRS < stride) (he : k = itemKey stride e) : e ∈ both (k % stride) (k / stride) := by
    simp only [he, itemKey, divmod lt, both, mem_insert, mem_singleton, pairOf_parts (Nat.mod_lt _ (by decide)) (Nat.mod_lt _ (by decide))]
    --> ⊢ e = (e / 68719476736 * 262144 + min (e / 262144 % 262144) (e % 262144)) * 262144 + max (e / 262144 % 262144) (e % 262144) ∨ e = (e / 68719476736 * 262144 + max (e / 262144 % 262144) (e % 262144)) * 262144 + min (e / 262144 % 262144) (e % 262144)
    clear * -
    omega
  have card (s p) : #(both s p) ≤ multiplicity p := by by_cases c : p / STATES = p % STATES <;> simp [both, multiplicity, c, card_le_two]
  have maps (u) : ∀ t ∈ {t ∈ range count | item t = u}, entry t ∈ both (key u % stride) (key u / stride) := by
    simpa using fun t ht (e : item t = u) => mem (h.sound ht).1 (e ▸ (h.sound ht).2.2 : key u = _)
  have inj (u) : Set.InjOn entry ({t ∈ range count | item t = u} : Finset ℕ) := fun i hi j hj =>
    h.sorted.inj (mem_range.1 (mem_filter.1 hi).1) (mem_range.1 (mem_filter.1 hj).1)
  have full := (sum_eq_sum_iff_of_le fun u _ => (card_le_card_of_injOn _ (maps u) (inj u)).trans (card ..)).1
    (by rw [h.2, ← card_eq_sum_card_fiberwise fun t ht => mem_range.2 (h.sound (mem_range.1 ht)).2.1, card_range]) u (mem_range.2 hu)
  --> full : #({t ∈ range count | item t = u}) = multiplicity (key u / stride)
  simpa [and_assoc] using (Lists.of_card (maps u) (inj u) ((card ..).trans full.ge)).surj e (mem lt he)

lemma lookup (hs : s < stride) (ha : a < STATES) (hb : b < STATES) (f : ℕ → M) :
    lookup count entry (fun t => f (item t)) ((s * STATES + a) * STATES + b) = lookup n key f (pairOf a b * stride + s) := by
  have parts := entry_parts ha hb s
  --> parts : ((s * 262144 + a) * 262144 + b) / 68719476736 = s ∧ ((s * 262144 + a) * 262144 + b) / 262144 % 262144 = a ∧ ((s * 262144 + a) * 262144 + b) % 262144 = b
  refine Lists.sum ?_ f
  --> ⊢ Lists ({t ∈ range count | entry t = (s * 262144 + a) * 262144 + b}) item ({t ∈ range n | key t = pairOf a b * stride + s})
  constructor <;> simp only [mem_filter, mem_range]
  --> ⊢ ∀ (i : ℕ), i < count ∧ entry i = (s * 262144 + a) * 262144 + b → item i < n ∧ key (item i) = pairOf a b * stride + s
  · exact fun t ht => by simpa only [ht.2, itemKey, parts] using (h.sound ht.1).2
  --> ⊢ ∀ (i : ℕ), i < count ∧ entry i = (s * 262144 + a) * 262144 + b → ∀ (j : ℕ), j < count ∧ entry j = (s * 262144 + a) * 262144 + b → item i = item j → i = j
  · exact fun i hi j hj _ => h.sorted.inj hi.1 hj.1 (hi.2.trans hj.2.symm)
  --> ⊢ ∀ (k : ℕ), k < n ∧ key k = pairOf a b * stride + s → ∃ i, (i < count ∧ entry i = (s * 262144 + a) * 262144 + b) ∧ item i = k
  · intro u hu
    --> u : ℕ;  hu : u < n ∧ key u = pairOf a b * stride + s
    --> ⊢ ∃ i, (i < count ∧ entry i = (s * 262144 + a) * 262144 + b) ∧ item i = u
    obtain ⟨t, ht, rfl, e⟩ := h.complete hu.1 (parts.1.trans_lt hs) (by simp only [hu.2, itemKey, parts])
    --> t : ℕ;  ht : t < count;  e : entry t = (s * 262144 + a) * 262144 + b
    --> hu : item t < n ∧ key (item t) = pairOf a b * stride + s
    --> ⊢ ∃ i, (i < count ∧ entry i = (s * 262144 + a) * 262144 + b) ∧ item i = item t
    exact ⟨t, ⟨ht, e⟩, rfl⟩

end listsBoth

def Tensor.B (T : Tensor) (s : ℕ) : Mat := fun a b => lookup T.count T.entry (fun t => realOf (T.word t)) ((s * STATES + a) * STATES + b)

structure Tensor.Good (T : Tensor) (q : Site) : Prop extends T.Ok q T.stored where
  site : q.Ok

namespace Tensor.Good
variable {T : Tensor} {q : Site} (h : T.Good q)
include h
local notation "χ" => Stored.states (Tensor.stored T)

lemma lt_stride (hs : s ≤ q.size) : s < T.stride := by
  have := h.site.sizes
  --> this : 0 < q.nodes ∧ q.nodes ≤ 256 ∧ 0 < q.leaves ∧ q.leaves ≤ 256 ∧ 0 < q.size ∧ q.size ≤ q.nodes * 256
  have := h.stride
  --> this : T.stride = 1024 * q.nodes
  omega

lemma lt (ha : a < χ) : a < STATES := ha.trans_le h.small

lemma keys : Sorted T.stored.count T.stored.key := sorted_of fun u hu => (h.items u hu).2

lemma item (hu : u < T.stored.count) : (T.stored.key u / T.stride / STATES ≤ T.stored.key u / T.stride % STATES ∧ T.stored.key u / T.stride % STATES < χ) ∧
    T.stored.key u % T.stride ≤ q.size ∧ isWord (T.stored.word u) := (h.isItem u).mp (h.items u hu).1

lemma entry (ht : t < T.count) : T.entry t / PAIRS ≤ q.size ∧ T.entry t / STATES % STATES < χ ∧ T.column t < χ ∧ isWord (T.word t) := by
  obtain ⟨lt, hu, e⟩ := h.listed.sound ht
  --> lt : T.entry t / 68719476736 < T.stride;  hu : T.item t < T.stored.count
  --> e : T.stored.key (T.item t) = itemKey T.stride (T.entry t)
  have := h.item hu
  --> this : (T.stored.key (T.item t) / T.stride / 262144 ≤ T.stored.key (T.item t) / T.stride % 262144 ∧ T.stored.key (T.item t) / T.stride % 262144 < T.stored.states) ∧ T.stored.key (T.item t) % T.stride ≤ q.size ∧ isWord (T.stored.word (T.item t))
  simp only [e, itemKey, divmod lt, pairOf_parts (Nat.mod_lt _ (by decide)) (Nat.mod_lt _ (by decide)), max_lt_iff] at this
  --> this : (min (T.entry t / 262144 % 262144) (T.entry t % 262144) ≤ max (T.entry t / 262144 % 262144) (T.entry t % 262144) ∧ T.entry t / 262144 % 262144 < T.stored.states ∧ T.entry t % 262144 < T.stored.states) ∧ T.entry t / 68719476736 ≤ q.size ∧ isWord (T.stored.word (T.item t))
  simp only [h.column, h.word, this, and_self]

lemma float (ht : t < T.count) : IsFloat (T.word t) (realOf (T.word t)) := (h.entry ht).2.2.2.float

lemma column_lt (ht : t < T.count) : T.column t < χ := (h.entry ht).2.2.1

lemma stored_eq (hs : s < T.stride) (ha : a < STATES) (hb : b < STATES) :
    T.B s a b = lookup T.stored.count T.stored.key (fun u => realOf (T.stored.word u)) (pairOf a b * T.stride + s) := by
  simp only [B, h.word, ← h.listed.lookup hs ha hb]

lemma symm (hs : s ≤ q.size) (ha : a < χ) (hb : b < χ) : T.B s a b = T.B s b a := by
  rw [h.stored_eq (h.lt_stride hs) (h.lt ha) (h.lt hb), h.stored_eq (h.lt_stride hs) (h.lt hb) (h.lt ha), pairOf_comm]

lemma line (hr : r < T.lines.count) : T.slice r ≤ q.size ∧ T.state r < χ := by
  obtain ⟨t, ht, e⟩ := h.lines.nonempty hr
  --> t : ℕ;  ht : t < T.count;  e : T.entry t / 262144 = T.lines.key r
  rw [h.slice, h.state, ← e, Nat.div_div_eq_div_mul]
  --> ⊢ T.entry t / (262144 * 262144) ≤ q.size ∧ T.entry t / 262144 % 262144 < T.stored.states
  exact ⟨(h.entry ht).1, (h.entry ht).2.1⟩

lemma key_eq (ha : a < χ) : T.lines.key r = s * STATES + a ↔ T.slice r = s ∧ T.state r = a := by rw [pair_eq (h.lt ha), h.slice, h.state]

lemma in_line (hr : r < T.lines.count) (ht : t ∈ span T.lines.rows r) : t < T.count := ((h.lines.mem hr).1 ht).1

lemma sum_line (hr : r < T.lines.count) (φ : ℝ → ℕ → M) (zero : ∀ b, φ 0 b = 0 := by simp) :
    ∑ t ∈ span T.lines.rows r, φ (realOf (T.word t)) (T.column t) = ∑ b ∈ range χ, φ (T.B (T.slice r) (T.state r) b) b := by
  simp only [h.lines.sum hr, B, h.slice, h.state, Nat.div_add_mod', h.column]
  --> ⊢ lookup T.count (fun t => T.entry t / 262144) (fun t => φ (realOf (T.word t)) (T.entry t % 262144)) (T.lines.key r) = ∑ x ∈ range T.stored.states, φ (lookup T.count T.entry (fun t => realOf (T.word t)) (T.lines.key r * 262144 + x)) x
  exact h.listed.sorted.sum_digit h.small (fun t ht => h.column t ▸ h.column_lt ht) _ φ zero

lemma find (s : ℕ) (ha : a < χ) : (∀ b < χ, T.B s a b = 0) ∨ ∃ r < T.lines.count, T.slice r = s ∧ T.state r = a :=
  or_iff_not_imp_right.2 fun absent _ hb => lookup_absent fun t ht e =>
    absent ⟨_, h.lines.divides.lt t ht, (h.key_eq ha).1 ((h.lines.keyed t ht).symm.trans ((pair_eq (h.lt hb)).1 e).1)⟩

lemma line_inj (hr : r < T.lines.count) (ht : t < T.lines.count) (e : T.slice r = T.slice t ∧ T.state r = T.state t) : r = t :=
  h.lines.keys.inj hr ht (((h.key_eq (h.line ht).2).2 e).trans ((h.key_eq (h.line ht).2).2 ⟨rfl, rfl⟩).symm)

lemma sum_absent (ha : a < χ) (x : M) (zero : (∀ b < χ, T.B s a b = 0) → x = 0) : ∑ r ∈ range T.lines.count with T.slice r = s ∧ T.state r = a, x = x := by
  obtain c | ⟨r, hr, rfl, rfl⟩ := h.find s ha
  --> c : ∀ b < T.stored.states, T.B s a b = 0
  · simp [zero c]
  --> r : ℕ;  hr : r < T.lines.count;  ha : T.state r < T.stored.states
  --> zero : (∀ b < T.stored.states, T.B (T.slice r) (T.state r) b = 0) → x = 0
  --> ⊢ ∑ r ∈ range T.lines.count with T.slice r = T.slice r ∧ T.state r = T.state r, x = x
  · refine sum_eq_single_of_mem r (by simpa) fun t ht ne => ?_
    --> t : ℕ;  ht : t ∈ {r_1 ∈ range T.lines.count | T.slice r_1 = T.slice r ∧ T.state r_1 = T.state r}
    --> ne : t ≠ r  ⊢ x = 0
    rw [mem_filter, mem_range] at ht
    --> ht : t < T.lines.count ∧ T.slice t = T.slice r ∧ T.state t = T.state r
    exact (ne (h.line_inj ht.1 hr ht.2)).elim

lemma sum_slice (hs : s ≤ q.size) (f : ℕ → M) (zero : ∀ a < χ, (∀ b < χ, T.B s a b = 0) → f a = 0) :
    ∑ r ∈ span T.slices.rows s, f (T.state r) = ∑ a ∈ range χ, f a := by
  rw [h.slices.divides.sum (by omega), lookup, ← sum_fiberwise_of_maps_to' fun r hr => mem_range.2 (h.line (mem_range.1 (mem_filter.1 hr).1)).2]
  --> ⊢ ∑ j ∈ range T.stored.states, ∑ i ∈ {t ∈ range T.lines.count | T.slice t = s} with T.state i = j, f j = ∑ a ∈ range T.stored.states, f a
  exact sum_ext fun a ha => by rw [filter_filter, h.sum_absent ha _ (zero a ha)]

lemma in_slice (hs : s ≤ q.size) (hr : r ∈ span T.slices.rows s) : r < T.lines.count ∧ T.slice r = s := (h.slices.divides.mem s (by omega)).1 hr

lemma stateKeys : Sorted T.lines.count T.stateKey := sorted_of fun t ht => (h.permuted t ht).2

lemma sum_permuted (f : ℕ → M) : ∑ t ∈ range T.lines.count, f (T.byState t) = ∑ r ∈ range T.lines.count, f r :=
  Lists.sum (.of_card (fun t ht => mem_range.2 (h.permuted t (mem_range.1 ht)).1)
    (fun i hi j hj e => h.stateKeys.inj (mem_range.1 hi) (mem_range.1 hj) (by simp only [h.stateKey, e])) le_rfl) f

lemma stateKey_parts (ht : t < T.lines.count) : T.stateKey t / T.stride = T.state (T.byState t) ∧ T.stateKey t % T.stride = T.slice (T.byState t) :=
  (pair_eq (h.lt_stride (h.line (h.permuted t ht).1).1)).1 (h.stateKey t)

lemma lookup_state (ha : a < χ) (hs : s ≤ q.size) (f : ℕ → ℕ → M) (zero : (∀ b < χ, T.B s a b = 0) → f s a = 0) :
    lookup T.lines.count T.stateKey (fun t => f (T.slice (T.byState t)) (T.state (T.byState t))) (a * T.stride + s) = f s a := by
  rw [← h.sum_absent ha _ zero, sum_filter, ← h.sum_permuted, lookup, sum_filter]
  --> ⊢ (∑ a_1 ∈ range T.lines.count, if T.stateKey a_1 = a * T.stride + s then f (T.slice (T.byState a_1)) (T.state (T.byState a_1)) else 0) = ∑ t ∈ range T.lines.count, if T.slice (T.byState t) = s ∧ T.state (T.byState t) = a then f s a else 0
  refine sum_ext fun t ht => ?_
  --> t : ℕ;  ht : t < T.lines.count
  --> ⊢ (if T.stateKey t = a * T.stride + s then f (T.slice (T.byState t)) (T.state (T.byState t)) else 0) = …
  simp +contextual only [pair_eq (h.lt_stride hs), h.stateKey_parts ht, and_comm]

lemma sum_state (ha : a < χ) (f : ℕ → ℕ → M) (zero : ∀ s, (∀ b < χ, T.B s a b = 0) → f s a = 0) :
    ∑ t ∈ span T.states.rows a, f (T.slice (T.byState t)) (T.state (T.byState t)) = ∑ s ∈ range (q.size + 1), f s a := by
  rw [h.states.divides.sum ha, lookup_div (h.lt_stride le_rfl) fun t ht => (h.stateKey_parts ht).2.trans_lt (Nat.lt_succ_of_le (h.line (h.permuted t ht).1).1)]
  --> ⊢ ∑ l ∈ range q.size.succ, lookup T.lines.count T.stateKey (fun t => …) (a * T.stride + l) = ∑ s ∈ range (q.size + 1), f s a
  exact sum_ext fun s hs => h.lookup_state ha (by omega) f (zero s)

end Tensor.Good

end
end Check

end

section -- P.Vectors



/-! Approximate complex numbers, their products, and the rows of sparse matrices. -/
namespace Check
open Finset
noncomputable section
set_option maxHeartbeats 200000
set_option autoImplicit false

variable {a b e f i r t lane : ℕ} {u v s : ℝ} {X Y : Ranges} {x y : ℕ → ℕ → Numbers} {z w : ℂ}

lemma highProduct_near (a b : ℕ) : (highProduct a b * pow2 64 : ℝ) ≤ a * b ∧ (a * b : ℝ) ≤ (highProduct a b + 3) * pow2 64 := by
  norm_cast
  --> ⊢ highProduct a b * 18446744073709551616 ≤ a * b ∧ a * b ≤ (highProduct a b + 3) * 18446744073709551616
  have := Nat.mul_lt_mul'' (a.mod_lt (y := pow2 32) (by decide)) (b.mod_lt (y := pow2 32) (by decide))
  --> this : a % 4294967296 * (b % 4294967296) < 4294967296 * 4294967296
  have expand (a b c d : ℕ) : (pow2 32 * a + c) * (pow2 32 * b + d) = a * b * pow2 64 + (a * d + c * b) * pow2 32 + c * d := by ring
  have := expand (a / pow2 32) (b / pow2 32) (a % pow2 32) (b % pow2 32)
  --> this : (4294967296 * (a / 4294967296) + a % 4294967296) * (4294967296 * (b / 4294967296) + b % 4294967296) = a / 4294967296 * (b / 4294967296) * 18446744073709551616 + (a / 4294967296 * (b % 4294967296) + a % 4294967296 * (b / 4294967296)) * 4294967296 + a % 4294967296 * (b % 4294967296)
  rw [Nat.div_add_mod, Nat.div_add_mod] at this
  --> this : a * b = a / 4294967296 * (b / 4294967296) * 18446744073709551616 + (a / 4294967296 * (b % 4294967296) + a % 4294967296 * (b / 4294967296)) * 4294967296 + a % 4294967296 * (b % 4294967296)
  unfold highProduct
  --> ⊢ (a / 4294967296 * (b / 4294967296) + a / 4294967296 * (b % 4294967296) / 4294967296 + a % 4294967296 * (b / 4294967296) / 4294967296) * 18446744073709551616 ≤ a * b ∧ a * b ≤ (a / 4294967296 * (b / 4294967296) + a / 4294967296 * (b % 4294967296) / 4294967296 + a % 4294967296 * (b / 4294967296) / 4294967296 + 3) * 18446744073709551616
  omega

lemma centred_le (h : a ≤ MAX) : |(a - pow2 63 : ℝ)| ≤ pow2 63 := by
  rify at h
  --> h : ↑a ≤ 18446744073709551615
  exact abs_le.2 ⟨by linarith [a.cast_nonneg (α := ℝ)], by linarith⟩

lemma cast_monus (a b : ℕ) : (a - b : ℕ) = max (a - b : ℝ) 0 := by rcases le_total a b with h | h <;> simp [h]

lemma fixedProduct_near (ha : a ≤ MAX) (hb : b ≤ MAX) :
    fixedProduct a b ≤ (pow2 63 + 3 : ℝ) ∧ |((a - pow2 63) * (b - pow2 63) / pow2 64 - (fixedProduct a b - pow2 62) : ℝ)| ≤ 3 := by
  have := abs_le.1 (norm_mul_le_of_le (α := ℝ) (centred_le ha) (centred_le hb))
  --> this : -(9223372036854775808 * 9223372036854775808) ≤ (↑a - 9223372036854775808) * (↑b - 9223372036854775808) ∧ (↑a - 9223372036854775808) * (↑b - 9223372036854775808) ≤ 9223372036854775808 * 9223372036854775808
  have := highProduct_near a b
  --> this : ↑(highProduct a b) * 18446744073709551616 ≤ ↑a * ↑b ∧ ↑a * ↑b ≤ (↑(highProduct a b) + 3) * 18446744073709551616
  have := div_near a two_pos
  --> this : ↑(a / 2) * ↑2 ≤ ↑a ∧ ↑a + 1 ≤ (↑(a / 2) + 1) * ↑2
  have := div_near b two_pos
  --> this : ↑(b / 2) * ↑2 ≤ ↑b ∧ ↑b + 1 ≤ (↑(b / 2) + 1) * ↑2
  rw [fixedProduct, cast_monus, Nat.cast_add, Nat.cast_sub (by omega), max_def, abs_le]
  push_cast at *
  --> this✝ : ↑(a / 2) * 2 ≤ ↑a ∧ ↑a + 1 ≤ (↑(a / 2) + 1) * 2
  --> this : ↑(b / 2) * 2 ≤ ↑b ∧ ↑b + 1 ≤ (↑(b / 2) + 1) * 2  ⊢ (long)
  split_ifs <;> refine ⟨?_, ?_, ?_⟩ <;> linarith

def Rounds (slack : ℝ) (exponent word : ℕ) (u : ℝ) : Prop := word ≤ MAX ∧ ∃ m : ℝ, |m - (word - pow2 63)| ≤ slack ∧ u = m * dyadic (exponent + 194)

lemma Rounds.mono (h : Rounds s e a u) (le : s ≤ v := by norm_num) : Rounds v e a u := h.imp id (.imp fun _ => .imp_left (·.trans le))

lemma Rounds.of_near (ha : a ≤ MAX) (h : |u - fixed a (pow2 63) e| ≤ dyadic (e + 202)) : Rounds 256 e a u := by
  have pos := dyadic_pos (e + 194)
  --> pos : 0 < dyadic (e + 194)
  refine ⟨ha, _, ?_, (div_mul_cancel₀ u pos.ne').symm⟩
  --> ⊢ |u / dyadic (e + 194) - (↑a - 9223372036854775808)| ≤ 256
  rw [div_sub' pos.ne', abs_div, abs_of_pos pos, div_le_iff₀ pos, mul_comm]
  --> ⊢ |u - (↑a - 9223372036854775808) * dyadic (e + 194)| ≤ 256 * dyadic (e + 194)
  rw [fixed, dyadic_shift (e + 202) (e + 194) 8, Nat.cast_ofNat] at h
  --> h : |u - (↑a - 9223372036854775808) * dyadic (e + 194)| ≤ 2 ^ 8 * dyadic (e + 194)
  linarith

lemma Rounds.fixed (ha : a ≤ MAX) : Rounds 256 e a (fixed a (pow2 63) e) := .of_near ha (by simp)

lemma Rounds.negate (h : Rounds 256 e a u) {c : ℕ} (hc : c < 2) : Rounds 257 e (negateIf (c = 0) a) (u * ((2 * c : ℕ) - 1)) := by
  interval_cases c
  --> hc : 0 < 2  ⊢ Rounds 257 e (negateIf (0 = 0) a) (u * (↑(2 * 0) - 1))
  · obtain ⟨le, m, near, rfl⟩ := h
    --> le : a ≤ 18446744073709551615;  m : ℝ;  near : |m - (↑a - 9223372036854775808)| ≤ 256
    --> ⊢ Rounds 257 e (negateIf (0 = 0) a) (m * dyadic (e + 194) * (↑(2 * 0) - 1))
    rw [negateIf, if_pos rfl]
    --> ⊢ Rounds 257 e (18446744073709551615 - a) (m * dyadic (e + 194) * (↑(2 * 0) - 1))
    refine ⟨by omega, -m, ?_, by simp⟩
    --> ⊢ |-m - (↑(18446744073709551615 - a) - 9223372036854775808)| ≤ 257
    push_cast [le]
    --> ⊢ |-m - (18446744073709551615 - ↑a - 9223372036854775808)| ≤ 257
    grind
  --> hc : 1 < 2  ⊢ Rounds 257 e (negateIf (1 = 0) a) (u * (↑(2 * 1) - 1))
  · norm_num [negateIf, h.mono (v := 257)]

lemma Rounds.products {a' b' : ℕ} {u' v' : ℝ} (ha : Rounds 256 e a u) (hb : Rounds 256 f b v) (ha' : Rounds 256 e a' u') (hb' : Rounds 257 f b' v')
    (h : 254 ≤ e + f) : Rounds 1000 (e + f - 254) (min (fixedProduct a b + fixedProduct a' b') MAX) (u * v + u' * v') := by
  obtain ⟨la, m, hm, rfl⟩ := ha
  --> la : a ≤ 18446744073709551615;  m : ℝ;  hm : |m - (↑a - 9223372036854775808)| ≤ 256
  --> ⊢ Rounds 1000 (e + f - 254) … (m * dyadic (e + 194) * v + u' * v')
  obtain ⟨lb, n, hn, rfl⟩ := hb
  --> lb : b ≤ 18446744073709551615;  n : ℝ;  hn : |n - (↑b - 9223372036854775808)| ≤ 256
  --> ⊢ Rounds 1000 (e + f - 254) … (m * dyadic (e + 194) * (n * dyadic (f + 194)) + u' * v')
  obtain ⟨la', m', hm', rfl⟩ := ha'
  --> la' : a' ≤ 18446744073709551615;  m' : ℝ;  hm' : |m' - (↑a' - 9223372036854775808)| ≤ 256
  --> ⊢ Rounds 1000 (e + f - 254) … (… + m' * dyadic (e + 194) * v')
  obtain ⟨lb', n', hn', rfl⟩ := hb'
  --> lb' : b' ≤ 18446744073709551615;  n' : ℝ;  hn' : |n' - (↑b' - 9223372036854775808)| ≤ 257
  --> ⊢ Rounds 1000 (e + f - 254) … (… + m' * dyadic (e + 194) * (n' * dyadic (f + 194)))
  refine ⟨min_le_right .., (m * n + m' * n') / pow2 64, ?_, ?_⟩
  --> ⊢ |(m * n + m' * n') / 18446744073709551616 - (↑… - 9223372036854775808)| ≤ 1000
  · have := near_mul hm hn (centred_le la) (centred_le lb)
    --> this : |m * n - (↑a - 9223372036854775808) * (↑b - 9223372036854775808)| ≤ 256 * (9223372036854775808 + 256) + 9223372036854775808 * 256
    have := near_mul hm' hn' (centred_le la') (centred_le lb')
    --> this : |m' * n' - (↑a' - 9223372036854775808) * (↑b' - 9223372036854775808)| ≤ 256 * (9223372036854775808 + 257) + 9223372036854775808 * 257
    have := fixedProduct_near la lb
    --> this : ↑(fixedProduct a b) ≤ 9223372036854775808 + 3 ∧ |(↑a - 9223372036854775808) * (↑b - 9223372036854775808) / 18446744073709551616 - (↑(fixedProduct a b) - 4611686018427387904)| ≤ 3
    have := fixedProduct_near la' lb'
    --> this : ↑(fixedProduct a' b') ≤ 9223372036854775808 + 3 ∧ |(↑a' - 9223372036854775808) * (↑b' - 9223372036854775808) / 18446744073709551616 - (↑(fixedProduct a' b') - 4611686018427387904)| ≤ 3
    clear hm hn hm' hn' la lb la' lb' h
    push_cast
    --> ⊢ |… - (min (↑(fixedProduct a b) + ↑(fixedProduct a' b')) 18446744073709551615 - 9223372036854775808)| ≤ 1000
    simp only [abs_le, min_def] at *
    --> this✝² : -(256 * (9223372036854775808 + 256) + 9223372036854775808 * 256) ≤ m * n - (↑a - 9223372036854775808) * (↑b - 9223372036854775808) ∧ m * n - (↑a - 9223372036854775808) * (↑b - 9223372036854775808) ≤ 256 * (9223372036854775808 + 256) + 9223372036854775808 * 256
    --> this✝¹ : -(256 * (9223372036854775808 + 257) + 9223372036854775808 * 257) ≤ m' * n' - (↑a' - 9223372036854775808) * (↑b' - 9223372036854775808) ∧ m' * n' - (↑a' - 9223372036854775808) * (↑b' - 9223372036854775808) ≤ 256 * (9223372036854775808 + 257) + 9223372036854775808 * 257
    --> this✝ : ↑(fixedProduct a b) ≤ 9223372036854775808 + 3 ∧ -3 ≤ (↑a - 9223372036854775808) * (↑b - 9223372036854775808) / 18446744073709551616 - (↑(fixedProduct a b) - 4611686018427387904) ∧ (↑a - 9223372036854775808) * (↑b - 9223372036854775808) / 18446744073709551616 - (↑(fixedProduct a b) - 4611686018427387904) ≤ 3
    --> this : … ∧ -3 ≤ … ∧ (↑a' - 9223372036854775808) * (↑b' - 9223372036854775808) / 18446744073709551616 - (↑(fixedProduct a' b') - 4611686018427387904) ≤ 3
    --> ⊢ -1000 ≤ … - ((if ↑(fixedProduct a b) + ↑(fixedProduct a' b') ≤ 18446744073709551615 then ↑(fixedProduct a b) + ↑(fixedProduct a' b') else 18446744073709551615) - 9223372036854775808) ∧ (m * n + m' * n') / 18446744073709551616 - ((if ↑(fixedProduct a b) + ↑(fixedProduct a' b') ≤ 18446744073709551615 then ↑(fixedProduct a b) + ↑(fixedProduct a' b') else 18446744073709551615) - 9223372036854775808) ≤ 1000
    split_ifs <;> constructor <;> linarith
  --> ⊢ … + … = (m * n + m' * n') / 18446744073709551616 * dyadic (e + f - 254 + 194)
  · linear_combination (m * n + m' * n') * (dyadic_mul (e + 194) (f + 194) (e + f - 124) - dyadic_shift (e + f - 254 + 194) (e + f - 124) 64 / pow2 64)

def ofParts (f : ℕ → ℝ) : ℂ := ⟨f 0, f 1⟩

lemma norm_ofParts (f : ℕ → ℝ) : ‖ofParts f‖ ^ 2 = f 0 ^ 2 + f 1 ^ 2 := by rw [Complex.sq_norm, ofParts, Complex.normSq_mk, sq, sq]

/-- Entry `i` of a lane stands for `z`. -/
structure Close (X : Ranges) (x : ℕ → ℕ → Numbers) (lane i : ℕ) (z : ℂ) : Prop where
  lt : i < X.size
  level : Lev 1 (X.level i) (ofParts fun c => (x lane c).exact i)
  radius : Lev 1 (X.radius i) (z - ofParts fun c => (x lane c).exact i)
  word : ∀ c < 2, Rounds 1000 (X.exponent i) ((x lane c).word i) ((x lane c).exact i)

/-- Such an entry can be a factor of a product. -/
structure Tight (X : Ranges) (x : ℕ → ℕ → Numbers) (lane i : ℕ) (z : ℂ) : Prop extends close : Close X x lane i z where
  exponent : 128 ≤ X.exponent i
  fine : ∀ c < 2, Rounds 256 (X.exponent i) ((x lane c).word i) ((x lane c).exact i)

lemma Tight.of {n : ℕ} {exponent level radius : ℕ → ℕ} (f : ℕ → ℝ) (lt : i < n) (he : 128 ≤ exponent i) (hl : Lev 1 (level i) (ofParts f))
    (hr : Lev 1 (radius i) (z - ofParts f)) (h : ∀ c < 2, (x lane c).exact i = f c ∧ Rounds 256 (exponent i) ((x lane c).word i) ((x lane c).exact i)) :
    Tight ⟨n, exponent, level, radius⟩ x lane i z := by
  rw [ofParts, ← (h 0 two_pos).1, ← (h 1 one_lt_two).1] at hl hr
  --> hl : Lev 1 (level i) { re := (x lane 0).exact i, im := (x lane 1).exact i }
  --> hr : Lev 1 (radius i) (z - { re := (x lane 0).exact i, im := (x lane 1).exact i })
  exact ⟨⟨lt, hl, hr, fun c hc => (h c hc).2.mono⟩, he, fun c hc => (h c hc).2⟩

lemma Tight.cast (h : Tight X x lane i z) (e : z = w) : Tight X x lane i w := e ▸ h

lemma Close.extent (h : Close X x lane i z) : Lev 1 (extent X i) z := (h.level.add h.radius).cast (add_sub_cancel ..)

lemma Close.left (h : Close X x lane i z) : Close (join X Y) (joinValues X.size x y) lane i z := by
  constructor <;> simp only [join, joinValues, either, if_pos h.lt]
  --> ⊢ i < X.size + Y.size
  exacts [Nat.lt_add_right _ h.lt, h.level, h.radius, h.word]

lemma Close.right (h : Close Y y lane i z) : Close (join X Y) (joinValues X.size x y) lane (X.size + i) z := by
  constructor <;> simp only [join, joinValues, either, gather, if_neg (X.size.le_add_right i).not_gt, Nat.add_sub_cancel_left]
  --> ⊢ X.size + i < X.size + Y.size
  exacts [Nat.add_lt_add_left h.lt _, h.level, h.radius, h.word]

theorem Tight.mul {lanes pairs : Pairing} (hx : Tight X x (lanes.left lane) (pairs.left t) z) (hy : Tight Y y (lanes.right lane) (pairs.right t) w)
    (ht : t < pairs.size) : Close (times pairs X Y) (timesValues lanes pairs x y) lane t (z * w) := by
  have e : (ofParts fun c => (timesValues lanes pairs x y lane c).exact t) =
      (ofParts fun c => (x (lanes.left lane) c).exact (pairs.left t)) * ofParts fun c => (y (lanes.right lane) c).exact (pairs.right t) := by
    norm_num [ofParts, timesValues, Complex.ext_iff, sub_eq_add_neg]
  refine ⟨ht, ((hx.level.mul hy.level).reduce 2).cast e.symm, (((hx.radius.mul hy.extent).add (hx.level.mul hy.radius)).reduce 2).cast (by rw [e]; ring), fun c hc => ?_⟩
  --> c : ℕ;  hc : c < 2
  --> ⊢ Rounds 1000 ((times pairs X Y).exponent t) ((timesValues lanes pairs x y lane c).word t) ((timesValues lanes pairs x y lane c).exact t)
  simp only [timesValues, mul_assoc]
  exact (hx.fine 0 two_pos).products (hy.fine c hc) (hx.fine 1 one_lt_two) ((hy.fine _ (by omega)).negate hc) (by linarith [hx.exponent, hy.exponent])

/-- Row `r` of the matrix, applied to what a lane stands for, gives `z`. -/
def Sparse.Row (m : Sparse) (x : ℕ → ℕ → Numbers) (lane r : ℕ) (z : ℂ) : Prop :=
  r < m.rows ∧ ∃ f : ℕ → ℂ, (∀ t ∈ Ico (m.first r) (m.last r), (m.coefficients r).Valid t ∧ Close m.input x lane (m.column r t) (f t)) ∧
    ∑ t ∈ Ico (m.first r) (m.last r), (m.coefficients r).exact t • f t = z

namespace Sparse.Row
variable {m n : Sparse}

lemma cast (h : m.Row x lane r z) (e : z = w) : m.Row x lane r w := e ▸ h

lemma summing {rows : Division} {count : ℕ} {c : ℕ → Numbers} (f : ℕ → ℂ) (hr : r < count) (h : ∀ t ∈ span rows r, (c r).Valid t ∧ Close X x lane t (f t)) :
    (summing rows count X c).Row x lane r (∑ t ∈ span rows r, (c r).exact t • f t) := ⟨hr, f, h, rfl⟩

lemma top (h : m.Row x lane r z) : (above m n).Row (joinValues m.input.size x y) lane r z := by
  obtain ⟨lt, f, h, e⟩ := h
  --> lt : r < m.rows;  f : ℕ → ℂ
  --> h : ∀ t ∈ Ico (m.first r) (m.last r), (m.coefficients r).Valid t ∧ Close m.input x lane (m.column r t) (f t)
  --> e : ∑ t ∈ Ico (m.first r) (m.last r), (m.coefficients r).exact t • f t = z
  simp only [Row, above, either, if_pos lt]
  --> ⊢ r < m.rows + n.rows ∧ ∃ f, (∀ t ∈ Ico (m.first r) (m.last r), { word := fun i => (m.coefficients r).word i, exact := fun i => (m.coefficients r).exact i }.Valid t ∧ Close (join m.input n.input) (joinValues m.input.size x y) lane (m.column r t) (f t)) ∧ ∑ x ∈ Ico (m.first r) (m.last r), (m.coefficients r).exact x • f x = z
  exact ⟨by omega, f, fun t ht => (h t ht).imp id .left, e⟩

lemma bottom (h : n.Row y lane r z) : (above m n).Row (joinValues m.input.size x y) lane (m.rows + r) z := by
  obtain ⟨lt, f, h, e⟩ := h
  --> lt : r < n.rows;  f : ℕ → ℂ
  --> h : ∀ t ∈ Ico (n.first r) (n.last r), (n.coefficients r).Valid t ∧ Close n.input y lane (n.column r t) (f t)
  --> e : ∑ t ∈ Ico (n.first r) (n.last r), (n.coefficients r).exact t • f t = z
  simp only [Row, above, either, if_neg (m.rows.le_add_right r).not_gt, Nat.add_sub_cancel_left]
  --> ⊢ m.rows + r < m.rows + n.rows ∧ ∃ f, (∀ t ∈ Ico (n.first r) (n.last r), { word := fun i => (n.coefficients r).word i, exact := fun i => (n.coefficients r).exact i }.Valid t ∧ Close (join m.input n.input) (joinValues m.input.size x y) lane (m.input.size + n.column r t) (f t)) ∧ ∑ x ∈ Ico (n.first r) (n.last r), (n.coefficients r).exact x • f x = z
  exact ⟨by omega, f, fun t ht => (h t ht).imp id .right, e⟩

lemma add (hm : m.Row x lane r z) (hn : n.Row y lane r w) : (beside m n).Row (joinValues m.input.size x y) lane r (z + w) := by
  obtain ⟨lt, f, hf, rfl⟩ := hm
  --> lt : r < m.rows;  f : ℕ → ℂ
  --> hf : ∀ t ∈ Ico (m.first r) (m.last r), (m.coefficients r).Valid t ∧ Close m.input x lane (m.column r t) (f t)
  --> ⊢ (beside m n).Row (joinValues m.input.size x y) lane r (∑ t ∈ Ico (m.first r) (m.last r), (m.coefficients r).exact t • f t + w)
  obtain ⟨-, g, hg, rfl⟩ := hn
  --> g : ℕ → ℂ
  --> hg : ∀ t ∈ Ico (n.first r) (n.last r), (n.coefficients r).Valid t ∧ Close n.input y lane (n.column r t) (g t)
  --> ⊢ (beside m n).Row (joinValues m.input.size x y) lane r (… + ∑ t ∈ Ico (n.first r) (n.last r), (n.coefficients r).exact t • g t)
  generalize hk : max (m.first r) (m.last r) = k
  --> k : ℕ;  hk : max (m.first r) (m.last r) = k
  have same : Ico (m.first r) (m.last r) = Ico (m.first r) k := by ext; simp only [mem_Ico]; /-> ⊢ m.first r ≤ a✝ ∧ a✝ < m.last r ↔ m.first r ≤ a✝ ∧ a✝ < k -/ omega
  have le : m.first r ≤ k := by omega
  simp only [Row, beside, either, gather, Numbers.Valid, same, hk] at hf ⊢
  --> hf : ∀ t ∈ Ico (m.first r) k, IsFloat ((m.coefficients r).word t) ((m.coefficients r).exact t) ∧ …
  --> ⊢ (long)
  refine ⟨lt, fun t => if t < k then f t else g (n.first r + (t - k)), fun t ht => ?_, ?_⟩
  --> t : ℕ;  ht : t ∈ Ico (m.first r) (k + (n.last r - n.first r))
  --> ⊢ IsFloat (if t < k then (m.coefficients r).word t else (n.coefficients r).word (n.first r + (t - k))) (if t < k then (m.coefficients r).exact t else (n.coefficients r).exact (n.first r + (t - k))) ∧ Close (join m.input n.input) (joinValues m.input.size x y) lane (if t < k then m.column r t else m.input.size + n.column r (n.first r + (t - k))) ((fun t => if t < k then f t else g (n.first r + (t - k))) t)
  · simp only [mem_Ico] at *
    --> hg : ∀ (t : ℕ), n.first r ≤ t ∧ t < n.last r → …;  hf : ∀ (t : ℕ), m.first r ≤ t ∧ t < k → …
    --> ht : m.first r ≤ t ∧ t < k + (n.last r - n.first r)
    --> ⊢ … ∧ Close (join m.input n.input) (joinValues m.input.size x y) lane … (if t < k then f t else g (n.first r + (t - k)))
    split_ifs
    --> h✝ : t < k
    --> ⊢ IsFloat ((m.coefficients r).word t) ((m.coefficients r).exact t) ∧ Close (join m.input n.input) (joinValues m.input.size x y) lane (m.column r t) (f t)
    exacts [(hf t (by omega)).imp id .left, (hg _ (by omega)).imp id .right]
  --> ⊢ ∑ x ∈ Ico (m.first r) (k + (n.last r - n.first r)), (if x < k then (m.coefficients r).exact x else (n.coefficients r).exact (n.first r + (x - k))) • (fun t => if t < k then f t else g (n.first r + (t - k))) x = ∑ x ∈ Ico (m.first r) k, (m.coefficients r).exact x • f x + …
  · rw [← sum_Ico_consecutive _ le (k.le_add_right _)]
    --> ⊢ ∑ i ∈ Ico (m.first r) k, (if i < k then (m.coefficients r).exact i else (n.coefficients r).exact (n.first r + (i - k))) • … i + ∑ i ∈ Ico k (k + (n.last r - n.first r)), (if i < k then (m.coefficients r).exact i else (n.coefficients r).exact (n.first r + (i - k))) • (fun t => if t < k then f t else g (n.first r + (t - k))) i = …
    congr 1
    --> ⊢ ∑ i ∈ Ico (m.first r) k, (if i < k then (m.coefficients r).exact i else (n.coefficients r).exact (n.first r + (i - k))) • (fun t => if t < k then f t else g (n.first r + (t - k))) i = ∑ x ∈ Ico (m.first r) k, (m.coefficients r).exact x • f x
    · exact sum_congr rfl fun t ht => by simp only [if_pos (mem_Ico.1 ht).2]
    --> ⊢ ∑ i ∈ Ico k (k + (n.last r - n.first r)), (if i < k then (m.coefficients r).exact i else (n.coefficients r).exact (n.first r + (i - k))) • (fun t => if t < k then f t else g (n.first r + (t - k))) i = ∑ t ∈ Ico (n.first r) (n.last r), (n.coefficients r).exact t • g t
    · simp [sum_Ico_eq_sum_range]

end Sparse.Row

end
end Check

end

section -- P.Linear



/-! A product with a sparse matrix stays within its bounds. -/
namespace Check
open Finset
noncomputable section
set_option maxHeartbeats 200000
set_option autoImplicit false

variable {a c f n r w lane lanes : ℕ} {u v : ℝ} {x : ℕ → ℕ → Numbers} {z : ℂ}

def Terms.Row (T : Terms) (x : ℕ → ℕ → Numbers) (lane r : ℕ) (z : ℂ) : Prop :=
  r < T.rows.count ∧ ∃ f : ℕ → ℂ,
    (∀ t ∈ span T.rows r, (t < T.rows.items ∧ T.rows.owner t = r) ∧ T.coefficients.Valid t ∧ Close T.input x lane (T.column t) (f t)) ∧
    Lev 1 (T.lost r) (z - ∑ t ∈ span T.rows r, T.coefficients.exact t • f t)

lemma Divides.row {rows count items owner X column coefficients lost} (d : Divides rows count items owner) (hr : r < count) (f : ℕ → ℂ)
    (h : ∀ t < items, owner t = r → coefficients.Valid t ∧ Close X x lane (column t) (f t)) :
    Terms.Row ⟨X, rows, column, coefficients, lost⟩ x lane r (∑ t ∈ span rows r, coefficients.exact t • f t) :=
  ⟨d.count_eq ▸ hr, f, fun t ht => have m := (d.mem r hr).1 ht; ⟨d.items_eq ▸ d.owner_eq ▸ m, h t m.1 m.2⟩, by simp⟩

lemma Thin.Ok.row {thin : Thin} {m : Sparse} {cutoff} (h : thin.Ok m cutoff) (row : m.Row x lane r z) : thin.terms.Row x lane r z := by
  obtain ⟨hr, f, hf, rfl⟩ := row
  --> hr : r < m.rows;  f : ℕ → ℂ
  --> hf : ∀ t ∈ Ico (m.first r) (m.last r), (m.coefficients r).Valid t ∧ Close m.input x lane (m.column r t) (f t)
  --> ⊢ thin.terms.Row x lane r (∑ t ∈ Ico (m.first r) (m.last r), (m.coefficients r).exact t • f t)
  have d := h.chosen.kept.divides
  --> d : Divides thin.chosen.kept.rows m.rows thin.chosen.kept.rows.items thin.chosen.kept.rows.owner
  simp only [Terms.Row, h.terms, Numbers.Valid, h.kept, h.exact, h.word, h.column]
  refine ⟨d.count_eq ▸ hr, fun k => f (thin.chosen.kept.candidate k), fun k hk => ⟨(d.mem r hr).1 hk, ?_⟩, ?_⟩
  --> k : ℕ;  hk : k ∈ span thin.chosen.kept.rows r
  --> ⊢ IsFloat ((m.coefficients (thin.chosen.kept.rows.owner k)).word (thin.chosen.kept.candidate k)) ((m.coefficients (thin.chosen.kept.rows.owner k)).exact (thin.chosen.kept.candidate k)) ∧ Close m.input x lane (m.column (thin.chosen.kept.rows.owner k) (thin.chosen.kept.candidate k)) ((fun k => f (thin.chosen.kept.candidate k)) k)
  · rw [((d.mem r hr).1 hk).2]
    --> ⊢ IsFloat ((m.coefficients r).word (thin.chosen.kept.candidate k)) ((m.coefficients r).exact (thin.chosen.kept.candidate k)) ∧ Close m.input x lane (m.column r (thin.chosen.kept.candidate k)) …
    exact hf _ (h.chosen.mem hr hk)
  --> ⊢ Lev 1 (thin.chosen.lost r - 8192) (∑ t ∈ Ico (m.first r) (m.last r), (m.coefficients r).exact t • f t - ∑ x ∈ span thin.chosen.kept.rows r, (m.coefficients (thin.chosen.kept.rows.owner x)).exact (thin.chosen.kept.candidate x) • (fun k => f (thin.chosen.kept.candidate k)) x)
  · refine ((h.chosen.loss hr _ fun t ht => ?_).reduce 2).cast (congrArg _ (sum_congr rfl fun k hk => by rw [((d.mem r hr).1 hk).2]))
    --> t : ℕ;  ht : t ∈ Ico (m.first r) (m.last r)
    --> ⊢ Lev 2 (thin.mass r t) ((m.coefficients r).exact t • f t)
    rw [h.mass, h.word, h.column]
    --> ⊢ Lev 2 (levelOf ((m.coefficients r).word t) + extent m.input (m.column r t)) ((m.coefficients r).exact t • f t)
    exact (hf t ht).1.level.smul (hf t ht).2.extent

lemma rescale_near (h : n < 2 ^ 63) (up down j k : ℕ) (e : up + k = down + j := by omega) :
    ∃ F : ℝ, rescale n up down ≤ F ∧ F ≤ rescale n up down + 1 ∧ n * dyadic j = F * dyadic k := by
  unfold rescale
  --> ⊢ ∃ F, ↑(n * power (up - down) / power (min (down - up) 63)) ≤ F ∧ F ≤ ↑(n * power (up - down) / power (min (down - up) 63)) + 1 ∧ ↑n * dyadic j = F * dyadic k
  rcases le_total up down with c | c
  --> c : up ≤ down
  · have near := div_near n (Nat.two_pow_pos (down - up))
    --> near : ↑(n / 2 ^ (down - up)) * ↑(2 ^ (down - up)) ≤ ↑n ∧ ↑n + 1 ≤ (↑(n / 2 ^ (down - up)) + 1) * ↑(2 ^ (down - up))
    push_cast at near
    --> near : ↑(n / 2 ^ (down - up)) * 2 ^ (down - up) ≤ ↑n ∧ ↑n + 1 ≤ (↑(n / 2 ^ (down - up)) + 1) * 2 ^ (down - up)
    rw [Nat.sub_eq_zero_of_le c, power, pow_zero, mul_one, shift_eq h, dyadic_shift k j (down - up)]
    --> ⊢ ∃ F, ↑(n / 2 ^ (down - up)) ≤ F ∧ F ≤ ↑(n / 2 ^ (down - up)) + 1 ∧ ↑n * dyadic j = F * (2 ^ (down - up) * dyadic j)
    exact ⟨n / 2 ^ (down - up), (le_div_iff₀ (by simp)).2 near.1, (div_le_iff₀ (by simp)).2 (by linarith), by field_simp⟩
  --> c : down ≤ up
  · exact ⟨_, le_rfl, by simp, by simp [Nat.sub_eq_zero_of_le c, power, dyadic_shift j k (up - down), mul_assoc]⟩

lemma scaled_near (f : ℕ) (ha : a ≤ MAX) : |((-1) ^ f * (f * (a - pow2 63)) / pow2 64 - (scaled f a - (f / 2 : ℕ)) : ℝ)| ≤ 3 + f / pow2 64 := by
  have high := highProduct_near f (negateIf (f % 2 = 1) a)
  --> high : ↑(highProduct f (negateIf (f % 2 = 1) a)) * 18446744073709551616 ≤ ↑f * ↑(negateIf (f % 2 = 1) a) ∧ ↑f * ↑(negateIf (f % 2 = 1) a) ≤ (↑(highProduct f (negateIf (f % 2 = 1) a)) + 3) * 18446744073709551616
  have half := div_near f two_pos
  --> half : ↑(f / 2) * ↑2 ≤ ↑f ∧ ↑f + 1 ≤ (↑(f / 2) + 1) * ↑2
  rw [← scaled, negateIf] at high
  --> high : ↑(scaled f a) * 18446744073709551616 ≤ ↑f * ↑(if f % 2 = 1 then 18446744073709551615 - a else a) ∧ ↑f * ↑(if f % 2 = 1 then 18446744073709551615 - a else a) ≤ (↑(scaled f a) + 3) * 18446744073709551616
  rw [abs_le]
  --> ⊢ -(3 + ↑f / 18446744073709551616) ≤ … ∧ (-1) ^ f * (↑f * (↑a - 9223372036854775808)) / 18446744073709551616 - (↑(scaled f a) - ↑(f / 2)) ≤ 3 + ↑f / 18446744073709551616
  rcases sign_cases (R := ℝ) f with ⟨p, s⟩ | ⟨p, s⟩ <;> simp only [p, s, if_true, zero_ne_one, if_false] at high ⊢ <;>
    push_cast [ha] at high half <;> constructor <;> linarith [f.cast_nonneg (α := ℝ)]

lemma factor_near {source target extra : ℕ} (hw : IsFloat w u) (ha : Rounds 1000 source a v) (e : f = factorOf w source target extra) (ne : f ≠ 0)
    (le : extra ≤ target) : |u * v - fixed (scaled f a) (f / 2) (target + 4 - extra)| ≤ (5 + (f / 2 : ℕ) / pow2 52) * dyadic (target + 4 - extra + 194) := by
  obtain ⟨-, θ, hθ, rfl⟩ := hw
  --> θ : ℝ;  hθ : |θ - 1| ≤ 1 / 2 ^ 53  ⊢ |θ * realOf w * v - …| ≤ …
  obtain ⟨ha, m, hm, rfl⟩ := ha
  --> ha : a ≤ 18446744073709551615;  m : ℝ;  hm : |m - (↑a - 9223372036854775808)| ≤ 1000
  --> ⊢ |θ * realOf w * (m * dyadic (source + 194)) - …| ≤ …
  obtain ⟨F, low, high, unit⟩ := rescale_near (n := w % pow2 54) (by omega) (w / pow2 56 + source + extra) (target + 196) (w / pow2 56 + source + 2) (target + 4 - extra + 194)
  --> F : ℝ
  --> low : ↑(rescale (w % 18014398509481984) (w / 72057594037927936 + source + extra) (target + 196)) ≤ F
  --> high : F ≤ ↑(rescale (w % 18014398509481984) (w / 72057594037927936 + source + extra) (target + 196)) + 1
  --> unit : ↑(w % 18014398509481984) * dyadic (w / 72057594037927936 + source + 2) = F * dyadic (target + 4 - extra + 194)
  rw [← dyadic_mul (w / pow2 56 + 256) (source + 258) (w / pow2 56 + source + 2), dyadic_shift (source + 258) (source + 194) 64] at unit
  --> unit : ↑(w % 18014398509481984) * (dyadic (w / 72057594037927936 + 256) * (2 ^ 64 * dyadic (source + 194))) = …
  replace e := e.trans (if_neg fun c => ne (e.trans (if_pos c)))
  --> e : f = rescale (w % 18014398509481984) (w / 72057594037927936 + source + extra) (target + 196) / 2 * 2 + 2 - w / 18014398509481984 % 2
  generalize rescale _ _ _ = R at e low high
  --> R : ℕ;  e : f = R / 2 * 2 + 2 - w / 18014398509481984 % 2;  low : ↑R ≤ F;  high : F ≤ ↑R + 1
  have sign : (-1 : ℝ) ^ (w / pow2 54) = (-1) ^ f := neg_one_pow_congr (by simp only [Nat.even_iff]; /-> ⊢ w / 18014398509481984 % 2 = 0 ↔ f % 2 = 0 -/ omega)
  have hF : |F - f| ≤ 2 := by
    have : R ≤ f ∧ f ≤ R + 2 := by omega
    rify at this
    --> this : ↑R ≤ ↑f ∧ ↑f ≤ ↑R + 2
    exact abs_le.2 ⟨by linarith, by linarith⟩
  have product := near_mul (near_mul hθ hF abs_one.le f.abs_cast.le) hm (A := f) (by simp) (centred_le ha)
  --> product : |θ * F * m - 1 * ↑f * (↑a - 9223372036854775808)| ≤ (1 / 2 ^ 53 * (↑f + 2) + 1 * 2) * (9223372036854775808 + 1000) + ↑f * 1000
  have rounded := scaled_near f ha
  --> rounded : |(-1) ^ f * (↑f * (↑a - 9223372036854775808)) / 18446744073709551616 - (↑(scaled f a) - ↑(f / 2))| ≤ 3 + ↑f / 18446744073709551616
  have half := (div_near f two_pos).2
  --> half : ↑f + 1 ≤ (↑(f / 2) + 1) * ↑2
  refine near_scale (a := (-1) ^ f * (θ * F * m) / pow2 64 - (scaled f a - (f / 2 : ℕ))) ?_ 0 _ ?_
  --> ⊢ |(-1) ^ f * (θ * F * m) / 18446744073709551616 - (↑(scaled f a) - ↑(f / 2))| ≤ 5 + ↑(f / 2) / 4503599627370496
  · rw [abs_le] at product rounded ⊢
    --> product : -(… + ↑f * 1000) ≤ θ * F * m - 1 * ↑f * (↑a - 9223372036854775808) ∧ θ * F * m - 1 * ↑f * (↑a - 9223372036854775808) ≤ (1 / 2 ^ 53 * (↑f + 2) + 1 * 2) * (9223372036854775808 + 1000) + ↑f * 1000
    --> rounded : -(3 + ↑f / 18446744073709551616) ≤ … ∧ (-1) ^ f * (↑f * (↑a - 9223372036854775808)) / 18446744073709551616 - (↑(scaled f a) - ↑(f / 2)) ≤ 3 + ↑f / 18446744073709551616
    --> ⊢ -(5 + ↑(f / 2) / 4503599627370496) ≤ … ∧ (-1) ^ f * (θ * F * m) / 18446744073709551616 - (↑(scaled f a) - ↑(f / 2)) ≤ 5 + ↑(f / 2) / 4503599627370496
    push_cast at half
    --> half : ↑f + 1 ≤ (↑(f / 2) + 1) * 2
    rcases neg_one_pow_eq_or ℝ f with s | s <;> rw [s] at rounded ⊢ <;> constructor <;> linarith only [product, rounded, half, f.cast_nonneg (α := ℝ)]
  --> ⊢ … = (-1) ^ 0 * ((-1) ^ f * (θ * F * m) / 18446744073709551616 - (↑(scaled f a) - ↑(f / 2))) * dyadic (target + 4 - extra + 194)
  · rw [realOf_eq, sign, fixed]
    --> ⊢ θ * ((-1) ^ f * ↑(w % 18014398509481984) * dyadic (w / 72057594037927936 + 256)) * (m * dyadic (source + 194)) - (↑(scaled f a) - ↑(f / 2)) * dyadic (target + 4 - extra + 194) = …
    linear_combination (-1) ^ f * θ * m / pow2 64 * unit

namespace Linear.Ok
variable {l : Linear} {tolerance : ℕ → ℕ → ℕ} (h : l.Ok l.terms tolerance)
include h

lemma unpack {t : ℕ} (valid : l.terms.coefficients.Valid t) : l.entry t / 65536 = l.terms.column t ∧ l.entry t % 65536 = levelOf (l.terms.coefficients.word t) :=
  h.entry t ▸ divmod valid.valid.level_lt _

lemma large (hr : r < l.ranges.size) (heavy : l.extra r ≠ 0) (lt : ∀ t ∈ span l.terms.rows r, t < l.terms.rows.items) :
    Lists (Ico (l.firstLarge r) (l.firstLarge (r + 1))) (fun k => l.heavy.sieve.position k - l.ranges.size) {t ∈ span l.terms.rows r | l.factor t = 0} := by
  obtain ⟨-, -, -, first, last⟩ := h.isListed r ▸ (h.listed r hr).2.resolve_left heavy
  --> first : l.misplaced r = 0;  last : l.misplaced (r + 1) = 0
  rw [h.misplaced] at first last
  --> first : (if isRank l.heavy.sieve.count l.heavy.sieve.position (l.ranges.size + l.terms.rows.start r) (l.firstLarge r) then 0 else 1) = 0
  --> last : (if isRank l.heavy.sieve.count l.heavy.sieve.position (l.ranges.size + l.terms.rows.start (r + 1)) (l.firstLarge (r + 1)) then 0 else 1) = 0
  have sorted := h.heavy.sieve.sorted
  --> sorted : Sorted l.heavy.sieve.count l.heavy.sieve.position
  have mem (k) : k ∈ Ico (l.firstLarge r) (l.firstLarge (r + 1)) ↔
      k < l.heavy.sieve.count ∧ l.ranges.size ≤ l.heavy.sieve.position k ∧ l.heavy.sieve.position k - l.ranges.size ∈ span l.terms.rows r := by
    rw [mem_Ico, mem_span, ← not_lt, (of_flag first).iff sorted, (of_flag last).iff sorted]
    --> ⊢ ¬(k < l.heavy.sieve.count ∧ l.heavy.sieve.position k < l.ranges.size + l.terms.rows.start r) ∧ k < l.heavy.sieve.count ∧ l.heavy.sieve.position k < l.ranges.size + l.terms.rows.start (r + 1) ↔ k < l.heavy.sieve.count ∧ … ∧ l.terms.rows.start r ≤ … ∧ l.heavy.sieve.position k - l.ranges.size < l.terms.rows.start (r + 1)
    omega
  constructor <;> simp only [mem, mem_filter]
  --> ⊢ ∀ (i : ℕ), i < l.heavy.sieve.count ∧ l.ranges.size ≤ l.heavy.sieve.position i ∧ l.heavy.sieve.position i - l.ranges.size ∈ span l.terms.rows r → l.heavy.sieve.position i - l.ranges.size ∈ span l.terms.rows r ∧ l.factor (l.heavy.sieve.position i - l.ranges.size) = 0
  · exact fun k hk => ⟨hk.2.2, (if_neg hk.2.1.not_gt).mp ((h.heavy.listed _).1 ⟨k, hk.1, rfl⟩).2⟩
  --> ⊢ ∀ (i : ℕ), i < l.heavy.sieve.count ∧ l.ranges.size ≤ l.heavy.sieve.position i ∧ l.heavy.sieve.position i - l.ranges.size ∈ span l.terms.rows r → ∀ (j : ℕ), j < l.heavy.sieve.count ∧ l.ranges.size ≤ l.heavy.sieve.position j ∧ l.heavy.sieve.position j - l.ranges.size ∈ span l.terms.rows r → l.heavy.sieve.position i - l.ranges.size = l.heavy.sieve.position j - l.ranges.size → i = j
  · exact fun i hi j hj e => sorted.inj hi.1 hj.1 (by omega)
  --> ⊢ ∀ (k : ℕ), k ∈ span l.terms.rows r ∧ l.factor k = 0 → ∃ i, (i < l.heavy.sieve.count ∧ l.ranges.size ≤ l.heavy.sieve.position i ∧ l.heavy.sieve.position i - l.ranges.size ∈ span l.terms.rows r) ∧ l.heavy.sieve.position i - l.ranges.size = k
  · intro t ht
    --> t : ℕ;  ht : t ∈ span l.terms.rows r ∧ l.factor t = 0  ⊢ ∃ i, … ∧ … = t
    obtain ⟨k, hk, e⟩ := (h.heavy.listed (l.ranges.size + t)).2 (by simp [ht.2, lt t ht.1])
    --> k : ℕ;  hk : k < l.heavy.sieve.count;  e : l.heavy.sieve.position k = l.ranges.size + t
    exact ⟨k, by simp [hk, e, ht.1]⟩

end Linear.Ok

/-- The value of a row, before it is made into a word. -/
def Multiply.unrounded (m : Multiply) (l : Linear) (x : ℕ → ℕ → Numbers) (lane r c : ℕ) : ℝ :=
  fixed (m.raw r (2 * lane + c)) (l.base r) (l.level r / 32 + 4 - l.extra r) +
    ∑ t ∈ span l.terms.rows r with l.factor t = 0, l.terms.coefficients.exact t * (x lane c).exact (l.entry t / 65536)

lemma offset_eq (hc : c < 2) (lane : ℕ) : (2 * lane + c) / 2 = lane ∧ (2 * lane + c) % 2 = c := by omega

lemma abs_le_ofParts (f : ℕ → ℝ) (hc : c < 2) : |f c| ≤ ‖ofParts f‖ := by
  interval_cases c
  exacts [(ofParts f).abs_re_le_norm, (ofParts f).abs_im_le_norm]

lemma Lev.ofParts {f : ℕ → ℝ} (h : ∀ c < 2, Lev 1 a (f c)) : Lev 1 (a + 16) (ofParts f) := by
  have square (c hc) := ((h c hc).mul (h c hc)).real
  --> square : ∀ c < 2, f c * f c ≤ cap (1 + 1) (a + a)
  refine ⟨le_of_sq_le_sq ?_ cap_nn⟩
  --> ⊢ ‖Check.ofParts f‖ ^ 2 ≤ cap 1 (a + 16) ^ 2
  rw [norm_ofParts, sq (cap ..), cap_mul, show a + 16 + (a + 16) = a + a + 32 * 1 by omega, cap_double]
  --> ⊢ f 0 ^ 2 + f 1 ^ 2 ≤ 2 ^ 1 * cap (1 + 1) (a + a)
  linarith [square 0 two_pos, square 1 one_lt_two]

namespace Multiply.Ok
variable {m : Multiply} {l : Linear} {T : Terms} {tolerance : ℕ → ℕ → ℕ} (hm : m.Ok lanes l x)
include hm

lemma rounding (hl : l.Ok l.terms tolerance) (row : l.terms.Row x lane r z) (hr : r < l.ranges.size) :
    Lev 1 (l.rounding r) (∑ t ∈ span l.terms.rows r, l.terms.coefficients.exact t • (ofParts fun c => (x lane c).exact (l.terms.column t)) - ofParts (m.unrounded l x lane r)) := by
  obtain ⟨-, f, hf, -⟩ := row
  --> f : ℕ → ℂ
  --> hf : ∀ t ∈ span l.terms.rows r, (t < l.terms.rows.items ∧ l.terms.rows.owner t = r) ∧ l.terms.coefficients.Valid t ∧ Close l.terms.input x lane (l.terms.column t) (f t)
  have level := hl.level r
  --> level : l.level r = max (l.image r 0) 4096 + 1
  have small : l.extra r ≤ 64 := (hl.listed r hr).2.elim (by omega) fun h => (hl.isListed r ▸ h).1
  rw [hl.rounding, roundingOf, Nat.sub_add_comm (by omega)]
  --> ⊢ Lev 1 (logAbove (5 * #(span l.terms.rows r) + l.base r / 4503599627370496) + l.level r / 32 * 32 - 32 * (l.extra r + 58) + 16) …
  refine (Lev.ofParts (f := fun c => ∑ t ∈ span l.terms.rows r, l.terms.coefficients.exact t * (x lane c).exact (l.terms.column t) - m.unrounded l x lane r c)
    fun c hc => ?_).cast (by simp [Complex.ext_iff, ofParts])
  --> c : ℕ;  hc : c < 2
  --> ⊢ Lev 1 (… - 32 * (l.extra r + 58)) (∑ t ∈ span l.terms.rows r, l.terms.coefficients.exact t * (x lane c).exact (l.terms.column t) - m.unrounded l x lane r c)
  refine (((Lev.succ (5 * #(span l.terms.rows r) + l.base r / pow2 52)).mul (.dyadic (l.level r / 32 + 4 - l.extra r + 194))).bound ?_).mono
  --> ⊢ ‖… - m.unrounded l x lane r c‖ ≤ (↑(5 * #(span l.terms.rows r) + l.base r / 4503599627370496) + 1) * dyadic (l.level r / 32 + 4 - l.extra r + 194)
  trans ∑ t ∈ span l.terms.rows r, (5 + (l.factor t / 2 : ℕ) / pow2 52) * dyadic (l.level r / 32 + 4 - l.extra r + 194)
  --> ⊢ … ≤ ∑ t ∈ span l.terms.rows r, (5 + ↑(l.factor t / 2) / 4503599627370496) * …
  · simp only [unrounded, hm.raw, hl.base, offset_eq hc, fixed, Nat.cast_sum]
    --> ⊢ ‖… - ((∑ x_1 ∈ span l.terms.rows r, ↑(scaled (l.factor x_1) ((x lane c).word (l.entry x_1 / 65536))) - ∑ x ∈ span l.terms.rows r, ↑(l.factor x / 2)) * … + ∑ t ∈ span l.terms.rows r with l.factor t = 0, l.terms.coefficients.exact t * (x lane c).exact (l.entry t / 65536))‖ ≤ ∑ t ∈ span l.terms.rows r, (5 + ↑(l.factor t / 2) / 4503599627370496) * dyadic (l.level r / 32 + 4 - l.extra r + 194)
    rw [← sum_sub_distrib, sum_mul, sum_filter, ← sum_add_distrib]
    --> ⊢ ‖… - ∑ x_1 ∈ span l.terms.rows r, ((… - ↑(l.factor x_1 / 2)) * … + if l.factor x_1 = 0 then l.terms.coefficients.exact x_1 * (x lane c).exact (l.entry x_1 / 65536) else 0)‖ ≤ …
    refine near_sum fun t ht => ?_
    --> t : ℕ;  ht : t ∈ span l.terms.rows r
    --> ⊢ |… - ((↑(scaled (l.factor t) ((x lane c).word (l.entry t / 65536))) - ↑(l.factor t / 2)) * … + if l.factor t = 0 then l.terms.coefficients.exact t * (x lane c).exact (l.entry t / 65536) else 0)| ≤ …
    obtain ⟨⟨-, owner⟩, valid, close⟩ := hf t ht
    --> owner : l.terms.rows.owner t = r;  valid : l.terms.coefficients.Valid t
    --> close : Close l.terms.input x lane (l.terms.column t) (f t)
    rw [(hl.unpack valid).1]
    --> ⊢ |… - ((↑(scaled (l.factor t) ((x lane c).word (l.terms.column t))) - ↑(l.factor t / 2)) * … + if l.factor t = 0 then l.terms.coefficients.exact t * (x lane c).exact (l.terms.column t) else 0)| ≤ …
    split_ifs with zero
    --> zero : l.factor t = 0
    --> ⊢ |l.terms.coefficients.exact t * (x lane c).exact (l.terms.column t) - ((↑(scaled (l.factor t) ((x lane c).word (l.terms.column t))) - ↑(l.factor t / 2)) * dyadic (l.level r / 32 + 4 - l.extra r + 194) + l.terms.coefficients.exact t * (x lane c).exact (l.terms.column t))| ≤ (5 + ↑(l.factor t / 2) / 4503599627370496) * dyadic (l.level r / 32 + 4 - l.extra r + 194)
    · simp [zero, scaled, highProduct]
    --> zero : ¬l.factor t = 0  ⊢ |… - (… + 0)| ≤ …
    · rw [add_zero]
      --> ⊢ |l.terms.coefficients.exact t * (x lane c).exact (l.terms.column t) - (↑(scaled (l.factor t) ((x lane c).word (l.terms.column t))) - ↑(l.factor t / 2)) * dyadic (l.level r / 32 + 4 - l.extra r + 194)| ≤ (5 + ↑(l.factor t / 2) / 4503599627370496) * dyadic (l.level r / 32 + 4 - l.extra r + 194)
      exact factor_near valid (close.word c hc) (by rw [hl.factor, owner, (hl.unpack valid).1]) zero (by omega)
  --> ⊢ ∑ t ∈ span l.terms.rows r, (5 + ↑(l.factor t / 2) / 4503599627370496) * … ≤ (↑(5 * #(span l.terms.rows r) + l.base r / 4503599627370496) + 1) * dyadic (l.level r / 32 + 4 - l.extra r + 194)
  · rw [← sum_mul, sum_add_distrib, ← sum_div, ← Nat.cast_sum, ← hl.base, sum_const, nsmul_eq_mul]
    --> ⊢ (↑(#(span l.terms.rows r)) * 5 + ↑(l.base r) / 4503599627370496) * … ≤ …
    have := (div_near (l.base r) (b := pow2 52) (by decide)).2
    --> this : ↑(l.base r) + 1 ≤ (↑(l.base r / 4503599627370496) + 1) * ↑4503599627370496
    push_cast at this ⊢
    --> this : ↑(l.base r) + 1 ≤ (↑(l.base r / 4503599627370496) + 1) * 4503599627370496
    --> ⊢ … ≤ (5 * ↑(#(span l.terms.rows r)) + ↑(l.base r / 4503599627370496) + 1) * …
    exact mul_le_mul_of_nonneg_right (by linarith) (dyadic_nn _)

lemma stored (hl : l.Ok l.terms tolerance) (hr : r < l.ranges.size) (lt : ∀ t ∈ span l.terms.rows r, t < l.terms.rows.items ∧ l.terms.rows.owner t = r) (hlane : lane < lanes) (hc : c < 2)
    (level : Lev 1 (l.level r) (m.unrounded l x lane r c)) :
    (m.values lane c).exact r = m.unrounded l x lane r c ∧ Rounds 256 (l.level r / 32) ((m.values lane c).word r) ((m.values lane c).exact r) := by
  have offset : 2 * lane + c < 2 * lanes := by omega
  have clamped (k) : m.word k ≤ MAX := (hm.word k).trans_le (min_le_right ..)
  simp only [hm.values, interleaved, gather, hm.exact, hm.precise, divmod offset]
  split_ifs with light
  --> light : l.extra r = 0
  --> ⊢ fixed (m.word (r * (2 * lanes) + (2 * lane + c))) 9223372036854775808 (l.level r / 32) = m.unrounded l x lane r c ∧ Rounds 256 (l.level r / 32) (m.word (r * (2 * lanes) + (2 * lane + c))) (fixed (m.word (r * (2 * lanes) + (2 * lane + c))) 9223372036854775808 (l.level r / 32))
  · have e : m.unrounded l x lane r c = (m.raw r (2 * lane + c) - l.base r) * dyadic (l.level r / 32 + 198) := by
      rw [unrounded, filter_false_of_mem fun t ht => ?_]
      --> ⊢ fixed (m.raw r (2 * lane + c)) (l.base r) (l.level r / 32 + 4 - l.extra r) + ∑ t ∈ ∅, l.terms.coefficients.exact t * (x lane c).exact (l.entry t / 65536) = …
      · simp [fixed, light]
      --> t : ℕ;  ht : t ∈ span l.terms.rows r  ⊢ ¬l.factor t = 0
      · simp only [hl.factor, (lt t ht).2, factorOf, light, ne_eq, not_true, false_and, if_false]
        --> ⊢ ¬rescale (l.terms.coefficients.word t % 18014398509481984) (l.terms.coefficients.word t / 72057594037927936 + l.terms.input.exponent (l.entry t / 65536) + 0) (l.level r / 32 + 196) / 2 * 2 + 2 - l.terms.coefficients.word t / 18014398509481984 % 2 = 0
        omega
    have fits := ((Lev.number 1.01 1).mul (e ▸ level)).le_dyadic (l.level r / 32 + 257)
    --> fits : ‖1.01 * ((↑(m.raw r (2 * lane + c)) - ↑(l.base r)) * dyadic (l.level r / 32 + 198))‖ ≤ dyadic (l.level r / 32 + 257)
    rw [dyadic_shift (l.level r / 32 + 257) (l.level r / 32 + 198) 59, ← mul_assoc, norm_mul, Real.norm_of_nonneg (dyadic_nn _),
      mul_le_mul_iff_left₀ (dyadic_pos _), Real.norm_eq_abs, abs_le] at fits
    --> fits : -2 ^ 59 ≤ 1.01 * … ∧ 1.01 * (↑(m.raw r (2 * lane + c)) - ↑(l.base r)) ≤ 2 ^ 59
    have fits : l.base r < m.raw r (2 * lane + c) + pow2 59 ∧ m.raw r (2 * lane + c) < l.base r + pow2 59 := by rify; /-> ⊢ ↑(l.base r) < ↑(m.raw r (2 * lane + c)) + 576460752303423488 ∧ ↑(m.raw r (2 * lane + c)) < ↑(l.base r) + 576460752303423488 -/ constructor <;> linarith
    refine ⟨?_, .fixed (clamped _)⟩
    --> ⊢ fixed (m.word (r * (2 * lanes) + (2 * lane + c))) 9223372036854775808 (l.level r / 32) = m.unrounded l x lane r c
    simp only [e, hm.word, divmod offset, if_pos light]
    --> ⊢ fixed (min (16 * (m.raw r (2 * lane + c) + 576460752303423488 - l.base r)) 18446744073709551615) 9223372036854775808 (l.level r / 32) = (↑(m.raw r (2 * lane + c)) - ↑(l.base r)) * dyadic (l.level r / 32 + 198)
    rw [min_eq_left (by omega), fixed, dyadic_shift (l.level r / 32 + 198) (l.level r / 32 + 194) 4]
    --> ⊢ (↑… - ↑9223372036854775808) * dyadic (l.level r / 32 + 194) = … * (2 ^ 4 * dyadic (l.level r / 32 + 194))
    push_cast [fits.1.le]
    --> ⊢ (16 * (↑(m.raw r (2 * lane + c)) + 576460752303423488 - ↑(l.base r)) - 9223372036854775808) * dyadic (l.level r / 32 + 194) = …
    ring
  --> light : ¬l.extra r = 0
  --> ⊢ m.slow (l.heavy.sieve.rank r * (2 * lanes) + (2 * lane + c)) = m.unrounded l x lane r c ∧ Rounds 256 (l.level r / 32) (m.word (r * (2 * lanes) + (2 * lane + c))) (m.slow (l.heavy.sieve.rank r * (2 * lanes) + (2 * lane + c)))
  · obtain ⟨-, slot, e, -⟩ := hl.isListed r ▸ (hl.listed r hr).2.resolve_left light
    --> slot : l.heavy.sieve.rank r < l.heavyRows;  e : l.heavy.sieve.position (l.heavy.sieve.rank r) = r
    have near := hm.close _ (pair_lt slot offset)
    --> near : m.isRounded (l.heavy.sieve.rank r * (2 * lanes) + (2 * lane + c))
    simp only [hm.isRounded, divmod offset, e] at near
    --> near : misrounded (m.word (r * (2 * lanes) + (2 * lane + c))) (m.slow …) (l.level r / 32) = 0
    refine ⟨?_, .of_near (clamped _) (of_flag near)⟩
    --> ⊢ m.slow (l.heavy.sieve.rank r * (2 * lanes) + (2 * lane + c)) = m.unrounded l x lane r c
    simp only [hm.slow, divmod offset, e, unrounded, ← (hl.large hr light fun t ht => (lt t ht).1).sum, hm.large, offset_eq hc]

theorem tight (hl : l.Ok T tolerance) (hlane : lane < lanes) (row : T.Row x lane r z) : Tight l.ranges m.values lane r z := by
  obtain rfl := hl.terms
  --> hl : l.Ok l.terms tolerance;  row : l.terms.Row x lane r z
  have hr : r < l.ranges.size := hl.ranges ▸ row.1
  have rounding := hm.rounding hl row hr
  --> rounding : Lev 1 (l.rounding r) ((∑ t ∈ span l.terms.rows r, l.terms.coefficients.exact t • ofParts fun c => (x lane c).exact (l.terms.column t)) - ofParts (m.unrounded l x lane r))
  obtain ⟨lt, f, hf, lost⟩ := row
  --> lt : r < l.terms.rows.count;  f : ℕ → ℂ
  --> hf : ∀ t ∈ span l.terms.rows r, (t < l.terms.rows.items ∧ l.terms.rows.owner t = r) ∧ l.terms.coefficients.Valid t ∧ Close l.terms.input x lane (l.terms.column t) (f t)
  --> lost : Lev 1 (l.terms.lost r) (z - ∑ t ∈ span l.terms.rows r, l.terms.coefficients.exact t • f t)
  have image (k) {g : ℕ → ℂ} (h : ∀ t ∈ span l.terms.rows r, Lev 1 (if k = 0 then l.terms.input.level (l.terms.column t) else l.terms.input.radius (l.terms.column t)) (g t)) :
      Lev 1 (l.image r k) (∑ t ∈ span l.terms.rows r, l.terms.coefficients.exact t • g t) := by
    rw [hl.image]
    --> ⊢ Lev 1 (let term := fun t => let packed := l.entry t; let i := packed / 65536; packed % 65536 + if k = 0 then l.terms.input.level i else l.terms.input.radius i; total 2 (span l.terms.rows r) term - 8192) …
    refine .reduce 2 (.total fun t ht => ?_)
    --> t : ℕ;  ht : t ∈ span l.terms.rows r
    --> ⊢ Lev 2 (let packed := l.entry t; …) (l.terms.coefficients.exact t • g t)
    simpa only [hl.unpack (hf t ht).2.1] using (hf t ht).2.1.level.smul (h t ht)
  have level : Lev 1 (l.level r) (ofParts (m.unrounded l x lane r)) := by
    have := hl.level r
    --> this : l.level r = max (l.image r 0) 4096 + 1
    have := (hl.listed r hr).1
    --> this : l.rounding r + 200 ≤ l.level r
    refine ((((image 0 fun t ht => (hf t ht).2.2.level).mono (m := 1) (l := l.level r - 1)).add rounding.neg).cast (by ring)).mono ?_
    --> ⊢ plus (l.level r - 1) (l.rounding r) + 8192 * 1 ≤ l.level r + 8192 * 1
    rw [plus, min_eq_right (b := 192) (by omega), show increment 192 = 1 by decide +kernel]
    --> ⊢ max (l.level r - 1) (l.rounding r) + 1 + 8192 * 1 ≤ l.level r + 8192 * 1
    omega
  rw [hl.ranges]
  --> ⊢ Tight { size := l.terms.rows.count, exponent := fun r => l.level r / 32, level := l.level, radius := l.radius } m.values lane r z
  refine .of _ lt (by rw [hl.level]; omega) level ?_ fun c hc => hm.stored hl hr (fun t ht => (hf t ht).1) hlane hc (level.below (abs_le_ofParts _ hc))
  --> ⊢ Lev 1 (l.radius r) (z - ofParts (m.unrounded l x lane r))
  rw [hl.radius]
  --> ⊢ Lev 1 (plus (plus (l.image r 1) (l.terms.lost r)) (l.rounding r)) (z - ofParts (m.unrounded l x lane r))
  refine (((image 1 fun t ht => (hf t ht).2.2.radius).add lost).add rounding).cast ?_
  --> ⊢ ∑ t ∈ span l.terms.rows r, l.terms.coefficients.exact t • (f t - ofParts fun c => (x lane c).exact (l.terms.column t)) + (z - ∑ t ∈ span l.terms.rows r, l.terms.coefficients.exact t • f t) + ((∑ t ∈ span l.terms.rows r, l.terms.coefficients.exact t • ofParts fun c => (x lane c).exact (l.terms.column t)) - ofParts (m.unrounded l x lane r)) = z - ofParts (m.unrounded l x lane r)
  simp only [smul_sub, sum_sub_distrib]
  --> ⊢ (∑ x ∈ span l.terms.rows r, l.terms.coefficients.exact x • f x - ∑ x_1 ∈ span l.terms.rows r, l.terms.coefficients.exact x_1 • ofParts fun c => (x lane c).exact (l.terms.column x_1)) + … + … = …
  ring

lemma squares (hl : l.Ok T tolerance) (offset : 2 * lane + c < 2 * lanes) {weight : ℕ → ℕ} {w : ℕ → ℝ} (hw : ∀ r, Lev 1 (weight r) (w r)) :
    ∑ r ∈ range l.ranges.size, (w r * (m.values lane c).exact r) ^ 2 ≤ squares l (m.values lane c) weight := by
  rw [← sum_filter_add_sum_filter_not _ (l.extra · = 0)]
  --> ⊢ ∑ x ∈ range l.ranges.size with l.extra x = 0, (w x * (m.values lane c).exact x) ^ 2 + ∑ x ∈ range l.ranges.size with ¬l.extra x = 0, (w x * (m.values lane c).exact x) ^ 2 ≤ …
  refine add_le_add ?_ ?_
  --> ⊢ … ≤ realLevel (euclidean 2 (range l.ranges.size) fun r => if l.extra r = 0 then (fun r => have word := (m.values lane c).word r; weight r + logAbove (max word 9223372036854775808 - min word 9223372036854775808) + l.level r / 32 * 32 - 1984) r else 0) ^ 2
  · trans ‖l2 (range l.ranges.size) fun r => if l.extra r = 0 then w r * (m.values lane c).exact r else 0‖ ^ 2
    --> ⊢ … ≤ ‖l2 (range l.ranges.size) fun r => if l.extra r = 0 then w r * (m.values lane c).exact r else 0‖ ^ 2
    · simp [l2_sq_real, sum_filter]
    --> ⊢ ‖l2 (range l.ranges.size) fun r => if l.extra r = 0 then w r * (m.values lane c).exact r else 0‖ ^ 2 ≤ …
    refine pow_le_pow_left₀ (norm_nonneg _) (Lev.euclidean (n := 1) fun r _ => ?_).realLevel 2
    --> r : ℕ;  x✝ : r ∈ range l.ranges.size
    --> ⊢ Lev (1 + 1) (if l.extra r = 0 then … else 0) (if l.extra r = 0 then w r * (m.values lane c).exact r else 0)
    split_ifs with light
    --> light : l.extra r = 0  ⊢ Lev (1 + 1) (… r) (w r * (m.values lane c).exact r)
    · simp only [hm.values, interleaved, gather, hm.exact, divmod offset, if_pos light]
      --> ⊢ Lev (1 + 1) (weight r + logAbove (max (m.word (r * (2 * lanes) + (2 * lane + c))) 9223372036854775808 - min (m.word (r * (2 * lanes) + (2 * lane + c))) 9223372036854775808) + l.level r / 32 * 32 - 1984) (w r * fixed (m.word (r * (2 * lanes) + (2 * lane + c))) 9223372036854775808 (l.level r / 32))
      generalize m.word _ = a
      --> a : ℕ
      --> ⊢ Lev (1 + 1) (weight r + logAbove (max a 9223372036854775808 - min a 9223372036854775808) + l.level r / 32 * 32 - 1984) (w r * fixed a 9223372036854775808 (l.level r / 32))
      exact ((hw r).mul (((Lev.nat _).bound (cast_gap a (pow2 63)).ge).mul (.dyadic _))).mono
    --> light : ¬l.extra r = 0  ⊢ Lev (1 + 1) 0 0
    · exact .zero
  --> ⊢ … ≤ ∑ k ∈ range l.heavyRows, (fun r => (realLevel (weight r) * (m.values lane c).exact r) ^ 2) (l.heavy.sieve.position k)
  · refine le_trans (sum_le_sum fun r _ => ?_) ((sum_le_sum_of_subset_of_nonneg (fun r hr => ?_) fun _ _ _ => sq_nonneg _).trans
      (sum_image_le_of_nonneg (f := fun r => (realLevel (weight r) * (m.values lane c).exact r) ^ 2) fun _ _ => sq_nonneg _))
    --> r : ℕ;  x✝ : r ∈ {x ∈ range l.ranges.size | ¬l.extra x = 0}
    --> ⊢ (w r * (m.values lane c).exact r) ^ 2 ≤ (realLevel (weight r) * (m.values lane c).exact r) ^ 2
    · grw [mul_pow, mul_pow, ← sq_abs (w r), show |w r| ≤ _ from (hw r).realLevel]
    --> r : ℕ;  hr : r ∈ {x ∈ range l.ranges.size | ¬l.extra x = 0}
    --> ⊢ r ∈ image l.heavy.sieve.position (range l.heavyRows)
    · rw [mem_filter, mem_range] at hr
      --> hr : r < l.ranges.size ∧ ¬l.extra r = 0
      obtain ⟨-, slot, e, -⟩ := hl.isListed r ▸ (hl.listed r hr.1).2.resolve_left hr.2
      --> slot : l.heavy.sieve.rank r < l.heavyRows;  e : l.heavy.sieve.position (l.heavy.sieve.rank r) = r
      exact mem_image.2 ⟨_, mem_range.2 slot, e⟩

theorem within (hl : l.Ok T tolerance) (hlane : lane < lanes) {weight : ℕ → ℕ} {limit : ℝ} (h : isWithin l (m.values lane) weight (uncertainty l.ranges weight) limit)
    {w : ℕ → ℝ} {z : ℕ → ℂ} (hw : ∀ r, Lev 1 (weight r) (w r)) (rows : ∀ r < T.rows.count, w r ≠ 0 → T.Row x lane r (z r)) :
    ∑ r ∈ range T.rows.count, ‖w r • z r‖ ^ 2 < limit := by
  rw [show T.rows.count = l.ranges.size by rw [hl.ranges, hl.terms]] at rows ⊢
  --> rows : ∀ r < l.ranges.size, w r ≠ 0 → T.Row x lane r (z r)
  --> ⊢ ∑ r ∈ range l.ranges.size, ‖w r • z r‖ ^ 2 < limit
  rw [← l2_sq]
  --> ⊢ (l2 (range l.ranges.size) fun r => w r • z r) ^ 2 < limit
  refine (pow_le_pow_left₀ l2_nn ((l2_le_add _ fun r => w r • ofParts fun c => (m.values lane c).exact r).trans (add_le_add ?_ ?_)) 2).trans_lt h
  --> ⊢ (l2 (range l.ranges.size) fun r => w r • ofParts fun c => (m.values lane c).exact r) ≤ √((fun c => Check.squares l (m.values lane c) weight) 0 + (fun c => Check.squares l (m.values lane c) weight) 1)
  · refine Real.sqrt_le_sqrt (Eq.trans_le ?_ (add_le_add (hm.squares hl (by omega) hw) (hm.squares hl (by omega) hw)))
    --> ⊢ ∑ i ∈ range l.ranges.size, ‖(fun r => …) i‖ ^ 2 = ∑ r ∈ range l.ranges.size, (w r * (m.values lane 0).exact r) ^ 2 + ∑ r ∈ range l.ranges.size, (w r * (m.values lane 1).exact r) ^ 2
    simp only [norm_smul, mul_pow, norm_ofParts, mul_add, sum_add_distrib, Real.norm_eq_abs, sq_abs]
  --> ⊢ (l2 (range l.ranges.size) fun i => w i • z i - w i • ofParts fun c => (m.values lane c).exact i) ≤ uncertainty l.ranges weight
  · refine norm_l2.symm.trans_le (Lev.euclidean fun r hr => if zero : w r = 0 then by simp [zero] else ?_).realLevel
    --> r : ℕ;  hr : r ∈ range l.ranges.size;  zero : ¬w r = 0
    --> ⊢ Lev (1 + 1) (weight r + l.ranges.radius r) (w r • z r - w r • ofParts fun c => (m.values lane c).exact r)
    exact ((hw r).smul (hm.tight hl hlane (rows r (mem_range.1 hr) zero)).radius).cast (smul_sub ..)

end Multiply.Ok

end
end Check

end

section -- T.Lateral


/-! From small variances and a gap to the top eigenvalue of a wide cylinder. -/
namespace Ising
open Finset
noncomputable section
set_option maxHeartbeats 200000
set_option autoImplicit false

structure Spectrum where
  I : Type
  [fin : Fintype I]
  (c t : I → ℝ)
  nn : ∀ i, 0 ≤ c i

attribute [instance] Spectrum.fin

lemma pow_le_quad {t : ℝ} {k : ℕ} (h0 : 0 ≤ t) (h : k * (t - 1) ≤ 1) : t ^ k ≤ 1 + k * (t - 1) + (k * (t - 1)) ^ 2 := by
  refine (pow_le_pow_left₀ h0 (by simpa using Real.add_one_le_exp (t - 1)) k).trans ?_
  --> ⊢ Real.exp (t - 1) ^ k ≤ 1 + ↑k * (t - 1) + (↑k * (t - 1)) ^ 2
  rw [← Real.exp_nat_mul]
  --> ⊢ Real.exp (↑k * (t - 1)) ≤ 1 + ↑k * (t - 1) + (↑k * (t - 1)) ^ 2
  generalize k * (t - 1) = y at *
  --> y : ℝ;  h : y ≤ 1  ⊢ Real.exp y ≤ 1 + y + y ^ 2
  rcases le_total (-1) y with h1 | h1
  --> h1 : -1 ≤ y
  · linarith [(abs_le.1 (Real.abs_exp_sub_one_sub_id_le (abs_le.2 ⟨h1, h⟩))).2]
  --> h1 : y ≤ -1
  · nlinarith [Real.exp_le_one_iff.2 (show y ≤ 0 by linarith)]

lemma pow_le_lin {e ε : ℝ} {k : ℕ} (h0 : 0 ≤ e) (h1 : e ≤ ε) (h2 : ε ≤ 1e-18) (hk : (k : ℝ) ≤ 8192) : (1 + e) ^ k ≤ 1 + k * e + 0.1 * ε := by
  grw [pow_le_quad (by linarith) (by nlinarith), add_sub_cancel_left, add_le_add_iff_left, hk]; /-> ⊢ (8192 * e) ^ 2 ≤ 0.1 * ε -/ nlinarith

namespace Spectrum
variable (R : Spectrum) {i : R.I} {r a : ℝ} {n : ℕ}

def Z (k : ℕ) : ℝ := ∑ i, R.c i * R.t i ^ k
def Y (k : ℕ) : ℝ := ∑ i, R.t i ^ k
def Gap (i : R.I) (r : ℝ) : Prop := ∀ j ≠ i, |R.t j| ≤ r

lemma quad (a b : ℝ) (j : ℕ) : ∑ i, R.c i * (R.t i ^ j * ((R.t i - a) * (R.t i - b))) = R.Z (j + 2) - (a + b) * R.Z (j + 1) + a * b * R.Z j := by
  simp only [Z, mul_sum, ← sum_sub_distrib, ← sum_add_distrib]; congr! 1; /-> x✝ : R.I;  a✝ : x✝ ∈ univ  ⊢ R.c x✝ * (R.t x✝ ^ j * ((R.t x✝ - a) * (R.t x✝ - b))) = R.c x✝ * R.t x✝ ^ (j + 2) - (a + b) * (R.c x✝ * R.t x✝ ^ (j + 1)) + a * b * (R.c x✝ * R.t x✝ ^ j) -/ ring

lemma var_nn (a : ℝ) : 0 ≤ R.Z 2 - (a + a) * R.Z 1 + a * a * R.Z 0 :=
  R.quad a a 0 ▸ sum_nonneg fun i _ => mul_nonneg (R.nn i) (by simp [mul_self_nonneg])

lemma exists_ge (h0 : 0 < R.Z 0) (h : a * R.Z 0 ≤ R.Z 1) : ∃ i, a ≤ R.t i := by
  obtain ⟨i, -, hi⟩ := exists_max_image univ R.t (nonempty_of_sum_ne_zero h0.ne')
  --> i : R.I;  hi : ∀ x' ∈ univ, R.t x' ≤ R.t i
  refine ⟨i, le_of_mul_le_mul_right (h.trans ?_) h0⟩
  --> ⊢ R.Z 1 ≤ R.t i * R.Z 0
  rw [Z, Z, mul_sum]; /-> ⊢ ∑ i, R.c i * R.t i ^ 1 ≤ ∑ i_1, R.t i * (R.c i_1 * R.t i_1 ^ 0) -/ exact sum_le_sum fun j hj => by nlinarith [R.nn j, hi j hj]

lemma le_Y (hn : Even n) (i) : R.t i ^ n ≤ R.Y n := le_sum (R.t · ^ n) (fun _ => hn.pow_nonneg _) i

lemma one_le_Z (h0 : R.Z 0 = 1) (h1 : R.Z 1 = 1) (h : ∀ i, Even n ∨ -1 ≤ R.t i) : 1 ≤ R.Z n := by
  suffices R.Z 0 + n * (R.Z 1 - R.Z 0) ≤ R.Z n by simpa [h0, h1]
  simp only [Z, mul_sum, ← sum_sub_distrib, ← sum_add_distrib]
  --> ⊢ ∑ x, (R.c x * R.t x ^ 0 + ↑n * (R.c x * R.t x ^ 1 - R.c x * R.t x ^ 0)) ≤ ∑ i, R.c i * R.t i ^ n
  refine sum_le_sum fun i _ => ?_
  --> i : R.I;  x✝ : i ∈ univ
  --> ⊢ R.c i * R.t i ^ 0 + ↑n * (R.c i * R.t i ^ 1 - R.c i * R.t i ^ 0) ≤ R.c i * R.t i ^ n
  suffices 1 + n * (R.t i - 1) ≤ R.t i ^ n by linarith [mul_le_mul_of_nonneg_left this (R.nn i)]
  rcases h i with h | h
  --> h : Even n
  · grw [← h.pow_abs, ← one_add_mul_sub_le_pow (by linarith [abs_nonneg (R.t i)]), ← le_abs_self]
  --> h : -1 ≤ R.t i
  · exact one_add_mul_sub_le_pow h n

lemma gap_of (hn : Even n) (n0 : n ≠ 0) (hr : 0 ≤ r) (h : R.Y n ≤ R.t i ^ n + r ^ n) : R.Gap i r := fun j hj => by
  --> ⊢ |R.t j| ≤ r
  have : R.t j ^ n + R.t i ^ n ≤ R.Y n := add_le_sum (f := (R.t · ^ n)) (fun _ _ => hn.pow_nonneg _) (mem_univ _) (mem_univ _) hj
  exact le_of_pow_le_pow_left₀ n0 hr (by rw [hn.pow_abs]; /-> ⊢ R.t j ^ n ≤ r ^ n -/ linarith)

variable {R}

lemma Gap.Y_le (g : R.Gap i r) (hn : Even n) (k : ℕ) : R.Y (k + n) - R.t i ^ (k + n) ≤ r ^ k * (R.Y n - R.t i ^ n) := by
  classical
  simp only [Y, ← sum_erase_eq_sub (f := (R.t · ^ _)) (mem_univ i), mul_sum]
  --> ⊢ ∑ i ∈ univ.erase i, R.t i ^ (k + n) ≤ ∑ i ∈ univ.erase i, r ^ k * R.t i ^ n
  refine sum_le_sum fun j hj => ?_
  --> j : R.I;  hj : j ∈ univ.erase i  ⊢ R.t j ^ (k + n) ≤ r ^ k * R.t j ^ n
  have := hn.pow_nonneg (R.t j)
  --> this : 0 ≤ R.t j ^ n
  grw [pow_add, ← g j (ne_of_mem_erase hj), ← abs_pow, ← le_abs_self]

lemma Gap.Z_near (g : R.Gap i r) (hr : 0 ≤ r) (k : ℕ) : |R.Z k - R.c i * R.t i ^ k| ≤ R.Z 0 * r ^ k := by
  classical
  grw [Z, ← sum_erase_eq_sub (f := fun i => R.c i * R.t i ^ k) (mem_univ i), abs_sum_le_sum_abs, Z, sum_mul]
  --> ⊢ ∑ i ∈ univ.erase i, |R.c i * R.t i ^ k| ≤ ∑ i, R.c i * R.t i ^ 0 * r ^ k
  refine sum_le_of_inj id (Set.injOn_id _) (fun j _ => by have := R.nn j; positivity) fun j hj => ⟨mem_univ _, ?_⟩
  --> j : R.I;  hj : j ∈ univ.erase i  ⊢ |R.c j * R.t j ^ k| ≤ R.c (id j) * R.t (id j) ^ 0 * r ^ k
  grw [abs_mul, abs_pow, g j (ne_of_mem_erase hj), abs_of_nonneg (R.nn j)]; /-> ⊢ R.c j * r ^ k ≤ R.c (id j) * R.t (id j) ^ 0 * r ^ k -/ simp

lemma Gap.temple (g : R.Gap i r) (h : r ≤ R.t i) :
    0 ≤ R.Z 2 - (R.t i + r) * R.Z 1 + R.t i * r * R.Z 0 := by
  rw [← R.quad _ _ 0]
  --> ⊢ 0 ≤ ∑ i_1, R.c i_1 * (R.t i_1 ^ 0 * ((R.t i_1 - R.t i) * (R.t i_1 - r)))
  refine sum_nonneg fun j _ => mul_nonneg (R.nn j) ?_
  --> j : R.I;  x✝ : j ∈ univ  ⊢ 0 ≤ R.t j ^ 0 * ((R.t j - R.t i) * (R.t j - r))
  by_cases e : j = i
  --> e : j = i
  · simp [e]
  --> e : ¬j = i
  · nlinarith [abs_le.1 (g j e)]

lemma Gap.overlap (g : R.Gap i r) (hr : r ≤ 0.7) : R.c i ≤ R.Z 0 ∧ 0.09 * (R.Z 0 - R.c i) ≤ R.Z 2 - (1 + 1) * R.Z 1 + 1 * 1 * R.Z 0 := by
  classical
  rw [← R.quad _ _ 0]
  --> ⊢ R.c i ≤ R.Z 0 ∧ 9e-2 * (R.Z 0 - R.c i) ≤ ∑ i, R.c i * (R.t i ^ 0 * ((R.t i - 1) * (R.t i - 1)))
  simp only [Z, pow_zero, mul_one, one_mul, ← sum_erase_eq_sub (mem_univ i), mul_sum]
  --> ⊢ R.c i ≤ ∑ x, R.c x ∧ ∑ i ∈ univ.erase i, 9e-2 * R.c i ≤ ∑ x, R.c x * ((R.t x - 1) * (R.t x - 1))
  refine ⟨le_sum _ R.nn i, sum_le_of_inj id (Set.injOn_id _) (fun j _ => mul_nonneg (R.nn j) (mul_self_nonneg _)) fun j hj => ⟨mem_univ _, ?_⟩⟩
  --> j : R.I;  hj : j ∈ univ.erase i  ⊢ 9e-2 * R.c j ≤ R.c (id j) * ((R.t (id j) - 1) * (R.t (id j) - 1))
  rw [mul_comm, id]
  --> ⊢ R.c j * 9e-2 ≤ R.c j * ((R.t j - 1) * (R.t j - 1))
  exact mul_le_mul_of_nonneg_left (by nlinarith [(abs_le.1 (g j (ne_of_mem_erase hj))).2.trans hr]) (R.nn j)

/-- Temple's inequality. -/
lemma Gap.top_le (g : R.Gap i r) (h0 : 0 < R.Z 0) (h1 : r * R.Z 0 < R.Z 1) (h2 : R.Z 2 - r * R.Z 1 ≤ a * (R.Z 1 - r * R.Z 0)) : r ≤ R.t i ∧ R.t i ≤ a := by
  obtain ⟨j, hj⟩ := R.exists_ge h0 (div_mul_cancel₀ _ h0.ne').le
  --> j : R.I;  hj : R.Z 1 / R.Z 0 ≤ R.t j
  replace hj := ((lt_div_iff₀ h0).2 h1).trans_le hj
  --> hj : r < R.t j
  obtain rfl : j = i := by_contra fun e => hj.not_ge (abs_le.1 (g j e)).2
  --> ⊢ r ≤ R.t j ∧ R.t j ≤ a
  exact ⟨hj.le, by nlinarith [g.temple hj.le]⟩

lemma Gap.abs_le (g : R.Gap i r) (hr : 0 ≤ r) (h : r ≤ R.t i ∧ R.t i ≤ a) (j) (k : ℕ) : R.t j ^ k ≤ a ^ k := by
  grw [le_abs_self (_ ^ k), abs_pow, ← show |R.t j| ≤ a from ?_]
  --> ⊢ |R.t j| ≤ a
  by_cases e : j = i
  --> e : j = i
  · rw [e, abs_of_nonneg] <;> linarith
  --> e : ¬j = i
  · linarith [g j e]

lemma Gap.bounds (g : R.Gap i r) (hr : 0 ≤ r) (h : r ≤ R.t i ∧ R.t i ≤ a) (k) : R.Z k ≤ R.Z 0 * a ^ k ∧ R.Y (k + 2) ≤ a ^ (k + 2) + r ^ k * R.Y 2 := by
  constructor
  --> ⊢ R.Z k ≤ R.Z 0 * a ^ k
  · rw [Z, Z, sum_mul]; /-> ⊢ ∑ i, R.c i * R.t i ^ k ≤ ∑ i, R.c i * R.t i ^ 0 * a ^ k -/ exact sum_le_sum fun j _ => by simpa using mul_le_mul_of_nonneg_left (g.abs_le hr h j k) (R.nn j)
  --> ⊢ R.Y (k + 2) ≤ a ^ (k + 2) + r ^ k * R.Y 2
  · linarith [g.Y_le even_two k, g.abs_le hr h i (k + 2), show 0 ≤ r ^ k * R.t i ^ 2 by positivity]

variable (R) in
structure Pinned (q s : ℝ) : Prop where
  nn : ∀ i, 0 ≤ R.t i
  pin : ∃ L ≥ 4096, q * R.Y (L + 1) ≤ R.Z L ∧ 8 * Real.exp (L * (-s / 4)) ≤ q

lemma Pinned.top_le {q s θ Θ : ℝ} (P : R.Pinned q s) (s0 : 0 < s) (h0 : R.Z 0 ≤ 2) (h1 : θ ≤ Θ) (h2 : 1 ≤ Θ) (h3 : Θ + s ≤ 2) (j) (hj : j ≤ 4096)
    (h : R.Z (j + 2) - (θ + θ) * R.Z (j + 1) + θ * θ * R.Z j ≤ q / 2 * (s * s)) (i) : R.t i ≤ Θ + 2 * s := by
  obtain ⟨m, -, hm⟩ := exists_max_image univ R.t ⟨i, mem_univ _⟩
  --> m : R.I;  hm : ∀ x' ∈ univ, R.t x' ≤ R.t m
  refine (hm i (mem_univ _)).trans (not_lt.1 fun big => ?_)
  --> big : Θ + 2 * s < R.t m  ⊢ False
  obtain ⟨L, hL, p1, p2⟩ := P.pin
  --> L : ℕ;  hL : L ≥ 4096;  p1 : q * R.Y (L + 1) ≤ R.Z L;  p2 : 8 * Real.exp (↑L * (-s / 4)) ≤ q
  have q0 : 0 < q := lt_of_lt_of_le (by positivity) p2
  have m1 : 1 ≤ R.t m := by linarith
  have key (i) : R.t i ^ L ≤ R.t m ^ L * (q / 8 + R.t i ^ j * ((R.t i - θ) * (R.t i - θ)) / (s * s)) := by
    have := P.nn i
    --> this : 0 ≤ R.t i
    rcases le_total (R.t i) (Θ + s) with e | e
    --> e : R.t i ≤ Θ + s
    · have : R.t i ≤ R.t m * Real.exp (-s / 4) := by grw [← Real.add_one_le_exp]; /-> ⊢ R.t i ≤ R.t m * (-s / 4 + 1) -/ nlinarith
      grw [← mul_self_nonneg (R.t i - θ), mul_zero, zero_div, this, mul_pow, ← Real.exp_nat_mul, ← p2]; /-> ⊢ R.t m ^ L * Real.exp (↑L * (-s / 4)) ≤ R.t m ^ L * (8 * Real.exp (↑L * (-s / 4)) / 8 + 0) -/ simp
    --> e : Θ + s ≤ R.t i
    · grw [← one_le_pow₀ (n := j) (show 1 ≤ R.t i by linarith), ← mul_self_le_mul_self s0.le (show s ≤ R.t i - θ by linarith), hm i (mem_univ _), ← q0]
      --> ⊢ R.t m ^ L ≤ R.t m ^ L * (0 / 8 + 1 * (s * s) / (s * s))
      · simp [s0.ne']
      --> ⊢ 0 ≤ (R.t i - θ) * (R.t i - θ)
      · exact mul_self_nonneg _
  have : R.Z L ≤ R.t m ^ L * (q / 8 * R.Z 0 + (∑ i, R.c i * (R.t i ^ j * ((R.t i - θ) * (R.t i - θ)))) / (s * s)) := by
    simp only [Z, mul_sum, sum_div, ← sum_add_distrib]
    --> ⊢ ∑ i, R.c i * R.t i ^ L ≤ ∑ i, R.t m ^ L * (q / 8 * (R.c i * R.t i ^ 0) + … / (s * s))
    exact sum_le_sum fun i _ => (mul_le_mul_of_nonneg_left (key i) (R.nn i)).trans_eq (by ring)
  grw [R.quad, h, h0, ← p1, Y, ← le_sum _ (fun i => pow_nonneg (P.nn i) _) m, mul_div_cancel_right₀ _ (by positivity), pow_succ] at this
  --> this : q * (R.t m ^ L * R.t m) ≤ R.t m ^ L * (q / 8 * 2 + q / 2)
  nlinarith [show 0 < q * R.t m ^ L by positivity]

lemma Z_le_quad {L : ℕ} (h : ∀ i, 0 ≤ R.t i ∧ L * (R.t i - 1) ≤ 1) : R.Z L ≤ R.Z 0 + L * (R.Z 1 - R.Z 0) + L ^ 2 * (R.Z 2 - 2 * R.Z 1 + R.Z 0) := by
  simp only [Z, mul_sum, ← sum_sub_distrib, ← sum_add_distrib]
  --> ⊢ ∑ i, R.c i * R.t i ^ L ≤ ∑ x, (R.c x * R.t x ^ 0 + ↑L * (R.c x * R.t x ^ 1 - R.c x * R.t x ^ 0) + ↑L ^ 2 * (R.c x * R.t x ^ 2 - 2 * (R.c x * R.t x ^ 1) + R.c x * R.t x ^ 0))
  exact sum_le_sum fun i _ => (mul_le_mul_of_nonneg_left (pow_le_quad (h i).1 (h i).2) (R.nn i)).trans_eq (by ring)

end Spectrum

/-- `R L` is the spectrum of the strip of width `L`. -/
structure Strips (R : ℕ → Spectrum) (n : ℕ) (ε e0 e2 v r : ℝ) : Prop where
  symm : ∀ a b, (R a).Z b = (R b).Z a
  z00 : (R 0).Z 0 = 1
  z01 : (R 0).Z 1 = 1
  z11 : (R 1).Z 1 = 1
  z12 : (R 1).Z 2 ≤ 1 + ε
  e0_mem : 0 ≤ e0 ∧ e0 ≤ ε
  e2_mem : 0 ≤ e2 ∧ e2 ≤ ε
  ε_mem : 0 < ε ∧ ε ≤ 1e-18
  r_mem : 0 ≤ r ∧ r ≤ 0.7
  n_mem : Even n ∧ 80 ≤ n ∧ n ≤ 128
  Z0 : ∀ k, (R 0).Z k ≤ (1 + e0) ^ k
  Z2 : ∀ k, (R 2).Z k ≤ (1 + ε) * (1 + e2) ^ k
  Y0 : (R 0).Y n ≤ 1 + v
  Y2 : (R 2).Y n ≤ 1 + v
  v_ge : n * ε ≤ v
  v_le : 1.35e8 * v ≤ r ^ n
  cyl : ∃ (P : Spectrum) (q : ℝ), (∀ L, P.Z L = (R L).Y n) ∧ P.Pinned q (1 / 16384) ∧ 1.1e9 * v ≤ q

namespace Strips
variable {R : ℕ → Spectrum} {n W : ℕ} {ε e0 e2 v r : ℝ} (S : Strips R n ε e0 e2 v r)
include S

lemma z10 : (R 1).Z 0 = 1 := (S.symm _ _).trans S.z01

lemma Y_le {L : ℕ} (hL : (L : ℝ) ≤ 8192) : (R L).Y n ≤ 1 + r ^ n - 9000 * (n * ε) := by
  obtain ⟨P, q, e, hP, hq⟩ := S.cyl
  --> P : Spectrum;  q : ℝ;  e : ∀ (L : ℕ), P.Z L = (R L).Y n;  hP : P.Pinned q (1 / 16384)
  --> hq : 11e8 * v ≤ q
  have one (R : Spectrum) (h0 : R.Z 0 = 1) (h1 : R.Z 1 = 1) : 1 ≤ R.Y n := by
    obtain ⟨i, hi⟩ := R.exists_ge (a := 1) (by simp [h0]) (by simp [h0, h1])
    --> i : R.I;  hi : 1 ≤ R.t i
    exact (one_le_pow₀ hi).trans (R.le_Y S.n_mem.1 i)
  have h := And.intro (one _ S.z00 S.z01) (And.intro (one _ S.z10 S.z11) (And.intro S.Y0 S.Y2))
  --> h : 1 ≤ (R 0).Y n ∧ 1 ≤ (R 1).Y n ∧ (R 0).Y n ≤ 1 + v ∧ (R 2).Y n ≤ 1 + v
  have h1 : r ^ n ≤ 1 := pow_le_one₀ S.r_mem.1 (by linarith [S.r_mem])
  have h2 := S.v_le
  --> h2 : 135e6 * v ≤ r ^ n
  simp only [← e] at h ⊢
  --> h : 1 ≤ P.Z 0 ∧ 1 ≤ P.Z 1 ∧ P.Z 0 ≤ 1 + v ∧ P.Z 2 ≤ 1 + v  ⊢ P.Z L ≤ 1 + r ^ n - 9000 * (↑n * ε)
  have top := hP.top_le (θ := 1) (by norm_num) (by linarith) le_rfl le_rfl (by norm_num) 0 (by simp) (by linarith)
  --> top : ∀ (i : P.I), P.t i ≤ 1 + 2 * (1 / 16384)
  have v0 : 0 ≤ v := by linarith
  grw [P.Z_le_quad fun i => ⟨hP.nn i, by grw [top i]; linarith⟩, show P.Z 1 - P.Z 0 ≤ v by linarith [P.var_nn 1],
    show P.Z 2 - 2 * P.Z 1 + P.Z 0 ≤ 2 * v by linarith, hL]
  --> ⊢ P.Z 0 + 8192 * v + 8192 ^ 2 * (2 * v) ≤ 1 + r ^ n - 9000 * (↑n * ε)
  linarith [S.v_ge]

lemma Z0_le {L : ℕ} (hL : (L : ℝ) ≤ 8192) : (R L).Z 0 ≤ 1 + L * e0 + 0.1 * ε := by
  grw [S.symm, S.Z0, pow_le_lin S.e0_mem.1 S.e0_mem.2 S.ε_mem.2 hL]

lemma Z0_le' {L : ℕ} (hL : (L : ℝ) ≤ 8192) : (R L).Z 0 ≤ 1 + 9000 * ε := by nlinarith [S.Z0_le hL, S.e0_mem]

lemma gap {L : ℕ} (hL : (L : ℝ) ≤ 8192) {i} (hi : 1 - 9000 * ε ≤ (R L).t i) : (R L).Gap i r ∧ (R L).Y n - (R L).t i ^ n ≤ r ^ n := by
  have : (R L).Y n ≤ (R L).t i ^ n + r ^ n := by
    grw [S.Y_le hL, ← one_add_mul_sub_le_pow (a := (R L).t i) (by linarith [S.ε_mem]), ← hi]; /-> ⊢ 1 + r ^ n - 9000 * (↑n * ε) ≤ 1 + ↑n * (1 - 9000 * ε - 1) + r ^ n -/ linarith
  exact ⟨(R L).gap_of S.n_mem.1 (by have := S.n_mem; omega) S.r_mem.1 this, by linarith⟩

lemma Z1_ge : ∃ e1, 0 ≤ e1 ∧ (R 1).Z 2 = 1 + (1 + r) * e1 ∧ ∀ L : ℕ, (L : ℝ) ≤ 8192 → 1 ≤ (R L).Z 1 ∧ 1 + L * e1 - 12 * ε ≤ (R L).Z 1 := by
  obtain ⟨i, hi⟩ := (R 1).exists_ge (a := 1) (by simp [S.z10]) (by simp [S.z10, S.z11])
  --> i : (R 1).I;  hi : 1 ≤ (R 1).t i
  obtain ⟨r0, r1⟩ := S.r_mem
  --> r0 : 0 ≤ r;  r1 : r ≤ 0.7
  obtain ⟨ε0, ε1⟩ := S.ε_mem
  --> ε0 : 0 < ε;  ε1 : ε ≤ 1e-18
  have g := (S.gap (L := 1) (by norm_num) (i := i) (by linarith)).1
  --> g : (R 1).Gap i r
  obtain ⟨e1, e⟩ : ∃ e1, (R 1).Z 2 = 1 + (1 + r) * e1 := ⟨((R 1).Z 2 - 1) / (1 + r), by field_simp; /-> ⊢ (R 1).Z 2 = 1 + ((R 1).Z 2 - 1) -/ ring⟩
  have h1 := (R 1).var_nn 1; have h2 := S.z12
  --> h1 : 0 ≤ (R 1).Z 2 - (1 + 1) * (R 1).Z 1 + 1 * 1 * (R 1).Z 0;  h2 : (R 1).Z 2 ≤ 1 + ε
  simp only [S.z10, S.z11, e] at h1 h2
  --> h1 : 0 ≤ 1 + (1 + r) * e1 - (1 + 1) * 1 + 1 * 1 * 1;  h2 : 1 + (1 + r) * e1 ≤ 1 + ε
  have c (j) : 1 ≤ (R 1).t j ∨ |(R 1).t j| ≤ r := (eq_or_ne j i).imp (fun e : j = i => e ▸ hi) (g j)
  refine ⟨e1, by nlinarith only [h1, r0], e, fun L hL => S.symm 1 L ▸ ⟨(R 1).one_le_Z S.z10 S.z11 fun j => .inr ?_, ?_⟩⟩
  --> L : ℕ;  hL : ↑L ≤ 8192;  j : (R 1).I  ⊢ -1 ≤ (R 1).t j
  · rcases c j with h | h <;> linarith [neg_abs_le ((R 1).t j)]
  --> L : ℕ;  hL : ↑L ≤ 8192  ⊢ 1 + ↑L * e1 - 12 * ε ≤ (R 1).Z L
  have key (t : ℝ) (h : 1 ≤ t ∨ |t| ≤ r) : 1 + L * (t - 1) + (L / (1 + r) - 12) * (t - 1) ^ 2 ≤ t ^ L := by
    rcases h with h | h
    --> h : 1 ≤ t
    · grw [div_le_self (by simp) (by linarith)]
      --> ⊢ 1 + ↑L * (t - 1) + (↑L - 12) * (t - 1) ^ 2 ≤ t ^ L
      obtain _ | L := L
      --> hL : ↑0 ≤ 8192  ⊢ 1 + ↑0 * (t - 1) + (↑0 - 12) * (t - 1) ^ 2 ≤ t ^ 0
      · simp [sq_nonneg]
      --> hL : ↑(L + 1) ≤ 8192  ⊢ 1 + ↑(L + 1) * (t - 1) + (↑(L + 1) - 12) * (t - 1) ^ 2 ≤ t ^ (L + 1)
      · grw [pow_succ t, ← one_add_mul_sub_le_pow (a := t) (by linarith)]; push_cast; /-> ⊢ 1 + (↑L + 1) * (t - 1) + (↑L + 1 - 12) * (t - 1) ^ 2 ≤ (1 + ↑L * (t - 1)) * t -/ linarith [sq_nonneg (t - 1)]
    --> h : |t| ≤ r
    have h1 := abs_le.1 h
    --> h1 : -r ≤ t ∧ t ≤ r
    have h2 : (t - 1) ^ 2 / (1 + r) ≤ 1 - t := by rw [div_le_iff₀ (by linarith)]; /-> ⊢ (t - 1) ^ 2 ≤ (1 - t) * (1 + r) -/ nlinarith only [h1.1, h1.2.trans r1]
    suffices 1 - 12 * (t - 1) ^ 2 ≤ t ^ L by linear_combination this + (L : ℝ) * h2
    rcases le_total 0 t with h0 | h0
    --> h0 : 0 ≤ t
    · nlinarith only [pow_nonneg h0 L, h1.2.trans r1]
    --> h0 : t ≤ 0
    · grw [← neg_abs_le (t ^ L), abs_pow, pow_le_one₀ (abs_nonneg t) (by linarith)]; /-> ⊢ 1 - 12 * (t - 1) ^ 2 ≤ -1 -/ nlinarith only [h0]
  have : (R 1).Z 0 + L * ((R 1).Z 1 - (R 1).Z 0) + (L / (1 + r) - 12) * ((R 1).Z 2 - 2 * (R 1).Z 1 + (R 1).Z 0) ≤ (R 1).Z L := by
    simp only [Spectrum.Z, mul_sum, ← sum_sub_distrib, ← sum_add_distrib]
    --> ⊢ ∑ x, ((R 1).c x * (R 1).t x ^ 0 + ↑L * ((R 1).c x * (R 1).t x ^ 1 - (R 1).c x * (R 1).t x ^ 0) + (↑L / (1 + r) - 12) * ((R 1).c x * (R 1).t x ^ 2 - 2 * ((R 1).c x * (R 1).t x ^ 1) + (R 1).c x * (R 1).t x ^ 0)) ≤ ∑ i, (R 1).c i * (R 1).t i ^ L
    exact sum_le_sum fun j _ => le_of_eq_of_le (by ring) (mul_le_mul_of_nonneg_left (key _ (c j)) ((R 1).nn j))
  rw [S.z10, S.z11, e] at this
  --> this : 1 + ↑L * (1 - 1) + (↑L / (1 + r) - 12) * (1 + (1 + r) * e1 - 2 * 1 + 1) ≤ (R 1).Z L
  linear_combination this + 12 * h2 - e1 * div_mul_cancel₀ (L : ℝ) (b := 1 + r) (by linarith)

lemma near (hW : W = 4096) (L : ℕ) (hL : (L : ℝ) ≤ 8192) : ∃ i, (R L).Gap i r ∧ (∀ k : ℕ, (k : ℝ) ≤ 8192 → (R L).t i ^ k ∈ Set.Icc 0.9 1.1) ∧
    (∀ k ≥ W, |(R k).Z L - (R L).c i * (R L).t i ^ k| ≤ 2 * 0.7 ^ W) ∧ |(R L).Y W - (R L).t i ^ W| ≤ 0.7 ^ W := by
  obtain ⟨r0, r1⟩ := S.r_mem
  --> r0 : 0 ≤ r;  r1 : r ≤ 0.7
  obtain ⟨ε0, ε1⟩ := S.ε_mem
  --> ε0 : 0 < ε;  ε1 : ε ≤ 1e-18
  obtain ⟨en, n0, n1⟩ := S.n_mem
  --> en : Even n;  n0 : 80 ≤ n;  n1 : n ≤ 128
  obtain ⟨_, -, -, h⟩ := S.Z1_ge
  --> h : ∀ (L : ℕ), ↑L ≤ 8192 → 1 ≤ (R L).Z 1 ∧ 1 + ↑L * w✝ - 12 * ε ≤ (R L).Z 1
  have h1 := (h L hL).1; have h2 := S.Z0_le' hL
  --> h1 : 1 ≤ (R L).Z 1;  h2 : (R L).Z 0 ≤ 1 + 9000 * ε
  obtain ⟨i, hi⟩ := (R L).exists_ge (a := 1 - 9000 * ε) (by
    --> ⊢ 0 < (R L).Z 0
    by_contra! e
    --> e : (R L).Z 0 ≤ 0  ⊢ False
    have := (R L).var_nn (|(R L).Z 2| + 1)
    --> this : 0 ≤ (R L).Z 2 - (|(R L).Z 2| + 1 + (|(R L).Z 2| + 1)) * (R L).Z 1 + (|(R L).Z 2| + 1) * (|(R L).Z 2| + 1) * (R L).Z 0
    grw [e, ← h1] at this; linarith [le_abs_self ((R L).Z 2), abs_nonneg ((R L).Z 2)]) (by nlinarith)
  --> i : (R L).I;  hi : 1 - 9000 * ε ≤ (R L).t i
  obtain ⟨g, hY⟩ := S.gap hL hi
  --> g : (R L).Gap i r;  hY : (R L).Y n - (R L).t i ^ n ≤ r ^ n
  have up : (R L).t i ≤ 1 + 1e-6 := by
    by_contra! e
    --> e : 1 + 1e-6 < (R L).t i  ⊢ False
    have := S.Y_le hL
    --> this : (R L).Y n ≤ 1 + r ^ n - 9000 * (↑n * ε)
    grw [← (R L).le_Y en i, ← le_self_pow₀ (by linarith) (by omega), r1, pow_le_pow_of_le_one (by norm_num) (by norm_num) n0, ← ε0] at this
    --> this : (R L).t i < 1 + 0.7 ^ 80 - 9000 * (↑n * 0)
    linarith
  refine ⟨i, g, fun k hk => ⟨?_, ?_⟩, fun k hk => ?_, ?_⟩
  --> k : ℕ;  hk : ↑k ≤ 8192  ⊢ 0.9 ≤ (R L).t i ^ k
  · grw [← one_add_mul_sub_le_pow (by linarith), ← hi]; /-> ⊢ 0.9 ≤ 1 + ↑k * (1 - 9000 * ε - 1) -/ nlinarith only [hk, ε0, ε1]
  --> k : ℕ;  hk : ↑k ≤ 8192  ⊢ (R L).t i ^ k ≤ 1.1
  · grw [pow_le_pow_left₀ (by linarith) up, pow_le_quad (by norm_num) (by linarith), hk]; /-> ⊢ 1 + 8192 * (1 + 1e-6 - 1) + (8192 * (1 + 1e-6 - 1)) ^ 2 ≤ 1.1 -/ norm_num
  --> k : ℕ;  hk : k ≥ W  ⊢ |(R k).Z L - (R L).c i * (R L).t i ^ k| ≤ 2 * 0.7 ^ W
  · grw [S.symm, g.Z_near r0, pow_le_pow_of_le_one r0 (by linarith) hk, show (R L).Z 0 ≤ 2 by linarith, r1]
    --> ⊢ 0 ≤ (R L).Z 0
    exact ((R L).nn i).trans (g.overlap r1).1
  --> ⊢ |(R L).Y W - (R L).t i ^ W| ≤ 0.7 ^ W
  · have := g.Y_le en (W - n)
    --> this : (R L).Y (W - n + n) - (R L).t i ^ (W - n + n) ≤ r ^ (W - n) * ((R L).Y n - (R L).t i ^ n)
    grw [hY, ← pow_add, Nat.sub_add_cancel (by omega), r1] at this
    --> this : (R L).Y W - (R L).t i ^ W ≤ 0.7 ^ W
    rwa [abs_of_nonneg (sub_nonneg.2 ((R L).le_Y ⟨2048, hW⟩ i))]

lemma top_near {E : ℝ} (E0 : 0 ≤ E) (E1 : E ≤ 9 * ε) (hE : e2 - ((R 1).Z 2 - 1) + r * e0 ≤ (1 - r) * E) {L : ℕ} (hL : (L : ℝ) ≤ 8192) (eL : Even L)
    {i} (g : (R L).Gap i r) : (R L).t i ≤ 1 + L * E + 80 * ε ∧ 1 - 190000 * ε ≤ (R L).c i := by
  obtain ⟨r0, r1⟩ := S.r_mem
  --> r0 : 0 ≤ r;  r1 : r ≤ 0.7
  obtain ⟨ε0, ε1⟩ := S.ε_mem
  --> ε0 : 0 < ε;  ε1 : ε ≤ 1e-18
  obtain ⟨e1, p1, e, h⟩ := S.Z1_ge
  --> e1 : ℝ;  p1 : 0 ≤ e1;  e : (R 1).Z 2 = 1 + (1 + r) * e1
  --> h : ∀ (L : ℕ), ↑L ≤ 8192 → 1 ≤ (R L).Z 1 ∧ 1 + ↑L * e1 - 12 * ε ≤ (R L).Z 1
  replace h := h L hL
  --> h : 1 ≤ (R L).Z 1 ∧ 1 + ↑L * e1 - 12 * ε ≤ (R L).Z 1
  have h0 := S.Z0_le hL; have h0' := S.Z0_le' hL
  --> h0 : (R L).Z 0 ≤ 1 + ↑L * e0 + 0.1 * ε;  h0' : (R L).Z 0 ≤ 1 + 9000 * ε
  have h1 : 1 ≤ (R L).Z 0 := S.symm 0 L ▸ (R 0).one_le_Z S.z00 S.z01 fun _ => .inl eL
  have l2 : L * e2 ≤ 8192 * ε := by grw [S.e2_mem.2, hL]
  have h2 : (R L).Z 2 ≤ 1 + L * e2 + 1.2 * ε := by
    grw [S.symm, S.Z2, pow_le_lin S.e2_mem.1 S.e2_mem.2 ε1 hL]; /-> ⊢ (1 + ε) * (1 + ↑L * e2 + 0.1 * ε) ≤ 1 + ↑L * e2 + 1.2 * ε -/ nlinarith only [l2, ε0, ε1]
  refine ⟨(g.top_le (by linarith) (by grw [r1]; linarith) ?_).2, by linarith [g.overlap r1, show 0 ≤ L * e1 by positivity]⟩
  --> ⊢ (R L).Z 2 - r * (R L).Z 1 ≤ (1 + ↑L * E + 80 * ε) * ((R L).Z 1 - r * (R L).Z 0)
  have h3 : 1 - r - 9000 * ε ≤ (R L).Z 1 - r * (R L).Z 0 := by grw [h0', ← h.1]; /-> ⊢ 1 - r - 9000 * ε ≤ 1 - r * (1 + 9000 * ε) -/ nlinarith only [r1, ε0]
  have h4 : L * E ≤ 1e-13 := by grw [E1, hL]; /-> ⊢ 8192 * (9 * ε) ≤ 1e-13 -/ linarith
  grw [add_assoc 1, one_add_mul, ← mul_le_mul_of_nonneg_left h3 (by positivity)]
  --> ⊢ (R L).Z 2 - r * (R L).Z 1 ≤ (R L).Z 1 - r * (R L).Z 0 + (↑L * E + 80 * ε) * (1 - r - 9000 * ε)
  rw [e] at hE
  --> hE : e2 - (1 + (1 + r) * e1 - 1) + r * e0 ≤ (1 - r) * E
  linear_combination h2 + (1 + r) * h.2 + r * h0 + (L : ℝ) * hE + 9000 * ε * h4 + 92.1 * ε * r1 + 720000 * ε * ε1 + (2.33 - 9e-10 - 72e-14) * ε0.le

theorem wide {E q : ℝ} (E0 : 0 ≤ E) (E1 : E ≤ 9 * ε) (hE : e2 - ((R 1).Z 2 - 1) + r * e0 ≤ (1 - r) * E) (hW : W = 4096) {P : Spectrum}
    (e : ∀ L, P.Z L = (R L).Y W) (hP : P.Pinned q ε) (hq : 1000 * 0.7 ^ W ≤ q * (ε * ε)) (q1 : q ≤ 1) (m) : P.t m ≤ 1 + W * (E + ε / 30) := by
  obtain ⟨ε0, ε1⟩ := S.ε_mem
  --> ε0 : 0 < ε;  ε1 : ε ≤ 1e-18
  have w : (W : ℝ) = 4096 := by simp [hW]
  have w1 : (W : ℝ) ≤ 8192 := by linarith
  have w2 : ((W + W : ℕ) : ℝ) ≤ 8192 := by push_cast; /-> ⊢ ↑W + ↑W ≤ 8192 -/ linarith
  obtain ⟨i, gi, pa, za, -⟩ := S.near hW W w1
  --> i : (R W).I;  gi : (R W).Gap i r;  pa : ∀ (k : ℕ), ↑k ≤ 8192 → (R W).t i ^ k ∈ Set.Icc 0.9 1.1
  --> za : ∀ k ≥ W, |(R k).Z W - (R W).c i * (R W).t i ^ k| ≤ 2 * 0.7 ^ W
  obtain ⟨j, gj, pb, zb, -⟩ := S.near hW _ w2
  --> j : (R (W + W)).I;  gj : (R (W + W)).Gap j r
  --> pb : ∀ (k : ℕ), ↑k ≤ 8192 → (R (W + W)).t j ^ k ∈ Set.Icc 0.9 1.1
  --> zb : ∀ k ≥ W, |(R k).Z (W + W) - (R (W + W)).c j * (R (W + W)).t j ^ k| ≤ 2 * 0.7 ^ W
  obtain ⟨a1, c0⟩ := S.top_near E0 E1 hE w1 ⟨2048, hW⟩ gi
  --> a1 : (R W).t i ≤ 1 + ↑W * E + 80 * ε;  c0 : 1 - 190000 * ε ≤ (R W).c i
  have d0 := (S.top_near E0 E1 hE w2 ⟨W, rfl⟩ gj).2
  --> d0 : 1 - 190000 * ε ≤ (R (W + W)).c j
  have c1 := (gi.overlap S.r_mem.2).1.trans (S.Z0_le w1)
  --> c1 : (R W).c i ≤ 1 + ↑W * e0 + 0.1 * ε
  grw [S.e0_mem.2, w] at c1
  --> c1 : (R W).c i ≤ 1 + 4096 * ε + 0.1 * ε
  generalize (R W).t i = a, (R W).c i = c, (R (W + W)).t j = b, (R (W + W)).c j = d at *
  --> a c b d : ℝ;  pa : ∀ (k : ℕ), ↑k ≤ 8192 → a ^ k ∈ Set.Icc 0.9 1.1
  --> za : ∀ k ≥ W, |(R k).Z W - c * a ^ k| ≤ 2 * 0.7 ^ W
  --> pb : ∀ (k : ℕ), ↑k ≤ 8192 → b ^ k ∈ Set.Icc 0.9 1.1
  --> zb : ∀ k ≥ W, |(R k).Z (W + W) - d * b ^ k| ≤ 2 * 0.7 ^ W;  a1 : a ≤ 1 + ↑W * E + 80 * ε
  --> c0 : 1 - 190000 * ε ≤ c;  d0 : 1 - 190000 * ε ≤ d;  c1 : c ≤ 1 + 4096 * ε + 0.1 * ε
  have a2 := pa 1 (by norm_num); have b2 := pb 1 (by norm_num)
  --> a2 : a ^ 1 ∈ Set.Icc 0.9 1.1;  b2 : b ^ 1 ∈ Set.Icc 0.9 1.1
  rw [pow_one, Set.mem_Icc] at a2 b2
  --> a2 : 0.9 ≤ a ∧ a ≤ 1.1;  b2 : 0.9 ≤ b ∧ b ≤ 1.1
  obtain ⟨θ, rfl⟩ : ∃ θ, θ * a = b := ⟨_, div_mul_cancel₀ _ (by linarith)⟩
  have θ0 : 0 ≤ θ ∧ θ ≤ 2 := by constructor <;> nlinarith only [a2.1, b2.1, b2.2]
  have τ0 : (0 : ℝ) ≤ 0.7 ^ W := by positivity
  have τ1 : 1000 * 0.7 ^ W ≤ ε := by grw [hq, q1]; /-> ⊢ 1 * (ε * ε) ≤ ε -/ nlinarith only [ε0, ε1]
  have near := S.near hW
  --> near : ∀ (L : ℕ), ↑L ≤ 8192 → ∃ i, (R L).Gap i r ∧ (∀ (k : ℕ), ↑k ≤ 8192 → (R L).t i ^ k ∈ Set.Icc 0.9 1.1) ∧ (∀ k ≥ W, |(R k).Z L - (R L).c i * (R L).t i ^ k| ≤ 2 * 0.7 ^ W) ∧ |(R L).Y W - (R L).t i ^ W| ≤ 0.7 ^ W
  generalize (0.7 : ℝ) ^ W = τ at *
  --> τ : ℝ;  hq : 1000 * τ ≤ q * (ε * ε);  za : ∀ k ≥ W, |(R k).Z W - c * a ^ k| ≤ 2 * τ
  --> zb : ∀ k ≥ W, |(R k).Z (W + W) - d * (θ * a) ^ k| ≤ 2 * τ;  τ0 : 0 ≤ τ;  τ1 : 1000 * τ ≤ ε
  --> near : ∀ (L : ℕ), ↑L ≤ 8192 → ∃ i, (R L).Gap i r ∧ … ∧ (∀ k ≥ W, … ≤ 2 * τ) ∧ |(R L).Y W - (R L).t i ^ W| ≤ τ
  have cp : 0.9 ≤ c := by linarith
  have geo (L : ℕ) (l0 : W ≤ L) (l1 : (L : ℝ) ≤ 8192) (A k : ℝ) (hA : A ∈ Set.Icc 0.9 1.1) (h1 : |(R W).Z L - k * A| ≤ 2 * τ)
      (h2 : |(R (W + W)).Z L - k * (A * A)| ≤ 2 * τ) : |A - d / c * θ ^ L| ≤ 20 * τ := by
    have h3 := za L l0; have h4 := zb L l0
    --> h3 : |(R L).Z W - c * a ^ L| ≤ 2 * τ;  h4 : |(R L).Z (W + W) - d * (θ * a) ^ L| ≤ 2 * τ
    rw [S.symm] at h3 h4
    --> h3 : |(R W).Z L - c * a ^ L| ≤ 2 * τ;  h4 : |(R (W + W)).Z L - d * (θ * a) ^ L| ≤ 2 * τ
    have : c * a ^ L * (A - d / c * θ ^ L) = A * (((R W).Z L - k * A) - ((R W).Z L - c * a ^ L)) -
        (((R (W + W)).Z L - k * (A * A)) - ((R (W + W)).Z L - d * (θ * a) ^ L)) := by field_simp; /-> ⊢ a ^ L * (c * A - d * θ ^ L) = A * ((R W).Z L - A * k - ((R W).Z L - c * a ^ L)) - ((R (W + W)).Z L - A ^ 2 * k - ((R (W + W)).Z L - d * (θ * a) ^ L)) -/ ring
    have := (congrArg abs this).le.trans (abs_sub _ _)
    --> this : |c * a ^ L * (A - d / c * θ ^ L)| ≤ |…| + |(R (W + W)).Z L - k * (A * A) - ((R (W + W)).Z L - d * (θ * a) ^ L)|
    grw [abs_mul, abs_mul A, abs_sub (_ - _), abs_sub (_ - _), h1, h2, h3, h4, ← le_abs_self (c * _), ← (pa L l1).1,
      abs_of_nonneg (a := A) (by linarith [hA.1]), mul_le_mul_of_nonneg_right hA.2 (by positivity)] at this
    --> this : c * 0.9 * |A - d / c * θ ^ L| ≤ 1.1 * (2 * τ + 2 * τ) + (2 * τ + 2 * τ)
    nlinarith only [this, cp, τ0]
  have Y (k : ℕ) (hk : (k : ℝ) ≤ 2) : |P.Z (W + k) - d / c * θ ^ (W + k)| ≤ 21 * τ := by
    obtain ⟨i, -, p, z, y⟩ := near (W + k) (by push_cast; /-> ⊢ ↑W + ↑k ≤ 8192 -/ linarith)
    --> gi : (R W).Gap i✝ r;  i : (R (W + k)).I
    --> p : ∀ (k_1 : ℕ), ↑k_1 ≤ 8192 → (R (W + k)).t i ^ k_1 ∈ Set.Icc 0.9 1.1
    --> z : ∀ k_1 ≥ W, |(R k_1).Z (W + k) - (R (W + k)).c i * (R (W + k)).t i ^ k_1| ≤ 2 * τ
    --> y : |(R (W + k)).Y W - (R (W + k)).t i ^ W| ≤ τ
    grw [abs_sub_le, geo _ (by omega) (by push_cast; linarith) _ _ (p W w1) (z W le_rfl) (by rw [← pow_add]; exact z _ (by omega)), e, y]
    --> ⊢ τ + 20 * τ ≤ 21 * τ
    linarith
  refine (hP.top_le (θ := θ) (Θ := 1 + W * E + 130 * ε) ε0 ?_ ?_ (by rw [w]; linarith) (by rw [w]; linarith) W hW.le ?_ m).trans (by rw [w]; /-> ⊢ 1 + 4096 * E + 130 * ε + 2 * ε ≤ 1 + 4096 * (E + ε / 30) -/ linarith)
  --> ⊢ P.Z 0 ≤ 2
  · obtain ⟨i, -, p, -, y⟩ := near 0 (by simp)
    --> gi : (R W).Gap i✝ r;  i : (R 0).I;  p : ∀ (k : ℕ), ↑k ≤ 8192 → (R 0).t i ^ k ∈ Set.Icc 0.9 1.1
    --> y : |(R 0).Y W - (R 0).t i ^ W| ≤ τ
    linarith [e 0, abs_le.1 y, (p W w1).2]
  --> ⊢ θ ≤ 1 + ↑W * E + 130 * ε
  · have h1 := (abs_le.1 (geo W le_rfl w1 _ _ (pa W w1) (za W le_rfl) (by rw [← pow_add]; exact za _ (by omega)))).1
    --> h1 : -(20 * τ) ≤ a ^ W - d / c * θ ^ W
    have p := (pa W w1).1
    --> p : 0.9 ≤ a ^ W
    have h2 : 1 - 195000 * ε ≤ d / c := by rw [le_div_iff₀ (by linarith)]; /-> ⊢ (1 - 195000 * ε) * c ≤ d -/ nlinarith only [d0, c1, ε0, ε1]
    suffices θ ≤ (1 + 49 * ε) * a by grw [this, a1, w]; /-> this : θ ≤ (1 + 49 * ε) * a  ⊢ (1 + 49 * ε) * (1 + 4096 * E + 80 * ε) ≤ 1 + 4096 * E + 130 * ε -/ nlinarith only [ε0, ε1, E1]
    refine le_of_pow_le_pow_left₀ (n := W) (by omega) (mul_nonneg (by linarith) (by linarith)) ?_
    --> ⊢ θ ^ W ≤ ((1 + 49 * ε) * a) ^ W
    have := θ0.1
    --> this : 0 ≤ θ
    grw [← h2] at h1
    --> h1 : -(20 * τ) ≤ a ^ W - (1 - 195000 * ε) * θ ^ W
    grw [mul_pow, ← one_add_mul_le_pow (by linarith), w]
    --> ⊢ θ ^ W ≤ (1 + 4096 * (49 * ε)) * a ^ W
    refine le_of_mul_le_mul_left ?_ (show 0 < 1 - 195000 * ε by linarith)
    --> ⊢ (1 - 195000 * ε) * θ ^ W ≤ (1 - 195000 * ε) * ((1 + 4096 * (49 * ε)) * a ^ W)
    grw [← mul_assoc, ← show 1 + ε ≤ (1 - 195000 * ε) * (1 + 4096 * (49 * ε)) by nlinarith only [ε0, ε1]]
    --> ⊢ (1 - 195000 * ε) * θ ^ W ≤ (1 + ε) * a ^ W
    nlinarith only [h1, p, τ1, ε0]
  --> ⊢ P.Z (W + 2) - (θ + θ) * P.Z (W + 1) + θ * θ * P.Z W ≤ q / 2 * (ε * ε)
  · have y0 := (abs_le.1 (Y 0 (by simp))).2
    --> y0 : P.Z (W + 0) - d / c * θ ^ (W + 0) ≤ 21 * τ
    have y1 := (abs_le.1 (Y 1 (by simp))).1
    --> y1 : -(21 * τ) ≤ P.Z (W + 1) - d / c * θ ^ (W + 1)
    have y2 := (abs_le.1 (Y 2 (by simp))).2
    --> y2 : P.Z (W + 2) - d / c * θ ^ (W + 2) ≤ 21 * τ
    have := θ0.1
    --> this : 0 ≤ θ
    have h : (1 + θ) ^ 2 ≤ 9 := by nlinarith only [θ0.1, θ0.2]
    linear_combination θ ^ 2 * y0 + 2 * θ * y1 + y2 + 21 * τ * h + hq / 2 + 311 * τ0

end Strips

end
end Ising

end

section -- T.Net



/-! Strips bounded by a matrix product state: rectangles and cylinders. -/
namespace Ising
open Finset Matrix Kronecker
noncomputable section
set_option maxHeartbeats 200000
set_option autoImplicit false

variable {α S χ β γ δ κ : Type} [Fintype α] [DecidableEq α] [Fintype S] [DecidableEq S] [Fintype χ] [DecidableEq χ]
  [Fintype β] [DecidableEq β] [Fintype γ] [DecidableEq γ] [Fintype δ] {n : ℕ}

def TT (A : S → Matrix β β ℝ) (B : S → Matrix γ γ ℝ) : Matrix (β × γ) (β × γ) ℝ := ∑ s, A s ⊗ₖ B s

lemma TT_symm {A : S → Matrix β β ℝ} {B : S → Matrix γ γ ℝ} (hA : ∀ s, (A s)ᵀ = A s) (hB : ∀ s, (B s)ᵀ = B s) : (TT A B)ᵀ = TT A B := by
  simp only [TT, transpose_sum, ← kroneckerMap_transpose, hA, hB]

def mps (n : ℕ) (A : S → Matrix β β ℝ) (u : Fin n → S) : ℝ := trace (mprod fun i => A (u i))

lemma trace_mprod_TT (A : S → Matrix β β ℝ) (B : Fin n → S → Matrix γ γ ℝ) :
    trace (mprod fun i => TT A (B i)) = ∑ u, mps n A u * trace (mprod fun i => B i (u i)) := by
  simp only [TT, mprod_sum, mprod_kron, trace_sum, trace_kronecker, mps]

lemma trace_TT (A : S → Matrix β β ℝ) (B : S → Matrix γ γ ℝ) : trace (TT A B ^ n) = mps n A ⬝ᵥ mps n B := by
  rw [← mprod_const, trace_mprod_TT]; /-> ⊢ ∑ u, mps n A u * (mprod fun i => B (u i)).trace = mps n A ⬝ᵥ mps n B -/ rfl

def grow (A : S → Matrix β β ℝ) (L : Matrix κ β ℝ) : Matrix (κ × S) β ℝ := of fun x => (L * A x.2) x.1

def unc (M : Matrix β γ ℝ) (x : β × γ) : ℝ := M x.1 x.2

lemma unc_dot (M N : Matrix β γ ℝ) : unc M ⬝ᵥ unc N = fro M N := Fintype.sum_prod_type _

lemma unc_TT (A : S → Matrix β β ℝ) (B : S → Matrix γ γ ℝ) (M) : unc M ᵥ* TT A B = unc (∑ s, (A s)ᵀ * M * B s) := by
  ext x
  --> x : β × γ  ⊢ (unc M ᵥ* TT A B) x = unc (∑ s, (A s)ᵀ * M * B s) x
  rw [TT, vecMul_sum, Finset.sum_apply, unc, Matrix.sum_apply]
  --> ⊢ ∑ c, (unc M ᵥ* kroneckerMap (fun x1 x2 => x1 * x2) (A c) (B c)) x = ∑ c, ((A c)ᵀ * M * B c) x.1 x.2
  simp only [vecMul, dotProduct, Fintype.sum_prod_type_right, Matrix.mul_apply, Finset.sum_mul, unc, kroneckerMap_apply, transpose_apply]
  --> ⊢ ∑ c, ∑ x_1, ∑ x_2, M x_2 x_1 * (A c x_2 x.1 * B c x_1 x.2) = ∑ c, ∑ j, ∑ i, A c i x.1 * M i j * B c j x.2
  congr! 3; /-> x✝² : S;  a✝² : x✝² ∈ univ;  x✝¹ : γ;  a✝¹ : x✝¹ ∈ univ;  x✝ : β;  a✝ : x✝ ∈ univ  ⊢ M x✝ x✝¹ * (A x✝² x✝ x.1 * B x✝² x✝¹ x.2) = A x✝² x✝ x.1 * M x✝ x✝¹ * B x✝² x✝¹ x.2 -/ ring

lemma grow_gram (A : S → Matrix β β ℝ) (B : S → Matrix γ γ ℝ) (L : Matrix δ β ℝ) (M : Matrix δ γ ℝ) :
    (grow A L)ᵀ * grow B M = ∑ s, (A s)ᵀ * (Lᵀ * M) * B s := by
  trans ∑ s, (L * A s)ᵀ * (M * B s)
  --> ⊢ (grow A L)ᵀ * grow B M = ∑ s, (L * A s)ᵀ * (M * B s)
  · ext x y; rw [Matrix.mul_apply, Fintype.sum_prod_type_right, Matrix.sum_apply]; /-> x : β;  y : γ  ⊢ ∑ y_1, ∑ x_1, (grow A L)ᵀ x (x_1, y_1) * grow B M (x_1, y_1) y = ∑ c, ((L * A c)ᵀ * (M * B c)) x y -/ rfl
  --> ⊢ ∑ s, (L * A s)ᵀ * (M * B s) = ∑ s, (A s)ᵀ * (Lᵀ * M) * B s
  · simp only [transpose_mul, Matrix.mul_assoc]

variable (Q : Matrix α S ℝ) (w : α → ℝ)

def site (u t : S) : Matrix S S ℝ := Qᵀ * (diagonal (fun σ => w σ * (Q σ u * Q σ t)) * Q)

lemma site_apply (u t s r : S) : site Q w u t s r = ∑ σ, w σ * (Q σ u * Q σ t) * (Q σ s * Q σ r) := by
  rw [site, Matrix.mul_apply]; simp only [diagonal_mul, transpose_apply]; congr! 1; /-> x✝ : α;  a✝ : x✝ ∈ univ  ⊢ Q x✝ s * (w x✝ * (Q x✝ u * Q x✝ t) * Q x✝ r) = w x✝ * (Q x✝ u * Q x✝ t) * (Q x✝ s * Q x✝ r) -/ ring

def extd (A : S → Matrix β β ℝ) (t : S) : Matrix (β × S) (β × S) ℝ := TT A (site Q w · t)

lemma extd_symm {A : S → Matrix β β ℝ} (hA : ∀ s, (A s)ᵀ = A s) (t) : (extd Q w A t)ᵀ = extd Q w A t :=
  TT_symm hA fun _ => by simp [site, Matrix.mul_assoc]

def rowT (n : ℕ) [NeZero n] : Matrix (Fin n → S) (Fin n → S) ℝ := (piM (Fin n) Q)ᵀ * (diagonal (rowW (Q * Qᵀ) w n) * piM (Fin n) Q)

lemma mps_extd [NeZero n] (A : S → Matrix β β ℝ) : mps n (extd Q w A) = mps n A ᵥ* rowT Q w n := by
  ext t
  --> t : Fin n → S  ⊢ mps n (extd Q w A) t = (mps n A ᵥ* rowT Q w n) t
  refine (trace_mprod_TT A _).trans (sum_congr rfl fun u _ => congrArg _ ?_)
  --> u : Fin n → S;  x✝ : u ∈ univ
  --> ⊢ (mprod fun i => site Q w (u i) (t i)).trace = (fun i => rowT Q w n i t) u
  refine (sum_chain Q (fun i σ => w σ * (Q σ (u i) * Q σ (t i))) fun _ => id).symm.trans (sum_congr rfl fun ξ _ => ?_)
  --> ξ : Fin n → α;  x✝ : ξ ∈ univ
  --> ⊢ chain (Q * Qᵀ) (fun i σ => w σ * (Q σ (u i) * Q σ (t i))) (fun x => id) ξ = (fun j => (piM (Fin n) Q)ᵀ u j) ξ * (fun j => (diagonal (rowW (Q * Qᵀ) w n) * piM (Fin n) Q) j t) ξ
  simp only [diagonal_mul, transpose_apply, rowW, chain, piM, of_apply, prod_mul_distrib]; /-> ⊢ (∏ x, w (ξ x)) * ((∏ x, Q (ξ x) (u x)) * ∏ x, Q (ξ x) (t x)) * ∏ x, (Q * Qᵀ) (id (ξ x)) (ξ (x + 1)) = (∏ x, Q (ξ x) (u x)) * (((∏ x, w (ξ x)) * ∏ x, (Q * Qᵀ) (id (ξ x)) (ξ (x + 1))) * ∏ x, Q (ξ x) (t x)) -/ ring

lemma Zt_eq_trace (m n : ℕ) [NeZero m] [NeZero n] : Zt (Q * Qᵀ) w m n = trace (rowT Q w m ^ n) := by
  rw [Zt_swap, Zt, Z2, ← piM_gram, sum_chain, mprod_const]; /-> ⊢ (((piM (Fin m) Q)ᵀ * (diagonal (chain (Q * Qᵀ) (fun x => w) fun x => id) * (piM (Fin m) Q).submatrix (fun r j => id (r j)) id)) ^ n).trace = (rowT Q w m ^ n).trace -/ rfl

lemma grow_extd (A : S → Matrix β β ℝ) (B : S → Matrix γ γ ℝ) (L : Matrix γ β ℝ) :
    grow (extd Q w A) (grow B Lᵀ)ᵀ = (grow (extd Q w B) (grow A L)ᵀ)ᵀ := by
  ext ⟨i, s⟩ ⟨x, t⟩
  --> i : γ;  s : S;  x : β;  t : S
  --> ⊢ grow (extd Q w A) (grow B Lᵀ)ᵀ (i, s) (x, t) = (grow (extd Q w B) (grow A L)ᵀ)ᵀ (i, s) (x, t)
  simp only [grow, of_apply, transpose_apply, Matrix.mul_apply, extd, TT, Matrix.sum_apply, kroneckerMap_apply, sum_mul_sum, ← Fintype.sum_prod_type']
  --> ⊢ ∑ x_1, L x_1.2.1 x_1.1.1 * B x_1.1.2 x_1.2.1 i * (A x_1.2.2 x_1.1.1 x * site Q w x_1.2.2 s x_1.1.2 t) = ∑ x_1, L x_1.1.1 x_1.2.1 * A x_1.1.2 x_1.2.1 x * (B x_1.2.2 x_1.1.1 i * site Q w x_1.2.2 t x_1.1.2 s)
  refine Fintype.sum_equiv ⟨fun p => ((p.2.1, p.2.2), p.1), fun p => (p.2, p.1), fun _ => rfl, fun _ => rfl⟩ _ _ fun p => ?_
  --> p : (β × S) × γ × S  ⊢ (long)
  rw [show site Q w p.2.2 s p.1.2 t = site Q w p.1.2 t p.2.2 s by simp only [site_apply, mul_right_comm]]
  dsimp; /-> ⊢ L p.2.1 p.1.1 * B p.1.2 p.2.1 i * (A p.2.2 p.1.1 x * site Q w p.1.2 t p.2.2 s) = L p.2.1 p.1.1 * A p.2.2 p.1.1 x * (B p.1.2 p.2.1 i * site Q w p.1.2 t p.2.2 s) -/ ring

def Idx (χ S : Type) : ℕ → Type
  | 0 => χ
  | n + 1 => Idx χ S n × S

instance Idx.fin : ∀ n, Fintype (Idx χ S n)
  | 0 => ‹Fintype χ›
  | n + 1 => @instFintypeProd _ S (Idx.fin n) _

instance Idx.decEq : ∀ n, DecidableEq (Idx χ S n)
  | 0 => ‹DecidableEq χ›
  | n + 1 => @instDecidableEqProd _ S (Idx.decEq n) _

variable (F : S → Matrix χ χ ℝ) (C : Matrix χ χ ℝ)

def half : ∀ n, S → Matrix (Idx χ S n) (Idx χ S n) ℝ
  | 0 => F
  | n + 1 => extd Q w (half n)

def growN (A : S → Matrix β β ℝ) (L : Matrix χ β ℝ) : ∀ n, Matrix (Idx χ S n) β ℝ
  | 0 => L
  | n + 1 => grow A (growN A L n)

def quadrant (m n : ℕ) : Matrix (Idx χ S n) (Idx χ S m) ℝ := growN (half Q w F m) (growN F C m)ᵀ n

variable {F C}

lemma quadrant_symm (hC : Cᵀ = C) (m n) : quadrant Q w F C m n = (quadrant Q w F C n m)ᵀ := by
  have key (m n) : quadrant Q w F C (m + 1) n = (grow (half Q w F n) (quadrant Q w F C m n)ᵀ)ᵀ := by
    induction n with
    --> ⊢ quadrant Q w F C (m + 1) 0 = (grow (half Q w F 0) (quadrant Q w F C m 0)ᵀ)ᵀ
    | zero => rfl
    --> ih : quadrant Q w F C (m + 1) n = (grow (half Q w F n) (quadrant Q w F C m n)ᵀ)ᵀ
    --> ⊢ quadrant Q w F C (m + 1) (n + 1) = (grow (half Q w F (n + 1)) (quadrant Q w F C m (n + 1))ᵀ)ᵀ
    | succ n ih => exact (congrArg (grow (half Q w F (m + 1))) ih).trans (grow_extd Q w _ _ _)
  induction m with
  | zero =>
    --> ⊢ quadrant Q w F C 0 n = (quadrant Q w F C n 0)ᵀ
    induction n with
    --> ⊢ quadrant Q w F C 0 0 = (quadrant Q w F C 0 0)ᵀ
    | zero => exact hC
    --> ih : quadrant Q w F C 0 n = (quadrant Q w F C n 0)ᵀ
    --> ⊢ quadrant Q w F C 0 (n + 1) = (quadrant Q w F C (n + 1) 0)ᵀ
    | succ n ih => exact (congrArg (grow F) ih).trans (congrArg transpose (key n 0)).symm
  --> ih : quadrant Q w F C m n = (quadrant Q w F C n m)ᵀ
  --> ⊢ quadrant Q w F C (m + 1) n = (quadrant Q w F C n (m + 1))ᵀ
  | succ m ih => exact (key m n).trans (congrArg (fun L => (grow (half Q w F n) Lᵀ)ᵀ) ih)

lemma half_symm (hF : ∀ s, (F s)ᵀ = F s) : ∀ n s, (half Q w F n s)ᵀ = half Q w F n s
  | 0 => hF
  | n + 1 => extd_symm Q w (half_symm hF n)

lemma qf_pow_add {A : Matrix β β ℝ} (h : Aᵀ = A) (x) (a b : ℕ) : qf (A ^ (a + b)) x = x ᵥ* A ^ a ⬝ᵥ x ᵥ* A ^ b := by
  rw [qf, pow_add, ← mulVec_mulVec, dotProduct_mulVec, ← vecMul_transpose, transpose_pow, h]

def spec {A : Matrix β β ℝ} (h : Aᵀ = A) (x : β → ℝ) : Spectrum := ⟨β, fun i => ((eig h).U *ᵥ x) i ^ 2, (eig h).ev, fun _ => sq_nonneg _⟩

lemma spec_Z {A : Matrix β β ℝ} (h : Aᵀ = A) (x k) : (spec h x).Z k = qf (A ^ k) x := ((eig h).qf_pow x k).symm
lemma spec_Y {A : Matrix β β ℝ} (h : Aᵀ = A) (x k) : (spec h x).Y k = trace (A ^ k) := ((eig h).trace_pow k).symm

variable (hF : ∀ s, (F s)ᵀ = F s)

variable (C) in
def strip (a b : ℕ) : Spectrum := spec (TT_symm (half_symm Q w hF a) (half_symm Q w hF b)) (unc (growN F C a * (growN F C b)ᵀ))

lemma strip_Z (a b c d) : (strip Q w C hF a b).Z (c + d) =
    fro ((quadrant Q w F C a c)ᵀ * quadrant Q w F C b c) ((quadrant Q w F C a d)ᵀ * quadrant Q w F C b d) := by
  have key (c) : unc (growN F C a * (growN F C b)ᵀ) ᵥ* TT (half Q w F a) (half Q w F b) ^ c = unc ((quadrant Q w F C a c)ᵀ * quadrant Q w F C b c) := by
    induction c with
    --> ⊢ unc (growN F C a * (growN F C b)ᵀ) ᵥ* TT (half Q w F a) (half Q w F b) ^ 0 = unc ((quadrant Q w F C a 0)ᵀ * quadrant Q w F C b 0)
    | zero => exact vecMul_one _
    --> ih : unc (growN F C a * (growN F C b)ᵀ) ᵥ* TT (half Q w F a) (half Q w F b) ^ c = unc ((quadrant Q w F C a c)ᵀ * quadrant Q w F C b c)
    --> ⊢ unc (growN F C a * (growN F C b)ᵀ) ᵥ* TT (half Q w F a) (half Q w F b) ^ (c + 1) = unc ((quadrant Q w F C a (c + 1))ᵀ * quadrant Q w F C b (c + 1))
    | succ c ih => rw [pow_succ, ← vecMul_vecMul, ih, unc_TT, ← grow_gram]; /-> ⊢ unc ((grow (half Q w F a) (quadrant Q w F C a c))ᵀ * grow (half Q w F b) (quadrant Q w F C b c)) = … -/ rfl
  rw [strip, spec_Z, qf_pow_add (TT_symm (half_symm Q w hF a) (half_symm Q w hF b)), key, key, unc_dot]

theorem strip_symm (hC : Cᵀ = C) (a b c d) : (strip Q w C hF a b).Z (c + d) = (strip Q w C hF c d).Z (a + b) := by
  rw [strip_Z, strip_Z, quadrant_symm Q w hC c a, quadrant_symm Q w hC d a, quadrant_symm Q w hC c b, quadrant_symm Q w hC d b, fro_eq, fro_eq']
  --> ⊢ ((quadrant Q w F C a c)ᵀ * quadrant Q w F C b c * ((quadrant Q w F C a d)ᵀ * quadrant Q w F C b d)ᵀ).trace = (((quadrant Q w F C a c)ᵀᵀ * (quadrant Q w F C a d)ᵀ)ᵀ * ((quadrant Q w F C b c)ᵀᵀ * (quadrant Q w F C b d)ᵀ)).trace
  simp only [transpose_mul, transpose_transpose, ← Matrix.mul_assoc]
  --> ⊢ (… * (quadrant Q w F C b d)ᵀ * quadrant Q w F C a d).trace = (quadrant Q w F C a d * (quadrant Q w F C a c)ᵀ * quadrant Q w F C b c * (quadrant Q w F C b d)ᵀ).trace
  rw [trace_mul_comm]; /-> ⊢ (quadrant Q w F C a d * (… * (quadrant Q w F C b d)ᵀ)).trace = … -/ simp only [Matrix.mul_assoc]

lemma rowT_symm [NeZero n] : (rowT Q w n)ᵀ = rowT Q w n := by simp [rowT, Matrix.mul_assoc]

theorem strip_Y [NeZero n] (a b) : (strip Q w C hF a b).Y n = qf (rowT Q w n ^ (a + b)) (mps n F) := by
  have key (a) : mps n (half Q w F a) = mps n F ᵥ* rowT Q w n ^ a := by
    induction a with
    --> ⊢ mps n (half Q w F 0) = mps n F ᵥ* rowT Q w n ^ 0
    | zero => exact (vecMul_one _).symm
    --> ih : mps n (half Q w F a) = mps n F ᵥ* rowT Q w n ^ a
    --> ⊢ mps n (half Q w F (a + 1)) = mps n F ᵥ* rowT Q w n ^ (a + 1)
    | succ a ih => rw [pow_succ, ← vecMul_vecMul, ← ih]; /-> ⊢ mps n (half Q w F (a + 1)) = mps n (half Q w F a) ᵥ* rowT Q w n -/ exact mps_extd Q w _
  rw [strip, spec_Y, trace_TT, key, key, qf_pow_add (rowT_symm Q w)]

/-- `B` is a compression of `A`. -/
def Comp (B : S → Matrix γ γ ℝ) (A : S → Matrix β β ℝ) : Prop := ∃ U : Matrix β γ ℝ, Uᵀ * U = 1 ∧ ∀ s, B s = Uᵀ * A s * U

lemma TT_conj [Fintype κ] (A : S → Matrix β β ℝ) (B : S → Matrix γ γ ℝ) (U : Matrix β δ ℝ) (V : Matrix γ κ ℝ) :
    TT (fun s => Uᵀ * A s * U) (fun s => Vᵀ * B s * V) = (U ⊗ₖ V)ᵀ * TT A B * U ⊗ₖ V := by
  simp only [TT, Matrix.mul_sum, Matrix.sum_mul, ← kroneckerMap_transpose, mul_kronecker_mul]

lemma Comp.extd {B : S → Matrix γ γ ℝ} {A : S → Matrix β β ℝ} (h : Comp B A) : Comp (extd Q w B) (extd Q w A) := by
  obtain ⟨U, h1, h2⟩ := h
  --> U : Matrix β γ ℝ;  h1 : Uᵀ * U = 1;  h2 : ∀ (s : S), B s = Uᵀ * A s * U
  exact ⟨U ⊗ₖ 1, by simp [← kroneckerMap_transpose, ← mul_kronecker_mul, h1], fun s => by simp [Ising.extd, ← TT_conj, ← h2]⟩

lemma trace_compress [NeZero n] (hn : Even n) {A : Matrix β β ℝ} (hA : Aᵀ = A) (U : Matrix β γ ℝ) (hU : Uᵀ * U = 1) :
    trace ((Uᵀ * A * U) ^ n) ≤ trace (A ^ n) := by
  have root {A : Matrix β β ℝ} (h : Aᵀ = A) : ∃ r, 0 ≤ r ∧ r ^ n = trace (A ^ n) := by
    have : 0 ≤ trace (A ^ n) := (eig h).trace_pow n ▸ sum_nonneg fun _ _ => hn.pow_nonneg _
    exact ⟨_, by positivity, Real.rpow_inv_natCast_pow this (NeZero.ne _)⟩
  have hB : (U * (Uᵀ * A * U * Uᵀ))ᵀ = U * (Uᵀ * A * U * Uᵀ) := by simp [hA, Matrix.mul_assoc]
  obtain ⟨a, a0, ea⟩ := root hA
  --> a : ℝ;  a0 : 0 ≤ a;  ea : a ^ n = (A ^ n).trace
  obtain ⟨b, b0, eb⟩ := root hB
  --> b : ℝ;  b0 : 0 ≤ b;  eb : b ^ n = ((U * (Uᵀ * A * U * Uᵀ)) ^ n).trace
  have := holder_two hn hA hB a0 b0 ea.ge eb.ge
  --> this : (A * (U * (Uᵀ * A * U * Uᵀ)) ^ (n - 1)).trace ≤ a * b ^ (n - 1)
  rw [trace_pow_comm, Matrix.mul_assoc _ Uᵀ, hU, Matrix.mul_one] at eb
  --> eb : b ^ n = ((Uᵀ * A * U) ^ n).trace
  obtain ⟨n, rfl⟩ : ∃ k, n = k + 2 := ⟨n - 2, by have := NeZero.ne n; /-> this : n ≠ 0  ⊢ n = n - 2 + 2 -/ grind⟩
  --> ⊢ ((Uᵀ * A * U) ^ (n + 2)).trace ≤ (A ^ (n + 2)).trace
  rw [Nat.add_one_sub_one, pow_succ, ← Matrix.mul_assoc (_ ^ n), mul_pow_slide, Matrix.mul_assoc _ Uᵀ U, hU, Matrix.mul_one,
    ← Matrix.mul_assoc _ _ Uᵀ, Matrix.mul_assoc U, ← pow_succ, trace_mul_cycle', ← Matrix.mul_assoc, ← Matrix.mul_assoc, ← pow_succ', ← eb, pow_succ'] at this
  --> this : b * b ^ (n + 1) ≤ a * b ^ (n + 1)
  rw [← ea, ← eb]; gcongr
  --> ⊢ b ≤ a
  exact b0.eq_or_lt.elim (· ▸ a0) fun h => le_of_mul_le_mul_right this (by positivity)

include hF in
theorem pinch [NeZero n] (hn : Even n) (x : χ → ℝ) (hx : x ⬝ᵥ x = 1) (L : ℕ) :
    qf (rowT Q w n ^ L) (fun u => ∏ i, qf (F (u i)) x) ≤ qf (rowT Q w n ^ L) (mps n F) := by
  let G (s) : Matrix Unit Unit ℝ := qf (F s) x • 1
  have hG (s) : (G s)ᵀ = G s := rfl
  have key (a) : Comp (half Q w G a) (half Q w F a) := by
    induction a with
    | zero =>
      --> ⊢ Comp (half Q w G 0) (half Q w F 0)
      show Comp G F
      refine ⟨of fun i _ => x i, by ext; exact hx, fun s => ?_⟩
      --> s : S  ⊢ G s = (of fun i x_1 => x i)ᵀ * F s * of fun i x_1 => x i
      rw [Matrix.mul_assoc]; ext; /-> i✝ j✝ : Unit  ⊢ G s i✝ j✝ = ((of fun i x_1 => x i)ᵀ * (F s * of fun i x_1 => x i)) i✝ j✝ -/ exact mul_one _
    --> ih : Comp (half Q w G a) (half Q w F a)  ⊢ Comp (half Q w G (a + 1)) (half Q w F (a + 1))
    | succ a ih => exact ih.extd Q w
  obtain ⟨U, u1, u2⟩ := key L
  --> U : Matrix (Idx χ S L) (Idx Unit S L) ℝ;  u1 : Uᵀ * U = 1
  --> u2 : ∀ (s : S), half Q w G L s = Uᵀ * half Q w F L s * U
  obtain ⟨V, v1, v2⟩ := key 0
  --> V : Matrix (Idx χ S 0) (Idx Unit S 0) ℝ;  v1 : Vᵀ * V = 1
  --> v2 : ∀ (s : S), half Q w G 0 s = Vᵀ * half Q w F 0 s * V
  rw [show (fun u => ∏ i, qf (F (u i)) x) = mps n G by ext; simp [mps, G, mprod_smul], ← L.add_zero,
    ← strip_Y Q w hF (C := 1), ← strip_Y Q w hG (C := 1), strip, strip, spec_Y, spec_Y, funext u2, funext v2, TT_conj]
  --> ⊢ (((kroneckerMap (fun x1 x2 => x1 * x2) U V)ᵀ * TT (half Q w F L) (half Q w F 0) * kroneckerMap (fun x1 x2 => x1 * x2) U V) ^ n).trace ≤ (TT (half Q w F L) (half Q w F 0) ^ n).trace
  exact trace_compress hn (TT_symm (half_symm Q w hF _) (half_symm Q w hF _)) _ (by simp [← kroneckerMap_transpose, ← mul_kronecker_mul, u1, v1])

lemma qf_rowT [NeZero n] (v : S → ℝ) (L : ℕ) : qf (rowT Q w n ^ (L + 1)) (fun u => ∏ i, v (u i)) =
    qf (diagonal (rowW (Q * Qᵀ) w n) * (piM (Fin n) (Q * Qᵀ) * diagonal (rowW (Q * Qᵀ) w n)) ^ L) fun r => ∏ i, (Q *ᵥ v) (r i) := by
  rw [rowT, ← Matrix.mul_assoc, pow_succ, ← Matrix.mul_assoc, mul_pow_slide, ← Matrix.mul_assoc, piM_gram, Matrix.mul_assoc _ (diagonal _), qf_conj]
  --> ⊢ qf … (piM (Fin n) Q *ᵥ fun u => ∏ i, v (u i)) = qf (diagonal (rowW (Q * Qᵀ) w n) * (piM (Fin n) (Q * Qᵀ) * diagonal (rowW (Q * Qᵀ) w n)) ^ L) fun r => ∏ i, (Q *ᵥ v) (r i)
  congr 1; ext r; /-> r : Fin n → α  ⊢ (piM (Fin n) Q *ᵥ fun u => ∏ i, v (u i)) r = ∏ i, (Q *ᵥ v) (r i) -/ simp [mulVec, dotProduct, piM, Fintype.prod_sum, prod_mul_distrib]

end
end Ising

end

section -- T.Schur


/-! Schur's test, and the gaps of the narrow strips. -/
namespace Ising
open Finset Matrix Kronecker
noncomputable section
set_option maxHeartbeats 200000
set_option autoImplicit false
variable {α β γ δ : Type} [Fintype α] [DecidableEq α] [Fintype β] [DecidableEq β] [Fintype γ] [DecidableEq γ] [Fintype δ] [DecidableEq δ]
  {A : Matrix α α ℝ} {r g d u : α → ℝ} {c ρ : ℝ}

lemma qf_add (A B : Matrix α α ℝ) (x) : qf (A + B) x = qf A x + qf B x := by simp [qf, add_mulVec]

lemma qf_sub (A B : Matrix α α ℝ) (x) : qf (A - B) x = qf A x - qf B x := by simp [qf, sub_mulVec]

lemma qf_smul (x) : qf (c • A) x = c * qf A x := by simp [qf, smul_mulVec]

lemma qf_sum (A : β → Matrix α α ℝ) (x) : qf (∑ s, A s) x = ∑ s, qf (A s) x := by simp [qf, sum_mulVec, dotProduct_sum]

lemma dot_self (x : α → ℝ) : x ⬝ᵥ x = ∑ a, x a ^ 2 := by simp only [dotProduct, sq]

lemma qf_gram (U : Matrix α β ℝ) (x) : qf (Uᵀ * U) x = ∑ a, (U *ᵥ x) a ^ 2 := by simpa [qf, dot_self] using qf_conj 1 U x

theorem schur (symm : ∀ a b, A a b = A b a) (pos : ∀ a, 0 < u a) (h : ∀ a, ∑ b, |A a b| * u b ≤ d a * u a) (x) : |qf A x| ≤ ∑ a, x a ^ 2 * d a := by
  obtain ⟨y, rfl⟩ : ∃ y : α → ℝ, x = fun a => y a * u a := ⟨_, funext fun a => (div_mul_cancel₀ _ (pos a).ne').symm⟩
  --> ⊢ |qf A fun a => y a * u a| ≤ ∑ a, (fun a => y a * u a) a ^ 2 * d a
  let f (a b) := y a ^ 2 * u a * (|A a b| * u b)
  trans ∑ a, ∑ b, (f a b + f b a) / 2
  --> ⊢ |qf A fun a => y a * u a| ≤ ∑ a, ∑ b, (f a b + f b a) / 2
  · rw [qf_eq]
    --> ⊢ |∑ i, ∑ j, y i * u i * (y j * u j) * A i j| ≤ ∑ a, ∑ b, (f a b + f b a) / 2
    refine norm_sum_le_of_le (E := ℝ) _ fun a _ => norm_sum_le_of_le _ fun b _ => ?_
    --> a : α;  x✝¹ : a ∈ univ;  b : α;  x✝ : b ∈ univ
    --> ⊢ ‖y a * u a * (y b * u b) * A a b‖ ≤ (f a b + f b a) / 2
    have := mul_le_mul_of_nonneg_right (two_mul_le_add_sq |y a| |y b|) (abs_nonneg (u a * u b * A a b))
    --> this : 2 * |y a| * |y b| * |u a * u b * A a b| ≤ (|y a| ^ 2 + |y b| ^ 2) * |u a * u b * A a b|
    simp only [f, symm b a, Real.norm_eq_abs, abs_mul, abs_of_pos (pos _), sq_abs] at this ⊢
    --> this : 2 * |y a| * |y b| * (u a * u b * |A a b|) ≤ (y a ^ 2 + y b ^ 2) * (u a * u b * |A a b|)
    --> ⊢ |y a| * u a * (|y b| * u b) * |A a b| ≤ (y a ^ 2 * u a * (|A a b| * u b) + y b ^ 2 * u b * (|A a b| * u a)) / 2
    linarith
  --> ⊢ ∑ a, ∑ b, (f a b + f b a) / 2 ≤ ∑ a, (fun a => y a * u a) a ^ 2 * d a
  · simp only [← sum_div, sum_add_distrib]
    --> ⊢ (∑ x, ∑ x_1, f x x_1 + ∑ x, ∑ x_1, f x_1 x) / 2 ≤ ∑ x, (y x * u x) ^ 2 * d x
    rw [← sum_comm (f := f), add_self_div_two]
    --> ⊢ ∑ x, ∑ x_1, f x x_1 ≤ ∑ x, (y x * u x) ^ 2 * d x
    exact sum_le_sum fun a _ => by rw [← mul_sum]; /-> a : α;  x✝ : a ∈ univ  ⊢ y a ^ 2 * u a * ∑ i, |A a i| * u i ≤ (y a * u a) ^ 2 * d a -/ linarith [mul_le_mul_of_nonneg_left (h a) (mul_nonneg (sq_nonneg (y a)) (pos a).le)]

/-- `A` is between the diagonal matrices `g - r` and `r`. -/
structure Within (A : Matrix α α ℝ) (r g : α → ℝ) : Prop where
  symm : Aᵀ = A
  nn : ∀ a, 0 ≤ g a
  upper : ∀ x, qf A x ≤ ∑ a, x a ^ 2 * r a
  lower : ∀ x, ∑ a, x a ^ 2 * g a ≤ ∑ a, x a ^ 2 * r a + qf A x

namespace Within

lemma of_schur (symm : ∀ a b, A a b = A b a) (pos : ∀ a, 0 < u a) (h : ∀ a, ∑ b, |A a b| * u b ≤ r a * u a) : Within A r fun a => A a a + |A a a| := by
  refine ⟨ext fun a b => symm b a, fun a => add_abs_nonneg _, fun x => (abs_le.1 (schur symm pos h x)).2, fun x => ?_⟩
  --> x : α → ℝ  ⊢ ∑ a, x a ^ 2 * (A a a + |A a a|) ≤ ∑ a, x a ^ 2 * r a + qf A x
  have := schur (A := A - diagonal fun a => A a a + |A a a|) (fun a b => by by_cases e : a = b <;> simp [e, symm a b, Ne.symm]) pos
    (fun a => (sum_le_sum fun b _ => by by_cases e : a = b <;> simp [e]).trans (h a)) x
  --> this : |qf (A - diagonal fun a => A a a + |A a a|) x| ≤ ∑ a, x a ^ 2 * r a
  rw [qf_sub, qf_diag, abs_le] at this
  --> this : -∑ a, x a ^ 2 * r a ≤ qf A x - ∑ i, x i ^ 2 * (A i i + |A i i|) ∧ qf A x - ∑ i, x i ^ 2 * (A i i + |A i i|) ≤ ∑ a, x a ^ 2 * r a
  linarith

lemma smul (h : Within A r g) (c : ℝ) : Within (c • A) (fun a => |c| * r a) fun a => max c 0 * g a := by
  have nn (x : α → ℝ) : 0 ≤ ∑ a, x a ^ 2 * g a := sum_nonneg fun a _ => mul_nonneg (sq_nonneg _) (h.nn a)
  refine ⟨by simp [h.symm], fun a => mul_nonneg (by simp) (h.nn a), fun x => ?_, fun x => ?_⟩ <;>
    simp only [mul_left_comm (x _ ^ 2), ← mul_sum, qf_smul] <;> rcases le_total c 0 with s | s <;>
    simp only [abs_of_nonneg, abs_of_nonpos, max_eq_left, max_eq_right, s] <;> nlinarith [h.upper x, h.lower x, nn x]

lemma sum {A : β → Matrix α α ℝ} {r g : β → α → ℝ} (h : ∀ s, Within (A s) (r s) (g s)) : Within (∑ s, A s) (fun a => ∑ s, r s a) fun a => ∑ s, g s a := by
  refine ⟨by simp [transpose_sum, (h _).symm], fun a => sum_nonneg fun s _ => (h s).nn a, fun x => ?_, fun x => ?_⟩ <;>
    simp only [mul_sum, sum_comm (γ := α) (α := β), qf_sum, ← sum_add_distrib]
  --> x : α → ℝ  ⊢ ∑ s, qf (A s) x ≤ ∑ y, ∑ x_1, x x_1 ^ 2 * r y x_1
  exacts [sum_le_sum fun s _ => (h s).upper x, sum_le_sum fun s _ => (h s).lower x]

lemma psd (h : Within A r g) : (diagonal r - A).PosSemidef ∧ (diagonal r + A - diagonal g).PosSemidef ∧ (diagonal g).PosSemidef :=
  ⟨by simp [psd_iff, h.symm, qf_sub, qf_diag, h.upper], by simp [psd_iff, h.symm, qf_sub, qf_add, qf_diag, h.lower], .diagonal h.nn⟩

lemma kron {B : Matrix β β ℝ} {s k : β → ℝ} (hA : Within A r g) (hB : Within B s k) : Within (A ⊗ₖ B) (fun p => r p.1 * s p.2) fun p => g p.1 * k p.2 / 2 := by
  obtain ⟨a1, a2, a3⟩ := hA.psd
  --> a1 : (diagonal r - A).PosSemidef;  a2 : (diagonal r + A - diagonal g).PosSemidef
  --> a3 : (diagonal g).PosSemidef
  obtain ⟨b1, b2, b3⟩ := hB.psd
  --> b1 : (diagonal s - B).PosSemidef;  b2 : (diagonal s + B - diagonal k).PosSemidef
  --> b3 : (diagonal k).PosSemidef
  have nn {A : Matrix α α ℝ} {B : Matrix β β ℝ} (a : A.PosSemidef) (b : B.PosSemidef) := (psd_iff.1 (a.kronecker b)).2
  --> nn : ∀ {A : Matrix α α ℝ} {B : Matrix β β ℝ}, A.PosSemidef → B.PosSemidef → ∀ (x : α × β → ℝ), 0 ≤ qf (kroneckerMap (fun x1 x2 => x1 * x2) A B) x
  have left (A A' : Matrix α α ℝ) (B : Matrix β β ℝ) : (A - A') ⊗ₖ B = A ⊗ₖ B - A' ⊗ₖ B := ext fun _ _ => sub_mul ..
  have right (A : Matrix α α ℝ) (B B' : Matrix β β ℝ) : A ⊗ₖ (B - B') = A ⊗ₖ B - A ⊗ₖ B' := ext fun _ _ => mul_sub ..
  have upper (x) := add_nonneg (nn a1 (b2.add b3) x) (nn (a2.add a3) b1 x)
  --> upper : ∀ (x : α × β → ℝ), 0 ≤ qf (kroneckerMap (fun x1 x2 => x1 * x2) (diagonal r - A) (diagonal s + B - diagonal k + diagonal k)) x + qf (kroneckerMap (fun x1 x2 => x1 * x2) (diagonal r + A - diagonal g + diagonal g) (diagonal s - B)) x
  have lower (x) := add_nonneg (nn a1 b1 x) (add_nonneg (nn a2 (b2.add b3) x) (nn a3 b2 x))
  --> lower : ∀ (x : α × β → ℝ), 0 ≤ qf (kroneckerMap (fun x1 x2 => x1 * x2) (diagonal r - A) (diagonal s - B)) x + (qf (kroneckerMap (fun x1 x2 => x1 * x2) (diagonal r + A - diagonal g) (diagonal s + B - diagonal k + diagonal k)) x + qf (kroneckerMap (fun x1 x2 => x1 * x2) (diagonal g) (diagonal s + B - diagonal k)) x)
  simp only [left, right, add_kronecker, kronecker_add, qf_add, qf_sub, diagonal_kronecker_diagonal, qf_diag] at upper lower
  refine ⟨by rw [← kroneckerMap_transpose, hA.symm, hB.symm], fun p => by positivity [hA.nn p.1, hB.nn p.2], fun x => by linarith [upper x], fun x => ?_⟩
  --> x : α × β → ℝ  ⊢ ∑ a, x a ^ 2 * (g a.1 * k a.2 / 2) ≤ ∑ a, x a ^ 2 * (r a.1 * s a.2) + qf … x
  simp only [← mul_div_assoc, ← sum_div]
  --> ⊢ (∑ i, x i ^ 2 * (g i.1 * k i.2)) / 2 ≤ …
  linarith [lower x]

end Within

def Bounded (U : Matrix α β ℝ) (d : α → ℝ) (c : ℝ) : Prop := ∀ x, ∑ a, (U *ᵥ x) a ^ 2 * d a ≤ ∑ b, x b ^ 2 * c

variable {U : Matrix α β ℝ} {V : Matrix γ δ ℝ}

lemma Bounded.scale (h : Bounded U d c) (nn : 0 ≤ ρ) : Bounded U (fun a => d a * ρ) (c * ρ) := fun x => by
  --> ⊢ ∑ a, (U *ᵥ x) a ^ 2 * (fun a => d a * ρ) a ≤ ∑ b, x b ^ 2 * (c * ρ)
  simpa only [sum_mul, mul_assoc] using mul_le_mul_of_nonneg_right (h x) nn

lemma Bounded.mul (h : Bounded U d 1) (nn : 0 ≤ ρ) : Bounded U (fun a => d a * ρ) ρ := by simpa only [one_mul] using h.scale nn

lemma Bounded.kron {m : α → γ → ℝ} (hU : Bounded U d c) (hV : ∀ a, Bounded V (m a) (d a)) : Bounded (U ⊗ₖ V) (fun p => m p.1 p.2) c := fun x => calc
  _ = ∑ a, ∑ σ, (V *ᵥ fun t => (U *ᵥ fun b => x (b, t)) a) σ ^ 2 * m a σ := by
    rw [Fintype.sum_prod_type]
    --> ⊢ ∑ x_1, ∑ y, … (x_1, y) ^ 2 * (fun p => m p.1 p.2) (x_1, y) = …
    simp only [mulVec, dotProduct, Fintype.sum_prod_type_right, kronecker_apply, mul_sum, mul_assoc, mul_left_comm (U ..) (V ..)]
  _ ≤ _ := sum_le_sum fun a _ => hV a _
  _ ≤ _ := sum_comm.trans_le (sum_le_sum fun t _ => hU _)
  _ = _ := by rw [Fintype.sum_prod_type_right]

lemma Bounded.reindex (h : Bounded U d c) (e : γ ≃ β) : Bounded (U.submatrix id e) d c := fun x => by
  --> ⊢ ∑ a, (U.submatrix id ⇑e *ᵥ x) a ^ 2 * d a ≤ ∑ b, x b ^ 2 * c
  rw [submatrix_mulVec_equiv, ← e.symm.sum_comp]
  --> ⊢ ∑ a, ((U *ᵥ x ∘ ⇑e.symm) ∘ id) a ^ 2 * d a ≤ ∑ i, x (e.symm i) ^ 2 * c
  exact h _

lemma Bounded.square (h : Bounded U d 1) (nn : ∀ a, 0 ≤ d a) : Bounded (U ⊗ₖ U) (fun p => d p.1 * d p.2) 1 :=
  h.kron (m := fun a b => d a * d b) fun a => by simpa only [one_mul, mul_comm (d a)] using h.mul (nn a)

lemma two_dot_le (pos : ∀ a, 0 < d a) (x y : α → ℝ) : 2 * (y ⬝ᵥ x) ≤ ∑ a, y a ^ 2 / d a + ∑ a, x a ^ 2 * d a := by
  rw [dotProduct, mul_sum, ← sum_add_distrib]
  --> ⊢ ∑ i, 2 * (y i * x i) ≤ ∑ x_1, (y x_1 ^ 2 / d x_1 + x x_1 ^ 2 * d x_1)
  refine sum_le_sum fun a _ => ?_
  --> a : α;  x✝ : a ∈ univ  ⊢ 2 * (y a * x a) ≤ y a ^ 2 / d a + x a ^ 2 * d a
  rw [← sub_le_iff_le_add, le_div_iff₀ (pos a)]
  --> ⊢ (2 * (y a * x a) - x a ^ 2 * d a) * d a ≤ y a ^ 2
  linarith [sq_nonneg (y a - x a * d a)]

lemma Bounded.of_schur (nn : ∀ a, 0 ≤ d a) (c0 : 0 < c) (pos : ∀ a, 0 < u a) (h : ∀ a, ∑ b, |(U * Uᵀ) a b| * (d b * u b) ≤ c * u a) : Bounded U d c := by
  intro x
  --> x : β → ℝ  ⊢ ∑ a, (U *ᵥ x) a ^ 2 * d a ≤ ∑ b, x b ^ 2 * c
  have test := schur (A := (Uᵀ * diagonal d)ᵀ * (Uᵀ * diagonal d)) (d := fun a => d a * c) (fun a b => dotProduct_comm ..) pos (fun a => ?_) (U *ᵥ x)
  --> test : |qf ((Uᵀ * diagonal d)ᵀ * (Uᵀ * diagonal d)) (U *ᵥ x)| ≤ ∑ a, (U *ᵥ x) a ^ 2 * (d a * c)
  · have := two_dot_le (fun _ => c0) x ((Uᵀ * diagonal d) *ᵥ U *ᵥ x)
    --> this : 2 * (Uᵀ * diagonal d) *ᵥ U *ᵥ x ⬝ᵥ x ≤ ∑ a, ((Uᵀ * diagonal d) *ᵥ U *ᵥ x) a ^ 2 / c + ∑ a, x a ^ 2 * c
    have e : (Uᵀ * diagonal d) *ᵥ U *ᵥ x ⬝ᵥ x = ∑ a, (U *ᵥ x) a ^ 2 * d a := by rw [← qf_diag, ← qf_conj, qf, mulVec_mulVec, dotProduct_comm]
    simp only [qf_gram, ← mul_assoc, ← sum_mul] at test
    --> test : |∑ a, ((Uᵀ * diagonal d) *ᵥ U *ᵥ x) a ^ 2| ≤ (∑ i, (U *ᵥ x) i ^ 2 * d i) * c
    rw [e, ← sum_div] at this
    --> this : 2 * ∑ a, (U *ᵥ x) a ^ 2 * d a ≤ (∑ i, ((Uᵀ * diagonal d) *ᵥ U *ᵥ x) i ^ 2) / c + ∑ a, x a ^ 2 * c
    linarith [(div_le_iff₀ c0).2 (abs_le.1 test).2]
  --> a : α  ⊢ ∑ b, |((Uᵀ * diagonal d)ᵀ * (Uᵀ * diagonal d)) a b| * u b ≤ d a * c * u a
  · rw [transpose_mul, Matrix.mul_assoc, ← Matrix.mul_assoc Uᵀᵀ]
    --> ⊢ ∑ b, |((diagonal d)ᵀ * (Uᵀᵀ * Uᵀ * diagonal d)) a b| * u b ≤ d a * c * u a
    simpa [abs_of_nonneg (nn _), mul_assoc, mul_sum] using mul_le_mul_of_nonneg_left (h a) (nn a)

lemma Bounded.dual (h : Bounded U d 1) (pos : ∀ a, 0 < d a) (y) : ∑ b, (Uᵀ *ᵥ y) b ^ 2 ≤ ∑ a, y a ^ 2 / d a := by
  have := two_dot_le pos (U *ᵥ Uᵀ *ᵥ y) y
  --> this : 2 * y ⬝ᵥ U *ᵥ Uᵀ *ᵥ y ≤ ∑ a, y a ^ 2 / d a + ∑ a, (U *ᵥ Uᵀ *ᵥ y) a ^ 2 * d a
  rw [dotProduct_mulVec, ← mulVec_transpose, dot_self] at this
  --> this : 2 * ∑ a, (Uᵀ *ᵥ y) a ^ 2 ≤ ∑ a, y a ^ 2 / d a + ∑ a, (U *ᵥ Uᵀ *ᵥ y) a ^ 2 * d a
  linarith [(h (Uᵀ *ᵥ y)).trans_eq (sum_mul ..).symm]

def Gapped (A : Matrix α α ℝ) (ρ : ℝ) : Prop := ∃ v, ∀ x, -qf A x ≤ ∑ a, x a ^ 2 * ρ ∧ (v ⬝ᵥ x = 0 → qf A x ≤ ∑ a, x a ^ 2 * ρ)

lemma Within.gapped (h : Within A r g) (hU : Bounded U d ρ) (o : α) (rest : ∀ a ≠ o, r a ≤ d a) (top : r o ≤ d o + g o) : Gapped (Uᵀ * A * U) ρ := by
  refine ⟨U o, fun x => ?_⟩
  --> x : β → ℝ
  --> ⊢ -qf (Uᵀ * A * U) x ≤ ∑ a, x a ^ 2 * ρ ∧ (U o ⬝ᵥ x = 0 → qf (Uᵀ * A * U) x ≤ ∑ a, x a ^ 2 * ρ)
  rw [qf_conj]
  --> ⊢ -qf A (U *ᵥ x) ≤ ∑ a, x a ^ 2 * ρ ∧ (U o ⬝ᵥ x = 0 → qf A (U *ᵥ x) ≤ ∑ a, x a ^ 2 * ρ)
  refine ⟨le_trans ?_ (hU x), fun zero : (U *ᵥ x) o = 0 => (h.upper _).trans ((sum_le_sum fun a _ => ?_).trans (hU x))⟩
  --> ⊢ -qf A (U *ᵥ x) ≤ ∑ a, (U *ᵥ x) a ^ 2 * d a
  · have all (a) : r a ≤ d a + g a := if e : a = o then e ▸ top else le_add_of_le_of_nonneg (rest a e) (h.nn a)
    have := sum_le_sum (s := univ) fun a _ => mul_le_mul_of_nonneg_left (all a) (sq_nonneg ((U *ᵥ x) a))
    --> this : ∑ i, (U *ᵥ x) i ^ 2 * r i ≤ ∑ i, (U *ᵥ x) i ^ 2 * (d i + g i)
    simp only [mul_add, sum_add_distrib] at this
    --> this : ∑ i, (U *ᵥ x) i ^ 2 * r i ≤ ∑ x_1, (U *ᵥ x) x_1 ^ 2 * d x_1 + ∑ x_1, (U *ᵥ x) x_1 ^ 2 * g x_1
    linarith [h.lower (U *ᵥ x)]
  --> zero : (U *ᵥ x) o = 0;  a : α;  x✝ : a ∈ univ  ⊢ (U *ᵥ x) a ^ 2 * r a ≤ (U *ᵥ x) a ^ 2 * d a
  · by_cases e : a = o
    --> e : a = o
    · simp [e, zero]
    --> e : ¬a = o
    · grw [rest a e]

lemma Gapped.smul {ρ'} (h : Gapped A ρ) (nn : 0 ≤ c) (le : c * ρ ≤ ρ') : Gapped (c • A) ρ' := by
  refine h.imp fun v h x => ?_
  --> v : α → ℝ;  h : ∀ (x : α → ℝ), -qf A x ≤ ∑ a, x a ^ 2 * ρ ∧ (v ⬝ᵥ x = 0 → qf A x ≤ ∑ a, x a ^ 2 * ρ)
  --> x : α → ℝ  ⊢ -qf (c • A) x ≤ ∑ a, x a ^ 2 * ρ' ∧ (v ⬝ᵥ x = 0 → qf (c • A) x ≤ ∑ a, x a ^ 2 * ρ')
  have scale {t} (h : t ≤ ∑ a, x a ^ 2 * ρ) : c * t ≤ ∑ a, x a ^ 2 * ρ' := by grw [h, ← sum_mul, ← sum_mul, mul_left_comm, le]
  rw [qf_smul, ← mul_neg]
  --> ⊢ c * -qf A x ≤ ∑ a, x a ^ 2 * ρ' ∧ (v ⬝ᵥ x = 0 → c * qf A x ≤ ∑ a, x a ^ 2 * ρ')
  exact ⟨scale (h x).1, fun e => scale ((h x).2 e)⟩

theorem Gapped.gap [Nonempty α] (h : Gapped A ρ) (symm : Aᵀ = A) (x) : ∃ i, (spec symm x).Gap i ρ := by
  obtain ⟨v, h⟩ := h
  --> v : α → ℝ;  h : ∀ (x : α → ℝ), -qf A x ≤ ∑ a, x a ^ 2 * ρ ∧ (v ⬝ᵥ x = 0 → qf A x ≤ ∑ a, x a ^ 2 * ρ)
  change ∃ i, ∀ j ≠ i, |(eig symm).ev j| ≤ ρ
  generalize eig symm = E
  --> E : Eig A  ⊢ ∃ i, ∀ (j : α), j ≠ i → |E.ev j| ≤ ρ
  have form (y) : qf A (E.Uᵀ *ᵥ y) = ∑ i, y i ^ 2 * E.ev i := by simpa using E.qf_back y 1
  have norm (y) : ∑ a, (E.Uᵀ *ᵥ y) a ^ 2 * ρ = ∑ i, y i ^ 2 * ρ := by rw [← sum_mul, ← qf_gram]; /-> ⊢ qf (E.Uᵀᵀ * E.Uᵀ) y * ρ = ∑ i, y i ^ 2 * ρ -/ simp [E.orth, qf, dot_self, sum_mul]
  replace h (y) := h (E.Uᵀ *ᵥ y)
  --> h : ∀ (y : α → ℝ), -qf A (E.Uᵀ *ᵥ y) ≤ ∑ a, (E.Uᵀ *ᵥ y) a ^ 2 * ρ ∧ (v ⬝ᵥ E.Uᵀ *ᵥ y = 0 → qf A (E.Uᵀ *ᵥ y) ≤ ∑ a, (E.Uᵀ *ᵥ y) a ^ 2 * ρ)
  simp only [form, norm, dotProduct_mulVec] at h
  --> h : ∀ (y : α → ℝ), -∑ i, y i ^ 2 * E.ev i ≤ ∑ i, y i ^ 2 * ρ ∧ (v ᵥ* E.Uᵀ ⬝ᵥ y = 0 → ∑ i, y i ^ 2 * E.ev i ≤ ∑ i, y i ^ 2 * ρ)
  generalize v ᵥ* E.Uᵀ = w at h
  --> w : α → ℝ;  h : ∀ (y : α → ℝ), … ∧ (w ⬝ᵥ y = 0 → …)
  obtain ⟨i, top⟩ := Finite.exists_max E.ev
  --> i : α;  top : ∀ (x : α), E.ev x ≤ E.ev i
  refine ⟨i, fun j ne => ?_⟩
  --> j : α;  ne : j ≠ i
  obtain ⟨lower, upper⟩ : -E.ev j ≤ ρ ∧ (w j = 0 → E.ev j ≤ ρ) := by simpa [Pi.single_apply] using h (Pi.single j 1)
  refine abs_le'.2 ⟨if zero : w j = 0 then upper zero else ?_, lower⟩
  --> zero : ¬w j = 0  ⊢ E.ev j ≤ ρ
  have := (h (Pi.single i (w j) - Pi.single j (w i))).2 (by simp [mul_comm])
  --> this : ∑ i_1, (Pi.single i (w j) - Pi.single j (w i)) i_1 ^ 2 * E.ev i_1 ≤ ∑ i_1, (Pi.single i (w j) - Pi.single j (w i)) i_1 ^ 2 * ρ
  iterate 2 rw [Fintype.sum_eq_add j i ne (by simp +contextual)] at this
  --> this : … j ^ 2 * E.ev j + … i ^ 2 * E.ev i ≤ (Pi.single i (w j) - Pi.single j (w i)) j ^ 2 * ρ + (Pi.single i (w j) - Pi.single j (w i)) i ^ 2 * ρ
  simp [ne, ne.symm] at this
  --> this : w i ^ 2 * E.ev j + w j ^ 2 * E.ev i ≤ w i ^ 2 * ρ + w j ^ 2 * ρ
  nlinarith [top j, sq_pos_of_ne_zero zero, sq_nonneg (w i)]

variable {S χ : Type} [Fintype S] [DecidableEq S] [Fintype χ] [DecidableEq χ]

def mix (Q : Matrix α S ℝ) (B : S → Matrix χ χ ℝ) (σ : α) : Matrix χ χ ℝ := ∑ s, Q σ s • B s

variable {Q : Matrix α S ℝ} {w : α → ℝ} {B : S → Matrix χ χ ℝ} {U : Matrix χ χ ℝ} {d : χ → ℝ} {t g : S → χ → ℝ} {o : χ}

lemma mix_apply (σ a b) : mix Q B σ a b = ∑ s, Q σ s * B s a b := Matrix.sum_apply ..

lemma mix_conj (U V : Matrix χ χ ℝ) (σ) : mix Q (fun s => U * B s * V) σ = U * mix Q B σ * V := by simp [mix, mul_sum, sum_mul]

lemma extd_apply (u p q) : extd Q w B u p q = ∑ σ, w σ * mix Q B σ p.1 q.1 * (Q σ u * (Q σ p.2 * Q σ q.2)) := by
  simp only [extd, TT, Matrix.sum_apply, kroneckerMap_apply, site_apply, mix_apply, mul_sum, sum_mul]
  --> ⊢ ∑ c, ∑ i, B c p.1 q.1 * (w i * (Q i c * Q i u) * (Q i p.2 * Q i q.2)) = ∑ x, ∑ i, w x * (Q x i * B i p.1 q.1) * (Q x u * (Q x p.2 * Q x q.2))
  exact sum_comm.trans (sum_congr rfl fun _ _ => sum_congr rfl fun _ _ => by ring)

theorem narrow_gap (h : ∀ s, Within (B s) (fun a => d a * t s a) (g s)) (hU : Bounded U d 1) (pos : ∀ a, 0 < d a) (ρ0 : 0 ≤ ρ) (s) (top : 1.5 * d o ≤ g s o)
    (test : ∀ a b, ∑ s, t s a * t s b ≤ ρ + if (a, b) = (o, o) then 1 else 0) : Gapped (TT (fun s => Uᵀ * B s * U) fun s => Uᵀ * B s * U) ρ := by
  have bound (a b) := mul_le_mul_of_nonneg_left (test a b) (mul_pos (pos a) (pos b)).le
  --> bound : ∀ (a b : χ), d a * d b * ∑ s, t s a * t s b ≤ d a * d b * (ρ + if (a, b) = (o, o) then 1 else 0)
  simp only [mul_sum, mul_mul_mul_comm (d _) (d _)] at bound
  --> bound : ∀ (a b : χ), ∑ x, d a * t x a * (d b * t x b) ≤ d a * d b * (ρ + if (a, b) = (o, o) then 1 else 0)
  rw [TT_conj]
  --> ⊢ Gapped ((kroneckerMap (fun x1 x2 => x1 * x2) U U)ᵀ * TT B B * kroneckerMap (fun x1 x2 => x1 * x2) U U) ρ
  refine (Within.sum fun s => (h s).kron (h s)).gapped ((hU.square fun a => (pos a).le).mul ρ0) (o, o) (fun p ne => by simpa [ne] using bound p.1 p.2) ((bound o o).trans ?_)
  --> ⊢ d o * d o * (ρ + if (o, o) = (o, o) then 1 else 0) ≤ d (o, o).1 * d (o, o).2 * ρ + ∑ s, g s (o, o).1 * g s (o, o).2 / 2
  have := le_sum (fun s => g s o * g s o / 2) (fun s => by positivity [(h s).nn o]) s
  --> this : g s o * g s o / 2 ≤ ∑ j, g j o * g j o / 2
  rw [if_pos rfl]
  --> ⊢ d o * d o * (ρ + 1) ≤ d (o, o).1 * d (o, o).2 * ρ + ∑ s, g s (o, o).1 * g s (o, o).2 / 2
  nlinarith [pos o]

lemma block_conj (U : Matrix α β ℝ) (V : Matrix γ δ ℝ) (A : γ → Matrix α α ℝ) (p q) :
    ((U ⊗ₖ V)ᵀ * blockDiagonal A * U ⊗ₖ V) p q = ∑ σ, (Uᵀ * A σ * U) p.1 q.1 * (V σ p.2 * V σ q.2) := by
  simp only [mul_apply, Fintype.sum_prod_type_right, blockDiagonal_apply, transpose_apply, kroneckerMap_apply, mul_ite, mul_zero, sum_ite_irrel,
    sum_const_zero, sum_ite_eq', mem_univ, if_true, sum_mul]
  --> ⊢ ∑ x, ∑ x_1, ∑ x_2, U x_2 p.1 * V x p.2 * A x x_2 x_1 * (U x_1 q.1 * V x q.2) = ∑ x, ∑ x_1, ∑ i, U i p.1 * A x i x_1 * U x_1 q.1 * (V x p.2 * V x q.2)
  exact sum_congr rfl fun _ _ => sum_congr rfl fun _ _ => sum_congr rfl fun _ _ => by ring

lemma Within.block {A : β → Matrix α α ℝ} {r g : β → α → ℝ} (h : ∀ s, Within (A s) (r s) (g s)) : Within (blockDiagonal A) (fun p => r p.2 p.1) fun p => g p.2 p.1 := by
  have form (x) : qf (blockDiagonal A) x = ∑ s, qf (A s) fun a => x (a, s) := by simp [qf_eq, Fintype.sum_prod_type_right, blockDiagonal_apply]
  refine ⟨by simp [(h _).symm], fun p => (h _).nn _, fun x => ?_, fun x => ?_⟩ <;> simp only [form, Fintype.sum_prod_type_right, ← sum_add_distrib]
  --> x : α × β → ℝ  ⊢ (∑ s, qf (A s) fun a => x (a, s)) ≤ ∑ x_1, ∑ x_2, x (x_2, x_1) ^ 2 * r x_1 x_2
  exacts [sum_le_sum fun s _ => (h s).upper _, sum_le_sum fun s _ => (h s).lower _]

lemma wide_eq : TT (extd Q w fun s => Uᵀ * B s * U) (extd Q w fun s => Uᵀ * B s * U) =
    letI V := ((U ⊗ₖ U) ⊗ₖ (Q ⊗ₖ Q)).submatrix id (Equiv.prodProdProdComm χ S χ S)
    Vᵀ * blockDiagonal (fun σ : α × α => (w σ.1 * w σ.2 * (Q * Qᵀ) σ.1 σ.2) • mix Q B σ.1 ⊗ₖ mix Q B σ.2) * V := by
  ext p q
  --> p q : (χ × S) × χ × S
  --> ⊢ TT (extd Q w fun s => Uᵀ * B s * U) (extd Q w fun s => Uᵀ * B s * U) p q = (… * …) p q
  refine .trans ?_ (block_conj (U ⊗ₖ U) (Q ⊗ₖ Q) ..).symm
  --> ⊢ … = ∑ σ, (…ᵀ * … * kroneckerMap (fun x1 x2 => x1 * x2) U U) ((Equiv.prodProdProdComm χ S χ S) p).1 ((Equiv.prodProdProdComm χ S χ S) q).1 * (kroneckerMap (fun x1 x2 => x1 * x2) Q Q σ ((Equiv.prodProdProdComm χ S χ S) p).2 * kroneckerMap (fun x1 x2 => x1 * x2) Q Q σ ((Equiv.prodProdProdComm χ S χ S) q).2)
  simp only [Matrix.mul_smul, Matrix.smul_mul, ← kroneckerMap_transpose, ← mul_kronecker_mul, ← mix_conj]
  --> ⊢ … = ∑ x, ((w x.1 * w x.2 * (Q * Qᵀ) x.1 x.2) • kroneckerMap (fun x1 x2 => x1 * x2) (mix Q (fun s => Uᵀ * B s * U) x.1) (mix Q (fun s => Uᵀ * B s * U) x.2)) … … * (kroneckerMap (fun x1 x2 => x1 * x2) Q Q x … * kroneckerMap (fun x1 x2 => x1 * x2) Q Q x …)
  simp only [TT, Matrix.sum_apply, kroneckerMap_apply, extd_apply, sum_mul_sum]
  --> ⊢ ∑ c, ∑ i, ∑ j, w i * mix Q (fun s => Uᵀ * B s * U) i p.1.1 q.1.1 * (Q i c * (Q i p.1.2 * Q i q.1.2)) * (w j * mix Q (fun s => Uᵀ * B s * U) j p.2.1 q.2.1 * (Q j c * (Q j p.2.2 * Q j q.2.2))) = ∑ x, … * (Q x.1 ….1 * Q x.2 ((Equiv.prodProdProdComm χ S χ S) p).2.2 * (Q x.1 ….1 * Q x.2 ((Equiv.prodProdProdComm χ S χ S) q).2.2))
  simp only [Fintype.sum_prod_type, Matrix.smul_apply, kroneckerMap_apply, smul_eq_mul, mul_apply (M := Q), mul_sum, sum_mul, sum_comm (γ := S) (α := α),
    transpose_apply, Equiv.prodProdProdComm_apply]
  --> ⊢ ∑ x, ∑ y, ∑ x_1, w x * mix Q (fun s => Uᵀ * B s * U) x p.1.1 q.1.1 * (Q x x_1 * (Q x p.1.2 * Q x q.1.2)) * (w y * mix Q (fun s => Uᵀ * B s * U) y p.2.1 q.2.1 * (Q y x_1 * (Q y p.2.2 * Q y q.2.2))) = ∑ x, ∑ x_1, ∑ x_2, w x * w x_1 * (Q x x_2 * Q x_1 x_2) * (mix Q (fun s => Uᵀ * B s * U) x p.1.1 q.1.1 * mix Q (fun s => Uᵀ * B s * U) x_1 p.2.1 q.2.1) * (Q x p.1.2 * Q x_1 p.2.2 * (Q x q.1.2 * Q x_1 q.2.2))
  exact sum_congr rfl fun _ _ => sum_congr rfl fun _ _ => sum_congr rfl fun _ _ => by ring

def coupling (K : Matrix α α ℝ) (x y : α → ℝ) (z : α) (σ : α × α) (isTop : Prop) [Decidable isTop] : ℝ :=
  if isTop ∧ σ = (z, z) then 0 else x σ.1 * y σ.2 * K σ.1 σ.2

theorem wide_gap {W : χ → α → ℝ} (h : ∀ s, Within (B s) (fun a => d a * t s a) (g s)) (hU : Bounded U d 1) (pos : ∀ a, 0 < d a) (ρ0 : 0 < ρ)
    (w0 : ∀ σ, 0 ≤ w σ) (t0 : ∀ s a, 0 ≤ t s a) (K0 : ∀ σ τ, 0 ≤ (Q * Qᵀ) σ τ) (hW : ∀ a σ, w σ * ∑ s, |Q σ s| * t s a ≤ W a σ)
    (z s) (top : d o * W o z ≤ 0.7 * (w z * (Q z s * g s o)))
    (test : ∀ p : χ × χ, ∃ u : α × α → ℝ, (∀ σ, 0 < u σ) ∧
      ∀ σ, ∑ τ, (Q * Qᵀ) σ.1 τ.1 * (Q * Qᵀ) σ.2 τ.2 * (coupling (Q * Qᵀ) (W p.1) (W p.2) z τ (p = (o, o)) * u τ) ≤ ρ * u σ) :
    Gapped (TT (extd Q w fun s => Uᵀ * B s * U) (extd Q w fun s => Uᵀ * B s * U)) ρ := by
  have nn (a σ) : 0 ≤ w σ * ∑ s, |Q σ s| * t s a := mul_nonneg (w0 σ) (sum_nonneg fun s _ => by positivity [t0 s a])
  have W0 (a σ) := (nn a σ).trans (hW a σ)
  --> W0 : ∀ (a : χ) (σ : α), 0 ≤ W a σ
  have weight (σ τ) := mul_nonneg (mul_nonneg (w0 σ) (w0 τ)) (K0 σ τ)
  --> weight : ∀ (σ τ : α), 0 ≤ w σ * w τ * (Q * Qᵀ) σ τ
  have field (σ) := Within.sum fun s => (h s).smul (Q σ s)
  --> field : ∀ (σ : α), Within (∑ s, Q σ s • B s) (fun a => ∑ s, |Q σ s| * (d a * t s a)) fun a => ∑ s, max (Q σ s) 0 * g s a
  have fibre (p : χ × χ) : Bounded (Q ⊗ₖ Q) (fun σ => coupling (Q * Qᵀ) (W p.1) (W p.2) z σ (p = (o, o)) * (d p.1 * d p.2)) (d p.1 * d p.2 * ρ) := by
    obtain ⟨u, u0, test⟩ := test p
    --> u : α × α → ℝ;  u0 : ∀ (σ : α × α), 0 < u σ
    --> test : ∀ (σ : α × α), ∑ τ, (Q * Qᵀ) σ.1 τ.1 * (Q * Qᵀ) σ.2 τ.2 * (coupling (Q * Qᵀ) (W p.1) (W p.2) z τ (p = (o, o)) * u τ) ≤ ρ * u σ
    refine mul_comm ρ _ ▸ (Bounded.of_schur (fun σ => ?_) ρ0 u0 fun σ => ?_).scale (mul_pos (pos _) (pos _)).le
    --> σ : α × α  ⊢ 0 ≤ coupling (Q * Qᵀ) (W p.1) (W p.2) z σ (p = (o, o))
    · exact ite_nonneg le_rfl (mul_nonneg (mul_nonneg (W0 ..) (W0 ..)) (K0 ..))
    --> σ : α × α
    --> ⊢ ∑ b, |(kroneckerMap (fun x1 x2 => x1 * x2) Q Q * …ᵀ) σ b| * (coupling (Q * Qᵀ) (W p.1) (W p.2) z b (p = (o, o)) * u b) ≤ ρ * u σ
    · simpa only [← kroneckerMap_transpose, ← mul_kronecker_mul, kroneckerMap_apply, abs_mul, abs_of_nonneg (K0 _ _)] using test σ
  have bound (a b σ τ) : |w σ * w τ * (Q * Qᵀ) σ τ| * ((∑ s, |Q σ s| * (d a * t s a)) * ∑ s, |Q τ s| * (d b * t s b)) ≤ W a σ * W b τ * (Q * Qᵀ) σ τ * (d a * d b) := by
    simp only [abs_of_nonneg (weight σ τ), mul_left_comm |Q _ _| (d _), ← mul_sum]
    --> ⊢ w σ * w τ * (Q * Qᵀ) σ τ * ((d a * ∑ i, |Q σ i| * t i a) * (d b * ∑ i, |Q τ i| * t i b)) ≤ …
    linarith [mul_le_mul_of_nonneg_right (mul_le_mul (hW a σ) (hW b τ) (nn ..) (W0 ..)) (mul_nonneg (K0 σ τ) (mul_pos (pos a) (pos b)).le)]
  have whole := ((hU.square fun a => (pos a).le).mul ρ0.le).kron fibre
  --> whole : Bounded (kroneckerMap (fun x1 x2 => x1 * x2) (kroneckerMap (fun x1 x2 => x1 * x2) U U) (kroneckerMap (fun x1 x2 => x1 * x2) Q Q)) (fun p => coupling (Q * Qᵀ) (W p.1.1) (W p.1.2) z p.2 (p.1 = (o, o)) * (d p.1.1 * d p.1.2)) ρ
  rw [wide_eq]
  refine (Within.block fun σ : α × α => ((field σ.1).kron (field σ.2)).smul _).gapped (whole.reindex _) ((o, o), z, z) (fun p ne => ?_) ((bound ..).trans ?_)
  --> p : (χ × χ) × α × α;  ne : p ≠ ((o, o), z, z)
  --> ⊢ |w p.2.1 * w p.2.2 * (Q * Qᵀ) p.2.1 p.2.2| * ((∑ s, |Q p.2.1 s| * (d p.1.1 * t s p.1.1)) * ∑ s, |Q p.2.2 s| * (d p.1.2 * t s p.1.2)) ≤ coupling (Q * Qᵀ) (W p.1.1) (W p.1.2) z p.2 (p.1 = (o, o)) * (d p.1.1 * d p.1.2)
  · rw [coupling, if_neg (Prod.ext_iff.not.1 ne)]
    --> ⊢ … ≤ W p.1.1 p.2.1 * W p.1.2 p.2.2 * (Q * Qᵀ) p.2.1 p.2.2 * (d p.1.1 * d p.1.2)
    exact bound ..
  · replace top : d o * W o z ≤ 0.7 * (w z * ∑ s, max (Q z s) 0 * g s o) := by
      have := w0 z
      --> this : 0 ≤ w z
      have := (h s).nn o
      --> this : 0 ≤ g s o
      grw [top, ← le_sum _ (fun s => mul_nonneg (le_max_right ..) ((h s).nn o)) s, ← le_max_left]
    simp only [coupling, and_self, if_true, max_eq_left (weight z z)]
    --> ⊢ W o z * W o z * (Q * Qᵀ) z z * (d o * d o) ≤ 0 * (d o * d o) + w z * w z * (Q * Qᵀ) z z * (((∑ x, max (Q z x) 0 * g x o) * ∑ x, max (Q z x) 0 * g x o) / 2)
    linarith [mul_le_mul_of_nonneg_right (pow_le_pow_left₀ (mul_nonneg (pos o).le (W0 o z)) top 2) (K0 z z), mul_nonneg (sq_nonneg (d o * W o z)) (K0 z z)]

end
end Ising

end

section -- T.Residual


/-! The variances of the narrow strips, from the residuals of the equations for a fixed point. -/
namespace Ising
open Finset Matrix Matrix.Norms.Frobenius
noncomputable section
set_option maxHeartbeats 200000
set_option autoImplicit false
variable {α β γ δ S χ : Type} [Fintype α] [DecidableEq α] [Fintype β] [DecidableEq β] [Fintype γ] [DecidableEq γ] [Fintype δ] [DecidableEq δ]
  [Fintype S] [DecidableEq S] [Fintype χ] [DecidableEq χ]

lemma frobenius_sq (A : Matrix α β ℝ) : ‖A‖ ^ 2 = ∑ a, ∑ b, A a b ^ 2 := by
  rw [frobenius_norm_def, ← Real.sqrt_eq_rpow, Real.sq_sqrt (by positivity)]
  simp

lemma fro_self (A : Matrix α β ℝ) : fro A A = ‖A‖ ^ 2 := by rw [frobenius_sq]; /-> ⊢ fro A A = ∑ a, ∑ b, A a b ^ 2 -/ simp only [fro, sq]

lemma fro_sub (A B : Matrix α β ℝ) : ‖A - B‖ ^ 2 = fro A A - 2 * fro A B + fro B B := by
  simp only [frobenius_sq, Matrix.sub_apply, sub_sq, fro, sum_add_distrib, sum_sub_distrib, mul_sum, mul_assoc, ← sq]

lemma fro_product (A : Matrix α β ℝ) (B : Matrix β γ ℝ) : fro (A * B) (A * B) = fro (Aᵀ * A) (B * Bᵀ) := by
  rw [fro_eq', fro_eq, transpose_mul, Matrix.mul_assoc, trace_mul_comm]
  --> ⊢ (Aᵀ * (A * B) * Bᵀ).trace = (Aᵀ * A * (B * Bᵀ)ᵀ).trace
  simp [Matrix.mul_assoc]

def Below (V : Matrix α χ ℝ) (P : Matrix β χ ℝ) : Prop := ∀ x, ∑ a, (V *ᵥ x) a ^ 2 ≤ ∑ b, (P *ᵥ x) b ^ 2

section
variable {V : Matrix α χ ℝ} {P : Matrix β χ ℝ} (h : Below V P)
include h

lemma Below.left (A : Matrix χ γ ℝ) : ‖V * A‖ ≤ ‖P * A‖ := by
  refine le_of_sq_le_sq ?_ (norm_nonneg _)
  --> ⊢ ‖V * A‖ ^ 2 ≤ ‖P * A‖ ^ 2
  simp only [frobenius_sq, sum_comm (α := γ)]
  --> ⊢ ∑ y, ∑ x, (V * A) x y ^ 2 ≤ ∑ y, ∑ x, (P * A) x y ^ 2
  exact sum_le_sum fun c _ => h (A · c)

lemma Below.right (A : Matrix γ χ ℝ) : ‖A * Vᵀ‖ ≤ ‖A * Pᵀ‖ := by
  rw [← frobenius_norm_transpose, ← frobenius_norm_transpose (A * Pᵀ)]
  --> ⊢ ‖(A * Vᵀ)ᵀ‖ ≤ ‖(A * Pᵀ)ᵀ‖
  simpa only [transpose_mul, transpose_transpose] using h.left Aᵀ

lemma Below.both (A : Matrix χ χ ℝ) : ‖V * A * Vᵀ‖ ≤ ‖P * A * Pᵀ‖ := (h.right _).trans (by simpa only [Matrix.mul_assoc] using h.left _)
end

def stack (A : S → Matrix χ χ ℝ) : Matrix (χ × S) χ ℝ := of fun p => A p.2 p.1

def blocks (A : S → S → Matrix χ χ ℝ) : Matrix (χ × S) (χ × S) ℝ := of fun p q => A p.2 q.2 p.1 q.1

lemma fro_stack (A B : S → Matrix χ χ ℝ) : fro (stack A) (stack B) = ∑ s, fro (A s) (B s) := Fintype.sum_prod_type_right _

lemma norm_stack (A : S → Matrix χ χ ℝ) : ‖stack A‖ ^ 2 = ∑ s, ‖A s‖ ^ 2 := by simp only [← fro_self, fro_stack]

lemma norm_blocks (A : S → S → Matrix χ χ ℝ) : ‖blocks A‖ ^ 2 = ∑ s, ∑ t, ‖A s t‖ ^ 2 := by
  simp only [frobenius_sq, Fintype.sum_prod_type_right, blocks, of_apply, sum_comm (γ := χ) (α := S)]

def sandwich (d : χ → ℝ) (A : Matrix χ χ ℝ) : ℝ := ‖diagonal d * A * diagonal d‖

lemma sandwich_sq (d : χ → ℝ) (A) : sandwich d A ^ 2 = ∑ a, ∑ b, (d a * A a b * d b) ^ 2 := by simp [sandwich, frobenius_sq]

lemma qf_le_sandwich {d : χ → ℝ} (pos : ∀ a, 0 < d a) (A x) : qf A x ≤ sandwich d A * ∑ a, (x a / d a) ^ 2 := by
  refine le_of_sq_le_sq ?_ (mul_nonneg (norm_nonneg _) (by positivity))
  --> ⊢ qf A x ^ 2 ≤ (sandwich d A * ∑ a, (x a / d a) ^ 2) ^ 2
  rw [mul_pow, sandwich_sq, sq (∑ _, _), sum_mul_sum, qf_eq]
  --> ⊢ (∑ i, ∑ j, x i * x j * A i j) ^ 2 ≤ (∑ a, ∑ b, (d a * A a b * d b) ^ 2) * ∑ i, ∑ j, (x i / d i) ^ 2 * (x j / d j) ^ 2
  simp only [← Fintype.sum_prod_type', ← mul_pow]
  --> ⊢ (∑ x_1, x x_1.1 * x x_1.2 * A x_1.1 x_1.2) ^ 2 ≤ (∑ x, (d x.1 * A x.1 x.2 * d x.2) ^ 2) * ∑ x_1, (x x_1.1 / d x_1.1 * (x x_1.2 / d x_1.2)) ^ 2
  convert sum_mul_sq_le_sq_mul_sq univ (fun p : χ × χ => d p.1 * A p.1 p.2 * d p.2) (fun p => x p.1 / d p.1 * (x p.2 / d p.2)) using 3 with p
  --> p : χ × χ;  a✝ : p ∈ univ
  --> ⊢ x p.1 * x p.2 * A p.1 p.2 = d p.1 * A p.1 p.2 * d p.2 * (x p.1 / d p.1 * (x p.2 / d p.2))
  field_simp [(pos p.1).ne', (pos p.2).ne']

variable (Q : Matrix α S ℝ) (w : α → ℝ) (F B : S → Matrix χ χ ℝ) (C : Matrix χ χ ℝ)

def E0 (l : ℝ) : Matrix χ χ ℝ := ∑ s, B s * C * B s - l • (C * C * C)

def E1 (k : ℝ) (s : S) : Matrix χ χ ℝ := ∑ σ, (w σ * Q σ s) • (mix Q B σ * mix Q B σ * mix Q B σ) - k • (C * B s * C)

def E2 (k : ℝ) (s t : S) : Matrix χ χ ℝ := ∑ σ, (w σ * Q σ s * Q σ t) • (mix Q B σ * mix Q B σ) - k • (C * B s * (C⁻¹ * C⁻¹) * (B t * C))

def enlarged (s t : S) : Matrix χ χ ℝ := ∑ σ, (w σ * Q σ s * Q σ t) • (mix Q F σ * C * mix Q F σ)

def absorbed (s : S) : Matrix χ χ ℝ := ∑ σ, (w σ * Q σ s) • (mix Q F σ * C * mix Q F σ * C * mix Q F σ)

variable {F B C}

lemma mix_symm (hF : ∀ s, (F s)ᵀ = F s) (σ) : (mix Q F σ)ᵀ = mix Q F σ := by simp [mix, transpose_sum, hF]

lemma enlarged_mul : blocks (enlarged Q w F C) * grow F C = stack (absorbed Q w F C) := by
  trans stack fun s => ∑ t, enlarged Q w F C s t * (C * F t)
  --> ⊢ blocks (enlarged Q w F C) * grow F C = stack fun s => ∑ t, enlarged Q w F C s t * (C * F t)
  · exact ext fun p b => (Fintype.sum_prod_type_right _).trans (Matrix.sum_apply p.1 b univ fun t => enlarged Q w F C p.2 t * (C * F t)).symm
  --> ⊢ (stack fun s => ∑ t, enlarged Q w F C s t * (C * F t)) = stack (absorbed Q w F C)
  refine congrArg stack (funext fun s => ?_)
  --> s : S  ⊢ ∑ t, enlarged Q w F C s t * (C * F t) = absorbed Q w F C s
  simp only [enlarged, sum_mul]
  --> ⊢ ∑ t, ∑ i, (w i * Q i s * Q i t) • (mix Q F i * C * mix Q F i) * (C * F t) = absorbed Q w F C s
  refine sum_comm.trans (sum_congr rfl fun σ _ => ?_)
  --> σ : α;  x✝ : σ ∈ univ
  --> ⊢ ∑ x, (w σ * Q σ s * Q σ x) • (mix Q F σ * C * mix Q F σ) * (C * F x) = (w σ * Q σ s) • (mix Q F σ * C * mix Q F σ * C * mix Q F σ)
  conv_rhs => enter [2, 2]; rw [mix]
  --> ⊢ … = (w σ * Q σ s) • (mix Q F σ * C * mix Q F σ * C * ∑ s, Q σ s • F s)
  simp only [mul_sum, smul_sum, Matrix.mul_smul, Matrix.smul_mul, smul_smul, mul_assoc]

variable (hF : ∀ s, (F s)ᵀ = F s) (hC : Cᵀ = C)

section
include hF hC

lemma enlarged_symm : (blocks (enlarged Q w F C))ᵀ = blocks (enlarged Q w F C) :=
  congrArg blocks (a₁ := fun s t => (enlarged Q w F C t s)ᵀ) <| funext₂ fun s t => by
    --> ⊢ (enlarged Q w F C t s)ᵀ = enlarged Q w F C s t
    simp [enlarged, transpose_sum, mix_symm Q hF, hC, Matrix.mul_assoc, mul_right_comm]

lemma enlarged_eq : grow (extd Q w F) (grow F C)ᵀ = blocks (enlarged Q w F C) := by
  ext p q
  --> p q : χ × S  ⊢ grow (extd Q w F) (grow F C)ᵀ p q = blocks (enlarged Q w F C) p q
  have e (σ) : mix Q F σ * C = (mix Q (fun s => C * F s * 1) σ)ᵀ := by rw [mix_conj, mul_one, transpose_mul, hC, mix_symm Q hF]
  change ∑ r : χ × S, (C * F r.2) r.1 p.1 * extd Q w F p.2 r q = enlarged Q w F C p.2 q.2 p.1 q.1
  simp only [enlarged, e, Matrix.sum_apply, Matrix.smul_apply, smul_eq_mul, mul_apply (N := mix Q F _), transpose_apply, mul_one, mix_apply (B := fun s => C * F s),
    extd_apply, mul_sum, sum_mul, sum_comm (α := α), Fintype.sum_prod_type]
  --> ⊢ ∑ x, ∑ x_1, ∑ x_2, (C * F x_2) x_1 p.1 * (w x * mix Q F x x_1 q.1 * (Q x p.2 * (Q x x_2 * Q x q.2))) = ∑ x, ∑ x_1, ∑ i, w x * Q x p.2 * Q x q.2 * (Q x i * (C * F i) x_1 p.1 * mix Q F x x_1 q.1)
  exact sum_congr rfl fun _ _ => sum_congr rfl fun _ _ => sum_congr rfl fun _ _ => by ring

lemma strip_values {W H} (eW : W = grow F C) (eH : H = blocks (enlarged Q w F C)) :
    (strip Q w C hF 0 0).Z 0 = fro (C * C) (C * C) ∧ (strip Q w C hF 0 0).Z 1 = fro (Wᵀ * W) (C * C) ∧ (strip Q w C hF 1 0).Z 1 = fro (H * W) (W * C) ∧
    (strip Q w C hF 0 0).Z 2 = fro (Wᵀ * W) (Wᵀ * W) ∧ (strip Q w C hF 1 0).Z 2 = fro (H * W) (H * W) ∧ (strip Q w C hF 1 1).Z 2 = fro (H * H) (H * H) := by
  have q00 : quadrant Q w F C 0 0 = C := hC
  have q01 : quadrant Q w F C 0 1 = W := eW ▸ congrArg (grow F) hC
  have q10 : quadrant Q w F C 1 0 = Wᵀ := eW ▸ rfl
  have q11 : quadrant Q w F C 1 1 = H := eH ▸ enlarged_eq Q w hF hC
  have Z (a b c d) {A B A' B'} (e1 : quadrant Q w F C c a = A) (e2 : quadrant Q w F C b c = B) (e3 : quadrant Q w F C d a = A') (e4 : quadrant Q w F C b d = B') :
      (strip Q w C hF a b).Z (c + d) = fro (A * B) (A' * B') := by rw [strip_Z, ← quadrant_symm Q w hC, ← quadrant_symm Q w hC, e1, e2, e3, e4]
  exact ⟨Z 0 0 0 0 q00 q00 q00 q00, Z 0 0 1 0 q10 q01 q00 q00, Z 1 0 1 0 q11 q01 q01 q00, Z 0 0 1 1 q10 q01 q10 q01, Z 1 0 1 1 q11 q01 q11 q01, Z 1 1 1 1 q11 q11 q11 q11⟩
end

lemma square_residual {H : Matrix α α ℝ} {V W : Matrix α χ ℝ} (hH : Hᵀ = H) (hC : Cᵀ = C) (e : W = V * C) :
    ‖H * H - W * Wᵀ‖ ≤ ‖H - W * Vᵀ‖ ^ 2 + 2 * ‖(H * W - W * C) * Vᵀ‖ + ‖V * (Wᵀ * W - C * C) * Vᵀ‖ := by
  have : H * H - W * Wᵀ = (H - W * Vᵀ) * (H - W * Vᵀ) + ((H * W - W * C) * Vᵀ + ((H * W - W * C) * Vᵀ)ᵀ) - V * (Wᵀ * W - C * C) * Vᵀ := by
    simp only [e, transpose_mul, transpose_sub, transpose_transpose, hH, hC, Matrix.mul_sub, Matrix.sub_mul, Matrix.mul_assoc]
    --> ⊢ H * H - V * (C * (C * Vᵀ)) = H * H - V * (C * (Vᵀ * H)) - (H * (V * (C * Vᵀ)) - V * (C * (Vᵀ * (V * (C * Vᵀ))))) + (H * (V * (C * Vᵀ)) - V * (C * (C * Vᵀ)) + (V * (C * (Vᵀ * H)) - V * (C * (C * Vᵀ)))) - (V * (C * (Vᵀ * (V * (C * Vᵀ)))) - V * (C * (C * Vᵀ)))
    abel
  grw [this, norm_sub_le, norm_add_le, norm_add_le, frobenius_norm_transpose, frobenius_norm_mul (H - W * Vᵀ), sq, two_mul]

lemma norm_unscale (A B : Matrix α β ℝ) (t : ℝ) : t * ‖A - B‖ ≤ ‖t • A - B‖ + |t - 1| * ‖B‖ := by
  have := norm_sub_le (t • A - B) ((t - 1) • B)
  --> this : ‖t • A - B - (t - 1) • B‖ ≤ ‖t • A - B‖ + ‖(t - 1) • B‖
  rw [show t • A - B - (t - 1) • B = t • (A - B) by module, norm_smul, norm_smul] at this
  --> this : ‖t‖ * ‖A - B‖ ≤ ‖t • A - B‖ + ‖t - 1‖ * ‖B‖
  exact le_trans (by grw [← Real.le_norm_self t]) this

structure Dominates (C : Matrix χ χ ℝ) (ε : ℝ) (d0 d1 : χ → ℝ) : Prop where
  pos : ∀ a, 0 < d0 a
  le : ∀ a, d1 a ^ 2 ≤ d0 a ^ 2
  bound : ∀ x, qf C⁻¹ x + ε * ∑ a, (((C⁻¹ * C⁻¹) *ᵥ x) a / d0 a) ^ 2 ≤ ∑ a, x a ^ 2 * d1 a ^ 2

lemma Dominates.first {ε d0 d1} (h : Dominates C ε d0 d1) : Dominates C ε d0 d0 :=
  ⟨h.pos, fun _ => le_rfl, fun x => (h.bound x).trans (sum_le_sum fun a _ => by grw [h.le a])⟩

variable (S χ) in
/-- The normalised corner is `R * R`. -/
structure Gauge where
  (R U : Matrix χ χ ℝ)
  F : S → Matrix χ χ ℝ
  (b c : ℝ)
  hR : Rᵀ = R
  hU : Uᵀ = U
  hF : ∀ s, (F s)ᵀ = F s
  RU : R * U = 1
  hb : 0.99999 ≤ b ∧ b ≤ 1.00001
  hc : 1 ≤ c

namespace Gauge
variable (g : Gauge S χ)

def corner : Matrix χ χ ℝ := g.c ^ 2 • (g.R * g.R)

def edge (s : S) : Matrix χ χ ℝ := (g.b * g.c ^ 2) • (g.R * g.F s * g.R)

def W : Matrix (χ × S) χ ℝ := grow g.F (g.R * g.R)

def V : Matrix (χ × S) χ ℝ := g.W * (g.U * g.U)

def R0 : Matrix χ χ ℝ := g.Wᵀ * g.W - g.R * g.R * (g.R * g.R)

def P (d : χ → ℝ) : Matrix χ χ ℝ := g.c • (diagonal d * g.R)

@[simp] lemma UR : g.U * g.R = 1 := mul_eq_one_comm.1 g.RU

attribute [simp] hR hU hF RU

@[simp] lemma cancel (A : Matrix χ β ℝ) : g.R * (g.U * A) = A ∧ g.U * (g.R * A) = A := by simp [← Matrix.mul_assoc]

lemma b0 : 0 < g.b := by linarith [g.hb]

lemma c0 : 0 < g.c := by linarith [g.hc]

lemma inv : g.corner⁻¹ = (g.c ^ 2)⁻¹ • (g.U * g.U) := inv_eq_right_inv (by simp [corner, mul_assoc, g.c0.ne'])

lemma mix_edge (σ) : mix Q g.edge σ = (g.b * g.c ^ 2) • (g.R * mix Q g.F σ * g.R) := by
  rw [← mix_conj]
  --> ⊢ mix Q g.edge σ = (g.b * g.c ^ 2) • mix Q (fun s => g.R * g.F s * g.R) σ
  simp only [mix, edge, smul_sum, smul_comm (Q _ _)]

lemma E0_eq : E0 g.edge g.corner (g.b ^ 2) = (g.b ^ 2 * g.c ^ 4 * g.c ^ 2 * 1) • (g.R * g.R0 * g.R) := by
  simp only [E0, R0, W, edge, corner, grow_gram, Matrix.mul_smul, Matrix.smul_mul, ← smul_sum, mul_sub, sub_mul, mul_sum, sum_mul, Matrix.mul_assoc, transpose_mul, hR, Gauge.hF]
  --> ⊢ (g.b * g.c ^ 2) • g.c ^ 2 • (g.b * g.c ^ 2) • ∑ x, g.R * (g.F x * (g.R * (g.R * (g.R * (g.R * (g.F x * g.R)))))) - g.b ^ 2 • g.c ^ 2 • g.c ^ 2 • g.c ^ 2 • (g.R * (g.R * (g.R * (g.R * (g.R * g.R))))) = (g.b ^ 2 * g.c ^ 4 * g.c ^ 2 * 1) • (∑ x, g.R * (g.F x * (g.R * (g.R * (g.R * (g.R * (g.F x * g.R)))))) - g.R * (g.R * (g.R * (g.R * (g.R * g.R)))))
  module

lemma E1_eq (k t s) : E1 Q (k * t * w ·) g.edge g.corner (k * g.b ^ 2) s =
    (g.b ^ 3 * g.c ^ 4 * g.c ^ 2 * k) • (g.R * (t • absorbed Q w g.F (g.R * g.R) s - g.R * g.R * g.F s * (g.R * g.R)) * g.R) := by
  simp only [E1, absorbed, mix_edge, edge, corner, Matrix.mul_smul, Matrix.smul_mul, smul_sum, smul_sub, smul_smul, mul_sub, sub_mul, mul_sum, sum_mul, Matrix.mul_assoc]
  exact congrArg₂ _ (sum_congr rfl fun _ _ => by module) (by module)

lemma E2_eq (k t s u) : E2 Q (k * t * w ·) g.edge g.corner k s u =
    (g.b ^ 2 * g.c ^ 2 * g.c ^ 2 * k) • (g.R * (t • enlarged Q w g.F (g.R * g.R) s u - g.R * g.R * g.F s * (g.R * g.R * g.F u * (g.U * g.U))ᵀ) * g.R) := by
  rw [E2, inv]
  --> ⊢ ∑ σ, (k * t * w σ * Q σ s * Q σ u) • (mix Q g.edge σ * mix Q g.edge σ) - k • (g.corner * g.edge s * ((g.c ^ 2)⁻¹ • (g.U * g.U) * (g.c ^ 2)⁻¹ • (g.U * g.U)) * (g.edge u * g.corner)) = …
  simp only [enlarged, mix_edge, edge, corner, Matrix.mul_smul, Matrix.smul_mul, smul_sum, smul_sub, smul_smul, mul_sub, sub_mul, mul_sum, sum_mul, Matrix.mul_assoc,
    transpose_mul, hR, hU, Gauge.hF, cancel]
  exact congrArg₂ _ (sum_congr rfl fun _ _ => by module) (by match_scalars; /-> ⊢ k * (g.c ^ 2 * (g.b * g.c ^ 2) * ((g.c ^ 2)⁻¹ * (g.c ^ 2)⁻¹ * (g.b * g.c ^ 2 * g.c ^ 2))) * 1 = g.b ^ 2 * g.c ^ 2 * g.c ^ 2 * k * 1 -/ field_simp [g.c0.ne'])

variable {g} {d0 d1 : χ → ℝ} {e k : ℝ}

lemma transfer {i j : ℕ} (k0 : 0 < k) (A : Matrix χ χ ℝ) :
    ‖g.P d1 * A * (g.P d1)ᵀ‖ ≤ sandwich d1 ((g.b ^ (i + 2) * g.c ^ j * g.c ^ 2 * k) • (g.R * A * g.R)) / (0.99999 ^ (i + 2) * k) := by
  rw [le_div_iff₀' (by positivity)]
  --> ⊢ 0.99999 ^ (i + 2) * k * ‖g.P d1 * A * (g.P d1)ᵀ‖ ≤ …
  simp only [sandwich, P, transpose_smul, transpose_mul, diagonal_transpose, hR, Matrix.mul_smul, Matrix.smul_mul, Matrix.mul_assoc, norm_smul, norm_mul, norm_pow,
    Real.norm_eq_abs, abs_of_pos g.b0, abs_of_pos g.c0, abs_of_pos k0]
  --> ⊢ 0.99999 ^ (i + 2) * k * (g.c * (g.c * ‖diagonal d1 * (g.R * (A * (g.R * diagonal d1)))‖)) ≤ g.b ^ (i + 2) * g.c ^ j * g.c ^ 2 * k * ‖diagonal d1 * (g.R * (A * (g.R * diagonal d1)))‖
  have := g.c0
  --> this : 0 < g.c
  grw [← g.hb.1, ← one_le_pow₀ (n := j) g.hc]
  --> ⊢ … ≤ 0.99999 ^ (i + 2) * 1 * g.c ^ 2 * k * …
  exact le_of_eq (by ring)

variable (metric : Dominates g.corner (1.0001 * e) d0 d1) (defect : sandwich d0 (E0 g.edge g.corner (g.b ^ 2)) ≤ e)
include metric defect

lemma below {V : Matrix β χ ℝ} (t : ℝ) (t0 : 0 ≤ t) (t1 : t ≤ 1) (h : Vᵀ * V = 1 + t • (g.U * g.U * g.R0 * (g.U * g.U))) : Below V (g.P d1) := by
  have b0 := g.b0
  --> b0 : 0 < g.b
  have c0 := g.c0
  --> c0 : 0 < g.c
  have e0 := (norm_nonneg _).trans defect
  --> e0 : 0 ≤ e
  have : Vᵀ * V = g.c ^ 2 • (g.Rᵀ * (g.corner⁻¹ + (t / g.b ^ 2) • ((g.corner⁻¹ * g.corner⁻¹)ᵀ * E0 g.edge g.corner (g.b ^ 2) * (g.corner⁻¹ * g.corner⁻¹))) * g.R) := by
    simp [h, inv, E0_eq, mul_add, add_mul, Matrix.mul_assoc]
    --> ⊢ 1 + t • (g.U * (g.U * (g.R0 * (g.U * g.U)))) = g.c ^ 2 • (g.c ^ 2)⁻¹ • 1 + g.c ^ 2 • (t / g.b ^ 2) • (g.c ^ 2)⁻¹ • (g.c ^ 2)⁻¹ • (g.b ^ 2 * g.c ^ 4 * g.c ^ 2) • (g.c ^ 2)⁻¹ • (g.c ^ 2)⁻¹ • (g.U * (g.U * (g.R0 * (g.U * g.U))))
    match_scalars <;> field_simp
  intro x
  --> x : χ → ℝ  ⊢ ∑ a, (V *ᵥ x) a ^ 2 ≤ ∑ b, (g.P d1 *ᵥ x) b ^ 2
  have small : t / g.b ^ 2 ≤ 1.0001 := by grw [t1, ← g.hb.1]; /-> ⊢ 1 / 0.99999 ^ 2 ≤ 1.0001 -/ norm_num
  rw [← qf_gram, this, qf_smul, qf_conj, qf_add, qf_smul, qf_conj]
  --> ⊢ g.c ^ 2 * (qf g.corner⁻¹ (g.R *ᵥ x) + t / g.b ^ 2 * qf (E0 g.edge g.corner (g.b ^ 2)) ((g.corner⁻¹ * g.corner⁻¹) *ᵥ g.R *ᵥ x)) ≤ ∑ b, (g.P d1 *ᵥ x) b ^ 2
  grw [qf_le_sandwich metric.pos (E0 _ _ _), defect, small, ← mul_assoc, metric.bound]
  --> ⊢ g.c ^ 2 * ∑ a, (g.R *ᵥ x) a ^ 2 * d1 a ^ 2 ≤ ∑ b, (g.P d1 *ᵥ x) b ^ 2
  simp [P, smul_mulVec, ← mulVec_mulVec, mulVec_diagonal, mul_pow, mul_sum, mul_comm (d1 _)]

lemma below_one : Below (1 : Matrix χ χ ℝ) (g.P d1) := below metric defect 0 le_rfl zero_le_one (by simp)

lemma below_V : Below g.V (g.P d1) := below metric defect 1 zero_le_one le_rfl (by simp [V, R0, mul_sub, sub_mul, Matrix.mul_assoc])

lemma R0_le : ‖g.R0‖ ≤ 1.0001 * e ∧ ‖g.V * g.R0 * g.Vᵀ‖ ≤ 1.0001 * e := by
  have : ‖g.P d0 * g.R0 * (g.P d0)ᵀ‖ ≤ 1.0001 * e := by
    grw [transfer (i := 0) (j := 4) one_pos, ← E0_eq, defect, div_le_iff₀ (by norm_num)]
    --> ⊢ e ≤ 1.0001 * e * (0.99999 ^ (0 + 2) * 1)
    linarith [(norm_nonneg _).trans defect]
  exact ⟨by simpa using ((below_one metric.first defect).both _).trans this, ((below_V metric.first defect).both _).trans this⟩

lemma R1_le {t e1} {V : Matrix β χ ℝ} (k0 : 0 < k) (hV : Below V (g.P d1)) (h : √(∑ s, sandwich d1 (E1 Q (k * t * w ·) g.edge g.corner (k * g.b ^ 2) s) ^ 2) ≤ e1) :
    ‖(t • blocks (enlarged Q w g.F (g.R * g.R)) * g.W - g.W * (g.R * g.R)) * Vᵀ‖ ≤ e1 / (0.99999 ^ 3 * k) := by
  obtain ⟨nn, h⟩ := Real.sqrt_le_iff.1 h
  --> nn : 0 ≤ e1
  --> h : ∑ s, sandwich d1 (E1 Q (fun x => k * t * w x) g.edge g.corner (k * g.b ^ 2) s) ^ 2 ≤ e1 ^ 2
  refine (hV.right _).trans (le_of_sq_le_sq ?_ (by positivity))
  --> ⊢ ‖… * (g.P d1)ᵀ‖ ^ 2 ≤ (e1 / (0.99999 ^ 3 * k)) ^ 2
  grw [Matrix.smul_mul, W, enlarged_mul, div_pow, ← h, sum_div]
  --> ⊢ ‖(t • stack (absorbed Q w g.F (g.R * g.R)) - grow g.F (g.R * g.R) * (g.R * g.R)) * (g.P d1)ᵀ‖ ^ 2 ≤ ∑ i, sandwich d1 (E1 Q (fun x => k * t * w x) g.edge g.corner (k * g.b ^ 2) i) ^ 2 / (0.99999 ^ 3 * k) ^ 2
  refine (norm_stack fun s => (t • absorbed Q w g.F (g.R * g.R) s - g.R * g.R * g.F s * (g.R * g.R)) * (g.P d1)ᵀ).trans_le (sum_le_sum fun s _ => ?_)
  --> s : S;  x✝ : s ∈ univ
  --> ⊢ ‖(t • absorbed Q w g.F (g.R * g.R) s - g.R * g.R * g.F s * (g.R * g.R)) * (g.P d1)ᵀ‖ ^ 2 ≤ sandwich d1 (E1 Q (fun x => k * t * w x) g.edge g.corner (k * g.b ^ 2) s) ^ 2 / (0.99999 ^ 3 * k) ^ 2
  grw [← div_pow, E1_eq, ← transfer (i := 1) k0, Matrix.mul_assoc (g.P d1), ← (below_one metric defect).left, one_mul]

lemma N_le {t e2} (k0 : 0 < k) (h : ∑ s, ∑ u, sandwich d1 (E2 Q (k * t * w ·) g.edge g.corner k s u) ^ 2 ≤ e2 ^ 2) :
    ‖t • blocks (enlarged Q w g.F (g.R * g.R)) - g.W * g.Vᵀ‖ ^ 2 ≤ (e2 / (0.99999 ^ 2 * k)) ^ 2 := by
  grw [div_pow, ← h]
  --> ⊢ … ≤ (∑ s, ∑ u, sandwich d1 (E2 Q (fun x => k * t * w x) g.edge g.corner k s u) ^ 2) / (0.99999 ^ 2 * k) ^ 2
  simp only [sum_div]
  --> ⊢ … ≤ ∑ x, ∑ i, sandwich d1 (E2 Q (fun x => k * t * w x) g.edge g.corner k x i) ^ 2 / (0.99999 ^ 2 * k) ^ 2
  refine (norm_blocks fun s u => t • enlarged Q w g.F (g.R * g.R) s u - g.R * g.R * g.F s * (g.R * g.R * g.F u * (g.U * g.U))ᵀ).trans_le
    (sum_le_sum fun s _ => sum_le_sum fun u _ => ?_)
  --> s : S;  x✝¹ : s ∈ univ;  u : S;  x✝ : u ∈ univ
  --> ⊢ ‖t • enlarged Q w g.F (g.R * g.R) s u - g.R * g.R * g.F s * (g.R * g.R * g.F u * (g.U * g.U))ᵀ‖ ^ 2 ≤ sandwich d1 (E2 Q (fun x => k * t * w x) g.edge g.corner k s u) ^ 2 / (0.99999 ^ 2 * k) ^ 2
  grw [← div_pow, E2_eq, ← transfer (i := 0) k0, ← (below_one metric defect).both, one_mul, transpose_one, mul_one]

lemma residuals {t e1 e2 H} (k0 : 0 < k) (h1 : √(∑ s, sandwich d1 (E1 Q (k * t * w ·) g.edge g.corner (k * g.b ^ 2) s) ^ 2) ≤ e1 / 2)
    (h2 : ∑ s, ∑ u, sandwich d1 (E2 Q (k * t * w ·) g.edge g.corner k s u) ^ 2 ≤ e2 ^ 2) (eH : H = blocks (enlarged Q w g.F (g.R * g.R))) :
    ‖t • (H * g.W) - g.W * (g.R * g.R)‖ ≤ 0.6 * ((e2 / k) ^ 2 + e1 / k + e) ∧ ‖t ^ 2 • (H * H) - g.W * g.Wᵀ‖ ≤ 1.0001 * ((e2 / k) ^ 2 + e1 / k + e) := by
  have first := R1_le Q w metric defect k0 (below_one metric defect) h1
  --> first : ‖(t • blocks (enlarged Q w g.F (g.R * g.R)) * g.W - g.W * (g.R * g.R)) * 1ᵀ‖ ≤ e1 / 2 / (0.99999 ^ 3 * k)
  have second := square_residual (H := t • H) (V := g.V) (W := g.W) (C := g.R * g.R) (by simp [eH, enlarged_symm]) (by simp) (by simp [V, Matrix.mul_assoc])
  --> second : ‖t • H * t • H - g.W * g.Wᵀ‖ ≤ ‖t • H - g.W * g.Vᵀ‖ ^ 2 + 2 * ‖(t • H * g.W - g.W * (g.R * g.R)) * g.Vᵀ‖ + ‖g.V * (g.Wᵀ * g.W - g.R * g.R * (g.R * g.R)) * g.Vᵀ‖
  grw [eH, N_le Q w metric defect k0 h2, R1_le Q w metric defect k0 (below_V metric defect) h1, ← R0, (R0_le metric defect).2] at second
  --> second : ‖t • blocks (enlarged Q w g.F (g.R * g.R)) * t • blocks (enlarged Q w g.F (g.R * g.R)) - g.W * g.Wᵀ‖ ≤ (e2 / (0.99999 ^ 2 * k)) ^ 2 + 2 * (e1 / 2 / (0.99999 ^ 3 * k)) + 1.0001 * e
  simp only [← eH, transpose_one, Matrix.mul_one, Matrix.smul_mul, Matrix.mul_smul, smul_smul, ← sq t, div_mul_eq_div_div_swap, div_right_comm e1 2] at first second
  --> first : ‖t • (H * g.W) - g.W * (g.R * g.R)‖ ≤ e1 / k / 0.99999 ^ 3 / 2
  --> second : ‖t ^ 2 • (H * H) - g.W * g.Wᵀ‖ ≤ (e2 / k / 0.99999 ^ 2) ^ 2 + 2 * (e1 / k / 0.99999 ^ 3 / 2) + 1.0001 * e
  have := div_nonneg (show 0 ≤ e1 by linarith [(Real.sqrt_nonneg _).trans h1]) k0.le
  --> this : 0 ≤ e1 / k
  norm_num only at first second
  --> first : ‖t • (H * g.W) - g.W * (g.R * g.R)‖ ≤ e1 / k / (999970000299999 / 1000000000000000) / 2
  --> second : ‖t ^ 2 • (H * H) - g.W * g.Wᵀ‖ ≤ (e2 / k / (9999800001 / 10000000000)) ^ 2 + 2 * (e1 / k / (999970000299999 / 1000000000000000) / 2) + 10001 / 10000 * e
  constructor <;> linarith [(norm_nonneg _).trans defect, sq_nonneg (e2 / k)]

end Gauge

end
end Ising

end

section -- P.Corner





/-! Bounds on the inverse of a diagonally dominant matrix. -/
namespace Check
open Finset Matrix Ising
noncomputable section
set_option maxHeartbeats 200000
set_option autoImplicit false

section
variable {α E : Type} [Fintype α] [DecidableEq α] [NormedAddCommGroup E] [NormedSpace ℝ E] {A B C : Matrix α α ℝ} {u v w : α → ℝ}

omit [DecidableEq α] in
lemma sum_smul_smul (A B : Matrix α α ℝ) (z : α → E) (a) : ∑ b, A a b • ∑ c, B b c • z c = ∑ c, (A * B) a c • z c := by
  simp only [mul_apply, smul_sum, sum_smul, mul_smul]
  --> ⊢ ∑ x, ∑ x_1, A a x • B x x_1 • z x_1 = ∑ x, ∑ x_1, A a x_1 • B x_1 x • z x
  exact sum_comm

def surplus (C : Matrix α α ℝ) (u : α → ℝ) (a : α) : ℝ := ∑ b, (if a = b then C a b else -|C a b|) * u b

lemma surplus_eq (a : α) : surplus C u a = C a a * u a - ∑ b, |(C - diagonal C.diag) a b| * u b := by
  rw [← Fintype.sum_ite_eq a fun b => C a b * u b, ← sum_sub_distrib]
  --> ⊢ surplus C u a = ∑ x, ((if a = x then C a x * u x else 0) - |(C - diagonal C.diag) a x| * u x)
  exact sum_congr rfl fun b _ => by by_cases e : a = b <;> simp [e]

theorem maximum_principle {z : α → E} (u0 : ∀ a, 0 < u a) (v0 : ∀ a, 0 < v a) (le : ∀ a, v a ≤ surplus C u a) (h : ∀ a, ‖∑ b, C a b • z b‖ ≤ v a) (c) : ‖z c‖ ≤ u c := by
  have : Nonempty α := ⟨c⟩
  obtain ⟨a, top⟩ := Finite.exists_max fun a => ‖z a‖ / u a
  --> a : α;  top : ∀ (x : α), ‖z x‖ / u x ≤ ‖z a‖ / u a
  refine (div_le_one (u0 c)).1 ((top c).trans ((mul_le_iff_le_one_left (v0 a)).1 ?_))
  --> ⊢ ‖z a‖ / u a * v a ≤ v a
  have split : C a a • z a = ∑ b, C a b • z b - ∑ b, (C - diagonal C.diag) a b • z b := by simp [sub_smul, diagonal_apply]
  have := norm_sub_le_of_le (h a) (norm_sum_le_of_le univ fun b _ => (norm_smul ((C - diagonal C.diag) a b) (z b)).trans_le
    (mul_le_mul_of_nonneg_left ((div_le_iff₀' (u0 b)).1 (top b)) (norm_nonneg _)))
  --> this : ‖∑ b, C a b • z b - ∑ b, (C - diagonal C.diag) a b • z b‖ ≤ v a + ∑ b, ‖(C - diagonal C.diag) a b‖ * (u b * (‖z a‖ / u a))
  grw [← split, norm_smul, ← Real.le_norm_self (C a a)] at this
  --> this : C a a * ‖z a‖ ≤ v a + ∑ b, ‖(C - diagonal C.diag) a b‖ * (u b * (‖z a‖ / u a))
  simp only [← mul_assoc, ← sum_mul, Real.norm_eq_abs] at this
  --> this : C a a * ‖z a‖ ≤ v a + (∑ i, |(C - diagonal C.diag) a i| * u i) * (‖z a‖ / u a)
  refine (mul_le_mul_of_nonneg_left (le a) (by positivity [u0 a])).trans ?_
  --> ⊢ ‖z a‖ / u a * surplus C u a ≤ v a
  rw [surplus_eq, mul_sub, mul_left_comm, div_mul_cancel₀ _ (u0 a).ne']
  --> ⊢ C a a * ‖z a‖ - ‖z a‖ / u a * ∑ b, |(C - diagonal C.diag) a b| * u b ≤ v a
  linarith

lemma floor_le (symm : ∀ a b, C a b = C b a) (u0 : ∀ a, 0 < u a) (x) : ∑ a, x a ^ 2 * (surplus C u a / u a) ≤ qf C x := by
  have := schur (A := C - diagonal C.diag) (d := fun a => C a a - surplus C u a / u a) (fun a b => by by_cases e : a = b <;> simp [e, symm a b, Ne.symm]) u0
    (fun a => by rw [sub_mul, div_mul_cancel₀ _ (u0 a).ne', surplus_eq, sub_sub_cancel]) x
  --> this : |qf (C - diagonal C.diag) x| ≤ ∑ a, x a ^ 2 * (C a a - surplus C u a / u a)
  simp only [qf_sub, qf_diag, mul_sub, sum_sub_distrib, abs_le, diag_apply] at this
  --> this : -(∑ x_1, x x_1 ^ 2 * C x_1 x_1 - ∑ x_1, x x_1 ^ 2 * (surplus C u x_1 / u x_1)) ≤ qf C x - ∑ i, x i ^ 2 * C i i ∧ qf C x - ∑ i, x i ^ 2 * C i i ≤ ∑ x_1, x x_1 ^ 2 * C x_1 x_1 - ∑ x_1, x x_1 ^ 2 * (surplus C u x_1 / u x_1)
  linarith

def Maps (A : Matrix α α ℝ) (u v : α → ℝ) : Prop := ∀ x, (∀ a, ‖x a‖ ≤ u a) → ∀ a, ‖(A *ᵥ x) a‖ ≤ v a

omit [DecidableEq α] in
lemma Maps.mul (hA : Maps A v w) (hB : Maps B u v) : Maps (A * B) u w := fun x h => mulVec_mulVec x A B ▸ hA _ (hB x h)

lemma Maps.schur (h : Maps A u fun a => v a * u a) (symm : Aᵀ = A) (u0 : ∀ a, 0 < u a) (x) : qf A x ≤ ∑ a, x a ^ 2 * v a := by
  refine le_of_abs_le (Ising.schur (fun a b => congr($symm b a)) u0 (fun a => ?_) x)
  --> a : α  ⊢ ∑ b, |Aᵀ b a| * u b ≤ v a * u a
  simpa [mulVec, dotProduct, ← mul_assoc] using le_of_abs_le (h (fun b => SignType.sign (A a b) * u b)
    (fun b => by cases SignType.sign (A a b) <;> simp [abs_of_pos (u0 b), (u0 b).le]) a)
end

lemma deviation_pos (code : ℕ) : 0 < deviation code := mul_pos (by unfold mantissaOf; positivity) (dyadic_pos _)

lemma Lev.deviation (code : ℕ) : Lev 1 (deviationLevel code) (deviation code) := ((nat _).mul (dyadic _)).mono (by unfold deviationLevel; /-> ⊢ logAbove (mantissaOf code) + 32 * (code / 2048 + 370) + 8192 * 1 ≤ logAbove (mantissaOf code) + 32 * (code / 2048 + 114) + 8192 * (0 + 2) -/ omega)

def Scales.dev (s : Scales) (a : ℕ) : ℝ := deviation (s.code a)

def Scales.Valid (s : Scales) : Prop := ∀ a, Lev 1 (s.level a) (s.dev a)

def Tensor.mat (T : Tensor) (s : ℕ) := (T.B s).fin T.stored.states

structure Metric.Good (m : Metric) (q : Site) (T : Tensor) (ε : ℝ) : Prop extends m.Ok q T ε 0 where
  tensor : T.Good q

variable {m : Metric} {q : Site} {T : Tensor} {ε : ℝ} {a k : ℕ}
local notation "χ" => Stored.states (Tensor.stored T)

lemma Tensor.Good.mat_symm (h : T.Good q) (hk : k ≤ q.size) : (T.mat k)ᵀ = T.mat k := ext fun a b => h.symm hk b.2 a.2

namespace Metric.Good
variable (h : m.Good q T ε)
include h

lemma valid (k : ℕ) : (m.scales k).Valid := fun a => by simp only [h.scales, h.level, Scales.dev, Lev.deviation]

lemma corner (ha : a < χ) : cornerLine T a < T.lines.count ∧ T.slice (cornerLine T a) = q.size ∧ T.state (cornerLine T a) = a :=
  ⟨by have := h.dominant.1; unfold cornerLine; omega, (h.tensor.key_eq ha).1 ((h.isDominant a).mp (h.dominant.2 a ha)).1⟩

lemma sum_corner {M : Type} [AddCommMonoid M] (ha : a < χ) (φ : ℝ → ℕ → M) (zero : ∀ b, φ 0 b = 0 := by simp) :
    ∑ t ∈ span T.lines.rows (cornerLine T a), φ (realOf (T.word t)) (T.column t) = ∑ b ∈ range χ, φ (T.B q.size a b) b := by
  simp only [h.tensor.sum_line (h.corner ha).1 φ zero, h.corner ha]

lemma margin_eq (x : ℕ → ℝ) (a : Fin χ) : margin T x a = surplus (T.mat q.size) (x ·) a := by
  refine (h.sum_corner a.2 fun c b => (if a = b then c else -|c|) * x b).trans ?_
  --> ⊢ ∑ b ∈ range T.stored.states, (if ↑a = b then T.B q.size (↑a) b else -|T.B q.size (↑a) b|) * x b = …
  simp only [sum_range, Fin.val_inj]
  --> ⊢ ∑ x_1, (if a = x_1 then T.B q.size ↑a ↑x_1 else -|T.B q.size ↑a ↑x_1|) * x ↑x_1 = …
  rfl

lemma times_eq (x : ℕ → ℝ) (a : Fin χ) : cornerTimes T x a = ∑ b, T.mat q.size a b * x b := (h.sum_corner a.2 fun c b => c * x b).trans (sum_range _)

lemma bound_pos (k : ℕ) (a : Fin χ) (hk : k < 5 := by decide) : 0 < m.bound k a := ((h.isDominant a).mp (h.dominant.2 a a.2)).2.1 k hk

lemma floor_pos (a : Fin χ) : 0 < m.slack 1 a / m.bound 1 a :=
  div_pos (((h.isDominant a).mp (h.dominant.2 a a.2)).2.2.1.elim lt_of_lt_of_le) (h.bound_pos 1 a)

lemma floor_le (x : Fin χ → ℝ) : ∑ a, x a ^ 2 * (m.slack 1 a / m.bound 1 a) ≤ qf (T.mat q.size) x := by
  simp only [h.slack, h.margin_eq]
  --> ⊢ ∑ x_1, x x_1 ^ 2 * (surplus (T.mat q.size) (fun x => m.bound 1 ↑x) x_1 / m.bound 1 ↑x_1) ≤ qf (T.mat q.size) x
  exact Check.floor_le (fun a b => h.tensor.symm le_rfl a.2 b.2) (h.bound_pos 1 ·) x

lemma posDef : (T.mat q.size).PosDef := by
  refine .of_dotProduct_mulVec_pos ((conjTranspose_eq_transpose_of_trivial _).trans (h.tensor.mat_symm le_rfl)) fun x ne => lt_of_lt_of_le ?_ (h.floor_le x)
  --> x : Fin T.stored.states → ℝ;  ne : x ≠ 0  ⊢ 0 < ∑ a, x a ^ 2 * (m.slack 1 ↑a / m.bound 1 ↑a)
  exact ((PosDef.diagonal h.floor_pos).dotProduct_mulVec_pos ne).trans_eq (qf_diag ..)

lemma mul_inv : T.mat q.size * (T.mat q.size)⁻¹ = 1 := mul_nonsing_inv _ h.posDef.det_pos.ne'.isUnit

theorem dominates (ε0 : 0 ≤ ε) : Dominates (T.mat q.size) ε ((m.scales 0).dev ·) ((m.scales 1).dev ·) := by
  have facts (a : Fin χ) := ((h.isDominant a).mp (h.dominant.2 a a.2)).2.2
  --> facts : ∀ (a : Fin T.stored.states), (0 < m.weight ↑a ∧ m.weight ↑a ≤ m.slack 1 ↑a) ∧ m.bound 1 ↑a ≤ m.slack 2 ↑a ∧ m.bound 2 ↑a ≤ m.variance (2 * ↑a) * m.slack 3 ↑a ∧ m.bound 3 ↑a ≤ m.slack 4 ↑a ∧ m.bound 1 ↑a + ε * m.bound 4 ↑a ≤ m.variance (2 * ↑a + 1) * m.weight ↑a ∧ m.variance (2 * ↑a + 1) ≤ m.variance (2 * ↑a)
  simp only [forall_and, h.variance] at facts
  obtain ⟨⟨w0, h1⟩, h2, h3, h4, total, le⟩ := facts
  --> w0 : ∀ (x : Fin T.stored.states), 0 < m.weight ↑x
  --> h1 : ∀ (x : Fin T.stored.states), m.weight ↑x ≤ m.slack 1 ↑x
  --> h2 : ∀ (x : Fin T.stored.states), m.bound 1 ↑x ≤ m.slack 2 ↑x
  --> h3 : ∀ (x : Fin T.stored.states), m.bound 2 ↑x ≤ deviation (m.code (2 * ↑x)) ^ 2 * m.slack 3 ↑x
  --> h4 : ∀ (x : Fin T.stored.states), m.bound 3 ↑x ≤ m.slack 4 ↑x
  --> total : ∀ (x : Fin T.stored.states), m.bound 1 ↑x + ε * m.bound 4 ↑x ≤ deviation (m.code (2 * ↑x + 1)) ^ 2 * m.weight ↑x
  --> le : ∀ (x : Fin T.stored.states), deviation (m.code (2 * ↑x + 1)) ^ 2 ≤ deviation (m.code (2 * ↑x)) ^ 2
  simp only [Scales.dev, h.scales, add_zero]
  --> ⊢ Dominates (T.mat q.size) ε (fun x => deviation (m.code (2 * ↑x))) fun x => deviation (m.code (2 * ↑x + 1))
  refine ⟨fun _ => deviation_pos _, le, fun x => ?_⟩
  --> x : Fin T.stored.states → ℝ
  --> ⊢ qf (T.mat q.size)⁻¹ x + ε * ∑ a, ((((T.mat q.size)⁻¹ * (T.mat q.size)⁻¹) *ᵥ x) a / deviation (m.code (2 * ↑a))) ^ 2 ≤ ∑ a, x a ^ 2 * deviation (m.code (2 * ↑a + 1)) ^ 2
  have pos (k) := pow_pos (deviation_pos k) 2
  --> pos : ∀ (k : ℕ), 0 < deviation k ^ 2
  have symm : (T.mat q.size)⁻¹ᵀ = (T.mat q.size)⁻¹ := by rw [transpose_nonsing_inv, h.tensor.mat_symm le_rfl]
  have maps {k} {v : Fin χ → ℝ} (v0 : ∀ a, 0 < v a) (le : ∀ a, v a ≤ m.slack k a) (hk : k < 5 := by decide) : Maps (T.mat q.size)⁻¹ v (m.bound k ·) := fun x hx =>
    maximum_principle (h.bound_pos k · hk) v0 (fun a => (le a).trans_eq ((h.slack ..).trans (h.margin_eq ..))) fun a =>
      show ‖(T.mat q.size *ᵥ (T.mat q.size)⁻¹ *ᵥ x) a‖ ≤ v a by simpa [h.mul_inv] using hx a
  generalize (T.mat q.size)⁻¹ = K at *
  --> K : Matrix (Fin T.stored.states) (Fin T.stored.states) ℝ;  symm : Kᵀ = K
  --> maps : ∀ {k : ℕ} {v : Fin T.stored.states → ℝ}, … → … → … → Maps K v fun x => m.bound k ↑x
  --> ⊢ qf K x + ε * ∑ a, (((K * K) *ᵥ x) a / deviation (m.code (2 * ↑a))) ^ 2 ≤ …
  let D := diagonal fun a : Fin χ => (deviation (m.code (2 * a)) ^ 2)⁻¹
  have scale : Maps D (m.bound 2 ·) fun a => (deviation (m.code (2 * a)) ^ 2)⁻¹ * m.bound 2 a := fun x hx a => by simpa [D, mulVec_diagonal, pos] using hx a
  have all := ((maps (h.bound_pos 3 ·) h4).mul (maps (fun a => mul_pos (inv_pos.2 (pos _)) (h.bound_pos 2 a)) fun a => (inv_mul_le_iff₀ (pos _)).2 (h3 a))).mul scale
    |>.mul ((maps (h.bound_pos 1 ·) h2).mul (maps w0 h1))
  --> all : Maps (K * K * D * (K * K)) (fun a => m.weight ↑a) fun x => m.bound 4 ↑x
  refine le_trans (le_of_eq ?_) (Maps.schur (A := K + ε • ((K * K)ᵀ * D * (K * K))) (fun x hx a => ?_) (by simp [D, symm, Matrix.mul_assoc]) w0 x)
  --> ⊢ … = qf (K + ε • ((K * K)ᵀ * D * (K * K))) x
  · simp only [qf_add, qf_smul, qf_conj, D, qf_diag, div_pow, ← div_eq_mul_inv]
  --> hx : ∀ (a : Fin T.stored.states), ‖x a‖ ≤ m.weight ↑a;  a : Fin T.stored.states
  --> ⊢ ‖((K + ε • ((K * K)ᵀ * D * (K * K))) *ᵥ x) a‖ ≤ (fun a => deviation (m.code (2 * ↑a + 1)) ^ 2 * m.weight ↑a) a
  · rw [add_mulVec, smul_mulVec, transpose_mul, symm]
    --> ⊢ ‖(K *ᵥ x + ε • (K * K * D * (K * K)) *ᵥ x) a‖ ≤ (fun a => deviation (m.code (2 * ↑a + 1)) ^ 2 * m.weight ↑a) a
    exact (norm_add_le_of_le (maps w0 h1 (by decide) x hx a) (norm_mul_le_of_le (abs_of_nonneg ε0).le (all x hx a))).trans (total a)

theorem solve {inverse : Inverse} {s : Solve} {X first allowance lanes lane x} (hi : inverse.Ok T m X first allowance) (hs : s.Ok lanes T m inverse X first x)
    (hlane : lane < lanes) {f : Fin χ → ℂ} (hf : ∀ a : Fin χ, Close X x lane (first + a) (f a)) (a : Fin χ) :
    Tight inverse.ranges s.values lane a (∑ b, ((T.mat q.size)⁻¹ * (T.mat q.size)⁻¹) a b • f b) := by
  have facts (a : Fin χ) := (hi.isBounded a).mp (hi.bounded a a.2)
  --> facts : ∀ (a : Fin T.stored.states), realLevel (inverse.residual ↑a) ≤ inverse.slack 0 ↑a ∧ (0 < inverse.bound 0 ↑a ∧ inverse.bound 0 ↑a ≤ inverse.slack 1 ↑a) ∧ 0 < inverse.bound 1 ↑a ∧ inverse.bound 1 ↑a ≤ dyadic (inverse.error ↑a + 256)
  simp only [forall_and, hi.slack, h.margin_eq] at facts
  obtain ⟨h0, ⟨pos0, h1⟩, pos1, error⟩ := facts
  --> h0 : ∀ (x : Fin T.stored.states), realLevel (inverse.residual ↑x) ≤ surplus (T.mat q.size) (fun x => inverse.bound 0 ↑x) x
  --> pos0 : ∀ (x : Fin T.stored.states), 0 < inverse.bound 0 ↑x
  --> h1 : ∀ (x : Fin T.stored.states), inverse.bound 0 ↑x ≤ surplus (T.mat q.size) (fun x => inverse.bound 1 ↑x) x
  --> pos1 : ∀ (x : Fin T.stored.states), 0 < inverse.bound 1 ↑x
  --> error : ∀ (x : Fin T.stored.states), inverse.bound 1 ↑x ≤ dyadic (inverse.error ↑x + 256)
  have offset {c} (hc : c < 2) : 2 * lane + c < 2 * lanes := by omega
  have clamped (k) : s.word k ≤ MAX := (hs.word k).trans_le (min_le_right ..)
  have exact (c) (hc : c < 2) : (s.values lane c).exact a = fixed ((s.values lane c).word a) (pow2 63) (inverse.exponent a) ∧ (s.values lane c).word a ≤ MAX := by
    simp only [hs.values, interleaved, gather, hs.exact, divmod (offset hc), clamped, and_self]
  rw [hi.ranges]
  --> ⊢ Tight { size := T.stored.states, exponent := inverse.exponent, level := fun a => 32 * inverse.exponent a + 48, radius := fun a => 32 * inverse.error a } s.values lane (↑a) …
  refine .of (fun c => (s.values lane c).exact a) a.2 (by simp [hi.exponent]) (Lev.ofParts (a := 32 * inverse.exponent a + 32) fun c hc => ?_).mono
    ((Lev.dyadic _).bound (le_trans ?_ (error a))).mono fun c hc => ⟨rfl, (exact c hc).1 ▸ .fixed (exact c hc).2⟩
  --> c : ℕ;  hc : c < 2  ⊢ Lev 1 (32 * inverse.exponent ↑a + 32) ((s.values lane c).exact ↑a)
  · rw [(exact c hc).1]
    --> ⊢ Lev 1 (32 * inverse.exponent ↑a + 32) (fixed ((s.values lane c).word ↑a) 9223372036854775808 (inverse.exponent ↑a))
    exact (((Lev.two_pow 63).bound ((centred_le (exact c hc).2).trans (by norm_num))).mul (.dyadic _)).mono
  --> ⊢ ‖∑ b, … - ofParts fun c => (s.values lane c).exact ↑a‖ ≤ inverse.bound 1 ↑a
  clear exact
  revert a
  --> ⊢ ∀ (a : Fin T.stored.states), …
  refine maximum_principle pos1 pos0 h1 (maximum_principle pos0 (fun _ => realLevel_pos _) h0 fun a => Lev.realLevel ?_)
  --> ⊢ Lev 1 (inverse.residual ↑a) (∑ b, T.mat q.size a b • ∑ b_1, T.mat q.size b b_1 • (∑ b, … b_1 b • f b - ofParts fun c => (s.values lane c).exact ↑b_1))
  have solved (c) (hc : c < 2) : Lev 1 (inverse.tolerance a) (∑ b, T.mat q.size a b * ∑ e, T.mat q.size b e * (s.values lane c).exact e - (x lane c).exact (first + a)) := by
    have := hs.solved _ (pair_lt a.2 (offset hc))
    --> this : s.isSolved (↑a * (2 * lanes) + (2 * lane + c))
    simp only [hs.isSolved, hs.applied, hs.image, divmod (offset hc), offset_eq hc, ← Nat.mod_mul_right_mod (a * (2 * lanes) + _) 2 lanes] at this
    --> this : |cornerTimes T (fun b => cornerTimes T (fun b => s.exact (b * (2 * lanes) + (2 * lane + c))) b) ↑a - (x lane c).exact (first + ↑a)| ≤ dyadic (inverse.tolerance ↑a / 32 + 256)
    simp only [h.times_eq] at this
    --> this : |∑ x, T.mat q.size a x * ∑ b, T.mat q.size x b * s.exact (↑b * (2 * lanes) + (2 * lane + c)) - (x lane c).exact (first + ↑a)| ≤ …
    simp only [hs.values, interleaved, gather]
    --> ⊢ Lev 1 (inverse.tolerance ↑a) (∑ x, T.mat q.size a x * ∑ x_1, T.mat q.size x x_1 * s.exact (↑x_1 * (2 * lanes) + (2 * lane + c)) - (x lane c).exact (first + ↑a))
    refine .bound (Lev.dyadic (inverse.tolerance a / 32 + 256)).mono this
  rw [hi.residual]
  --> ⊢ Lev 1 (plus (inverse.tolerance ↑a + 16) (X.radius (first + ↑a))) …
  refine ((Lev.ofParts solved).neg.add (hf a).radius).cast ?_
  --> ⊢ (-ofParts fun c => ∑ b, T.mat q.size a b * ∑ e, T.mat q.size b e * (s.values lane c).exact ↑e - (x lane c).exact (first + ↑a)) + (f a - ofParts fun c => (x lane c).exact (first + ↑a)) = ∑ b, …
  simp only [smul_sub, sum_sub_distrib, sum_smul_smul _ _ f, ← Matrix.mul_assoc, h.mul_inv, one_mul, one_apply, ite_smul, one_smul, zero_smul, Fintype.sum_ite_eq]
  --> ⊢ … = f a - ∑ x, T.mat q.size a x • ∑ x_1, T.mat q.size x x_1 • ofParts fun c => (s.values lane c).exact ↑x_1
  simp [Complex.ext_iff, ofParts]

end Metric.Good

end
end Check

end

section -- P.Links



/-! The links of a line give its row of `C B`. -/
namespace Check
open Finset
noncomputable section
set_option maxHeartbeats 200000
set_option autoImplicit false

variable {M : Type} [AddCommMonoid M] [Module ℝ M] {L : Links} {m : Metric} {q : Site} {T : Tensor} {ε : ℝ} {a k r s : ℕ} {x : ℕ → M}
local notation "χ" => Stored.states (Tensor.stored T)

variable (T) in
def Tensor.act (s : ℕ) (x : ℕ → M) (a : ℕ) : M := ∑ b ∈ range χ, T.B s a b • x b

lemma Tensor.act_zero (h : ∀ b < χ, T.B s a b = 0) : T.act s x a = 0 := sum_vanish fun b hb => by rw [h b hb, zero_smul]

lemma Tensor.act_eq (a : Fin χ) : T.act s x a = ∑ b, T.mat s a b • x b := sum_range _

lemma Tensor.Good.sum_act (h : T.Good q) (hr : r < T.lines.count) (x : ℕ → M) :
    ∑ t ∈ span T.lines.rows r, realOf (T.word t) • x (T.column t) = T.act (T.slice r) x (T.state r) := h.sum_line hr (· • x ·)

lemma isAbsent.ne (absent : isAbsent T k) (h : T.Good q) (hr : r < T.lines.count) : T.lines.key r ≠ k := by
  have := absent.1.iff h.lines.keys r
  --> this : r < T.find k ↔ r < T.lines.count ∧ T.lines.key r < k
  have := h.lines.keys.le (i := T.find k) hr
  --> this : T.find k ≤ r → T.lines.key (T.find k) ≤ T.lines.key r
  simp only [isAbsent, isRank] at absent
  --> absent : (T.find k ≤ T.lines.count ∧ (T.find k = 0 ∨ T.lines.key (T.find k - 1) < k) ∧ (T.find k = T.lines.count ∨ k ≤ T.lines.key (T.find k))) ∧ (T.find k = T.lines.count ∨ T.lines.key (T.find k) ≠ k)
  omega

namespace Links.Ok
variable (hl : L.Ok T) (h : m.Good q T ε) (hr : r < T.lines.count)
include hl h hr

open Classical in
lemma lists : Lists (span L.kept.rows r) L.kept.candidate {t ∈ span T.lines.rows (cornerLine T (T.state r)) | ¬isAbsent T (neighbour T (T.lines.key r) t)} := by
  simpa only [hl.code, keepIf_eq, hl.first, span, h.tensor.lines.rows, add_zero] using hl.kept.lists (fun r t => hl.code r t ▸ isCode_keepIf _) hr

lemma link (hk : k ∈ span L.kept.rows r) :
    L.kept.candidate k < T.count ∧ L.line k < T.lines.count ∧ T.slice (L.line k) = T.slice r ∧ T.state (L.line k) = T.column (L.kept.candidate k) := by
  classical
  have lt := h.tensor.in_line (h.corner (h.tensor.line hr).2).1 (mem_filter.1 ((hl.lists h hr).mem k hk)).1
  --> lt : L.kept.candidate k < T.count
  obtain ⟨hk, owner⟩ := (hl.kept.divides.mem r hr).1 hk
  --> hk : k < L.kept.rows.items;  owner : L.kept.rows.owner k = r
  exact ⟨lt, (hl.found k hk).imp_right fun e => (h.tensor.key_eq (h.tensor.column_lt lt)).1 (by rw [e, hl.target, owner, h.tensor.slice, neighbour])⟩

theorem sum (x : ℕ → M) : ∑ k ∈ span L.kept.rows r, realOf (T.word (L.kept.candidate k)) • T.act (T.slice (L.line k)) x (T.state (L.line k)) =
    T.act q.size (T.act (T.slice r) x) (T.state r) := by
  classical
  rw [sum_congr rfl fun k hk => by rw [(hl.link h hr hk).2.2.1, (hl.link h hr hk).2.2.2],
    (hl.lists h hr).sum fun t => realOf (T.word t) • T.act (T.slice r) x (T.column t), sum_filter_of_ne]
  --> ⊢ ∑ x_1 ∈ span T.lines.rows (cornerLine T (T.state r)), realOf (T.word x_1) • T.act (T.slice r) x (T.column x_1) = …
  · exact h.sum_corner (h.tensor.line hr).2 (· • T.act _ x ·)
  --> ⊢ ∀ x_1 ∈ span T.lines.rows (cornerLine T (T.state r)), realOf (T.word x_1) • T.act (T.slice r) x (T.column x_1) ≠ 0 → ¬isAbsent T (neighbour T (T.lines.key r) x_1)
  intro t ht ne absent
  --> t : ℕ;  ht : t ∈ span T.lines.rows (cornerLine T (T.state r))
  --> ne : realOf (T.word t) • T.act (T.slice r) x (T.column t) ≠ 0
  --> absent : isAbsent T (neighbour T (T.lines.key r) t)  ⊢ False
  have lt := h.tensor.column_lt (h.tensor.in_line (h.corner (h.tensor.line hr).2).1 ht)
  --> lt : T.column t < T.stored.states
  obtain zero | ⟨k, hk, e⟩ := h.tensor.find (T.slice r) lt
  --> zero : ∀ b < T.stored.states, T.B (T.slice r) (T.column t) b = 0
  · exact ne (by rw [T.act_zero zero, smul_zero])
  --> k : ℕ;  hk : k < T.lines.count;  e : T.slice k = T.slice r ∧ T.state k = T.column t
  · exact absent.ne h.tensor hk (by rw [(h.tensor.key_eq lt).2 e, h.tensor.slice, neighbour])

end Links.Ok

end
end Check

end

section -- P.Exponential


/-! A combination of exponential variables, with weights of either sign, is not often small.

Merging two positive weights lowers the survival function to the left of the mode of a unimodal density, and that mode is within the largest
weight of the mean. So one positive weight is the worst case. -/
namespace Check
open Real Set Filter Topology MeasureTheory ProbabilityTheory
noncomputable section
set_option maxHeartbeats 200000
set_option autoImplicit false

abbrev Fn := BoundedContinuousFunction ℝ ℝ

variable {a b c l t x : ℝ} {f : Fn} {L : List ℝ}

lemma integrable_log (f : Fn) (l x a b : ℝ) : IntervalIntegrable (fun u => f (x + l * log u)) volume a b :=
  intervalIntegrable_const.mono_fun' (f.continuous.measurable.comp (by fun_prop)).aestronglyMeasurable (ae_of_all _ fun _ => f.norm_coe_le_norm _)

/-- Convolution with `l` times an exponential variable. -/
def smear (l : ℝ) : Module.End ℝ Fn where
  toFun f := .ofNormedAddCommGroup (fun x => ∫ u in 0..1, f (x + l * log u))
    (intervalIntegral.continuous_of_dominated_interval (fun x => (integrable_log f l x 0 1).def'.1) (fun _ => ae_of_all _ fun _ _ => f.norm_coe_le_norm _)
      intervalIntegrable_const (ae_of_all _ fun _ _ => by fun_prop))
    _ fun _ => intervalIntegral.norm_integral_le_of_norm_le_const fun _ _ => f.norm_coe_le_norm _
  map_add' f g := DFunLike.ext _ _ fun x => intervalIntegral.integral_add (integrable_log f l x 0 1) (integrable_log g l x 0 1)
  map_smul' c _ := DFunLike.ext _ _ fun _ => intervalIntegral.integral_const_mul c _

lemma smear_apply : smear l f x = ∫ u in 0..1, f (x + l * log u) := rfl

attribute [irreducible] smear

lemma smear_le (h : ∀ x, f x ≤ c) : smear l f x ≤ c := by
  simpa [smear_apply] using intervalIntegral.integral_mono zero_le_one (integrable_log f l x 0 1) intervalIntegrable_const fun _ => h _

lemma smear_primitive (f : Fn) (l x y : ℝ) : ∫ u in 0..exp y, f (x + l * log u) = exp y * smear l f (x + l * y) := by
  have := intervalIntegral.mul_integral_comp_mul_left (a := 0) (b := 1) (f := fun u => f (x + l * log u)) (exp y)
  --> this : rexp y * ∫ (x_1 : ℝ) in 0..1, f (x + l * log (rexp y * x_1)) = ∫ (x_1 : ℝ) in rexp y * 0..rexp y * 1, f (x + l * log x_1)
  rw [mul_zero, mul_one] at this
  --> this : rexp y * ∫ (x_1 : ℝ) in 0..1, f (x + l * log (rexp y * x_1)) = ∫ (x_1 : ℝ) in 0..rexp y, f (x + l * log x_1)
  rw [← this, smear_apply]
  --> ⊢ rexp y * ∫ (x_1 : ℝ) in 0..1, f (x + l * log (rexp y * x_1)) = rexp y * ∫ (u : ℝ) in 0..1, f (x + l * y + l * log u)
  refine congrArg _ (intervalIntegral.integral_congr_ae (ae_of_all _ fun u hu => ?_))
  --> u : ℝ;  hu : u ∈ uIoc 0 1  ⊢ f (x + l * log (rexp y * u)) = f (x + l * y + l * log u)
  rw [log_mul (exp_ne_zero _) (uIoc_of_le (zero_le_one' ℝ) ▸ hu).1.ne', log_exp, mul_add, add_assoc]

lemma smear_deriv (l : ℝ) (f : Fn) (x : ℝ) : HasDerivAt (fun x => l * smear l f x) (f x - smear l f x) x := by
  rcases eq_or_ne l 0 with rfl | ne
  --> ⊢ HasDerivAt (fun x => 0 * ((smear 0) f) x) (f x - ((smear 0) f) x) x
  · simpa [smear_apply] using hasDerivAt_const x (0 : ℝ)
  --> ne : l ≠ 0
  have outer := intervalIntegral.integral_hasDerivAt_right (integrable_log f l 0 0 (exp (x / l)))
    (f.continuous.measurable.comp (by fun_prop)).stronglyMeasurable.stronglyMeasurableAtFilter (by fun_prop (disch := positivity))
  --> outer : HasDerivAt (fun u => ∫ (x : ℝ) in 0..u, f (0 + l * log x)) (f (0 + l * log (rexp (x / l)))) (rexp (x / l))
  have inner := ((hasDerivAt_id' x).div_const l).exp
  --> inner : HasDerivAt (fun x => rexp (x / l)) (rexp (x / l) * (1 / l)) x
  have := ((outer.comp x inner).fun_div inner (exp_ne_zero _)).const_mul l
  --> this : HasDerivAt (fun y => l * (((fun u => ∫ (x : ℝ) in 0..u, f (0 + l * log x)) ∘ fun x => rexp (x / l)) y / rexp (y / l))) (l * ((f (0 + l * log (rexp (x / l))) * (rexp (x / l) * (1 / l)) * rexp (x / l) - ((fun u => ∫ (x : ℝ) in 0..u, f (0 + l * log x)) ∘ fun x => rexp (x / l)) x * (rexp (x / l) * (1 / l))) / rexp (x / l) ^ 2)) x
  simp only [Function.comp_def, smear_primitive] at this
  --> this : HasDerivAt (fun y => l * (rexp (y / l) * ((smear l) f) (0 + l * (y / l)) / rexp (y / l))) (l * ((… - rexp (x / l) * ((smear l) f) (0 + l * (x / l)) * (rexp (x / l) * (1 / l))) / rexp (x / l) ^ 2)) x
  simp only [log_exp, mul_div_cancel₀ _ ne, zero_add, mul_div_cancel_left₀ _ (exp_ne_zero _)] at this
  --> this : HasDerivAt (fun y => l * ((smear l) f) y) (l * ((f x * (rexp (x / l) * (1 / l)) * rexp (x / l) - rexp (x / l) * ((smear l) f) x * (rexp (x / l) * (1 / l))) / rexp (x / l) ^ 2)) x
  exact this.congr_deriv (by field_simp)

lemma smear_unique (g k : Fn) (h : ∀ x, HasDerivAt (fun x => l * (g x + x * k x)) (f x - (g x + x * k x)) x) : smear l f x = g x + x * k x := by
  rcases eq_or_ne l 0 with rfl | ne
  --> h : ∀ (x : ℝ), HasDerivAt (fun x => 0 * (g x + x * k x)) (f x - (g x + x * k x)) x
  --> ⊢ ((smear 0) f) x = g x + x * k x
  · exact sub_right_injective ((smear_deriv 0 f x).unique (by simpa only [zero_mul] using h x))
  --> ne : l ≠ 0
  have deriv (y) := (hasDerivAt_neg' y).exp.mul (((smear_deriv l f _).sub (h _)).comp y (((hasDerivAt_id' y).const_mul l).const_sub x))
  --> deriv : ∀ (y : ℝ), HasDerivAt ((fun x => rexp (-x)) * ((fun x => l * ((smear l) f) x) - fun x => l * (g x + x * k x)) ∘ fun x_1 => x - l * x_1) (rexp (-y) * -1 * (((fun x => l * ((smear l) f) x) - fun x => l * (g x + x * k x)) ∘ fun x_1 => x - l * x_1) y + rexp (-y) * ((f (x - l * y) - ((smear l) f) (x - l * y) - (f (x - l * y) - (g (x - l * y) + (x - l * y) * k (x - l * y)))) * -(l * 1))) y
  have const := is_const_of_deriv_eq_zero (fun y => (deriv y).differentiableAt) fun y => (deriv y).deriv.trans (by dsimp; /-> y : ℝ  ⊢ rexp (-y) * -1 * (l * ((smear l) f) (x - l * y) - l * (g (x - l * y) + (x - l * y) * k (x - l * y))) + rexp (-y) * ((f (x - l * y) - ((smear l) f) (x - l * y) - (f (x - l * y) - (g (x - l * y) + (x - l * y) * k (x - l * y)))) * -(l * 1)) = 0 -/ ring)
  --> const : ∀ (x_1 y : ℝ), ((fun x => rexp (-x)) * ((fun x => l * ((smear l) f) x) - fun x => l * (g x + x * k x)) ∘ fun x_2 => x - l * x_2) x_1 = ((fun x => rexp (-x)) * ((fun x => l * ((smear l) f) x) - fun x => l * (g x + x * k x)) ∘ fun x_2 => x - l * x_2) y
  have decays (n : ℕ) (g : Fn) := (tendsto_pow_mul_exp_neg_atTop_nhds_zero n).zero_mul_isBoundedUnder_le (g := fun y => g (x - l * y))
    (isBoundedUnder_of ⟨_, fun _ => g.norm_coe_le_norm _⟩)
  --> decays : ∀ (n : ℕ) (g : Fn), Tendsto (fun x_1 => x_1 ^ n * rexp (-x_1) * g (x - l * x_1)) atTop (𝓝 0)
  refine eq_of_sub_eq_zero ((tendsto_const_nhds_iff.1 (((decays 0 (smear l f - g - x • k)).add (decays 1 (l • k))).congr fun y => ?_)).trans (add_zero _))
  --> y : ℝ
  --> ⊢ y ^ 0 * rexp (-y) * ((smear l) f - g - x • k) (x - l * y) + y ^ 1 * rexp (-y) * (l • k) (x - l * y) = ((smear l) f) x - (g x + x * k x)
  have := const y 0
  --> this : ((fun x => rexp (-x)) * ((fun x => l * ((smear l) f) x) - fun x => l * (g x + x * k x)) ∘ fun x_1 => x - l * x_1) y = ((fun x => rexp (-x)) * ((fun x => l * ((smear l) f) x) - fun x => l * (g x + x * k x)) ∘ fun x_1 => x - l * x_1) 0
  simp at this ⊢
  --> this : rexp (-y) * (l * ((smear l) f) (x - l * y) - l * (g (x - l * y) + (x - l * y) * k (x - l * y))) = l * ((smear l) f) x - l * (g x + x * k x)
  --> ⊢ rexp (-y) * (((smear l) f) (x - l * y) - g (x - l * y) - x * k (x - l * y)) + y * rexp (-y) * (l * k (x - l * y)) = ((smear l) f) x - (g x + x * k x)
  exact mul_left_cancel₀ ne (by linear_combination this)

lemma smear_eq {g : Fn} (h : ∀ x, HasDerivAt (fun x => l * g x) (f x - g x) x) : smear l f = g :=
  DFunLike.ext _ _ fun x => by simpa using smear_unique (l := l) (f := f) (x := x) g 0 (by simpa)

lemma smear_resolvent (a b : ℝ) (f : Fn) : smear a ((a - b) • smear b f) = a • smear a f - b • smear b f :=
  smear_eq fun x => (((smear_deriv a f x).sub (smear_deriv b f x)).const_mul a).congr_deriv (by simp; /-> ⊢ a * (((smear b) f) x - ((smear a) f) x) = (a - b) * ((smear b) f) x - (a * ((smear a) f) x - b * ((smear b) f) x) -/ ring)

lemma smear_commute (a b : ℝ) : Commute (smear a) (smear b) := by
  rcases eq_or_ne a b with rfl | ne
  --> ⊢ Commute (smear a) (smear a)
  · rfl
  --> ne : a ≠ b
  refine LinearMap.ext fun f => smul_right_injective Fn (sub_ne_zero.2 ne) ?_
  --> f : Fn
  --> ⊢ (fun x => (a - b) • x) ((smear a * smear b) f) = (fun x => (a - b) • x) ((smear b * smear a) f)
  have e (a b) := (map_smul ..).symm.trans (smear_resolvent a b f)
  --> e : ∀ (a b : ℝ), (a - b) • (smear a) ((smear b) f) = a • (smear a) f - b • (smear b) f
  dsimp
  --> ⊢ (a - b) • (smear a) ((smear b) f) = (a - b) • (smear b) ((smear a) f)
  linear_combination (norm := module) e a b + e b a

def Unimodal (f : ℝ → ℝ) : Prop := ∀ x y z, x ≤ y → y ≤ z → min (f x) (f z) ≤ f y

lemma Unimodal.scale {f} (h : Unimodal f) (l : ℝ) : Unimodal fun x => f (l * x) := fun x y z xy yz => by
  --> ⊢ min ((fun x => f (l * x)) x) ((fun x => f (l * x)) z) ≤ (fun x => f (l * x)) y
  rcases le_total 0 l with s | s
  --> s : 0 ≤ l
  · exact h _ _ _ (by gcongr) (by gcongr)
  --> s : l ≤ 0
  · exact (min_comm ..).trans_le (h _ _ _ (mul_le_mul_of_nonpos_left yz s) (mul_le_mul_of_nonpos_left xy s))

lemma Unimodal.smear (h : Unimodal f) (l : ℝ) : Unimodal (smear l f) := by
  rcases eq_or_ne l 0 with rfl | ne
  --> ⊢ Unimodal ⇑((Check.smear 0) f)
  · simpa [Unimodal, smear_apply] using h
  --> ne : l ≠ 0
  suffices Unimodal fun x => Check.smear l f (l * x) by simpa [ne] using this.scale l⁻¹
  refine fun x y z xy yz => le_of_not_gt fun dip => ?_
  --> x y z : ℝ;  xy : x ≤ y;  yz : y ≤ z
  --> dip : (fun x => ((Check.smear l) f) (l * x)) y < min ((fun x => ((Check.smear l) f) (l * x)) x) ((fun x => ((Check.smear l) f) (l * x)) z)
  --> ⊢ False
  obtain ⟨c, low, high⟩ := exists_between dip
  --> c : ℝ;  low : (fun x => ((Check.smear l) f) (l * x)) y < c
  --> high : c < min ((fun x => ((Check.smear l) f) (l * x)) x) ((fun x => ((Check.smear l) f) (l * x)) z)
  rw [lt_min_iff] at high
  --> high : c < (fun x => ((Check.smear l) f) (l * x)) x ∧ c < (fun x => ((Check.smear l) f) (l * x)) z
  have exceeds (f : Fn) (c : ℝ) {a b} (le : a ≤ b) (h : (b - a) * c < (∫ u in 0..b, f (0 + l * log u)) - ∫ u in 0..a, f (0 + l * log u)) : ∃ u ∈ Ioo a b, c < f (l * log u) := by
    contrapose! h
    --> h : ∀ u ∈ Ioo a b, f (l * log u) ≤ c
    --> ⊢ (∫ (u : ℝ) in 0..b, f (0 + l * log u)) - ∫ (u : ℝ) in 0..a, f (0 + l * log u) ≤ (b - a) * c
    rw [intervalIntegral.integral_interval_sub_left (integrable_log ..) (integrable_log ..)]
    --> ⊢ ∫ (x : ℝ) in a..b, f (0 + l * log x) ≤ (b - a) * c
    exact (intervalIntegral.integral_mono_on_of_le_Ioo le (integrable_log ..) intervalIntegrable_const (by simpa only [zero_add])).trans_eq (by simp)
  have hx := mul_lt_mul_of_pos_left high.1 (exp_pos x)
  --> hx : rexp x * c < rexp x * (fun x => ((Check.smear l) f) (l * x)) x
  have hy := mul_lt_mul_of_pos_left low (exp_pos y)
  --> hy : rexp y * (fun x => ((Check.smear l) f) (l * x)) y < rexp y * c
  have hz := mul_lt_mul_of_pos_left high.2 (exp_pos z)
  --> hz : rexp z * c < rexp z * (fun x => ((Check.smear l) f) (l * x)) z
  obtain ⟨p, hp, fp⟩ := exceeds f c (exp_nonneg x) (by rw [smear_primitive]; /-> ⊢ (rexp x - 0) * c < rexp x * ((Check.smear l) f) (0 + l * x) - ∫ (u : ℝ) in 0..0, f (0 + l * log u) -/ simpa using hx)
  --> p : ℝ;  hp : p ∈ Ioo 0 (rexp x);  fp : c < f (l * log p)
  obtain ⟨q, hq, fq⟩ := exceeds (-f) (-c) (exp_monotone xy) (by simp only [smear_primitive]; simp; /-> ⊢ rexp y * ((Check.smear l) f) (l * y) < rexp x * ((Check.smear l) f) (l * x) + (rexp y - rexp x) * c -/ linarith)
  --> q : ℝ;  hq : q ∈ Ioo (rexp x) (rexp y);  fq : -c < (-f) (l * log q)
  obtain ⟨r, hr, fr⟩ := exceeds f c (exp_monotone yz) (by simp only [smear_primitive]; simp; /-> ⊢ (rexp z - rexp y) * c < rexp z * ((Check.smear l) f) (l * z) - rexp y * ((Check.smear l) f) (l * y) -/ linarith)
  --> r : ℝ;  hr : r ∈ Ioo (rexp y) (rexp z);  fr : c < f (l * log r)
  exact ((lt_min fp fr).trans_le (h.scale l _ _ _ (log_le_log hp.1 (hp.2.trans hq.1).le) (log_le_log ((exp_pos x).trans hq.1) (hq.2.trans hr.1).le))).not_gt
    (neg_lt_neg_iff.1 fq)

def moment (L : List ℝ) : Module.End ℝ Fn := (L.map fun l => l • smear l).sum

@[simp] lemma moment_nil : moment [] = 0 := rfl

@[simp] lemma moment_cons : moment (l :: L) = l • smear l + moment L := rfl

/-- What is needed of a multiple of the density of the combination with the weights `L`. -/
structure Density (L : List ℝ) (f : Fn) : Prop where
  nn : ∀ x, 0 ≤ f x
  unimodal : Unimodal f
  stein : ∀ x, moment L f x = x * f x

lemma Density.smear (h : Density L f) (l : ℝ) : Density (l :: L) (smear l f) := by
  refine ⟨fun x => smear_apply ▸ intervalIntegral.integral_nonneg zero_le_one fun _ _ => h.nn _, h.unimodal.smear l, fun x => ?_⟩
  --> x : ℝ  ⊢ ((moment (l :: L)) ((Check.smear l) f)) x = x * ((Check.smear l) f) x
  have commute (L) : moment L (Check.smear l f) = Check.smear l (moment L f) := by
    induction L with
    --> h : Density L f  ⊢ (moment []) ((Check.smear l) f) = (Check.smear l) ((moment []) f)
    | nil => simp
    --> a : ℝ;  ih : (moment L) ((Check.smear l) f) = (Check.smear l) ((moment L) f)
    --> ⊢ (moment (a :: L)) ((Check.smear l) f) = (Check.smear l) ((moment (a :: L)) f)
    | cons a L ih => simpa [ih] using congr(a • $((smear_commute a l).eq) f)
  simpa [commute] using smear_unique (l := l) (f := l • Check.smear l f + moment L f) (x := x) 0 (Check.smear l f) fun x => by
    --> ⊢ HasDerivAt (fun x => l * (0 x + x * ((Check.smear l) f) x)) ((l • (Check.smear l) f + (moment L) f) x - (0 x + x * ((Check.smear l) f) x)) x
    simpa [h.stein, mul_left_comm l, mul_sub, add_sub] using (hasDerivAt_id' x).fun_mul (smear_deriv l f x)

lemma moment_at_mode (top : ∀ y, f y ≤ f x) (le : ∀ l ∈ L, l ≤ a) : ∃ d, HasDerivAt (moment L f) d x ∧ L.sum * f x ≤ moment L f x + a * d := by
  induction L with
  --> le : ∀ l ∈ [], l ≤ a
  --> ⊢ ∃ d, HasDerivAt (⇑((moment []) f)) d x ∧ [].sum * f x ≤ ((moment []) f) x + a * d
  | nil => exact ⟨0, hasDerivAt_const x 0, by simp⟩
  | cons l L ih =>
    --> l : ℝ
    --> ih : (∀ l ∈ L, l ≤ a) → ∃ d, HasDerivAt (⇑((moment L) f)) d x ∧ L.sum * f x ≤ ((moment L) f) x + a * d
    --> le : ∀ l_1 ∈ l :: L, l_1 ≤ a
    --> ⊢ ∃ d, HasDerivAt (⇑((moment (l :: L)) f)) d x ∧ (l :: L).sum * f x ≤ ((moment (l :: L)) f) x + a * d
    rw [List.forall_mem_cons] at le
    --> le : l ≤ a ∧ ∀ x ∈ L, x ≤ a
    obtain ⟨d, deriv, ih⟩ := ih le.2
    --> d : ℝ;  deriv : HasDerivAt (⇑((moment L) f)) d x;  ih : L.sum * f x ≤ ((moment L) f) x + a * d
    refine ⟨_, (smear_deriv l f x).add deriv, ?_⟩
    --> ⊢ (l :: L).sum * f x ≤ ((moment (l :: L)) f) x + a * (f x - ((smear l) f) x + d)
    simp
    --> ⊢ (l + L.sum) * f x ≤ l * ((smear l) f) x + ((moment L) f) x + a * (f x - ((smear l) f) x + d)
    linarith [mul_le_mul_of_nonneg_right le.1 (sub_nonneg.2 (smear_le (l := l) (x := x) top))]

lemma Density.rises (h : Density L f) (le : ∀ l ∈ L, l ≤ a) (smooth : Differentiable ℝ f) (hc : c + a ≤ L.sum) : MonotoneOn f (Iic c) := by
  refine fun x _ y hy xy => le_of_not_gt fun drop => ?_
  --> x : ℝ;  x✝ : x ∈ Iic c;  y : ℝ;  hy : y ∈ Iic c;  xy : x ≤ y;  drop : f y < f x  ⊢ False
  have pos := (h.nn y).trans_lt drop
  --> pos : 0 < f x
  obtain ⟨m, top⟩ := f.continuous.exists_forall_ge_of_isBounded x <| isBounded_iff_forall_norm_le.2 ⟨‖moment L f‖ / f x, fun z (hz : f x ≤ f z) => by
    --> z : ℝ;  hz : f x ≤ f z  ⊢ ‖z‖ ≤ ‖(moment L) f‖ / f x
    grw [le_div_iff₀ pos, hz, ← (moment L f).norm_coe_le_norm z, h.stein, norm_mul, ← le_norm_self (f z)]⟩
  --> m : ℝ;  top : ∀ (y : ℝ), f y ≤ f m
  obtain ⟨d, deriv, mean⟩ := moment_at_mode top le
  --> d : ℝ;  deriv : HasDerivAt (⇑((moment L) f)) d m;  mean : L.sum * f m ≤ ((moment L) f) m + a * d
  rw [funext h.stein] at deriv mean
  --> deriv : HasDerivAt (fun x => x * f x) d m;  mean : L.sum * f m ≤ (fun x => x * f x) m + a * d
  rw [deriv.unique ((hasDerivAt_id' m).mul (smooth m).hasDerivAt), IsLocalMax.deriv_eq_zero (.of_forall top)] at mean
  --> mean : L.sum * f m ≤ (fun x => x * f x) m + a * (1 * f m + m * 0)
  have := h.unimodal x y m xy (le_trans hy (by nlinarith [top x]))
  --> this : min (f x) (f m) ≤ f y
  exact drop.not_ge (min_eq_left (top x) ▸ this)

def survival (a : ℝ) (pos : 0 < a) : Fn := .ofNormedAddCommGroup (fun x => exp (-max x 0 / a)) (by fun_prop) 1 fun x => by simp [div_le_iff₀ pos]

@[simp] lemma survival_apply (pos : 0 < a) : survival a pos x = exp (-max x 0 / a) := rfl

lemma decay_deriv (a x : ℝ) : HasDerivAt (fun x => exp (-x / a)) (exp (-x / a) * (-1 / a)) x := ((hasDerivAt_neg' x).div_const a).exp

lemma clamped_deriv {g d : ℝ → ℝ} (h : ∀ x, HasDerivAt g (d x) x) (zero : d 0 = 0) : HasDerivAt (fun x => g (max x 0)) (d (max x 0)) x := by
  rw [← hasDerivWithinAt_univ, ← Iic_union_Ici (a := 0)]
  --> ⊢ HasDerivWithinAt (fun x => g (max x 0)) (d (max x 0)) (Iic 0 ∪ Ici 0) x
  have outside {f : ℝ → ℝ} {d s} (h : x ∉ closure s) : HasDerivWithinAt f d s x := HasFDerivWithinAt.of_notMem_closure h
  refine .union (if s : x ≤ 0 then ?_ else outside (by simpa using s)) (if s : 0 ≤ x then ?_ else outside (by simpa using s))
  --> s : x ≤ 0  ⊢ HasDerivWithinAt (fun x => g (max x 0)) (d (max x 0)) (Iic 0) x
  · rw [max_eq_right s, zero]
    --> ⊢ HasDerivWithinAt (fun x => g (max x 0)) 0 (Iic 0) x
    exact (hasDerivWithinAt_const x _ (g 0)).congr_of_mem (by simp +contextual) s
  --> s : 0 ≤ x  ⊢ HasDerivWithinAt (fun x => g (max x 0)) (d (max x 0)) (Ici 0) x
  · rw [max_eq_left s]
    --> ⊢ HasDerivWithinAt (fun x => g (max x 0)) (d x) (Ici 0) x
    exact (h x).hasDerivWithinAt.congr_of_mem (by simp +contextual) s

lemma survival_resolvent (a0 : 0 < a) (b0 : 0 < b) (l : ℝ) :
    smear l ((b - l) • survival b b0 - (a - l) • survival a a0) = b • survival b b0 - a • survival a a0 :=
  smear_eq fun x => (clamped_deriv (fun x => (((decay_deriv b x).const_mul b).sub ((decay_deriv a x).const_mul a)).const_mul l)
    (by field_simp; simp)).congr_deriv (by simp; field_simp; /-> ⊢ l * (-rexp (-(max x 0 / b)) - -rexp (-(max x 0 / a))) = rexp (-(max x 0 / b)) * (b - l) - rexp (-(max x 0 / a)) * (a - l) - (b * rexp (-(max x 0 / b)) - a * rexp (-(max x 0 / a))) -/ ring)

lemma survival_self (a0 : 0 < a) : a * smear a (survival a a0) x = (a + max x 0) * exp (-max x 0 / a) := by
  have bound (x : ℝ) : ‖(a + max x 0) * exp (-max x 0 / a)‖ ≤ a := by
    grw [norm_of_nonneg (by positivity), neg_div, exp_neg, ← add_one_le_exp]
    --> ⊢ (a + max x 0) * (max x 0 / a + 1)⁻¹ ≤ a
    field_simp
    --> ⊢ a + max x 0 ≤ max x 0 + a
    linarith
  have : smear a (a • survival a a0) = .ofNormedAddCommGroup _ (by fun_prop) a bound :=
    smear_eq fun x => (clamped_deriv (fun x => (((hasDerivAt_id' x).const_add a).mul (decay_deriv a x)).const_mul a)
      (by field_simp; simp)).congr_deriv (by simp; field_simp; /-> ⊢ a + -(a + max x 0) = a - (a + max x 0) -/ ring)
  --> this : (smear a) (a • survival a a0) = BoundedContinuousFunction.ofNormedAddCommGroup (fun x => (a + max x 0) * rexp (-max x 0 / a)) ⋯ a bound
  simpa using congr($this x)

lemma density_pair (a0 : 0 < a) (b0 : 0 < b) (lt : a < b) : Density [a, b] (survival b b0 - survival a a0) := by
  refine ⟨fun x => ?_, fun x y z xy yz => ?_, fun x => ?_⟩
  --> x : ℝ  ⊢ 0 ≤ (survival b b0 - survival a a0) x
  · simp [neg_div]
    --> ⊢ max x 0 / b ≤ max x 0 / a
    gcongr
  --> x y z : ℝ;  xy : x ≤ y;  yz : y ≤ z
  --> ⊢ min ((survival b b0 - survival a a0) x) ((survival b b0 - survival a a0) z) ≤ (survival b b0 - survival a a0) y
  · have := ((concaveOn_id (convex_Ici 0)).sub (convexOn_rpow ((one_le_div a0).2 lt.le))).min_le_of_mem_Icc (z := exp (-max y 0 / b))
      (exp_nonneg (-max z 0 / b)) (exp_nonneg (-max x 0 / b)) ⟨by gcongr, by gcongr⟩
    --> this : min ((id - fun x => x ^ (b / a)) (rexp (-max z 0 / b))) ((id - fun x => x ^ (b / a)) (rexp (-max x 0 / b))) ≤ (id - fun x => x ^ (b / a)) (rexp (-max y 0 / b))
    simp only [Pi.sub_apply, ← exp_mul, div_mul_div_cancel₀ b0.ne'] at this
    --> this : min (id (rexp (-max z 0 / b)) - rexp (-max z 0 / a)) (id (rexp (-max x 0 / b)) - rexp (-max x 0 / a)) ≤ id (rexp (-max y 0 / b)) - rexp (-max y 0 / a)
    rwa [min_comm]
  --> x : ℝ  ⊢ ((moment [a, b]) (survival b b0 - survival a a0)) x = x * (survival b b0 - survival a a0) x
  · have first := congr($(survival_resolvent a0 b0 a) x)
    --> first : ((smear a) ((b - a) • survival b b0 - (a - a) • survival a a0)) x = (b • survival b b0 - a • survival a a0) x
    have second := congr($(survival_resolvent a0 b0 b) x)
    --> second : ((smear b) ((b - b) • survival b b0 - (a - b) • survival a a0)) x = (b • survival b b0 - a • survival a a0) x
    simp at first second ⊢
    --> first : (b - a) * ((smear a) (survival b b0)) x = b * rexp (-max x 0 / b) - a * rexp (-max x 0 / a)
    --> second : -((a - b) * ((smear b) (survival a a0)) x) = b * rexp (-max x 0 / b) - a * rexp (-max x 0 / a)
    --> ⊢ a * (((smear a) (survival b b0)) x - ((smear a) (survival a a0)) x) + b * (((smear b) (survival b b0)) x - ((smear b) (survival a a0)) x) = x * (rexp (-max x 0 / b) - rexp (-max x 0 / a))
    have mixed : smear a (survival b b0) x = smear b (survival a a0) x := mul_left_cancel₀ (sub_pos.2 lt).ne' (by linarith)
    trans max x 0 * (exp (-max x 0 / b) - exp (-max x 0 / a))
    --> ⊢ … = max x 0 * …
    · linear_combination survival_self (x := x) b0 - survival_self (x := x) a0 - first + b * mixed
    --> ⊢ max x 0 * (rexp (-max x 0 / b) - rexp (-max x 0 / a)) = x * (rexp (-max x 0 / b) - rexp (-max x 0 / a))
    · rcases le_total x 0 with s | s <;> simp [s]

def smears (L : List ℝ) : Module.End ℝ Fn := (L.map smear).prod

@[simp] lemma smears_cons : smears (l :: L) f = smear l (smears L f) := rfl

lemma smears_perm {K : List ℝ} (h : L.Perm K) : smears L = smears K :=
  (h.map _).prod_eq' (List.pairwise_map.2 (List.pairwise_of_forall smear_commute))

lemma Density.smears (h : Density L f) : ∀ K, Density (K ++ L) (smears K f)
  | [] => h
  | l :: K => (h.smears K).smear l

lemma merge_le (a0 : 0 < a) (b0 : 0 < b) (le : ∀ l ∈ L, l ≤ a + b) (hc : c ≤ a + b + L.sum) :
    smears L (survival (a + b) (add_pos a0 b0)) c ≤ smears (b :: L) (survival a a0) c := by
  have ab := add_pos a0 b0
  --> ab : 0 < a + b
  have deriv (x) := (smear_deriv b (smears L (survival (a + b) ab - survival a a0)) x).div_const b
  --> deriv : ∀ (x : ℝ), HasDerivAt (fun x => b * ((smear b) ((smears L) (survival (a + b) ab - survival a a0))) x / b) ((((smears L) (survival (a + b) ab - survival a a0)) x - ((smear b) ((smears L) (survival (a + b) ab - survival a a0))) x) / b) x
  simp only [mul_div_cancel_left₀ _ b0.ne'] at deriv
  --> deriv : ∀ (x : ℝ), HasDerivAt (fun x => …) … x
  have rises := ((density_pair a0 ab (by linarith)).smears (b :: L)).rises (a := a + b) (c := c) (by simpa [or_imp, forall_and, a0.le, b0.le])
    (fun x => (deriv x).differentiableAt) (by simp; /-> ⊢ c + (a + b) ≤ b + (L.sum + (a + (a + b))) -/ linarith)
  --> rises : MonotoneOn (⇑((smears (b :: L)) (survival (a + b) ab - survival a a0))) (Iic c)
  have slope := (le_div_iff₀ b0).1 ((deriv c).hasDerivWithinAt.nonneg_of_monotoneOn (uniqueDiffWithinAt_Iic c).accPt rises)
  --> slope : 0 * b ≤ ((smears L) (survival (a + b) ab - survival a a0)) c - ((smear b) ((smears L) (survival (a + b) ab - survival a a0))) c
  have commute (f) : smears L (smear b f) = smear b (smears L f) := by simpa [smears] using congr($(smears_perm (L.perm_append_singleton b)) f)
  have e := congr(smears L $(survival_resolvent a0 ab b) c)
  --> e : ((smears L) ((smear b) ((a + b - b) • survival (a + b) ab - (a - b) • survival a a0))) c = ((smears L) ((a + b) • survival (a + b) ab - a • survival a a0)) c
  simp [commute] at e slope ⊢
  --> e : a * ((smear b) ((smears L) (survival (a + b) ab))) c - (a - b) * ((smear b) ((smears L) (survival a a0))) c = (a + b) * ((smears L) (survival (a + b) ab)) c - a * ((smears L) (survival a a0)) c
  --> slope : ((smear b) ((smears L) (survival (a + b) ab))) c ≤ ((smears L) (survival (a + b) ab)) c - ((smears L) (survival a a0)) c + ((smear b) ((smears L) (survival a a0))) c
  --> ⊢ ((smears L) (survival (a + b) ⋯)) c ≤ ((smear b) ((smears L) (survival a a0))) c
  nlinarith

lemma negative_weights (a0 : 0 < a) (neg : ∀ l ∈ L, l ≤ 0) (x0 : 0 ≤ x) : exp ((L.sum - x) / a) ≤ smears L (survival a a0) x := by
  induction L generalizing x with
  --> neg : ∀ l ∈ [], l ≤ 0  ⊢ rexp (([].sum - x) / a) ≤ ((smears []) (survival a a0)) x
  | nil => simp [smears, x0]
  | cons l L ih =>
    --> l : ℝ
    --> ih : ∀ {x : ℝ}, (∀ l ∈ L, l ≤ 0) → 0 ≤ x → rexp ((L.sum - x) / a) ≤ ((smears L) (survival a a0)) x
    --> neg : ∀ l_1 ∈ l :: L, l_1 ≤ 0
    --> ⊢ rexp (((l :: L).sum - x) / a) ≤ ((smears (l :: L)) (survival a a0)) x
    rw [List.forall_mem_cons] at neg
    --> neg : l ≤ 0 ∧ ∀ x ∈ L, x ≤ 0
    have power : -1 < -l / a := neg_one_lt_zero.trans_le (div_nonneg (by linarith [neg.1]) a0.le)
    rw [smears_cons, smear_apply]
    --> ⊢ rexp (((l :: L).sum - x) / a) ≤ ∫ (u : ℝ) in 0..1, ((smears L) (survival a a0)) (x + l * log u)
    refine le_trans ?_ (intervalIntegral.integral_mono_on_of_le_Ioo zero_le_one ((intervalIntegral.intervalIntegrable_rpow' power).const_mul (exp ((L.sum - x) / a)))
      (integrable_log ..) fun u hu => le_trans (le_of_eq ?_) (ih neg.2 (add_nonneg x0 (mul_nonneg_of_nonpos_of_nonpos neg.1 (log_neg hu.1 hu.2).le))))
    --> ⊢ rexp (((l :: L).sum - x) / a) ≤ ∫ (u : ℝ) in 0..1, rexp ((L.sum - x) / a) * u ^ (-l / a)
    · have pos : 0 < -l / a + 1 := by linarith
      grw [intervalIntegral.integral_const_mul, integral_rpow (.inl power), one_rpow, zero_rpow pos.ne', sub_zero, add_one_le_exp, mul_one_div, ← exp_sub, List.sum_cons]
      --> ⊢ rexp ((l + L.sum - x) / a) ≤ rexp ((L.sum - x) / a - -l / a)
      exact exp_monotone (le_of_eq (by ring))
    --> u : ℝ;  hu : u ∈ Ioo 0 1
    --> ⊢ rexp ((L.sum - x) / a) * u ^ (-l / a) = rexp ((L.sum - (x + l * log u)) / a)
    · rw [rpow_def_of_pos hu.1, ← exp_add]
      --> ⊢ rexp ((L.sum - x) / a + log u * (-l / a)) = rexp ((L.sum - (x + l * log u)) / a)
      exact congrArg exp (by ring)

lemma survival_ge {a L} (a0 : 0 < a) (le : ∀ l ∈ L, l ≤ a) (c0 : 0 ≤ c) (t1 : t ≤ 1) (hc : c ≤ t * a + (L.map fun l => min (t * l) l).sum) :
    exp (-t) ≤ smears L (survival a a0) c := by
  have mean : (L.map fun l => min (t * l) l).sum ≤ L.sum := by simpa using L.sum_le_sum fun l _ => min_le_right (t * l) l
  by_cases! neg : ∀ l ∈ L, l ≤ 0
  --> neg : ∀ l ∈ L, l ≤ 0
  · exact (exp_monotone ((le_div_iff₀ a0).2 (by linarith))).trans (negative_weights a0 neg c0)
  --> neg : ∃ l ∈ L, 0 < l
  obtain ⟨b, mem, b0⟩ := neg
  --> b : ℝ;  mem : b ∈ L;  b0 : 0 < b
  have perm := List.perm_cons_erase mem
  --> perm : L.Perm (b :: L.erase b)
  have le (l) (hl : l ∈ L.erase b) : l ≤ a + b := by linarith [le l (List.mem_of_mem_erase hl)]
  rw [smears_perm perm]
  --> ⊢ rexp (-t) ≤ ((smears (b :: L.erase b)) (survival a a0)) c
  refine (survival_ge _ le c0 t1 ?_).trans (merge_le a0 b0 le ?_)
  --> ⊢ c ≤ t * (a + b) + (List.map (fun l => min (t * l) l) (L.erase b)).sum
  · linarith [(perm.map fun l => min (t * l) l).sum_eq.trans List.sum_cons, min_le_left (t * b) b]
  --> ⊢ c ≤ a + b + (L.erase b).sum
  · linarith [perm.sum_eq.trans List.sum_cons, mul_le_of_le_one_left a0.le t1]
termination_by L.length
decreasing_by exact perm.length_eq.ge

def unif : Measure ℝ := volume.restrict (Ioo 0 1)

instance unif_probability : IsProbabilityMeasure unif := ⟨by simp [unif]⟩

variable {Ω Ω' ι : Type} [MeasurableSpace Ω] [MeasurableSpace Ω'] {μ : Measure Ω} {ν : Measure Ω'} [IsProbabilityMeasure ν]

lemma prod_real {s : Set (Ω × Ω')} (hs : MeasurableSet s) : (μ.prod ν).real s = ∫ x, ν.real (Prod.mk x ⁻¹' s) ∂μ := by
  rw [measureReal_def, Measure.prod_apply hs]
  --> ⊢ (∫⁻ (x : Ω), ν (Prod.mk x ⁻¹' s) ∂μ).toReal = ∫ (x : Ω), ν.real (Prod.mk x ⁻¹' s) ∂μ
  exact (integral_toReal (measurable_measure_prodMk_left hs).aemeasurable (by simp)).symm

variable [IsProbabilityMeasure μ] {u : ι → Ω → ℝ} (indep : iIndepFun u μ) (law : ∀ i, MeasurePreserving (u i) μ unif)
include indep law

lemma survival_eq [DecidableEq ι] (w : ι → ℝ) {i : ι} (pos : 0 < w i) (s : Finset ι) (new : i ∉ s) (x : ℝ) :
    μ.real {ω | x + ∑ k ∈ insert i s, w k * log (u k ω) ≤ 0} = smears (s.toList.map w) (survival (w i) pos) x := by
  have measurable (i) := (law i).measurable
  --> measurable : ∀ (i : ι), Measurable (u i)
  induction s using Finset.induction generalizing x with
  | empty =>
    --> new : i ∉ ∅
    --> ⊢ μ.real {ω | x + ∑ k ∈ insert i ∅, w k * log (u k ω) ≤ 0} = ((smears (List.map w ∅.toList)) (survival (w i) pos)) x
    have e : {v | x + w i * log v ≤ 0} ∩ Ioc 0 1 = Ioc 0 (exp (-max x 0 / w i)) := Set.ext fun v => and_left_comm.trans <| and_congr_right fun v0 => by
      --> v : ℝ;  v0 : 0 < v  ⊢ v ∈ {v | x + w i * log v ≤ 0} ∧ v ≤ 1 ↔ v ≤ rexp (-max x 0 / w i)
      rw [← log_le_iff_le_exp v0, le_div_iff₀' pos, le_neg, max_le_iff, le_neg_iff_add_nonpos_right, ← mul_neg, mul_nonneg_iff_of_pos_left pos, neg_nonneg, log_nonpos_iff v0.le]
      --> ⊢ v ∈ {v | x + w i * log v ≤ 0} ∧ v ≤ 1 ↔ x + w i * log v ≤ 0 ∧ v ≤ 1
      rfl
    simpa [unif, restrict_Ioo_eq_restrict_Ioc, e, smears, exp_nonneg] using (law i).measureReal_preimage (s := {v | x + w i * log v ≤ 0}) (nullMeasurableSet_le (by fun_prop) (by fun_prop))
  | insert k s hk ih =>
    --> k : ι;  hk : k ∉ s
    --> ih : i ∉ s → ∀ (x : ℝ), μ.real {ω | x + ∑ k ∈ insert i s, w k * log (u k ω) ≤ 0} = ((smears (List.map w s.toList)) (survival (w i) pos)) x
    --> new : i ∉ insert k s
    --> ⊢ μ.real {ω | x + ∑ k ∈ insert i (insert k s), w k * log (u k ω) ≤ 0} = ((smears (List.map w (insert k s).toList)) (survival (w i) pos)) x
    rw [Finset.mem_insert, not_or] at new
    --> new : ¬i = k ∧ i ∉ s
    have fresh : k ∉ insert i s := by simp [hk, Ne.symm new.1]
    let Y (ω) := ∑ k ∈ insert i s, w k * log (u k ω)
    have hY : Measurable Y := by fun_prop
    have split : IndepFun (u k) Y μ := by
      simp only [Y, ← Finset.sum_coe_sort (insert i s)]
      --> ⊢ u k ⟂ᵢ[μ] fun ω => ∑ i_1, w ↑i_1 * log (u (↑i_1) ω)
      exact (indep.indepFun_finset {k} (insert i s) (Finset.disjoint_singleton_left.2 fresh) measurable).comp (φ := fun v : ({k} : Finset ι) → ℝ => v ⟨k, Finset.mem_singleton_self k⟩)
        (ψ := fun v => ∑ j, w j.1 * log (v j)) (measurable_pi_apply (X := fun _ : ({k} : Finset ι) => ℝ) _) (by fun_prop)
    have event : MeasurableSet {p : ℝ × ℝ | x + w k * log p.1 + p.2 ≤ 0} := measurableSet_le (by fun_prop) (by fun_prop)
    have := μ.isProbabilityMeasure_map hY.aemeasurable
    --> this : IsProbabilityMeasure (Measure.map Y μ)
    rw [smears_perm ((Finset.toList_insert hk).map w), List.map_cons, smears_cons, smear_apply, intervalIntegral.integral_of_le zero_le_one, Finset.insert_comm]
    --> ⊢ μ.real {ω | x + ∑ k ∈ insert k (insert i s), w k * log (u k ω) ≤ 0} = ∫ (x_1 : ℝ) in Ioc 0 1, ((smears (List.map w s.toList)) (survival (w i) pos)) (x + w k * log x_1) ∂ℙ
    simp only [Finset.sum_insert fresh, ← ih new.2, ← add_assoc, ← restrict_Ioo_eq_restrict_Ioc]
    --> ⊢ μ.real {ω | x + w k * log (u k ω) + ∑ k ∈ insert i s, w k * log (u k ω) ≤ 0} = ∫ (x_1 : ℝ) in Ioo 0 1, μ.real {ω | x + w k * log x_1 + ∑ k ∈ insert i s, w k * log (u k ω) ≤ 0} ∂ℙ
    refine (map_measureReal_apply ((measurable k).prodMk hY) event).symm.trans ?_
    --> ⊢ (Measure.map (fun a => (u k a, Y a)) μ).real {p | x + w k * log p.1 + p.2 ≤ 0} = …
    rw [split.map_prod_eq_prod_map_map (measurable k).aemeasurable hY.aemeasurable, prod_real event, (law k).map_eq]
    --> ⊢ ∫ (x_1 : ℝ), (Measure.map Y μ).real (Prod.mk x_1 ⁻¹' {p | x + w k * log p.1 + p.2 ≤ 0}) ∂unif = …
    exact integral_congr_ae (ae_of_all _ fun v => map_measureReal_apply hY (measurable_prodMk_left event))

theorem exponential_tail [Fintype ι] {p n : ι → ℝ} (p0 : ∀ i, 0 ≤ p i) (n0 : ∀ i, 0 ≤ n i) (c0 : 0 ≤ c) (t1 : t < 1) (pos : 0 < ∑ i, p i)
    (hc : c + ∑ i, n i ≤ t * ∑ i, p i) : exp (-t) ≤ μ.real {ω | c + ∑ k, (p k - n k) * log (u k ω) ≤ 0} := by
  classical
  obtain ⟨j, mem, hj⟩ := Finset.exists_lt_of_sum_lt (s := .univ) (f := n) (g := p) (by nlinarith)
  --> j : ι;  mem : j ∈ Finset.univ;  hj : n j < p j
  obtain ⟨i, -, top⟩ := Finset.exists_max_image _ (fun k => p k - n k) ⟨j, mem⟩
  --> i : ι;  top : ∀ x' ∈ Finset.univ, p x' - n x' ≤ p i - n i
  have pos := (sub_pos.2 hj).trans_le (top j mem)
  --> pos : 0 < p i - n i
  rw [← Finset.insert_erase (Finset.mem_univ i), survival_eq indep law (fun k => p k - n k) pos _ (by simp)]
  --> ⊢ rexp (-t) ≤ ((smears (List.map (fun k => p k - n k) (Finset.univ.erase i).toList)) (survival (p i - n i) pos)) c
  refine survival_ge pos (List.forall_mem_map.2 fun k _ => top k (by simp)) c0 t1.le ?_
  --> ⊢ c ≤ t * (p i - n i) + (List.map (fun l => min (t * l) l) …).sum
  grw [List.map_map, Finset.sum_map_toList, ← min_le_left (t * _) (p i - n i)]
  --> ⊢ c ≤ min (t * (p i - n i)) (p i - n i) + (Finset.univ.erase i).sum ((fun l => min (t * l) l) ∘ fun k => p k - n k)
  refine le_trans ?_ (Finset.add_sum_erase _ (fun k => min (t * (p k - n k)) (p k - n k)) (Finset.mem_univ i)).ge
  --> ⊢ c ≤ ∑ x, min (t * (p x - n x)) (p x - n x)
  rw [← le_sub_iff_add_le, Finset.mul_sum, ← Finset.sum_sub_distrib] at hc
  --> hc : c ≤ ∑ x, (t * p x - n x)
  exact hc.trans (Finset.sum_le_sum fun k _ => le_min (by nlinarith [n0 k]) (by nlinarith [p0 k]))

end
end Check

end

section -- P.Gaussian


/-! The method of Box and Muller, and quadratic forms of complex Gaussians. -/
namespace Check
open Real Set MeasureTheory ProbabilityTheory InnerProductSpace
noncomputable section
set_option maxHeartbeats 200000
set_option autoImplicit false

def boxMuller (p : ℝ × ℝ) : ℂ := circleMap 0 √(-log p.1) (2 * π * p.2)

@[fun_prop] lemma measurable_boxMuller : Measurable boxMuller := by unfold boxMuller circleMap; /-> ⊢ Measurable fun p => 0 + ↑√(-log p.1) * Complex.exp (↑(2 * π * p.2) * Complex.I) -/ fun_prop

abbrev square : Measure (ℝ × ℝ) := unif.prod unif

lemma lintegral_angle {f : ℝ → ENNReal} (h : f.Periodic (2 * π)) : ∫⁻ θ in Ioo (-π) π, f θ = .ofReal (2 * π) * ∫⁻ v, f (2 * π * v) ∂unif := by
  have := Fact.mk two_pi_pos
  --> this : Fact (0 < 2 * π)
  have shift (t) : ∫⁻ θ in Ioc t (t + 2 * π), f θ = _ := AddCircle.lintegral_preimage (2 * π) t h.lift
  --> shift : ∀ (t : ℝ), ∫⁻ (θ : ℝ) in Ioc t (t + 2 * π), f θ = ∫⁻ (b : AddCircle (2 * π)), h.lift b
  have := lintegral_image_eq_lintegral_abs_deriv_mul (s := Ioc 0 1) measurableSet_Ioc (fun v _ => (hasDerivAt_const_mul (2 * π)).hasDerivWithinAt)
    (mul_right_injective₀ two_pi_pos.ne').injOn f
  --> this : ∫⁻ (x : ℝ) in (fun y => 2 * π * y) '' Ioc 0 1, f x = ∫⁻ (x : ℝ) in Ioc 0 1, ENNReal.ofReal |2 * π| * f (2 * π * x)
  rw [image_mul_left_Ioc two_pi_pos, abs_of_pos two_pi_pos, lintegral_const_mul' _ _ ENNReal.ofReal_ne_top] at this
  --> this : ∫⁻ (x : ℝ) in Ioc (2 * π * 0) (2 * π * 1), f x = ENNReal.ofReal (2 * π) * ∫⁻ (a : ℝ) in Ioc 0 1, f (2 * π * a)
  simp only [unif, restrict_Ioo_eq_restrict_Ioc, ← this]
  --> ⊢ ∫⁻ (θ : ℝ) in Ioc (-π) π, f θ = ∫⁻ (θ : ℝ) in Ioc (2 * π * 0) (2 * π * 1), f θ
  simpa [two_mul] using (shift (-π)).trans (shift 0).symm

lemma lintegral_radius (f : ℝ → ENNReal) : ∫⁻ u, f √(-log u) ∂unif = ∫⁻ r in Ioi 0, .ofReal (exp (-r ^ 2) * (2 * r)) * f r := by
  have inverse : InvOn (fun u => √(-log u)) (fun r => exp (-r ^ 2)) (Ioi 0) (Ioo 0 1) :=
    ⟨fun r hr => by simp [(mem_Ioi.1 hr).le], fun u hu => by simp [(log_neg hu.1 hu.2).le, exp_log hu.1]⟩
  have bij := inverse.bijOn (fun r hr => by simp [exp_pos, pow_pos (mem_Ioi.1 hr)]) fun u hu => by simp [log_neg hu.1 hu.2]
  --> bij : BijOn (fun r => rexp (-r ^ 2)) (Ioi 0) (Ioo 0 1)
  rw [unif, ← bij.image_eq, lintegral_image_eq_lintegral_abs_deriv_mul measurableSet_Ioi (fun r _ => (hasDerivAt_pow 2 r).fun_neg.exp.hasDerivWithinAt) bij.injOn]
  --> ⊢ ∫⁻ (x : ℝ) in Ioi 0, ENNReal.ofReal |rexp (-x ^ 2) * -(↑2 * x ^ (2 - 1))| * f √(-log (rexp (-x ^ 2))) = …
  exact setLIntegral_congr_fun measurableSet_Ioi fun r (hr : 0 < r) => by simp [hr.le, abs_of_pos hr]

theorem map_boxMuller : square.map boxMuller = volume.withDensity fun z => .ofReal (exp (-‖z‖ ^ 2) / π) := by
  refine Measure.ext_of_lintegral _ fun f hf => ?_
  --> f : ℂ → ENNReal;  hf : Measurable f
  --> ⊢ ∫⁻ (a : ℂ), f a ∂Measure.map boxMuller square = ∫⁻ (a : ℂ), f a ∂…
  have polar (p) : Complex.polarCoord.symm p = circleMap 0 p.1 p.2 := by simp [circleMap, Complex.exp_mul_I]
  rw [lintegral_map hf measurable_boxMuller, lintegral_prod _ (by fun_prop), lintegral_withDensity_eq_lintegral_mul _ (by fun_prop) hf, ← Complex.lintegral_comp_polarCoord_symm]
  --> ⊢ ∫⁻ (x : ℝ), ∫⁻ (y : ℝ), f (boxMuller (x, y)) ∂unif ∂unif = ∫⁻ (p : ℝ × ℝ) in polarCoord.target, ENNReal.ofReal p.1 • ((fun z => …) * f) (↑Complex.polarCoord.symm p)
  simp only [polar]
  --> ⊢ … = ∫⁻ (p : ℝ × ℝ) in polarCoord.target, ENNReal.ofReal p.1 • … (circleMap 0 p.1 p.2)
  rw [polarCoord_target, Measure.volume_eq_prod, setLIntegral_prod _ (by unfold circleMap; /-> ⊢ AEMeasurable (fun p => ENNReal.ofReal p.1 • … (0 + ↑p.1 * Complex.exp (↑p.2 * Complex.I))) ((ℙ.prod ℙ).restrict (Ioi 0 ×ˢ Ioo (-π) π)) -/ fun_prop)]
  --> ⊢ … = ∫⁻ (x : ℝ) in Ioi 0, ∫⁻ (y : ℝ) in Ioo (-π) π, ENNReal.ofReal (x, y).1 • … (circleMap 0 (x, y).1 (x, y).2)
  refine (lintegral_radius fun r => ∫⁻ v, f (circleMap 0 r (2 * π * v)) ∂unif).trans (setLIntegral_congr_fun measurableSet_Ioi fun r (hr : 0 < r) => ?_)
  --> r : ℝ;  hr : 0 < r
  --> ⊢ ENNReal.ofReal (rexp (-r ^ 2) * (2 * r)) * ∫⁻ (v : ℝ), f (circleMap 0 r (2 * π * v)) ∂unif = ∫⁻ (y : ℝ) in Ioo (-π) π, ENNReal.ofReal (r, y).1 • … (circleMap 0 (r, y).1 (r, y).2)
  simp only [smul_eq_mul, Pi.mul_apply, norm_circleMap_zero, sq_abs, lintegral_const_mul' _ _ ENNReal.ofReal_ne_top]
  --> ⊢ … = ENNReal.ofReal r * (ENNReal.ofReal (rexp (-r ^ 2) / π) * ∫⁻ (a : ℝ) in Ioo (-π) π, f (circleMap 0 r a))
  rw [lintegral_angle (f := fun θ => f (circleMap 0 r θ)) ((periodic_circleMap 0 r).comp f), ← mul_assoc (ENNReal.ofReal _), ← mul_assoc (ENNReal.ofReal _ * _),
    ← ENNReal.ofReal_mul hr.le, ← ENNReal.ofReal_mul' two_pi_pos.le]
  --> ⊢ … = ENNReal.ofReal (r * (rexp (-r ^ 2) / π) * (2 * π)) * ∫⁻ (v : ℝ), f (circleMap 0 r (2 * π * v)) ∂unif
  field_simp

lemma charFun_boxMuller (t : ℂ) : charFun (square.map boxMuller) t = exp (-‖t‖ ^ 2 / 4) := by
  have := GaussianFourier.integral_cexp_neg_mul_sq_norm_add (b := 1) (by simp) .I t
  --> this : ∫ (v : ℂ), Complex.exp (-1 * ↑‖v‖ ^ 2 + Complex.I * ↑⟪t, v⟫_ℝ) = (↑π / 1) ^ (↑(Module.finrank ℝ ℂ) / 2) * Complex.exp (Complex.I ^ 2 * ↑‖t‖ ^ 2 / (4 * 1))
  rw [charFun_apply, map_boxMuller, integral_withDensity_eq_integral_toReal_smul (by fun_prop) (by simp)]
  --> ⊢ ∫ (x : ℂ), (ENNReal.ofReal (rexp (-‖x‖ ^ 2) / π)).toReal • Complex.exp (↑⟪x, t⟫_ℝ * Complex.I) ∂ℙ = ↑(rexp (-‖t‖ ^ 2 / 4))
  refine (integral_congr_ae (ae_of_all _ fun z => ?_)).trans ((integral_div ..).trans (congr($this / π).trans (by simp)))
  --> z : ℂ
  --> ⊢ (ENNReal.ofReal (rexp (-‖z‖ ^ 2) / π)).toReal • Complex.exp (↑⟪z, t⟫_ℝ * Complex.I) = Complex.exp (-1 * ↑‖z‖ ^ 2 + Complex.I * ↑⟪t, z⟫_ℝ) / ↑π
  beta_reduce
  rw [ENNReal.toReal_ofReal (by positivity), Complex.exp_add, real_inner_comm, Complex.real_smul]
  --> ⊢ ↑(rexp (-‖z‖ ^ 2) / π) * Complex.exp (↑⟪t, z⟫_ℝ * Complex.I) = Complex.exp (-1 * ↑‖z‖ ^ 2) * Complex.exp (Complex.I * ↑⟪t, z⟫_ℝ) / ↑π
  push_cast
  --> ⊢ Complex.exp (-↑‖z‖ ^ 2) / ↑π * Complex.exp (↑⟪t, z⟫_ℝ * Complex.I) = …
  ring_nf

variable {ι κ κ' : Type} [Fintype ι] [Fintype κ] [Fintype κ']

abbrev cube (ι : Type) [Fintype ι] : Measure (ι → ℝ × ℝ) := .pi fun _ => square

lemma real_mono_inside {s t : Set (ι → ℝ × ℝ)} (h : ∀ ω, (∀ i, ω i ∈ Ioo 0 1 ×ˢ Ioo 0 1) → ω ∈ s → ω ∈ t) : (cube ι).real s ≤ (cube ι).real t := by
  have inside : ∀ᵐ p ∂square, p ∈ Ioo 0 1 ×ˢ Ioo 0 1 := by
    rw [square, unif, Measure.prod_restrict]
    --> ⊢ ∀ᵐ (p : ℝ × ℝ) ∂(ℙ.prod ℙ).restrict (Ioo 0 1 ×ˢ Ioo 0 1), p ∈ Ioo 0 1 ×ˢ Ioo 0 1
    exact ae_restrict_mem (measurableSet_Ioo.prod measurableSet_Ioo)
  exact ENNReal.toReal_mono (by simp) (measure_mono_ae ((ae_all_iff.2 fun i => (measurePreserving_eval _ i).quasiMeasurePreserving.ae inside).mono h))

def gaussianOf (ω : ι → ℝ × ℝ) : EuclideanSpace ℂ ι := .toLp 2 fun i => boxMuller (ω i)

@[fun_prop] lemma measurable_gaussianOf : Measurable (gaussianOf (ι := ι)) := by unfold gaussianOf; /-> ⊢ Measurable fun ω => WithLp.toLp 2 fun i => boxMuller (ω i) -/ fun_prop

lemma charFun_gaussianOf (t : EuclideanSpace ℂ ι) : charFun ((cube ι).map gaussianOf) t = exp (-‖t‖ ^ 2 / 4) := by
  have := ((WithLp.measurable_toLp 2 _).measurePreserving _).comp (measurePreserving_pi _ _ fun _ : ι => measurable_boxMuller.measurePreserving square)
  --> this : MeasurePreserving (WithLp.toLp 2 ∘ fun a i => boxMuller (a i)) (Measure.pi fun x => square) (Measure.map (WithLp.toLp 2) (Measure.pi fun x => Measure.map boxMuller square))
  refine congr(charFun $this.map_eq t).trans ?_
  --> ⊢ charFun (Measure.map (WithLp.toLp 2) (Measure.pi fun x => Measure.map boxMuller square)) t = ↑(rexp (-‖t‖ ^ 2 / 4))
  simp only [charFun_pi, charFun_boxMuller, EuclideanSpace.norm_sq_eq, ← Finset.sum_neg_distrib, Finset.sum_div, exp_sum, Complex.ofReal_prod]

lemma gaussianOf_invariant (e : EuclideanSpace ℂ ι ≃ₗᵢ[ℂ] EuclideanSpace ℂ κ) : ((cube ι).map gaussianOf).map e = (cube κ).map gaussianOf := by
  let f : EuclideanSpace ℂ ι ≃ₗᵢ[ℝ] EuclideanSpace ℂ κ := ⟨e.toLinearEquiv.restrictScalars ℝ, e.norm_map⟩
  refine Measure.ext_of_charFun (μ := .map f _) (funext (f.surjective.forall.2 fun t => ?_))
  --> t : EuclideanSpace ℂ ι
  --> ⊢ charFun (Measure.map (⇑f) (Measure.map gaussianOf (cube ι))) (f t) = charFun (Measure.map gaussianOf (cube κ)) (f t)
  rw [charFun_gaussianOf, f.norm_map, ← charFun_gaussianOf, charFun_apply, integral_map (by fun_prop) (by fun_prop)]
  --> ⊢ ∫ (x : EuclideanSpace ℂ ι), Complex.exp (↑⟪f x, f t⟫_ℝ * Complex.I) ∂Measure.map gaussianOf (cube ι) = charFun (Measure.map gaussianOf (cube ι)) t
  simp only [f.inner_map_map, charFun_apply]

def energy (a : κ → EuclideanSpace ℂ ι) (x : EuclideanSpace ℂ ι) : ℝ := ∑ k, ‖⟪a k, x⟫_ℂ‖ ^ 2

lemma diagonalise (a : κ → EuclideanSpace ℂ ι) (b : κ' → EuclideanSpace ℂ ι) : ∃ (n : ℕ) (v : OrthonormalBasis (Fin n) ℂ (EuclideanSpace ℂ ι)),
    ∀ x, energy a x - energy b x = ∑ i, (energy a (v i) - energy b (v i)) * ‖v.repr x i‖ ^ 2 := by
  have operator {κ : Type} [Fintype κ] (a : κ → EuclideanSpace ℂ ι) : ∃ S : EuclideanSpace ℂ ι →ₗ[ℂ] _, S.IsSymmetric ∧ ∀ x, energy a x = ⟪x, S x⟫_ℂ :=
    ⟨∑ k, rankOne ℂ (a k) (a k), LinearMap.isSymmetric_sum _ (by simp), fun x => by simp [energy, inner_sum, inner_smul_right, ← Complex.mul_conj']⟩
  --> operator : ∀ {κ : Type} [inst : Fintype κ] (a : κ → EuclideanSpace ℂ ι), ∃ S, S.IsSymmetric ∧ ∀ (x : EuclideanSpace ℂ ι), ↑(energy a x) = ⟪x, S x⟫_ℂ
  obtain ⟨A, sA, eA⟩ := operator a
  --> A : EuclideanSpace ℂ ι →ₗ[ℂ] EuclideanSpace ℂ ι;  sA : A.IsSymmetric
  --> eA : ∀ (x : EuclideanSpace ℂ ι), ↑(energy a x) = ⟪x, A x⟫_ℂ
  obtain ⟨B, sB, eB⟩ := operator b
  --> B : EuclideanSpace ℂ ι →ₗ[ℂ] EuclideanSpace ℂ ι;  sB : B.IsSymmetric
  --> eB : ∀ (x : EuclideanSpace ℂ ι), ↑(energy b x) = ⟪x, B x⟫_ℂ
  have S := sA.sub sB
  --> S : (A - B).IsSymmetric
  have form (x) : energy a x - energy b x = ∑ i, S.eigenvalues rfl i * ‖(S.eigenvectorBasis rfl).repr x i‖ ^ 2 := by
    rw [← Complex.ofReal_inj, Complex.ofReal_sub, eA, eB, ← inner_sub_right, ← LinearMap.sub_apply, ← (S.eigenvectorBasis rfl).repr.inner_map_map, PiLp.inner_apply]
    --> ⊢ ∑ i, ⟪…, ((S.eigenvectorBasis ⋯).repr ((A - B) x)).ofLp i⟫_ℂ = ↑(∑ i, S.eigenvalues ⋯ i * ‖((S.eigenvectorBasis ⋯).repr x).ofLp i‖ ^ 2)
    simp only [S.eigenvectorBasis_apply_self_apply]
    --> ⊢ ∑ x_1, ⟪… x_1, ↑(S.eigenvalues ⋯ x_1) * … x_1⟫_ℂ = ↑(∑ x_1, S.eigenvalues ⋯ x_1 * ‖((S.eigenvectorBasis ⋯).repr x).ofLp x_1‖ ^ 2)
    simp [← Complex.mul_conj', mul_assoc]
  exact ⟨_, S.eigenvectorBasis rfl, fun x => by simp [form, apply_ite norm]⟩

theorem gaussian_tail (a : κ → EuclideanSpace ℂ ι) (b : κ' → EuclideanSpace ℂ ι) {c t : ℝ} (c0 : 0 ≤ c) (t1 : t < 1) (pos : 0 < ∑ k, ‖a k‖ ^ 2)
    (hc : c + ∑ k, ‖b k‖ ^ 2 ≤ t * ∑ k, ‖a k‖ ^ 2) : (cube ι).real {ω | energy a (gaussianOf ω) - energy b (gaussianOf ω) < c} ≤ 1 - exp (-t) := by
  obtain ⟨n, v, form⟩ := diagonalise a b
  --> n : ℕ;  v : OrthonormalBasis (Fin n) ℂ (EuclideanSpace ℂ ι)
  --> form : ∀ (x : EuclideanSpace ℂ ι), energy a x - energy b x = ∑ i, (energy a (v i) - energy b (v i)) * ‖(v.repr x).ofLp i‖ ^ 2
  have trace {κ : Type} [Fintype κ] (a : κ → EuclideanSpace ℂ ι) : ∑ k, ‖a k‖ ^ 2 = ∑ i, energy a (v i) := by
    simp only [energy, Finset.sum_comm (α := κ), v.sum_sq_norm_inner_left]
  simp only [trace] at pos hc
  --> pos : 0 < ∑ i, energy a (v i);  hc : c + ∑ i, energy b (v i) ≤ t * ∑ i, energy a (v i)
  have tail := exponential_tail (μ := cube (Fin n)) (iIndepFun_pi fun _ => measurable_fst.aemeasurable) (fun i => measurePreserving_fst.comp (measurePreserving_eval _ i))
    (fun _ => by unfold energy; positivity) (fun _ => by unfold energy; positivity) c0 t1 pos hc
  --> tail : rexp (-t) ≤ (cube (Fin n)).real {ω | c + ∑ k, (energy a (v k) - energy b (v k)) * log (ω k).1 ≤ 0}
  have event : MeasurableSet {x : EuclideanSpace ℂ (Fin n) | ∑ i, (energy a (v i) - energy b (v i)) * ‖x i‖ ^ 2 < c} := measurableSet_lt (by fun_prop) (by fun_prop)
  have same := map_measureReal_apply (μ := cube _) measurable_gaussianOf event
  --> same : (Measure.map gaussianOf (cube (Fin n))).real {x | ∑ i, (energy a (v i) - energy b (v i)) * ‖x.ofLp i‖ ^ 2 < c} = (cube (Fin n)).real (gaussianOf ⁻¹' {x | ∑ i, (energy a (v i) - energy b (v i)) * ‖x.ofLp i‖ ^ 2 < c})
  rw [← gaussianOf_invariant v.repr, Measure.map_map (by fun_prop) (by fun_prop), map_measureReal_apply (by fun_prop) event] at same
  --> same : (cube ι).real (⇑v.repr ∘ gaussianOf ⁻¹' …) = …
  simp only [form (gaussianOf _)]
  --> ⊢ (cube ι).real {ω | ∑ x, (energy a (v x) - energy b (v x)) * ‖(v.repr (gaussianOf ω)).ofLp x‖ ^ 2 < c} ≤ 1 - rexp (-t)
  grw [tail, ← probReal_compl_eq_one_sub (measurableSet_le (by fun_prop) (by fun_prop))]
  --> ⊢ … ≤ (cube (Fin n)).real {a_1 | c + ∑ k, (energy a (v k) - energy b (v k)) * log (a_1 k).1 ≤ 0}ᶜ
  refine same.trans_le (real_mono_inside fun ω inside h => ?_)
  --> ω : Fin n → ℝ × ℝ;  inside : ∀ (i : Fin n), ω i ∈ Ioo 0 1 ×ˢ Ioo 0 1
  --> h : ω ∈ gaussianOf ⁻¹' {x | ∑ i, (energy a (v i) - energy b (v i)) * ‖x.ofLp i‖ ^ 2 < c}
  --> ⊢ ω ∈ {a_1 | c + ∑ k, (energy a (v k) - energy b (v k)) * log (a_1 k).1 ≤ 0}ᶜ
  simpa [gaussianOf, boxMuller, (log_neg (inside _).1.1 (inside _).1.2).le, neg_lt_iff_pos_add] using h

end
end Check

end

section -- P.Chances




/-! Repeated trials, and the probability that all the couples of probes miss. -/
namespace Check
open Finset MeasureTheory ProbabilityTheory Chance
noncomputable section
set_option maxHeartbeats 200000
set_option autoImplicit false

variable {f g : Draw → ℕ} {n : ℕ} {p : ℝ}

/-- A test passes if its result is 0. -/
def Likely (f : Draw → ℕ) : Prop := 1 / 10 ^ 9 < law.real {d | f d = 0}

lemma Likely.of_passes {P : Draw → Prop} (h : 1 / 10 ^ 9 < law.real {d | P d}) (imp : ∀ d, P d → f d = 0) : Likely f := h.trans_le (measureReal_mono imp)

lemma Likely.mono (h : Likely f) (imp : ∀ d, f d = 0 → g d = 0) : Likely g := .of_passes h imp

lemma Likely.exists (h : Likely f) : ∃ d, f d = 0 := nonempty_of_measureReal_ne_zero (lt_trans (by simp) h).ne'

lemma Runs.likely {α : Type} {ok : α → Prop} {result} (h : Runs ok result (fun _ => 1) f) (l : Likely f) : ∃ x, ok x ∧ Likely (result x) := by
  rcases h with rfl | ⟨x, ok, rfl⟩
  --> l : Likely fun x => 1
  exacts [by simpa using l.exists, ⟨x, ok, l⟩]

variable {X Y : Type} [MeasurableSpace X] [MeasurableSpace Y] {μ : Measure X} {ν : Measure Y} {u : ℕ → Draw → X}

structure IID (u : ℕ → Draw → X) (μ : Measure X) : Prop where
  pick : ∀ {ι : Type} [Fintype ι] {f : ι → ℕ}, f.Injective → MeasurePreserving (fun d i => u (f i) d) law (.pi fun _ => μ)

lemma IID.of (indep : iIndepFun u law) (h : ∀ i, MeasurePreserving (u i) law μ) : IID u μ := .mk fun inj =>
  ⟨measurable_pi_lambda _ fun _ => (h _).measurable, by simp only [(indep.precomp inj).map_fun_eq_pi_map fun _ => (h _).aemeasurable, (h _).map_eq]⟩

lemma iid_part : IID (fun i d => part d i) law := .of indep_part law_part

variable [IsProbabilityMeasure μ] [IsProbabilityMeasure ν]

lemma IID.two (h : IID u μ) {ι κ : Type} [Fintype ι] [Fintype κ] {f : ι → ℕ} {g : κ → ℕ} (hf : f.Injective) (hg : g.Injective) (ne : ∀ i j, f i ≠ g j) :
    MeasurePreserving (fun d => (fun i => u (f i) d, fun j => u (g j) d)) law ((Measure.pi fun _ => μ).prod (.pi fun _ => μ)) :=
  (measurePreserving_sumPiEquivProdPi fun _ => μ).comp (h.pick (hf.sumElim hg ne))

lemma real_le_of_map {f : Y → X} (h : MeasurePreserving f ν μ) {s : Set Y} {t : Set X} (le : μ.real t ≤ p) (maps : ∀ y ∈ s, f y ∈ t) : ν.real s ≤ p :=
  (ENNReal.toReal_mono (by simp) ((measure_mono maps).trans (h.measure_preimage_le t))).trans le

lemma law_trials {s : Set Draw} (h : law.real s ≤ p) : law.real {d | ∀ i < n, part d i ∈ s} ≤ p ^ n := by
  refine real_le_of_map (iid_part.pick Fin.val_injective) (t := Set.univ.pi fun _ : Fin n => s) ?_ fun d hd i _ => hd i i.2
  --> ⊢ (Measure.pi fun x => law).real (Set.univ.pi fun x => s) ≤ p ^ n
  simpa [measureReal_def] using pow_le_pow_left₀ measureReal_nonneg h n

lemma Likely.trials (h : Likely f) (e : ∀ d, f d = ∑ i ∈ range n, g (part d i)) (le : law.real {d | g d = 0} ≤ p) : ¬isNegligible (p ^ n) := by
  have := h.trans_le ((measureReal_mono fun d => by simp [e]).trans (law_trials (n := n) le))
  --> this : 1 / 10 ^ 9 < p ^ n
  rw [isNegligible, Nat.cast_ofNat]
  --> ⊢ ¬p ^ n ≤ 1 / 1000000000
  linarith

lemma shortfall_nn (p : ℝ) : 0 ≤ shortfall p := by
  unfold shortfall
  --> ⊢ 0 ≤ if 0 < p ∧ p < 0.996 then 1 - Real.exp (-(p + 4e-3)) else 1
  split_ifs with h
  --> h : 0 < p ∧ p < 0.996  ⊢ 0 ≤ 1 - Real.exp (-(p + 4e-3))
  exacts [sub_nonneg.2 (Real.exp_le_one_iff.2 (by linarith)), zero_le_one]

variable [DiscreteMeasurableSpace X]

lemma le_expected {tail f : ℕ → ℝ} {φ : X → ℝ} {s : Set X} (low : ℕ → Set X) (hs : μ.real s ≤ p) (hlow : ∀ k < LOST, μ.real (low k) ≤ tail k) (f0 : 0 ≤ f 0)
    (nn : 0 ≤ φ) (outside : ∀ x ∉ s, φ x = 0) (h : ∀ x ∈ s, ∀ k, (k < LOST → x ∉ low k) → φ x ≤ f k) : ∫ x, φ x ∂μ ≤ expected tail p f := by
  classical
  have integrable (s : Set X) (c : ℝ) : Integrable (s.indicator fun _ => c) μ := (integrable_const c).indicator .of_discrete
  --> integrable : ∀ (s : Set X) (c : ℝ), Integrable (s.indicator fun x => c) μ
  have steps := integrable_finsetSum (range LOST) fun k _ => integrable (s ∩ low k) (max (f (k + 1) - f k) 0)
  --> steps : Integrable (fun a => ∑ i ∈ range 25, (s ∩ low i).indicator (fun x => max (f (i + 1) - f i) 0) a) μ
  refine (integral_mono_of_nonneg (ae_of_all _ nn) ((integrable s (f 0)).add steps) (ae_of_all _ fun x => ?_)).trans ?_
  --> x : X
  --> ⊢ φ x ≤ ((s.indicator fun x => f 0) + fun a => ∑ i ∈ range 25, (s ∩ low i).indicator (fun x => max (f (i + 1) - f i) 0) a) x
  · by_cases mem : x ∈ s
    swap
    --> mem : x ∉ s
    · simp [mem, outside]
    --> mem : x ∈ s
    have grade : ∃ k, k < LOST → x ∉ low k := ⟨LOST, by simp⟩
    grw [h x mem _ (Nat.find_spec grade), Pi.add_apply, Set.indicator_of_mem mem, ← sub_le_iff_le_add', ← sum_range_sub]
    --> ⊢ ∑ i ∈ range (Nat.find grade), (f (i + 1) - f i) ≤ ∑ i ∈ range 25, (s ∩ low i).indicator (fun x => max (f (i + 1) - f i) 0) x
    refine (sum_mono fun k hk => ?_).trans (sum_le_sum_of_subset_of_nonneg (range_mono (Nat.find_le (by simp))) fun _ _ _ => Set.indicator_nonneg (by simp) x)
    --> k : ℕ;  hk : k < Nat.find grade
    --> ⊢ f (k + 1) - f k ≤ (s ∩ low k).indicator (fun x => max (f (k + 1) - f k) 0) x
    simp [mem, not_not.1 (Classical.not_imp.1 (Nat.find_min grade hk)).2]
  --> ⊢ ∫ (a : X), ((s.indicator fun x => f 0) + fun a => ∑ i ∈ range 25, (s ∩ low i).indicator (fun x => max (f (i + 1) - f i) 0) a) a ∂μ ≤ expected tail p f
  · rw [integral_add' (integrable ..) steps, integral_finsetSum _ fun _ _ => integrable ..]
    --> ⊢ ∫ (a : X), s.indicator (fun x => f 0) a ∂μ + ∑ i ∈ range 25, ∫ (a : X), … ∂μ ≤ expected tail p f
    simp only [integral_indicator_const _ MeasurableSet.of_discrete, smul_eq_mul, expected, serialSum_eq, mul_comm (max _ (0 : ℝ))]
    --> ⊢ μ.real s * f 0 + ∑ x ∈ range 25, μ.real (s ∩ low x) * max (f (x + 1) - f x) 0 ≤ p * f 0 + ∑ k ∈ range 25, min p (tail k) * max (f (k + 1) - f k) 0
    gcongr with k hk
    --> k : ℕ;  hk : k ∈ range 25  ⊢ μ.real (s ∩ low k) ≤ min p (tail k)
    exact le_min ((measureReal_mono (by simp)).trans hs) ((measureReal_mono (by simp)).trans (hlow k (mem_range.1 hk)))

namespace Odds.Ok
variable {o : Odds} {step : ℝ} {d trials best : ℕ} {missed : ℕ → ℕ → ℝ} (h : o.Ok step d trials missed)
include h

lemma missed_succ (hn : n < PROBES) (le : best ≤ LOST) : expected o.tail (if best = LOST then 1 else o.tail (STEPS - best))
    (fun i => expected o.tail 1 fun j => missed n (min best (i + d * j))) ≤ missed (n + 1) best := by
  simpa only [h.following, funext (h.given _ _)] using h.follows n hn best (by omega)

lemma tail_nn (k : ℕ) : 0 ≤ o.tail k := by simp [h.tail, shortfall_nn]

lemma expected_nn {f : ℕ → ℝ} (p0 : 0 ≤ p) (f0 : 0 ≤ f 0) : 0 ≤ expected o.tail p f := by
  rw [expected, serialSum_eq]
  --> ⊢ 0 ≤ p * f 0 + ∑ k ∈ range 25, max (f (k + 1) - f k) 0 * min p (o.tail k)
  exact add_nonneg (by positivity) (sum_nonneg fun k _ => by positivity [h.tail_nn k])

lemma missed_nn (hn : n ≤ PROBES) (le : best ≤ LOST) : 0 ≤ missed n best := by
  induction n generalizing best with
  --> hn : 0 ≤ 7  ⊢ 0 ≤ missed 0 best
  | zero => exact (h.start best (by omega)).trans' zero_le_one
  --> ih : ∀ {best : ℕ}, n ≤ 7 → best ≤ 25 → 0 ≤ missed n best;  hn : n + 1 ≤ 7  ⊢ 0 ≤ missed (n + 1) best
  | succ n ih => exact (h.missed_succ hn le).trans' <| h.expected_nn (ite_nonneg zero_le_one (h.tail_nn _)) (h.expected_nn zero_le_one (ih (by omega) (by omega)))

theorem bound [Countable X] [Countable Y] [DiscreteMeasurableSpace Y] (A : ℕ → Set X) (B : X → ℕ → Set Y) (pass : X × Y → Set X)
    (hA : ∀ k ≤ STEPS, μ.real (A k) ≤ shortfall (step ^ k)) (hB : ∀ x k, ν.real (B x k) ≤ shortfall (step ^ k))
    (hP : ∀ x y i j k, i + d * j + k = STEPS → x ∉ A i → (d ≠ 0 → y ∉ B x j) → μ.real (pass (x, y)) ≤ shortfall (step ^ k))
    (s : Set X) (hn : n ≤ PROBES) (le : best ≤ LOST) (hs : best < LOST → μ.real s ≤ shortfall (step ^ (STEPS - best))) :
    (Measure.pi fun _ : Fin n => μ.prod ν).real {ω | ∀ q, (ω q).1 ∈ s ∧ ∀ p < q, (ω q).1 ∈ pass (ω p)} ≤ missed n best := by
  induction n generalizing s best with
  --> hn : 0 ≤ 7  ⊢ (Measure.pi fun x => μ.prod ν).real {ω | ∀ (q : Fin 0), …} ≤ missed 0 best
  | zero => exact measureReal_le_one.trans (h.start best (by omega))
  | succ n ih =>
    --> ih : ∀ {best : ℕ} (s : Set X), n ≤ 7 → best ≤ 25 → (best < 25 → μ.real s ≤ shortfall (step ^ (24 - best))) → (Measure.pi fun x => μ.prod ν).real {ω | ∀ (q : Fin n), (ω q).1 ∈ s ∧ ∀ p < q, (ω q).1 ∈ pass (ω p)} ≤ missed n best
    --> hn : n + 1 ≤ 7
    --> ⊢ (Measure.pi fun x => μ.prod ν).real {ω | ∀ (q : Fin (n + 1)), …} ≤ missed (n + 1) best
    have tail (k) := (h.tail k).trans (short_eq _)
    --> tail : ∀ (k : ℕ), o.tail k = shortfall (step ^ k)
    refine real_le_of_map ((measurePreserving_prodAssoc ..).comp (measurePreserving_piFinSuccAbove (fun _ => μ.prod ν) 0))
      (t := {(x, y, ω) : X × Y × (Fin n → X × Y) | x ∈ s ∧ ∀ q, (ω q).1 ∈ s ∩ pass (x, y) ∧ ∀ p < q, (ω q).1 ∈ pass (ω p)}) ?_
      fun ω all => ⟨(all 0).1, fun q => ⟨⟨(all q.succ).1, (all q.succ).2 0 q.succ_pos⟩, fun p lt => (all q.succ).2 p.succ (by simpa)⟩⟩
    --> ⊢ (μ.prod (ν.prod (Measure.pi fun j => μ.prod ν))).real {(x, y, ω) | x ∈ s ∧ ∀ (q : Fin n), (ω q).1 ∈ s ∩ pass (x, y) ∧ ∀ p < q, (ω q).1 ∈ pass (ω p)} ≤ missed (n + 1) best
    grw [← h.missed_succ hn le, prod_real .of_discrete]
    --> ⊢ ∫ (x : X), ….real (Prod.mk x ⁻¹' …) ∂μ ≤ expected o.tail (if best = 25 then 1 else o.tail (24 - best)) fun i => expected o.tail 1 fun j => missed n (min best (i + d * j))
    refine le_expected (s := s) A ?_ (fun k hk => tail k ▸ hA k (by omega)) (h.expected_nn zero_le_one (h.missed_nn (by omega) (by omega))) (fun _ => measureReal_nonneg)
      (fun x hx => by simp [hx]) fun x _ i hi => ?_
    --> ⊢ μ.real s ≤ if best = 25 then 1 else o.tail (24 - best)
    · split_ifs
      --> h✝ : best = 25  ⊢ μ.real s ≤ 1
      exacts [measureReal_le_one, tail _ ▸ hs (by omega)]
    --> x : X;  x✝ : x ∈ s;  i : ℕ;  hi : i < 25 → x ∉ A i
    --> ⊢ (ν.prod (Measure.pi fun j => μ.prod ν)).real (Prod.mk x ⁻¹' {(x, y, ω) | x ∈ s ∧ ∀ (q : Fin n), (ω q).1 ∈ s ∩ pass (x, y) ∧ ∀ p < q, (ω q).1 ∈ pass (ω p)}) ≤ expected o.tail 1 fun j => missed n (min best (i + d * j))
    rw [prod_real .of_discrete]
    --> ⊢ ∫ (x_1 : Y), (Measure.pi fun j => μ.prod ν).real (Prod.mk x_1 ⁻¹' Prod.mk x ⁻¹' …) ∂ν ≤ …
    refine le_expected (s := .univ) (B x) measureReal_le_one (fun k _ => tail k ▸ hB x k) (h.missed_nn (by omega) (by omega)) (fun _ => measureReal_nonneg) (by simp)
      fun y _ j hj => (measureReal_mono fun _ all => all.2).trans (ih (s ∩ pass (x, y)) (by omega) (by omega) fun lt => ?_)
    --> y : Y;  x✝ : y ∈ Set.univ;  j : ℕ;  hj : j < 25 → y ∉ B x j;  lt : min best (i + d * j) < 25
    --> ⊢ μ.real (s ∩ pass (x, y)) ≤ shortfall (step ^ (24 - min best (i + d * j)))
    rcases le_total best (i + d * j) with c | c
    --> c : best ≤ i + d * j
    · rw [min_eq_left c]
      --> ⊢ μ.real (s ∩ pass (x, y)) ≤ shortfall (step ^ (24 - best))
      exact (measureReal_mono (by simp)).trans (hs (by omega))
    --> c : i + d * j ≤ best
    · refine (measureReal_mono (by simp)).trans (hP x y i j _ (by omega) (hi (by omega)) fun ne => hj ?_)
      --> ne : d ≠ 0  ⊢ j < 25
      have := Nat.le_mul_of_pos_left j (Nat.pos_of_ne_zero ne)
      --> this : j ≤ d * j
      omega

end Odds.Ok

end
end Check

end

section -- P.Seeds




/-! Two random integers give a number that is nearly a complex Gaussian. -/
namespace Check
open Finset Real MeasureTheory Chance
noncomputable section
set_option maxHeartbeats 200000
set_option autoImplicit false

abbrev Seed := ℕ × ℕ

def seedOf (p : ℝ × ℝ) : Seed := (⌊(pow2 62 : ℕ) * p.1⌋₊ % pow2 62, ⌊(pow2 62 : ℕ) * p.2⌋₊ % pow2 62)

def seed (d : Draw) (i : ℕ) : Seed := (randint d (2 * i) (pow2 62), randint d (2 * i + 1) (pow2 62))

def seedLaw : Measure Seed := square.map seedOf

lemma law_seedOf : MeasurePreserving seedOf square seedLaw :=
  have digit := … (left out)
  (digit.prodMap digit).measurePreserving _

instance seedLaw_probability : IsProbabilityMeasure seedLaw := Measure.isProbabilityMeasure_map law_seedOf.aemeasurable

abbrev seeds (n : ℕ) : Measure (Fin n → Seed) := .pi fun _ => seedLaw

lemma iid_seed : IID (fun i d => seed d i) seedLaw := .mk fun {ι} _ f inj => by
  --> ⊢ MeasurePreserving (fun d i => seed d (f i)) law (Measure.pi fun x => seedLaw)
  have iid : IID (fun j d => uniform d j) unif := .of indep_uniform (by rw [unif, restrict_Ioo_eq_restrict_Icc]; /-> ⊢ ∀ (i : ℕ), MeasurePreserving (fun d => uniform d i) law (volume.restrict (Set.Icc 0 1)) -/ exact law_uniform)
  exact (measurePreserving_pi _ _ fun _ => law_seedOf).comp <| (measurePreserving_arrowProdEquivProdArrow ℝ ℝ ι _ _).symm.comp <|
    iid.two (f := (2 * f ·)) (g := (2 * f · + 1)) (fun _ _ e => inj (by simpa using e)) (fun _ _ e => inj (by simpa using e)) (by omega)

lemma digit_near {u : ℝ} (h : u ∈ Set.Ioo 0 1) {k : ℕ} (e : ⌊(pow2 62 : ℕ) * u⌋₊ % pow2 62 = k) : k ≤ pow2 62 * u ∧ pow2 62 * u < k + 1 := by
  have := h.1
  --> this : 0 < u
  … (left out)

lemma cos_tangent (θ : ℝ) {δ : ℝ} (h : |δ| ≤ 0.0002) : |cos (θ + δ) - (cos θ - δ * sin θ)| ≤ 0.0002 ^ 2 := by
  have := (Complex.abs_re_le_norm _).trans (norm_mul_le_of_le (Complex.norm_exp_ofReal_mul_I θ).le
    (Complex.norm_exp_sub_one_sub_id_le (x := δ * .I) (by simp; /-> ⊢ |δ| ≤ 1 -/ linarith)))
  --> this : |(Complex.exp (↑θ * Complex.I) * (Complex.exp (↑δ * Complex.I) - 1 - ↑δ * Complex.I)).re| ≤ 1 * ‖↑δ * Complex.I‖ ^ 2
  grw [← h, cos_add]
  --> ⊢ |cos θ * cos δ - sin θ * sin δ - (cos θ - δ * sin θ)| ≤ |δ| ^ 2
  simp at this
  --> this : |cos θ * (cos δ - 1) - sin θ * (sin δ - δ)| ≤ δ ^ 2
  convert this using 1
  --> ⊢ |cos θ * cos δ - sin θ * sin δ - (cos θ - δ * sin θ)| = |cos θ * (cos δ - 1) - sin θ * (sin δ - δ)|
  exacts [by ring_nf, sq_abs δ]

lemma tabulated_decay {i k : ℕ} (hi : i < 5) (hk : k < 1024) : tabulated (1024 * i + k) = pow2 63 * exp (-(1024 ^ i * k : ℕ) / 2 ^ 44) := by
  have unit (j : ℕ) : dyadic (468 + 5 * j) = 32 ^ j / 2 ^ 44 := by
    rw [dyadic_shift _ 468 _ rfl, pow_mul, eq_inv_of_mul_eq_one_right ((dyadic_shift 512 468 44).symm.trans dyadic_one)]
    --> ⊢ (2 ^ 5) ^ j * (2 ^ 44)⁻¹ = 32 ^ j / 2 ^ 44
    norm_num [div_eq_mul_inv]
  have power (j r : ℕ) {t} (e : t / 32 = j ∧ t % 32 = r) : decayPower t = exp (r * -(32 ^ j / 2 ^ 44)) := by simp only [decayPower, decayStep, short_eq, e, unit, exp_nat_mul]
  rw [tabulated, if_pos (by omega), power (2 * i) (k % 32) (by omega), power (2 * i + 1) (k / 32) (by omega), mul_assoc, ← exp_add, pow_succ 32, pow_mul]
  --> ⊢ ↑9223372036854775808 * rexp (↑(k % 32) * -((32 ^ 2) ^ i / 2 ^ 44) + ↑(k / 32) * -((32 ^ 2) ^ i * 32 / 2 ^ 44)) = …
  conv_rhs => rw [← Nat.mod_add_div k 32]
  --> ⊢ … = 9223372036854775808 * rexp (-↑(1024 ^ i * (k % 32 + 32 * (k / 32))) / 2 ^ 44)
  push_cast
  --> ⊢ 9223372036854775808 * … = 9223372036854775808 * rexp (-(1024 ^ i * (↑(k % 32) + 32 * ↑(k / 32))) / 2 ^ 44)
  ring_nf

namespace Gaussian
variable (G : Gaussian)

def Valid (s : Seed) : Prop := G.isModulus s.1 (G.modulus s.1)

def radius (s : Seed) : ℝ := G.modulus s.1 / 2 ^ 22

def direction (k : ℕ) : ℂ := ofParts fun c => phase G.rounded k c / 2 ^ 26 - 1

def value (s : Seed) : ℂ := G.radius s * G.direction s.2

lemma radius_nn (s) : 0 ≤ G.radius s := by unfold radius; /-> ⊢ 0 ≤ ↑(G.modulus s.1) / 2 ^ 22 -/ positivity

namespace Ok
variable {G} (h : G.Ok) {s : Seed}
include h

lemma decay_near {m : ℕ} (hm : m < 1024 ^ 5) : |decay G.rounded m - pow2 62 * exp (-m / 2 ^ 44)| ≤ 40 := by
  let Near (i x : ℕ) := |x - pow2 62 * exp (-(m % 1024 ^ i : ℕ) / 2 ^ 44)| ≤ 8 * i
  have small (c : ℝ) (k : ℕ) (c0 : 0 < c := by simp) : |c * exp (-k / 2 ^ 44)| ≤ c := by simp [abs_of_pos, c0, div_le_iff₀]
  have step {i x : ℕ} (near : Near i x) (hi : i < 5 := by decide) : Near (i + 1) (2 * highProduct x (G.rounded (1024 * i + m / 1024 ^ i % 1024))) := by
    have close := h.close (1024 * i + m / 1024 ^ i % 1024) (by omega)
    --> close : |↑(G.rounded (1024 * i + m / 1024 ^ i % 1024)) - tabulated (1024 * i + m / 1024 ^ i % 1024)| ≤ 1
    rw [tabulated_decay hi (by omega)] at close
    --> close : |… - 9223372036854775808 * rexp (-↑(1024 ^ i * (m / 1024 ^ i % 1024)) / 2 ^ 44)| ≤ 1
    have product := near_mul near close (small _ _) (small _ _)
    --> product : |↑x * ↑(G.rounded (1024 * i + m / 1024 ^ i % 1024)) - 4611686018427387904 * rexp (-↑(m % 1024 ^ i) / 2 ^ 44) * (9223372036854775808 * rexp (-↑(1024 ^ i * (m / 1024 ^ i % 1024)) / 2 ^ 44))| ≤ 8 * ↑i * (9223372036854775808 + 1) + 4611686018427387904 * 1
    have high := highProduct_near x (G.rounded (1024 * i + m / 1024 ^ i % 1024))
    --> high : ↑(highProduct x (G.rounded (1024 * i + m / 1024 ^ i % 1024))) * 18446744073709551616 ≤ ↑x * ↑(G.rounded (1024 * i + m / 1024 ^ i % 1024)) ∧ ↑x * ↑(G.rounded (1024 * i + m / 1024 ^ i % 1024)) ≤ (↑(highProduct x (G.rounded (1024 * i + m / 1024 ^ i % 1024))) + 3) * 18446744073709551616
    rify at hi
    --> hi : ↑i < 5
    simp only [Near, Nat.mod_pow_succ, Nat.cast_add, neg_add, add_div, exp_add, abs_le, Nat.cast_mul 2, Nat.cast_ofNat, Nat.cast_one] at product ⊢
    --> product : -(8 * ↑i * (9223372036854775808 + 1)) + -(4611686018427387904 * 1) ≤ … ∧ ↑x * ↑(G.rounded (1024 * i + m / 1024 ^ i % 1024)) - 4611686018427387904 * rexp (-↑(m % 1024 ^ i) / 2 ^ 44) * (9223372036854775808 * rexp (-↑(1024 ^ i * (m / 1024 ^ i % 1024)) / 2 ^ 44)) ≤ …
    --> ⊢ -(8 * (↑i + 1)) ≤ 2 * ↑(highProduct x …) - 4611686018427387904 * (rexp (-↑(m % 1024 ^ i) / 2 ^ 44) * rexp (-↑(1024 ^ i * (m / 1024 ^ i % 1024)) / 2 ^ 44)) ∧ 2 * ↑(highProduct x (G.rounded (1024 * i + m / 1024 ^ i % 1024))) - 4611686018427387904 * (rexp (-↑(m % 1024 ^ i) / 2 ^ 44) * rexp (-↑(1024 ^ i * (m / 1024 ^ i % 1024)) / 2 ^ 44)) ≤ 8 * (↑i + 1)
    constructor <;> linarith only [product, high, hi]
  have := step (step (step (step (step (i := 0) (x := pow2 62) (by simp [Near, Nat.mod_one])))))
  simp only [Near, Nat.mod_eq_of_lt hm] at this
  exact this.trans (by norm_num)

lemma radius_le (valid : G.Valid s) : G.radius s ≤ 5.5 := by
  grw [radius, ((h.isModulus ..).mp valid).1]
  --> ⊢ ↑23068672 / 2 ^ 22 ≤ 5.5
  norm_num

lemma radius_near (valid : G.Valid s) {u : ℝ} (hu : u ∈ Set.Ioo 0 1) (near : s.1 ≤ pow2 62 * u ∧ pow2 62 * u < s.1 + 1) : |√(-log u) - G.radius s| ≤ 1 / 2 ^ 21 := by
  obtain ⟨le, high, low⟩ := (h.isModulus ..).mp valid
  --> le : G.modulus s.1 ≤ 23068672;  high : G.tail (G.modulus s.1 + 2) + 40 ≤ s.1
  --> low : G.modulus s.1 ≤ 2 ∨ s.1 + 41 ≤ G.tail (G.modulus s.1 - 2)
  have tail (r : ℕ) (hr : r < pow2 25) : |G.tail r - pow2 62 * exp (-(r / 2 ^ 22) ^ 2)| ≤ 40 := by
    rw [h.tail, show -(r / 2 ^ 22 : ℝ) ^ 2 = -(r * r : ℕ) / 2 ^ 44 by push_cast; /-> ⊢ -(↑r / 2 ^ 22) ^ 2 = -(↑r * ↑r) / 2 ^ 44 -/ ring]
    --> ⊢ |↑(decay G.rounded (r * r)) - 4611686018427387904 * rexp (-↑(r * r) / 2 ^ 44)| ≤ 40
    exact h.decay_near (Nat.mul_lt_mul'' hr hr :)
  rw [radius]
  --> ⊢ |√(-log u) - ↑(G.modulus s.1) / 2 ^ 22| ≤ 1 / 2 ^ 21
  generalize G.modulus s.1 = r at *
  --> r : ℕ;  le : r ≤ 23068672;  high : G.tail (r + 2) + 40 ≤ s.1;  low : r ≤ 2 ∨ s.1 + 41 ≤ G.tail (r - 2)
  --> ⊢ |√(-log u) - ↑r / 2 ^ 22| ≤ 1 / 2 ^ 21
  have upper : √(-log u) ≤ (r + 2 : ℕ) / 2 ^ 22 := by
    rw [sqrt_le_left (by positivity), neg_le, le_log_iff_exp_le hu.1]
    --> ⊢ rexp (-(↑(r + 2) / 2 ^ 22) ^ 2) ≤ u
    rify at high
    --> high : ↑(G.tail (r + 2)) + 40 ≤ ↑s.1
    linarith [abs_le.1 (tail (r + 2) (by omega))]
  have lower : (r - 2 : ℕ) / 2 ^ 22 ≤ √(-log u) := by
    rcases low with low | low
    --> low : r ≤ 2
    · simp [low]
    --> low : s.1 + 41 ≤ G.tail (r - 2)
    refine le_sqrt_of_sq_le (le_neg.2 ((log_le_iff_le_exp hu.1).2 ?_))
    --> ⊢ u ≤ rexp (-(↑(r - 2) / 2 ^ 22) ^ 2)
    rify at low
    --> low : ↑s.1 + 41 ≤ ↑(G.tail (r - 2))
    linarith [abs_le.1 (tail (r - 2) (by omega))]
  grw [cast_monus, ← le_max_left] at lower
  --> lower : (↑r - ↑2) / 2 ^ 22 ≤ √(-log u)
  push_cast at lower upper
  --> lower : (↑r - 2) / 2 ^ 22 ≤ √(-log u);  upper : √(-log u) ≤ (↑r + 2) / 2 ^ 22
  exact abs_le.2 ⟨by linarith, by linarith⟩

lemma phase_near (u c : ℕ) : |cos (π * (u / pow2 38 + c * 3 * pow2 22 : ℕ) / 2 ^ 23) - (phase G.rounded u c / 2 ^ 26 - 1)| ≤ 5 / 2 ^ 26 := by
  simp only [phase]
  --> ⊢ |… - (↑(min ((G.rounded (5120 + (u / 274877906944 + c * 3 * 4194304) % 16777216 / 512) * (512 - (u / 274877906944 + c * 3 * 4194304) % 16777216 % 512) + G.rounded (5120 + (u / 274877906944 + c * 3 * 4194304) % 16777216 / 512 + 1) * ((u / 274877906944 + c * 3 * 4194304) % 16777216 % 512)) / 512) 134217728) / 2 ^ 26 - 1)| ≤ 5 / 2 ^ 26
  generalize u / pow2 38 + c * 3 * pow2 22 = t
  --> t : ℕ
  --> ⊢ |cos (π * ↑t / 2 ^ 23) - (↑(min ((G.rounded (5120 + t % 16777216 / 512) * (512 - t % 16777216 % 512) + G.rounded (5120 + t % 16777216 / 512 + 1) * (t % 16777216 % 512)) / 512) 134217728) / 2 ^ 26 - 1)| ≤ 5 / 2 ^ 26
  rw [show π * t / 2 ^ 23 = π * (t % pow2 24 : ℕ) / 2 ^ 23 + (t / pow2 24 : ℕ) * (2 * π) by nth_rw 1 [← t.mod_add_div (pow2 24)]; push_cast; ring, cos_add_nat_mul_two_pi]
  --> ⊢ |cos (π * ↑(t % 16777216) / 2 ^ 23) - …| ≤ 5 / 2 ^ 26
  obtain ⟨k, hk, j, hj, e⟩ := unpair (m := 32768) (n := 512) (t.mod_lt (y := pow2 24) (by decide))
  --> k : ℕ;  hk : k < 32768;  j : ℕ;  hj : j < 512;  e : t % 16777216 = k * 512 + j
  simp only [e, divmod hj, add_assoc]
  --> ⊢ |cos (π * ↑(k * 512 + j) / 2 ^ 23) - (↑(min ((G.rounded (5120 + k) * (512 - j) + G.rounded (5120 + (k + 1)) * j) / 512) 134217728) / 2 ^ 26 - 1)| ≤ 5 / 2 ^ 26
  set θ := π * (k * 512 + j : ℕ) / 2 ^ 23
  --> ⊢ |cos θ - …| ≤ 5 / 2 ^ 26
  have j0 := j.cast_nonneg (α := ℝ)
  --> j0 : 0 ≤ ↑j
  have j1 : j ≤ (512 : ℝ) := mod_cast hj.le
  have node (b : ℕ) (hb : b ≤ 1) : |G.rounded (5120 + (k + b)) - 2 ^ 26 * (1 + cos θ - π * (512 * b - j) / 2 ^ 23 * sin θ)| ≤ 4 := by
    have close := h.close (5120 + (k + b)) (by omega)
    --> close : |↑(G.rounded (5120 + (k + b))) - tabulated (5120 + (k + b))| ≤ 1
    rw [tabulated, if_neg (by omega), cosine_eq, show π * (5120 + (k + b) - 5120 : ℕ) / 16384 = θ + π * (512 * b - j) / 2 ^ 23 by simp [θ]; ring] at close
    --> close : |↑(G.rounded (5120 + (k + b))) - ↑67108864 * (1 + cos (θ + π * (512 * ↑b - ↑j) / 2 ^ 23))| ≤ 1
    rify at hb
    --> hb : ↑b ≤ 1
    have tangent := cos_tangent θ (δ := π * (512 * b - j) / 2 ^ 23) <| by
      --> ⊢ |π * (512 * ↑b - ↑j) / 2 ^ 23| ≤ 2e-4
      grw [abs_div, abs_mul, abs_of_pos pi_pos, pi_lt_d2, (abs_le (b := (512 : ℝ)) (a := _ - _)).2 ⟨by linarith [b.cast_nonneg (α := ℝ)], by linarith⟩]
      --> ⊢ 3.15 * 512 / |2 ^ 23| ≤ 2e-4
      norm_num
    --> tangent : |cos (θ + π * (512 * ↑b - ↑j) / 2 ^ 23) - (cos θ - π * (512 * ↑b - ↑j) / 2 ^ 23 * sin θ)| ≤ 2e-4 ^ 2
    simp only [abs_le, Nat.cast_ofNat] at close tangent ⊢
    --> close : -1 ≤ ↑(G.rounded (5120 + (k + b))) - 67108864 * … ∧ ↑(G.rounded (5120 + (k + b))) - 67108864 * (1 + cos (θ + π * (512 * ↑b - ↑j) / 2 ^ 23)) ≤ 1
    --> tangent : -2e-4 ^ 2 ≤ … ∧ cos (θ + π * (512 * ↑b - ↑j) / 2 ^ 23) - (cos θ - π * (512 * ↑b - ↑j) / 2 ^ 23 * sin θ) ≤ 2e-4 ^ 2
    --> ⊢ -4 ≤ … ∧ ↑(G.rounded (5120 + (k + b))) - 2 ^ 26 * (1 + cos θ - π * (512 * ↑b - ↑j) / 2 ^ 23 * sin θ) ≤ 4
    constructor <;> linarith only [close, tangent]
  have left := abs_le.1 (norm_mul_le_of_le (α := ℝ) (node 0 zero_le_one) (abs_of_nonneg (sub_nonneg.2 j1)).le)
  --> left : -(4 * (512 - ↑j)) ≤ (↑(G.rounded (5120 + (k + 0))) - 2 ^ 26 * (1 + cos θ - π * (512 * ↑0 - ↑j) / 2 ^ 23 * sin θ)) * (512 - ↑j) ∧ (↑(G.rounded (5120 + (k + 0))) - 2 ^ 26 * (1 + cos θ - π * (512 * ↑0 - ↑j) / 2 ^ 23 * sin θ)) * (512 - ↑j) ≤ 4 * (512 - ↑j)
  have right := abs_le.1 (norm_mul_le_of_le (α := ℝ) (node 1 le_rfl) (abs_of_nonneg j0).le)
  --> right : -(4 * ↑j) ≤ (↑(G.rounded (5120 + (k + 1))) - 2 ^ 26 * (1 + cos θ - π * (512 * ↑1 - ↑j) / 2 ^ 23 * sin θ)) * ↑j ∧ (↑(G.rounded (5120 + (k + 1))) - 2 ^ 26 * (1 + cos θ - π * (512 * ↑1 - ↑j) / 2 ^ 23 * sin θ)) * ↑j ≤ 4 * ↑j
  have floor := div_near (G.rounded (5120 + k) * (512 - j) + G.rounded (5120 + (k + 1)) * j) (b := 512) (by decide)
  --> floor : ↑((G.rounded (5120 + k) * (512 - j) + G.rounded (5120 + (k + 1)) * j) / 512) * ↑512 ≤ ↑(G.rounded (5120 + k) * (512 - j) + G.rounded (5120 + (k + 1)) * j) ∧ ↑(G.rounded (5120 + k) * (512 - j) + G.rounded (5120 + (k + 1)) * j) + 1 ≤ (↑((G.rounded (5120 + k) * (512 - j) + G.rounded (5120 + (k + 1)) * j) / 512) + 1) * ↑512
  push_cast [hj.le, add_zero] at left right floor ⊢
  --> left : -(4 * (512 - ↑j)) ≤ (↑(G.rounded (5120 + k)) - 2 ^ 26 * (1 + cos θ - π * (512 * 0 - ↑j) / 2 ^ 23 * sin θ)) * (512 - ↑j) ∧ (↑(G.rounded (5120 + k)) - 2 ^ 26 * (1 + cos θ - π * (512 * 0 - ↑j) / 2 ^ 23 * sin θ)) * (512 - ↑j) ≤ 4 * (512 - ↑j)
  --> right : -(4 * ↑j) ≤ (↑(G.rounded (5120 + (k + 1))) - 2 ^ 26 * (1 + cos θ - π * (512 * 1 - ↑j) / 2 ^ 23 * sin θ)) * ↑j ∧ (↑(G.rounded (5120 + (k + 1))) - 2 ^ 26 * (1 + cos θ - π * (512 * 1 - ↑j) / 2 ^ 23 * sin θ)) * ↑j ≤ 4 * ↑j
  --> floor : … * 512 ≤ ↑(G.rounded (5120 + k)) * (512 - ↑j) + ↑(G.rounded (5120 + (k + 1))) * ↑j ∧ ↑(G.rounded (5120 + k)) * (512 - ↑j) + ↑(G.rounded (5120 + (k + 1))) * ↑j + 1 ≤ … * 512
  --> ⊢ |cos θ - (min (↑…) 134217728 / 2 ^ 26 - 1)| ≤ 5 / 2 ^ 26
  rw [min_def, abs_le]
  --> ⊢ -(5 / 2 ^ 26) ≤ cos θ - ((if ↑… ≤ 134217728 then ↑((G.rounded (5120 + k) * (512 - j) + G.rounded (5120 + (k + 1)) * j) / 512) else 134217728) / 2 ^ 26 - 1) ∧ cos θ - ((if ↑((G.rounded (5120 + k) * (512 - j) + G.rounded (5120 + (k + 1)) * j) / 512) ≤ 134217728 then ↑((G.rounded (5120 + k) * (512 - j) + G.rounded (5120 + (k + 1)) * j) / 512) else 134217728) / 2 ^ 26 - 1) ≤ 5 / 2 ^ 26
  split_ifs <;> constructor <;> linarith [cos_le_one θ]

lemma direction_near (u : ℕ) : ‖.exp ((π * (u / pow2 38 : ℕ) / 2 ^ 23 : ℝ) * .I) - G.direction u‖ ≤ 5 / 2 ^ 26 + 5 / 2 ^ 26 := by
  refine (Complex.norm_le_abs_re_add_abs_im _).trans (add_le_add (.trans_eq' (h.phase_near u 0) ?_) (.trans_eq' (h.phase_near u 1) ?_)) <;>
    simp only [Complex.sub_re, Complex.sub_im, Complex.exp_ofReal_mul_I_re, Complex.exp_ofReal_mul_I_im, direction, ofParts]
  --> ⊢ |cos (π * ↑(u / 274877906944 + 0 * 3 * 4194304) / 2 ^ 23) - (↑(phase G.rounded u 0) / 2 ^ 26 - 1)| = |cos (π * ↑(u / 274877906944) / 2 ^ 23) - (↑(phase G.rounded u 0) / 2 ^ 26 - 1)|
  · simp
  --> ⊢ |cos (π * ↑(u / 274877906944 + 1 * 3 * 4194304) / 2 ^ 23) - (↑(phase G.rounded u 1) / 2 ^ 26 - 1)| = |sin (π * ↑(u / 274877906944) / 2 ^ 23) - (↑(phase G.rounded u 1) / 2 ^ 26 - 1)|
  · rw [← cos_sub_pi_div_two, ← cos_sub_two_pi]
    --> ⊢ |cos (… / 2 ^ 23 - 2 * π) - …| = |cos (π * ↑(u / 274877906944) / 2 ^ 23 - π / 2) - …|
    push_cast
    --> ⊢ |cos (π * (↑(u / 274877906944) + 12582912) / 2 ^ 23 - 2 * π) - …| = …
    ring_nf

lemma direction_le (u : ℕ) : ‖G.direction u‖ ≤ 1.01 := by
  grw [norm_le_insert (.exp _), h.direction_near, Complex.norm_exp_ofReal_mul_I]
  --> ⊢ 1 + (5 / 2 ^ 26 + 5 / 2 ^ 26) ≤ 1.01
  norm_num

theorem value_near {p : ℝ × ℝ} (inside : p ∈ Set.Ioo 0 1 ×ˢ Set.Ioo 0 1) (valid : G.Valid (seedOf p)) :
    ‖boxMuller p - G.value (seedOf p)‖ ≤ 3.5e-6 ∧ G.radius (seedOf p) ^ 2 ≤ 1.00001 * ‖boxMuller p‖ ^ 2 + 0.00001 := by
  have radius := h.radius_near valid inside.1 (digit_near inside.1 rfl)
  --> radius : |√(-log p.1) - G.radius (seedOf p)| ≤ 1 / 2 ^ 21
  have digit := digit_near inside.2 (k := (seedOf p).2) rfl
  --> digit : ↑(seedOf p).2 ≤ 4611686018427387904 * p.2 ∧ 4611686018427387904 * p.2 < ↑(seedOf p).2 + 1
  generalize seedOf p = s at *
  --> s : Seed;  valid : G.Valid s;  radius : |√(-log p.1) - G.radius s| ≤ 1 / 2 ^ 21
  --> digit : ↑s.2 ≤ 4611686018427387904 * p.2 ∧ 4611686018427387904 * p.2 < ↑s.2 + 1
  --> ⊢ ‖boxMuller p - G.value s‖ ≤ 35e-7 ∧ G.radius s ^ 2 ≤ 1.00001 * ‖boxMuller p‖ ^ 2 + 1e-5
  have floor := div_near s.2 (b := pow2 38) (by decide)
  --> floor : ↑(s.2 / 274877906944) * ↑274877906944 ≤ ↑s.2 ∧ ↑s.2 + 1 ≤ (↑(s.2 / 274877906944) + 1) * ↑274877906944
  push_cast at floor
  --> floor : ↑(s.2 / 274877906944) * 274877906944 ≤ ↑s.2 ∧ ↑s.2 + 1 ≤ (↑(s.2 / 274877906944) + 1) * 274877906944
  have angle : dist (2 * π * p.2) (π * (s.2 / pow2 38 : ℕ) / 2 ^ 23) ≤ 3.15 * (1 / 2 ^ 23) := by
    rw [dist_eq_norm, mul_comm 2, mul_assoc, mul_div_assoc, ← mul_sub]
    --> ⊢ ‖π * (2 * p.2 - ↑(s.2 / 274877906944) / 2 ^ 23)‖ ≤ 3.15 * (1 / 2 ^ 23)
    exact norm_mul_le_of_le ((abs_of_pos pi_pos).trans_le pi_lt_d2.le) (abs_le.2 ⟨by linarith, by linarith⟩)
  have arc := (lipschitzWith_circleMap 0 1).dist_le_mul_of_le angle
  --> arc : dist (circleMap 0 1 (2 * π * p.2)) (circleMap 0 1 (π * ↑(s.2 / 274877906944) / 2 ^ 23)) ≤ ↑(nnabs 1) * (3.15 * (1 / 2 ^ 23))
  simp only [circleMap_zero, Complex.ofReal_one, one_mul, dist_eq_norm] at arc
  --> arc : ‖Complex.exp (↑(2 * π * p.2) * Complex.I) - Complex.exp (↑… * Complex.I)‖ ≤ ↑(nnabs 1) * (3.15 * (1 / 2 ^ 23))
  constructor
  --> ⊢ ‖boxMuller p - G.value s‖ ≤ 35e-7
  · have := norm_add_le_of_le (norm_mul_le_of_le ((Complex.norm_real _).trans_le radius) (Complex.norm_exp_ofReal_mul_I (2 * π * p.2)).le)
      (norm_mul_le_of_le ((Complex.norm_of_nonneg (G.radius_nn s)).trans_le (h.radius_le valid)) (norm_add_le_of_le arc (h.direction_near s.2)))
    --> this : ‖↑(√(-log p.1) - G.radius s) * Complex.exp (↑(2 * π * p.2) * Complex.I) + ↑(G.radius s) * (Complex.exp (↑(2 * π * p.2) * Complex.I) - Complex.exp (↑(π * ↑(s.2 / 274877906944) / 2 ^ 23) * Complex.I) + (Complex.exp (↑(π * ↑(s.2 / 274877906944) / 2 ^ 23) * Complex.I) - G.direction s.2))‖ ≤ 1 / 2 ^ 21 * 1 + 5.5 * (↑(nnabs 1) * (3.15 * (1 / 2 ^ 23)) + (5 / 2 ^ 26 + 5 / 2 ^ 26))
    exact (congrArg norm (by rw [boxMuller, circleMap, value, Complex.ofReal_sub]; ring)).trans_le (this.trans (by norm_num))
  --> ⊢ G.radius s ^ 2 ≤ 1.00001 * ‖boxMuller p‖ ^ 2 + 1e-5
  · grw [boxMuller, norm_circleMap_zero, sq_abs, show G.radius s ≤ √(-log p.1) + 1 / 2 ^ 21 by linarith [abs_le.1 radius]]
    --> ⊢ (√(-log p.1) + 1 / 2 ^ 21) ^ 2 ≤ 1.00001 * √(-log p.1) ^ 2 + 1e-5
    exacts [by linarith [sq_nonneg (√(-log p.1) - 1), sq_nonneg √(-log p.1)], G.radius_nn s]

end Ok
end Gaussian

end
end Check

end

section -- P.Probes



/-! A probe is unlikely to find much less than the squared norm of a matrix. -/
namespace Check
open Finset MeasureTheory Chance InnerProductSpace
noncomputable section
set_option maxHeartbeats 200000
set_option autoImplicit false

variable {κ κ' : Type} [Fintype κ] [Fintype κ'] {i m n p size : ℕ} {share : ℝ} {W : ℕ → ℝ}

def mass (A : κ → Fin n → ℂ) : ℝ := ∑ k, ∑ i, ‖A k i‖ ^ 2

lemma mass_nn (A : κ → Fin n → ℂ) : 0 ≤ mass A := by unfold mass; /-> ⊢ 0 ≤ ∑ k, ∑ i, ‖A k i‖ ^ 2 -/ positivity

lemma budget_nn (W : ℕ → ℝ) : 0 ≤ budget W := sum_nonneg fun _ _ => abs_nonneg _

lemma sum_heavy (hn : HEAVY ≤ n) (f : ℕ → ℝ) : ∑ a ∈ range HEAVY, f a = f 0 + ∑ i : Fin n, if i.1 < 31 then f (i + 1) else 0 := by
  rw [sum_range_succ', add_comm, ← sum_range fun i => if i < 31 then f (i + 1) else 0, ← sum_min, min_eq_left (by omega)]

namespace Gaussian
variable (G : Gaussian)

def found (A : κ → Fin n → ℂ) (x : Fin n → Seed) : ℝ := ∑ k, ‖∑ i, A k i * G.value (x i)‖ ^ 2

def intensity (x : Fin n → Seed) : ℕ → ℝ
  | 0 => 1
  | a + 1 => if h : a < n then G.radius (x ⟨a, h⟩) ^ 2 else 0

def limit (W : ℕ → ℝ) (x : Fin n → Seed) : ℝ := ∑ a ∈ range HEAVY, |W a| * G.intensity x a

def misses (A : κ → Fin n → ℂ) (bound : (Fin n → Seed) → ℝ) : Set (Fin n → Seed) := {x | (∀ i, G.Valid (x i)) ∧ G.found A x < bound x}

lemma budget_limit (W : Mat) (x : Fin n → Seed) : budget (fun a => G.limit (W a) x) = G.limit (fun b => budget (W · b)) x := by
  have nn (W) : 0 ≤ G.limit W x := sum_nonneg fun a _ => mul_nonneg (abs_nonneg _) (by cases a <;> simp [intensity, dite_nonneg, sq_nonneg])
  rw [budget, limit]
  --> ⊢ ∑ a ∈ range 32, |G.limit (W a) x| = ∑ a ∈ range 32, |budget fun x => W x a| * G.intensity x a
  simp only [abs_of_nonneg (nn _), abs_of_nonneg (budget_nn _)]
  --> ⊢ ∑ x_1 ∈ range 32, G.limit (W x_1) x = ∑ x_1 ∈ range 32, (budget fun x => W x x_1) * G.intensity x x_1
  exact sum_comm.trans (sum_ext fun _ _ => (sum_mul ..).symm)

variable {G} (h : G.Ok) (A : κ → Fin n → ℂ) (small : n ≤ STATES)
include h small

lemma Ok.energy_le {ω : Fin n → ℝ × ℝ} (inside : ∀ i, ω i ∈ Set.Ioo 0 1 ×ˢ Set.Ioo 0 1) (valid : ∀ i, G.Valid (seedOf (ω i))) :
    energy (fun k => .toLp 2 (star (A k))) (gaussianOf ω) ≤ 1.002 * G.found A (fun i => seedOf (ω i)) + 0.0017 * mass A := by
  have error : l2 univ (fun i => boxMuller (ω i) - G.value (seedOf (ω i))) ≤ 0.0018 := by
    grw [l2_mono fun i _ => (h.value_near (inside i) (valid i)).1, l2, Real.sqrt_le_left (by norm_num), sum_const, card_fin, nsmul_eq_mul, small]
    --> ⊢ ↑262144 * ‖35e-7‖ ^ 2 ≤ 18e-4 ^ 2
    norm_num
  rw [found, mass, mul_sum, mul_sum, ← sum_add_distrib]
  --> ⊢ … ≤ ∑ x, (1.002 * ‖∑ i, A x i * G.value (seedOf (ω i))‖ ^ 2 + 17e-4 * ∑ i, ‖A x i‖ ^ 2)
  refine sum_le_sum fun k _ => ?_
  --> k : κ;  x✝ : k ∈ univ
  --> ⊢ ‖⟪… k, gaussianOf ω⟫_ℂ‖ ^ 2 ≤ 1.002 * ‖∑ i, A k i * G.value (seedOf (ω i))‖ ^ 2 + 17e-4 * ∑ i, ‖A k i‖ ^ 2
  have split : ⟪.toLp 2 (star (A k)), gaussianOf ω⟫_ℂ = ∑ i, A k i * G.value (seedOf (ω i)) + ∑ i, A k i * (boxMuller (ω i) - G.value (seedOf (ω i))) := by
    simp [mul_sub, PiLp.inner_apply, gaussianOf, mul_comm (boxMuller _)]
  grw [split, norm_add_le, (l2_dot ..).trans (mul_le_mul_of_nonneg_left error l2_nn), ← l2_sq]
  --> ⊢ (… + l2 univ (A k) * 18e-4) ^ 2 ≤ 1.002 * ‖∑ i, A k i * G.value (seedOf (ω i))‖ ^ 2 + 17e-4 * l2 univ (A k) ^ 2
  linarith [sq_nonneg (‖∑ i, A k i * G.value (seedOf (ω i))‖ - 0.9 * l2 univ (A k)), sq_nonneg (l2 univ (A k))]

theorem Ok.misses_le {c : ℝ} {w : Fin n → ℝ} (c0 : 0 ≤ c) (w0 : ∀ i, 0 ≤ w i) (le : 0 < share → c + ∑ i, w i ≤ share * mass A) :
    (seeds n).real (G.misses A fun x => c + ∑ i, w i * G.radius (x i) ^ 2) ≤ shortfall share := by
  unfold shortfall
  --> ⊢ … ≤ if 0 < share ∧ share < 0.996 then 1 - Real.exp (-(share + 4e-3)) else 1
  split_ifs with range
  swap
  --> range : ¬(0 < share ∧ share < 0.996)
  --> ⊢ (seeds n).real (G.misses A fun x => c + ∑ i, w i * G.radius (x i) ^ 2) ≤ 1
  · exact measureReal_le_one
  --> range : 0 < share ∧ share < 0.996
  --> ⊢ (seeds n).real (G.misses A fun x => c + ∑ i, w i * G.radius (x i) ^ 2) ≤ 1 - Real.exp (-(share + 4e-3))
  specialize le range.1
  --> le : c + ∑ i, w i ≤ share * mass A
  have total := sum_nonneg' (s := univ) w0
  --> total : 0 ≤ ∑ i, w i
  rcases (mass_nn A).eq_or_lt with zero | pos
  --> zero : 0 = mass A
  · rw [← zero] at le
    --> le : c + ∑ i, w i ≤ share * 0
    obtain rfl : c = 0 := by linarith
    --> ⊢ (seeds n).real (G.misses A fun x => 0 + ∑ i, w i * G.radius (x i) ^ 2) ≤ 1 - Real.exp (-(share + 4e-3))
    obtain rfl : w = 0 := (Fintype.sum_eq_zero_iff_of_nonneg w0).1 (by linarith)
    --> ⊢ (seeds n).real (G.misses A fun x => 0 + ∑ i, 0 i * G.radius (x i) ^ 2) ≤ 1 - Real.exp (-(share + 4e-3))
    have nn (x) : 0 ≤ G.found A x := by unfold found; /-> ⊢ 0 ≤ ∑ k, ‖∑ i, A k i * G.value (x i)‖ ^ 2 -/ positivity
    simp [misses, (nn _).not_gt]
    --> ⊢ -4e-3 ≤ share
    linarith
  --> pos : 0 < mass A
  rw [← (measurePreserving_pi _ _ fun _ => law_seedOf).measureReal_preimage MeasurableSet.of_discrete.nullMeasurableSet]
  --> ⊢ (Measure.pi fun x => square).real ((fun a i => seedOf (a i)) ⁻¹' G.misses A …) ≤ 1 - Real.exp (-(share + 4e-3))
  have norms : ∑ k, ‖WithLp.toLp 2 (star (A k))‖ ^ 2 = mass A := by simp [EuclideanSpace.norm_sq_eq, mass]
  have root (i) : ‖(√(1.0021 * w i) : ℂ)‖ ^ 2 = 1.0021 * w i := by rw [Complex.norm_of_nonneg (Real.sqrt_nonneg _), Real.sq_sqrt (by linarith [w0 i])]
  refine (real_mono_inside fun ω inside miss => ?_).trans (gaussian_tail (fun k => .toLp 2 (star (A k))) (fun i => .single i √(1.0021 * w i))
    (c := 1.002 * c + 0.0001 * ∑ i, w i + 0.0017 * mass A) (by positivity) (by linarith) (norms ▸ pos) ?_)
  --> ω : Fin n → ℝ × ℝ;  inside : ∀ (i : Fin n), ω i ∈ Set.Ioo 0 1 ×ˢ Set.Ioo 0 1
  --> miss : ω ∈ (fun a i => seedOf (a i)) ⁻¹' G.misses A fun x => c + ∑ i, w i * G.radius (x i) ^ 2
  --> ⊢ ω ∈ {ω | energy (fun k => WithLp.toLp 2 (star (A k))) (gaussianOf ω) - energy (fun i => EuclideanSpace.single i ↑√(1.0021 * w i)) (gaussianOf ω) < 1.002 * c + 1e-4 * ∑ i, w i + 17e-4 * mass A}
  · have heavy : 1.002 * ∑ i, w i * G.radius (seedOf (ω i)) ^ 2 ≤ energy (fun i => .single i √(1.0021 * w i)) (gaussianOf ω) + 0.0001 * ∑ i, w i := by
      simp only [energy, mul_sum, ← sum_add_distrib, EuclideanSpace.inner_single_left, norm_mul, mul_pow, Complex.norm_conj, root, gaussianOf]
      --> ⊢ ∑ i, 1.002 * (w i * G.radius (seedOf (ω i)) ^ 2) ≤ ∑ x, (1.0021 * w x * ‖boxMuller (ω x)‖ ^ 2 + 1e-4 * w x)
      exact sum_le_sum fun i _ => by linarith [mul_le_mul_of_nonneg_left (h.value_near (inside i) (miss.1 i)).2 (w0 i), w0 i, mul_nonneg (w0 i) (sq_nonneg ‖boxMuller (ω i)‖)]
    exact Set.mem_ofPred.2 (by linarith [h.energy_le A small inside miss.1, miss.2])
  --> ⊢ 1.002 * c + 1e-4 * ∑ i, w i + 17e-4 * mass A + ∑ k, ‖EuclideanSpace.single k ↑√(1.0021 * w k)‖ ^ 2 ≤ (share + 4e-3) * ∑ k, ‖WithLp.toLp 2 (star (A k))‖ ^ 2
  · simp only [norms, PiLp.norm_single, root, ← mul_sum]
    --> ⊢ 1.002 * c + 1e-4 * ∑ i, w i + 17e-4 * mass A + 1.0021 * ∑ i, w i ≤ (share + 4e-3) * mass A
    linarith [mul_lt_mul_of_pos_right range.2 pos]

lemma Ok.misses_share (nn : 0 ≤ share) : (seeds n).real (G.misses A fun _ => share * mass A) ≤ shortfall share := by
  simpa using h.misses_le A small (share := share) (mul_nonneg nn (mass_nn A)) (fun _ => le_rfl) (by simp)

lemma Ok.misses_limit (large : HEAVY ≤ n) (le : 0 < share → budget W ≤ share * mass A) : (seeds n).real (G.misses A (G.limit W)) ≤ shortfall share := by
  rw [budget, sum_heavy large] at le
  --> le : 0 < share → (|W 0| + ∑ i, if ↑i < 31 then |W (↑i + 1)| else 0) ≤ share * mass A
  convert h.misses_le A small (abs_nonneg _) (fun _ => by positivity) le with x
  --> x : Fin n → Seed
  --> ⊢ G.limit W x = |W 0| + ∑ i, (if ↑i < 31 then |W (↑i + 1)| else 0) * G.radius (x i) ^ 2
  simp [limit, sum_heavy large, intensity]

end Gaussian

variable {G : Gaussian} {d : Draw}

/-- The probe `x` is applied to `A`, then `y` to `B x`, and then a later probe to `C x y`. -/
theorem Odds.Ok.couples {κ'' : Type} [Fintype κ''] {o : Odds} {step double trials missed} (h : o.Ok step double trials missed) (hG : G.Ok) (large : HEAVY ≤ n) (hn : n ≤ STATES)
    (hm : m ≤ STATES) (A : κ → Fin n → ℂ) (B : (Fin n → Seed) → κ' → Fin m → ℂ) (C : (Fin n → Seed) → (Fin m → Seed) → κ'' → Fin n → ℂ) {W : Mat}
    (chain : ∀ x y, double = 0 ∧ mass (C x y) = G.found A x ∨ double = 1 ∧ mass (B x) = G.found A x ∧ mass (C x y) = G.found (B x) y)
    (le : budget (fun a => budget (W a)) ≤ o.result * mass A) :
    law.real {d | ∀ q < PROBES, ∀ p < q, letI x := fun i : Fin n => seed (part d p) i; (∀ i < n + m, G.Valid (seed (part d p) i)) ∧
      (fun i : Fin n => seed (part d q) i) ∈ G.misses (C x fun s => seed (part d p) (n + s)) (G.limit fun a => G.limit (W a) x)} ≤ missed PROBES LOST := by
  have pos := h.certain.1
  --> pos : 0 < step
  have split := iid_seed.two (f := fun i : Fin n => i) (g := fun s : Fin m => n + s) Fin.val_injective (fun _ _ e => Fin.ext (by simpa using e)) (by omega)
  --> split : MeasurePreserving (fun d => (fun i => seed d ↑i, fun j => seed d (n + ↑j))) law ((Measure.pi fun x => seedLaw).prod (Measure.pi fun x => seedLaw))
  refine real_le_of_map ((measurePreserving_pi _ _ fun _ : Fin PROBES => split).comp (iid_part.pick Fin.val_injective))
    (h.bound (n := PROBES) (fun i => G.misses A (G.limit fun b => budget (W · b) / step ^ (STEPS - i))) (fun x j => G.misses (B x) fun _ => step ^ j * mass (B x))
      (fun p => {x | ((∀ i, G.Valid (p.1 i)) ∧ ∀ s, G.Valid (p.2 s)) ∧ x ∈ G.misses (C p.1 p.2) (G.limit fun a => G.limit (W a) p.1)})
      (fun i hi => hG.misses_limit A hn large fun _ => ?_) (fun x j => hG.misses_share _ hm (by positivity)) (fun x y i j k e hx hy => ?_) .univ le_rfl le_rfl (by simp))
    fun d hd q => ⟨trivial, fun p lt => (hd q q.2 p lt).imp_left fun valid => ⟨fun i => valid i (by omega), fun s => valid (n + s) (by omega)⟩⟩
  --> i : ℕ;  hi : i ≤ 24;  x✝ : 0 < step ^ i
  --> ⊢ (budget fun b => (budget fun x => W x b) / step ^ (24 - i)) ≤ step ^ i * mass A
  · rw [h.result, ← pow_mul_pow_sub step hi, mul_right_comm, ← div_le_iff₀ (by positivity), budget, sum_div] at le
    --> le : ∑ i_1 ∈ range 32, |budget (W i_1)| / step ^ (24 - i) ≤ step ^ i * mass A
    refine le_trans (le_of_eq ?_) le
    --> ⊢ … = ∑ i_1 ∈ range 32, |budget (W i_1)| / step ^ (24 - i)
    rw [budget]
    --> ⊢ ∑ a ∈ range 32, |(budget fun x => W x a) / step ^ (24 - i)| = …
    simp only [abs_div, abs_pow, abs_of_pos pos, abs_of_nonneg (budget_nn _), ← sum_div]
    --> ⊢ (∑ i ∈ range 32, budget fun x => W x i) / step ^ (24 - i) = (∑ i ∈ range 32, budget (W i)) / step ^ (24 - i)
    exact congrArg (· / _) sum_comm
  --> x : Fin n → Seed;  y : Fin m → Seed;  i j k : ℕ;  e : i + double * j + k = 24
  --> hx : x ∉ G.misses A (G.limit fun b => (budget fun x => W x b) / step ^ (24 - i))
  --> hy : double ≠ 0 → y ∉ G.misses (B x) fun x_1 => step ^ j * mass (B x)
  --> ⊢ (seeds n).real {x_1 | ((∀ (i : Fin n), G.Valid ((x, y).1 i)) ∧ ∀ (s : Fin m), G.Valid ((x, y).2 s)) ∧ x_1 ∈ G.misses (C (x, y).1 (x, y).2) (G.limit fun a => G.limit (W a) (x, y).1)} ≤ shortfall (step ^ k)
  by_cases valid : (∀ i, G.Valid (x i)) ∧ ∀ s, G.Valid (y s)
  swap
  --> valid : ¬((∀ (i : Fin n), G.Valid (x i)) ∧ ∀ (s : Fin m), G.Valid (y s))
  · simp only [valid, false_and, Set.ofPred_false, measureReal_empty, shortfall_nn]
  --> valid : (∀ (i : Fin n), G.Valid (x i)) ∧ ∀ (s : Fin m), G.Valid (y s)
  refine (measureReal_mono fun _ h => h.2).trans (hG.misses_limit _ hn large fun _ => ?_)
  --> x✝ : 0 < step ^ k  ⊢ (budget fun a => G.limit (W a) (x, y).1) ≤ step ^ k * mass (C (x, y).1 (x, y).2)
  have first := le_of_not_gt (not_and.1 hx valid.1)
  --> first : G.limit (fun b => (budget fun x => W x b) / step ^ (24 - i)) x ≤ G.found A x
  simp only [Gaussian.limit, abs_div, abs_pow, abs_of_pos pos, div_mul_eq_mul_div, ← sum_div] at first
  --> first : (∑ i ∈ range 32, |budget fun x => W x i| * G.intensity x i) / step ^ (24 - i) ≤ G.found A x
  refine ((G.budget_limit W x).trans_le ((div_le_iff₀' (by positivity)).1 first)).trans ?_
  --> ⊢ step ^ (24 - i) * G.found A x ≤ step ^ k * mass (C (x, y).1 (x, y).2)
  obtain ⟨rfl, e1⟩ | ⟨rfl, e1, e2⟩ := chain x y
  --> e1 : mass (C x y) = G.found A x;  h : o.Ok step 0 trials missed
  --> chain : ∀ (x : Fin n → Seed) (y : Fin m → Seed), 0 = 0 ∧ mass (C x y) = G.found A x ∨ 0 = 1 ∧ …
  --> e : i + 0 * j + k = 24;  hy : 0 ≠ 0 → y ∉ G.misses (B x) fun x_1 => step ^ j * mass (B x)
  · rw [e1, show STEPS - i = k by omega]
  --> h : o.Ok step 1 trials missed
  --> chain : ∀ (x : Fin n → Seed) (y : Fin m → Seed), 1 = 0 ∧ mass (C x y) = G.found A x ∨ 1 = 1 ∧ …
  --> e : i + 1 * j + k = 24;  hy : 1 ≠ 0 → y ∉ G.misses (B x) fun x_1 => step ^ j * mass (B x)
  --> e1 : mass (B x) = G.found A x;  e2 : mass (C x y) = G.found (B x) y
  · grw [e2, ← le_of_not_gt (not_and.1 (hy one_ne_zero) valid.2), e1, show STEPS - i = k + j by omega, pow_add, mul_assoc]

namespace Probes.Ok
variable {probes : Probes} {code : ℕ → ℕ} (h : probes.Ok G size code d) (hp : p < PROBES)
include h hp

lemma seed_eq (i : ℕ) : seed (part d p) i = (probes.uniform (2 * (i * PROBES + p)), probes.uniform ((i * PROBES + p) * 2 + 1)) := by
  rw [h.uniform, h.uniform]
  --> ⊢ seed (part d p) i = (randint (part d (2 * (i * 7 + p) / 2 % 7)) (2 * (2 * (i * 7 + p) / 14) + 2 * (i * 7 + p) % 2) 4611686018427387904, randint (part d (((i * 7 + p) * 2 + 1) / 2 % 7)) (2 * (((i * 7 + p) * 2 + 1) / 14) + ((i * 7 + p) * 2 + 1) % 2) 4611686018427387904)
  refine congrArg₂ Prod.mk ?_ ?_ <;> exact congrArg₂ (fun p j => randint (part d p) j (pow2 62)) (by omega) (by omega)

lemma valid (hi : i < size) : G.Valid (seed (part d p) i) := by simpa only [h.seed_eq hp, Gaussian.Valid, h.modulus] using h.close _ (pair_lt hi hp)

theorem tight (hG : G.Ok) (hi : i < size) : Tight (probeRanges size code) probes.values p i (deviation (code i) • G.value (seed (part d p) i)) := by
  have valid := h.valid hp hi
  --> valid : G.Valid (seed (part d p) i)
  have e := h.seed_eq hp i
  --> e : seed (part d p) i = (probes.uniform (2 * (i * 7 + p)), probes.uniform ((i * 7 + p) * 2 + 1))
  generalize seed (part d p) i = s at *
  --> s : Seed;  valid : G.Valid s
  --> e : s = (probes.uniform (2 * (i * 7 + p)), probes.uniform ((i * 7 + p) * 2 + 1))
  --> ⊢ Tight (probeRanges size code) probes.values p i (deviation (code i) • G.value s)
  have parts : deviation (code i) • G.value s = ofParts fun c => deviation (code i) * (G.radius s * (phase G.rounded s.2 c / 2 ^ 26 - 1)) := by
    simp [Gaussian.value, Gaussian.direction, ofParts, Complex.ext_iff]
  refine .of _ hi (by simp) (((Lev.deviation _).smul ((Lev.number (5.5 * 1.01) 80).bound ?_)).cast parts) (by simp only [parts, sub_self, Lev.zero]) fun c hc => ?_
  --> ⊢ ‖G.value s‖ ≤ 5.5 * 1.01
  · exact norm_mul_le_of_le ((Complex.norm_of_nonneg (G.radius_nn s)).trans_le (hG.radius_le valid)) (hG.direction_le _)
  --> c : ℕ;  hc : c < 2
  --> ⊢ (probes.values p c).exact i = deviation (code i) * (G.radius s * (↑(phase G.rounded s.2 c) / 2 ^ 26 - 1)) ∧ Rounds 256 (code i / 2048 + 128) ((probes.values p c).word i) ((probes.values p c).exact i)
  have long : mantissaOf (code i) * G.modulus s.1 ≤ 4096 * _ := Nat.mul_le_mul (by unfold mantissaOf; omega) ((hG.isModulus ..).mp valid).1
  --> long : mantissaOf (code i) * G.modulus s.1 ≤ 4096 * 23068672
  have product := Nat.mul_le_mul_left (mantissaOf (code i) * G.modulus s.1) (show phase G.rounded s.2 c ≤ pow2 27 from min_le_right ..)
  --> product : mantissaOf (code i) * G.modulus s.1 * phase G.rounded s.2 c ≤ mantissaOf (code i) * G.modulus s.1 * 134217728
  simp only [h.values, interleaved, gather, h.exact]
  --> ⊢ fixed (probes.word (i * (2 * 7) + (2 * p + c))) 9223372036854775808 (code ((i * (2 * 7) + (2 * p + c)) / 14) / 2048 + 128) = … ∧ Rounds 256 (code i / 2048 + 128) (probes.word (i * (2 * 7) + (2 * p + c))) (fixed (probes.word (i * (2 * 7) + (2 * p + c))) 9223372036854775808 (code ((i * (2 * 7) + (2 * p + c)) / 14) / 2048 + 128))
  generalize hk : i * (2 * PROBES) + (2 * p + c) = k
  --> k : ℕ;  hk : i * (2 * 7) + (2 * p + c) = k
  --> ⊢ fixed (probes.word k) 9223372036854775808 (code (k / 14) / 2048 + 128) = … ∧ Rounds 256 (code i / 2048 + 128) (probes.word k) (fixed (probes.word k) 9223372036854775808 (code (k / 14) / 2048 + 128))
  have index : k / 14 = i ∧ k / 2 = i * PROBES + p ∧ k % 2 = c := by omega
  have word := h.word k
  --> word : probes.word k = let length := mantissaOf (code (k / 14)) * probes.modulus (k / 2); 9223372036854775808 - length * 67108864 + length * phase G.rounded (probes.uniform (k / 2 * 2 + 1)) (k % 2)
  simp only [Prod.ext_iff] at e
  --> e : s.1 = probes.uniform (2 * (i * 7 + p)) ∧ s.2 = probes.uniform ((i * 7 + p) * 2 + 1)
  simp only [index, h.modulus, ← e.1, ← e.2] at word ⊢
  --> word : probes.word k = 9223372036854775808 - mantissaOf (code i) * G.modulus s.1 * 67108864 + mantissaOf (code i) * G.modulus s.1 * phase G.rounded s.2 c
  --> ⊢ fixed (probes.word k) 9223372036854775808 (code i / 2048 + 128) = … ∧ Rounds 256 (code i / 2048 + 128) (probes.word k) (fixed (probes.word k) 9223372036854775808 (code i / 2048 + 128))
  refine ⟨?_, .fixed (by omega)⟩
  --> ⊢ fixed (probes.word k) 9223372036854775808 (code i / 2048 + 128) = deviation (code i) * (G.radius s * (↑(phase G.rounded s.2 c) / 2 ^ 26 - 1))
  rw [word, fixed, Nat.cast_add, Nat.cast_sub (by omega), deviation, Gaussian.radius, dyadic_shift (code i / 2048 + 370) (code i / 2048 + 128 + 194) 48]
  --> ⊢ (↑9223372036854775808 - ↑(mantissaOf (code i) * G.modulus s.1 * 67108864) + ↑(mantissaOf (code i) * G.modulus s.1 * phase G.rounded s.2 c) - ↑9223372036854775808) * dyadic (code i / 2048 + 128 + 194) = ↑(mantissaOf (code i)) * (2 ^ 48 * dyadic (code i / 2048 + 128 + 194)) * (↑(G.modulus s.1) / 2 ^ 22 * …)
  push_cast
  --> ⊢ (9223372036854775808 - ↑(mantissaOf (code i)) * ↑(G.modulus s.1) * 67108864 + ↑(mantissaOf (code i)) * ↑(G.modulus s.1) * ↑(phase G.rounded s.2 c) - 9223372036854775808) * dyadic (code i / 2048 + 128 + 194) = …
  ring

lemma envelope_eq (large : HEAVY ≤ n) (W : ℕ → ℝ) : envelope probes p W = G.limit W fun i : Fin n => seed (part d p) i := by
  refine sum_ext fun a ha => congrArg _ ((h.intensity _).trans ?_)
  --> a : ℕ;  ha : a < 32
  --> ⊢ (if a * 7 + p < 7 then 1 else ↑(probes.modulus (a * 7 + p - 7) ^ 2) * dyadic 468) = G.intensity (fun i => seed (part d p) ↑i) a
  obtain _ | a := a
  --> ha : 0 < 32
  --> ⊢ (if 0 * 7 + p < 7 then 1 else ↑(probes.modulus (0 * 7 + p - 7) ^ 2) * dyadic 468) = G.intensity (fun i => seed (part d p) ↑i) 0
  · exact if_pos (by omega)
  --> ha : a + 1 < 32
  --> ⊢ (if (a + 1) * 7 + p < 7 then 1 else ↑(probes.modulus ((a + 1) * 7 + p - 7) ^ 2) * dyadic 468) = G.intensity (fun i => seed (part d p) ↑i) (a + 1)
  rw [if_neg (by omega), Gaussian.intensity, dif_pos (by omega), h.seed_eq hp, Gaussian.radius, ← h.modulus, show (a + 1) * PROBES + p - PROBES = a * PROBES + p by omega,
    eq_inv_of_mul_eq_one_right ((dyadic_shift 512 468 44).symm.trans dyadic_one), Nat.cast_pow]
  --> ⊢ ↑(probes.modulus (a * 7 + p)) ^ 2 * (2 ^ 44)⁻¹ = (↑(probes.modulus (↑⟨a, ⋯⟩ * 7 + p)) / 2 ^ 22) ^ 2
  ring

end Probes.Ok

end
end Check

end

section -- P.NormTest




/-! If the test of `E0` is likely to pass, then `E0` is small. -/
namespace Check
open Finset MeasureTheory Chance Ising
noncomputable section
set_option maxHeartbeats 200000
set_option autoImplicit false

variable {L : Links} {m : Metric} {q : Site} {T : Tensor} {G : Gaussian} {ε l : ℝ} {p r t : ℕ} {scales : Scales} {constants : Numbers}
local notation "χ" => Stored.states (Tensor.stored T)

lemma Tensor.Good.row {X x column} (h : T.Good q) (hr : r < T.lines.count) (f : ℕ → ℂ)
    (close : ∀ t < T.count, T.entry t / STATES = T.lines.key r → Close X x p (column t) (f (T.column t))) :
    (lineTerms T X column).Row x p r (T.act (T.slice r) f (T.state r)) :=
  h.sum_act hr f ▸ h.lines.divides.row hr _ fun t ht e => ⟨h.float ht, close t ht (e ▸ h.lines.keyed t ht)⟩

lemma reaches.found {linear : Linear} {terms tolerance size key wanted} (h : reaches linear size key wanted) (ok : linear.Ok terms tolerance) (ht : t < terms.rows.items)
    (valid : terms.coefficients.Valid t) : terms.column t < size ∧ key (terms.column t) = wanted t := by
  obtain rfl := ok.terms
  --> ok : linear.Ok linear.terms tolerance;  ht : t < linear.terms.rows.items
  --> valid : linear.terms.coefficients.Valid t
  --> ⊢ linear.terms.column t < size ∧ key (linear.terms.column t) = wanted t
  exact (ok.unpack valid).1 ▸ h t ht

def Numbers.Has (x : Numbers) (i : ℕ) (c : ℝ) : Prop := x.Valid i ∧ x.exact i = c

/-- The slices have the first constant, and the corner has the second. -/
lemma Tensor.Good.sum_constants {c : ℝ} {a : ℕ} (h : T.Good q) (first : constants.Has 0 1) (second : constants.Has 1 c) (ha : a < χ) (f : ℕ → ℕ → ℂ)
    (zero : ∀ s, (∀ b < χ, T.B s a b = 0) → f s a = 0) :
    ∑ t ∈ span T.states.rows a, constants.exact (T.slice (T.byState t) / q.size) • f (T.slice (T.byState t)) (T.state (T.byState t)) = ∑ s ∈ range q.size, f s a + c • f q.size a := by
  rw [h.sum_state ha (fun s a => constants.exact (s / q.size) • f s a) fun s e => by simp [zero s e], sum_range_succ, Nat.div_self h.site.sizes.2.2.2.2.1, second.2,
    sum_ext fun s hs => by rw [Nat.div_eq_of_lt hs, first.2, one_smul]]

lemma Tensor.Good.valid_constant {c : ℝ} (h : T.Good q) (first : constants.Has 0 1) (second : constants.Has 1 c) (hr : r < T.lines.count) :
    constants.Valid (T.slice r / q.size) := by
  have : T.slice r / q.size ≤ 1 := Nat.div_le_of_le_mul (by simpa using (h.line hr).1)
  interval_cases T.slice r / q.size
  --> this : 0 ≤ 1  ⊢ constants.Valid 0
  exacts [first.1, second.1]

def Tensor.edges (T : Tensor) (q : Site) (s : Fin q.size) := T.mat s

variable (hG : G.Ok) (hm : m.Good q T ε) (hl : L.Ok T) (valid : scales.Valid) (one : constants.Has 0 1) (ratio : constants.Has 1 (-l))
include hG hm hl valid one ratio

lemma NormTrial.Ok.misses {trial : NormTrial} {plan : NormPlan} {allowance W d} (h : trial.Ok G scales plan (uncertainty plan.last.ranges scales.level) W d)
    (ok : plan.Ok q T L scales constants allowance) (hp : p < PROBES) :
    (fun i : Fin χ => seed (part d p) i) ∈ G.misses (fun a b : Fin χ => (scales.dev a * E0 (T.edges q) (T.mat q.size) l a b * scales.dev b : ℝ)) (G.limit W) := by
  have hT := hm.tensor
  --> hT : T.Good q
  have probes : trial.probes.Ok G χ scales.code d := by simpa only [ok.probes, probeRanges] using h.probes
  let x (b) := scales.dev b • G.value (seed (part d p) b)
  have first {r} (hr : r < T.lines.count) := h.first.tight ok.first hp (hT.row hr x fun t ht _ => ok.probes ▸ (probes.tight hp hG (hT.column_lt ht)).close)
  --> first : ∀ {r : ℕ}, r < T.lines.count → Tight plan.first.ranges trial.first.values p r (T.act (T.slice r) x (T.state r))
  have second {r} (hr : r < T.lines.count) := (h.second.tight ok.second hp (hl.kept.divides.row hr _ fun k hk e =>
    have link := hl.link hm hr ((hl.kept.divides.mem r hr).2 ⟨hk, e⟩); ⟨hT.float link.1, (first link.2.1).close⟩)).cast (hl.sum hm hr x)
  --> second : ∀ {r : ℕ}, r < T.lines.count → Tight plan.second.ranges trial.second.values p r (T.act q.size (T.act (T.slice r) x) (T.state r))
  have third {r} (hr : r < T.lines.count) := h.third.tight ok.third hp <| hT.row hr (T.act q.size (T.act (T.slice r) x)) fun t ht e => by
    --> r : ℕ;  hr : r < T.lines.count;  t : ℕ;  ht : t < T.count;  e : T.entry t / 262144 = T.lines.key r
    --> ⊢ Close plan.second.ranges trial.second.values p (T.find (plan.target t)) (T.act q.size (T.act (T.slice r) x) (T.column t))
    obtain ⟨lt, key⟩ := ok.transposed.found ok.third (ht.trans_eq hT.lines.divides.items_eq.symm) (hT.float ht)
    --> lt : (lineTerms T plan.second.ranges fun t => T.find (plan.target t)).column t < T.lines.count
    --> key : T.lines.key ((lineTerms T plan.second.ranges fun t => T.find (plan.target t)).column t) = plan.target t
    rw [ok.target, neighbour, e, ← hT.slice, hT.key_eq (hT.column_lt ht)] at key
    --> key : T.slice … = T.slice r ∧ T.state ((lineTerms T plan.second.ranges fun t => T.find (plan.target t)).column t) = T.column t
    exact key.1 ▸ key.2 ▸ (second lt).close
  --> third : ∀ {r : ℕ}, r < T.lines.count → Tight plan.third.ranges trial.third.values p r (T.act (T.slice r) (T.act q.size (T.act (T.slice r) x)) (T.state r))
  have within := h.last.within ok.last hp (h.small p hp) valid fun a ha _ => hT.states.divides.row (hT.states.divides.count_eq ▸ ha) _ fun t ht _ =>
    ⟨hT.valid_constant one ratio (hT.permuted t ht).1, (third (hT.permuted t ht).1).close⟩
  rw [probes.envelope_eq hp hT.large, hT.states.divides.count_eq, sum_range] at within
  --> within : ∑ i, ‖scales.dev ↑i • ∑ t ∈ span T.states.rows ↑i, (gather constants fun t => T.slice (T.byState t) / q.size).exact t • T.act (T.slice (T.byState t)) (T.act q.size (T.act (T.slice (T.byState t)) x)) (T.state (T.byState t))‖ ^ 2 < G.limit W fun i => seed (part d p) ↑i
  refine ⟨fun i => probes.valid hp i.2, (sum_congr rfl fun a _ => congrArg (‖·‖ ^ 2) ?_).trans_lt within⟩
  --> a : Fin T.stored.states;  x✝ : a ∈ univ
  --> ⊢ ∑ i, … a i * G.value ((fun i => seed (part d p) ↑i) i) = scales.dev ↑a • ∑ t ∈ span T.states.rows ↑a, (gather constants fun t => T.slice (T.byState t) / q.size).exact t • T.act (T.slice (T.byState t)) (T.act q.size (T.act (T.slice (T.byState t)) x)) (T.state (T.byState t))
  simp only [gather, hT.sum_constants one ratio a.2 (fun s => T.act s (T.act q.size (T.act s x))) fun _ => T.act_zero, Tensor.act_eq, sum_smul_smul, sum_range, ← Matrix.mul_assoc]
  --> ⊢ ∑ x, ↑(scales.dev ↑a * E0 (T.edges q) (T.mat q.size) l a x * scales.dev ↑x) * G.value (seed (part d p) ↑x) = scales.dev ↑a • (∑ i, ∑ x_1, (T.mat ↑i * T.mat q.size * T.mat ↑i) a x_1 • x ↑x_1 + -l • ∑ x_1, (T.mat q.size * T.mat q.size * T.mat q.size) a x_1 • x ↑x_1)
  rw [sum_comm, smul_sum, ← sum_add_distrib, smul_sum]
  --> ⊢ … = ∑ x_1, scales.dev ↑a • (∑ x_2, (T.mat ↑x_2 * T.mat q.size * T.mat ↑x_2) a x_1 • x ↑x_1 + -l • …)
  refine sum_congr rfl fun b _ => ?_
  --> b : Fin T.stored.states;  x✝ : b ∈ univ
  --> ⊢ ↑(scales.dev ↑a * E0 (T.edges q) (T.mat q.size) l a b * scales.dev ↑b) * G.value (seed (part d p) ↑b) = scales.dev ↑a • (∑ x_1, (T.mat ↑x_1 * T.mat q.size * T.mat ↑x_1) a b • x ↑b + -l • … a b • x ↑b)
  simp [x, E0, Matrix.sum_apply, Tensor.edges, ← sum_mul]
  --> ⊢ ↑(scales.dev ↑a) * (∑ i, ↑((T.mat ↑i * T.mat q.size * T.mat ↑i) a b) - ↑l * ↑(… a b)) * ↑(scales.dev ↑b) * G.value (seed (part d p) ↑b) = ↑(scales.dev ↑a) * ((∑ i, ↑((T.mat ↑i * T.mat q.size * T.mat ↑i) a b)) * (↑(scales.dev ↑b) * G.value (seed (part d p) ↑b))) + -(↑(scales.dev ↑a) * (↑l * (↑((T.mat q.size * T.mat q.size * T.mat q.size) a b) * (↑(scales.dev ↑b) * G.value (seed (part d p) ↑b)))))
  ring

theorem NormTest.Ok.sound {test : NormTest} {tuning bound} (h : test.Ok G q T L scales constants tuning bound) (likely : Likely test.result) (nn : 0 ≤ bound) :
    sandwich (fun a : Fin χ => scales.dev a) (E0 (T.edges q) (T.mat q.size) l) ≤ bound := by
  refine le_of_not_gt fun large => likely.trials h.result ?_ (pow_mul (shortfall _) .. ▸ h.certain.1)
  --> large : bound < sandwich (fun a => scales.dev ↑a) (E0 (T.edges q) (T.mat q.size) l)
  --> ⊢ law.real {d | test.trial d = 0} ≤ shortfall tuning.share ^ 7
  refine (measureReal_mono fun d hd p hp => ?_).trans (law_trials (real_le_of_map (iid_seed.pick Fin.val_injective) (s := _ ⁻¹' _)
    (hG.misses_limit (W := tuning.weight) (fun a b : Fin χ => (scales.dev a * E0 (T.edges q) (T.mat q.size) l a b * scales.dev b : ℝ)) hm.tensor.small hm.tensor.large
      fun pos => ?_) fun _ => Set.mem_preimage.1))
  --> d : Draw;  hd : d ∈ {d | test.trial d = 0};  p : ℕ;  hp : p < 7
  --> ⊢ part d p ∈ (fun x i => seed x ↑i) ⁻¹' G.misses (fun a b => ↑(scales.dev ↑a * E0 (T.edges q) (T.mat q.size) l a b * scales.dev ↑b)) (G.limit tuning.weight)
  · obtain ⟨trial, ok, -⟩ := (h.trial d).of_eq hd zero_ne_one
    --> trial : NormTrial;  ok : trial.Ok G scales test.plan test.error tuning.weight d
    exact (h.error ▸ ok).misses hG hm hl valid one ratio h.plan hp
  --> pos : 0 < tuning.share
  --> ⊢ budget tuning.weight ≤ tuning.share * mass fun a b => ↑(scales.dev ↑a * E0 (T.edges q) (T.mat q.size) l a b * scales.dev ↑b)
  · grw [h.certain.2, large.le, sandwich_sq]
    --> ⊢ tuning.share * ∑ a, ∑ b, … ^ 2 ≤ tuning.share * mass fun a b => ↑(scales.dev ↑a * E0 (T.edges q) (T.mat q.size) l a b * scales.dev ↑b)
    simp only [mass, Complex.norm_real, Real.norm_eq_abs, sq_abs, le_refl]

end
end Check

end

section -- P.Dots



/-! The errors of dot products. -/
namespace Check
open Finset
noncomputable section
set_option maxHeartbeats 200000
set_option autoImplicit false

variable {n x y : ℕ} {u v : ℝ}

lemma product_near {a b c d k size : ℕ} (ha : a < pow2 32) (hb : b < pow2 32) (hc : c < pow2 22) (hd : d < pow2 22)
    (hx : x = a * pow2 22 + c) (hy : y = b * pow2 22 + d) (e : size = (a * b / 64 + (a * d + c * b) / pow2 28) / power (min k 63)) :
    |(x * y / 2 ^ (k + 50) - size : ℝ)| ≤ 2 := by
  generalize hS : a * b / 64 + (a * d + c * b) / pow2 28 = S at e
  --> S : ℕ;  hS : a * b / 64 + (a * d + c * b) / 268435456 = S;  e : size = S / power (min k 63)
  obtain ⟨small, low, high⟩ : S < pow2 63 ∧ S * pow2 50 ≤ x * y ∧ x * y ≤ (S + 2) * pow2 50 := by
    have : x * y = a * b * pow2 44 + (a * d + c * b) * pow2 22 + c * d := by rw [hx, hy]; /-> ⊢ (a * 4194304 + c) * (b * 4194304 + d) = a * b * 17592186044416 + (a * d + c * b) * 4194304 + c * d -/ ring
    have := Nat.mul_lt_mul'' ha hb
    --> this : a * b < 4294967296 * 4294967296
    have := Nat.mul_lt_mul'' ha hd
    --> this : a * d < 4294967296 * 4194304
    have := Nat.mul_lt_mul'' hc hb
    --> this : c * b < 4194304 * 4294967296
    have := Nat.mul_lt_mul'' hc hd
    --> this : c * d < 4194304 * 4194304
    clear e ha hb hc hd hx hy
    omega
  have near := div_near S (Nat.two_pow_pos k)
  --> near : ↑(S / 2 ^ k) * ↑(2 ^ k) ≤ ↑S ∧ ↑S + 1 ≤ (↑(S / 2 ^ k) + 1) * ↑(2 ^ k)
  rw [← shift_eq small, ← e] at near
  --> near : ↑size * ↑(2 ^ k) ≤ ↑S ∧ ↑S + 1 ≤ (↑size + 1) * ↑(2 ^ k)
  rify at low high near
  --> low : ↑S * 1125899906842624 ≤ ↑x * ↑y;  high : ↑x * ↑y ≤ (↑S + 2) * 1125899906842624
  --> near : ↑size * 2 ^ k ≤ ↑S ∧ ↑S + 1 ≤ (↑size + 1) * 2 ^ k
  rw [div_sub' (by simp), abs_div, div_le_iff₀ (by simp), abs_pow, abs_two, abs_le, pow_add]
  --> ⊢ -(2 * (2 ^ k * 2 ^ 50)) ≤ ↑x * ↑y - 2 ^ k * 2 ^ 50 * ↑size ∧ ↑x * ↑y - 2 ^ k * 2 ^ 50 * ↑size ≤ 2 * (2 ^ k * 2 ^ 50)
  constructor <;> linarith [one_le_pow₀ (n := k) (one_le_two (α := ℝ))]

lemma floatProduct_cases (hx : IsFloat x u) (hy : IsFloat y v) (unit : ℕ) : (∀ o, floatProduct x y (unit + 206) o = o) ∨
    ∃ p ≤ pow2 54, (∀ o, floatProduct x y (unit + 206) o = p) ∧ |u * v - (p - pow2 53) * dyadic (unit + 256)| ≤ 5 * dyadic (unit + 256) := by
  unfold floatProduct
  extract_lets field high other size
  --> field high other size : ℕ
  --> ⊢ (∀ (o : ℕ), (if field / 4 ≤ unit + 206 ∧ size ≤ 9007199254740992 then 9007199254740992 + size - field % 2 * size * 2 else o) = o) ∨ ∃ p ≤ 18014398509481984, (∀ (o : ℕ), (if field / 4 ≤ unit + 206 ∧ size ≤ 9007199254740992 then 9007199254740992 + size - field % 2 * size * 2 else o) = p) ∧ …
  have near := product_near (x := x % pow2 54) (y := y % pow2 54) (size := size) (by omega) (by omega) (by omega) (by omega) (by omega) (by omega) rfl
  --> near : |↑(x % 18014398509481984) * ↑(y % 18014398509481984) / 2 ^ (unit + 206 - field / 4 + 50) - ↑size| ≤ 2
  clear_value size high other
  by_cases fits : field / 4 ≤ unit + 206 ∧ size ≤ pow2 53
  swap
  --> fits : ¬(field / 4 ≤ unit + 206 ∧ size ≤ 9007199254740992)
  · exact .inl fun _ => if_neg fits
  --> fits : field / 4 ≤ unit + 206 ∧ size ≤ 9007199254740992
  refine .inr ⟨_, by omega, fun _ => if_pos fits, ?_⟩
  --> ⊢ |u * v - (↑(9007199254740992 + size - field % 2 * size * 2) - 9007199254740992) * dyadic (unit + 256)| ≤ 5 * dyadic (unit + 256)
  obtain ⟨⟨hx, -⟩, θ, hθ, rfl⟩ := hx
  --> hx : x / 36028797018963968 % 2 = 0;  θ : ℝ;  hθ : |θ - 1| ≤ 1 / 2 ^ 53
  --> ⊢ |θ * realOf x * v - …| ≤ 5 * dyadic (unit + 256)
  obtain ⟨⟨hy, -⟩, η, hη, rfl⟩ := hy
  --> hy : y / 36028797018963968 % 2 = 0;  η : ℝ;  hη : |η - 1| ≤ 1 / 2 ^ 53
  --> ⊢ |θ * realOf x * (η * realOf y) - …| ≤ 5 * dyadic (unit + 256)
  have sign : (pow2 53 + size - field % 2 * size * 2 : ℕ) - (pow2 53 : ℝ) = (-1) ^ field * size := by
    rcases sign_cases (R := ℝ) field with ⟨p, s⟩ | ⟨p, s⟩ <;> rw [p, s, Nat.cast_sub (by omega)] <;> push_cast <;> ring
  have := near_mul (near_mul hθ hη abs_one.le abs_one.le) near le_rfl (B := pow2 53) (mod_cast fits.2)
  --> this : |θ * η * (↑(x % 18014398509481984) * ↑(y % 18014398509481984) / 2 ^ (unit + 206 - field / 4 + 50)) - 1 * 1 * ↑size| ≤ (1 / 2 ^ 53 * (1 + 1 / 2 ^ 53) + 1 * (1 / 2 ^ 53)) * (9007199254740992 + 2) + |1 * 1| * 2
  refine near_scale (this.trans (by norm_num)) field _ ?_
  --> ⊢ … = (-1) ^ field * (θ * η * (↑(x % 18014398509481984) * ↑(y % 18014398509481984) / 2 ^ (unit + 206 - field / 4 + 50)) - 1 * 1 * ↑size) * dyadic (unit + 256)
  rw [sign, realOf_eq, realOf_eq, dyadic_shift (unit + 256) (field / 4) (unit + 206 - field / 4 + 50),
    ← dyadic_mul (x / pow2 56 + 256) (y / pow2 56 + 256) (field / 4), pow_add (-1)]
  field_simp

lemma packWord_near {raw base unit : ℕ} (hu : 54 ≤ unit) (h : packWord raw base unit ≠ MAX) : raw < MAX ∧ isWord (packWord raw base unit) ∧
    |(raw - base) * dyadic (unit + 256) - realOf (packWord raw base unit)| ≤ |(raw - base : ℝ)| / pow2 53 * dyadic (unit + 256) := by
  revert h
  --> ⊢ packWord raw base unit ≠ 18446744073709551615 → …
  unfold packWord
  extract_lets size shift scaled word
  --> size shift scaled word : ℕ  ⊢ (long)
  generalize hs : (if raw < base then 1 else 0) = s
  --> s : ℕ;  hs : (if raw < base then 1 else 0) = s  ⊢ (long)
  have hw : word = (unit + 10 - shift) * pow2 56 + s * pow2 54 + scaled / 1024 := by rw [← hs]
  have gap : size = |(raw - base : ℝ)| := cast_gap ..
  have hscaled : scaled = size * 2 ^ shift := rfl
  have small : shift ≤ 63 := min_le_right ..
  clear_value word scaled shift size
  obtain ⟨bit, sign⟩ : s < 2 ∧ (raw - base : ℝ) = (-1) ^ s * size := by
    rw [← hs, gap]
    --> ⊢ (if raw < base then 1 else 0) < 2 ∧ ↑raw - ↑base = ((-1) ^ if raw < base then 1 else 0) * |↑raw - ↑base|
    split_ifs with c
    --> c : raw < base  ⊢ 1 < 2 ∧ ↑raw - ↑base = (-1) ^ 1 * |↑raw - ↑base|
    exacts [by simp [abs_of_neg, c], by simpa [eq_comm (b := |_|)] using c]
  split_ifs with fits
  swap
  --> fits : ¬(raw < 18446744073709551615 ∧ scaled ≤ 18446744073709551615 ∧ (9223372036854775808 ≤ scaled ∨ size = 0))
  --> ⊢ 18446744073709551615 ≠ 18446744073709551615 → raw < 18446744073709551615 ∧ isWord 18446744073709551615 ∧ |… - realOf 18446744073709551615| ≤ …
  · simp
  --> fits : raw < 18446744073709551615 ∧ scaled ≤ 18446744073709551615 ∧ (9223372036854775808 ≤ scaled ∨ size = 0)
  --> ⊢ min word 18446744073709551615 ≠ 18446744073709551615 → raw < 18446744073709551615 ∧ isWord (min word 18446744073709551615) ∧ |… - realOf (min word 18446744073709551615)| ≤ …
  intro ne
  --> ne : min word 18446744073709551615 ≠ 18446744073709551615
  rw [min_eq_left (by omega), ← gap, sign, realOf_mk bit (by omega) hw]
  --> ⊢ raw < 18446744073709551615 ∧ isWord word ∧ |(-1) ^ s * ↑size * dyadic (unit + 256) - (-1) ^ s * ↑(scaled / 1024) * dyadic (unit + 10 - shift + 256)| ≤ ↑size / 9007199254740992 * dyadic (unit + 256)
  refine ⟨fits.1, ⟨by omega, by omega⟩, near_scale (a := (scaled % 1024 : ℕ) / 2 ^ shift) ?_ s _ ?_⟩
  --> ⊢ |↑(scaled % 1024) / 2 ^ shift| ≤ ↑size / 9007199254740992
  · rw [abs_of_nonneg (by positivity), div_le_div_iff₀ (by simp) (by simp)]
    --> ⊢ ↑(scaled % 1024) * 9007199254740992 ≤ ↑size * 2 ^ shift
    have : size = 0 → scaled = 0 := by simp [hscaled]
    exact_mod_cast show scaled % 1024 * pow2 53 ≤ size * 2 ^ shift by omega
  --> ⊢ … = (-1) ^ s * (↑(scaled % 1024) / 2 ^ shift) * dyadic (unit + 256)
  · have split := congrArg (Nat.cast (R := ℝ)) ((Nat.mod_add_div scaled 1024).trans hscaled)
    --> split : ↑(scaled % 1024 + 1024 * (scaled / 1024)) = ↑(size * 2 ^ shift)
    have units := (dyadic_shift (unit + 266) (unit + 10 - shift + 256) shift).symm.trans (dyadic_shift _ (unit + 256) 10)
    --> units : 2 ^ shift * dyadic (unit + 10 - shift + 256) = 2 ^ 10 * dyadic (unit + 256)
    push_cast at split
    --> split : ↑(scaled % 1024) + 1024 * ↑(scaled / 1024) = ↑size * 2 ^ shift
    field_simp
    --> ⊢ (↑size * dyadic (unit + 256) - ↑(scaled / 1024) * dyadic (unit + 10 - shift + 256)) * 2 ^ shift = dyadic (unit + 256) * ↑(scaled % 1024)
    linear_combination -dyadic (unit + 256) * split - (scaled / 1024 : ℕ) * units

def Job.Valid (job : Job) : Prop := ∀ t ∈ job.terms, job.x.Valid t ∧ job.y.Valid t

def Job.value (job : Job) : ℝ := ∑ t ∈ job.terms, job.x.exact t * job.y.exact t

lemma sum_offset (s : Finset ℕ) (f : ℕ → ℕ) : ((∑ t ∈ s, f t : ℕ) - (#s * pow2 53 : ℕ) : ℝ) = ∑ t ∈ s, (f t - pow2 53 : ℝ) := by simp

namespace Job.Valid
variable {job : Job} (h : job.Valid)
include h

lemma slow : |job.value - slowDot job| ≤ #job.terms * 6 * dyadic (unitOf job + 256) := by
  simp only [slowDot, sum_offset, sum_mul, ← sum_add_distrib]
  --> ⊢ |job.value - ∑ x ∈ job.terms, ((if floatProduct (job.x.word x) (job.y.word x) (unitOf job + 206) 18446744073709551615 = 18446744073709551615 then job.x.exact x * job.y.exact x else 0) + (↑(floatProduct (job.x.word x) (job.y.word x) (unitOf job + 206) 9007199254740992) - 9007199254740992) * dyadic (unitOf job + 256))| ≤ …
  rw [mul_assoc, ← nsmul_eq_mul, ← sum_const]
  --> ⊢ … ≤ ∑ _x ∈ job.terms, 6 * dyadic (unitOf job + 256)
  refine near_sum fun t ht => ?_
  --> t : ℕ;  ht : t ∈ job.terms
  --> ⊢ |job.x.exact t * job.y.exact t - ((if floatProduct (job.x.word t) (job.y.word t) (unitOf job + 206) 18446744073709551615 = 18446744073709551615 then job.x.exact t * job.y.exact t else 0) + (↑(floatProduct (job.x.word t) (job.y.word t) (unitOf job + 206) 9007199254740992) - 9007199254740992) * dyadic (unitOf job + 256))| ≤ 6 * dyadic (unitOf job + 256)
  rcases floatProduct_cases (h t ht).1 (h t ht).2 (unitOf job) with e | ⟨p, le, e, near⟩
  --> e : ∀ (o : ℕ), floatProduct (job.x.word t) (job.y.word t) (unitOf job + 206) o = o
  · simp [e]
  --> p : ℕ;  le : p ≤ 18014398509481984
  --> e : ∀ (o : ℕ), floatProduct (job.x.word t) (job.y.word t) (unitOf job + 206) o = p
  --> near : |job.x.exact t * job.y.exact t - (↑p - 9007199254740992) * dyadic (unitOf job + 256)| ≤ 5 * dyadic (unitOf job + 256)
  · simp only [e, if_neg (show p ≠ MAX by omega), zero_add]
    --> ⊢ |job.x.exact t * job.y.exact t - (↑p - 9007199254740992) * dyadic (unitOf job + 256)| ≤ 6 * dyadic (unitOf job + 256)
    linarith [dyadic_nn (unitOf job + 256)]

lemma quick (ne : quickDot job ≠ MAX) : isWord (quickDot job) ∧ |job.value - realOf (quickDot job)| ≤ #job.terms * 6 * dyadic (unitOf job + 256) := by
  have quick : isQuick job := by_contra fun c => ne (if_neg c)
  simp only [quickDot, unitOf, if_pos quick, quickSum] at ne ⊢
  --> ne : packWord (∑ t ∈ job.terms, floatProduct (job.x.word t) (job.y.word t) (quickUnit job + 206) 18446744073709551615) (#job.terms * 9007199254740992) (quickUnit job) ≠ 18446744073709551615
  --> ⊢ isWord (packWord (∑ t ∈ job.terms, floatProduct (job.x.word t) (job.y.word t) (quickUnit job + 206) 18446744073709551615) (#job.terms * 9007199254740992) (quickUnit job)) ∧ |job.value - realOf (packWord (∑ t ∈ job.terms, floatProduct (job.x.word t) (job.y.word t) (quickUnit job + 206) 18446744073709551615) (#job.terms * 9007199254740992) (quickUnit job))| ≤ ↑(#job.terms) * 6 * dyadic (quickUnit job + 256)
  obtain ⟨lt, valid, packed⟩ := packWord_near (by unfold quickUnit; omega) ne
  --> lt : ∑ t ∈ job.terms, floatProduct (job.x.word t) (job.y.word t) (quickUnit job + 206) 18446744073709551615 < 18446744073709551615
  --> valid : isWord (packWord (∑ t ∈ job.terms, floatProduct (job.x.word t) (job.y.word t) (quickUnit job + 206) 18446744073709551615) (#job.terms * 9007199254740992) (quickUnit job))
  generalize quickUnit job = unit at *
  --> unit : ℕ
  --> ne : packWord (∑ t ∈ job.terms, floatProduct (job.x.word t) (job.y.word t) (unit + 206) 18446744073709551615) (#job.terms * 9007199254740992) unit ≠ 18446744073709551615
  --> lt : ∑ t ∈ job.terms, floatProduct (job.x.word t) (job.y.word t) (unit + 206) 18446744073709551615 < 18446744073709551615
  --> valid : isWord (packWord (∑ t ∈ job.terms, floatProduct (job.x.word t) (job.y.word t) (unit + 206) 18446744073709551615) (#job.terms * 9007199254740992) unit)
  --> ⊢ isWord (packWord (∑ t ∈ job.terms, floatProduct (job.x.word t) (job.y.word t) (unit + 206) 18446744073709551615) (#job.terms * 9007199254740992) unit) ∧ |job.value - realOf (packWord (∑ t ∈ job.terms, floatProduct (job.x.word t) (job.y.word t) (unit + 206) 18446744073709551615) (#job.terms * 9007199254740992) unit)| ≤ ↑(#job.terms) * 6 * dyadic (unit + 256)
  let p t := floatProduct (job.x.word t) (job.y.word t) (unit + 206) MAX
  have term (t) (ht : t ∈ job.terms) : |(p t - pow2 53 : ℝ)| ≤ pow2 53 ∧
      |job.x.exact t * job.y.exact t - (p t - pow2 53) * dyadic (unit + 256)| ≤ 5 * dyadic (unit + 256) := by
    rcases floatProduct_cases (h t ht).1 (h t ht).2 unit with e | ⟨k, le, e, near⟩
    --> e : ∀ (o : ℕ), floatProduct (job.x.word t) (job.y.word t) (unit + 206) o = o
    · exact absurd (e _) ((single_le_sum_of_canonicallyOrdered (f := p) ht).trans_lt lt).ne
    --> k : ℕ;  le : k ≤ 18014398509481984
    --> e : ∀ (o : ℕ), floatProduct (job.x.word t) (job.y.word t) (unit + 206) o = k
    --> near : |job.x.exact t * job.y.exact t - (↑k - 9007199254740992) * dyadic (unit + 256)| ≤ 5 * dyadic (unit + 256)
    · simp only [p, e, near, and_true]
      --> ⊢ |↑k - 9007199254740992| ≤ 9007199254740992
      rify at le
      --> le : ↑k ≤ 18014398509481984
      exact abs_le.2 ⟨by linarith [k.cast_nonneg (α := ℝ)], by linarith⟩
  refine ⟨valid, ?_⟩
  --> ⊢ |job.value - realOf (packWord (∑ t ∈ job.terms, floatProduct (job.x.word t) (job.y.word t) (unit + 206) 18446744073709551615) (#job.terms * 9007199254740992) unit)| ≤ ↑(#job.terms) * 6 * dyadic (unit + 256)
  grw [sum_offset, sum_mul, abs_sum_le_sum_abs, sum_le_sum fun t ht => (term t ht).1] at packed
  --> packed : |∑ i ∈ job.terms, (↑(floatProduct (job.x.word i) (job.y.word i) (unit + 206) 18446744073709551615) - 9007199254740992) * dyadic (unit + 256) - realOf (packWord (∑ t ∈ job.terms, floatProduct (job.x.word t) (job.y.word t) (unit + 206) 18446744073709551615) (#job.terms * 9007199254740992) unit)| ≤ (∑ i ∈ job.terms, 9007199254740992) / 9007199254740992 * dyadic (unit + 256)
  · refine (abs_sub_le ..).trans ((add_le_add (near_sum fun t ht => (term t ht).2) packed).trans_eq ?_)
    --> ⊢ ∑ t ∈ job.terms, 5 * dyadic (unit + 256) + (∑ i ∈ job.terms, 9007199254740992) / 9007199254740992 * dyadic (unit + 256) = …
    simp only [sum_const, nsmul_eq_mul]
    --> ⊢ ↑(#job.terms) * (5 * dyadic (unit + 256)) + ↑(#job.terms) * 9007199254740992 / 9007199254740992 * dyadic (unit + 256) = …
    ring
  --> ⊢ 0 ≤ dyadic (unit + 256)
  all_goals simp

end Job.Valid

theorem Dots.Ok.result {d : Dots} {job : ℕ → Job} (h : d.Ok n job) {i : ℕ} (hi : i < n) (valid : (job i).Valid) :
    IsFloat (d.word i) (d.exact i) ∧ Lev 1 (errorOf (job i)) ((job i).value - d.exact i) := by
  have error : Lev 1 (errorOf (job i)) (#(job i).terms * 6 * dyadic (unitOf (job i) + 256)) :=
    ((((Lev.short #(job i).terms).bound (by simp)).mul (.number 6 83)).mul (.dyadic _)).mono (by unfold errorOf errorAt; /-> ⊢ shortLog #(job i).terms + 83 + 32 * (unitOf (job i) + 256) + 8192 * 1 ≤ 32 * unitOf (job i) + shortLog #(job i).terms + 83 + 8192 * (0 + 0 + 2) -/ omega)
  simp only [h.word, h.exact]
  --> ⊢ IsFloat (if d.quick i ≠ 18446744073709551615 then d.quick i else d.slowWord i) (if d.quick i ≠ 18446744073709551615 then realOf (d.quick i) else d.slow (d.slot i)) ∧ Lev 1 (errorOf (job i)) ((job i).value - if d.quick i ≠ 18446744073709551615 then realOf (d.quick i) else d.slow (d.slot i))
  split_ifs with c
  --> c : d.quick i ≠ 18446744073709551615
  --> ⊢ IsFloat (d.quick i) (realOf (d.quick i)) ∧ Lev 1 (errorOf (job i)) ((job i).value - realOf (d.quick i))
  · rw [h.quick] at c ⊢
    --> c : quickDot (job i) ≠ 18446744073709551615
    --> ⊢ IsFloat (quickDot (job i)) (realOf (quickDot (job i))) ∧ Lev 1 (errorOf (job i)) ((job i).value - realOf (quickDot (job i)))
    exact (valid.quick c).imp (·.float) error.bound
  --> c : ¬d.quick i ≠ 18446744073709551615
  --> ⊢ IsFloat (d.slowWord i) (d.slow (d.slot i)) ∧ Lev 1 (errorOf (job i)) ((job i).value - d.slow (d.slot i))
  · obtain ⟨lt, e⟩ := (h.slotted i hi).resolve_left c
    --> lt : d.slot i < d.count;  e : d.hard (d.slot i) = i
    refine ⟨h.slowWord i ▸ h.rounded.float lt, ?_⟩
    --> ⊢ Lev 1 (errorOf (job i)) ((job i).value - d.slow (d.slot i))
    rw [h.slow, e]
    --> ⊢ Lev 1 (errorOf (job i)) ((job i).value - slowDot (job i))
    exact error.bound valid.slow

end
end Check

end

section -- P.Tree




/-! The cost of what is dropped or rounded when the gates are applied to a list. -/
namespace Check
open Finset
noncomputable section
set_option maxHeartbeats 200000
set_option autoImplicit false

variable {E M : Type} [NormedAddCommGroup E] [NormedSpace ℝ E] [AddCommMonoid M] [Module ℝ M] {a b g i k n p r t P cutoff : ℕ} {tier : Tier} {costs : Costs} {q : Site}
  {x y : ℕ → E} {c : Mat}

def Mat.abs (A : Mat) : Mat := fun i j => |A i j|

/-- The result at place `p` of batch `r`, if the matrix is `A`. -/
def Gate.step (gate : Gate) (A : Mat) (places : ℕ) (X : ℕ → M) (r p : ℕ) : M :=
  ∑ l ∈ range gate.size, A (r % gate.size) l • X ((r / gate.size * places + p) * gate.width + l)

def Costs.Bound (costs : Costs) (size batches places : ℕ) (c : Mat) : Prop :=
  ∀ r < batches, ∀ p < places, Lev 3 (costs.exact r p) (c r p) ∧ Lev 3 (costs.quick r p + costs.common (r / size) p) (c r p)

def Gate.Loses (gate : Gate) (parents places : ℕ) (costs : Costs) (X Y : ℕ → E) (level : ℕ) : Prop :=
  ∀ c, costs.Bound gate.size (parents * gate.size) places c →
    Lev 1 level (l2 (range (parents * gate.size)) fun r => ∑ p ∈ range places, ‖gate.step gate.mat places X r p - Y (r * places + p)‖ * |c r p|)

def Gate.Shrinks (gate : Gate) (parents places : ℕ) (X Y : ℕ → ℝ) : Prop :=
  ∀ r < parents * gate.size, ∀ p < places, Y (r * places + p) ≤ gate.step gate.mat.abs places X r p

def Tier.bundle (tier : Tier) (A : Mat) (x : ℕ → M) (i g : ℕ) : M := ∑ t ∈ span tier.groups.rows g, A i (tier.key t % tier.gate.width) • x t

structure Tier.Good (tier : Tier) (n : ℕ) : Prop where
  gate : tier.gate.Ok tier.gate.size tier.gate.width tier.gate.rotation
  size : 0 < tier.gate.size
  le : tier.gate.size ≤ tier.gate.width
  places : 0 < tier.places
  groups : tier.groups.Ok n fun t => tier.key t / tier.gate.width

lemma Gate.Ok.good {gate : Gate} {G : Groups} {O key level} (h : gate.Ok a b O) (pos : 0 < a) (le : a ≤ b) (groups : G.Ok n fun t => key t / b) (places : 0 < P := by decide) :
    Tier.Good ⟨gate, k, P, G, key, level⟩ n := by
  constructor <;> simp only [h.size, h.width, h.rotation, *]

namespace Tier.Good
variable (h : tier.Good n)
include h

lemma column_lt : k % tier.gate.width < tier.gate.width := Nat.mod_lt _ (h.size.trans_le h.le)

lemma member (hg : g < tier.groups.count) (ht : t ∈ span tier.groups.rows g) : t < n ∧ columnIn tier g t = tier.key t % tier.gate.width :=
  ((h.groups.mem hg).1 ht).imp_right fun e => by rw [Nat.mod_eq_sub_div_mul, e, columnIn]

variable (hx : ∀ t < n, Lev 1 (tier.level t) (x t)) (hi : i < tier.gate.size) (hg : g < tier.groups.count)
include hx hi hg

lemma term (t) (ht : t ∈ span tier.groups.rows g) : Lev 2 (termLevel tier.gate (bundlesOf tier) i g t) (tier.gate.mat i (tier.key t % tier.gate.width) • x t) := by
  simpa only [termLevel, weighted, bundlesOf, shifted, h.member hg ht] using (h.gate.lev hi h.column_lt).smul (hx t (h.member hg ht).1)

lemma bound {majorant : Majorant} (ok : majorant.Ok tier.gate (bundlesOf tier)) : Lev 2 (majorant.bound i g) (tier.bundle tier.gate.mat.abs (‖x ·‖) i g) :=
  ok.lev_bound fun t ht => (h.term hx hi hg t ht).norm.cast (norm_smul ..)

end Tier.Good

omit [NormedSpace ℝ E] in
lemma Lists.error_le {s u v : Finset ℕ} {e place : ℕ → ℕ} (h : Lists s e u) (sub : u ⊆ v) (lt : ∀ g, place g < P) (x y : ℕ → E) (c : ℕ → ℝ) :
    ∑ p ∈ range P, ‖(∑ g ∈ v with place g = p, x g) - ∑ k ∈ s with place (e k) = p, y k‖ * |c p| ≤
      (∑ g ∈ v, ‖x g‖ * |c (place g)| - ∑ k ∈ s, ‖x (e k)‖ * |c (place (e k))|) + ∑ k ∈ s, ‖x (e k) - y k‖ * |c (place (e k))| := by
  have one (x y : ℕ → E) : ‖∑ g ∈ v, x g - ∑ k ∈ s, y k‖ ≤ (∑ g ∈ v, ‖x g‖ - ∑ k ∈ s, ‖x (e k)‖) + ∑ k ∈ s, ‖x (e k) - y k‖ := by
    grw [h.sum (‖x ·‖), ← sum_sdiff_eq_sub sub, ← norm_sum_le, ← norm_sum_le, ← norm_add_le, sum_sub_distrib, h.sum, add_sub, sum_sdiff sub]
  simp only [sum_filter]
  --> ⊢ ∑ x_1 ∈ range P, ‖(∑ a ∈ v, if place a = x_1 then x a else 0) - ∑ a ∈ s, if place (e a) = x_1 then y a else 0‖ * |c x_1| ≤ …
  refine (sum_le_sum fun p _ => mul_le_mul_of_nonneg_right (one _ _) (abs_nonneg _)).trans_eq ?_
  --> ⊢ ∑ i ∈ range P, (∑ g ∈ v, ‖if place g = i then x g else 0‖ - ∑ k ∈ s, ‖if place (e k) = i then x (e k) else 0‖ + ∑ k ∈ s, ‖(if place (e k) = i then x (e k) else 0) - if place (e k) = i then y k else 0‖) * |c i| = …
  simp only [add_mul, sub_mul, sum_mul, sum_add_distrib, sum_sub_distrib, sum_comm (s := range P), ite_sub_ite, apply_ite norm]
  --> ⊢ ∑ y ∈ v, ∑ x_1 ∈ range P, (if place y = x_1 then ‖x y‖ else ‖0‖) * |c x_1| - ∑ y ∈ s, ∑ x_1 ∈ range P, (if place (e y) = x_1 then ‖x (e y)‖ else ‖0‖) * |c x_1| + ∑ y_1 ∈ s, ∑ x_1 ∈ range P, (if place (e y_1) = x_1 then ‖x (e y_1) - y y_1‖ else ‖0 - 0‖) * |c x_1| = …
  simp [lt]

namespace Outputs.Ok
variable {o : Outputs} (h : o.Ok tier costs cutoff) (good : tier.Good n)
include h

lemma divides : Divides o.chosen.kept.rows o.batches o.count o.batch := h.count ▸ h.batch ▸ h.chosen.kept.divides

lemma family (hr : r < o.batches) :
    g ∈ Ico (o.families.start (r / tier.gate.size)) (o.families.start (r / tier.gate.size + 1)) ↔ g < tier.groups.count ∧ tier.groups.key g / tier.places = r / tier.gate.size := by
  rw [← h.families.divides.mem _ (unpair_lt (h.batches ▸ hr)).1, h.families.rows, span]

lemma group_mem (hk : k < o.count) : o.group k < tier.groups.count ∧ tier.groups.key (o.group k) / tier.places = o.batch k / tier.gate.size :=
  (h.family (h.divides.lt k hk)).1 (h.group ▸ h.chosen.mem (h.divides.lt k hk) (h.divides.placed hk))

include good

lemma step_eq (hr : r < o.batches) (hp : p < tier.places) (A : Mat) (zero : ∀ i l, tier.gate.mat i l = 0 → A i l = 0) (x : ℕ → M) :
    tier.gate.step A tier.places (lookup n tier.key x) r p =
      ∑ g ∈ Ico (o.families.start (r / tier.gate.size)) (o.families.start (r / tier.gate.size + 1)) with placeOf tier g = p, tier.bundle A x (r % tier.gate.size) g := by
  trans lookup tier.groups.count tier.groups.key (tier.bundle A x (r % tier.gate.size)) (r / tier.gate.size * tier.places + p)
  --> ⊢ … = lookup tier.groups.count tier.groups.key (tier.bundle A x (r % tier.gate.size)) (r / tier.gate.size * tier.places + p)
  · refine ((good.groups.lookup id _).trans ((lookup_div le_rfl fun _ _ => good.column_lt).trans ((sum_ext fun l hl => ?_).trans (sum_trim good.le fun l hl le => ?_)))).symm
    --> l : ℕ;  hl : l < tier.gate.width
    --> ⊢ lookup n tier.key (fun t => A (r % tier.gate.size) (tier.key t % tier.gate.width) • x t) (… * tier.gate.width + l) = A (r % tier.gate.size) l • lookup n tier.key x ((r / tier.gate.size * tier.places + p) * tier.gate.width + l)
    · rw [smul_lookup]
      --> ⊢ … = lookup n tier.key (fun t => A (r % tier.gate.size) l • x t) …
      exact lookup_ext fun t _ e => by rw [((pair_eq hl).1 e).2]
    --> l : ℕ;  hl : l < tier.gate.width;  le : tier.gate.size ≤ l
    --> ⊢ A (r % tier.gate.size) l • lookup n tier.key x (… * tier.gate.width + l) = 0
    · rw [zero _ _ ((good.gate.mat_eq hl).trans (if_neg le.not_gt)), zero_smul]
  --> ⊢ lookup tier.groups.count tier.groups.key (tier.bundle A x (r % tier.gate.size)) (r / tier.gate.size * tier.places + p) = …
  · exact sum_congr (by ext; rw [mem_filter, mem_filter]; simp only [mem_range, h.family hr, pair_eq hp, placeOf, and_assoc]) fun _ _ => rfl

lemma lookup_eq (hr : r < o.batches) (hp : p < tier.places) (y : ℕ → M) :
    lookup o.count o.key y (r * tier.places + p) = ∑ k ∈ span o.chosen.kept.rows r with placeOf tier (o.chosen.kept.candidate k) = p, y k :=
  sum_congr (by ext; rw [mem_filter, mem_filter]; simp only [mem_range, h.divides.mem r hr, pair_eq hp, h.key, placeOf, divmod (Nat.mod_lt _ good.places), h.group, and_assoc]) fun _ _ => rfl

theorem loses {loss : Loss} {top term} (ok : loss.Ok o top term) (hx : ∀ t < n, Lev 1 (tier.level t) (x t))
    (hy : ∀ k < o.count, ∀ c : ℝ, Lev 3 (o.cost (o.batch k) (o.group k)) c →
      Lev 3 (o.rough (o.group k) - o.majorant.size (o.group k) + costs.quick (o.batch k) (placeOf tier (o.group k))) c →
      Lev 5 (term k) (‖tier.bundle tier.gate.mat x (o.batch k % tier.gate.size) (o.group k) - y k‖ * c)) :
    tier.gate.Loses tier.parents tier.places costs (lookup n tier.key x) (lookup o.count o.key y) loss.level := by
  rw [Gate.Loses, ← h.batches, ok.level]
  --> ⊢ ∀ (c : Mat), costs.Bound tier.gate.size o.batches tier.places c → Lev 1 (euclidean 5 (range o.batches) loss.batch) (l2 (range o.batches) fun r => ∑ p ∈ range tier.places, ‖tier.gate.step tier.gate.mat tier.places (lookup n tier.key x) r p - lookup o.count o.key y (r * tier.places + p)‖ * |c r p|)
  refine fun c hc => .euclidean fun r hr => ?_
  --> c : Mat;  hc : costs.Bound tier.gate.size o.batches tier.places c;  r : ℕ;  hr : r ∈ range o.batches
  --> ⊢ Lev (4 + 1) (loss.batch r) (∑ p ∈ range tier.places, …)
  rw [mem_range] at hr
  --> hr : r < o.batches
  have cost (g) := hc r hr (placeOf tier g) (Nat.mod_lt _ good.places)
  --> cost : ∀ (g : ℕ), Lev 3 (costs.exact r (placeOf tier g)) (c r (placeOf tier g)) ∧ Lev 3 (costs.quick r (placeOf tier g) + costs.common (r / tier.gate.size) (placeOf tier g)) (c r (placeOf tier g))
  have rough {g} (e : tier.groups.key g / tier.places = r / tier.gate.size) : o.rough g = o.majorant.size g + costs.common (r / tier.gate.size) (placeOf tier g) := by
    rw [h.rough, h.families.rows, ← e]
  rw [ok.batch, sum_ext fun p hp => by rw [h.step_eq good hr hp _ fun _ _ => id, h.lookup_eq good hr hp]]
  --> ⊢ Lev (4 + 1) (plus (o.chosen.lost r) (totalBelow top (span o.chosen.kept.rows r) term)) (∑ i ∈ range tier.places, ‖∑ g ∈ Ico (o.families.start (r / tier.gate.size)) (o.families.start (r / tier.gate.size + 1)) with placeOf tier g = i, tier.bundle tier.gate.mat x (r % tier.gate.size) g - ∑ k ∈ span o.chosen.kept.rows r with placeOf tier (o.chosen.kept.candidate k) = i, y k‖ * |c r i|)
  refine .bound (.add (h.chosen.loss hr (fun g => ‖tier.bundle tier.gate.mat x (r % tier.gate.size) g‖ * |c r (placeOf tier g)|) fun g hg => ?_) (.sum fun k hk => ?_))
    ((abs_of_nonneg (by positivity)).trans_le ((h.chosen.lists hr).error_le (filter_subset ..) (fun _ => Nat.mod_lt _ good.places) ..))
  --> g : ℕ
  --> hg : g ∈ Ico (o.families.start (r / tier.gate.size)) (o.families.start (r / tier.gate.size + 1))
  --> ⊢ Lev (4 + 1) (o.mass r g) (‖tier.bundle tier.gate.mat x (r % tier.gate.size) g‖ * |c r (placeOf tier g)|)
  · obtain ⟨hg, e⟩ := (h.family hr).1 hg
    --> hg : g < tier.groups.count;  e : tier.groups.key g / tier.places = r / tier.gate.size
    have terms := good.term hx (r.mod_lt good.size) hg
    --> terms : ∀ t ∈ span tier.groups.rows g, Lev 2 (termLevel tier.gate (bundlesOf tier) (r % tier.gate.size) g t) (tier.gate.mat (r % tier.gate.size) (tier.key t % tier.gate.width) • x t)
    simp only [h.mass, h.quick, h.cost, rough e]
    --> ⊢ Lev (4 + 1) (if o.majorant.size g + costs.common (r / tier.gate.size) (placeOf tier g) + costs.quick r (placeOf tier g) + tier.gate.scale (r % tier.gate.size) < cutoff - 96 then o.majorant.size g + costs.common (r / tier.gate.size) (placeOf tier g) + costs.quick r (placeOf tier g) + tier.gate.scale (r % tier.gate.size) else o.majorant.bound (r % tier.gate.size) g + costs.exact r (placeOf tier g)) …
    split_ifs
    --> h✝ : o.majorant.size g + costs.common (r / tier.gate.size) (placeOf tier g) + costs.quick r (placeOf tier g) + tier.gate.scale (r % tier.gate.size) < cutoff - 96
    --> ⊢ Lev (4 + 1) (… + …) …
    · exact ((h.majorant.lev_rough terms good.gate (r.mod_lt good.size) fun t ht => (good.member hg ht).2.trans_lt good.column_lt).norm.mul (cost g).2.abs).mono
    --> h✝ : ¬o.majorant.size g + costs.common (r / tier.gate.size) (placeOf tier g) + costs.quick r (placeOf tier g) + tier.gate.scale (r % tier.gate.size) < cutoff - 96
    --> ⊢ Lev (4 + 1) (… + costs.exact r (placeOf tier g)) …
    · exact (h.majorant.lev_bound terms).norm.mul (cost g).1.abs
  --> k : ℕ;  hk : k ∈ span o.chosen.kept.rows r
  --> ⊢ Lev (4 + 1) (term k) (‖tier.bundle tier.gate.mat x (r % tier.gate.size) (o.chosen.kept.candidate k) - y k‖ * |c r (tier.groups.key (o.chosen.kept.candidate k) % tier.places)|)
  · obtain ⟨lt, rfl⟩ := (h.divides.mem r hr).1 hk
    --> lt : k < o.count;  hr : o.batch k < o.batches
    --> cost : ∀ (g : ℕ), Lev 3 (costs.exact (o.batch k) (placeOf tier g)) (c (o.batch k) (placeOf tier g)) ∧ Lev 3 (costs.quick (o.batch k) (placeOf tier g) + costs.common (o.batch k / tier.gate.size) (placeOf tier g)) (c (o.batch k) (placeOf tier g))
    --> rough : ∀ {g : ℕ}, tier.groups.key g / tier.places = o.batch k / tier.gate.size → o.rough g = o.majorant.size g + costs.common (o.batch k / tier.gate.size) (placeOf tier g)
    --> hk : k ∈ span o.chosen.kept.rows (o.batch k)
    --> ⊢ Lev (4 + 1) (term k) (‖tier.bundle tier.gate.mat x (o.batch k % tier.gate.size) (o.chosen.kept.candidate k) - y k‖ * |c (o.batch k) …|)
    rw [← h.group]
    --> ⊢ Lev (4 + 1) (term k) (‖tier.bundle tier.gate.mat x (o.batch k % tier.gate.size) (o.group k) - y k‖ * |c (o.batch k) (tier.groups.key (o.group k) % tier.places)|)
    exact hy k lt _ (h.cost _ _ ▸ (cost _).1.abs) ((cost (o.group k)).2.abs.mono (by rw [rough (h.group_mem lt).2]; /-> ⊢ costs.quick (o.batch k) (placeOf tier (o.group k)) + costs.common (o.batch k / tier.gate.size) (placeOf tier (o.group k)) + 8192 * 3 ≤ o.majorant.size (o.group k) + costs.common (o.batch k / tier.gate.size) (placeOf tier (o.group k)) - o.majorant.size (o.group k) + costs.quick (o.batch k) (placeOf tier (o.group k)) + 8192 * 3 -/ omega))

end Outputs.Ok

namespace Stage.Ok
variable {s : Stage} {values : Numbers} {allowance : ℕ} (h : s.Ok tier values costs cutoff allowance) (good : tier.Good n) (valid : ∀ t < n, values.Valid t)
include h good valid

lemma result (hk : k < s.outputs.count) : IsFloat (s.dots.word k) (s.dots.exact k) ∧
    Lev 1 (errorOf (s.task k)) (tier.bundle tier.gate.mat values.exact (s.outputs.batch k % tier.gate.size) (s.outputs.group k) - s.dots.exact k) := by
  have member {t} := good.member (t := t) (h.outputs.group_mem hk).1
  --> member : ∀ {t : ℕ}, t ∈ span tier.groups.rows (s.outputs.group k) → t < n ∧ columnIn tier (s.outputs.group k) t = tier.key t % tier.gate.width
  refine (h.dots.result hk ?_).imp_right (·.cast (congrArg (· - _) ?_)) <;> simp only [h.task, h.job]
  --> ⊢ { terms := span tier.groups.rows (s.outputs.group k), bound := s.bound (s.outputs.batch k) (s.outputs.group k), tolerance := allowance - s.cost (s.outputs.batch k) (s.outputs.group k) - 8192, x := gather tier.gate.entries (gateIndex tier (s.outputs.batch k) (s.outputs.group k)), y := values }.Valid
  · exact fun t ht => ⟨good.gate.valid (Nat.mod_lt _ good.size) ((member ht).2.trans_lt good.column_lt), valid t (member ht).1⟩
  --> x✝ : Lev 1 (errorOf (s.task k)) ((s.task k).value - s.dots.exact k)
  --> ⊢ { terms := span tier.groups.rows (s.outputs.group k), bound := s.bound (s.outputs.batch k) (s.outputs.group k), tolerance := allowance - s.cost (s.outputs.batch k) (s.outputs.group k) - 8192, x := gather tier.gate.entries (gateIndex tier (s.outputs.batch k) (s.outputs.group k)), y := values }.value = …
  · exact sum_congr rfl fun t ht => by simp only [gather, gateIndex, member ht, good.gate.entries_exact, Gate.mat, smul_eq_mul]

theorem loses (level : ∀ t, tier.level t = levelOf (values.word t)) :
    tier.gate.Loses tier.parents tier.places costs (lookup n tier.key values.exact) (lookup s.outputs.count s.outputs.key s.dots.exact) s.loss.level := by
  refine h.outputs.loses good h.loss (fun t ht => level t ▸ (valid t ht).level) fun k hk c exact quick => ?_
  --> k : ℕ;  hk : k < s.outputs.count;  c : ℝ
  --> exact : Lev 3 (s.outputs.cost (s.outputs.batch k) (s.outputs.group k)) c
  --> quick : Lev 3 (s.outputs.rough (s.outputs.group k) - s.outputs.majorant.size (s.outputs.group k) + costs.quick (s.outputs.batch k) (placeOf tier (s.outputs.group k))) c
  --> ⊢ Lev 5 (s.rounding k) (‖tier.bundle tier.gate.mat values.exact (s.outputs.batch k % tier.gate.size) (s.outputs.group k) - s.dots.exact k‖ * c)
  refine ((h.result good valid hk).2.norm.mul (m := 3) (l := s.cost (s.outputs.batch k) (s.outputs.group k)) ?_).mono (by simp only [h.rounding, h.task]; /-> ⊢ errorOf (s.job (s.outputs.batch k) (s.outputs.group k) (s.cost (s.outputs.batch k) (s.outputs.group k))) + s.cost (s.outputs.batch k) (s.outputs.group k) + 8192 * 5 ≤ errorOf (s.job (s.outputs.batch k) (s.outputs.group k) (s.cost (s.outputs.batch k) (s.outputs.group k))) + s.cost (s.outputs.batch k) (s.outputs.group k) + 8192 + 8192 * (1 + 3) -/ omega)
  --> ⊢ Lev 3 (s.cost (s.outputs.batch k) (s.outputs.group k)) c
  rw [h.cost]
  --> ⊢ Lev 3 (if s.excess (s.outputs.batch k) (s.outputs.group k) = 0 then s.outputs.rough (s.outputs.group k) - s.outputs.majorant.size (s.outputs.group k) + costs.quick (s.outputs.batch k) (placeOf tier (s.outputs.group k)) else s.outputs.cost (s.outputs.batch k) (s.outputs.group k)) c
  split_ifs <;> assumption

end Stage.Ok

def Spread.output (s : Spread) (gate : Gate) (x : ℕ → M) (k : ℕ) : M := ∑ t ∈ span s.terms.kept.rows k, gate.entries.exact (s.index t) • x (s.terms.kept.candidate t)

namespace Spread.Ok
variable {s : Spread} (h : s.Ok tier costs cutoff) (good : tier.Good n)
include h good

lemma term (hk : k < s.outputs.count) (ht : t ∈ span s.terms.kept.rows k) :
    s.terms.kept.candidate t < n ∧ s.index t = s.outputs.batch k % tier.gate.size * tier.gate.width + tier.key (s.terms.kept.candidate t) % tier.gate.width := by
  have := good.member (h.outputs.group_mem hk).1 (by rw [good.groups.rows, ← h.group]; /-> ⊢ ?m.33 ∈ span { count := tier.groups.count, items := n, start := tier.groups.start, owner := tier.groups.owner } (s.group k) -/ exact h.terms.mem hk ht)
  --> this : s.terms.kept.candidate t < n ∧ columnIn tier (s.outputs.group k) (s.terms.kept.candidate t) = tier.key (s.terms.kept.candidate t) % tier.gate.width
  simp only [h.index, ((h.terms.kept.divides.mem k hk).1 ht).2, gateIndex, h.group, this, and_self]

lemma output_eq (hk : k < s.outputs.count) (x : ℕ → M) : s.output tier.gate x k =
    ∑ t ∈ span s.terms.kept.rows k, tier.gate.mat (s.outputs.batch k % tier.gate.size) (tier.key (s.terms.kept.candidate t) % tier.gate.width) • x (s.terms.kept.candidate t) :=
  sum_congr rfl fun t ht => by rw [(h.term good hk ht).2, good.gate.entries_exact, Gate.mat]

lemma output_le (hk : k < s.outputs.count) : ‖s.output tier.gate x k‖ ≤ tier.bundle tier.gate.mat.abs (‖x ·‖) (s.outputs.batch k % tier.gate.size) (s.outputs.group k) := by
  rw [h.output_eq good hk, Tier.bundle, good.groups.rows, ← h.group]
  --> ⊢ ‖∑ t ∈ span s.terms.kept.rows k, tier.gate.mat … (tier.key (s.terms.kept.candidate t) % tier.gate.width) • x (s.terms.kept.candidate t)‖ ≤ ∑ t ∈ span { count := tier.groups.count, items := n, start := tier.groups.start, owner := tier.groups.owner } (s.group k), tier.gate.mat.abs (s.outputs.batch k % tier.gate.size) (tier.key t % tier.gate.width) • ‖x t‖
  refine le_trans ?_ (h.terms.sum_le hk fun _ => by unfold Mat.abs; /-> ⊢ 0 ≤ |tier.gate.mat (s.outputs.batch k % tier.gate.size) (tier.key x✝ % tier.gate.width)| • ‖x x✝‖ -/ positivity)
  --> ⊢ … ≤ ∑ k_1 ∈ span s.terms.kept.rows k, tier.gate.mat.abs … (tier.key (s.terms.kept.candidate k_1) % tier.gate.width) • ‖x (s.terms.kept.candidate k_1)‖
  exact norm_sum_le_of_le _ fun _ _ => norm_smul_le ..

theorem shrinks (x : ℕ → E) : tier.gate.Shrinks tier.parents tier.places (lookup n tier.key (‖x ·‖)) (lookup s.outputs.count s.outputs.key (‖s.output tier.gate x ·‖)) := by
  intro r hr p hp
  --> r : ℕ;  hr : r < tier.parents * tier.gate.size;  p : ℕ;  hp : p < tier.places
  --> ⊢ lookup s.outputs.count s.outputs.key (fun x_1 => ‖s.output tier.gate x x_1‖) (r * tier.places + p) ≤ tier.gate.step tier.gate.mat.abs tier.places … r p
  rw [← h.outputs.batches] at hr
  --> hr : r < s.outputs.batches
  rw [h.outputs.step_eq good hr hp _ (by simp [Mat.abs]), h.outputs.lookup_eq good hr hp, sum_filter, sum_filter]
  --> ⊢ (∑ a ∈ span s.outputs.chosen.kept.rows r, if placeOf tier (s.outputs.chosen.kept.candidate a) = p then ‖s.output tier.gate x a‖ else 0) ≤ ∑ a ∈ Ico (s.outputs.families.start (r / tier.gate.size)) (s.outputs.families.start (r / tier.gate.size + 1)), if placeOf tier a = p then tier.bundle tier.gate.mat.abs (fun x_1 => ‖x x_1‖) (r % tier.gate.size) a else 0
  refine le_trans (sum_le_sum fun k hk => ?_) (h.outputs.chosen.sum_le hr fun _ => by unfold Tier.bundle Mat.abs; /-> ⊢ 0 ≤ if placeOf tier x✝ = p then ∑ t ∈ span tier.groups.rows x✝, |tier.gate.mat (r % tier.gate.size) (tier.key t % tier.gate.width)| • (fun x_1 => ‖x x_1‖) t else 0 -/ positivity)
  --> k : ℕ;  hk : k ∈ span s.outputs.chosen.kept.rows r
  --> ⊢ (if placeOf tier (s.outputs.chosen.kept.candidate k) = p then ‖s.output tier.gate x k‖ else 0) ≤ if placeOf tier (s.outputs.chosen.kept.candidate k) = p then tier.bundle tier.gate.mat.abs (fun x_1 => ‖x x_1‖) (r % tier.gate.size) (s.outputs.chosen.kept.candidate k) else 0
  obtain ⟨lt, rfl⟩ := (h.outputs.divides.mem r hr).1 hk
  --> lt : k < s.outputs.count;  hr : s.outputs.batch k < s.outputs.batches
  --> hk : k ∈ span s.outputs.chosen.kept.rows (s.outputs.batch k)
  --> ⊢ … ≤ if … then tier.bundle tier.gate.mat.abs (fun x_1 => ‖x x_1‖) (s.outputs.batch k % tier.gate.size) (s.outputs.chosen.kept.candidate k) else 0
  split_ifs
  --> h✝ : placeOf tier (s.outputs.chosen.kept.candidate k) = p  ⊢ ‖s.output tier.gate x k‖ ≤ …
  exacts [h.outputs.group ▸ h.output_le good lt, le_rfl]

variable (hx : ∀ t < n, Lev 1 (tier.level t) (x t))
include hx

lemma lev (k) (hk : k < s.outputs.count) : Lev 1 (s.level k) (s.output tier.gate x k) := by
  rw [h.level, h.group]
  --> ⊢ Lev 1 (s.outputs.majorant.bound (s.outputs.batch k % tier.gate.size) (s.outputs.group k) - 8192) (s.output tier.gate x k)
  exact .reduce 2 ((good.bound hx (Nat.mod_lt _ good.size) (h.outputs.group_mem hk).1 h.outputs.majorant).bound (h.output_le good hk))

theorem loses : tier.gate.Loses tier.parents tier.places costs (lookup n tier.key x) (lookup s.outputs.count s.outputs.key (s.output tier.gate x)) s.loss.level := by
  refine h.outputs.loses good h.loss hx fun k hk c exact _ => ?_
  --> k : ℕ;  hk : k < s.outputs.count;  c : ℝ
  --> exact : Lev 3 (s.outputs.cost (s.outputs.batch k) (s.outputs.group k)) c
  --> x✝ : Lev 3 (s.outputs.rough (s.outputs.group k) - s.outputs.majorant.size (s.outputs.group k) + costs.quick (s.outputs.batch k) (placeOf tier (s.outputs.group k))) c
  --> ⊢ Lev 5 (s.terms.lost k + s.cost k) (‖tier.bundle tier.gate.mat x (s.outputs.batch k % tier.gate.size) (s.outputs.group k) - s.output tier.gate x k‖ * c)
  have terms := good.term hx ((s.outputs.batch k).mod_lt good.size) (h.outputs.group_mem hk).1
  --> terms : ∀ t ∈ span tier.groups.rows (s.outputs.group k), Lev 2 (termLevel tier.gate (bundlesOf tier) (s.outputs.batch k % tier.gate.size) (s.outputs.group k) t) (tier.gate.mat (s.outputs.batch k % tier.gate.size) (tier.key t % tier.gate.width) • x t)
  simp only [h.output_eq good hk, Tier.bundle, good.groups.rows, ← h.group, ← h.mass, h.cost] at terms exact ⊢
  --> terms : ∀ t ∈ span { count := tier.groups.count, items := n, start := tier.groups.start, owner := tier.groups.owner } (s.group k), Lev 2 (s.mass k t) …
  --> exact : Lev 3 (s.outputs.cost (s.outputs.batch k) (s.group k)) c  ⊢ (long)
  exact (h.terms.loss hk _ terms).norm.mul exact

end Spread.Ok

namespace Site.Ok
variable (h : q.Ok)
include h

lemma far_step (B : Mat) (Y : ℕ → M) : q.far.step B P Y r p = ∑ j ∈ range q.leaves, B (r % q.leaves) j • Y (r / q.leaves * (P * WIDTH) + (p * WIDTH + j)) := by
  simp only [Gate.step, h.far.size, h.far.width, add_mul, mul_assoc, add_assoc]

lemma near_step (hr : r < q.size) (A B : Mat) (X : ℕ → M) : ∑ s ∈ range q.size, q.product A B r s • X (p * (WIDTH * q.nodes) + s) =
    ∑ j ∈ range q.leaves, B (r % q.leaves) j • q.near.step A (P * WIDTH) X (r / q.leaves) (p * WIDTH + j) := by
  have lt := (unpair_lt (h.size ▸ hr)).1
  --> lt : r / q.leaves < q.nodes
  simp only [h.product_smul, Gate.step, h.near.size, h.near.width, Nat.div_eq_of_lt lt, Nat.mod_eq_of_lt lt, zero_mul, zero_add, add_mul, mul_assoc, add_assoc]

theorem shrinks {X Y Z} (near : q.near.Shrinks 1 (P * WIDTH) X Y) (far : q.far.Shrinks q.nodes P Y Z) (hr : r < q.size) (hp : p < P) :
    Z (r * P + p) ≤ ∑ s ∈ range q.size, |q.Q r s| * X (p * (WIDTH * q.nodes) + s) := by
  simp only [Q, product, abs_mul]
  --> ⊢ Z (r * P + p) ≤ ∑ x ∈ range q.size, |q.near.mat (r / q.leaves) (x % q.nodes)| * |q.far.mat (r % q.leaves) (x / q.nodes)| * X (p * (1024 * q.nodes) + x)
  refine (far r (by rw [h.far.size, ← h.size]; exact hr) p hp).trans (le_of_le_of_eq ?_ (h.near_step (P := P) hr q.near.mat.abs q.far.mat.abs X).symm)
  --> ⊢ q.far.step q.far.mat.abs P Y r p ≤ ∑ j ∈ range q.leaves, q.far.mat.abs (r % q.leaves) j • q.near.step q.near.mat.abs (P * 1024) X (r / q.leaves) (p * 1024 + j)
  rw [h.far_step]
  --> ⊢ ∑ j ∈ range q.leaves, q.far.mat.abs (r % q.leaves) j • Y (r / q.leaves * (P * 1024) + (p * 1024 + j)) ≤ …
  gcongr with j hj
  --> j : ℕ;  hj : j ∈ range q.leaves  ⊢ 0 ≤ q.far.mat.abs (r % q.leaves) j
  exacts [abs_nonneg _, near _ (by simpa [h.near.size] using (unpair_lt (h.size ▸ hr)).1) (p * WIDTH + j) (pair_lt hp ((mem_range.1 hj).trans_le h.narrow))]

end Site.Ok

lemma Lev.scaled_l2 {s : Finset ℕ} {term : ℕ → ℕ} {f : ℕ → ℝ} (h : Lev 1 k (l2 s fun t => cap 2 (term t))) (hf : ∀ t ∈ s, Lev 4 (a + term t) (f t)) : Lev 3 (k + a) (l2 s f) := by
  refine (((self (n := 2) (k := a)).norm.mul h).bound ?_).mono
  --> ⊢ ‖l2 s f‖ ≤ ‖cap 2 a‖ * l2 s fun t => cap 2 (term t)
  rw [norm_l2, ← l2_mul]
  --> ⊢ l2 s f ≤ l2 s fun i => cap 2 a * cap 2 (term i)
  exact l2_mono fun t ht => by rw [cap_mul]; /-> t : ℕ;  ht : t ∈ s  ⊢ ‖f t‖ ≤ cap (2 + 2) (a + term t) -/ exact (hf t ht).le

def Sensitivity.Bound (s : Sensitivity) (q : Site) (places : ℕ) (c : Mat) : Prop :=
  ∀ r < q.size, ∀ p < places, Lev 3 (s.exact r p) (c r p) ∧ Lev 3 (s.bonus r + s.rough (r / q.leaves) p) (c r p)

namespace Pullback.Ok
variable {pullback : Pullback} {s : Sensitivity} (h : pullback.Ok q s) (hq : q.Ok) (hc : s.Bound q P c)
include h hq hc

lemma node (hi : i < q.nodes) (lt : p < P * WIDTH) :
    Lev 3 (pullback.atNode i p) (l2 (range q.leaves) fun j => q.far.mat j (p % WIDTH) * c (i * q.leaves + j) (p / WIDTH)) := by
  obtain ⟨p, hp, l, hl, rfl⟩ := unpair lt
  --> hp : p < P;  l : ℕ;  hl : l < 1024;  lt : p * 1024 + l < P * 1024
  --> ⊢ Lev 3 (pullback.atNode i (p * 1024 + l)) (l2 (range q.leaves) fun j => q.far.mat j ((p * 1024 + l) % 1024) * c (i * q.leaves + j) ((p * 1024 + l) / 1024))
  simp only [h.atNode, shifted, h.reach, divmod hl, h.bonus]
  --> ⊢ Lev 3 ((euclidean 2 (range (if l < q.leaves then q.leaves else 0)) fun j => s.bonus (i * q.leaves + j) + q.far.level (j * 1024 + l)) + s.rough i p) (l2 (range q.leaves) fun j => q.far.mat j l * c (i * q.leaves + j) p)
  split_ifs with inside
  swap
  --> inside : ¬l < q.leaves  ⊢ Lev 3 ((euclidean 2 (range 0) …) + s.rough i p) …
  · simp [hq.far.mat_eq hl, inside, l2]
  --> inside : l < q.leaves  ⊢ Lev 3 ((euclidean 2 (range q.leaves) …) + s.rough i p) …
  refine .scaled_l2 (.euclidean fun _ _ => .self) fun j hj => ?_
  --> j : ℕ;  hj : j ∈ range q.leaves
  --> ⊢ Lev 4 (s.rough i p + (s.bonus (i * q.leaves + j) + q.far.level (j * 1024 + l))) (q.far.mat j l * c (i * q.leaves + j) p)
  rw [mem_range] at hj
  --> hj : j < q.leaves
  exact ((hq.far.lev hj hl).mul (hc _ (hq.size ▸ pair_lt hi hj) p hp).2).mono (by rw [hq.far.width, (divmod hj i).1]; /-> ⊢ q.far.level (j * 1024 + l) + (s.bonus (i * q.leaves + j) + s.rough i p) + 8192 * 4 ≤ s.rough i p + … + 8192 * (1 + 3) -/ omega)

theorem loses {X Y Z : ℕ → E} (near : q.near.Loses 1 (P * WIDTH) pullback.near X Y a) (far : q.far.Loses q.nodes P pullback.far Y Z b) :
    Lev 1 (plus a b) (l2 (range q.size) fun r => ∑ p ∈ range P, ‖∑ s ∈ range q.size, q.Q r s • X (p * (WIDTH * q.nodes) + s) - Z (r * P + p)‖ * |c r p|) := by
  rw [Gate.Loses, hq.near.size, one_mul, h.near] at near
  --> near : ∀ (c : Mat), { common := fun parent => nothing, quick := pullback.atNode, exact := pullback.atNode }.Bound q.nodes q.nodes (P * 1024) c → Lev 1 a (l2 (range q.nodes) fun r => ∑ p ∈ range (P * 1024), ‖q.near.step q.near.mat (P * 1024) X r p - Y (r * (P * 1024) + p)‖ * |c r p|)
  rw [Gate.Loses, hq.far.size, ← hq.size, h.far, funext h.bonus] at far
  --> far : ∀ (c : Mat), { common := s.rough, quick := fun r => constantly (s.bonus r), exact := s.exact }.Bound q.leaves q.size P c → Lev 1 b (l2 (range q.size) fun r => ∑ p ∈ range P, ‖q.far.step q.far.mat P Y r p - Z (r * P + p)‖ * |c r p|)
  let e (i p) := q.near.step q.near.mat (P * WIDTH) X i p - Y (i * (P * WIDTH) + p)
  have first : Lev 1 a (l2 (range q.size) fun r => ∑ p ∈ range (P * WIDTH), ‖e (r / q.leaves) p‖ * |q.far.mat (r % q.leaves) (p % WIDTH) * c r (p / WIDTH)|) := by
    refine (near _ fun i hi p hp => ⟨h.node hq hc hi hp, h.node hq hc hi hp⟩).bound ?_
    --> ⊢ ‖l2 (range q.size) …‖ ≤ l2 (range q.nodes) fun r => ∑ p ∈ range (P * 1024), ‖q.near.step q.near.mat (P * 1024) X r p - Y (r * (P * 1024) + p)‖ * |l2 (range q.leaves) fun j => q.far.mat j (p % 1024) * c (r * q.leaves + j) (p / 1024)|
    rw [norm_l2, hq.size, l2_pairs]
    --> ⊢ (l2 (range q.nodes) fun i => l2 (range q.leaves) fun j => ∑ p ∈ range (P * 1024), ‖e ((i * q.leaves + j) / q.leaves) p‖ * |q.far.mat ((i * q.leaves + j) % q.leaves) (p % 1024) * c (i * q.leaves + j) (p / 1024)|) ≤ …
    refine l2_mono fun i _ => norm_l2.trans_le ((l2_sum _).trans (sum_le_sum fun p _ => ?_))
    --> i : ℕ;  x✝¹ : i ∈ range q.nodes;  p : ℕ;  x✝ : p ∈ range (P * 1024)
    --> ⊢ (l2 (range q.leaves) fun j => …) ≤ ‖q.near.step q.near.mat (P * 1024) X i p - Y (i * (P * 1024) + p)‖ * |l2 (range q.leaves) fun j => q.far.mat j (p % 1024) * c (i * q.leaves + j) (p / 1024)|
    rw [abs_of_nonneg l2_nn, ← norm_norm (_ - _), ← l2_mul]
    --> ⊢ … ≤ l2 (range q.leaves) fun i_1 => … * (q.far.mat i_1 (p % 1024) * c (i * q.leaves + i_1) (p / 1024))
    exact l2_le_l2 fun j hj => by simp only [divmod (mem_range.1 hj)]; /-> j : ℕ;  hj : j ∈ range q.leaves  ⊢ ‖‖e i p‖ * |q.far.mat j (p % 1024) * c (i * q.leaves + j) (p / 1024)|‖ ≤ ‖… * (q.far.mat j (p % 1024) * c (i * q.leaves + j) (p / 1024))‖ -/ simp [e]
  refine (first.add (far c hc)).bound (norm_l2.trans_le ((l2_mono fun r hr => ?_).trans l2_add))
  --> r : ℕ;  hr : r ∈ range q.size
  --> ⊢ ‖…‖ ≤ ∑ p ∈ range (P * 1024), ‖e (r / q.leaves) p‖ * |q.far.mat (r % q.leaves) (p % 1024) * c r (p / 1024)| + ∑ p ∈ range P, ‖q.far.step q.far.mat P Y r p - Z (r * P + p)‖ * |c r p|
  rw [sum_pairs, ← sum_add_distrib, Real.norm_of_nonneg (by positivity)]
  --> ⊢ … ≤ ∑ x ∈ range P, (∑ j ∈ range 1024, ‖e (r / q.leaves) (x * 1024 + j)‖ * |q.far.mat (r % q.leaves) ((x * 1024 + j) % 1024) * c r ((x * 1024 + j) / 1024)| + ‖q.far.step q.far.mat P Y r x - Z (r * P + x)‖ * |c r x|)
  refine sum_le_sum fun p _ => ?_
  --> p : ℕ;  x✝ : p ∈ range P
  --> ⊢ … ≤ ∑ j ∈ range 1024, ‖e (r / q.leaves) (p * 1024 + j)‖ * |q.far.mat (r % q.leaves) ((p * 1024 + j) % 1024) * c r ((p * 1024 + j) / 1024)| + ‖q.far.step q.far.mat P Y r p - Z (r * P + p)‖ * |c r p|
  grw [norm_sub_le_norm_sub_add_norm_sub _ (q.far.step q.far.mat P Y r p), add_mul, add_le_add_iff_right, Site.Q, hq.near_step (P := P) (mem_range.1 hr), hq.far_step,
    ← sum_sub_distrib, norm_sum_le, sum_mul]
  --> ⊢ ∑ i ∈ range q.leaves, ‖q.far.mat (r % q.leaves) i • q.near.step q.near.mat (P * 1024) X (r / q.leaves) (p * 1024 + i) - q.far.mat (r % q.leaves) i • Y (r / q.leaves * (P * 1024) + (p * 1024 + i))‖ * |c r p| ≤ …
  refine le_trans (sum_mono fun j hj => ?_) (sum_le_sum_of_subset_of_nonneg (range_mono hq.narrow) fun _ _ _ => by positivity)
  --> j : ℕ;  hj : j < q.leaves
  --> ⊢ ‖q.far.mat (r % q.leaves) j • q.near.step q.near.mat (P * 1024) X (r / q.leaves) (p * 1024 + j) - q.far.mat (r % q.leaves) j • Y (r / q.leaves * (P * 1024) + (p * 1024 + j))‖ * |c r p| ≤ …
  simp only [divmod (hj.trans_le hq.narrow), ← smul_sub, norm_smul, abs_mul, Real.norm_eq_abs, e]
  --> ⊢ |q.far.mat (r % q.leaves) j| * ‖… - …‖ * |c r p| ≤ ‖q.near.step q.near.mat (P * 1024) X (r / q.leaves) (p * 1024 + j) - Y (r / q.leaves * (P * 1024) + (p * 1024 + j))‖ * (|q.far.mat (r % q.leaves) j| * |c r p|)
  exact le_of_eq (by ring)

end Pullback.Ok

end
end Check

end

section -- P.Sparsify




/-! The sparse matrices give nearly the right `w G²` and `w G³`. -/
namespace Check
open Finset Matrix Ising Matrix.Norms.Frobenius
noncomputable section
set_option maxHeartbeats 200000
set_option autoImplicit false

variable {q : Site} {T : Tensor} {scales : Scales} {a b k n r s t μ : ℕ} {cutoff : ℕ → ℕ}
local notation "χ" => Stored.states (Tensor.stored T)
local notation "Row" => EuclideanSpace ℝ (Fin χ)

namespace Tensor
variable (T q scales)

def scaledRow (s a : ℕ) : Row := .toLp 2 fun b => T.B s a b * scales.dev b

def listedRow (t : ℕ) : Row := T.scaledRow scales (T.slice (T.byState t)) (T.state (T.byState t))

def G (r : ℕ) : Mat := fun a b => ∑ s ∈ range q.size, q.Q r s * T.B s a b

def U (r a : ℕ) : Row := ∑ s ∈ range q.size, q.Q r s • T.scaledRow scales s a

def rowBound (r a : ℕ) : ℝ := ∑ s ∈ range q.size, |q.Q r s| * ‖T.scaledRow scales s a‖

/-- What an error in row `a` of `U r` is multiplied by. -/
def rowCost (μ : ℕ) : Mat := fun r a =>
  2 * q.weights.exact r * max (∑ b ∈ range χ, |T.G q r a b| * T.rowBound q scales r b) (cap 1 μ * cap 1 μ * T.rowBound q scales r a)

variable {T q scales}

lemma scaledRow_zero (h : ∀ b < χ, T.B s a b = 0) : T.scaledRow scales s a = 0 := by ext b; /-> b : Fin T.stored.states  ⊢ (T.scaledRow scales s a).ofLp b = WithLp.ofLp 0 b -/ simp [scaledRow, h]

lemma rowBound_nn : 0 ≤ T.rowBound q scales r a := by unfold rowBound; /-> ⊢ 0 ≤ ∑ s ∈ range q.size, |q.Q r s| * ‖T.scaledRow scales s a‖ -/ positivity

lemma Good.rowCost_nn (h : T.Good q) (r a : ℕ) : 0 ≤ T.rowCost q scales μ r a :=
  mul_nonneg (mul_nonneg two_pos.le (h.site.nn r)) (le_max_of_le_right (mul_nonneg (mul_self_nonneg _) rowBound_nn))

lemma U_le : ‖T.U q scales r a‖ ≤ T.rowBound q scales r a := norm_sum_le_of_le _ fun _ _ => norm_smul_le ..

lemma Good.sum_le_state (h : T.Good q) (ha : a < χ) (f : Mat) (nn : ∀ s, 0 ≤ f s a) (zero : ∀ s, (∀ b < χ, T.B s a b = 0) → f s a = 0) :
    ‖∑ s ∈ range q.size, |q.Q r s| * f s a‖ ≤ ∑ t ∈ span T.states.rows a,
      |q.far.mat (r % q.leaves) (T.stateKey t / q.nodes % WIDTH)| * (|q.near.mat (r / q.leaves) (T.stateKey t % q.nodes)| * f (T.slice (T.byState t)) (T.state (T.byState t))) := by
  replace nn (s) := mul_nonneg (abs_nonneg (q.Q r s)) (nn s)
  --> nn : ∀ (s : ℕ), 0 ≤ |q.Q r s| * f s a
  grw [Real.norm_of_nonneg (sum_nonneg' nn), sum_le_sum_of_subset_of_nonneg (range_mono q.size.le_succ) fun s _ _ => nn s,
    ← h.sum_state ha (fun s a => |q.Q r s| * f s a) fun s e => by simp [zero s e]]
  --> ⊢ ∑ t ∈ span T.states.rows a, |q.Q r (T.slice (T.byState t))| * … ≤ ∑ t ∈ span T.states.rows a, |q.far.mat (r % q.leaves) (T.stateKey t / q.nodes % 1024)| * (|q.near.mat (r / q.leaves) (T.stateKey t % q.nodes)| * f (T.slice (T.byState t)) (T.state (T.byState t)))
  refine sum_le_sum fun t ht => ?_
  --> t : ℕ;  ht : t ∈ span T.states.rows a
  --> ⊢ |q.Q r (T.slice (T.byState t))| * f (T.slice (T.byState t)) (T.state (T.byState t)) ≤ |q.far.mat (r % q.leaves) (T.stateKey t / q.nodes % 1024)| * (|q.near.mat (r / q.leaves) (T.stateKey t % q.nodes)| * f (T.slice (T.byState t)) (T.state (T.byState t)))
  rw [← (h.stateKey_parts ((h.states.divides.mem a ha).1 ht).1).2, h.stride, Site.Q, Site.product, Nat.mod_mul_left_mod, Nat.mod_mul_left_div_self, abs_mul, mul_left_comm, mul_assoc]

end Tensor

lemma Lev.max {x y : ℝ} (hx : Lev n a x) (hy : Lev n b y) : Lev n (max a b) (max x y) := max_rec' (Lev n _) hx.mono hy.mono

def Partners.share (p : Partners) (T : Tensor) (scales : Scales) (μ : ℕ) : Mat := fun s a =>
  max (∑ b ∈ range T.stored.states, |T.B s a b| * cap 1 (p.stateNorm b)) (cap 1 μ * ‖T.scaledRow scales s a‖)

namespace Partners.Ok
variable {p : Partners} (h : p.Ok q T scales.level μ) (hT : T.Good q) (valid : scales.Valid)
include h hT valid

lemma lev_norm (t) (ht : t < T.lines.count) : Lev 1 (p.norm t) (T.listedRow scales t) := by
  have lt := (hT.permuted t ht).1
  --> lt : T.byState t < T.lines.count
  rw [h.norm, h.entries]
  --> ⊢ Lev 1 (euclidean 2 (span T.lines.rows (T.byState t)) (lineLevels T scales.level)) (T.listedRow scales t)
  refine (Lev.euclidean fun k hk => (hT.float (hT.in_line lt hk)).level.mul (valid (T.column k))).bound ?_
  --> ⊢ ‖T.listedRow scales t‖ ≤ l2 (span T.lines.rows (T.byState t)) fun k => realOf (T.word k) * scales.dev (T.column k)
  rw [l2, hT.sum_line lt fun c b => ‖c * scales.dev b‖ ^ 2, sum_range]
  --> ⊢ ‖T.listedRow scales t‖ ≤ √(∑ i, ‖T.B (T.slice (T.byState t)) (T.state (T.byState t)) ↑i * scales.dev ↑i‖ ^ 2)
  exact (EuclideanSpace.norm_eq _).le

lemma lev_bound (hr : r < q.size) (ha : a < χ) : Lev 2 (leafScale q r + p.stateNorm a) (T.rowBound q scales r a) := by
  obtain ⟨hi, hj⟩ := unpair_lt (hT.site.size ▸ hr)
  --> hi : r / q.leaves < q.nodes;  hj : r % q.leaves < q.leaves
  refine .bound ?_ (hT.sum_le_state ha (‖T.scaledRow scales · ·‖) (by simp) fun _ e => by simp [T.scaledRow_zero e])
  --> ⊢ Lev 2 (leafScale q r + p.stateNorm a) (∑ t ∈ span T.states.rows a, |q.far.mat (r % q.leaves) (T.stateKey t / q.nodes % 1024)| * (|q.near.mat (r / q.leaves) (T.stateKey t % q.nodes)| * ‖T.scaledRow scales (T.slice (T.byState t)) (T.state (T.byState t))‖))
  refine (Lev.factor (m := 1) (n := 3) (k := leafScale q r) (term := p.scaledNorm) fun t ht => ?_).mono (by rw [h.stateNorm]; /-> ⊢ leafScale q r + total 3 (span T.states.rows a) p.scaledNorm + 8192 * 2 ≤ leafScale q r + (total 3 (span T.states.rows a) p.scaledNorm - 16384) + 8192 * (1 + 3) -/ omega)
  --> t : ℕ;  ht : t ∈ span T.states.rows a  ⊢ Lev (1 + 3) (leafScale q r + p.scaledNorm t) (… * …)
  have hl := (T.stateKey t).mod_lt hT.site.sizes.1
  --> hl : T.stateKey t % q.nodes < q.nodes
  have hh : T.stateKey t / q.nodes % WIDTH < WIDTH := by omega
  have := hT.site.near.level_le hi hl
  --> this : q.near.level (r / q.leaves * q.near.width + T.stateKey t % q.nodes) + 8192 ≤ q.near.scale (r / q.leaves) + q.near.column (T.stateKey t % q.nodes)
  have := hT.site.far.level_le hj hh
  --> this : q.far.level (r % q.leaves * q.far.width + T.stateKey t / q.nodes % 1024) + 8192 ≤ q.far.scale (r % q.leaves) + q.far.column (T.stateKey t / q.nodes % 1024)
  refine ((hT.site.far.lev hj hh).abs.mul ((hT.site.near.lev hi hl).abs.mul (h.lev_norm hT valid t ((hT.states.divides.mem a ha).1 ht).1).norm)).mono ?_
  --> ⊢ q.far.level (r % q.leaves * q.far.width + T.stateKey t / q.nodes % 1024) + (q.near.level (r / q.leaves * q.near.width + T.stateKey t % q.nodes) + p.norm t) + 8192 * (1 + 3) ≤ leafScale q r + p.scaledNorm t + 8192 * (1 + (1 + 1))
  simp only [h.scaledNorm]
  --> ⊢ … ≤ leafScale q r + (q.near.column (T.stateKey t % q.nodes) + q.far.column (T.stateKey t / q.nodes % 1024) + p.norm t) + 8192 * (1 + (1 + 1))
  delta leafScale
  --> ⊢ … ≤ q.near.scale (r / q.leaves) + q.far.scale (r % q.leaves) - 8192 + … + 8192 * (1 + (1 + 1))
  omega

lemma lev_weight (t) (ht : t < T.lines.count) : Lev 1 (p.weight t) (p.share T scales μ (T.slice (T.byState t)) (T.state (T.byState t))) := by
  have lt := (hT.permuted t ht).1
  --> lt : T.byState t < T.lines.count
  rw [h.weight, h.entries, share, ← hT.sum_line lt fun c b => |c| * cap 1 (p.stateNorm b)]
  --> ⊢ Lev 1 (max (total 2 (span T.lines.rows (T.byState t)) (lineLevels T p.stateNorm)) (μ + p.norm t) - 8192) (max (∑ t ∈ span T.lines.rows (T.byState t), |realOf (T.word t)| * cap 1 (p.stateNorm (T.column t))) (cap 1 μ * ‖T.scaledRow scales (T.slice (T.byState t)) (T.state (T.byState t))‖))
  exact .reduce 2 (.max (.total fun k hk => (hT.float (hT.in_line lt hk)).level.abs.mul (.self (n := 1))) ((Lev.self (n := 1)).mul (h.lev_norm hT valid t ht).norm))

lemma lev_shares (hr : r < q.size) (ha : a < χ) : Lev 2 (p.far.bound (r % q.leaves) (r / q.leaves * p.n + a)) (∑ s ∈ range q.size, |q.Q r s| * p.share T scales μ s a) ∧
    Lev 2 (q.far.scale (r % q.leaves) + p.far.size (r / q.leaves * p.n + a)) (∑ s ∈ range q.size, |q.Q r s| * p.share T scales μ s a) := by
  obtain ⟨hi, hj⟩ := unpair_lt (hT.site.size ▸ hr)
  --> hi : r / q.leaves < q.nodes;  hj : r % q.leaves < q.leaves
  have le := hT.sum_le_state (r := r) ha (p.share T scales μ) (fun _ => le_max_of_le_right (mul_nonneg cap_nn (norm_nonneg _)))
    fun _ e => by simp [share, T.scaledRow_zero e, sum_range, e]
  --> le : ‖∑ s ∈ range q.size, |q.Q r s| * p.share T scales μ s a‖ ≤ ∑ t ∈ span T.states.rows a, |q.far.mat (r % q.leaves) (T.stateKey t / q.nodes % 1024)| * (|q.near.mat (r / q.leaves) (T.stateKey t % q.nodes)| * p.share T scales μ (T.slice (T.byState t)) (T.state (T.byState t)))
  rw [hT.states.divides.sum ha, hT.stride] at le
  --> le : … ≤ lookup T.lines.count (fun t => T.stateKey t / (1024 * q.nodes)) (fun t => …) a
  rw [← h.n] at ha
  --> ha : a < p.n
  simp only [mul_comm WIDTH, ← Nat.div_div_eq_div_mul] at le
  --> le : … ≤ lookup T.lines.count (fun t => T.stateKey t / q.nodes / 1024) … a
  rw [← h.groups.lookup (· / WIDTH), ← h.owners.divides.sum ha] at le
  --> le : … ≤ ∑ t ∈ span p.owners.rows a, ∑ t ∈ span p.groups.rows t, …
  refine h.far.both hT.site.far hj (fun _ _ => Nat.mod_lt _ (by decide)) (by simp only [divmod ha]) le fun g hg => ?_
  --> g : ℕ;  hg : g ∈ span p.owners.rows a  ⊢ (long)
  replace hg := ((h.owners.divides.mem a ha).1 hg).1
  --> hg : g < p.groups.count  ⊢ (long)
  rw [sum_congr rfl fun t ht => by rw [((h.groups.mem hg).1 ht).2], ← mul_sum]
  simp only [termLevel, weighted, shifted, divmod ha, h.nodeWeight, divmod hg]
  --> ⊢ Lev 2 (q.far.level (r % q.leaves * q.far.width + p.groups.key g % 1024) + (p.near.bound (r / q.leaves) g - 8192)) (|q.far.mat (r % q.leaves) (p.groups.key g % 1024)| * ∑ i ∈ span p.groups.rows g, |q.near.mat (r / q.leaves) (T.stateKey i % q.nodes)| * p.share T scales μ (T.slice (T.byState i)) (T.state (T.byState i)))
  refine (hT.site.far.lev hj ((p.groups.key g).mod_lt (by decide))).abs.mul (m := 1) (.reduce 2 (h.near.lev_bound fun t ht => ?_))
  --> t : ℕ
  --> ht : t ∈ (bundlesOf { gate := q.near, parents := 1, places := 268435456, groups := p.groups, key := T.stateKey, level := p.weight }).terms g
  --> ⊢ Lev 2 (termLevel q.near (bundlesOf { gate := q.near, parents := 1, places := 268435456, groups := p.groups, key := T.stateKey, level := p.weight }) (r / q.leaves) g t) (|q.near.mat (r / q.leaves) (T.stateKey t % q.nodes)| * p.share T scales μ (T.slice (T.byState t)) (T.state (T.byState t)))
  exact ((hT.site.near.good hT.site.sizes.1 le_rfl h.groups).term (h.lev_weight hT valid) (hi.trans_eq hT.site.near.size.symm) hg t ht).below (by simp [hT.site.near.width])

theorem bound : p.sensitivity.Bound q STATES fun r a => if a < χ then T.rowCost q scales μ r a else 0 := by
  intro r hr a _
  --> r : ℕ;  hr : r < q.size;  a : ℕ;  a✝ : a < 262144
  --> ⊢ Lev 3 (p.sensitivity.exact r a) ((fun r a => …) r a) ∧ Lev 3 (p.sensitivity.bonus r + p.sensitivity.rough (r / q.leaves) a) ((fun r a => if a < T.stored.states then Tensor.rowCost q T scales μ r a else 0) r a)
  beta_reduce
  --> ⊢ Lev 3 (p.sensitivity.exact r a) (if a < T.stored.states then Tensor.rowCost q T scales μ r a else 0) ∧ Lev 3 … (if a < T.stored.states then Tensor.rowCost q T scales μ r a else 0)
  split_ifs with ha
  swap
  --> ha : ¬a < T.stored.states
  --> ⊢ Lev 3 (p.sensitivity.exact r a) 0 ∧ Lev 3 (p.sensitivity.bonus r + p.sensitivity.rough (r / q.leaves) a) 0
  · simp
  --> ha : a < T.stored.states
  --> ⊢ Lev 3 (p.sensitivity.exact r a) (Tensor.rowCost q T scales μ r a) ∧ Lev 3 … (Tensor.rowCost q T scales μ r a)
  have w0 := hT.site.nn r
  --> w0 : 0 ≤ q.weights.exact r
  have le : ‖T.rowCost q scales μ r a‖ ≤ 2 * q.weights.exact r * (cap 1 (max (leafScale q r) μ) * ∑ s ∈ range q.size, |q.Q r s| * p.share T scales μ s a) := by
    rw [Real.norm_of_nonneg (hT.rowCost_nn ..)]
    --> ⊢ Tensor.rowCost q T scales μ r a ≤ …
    refine mul_le_mul_of_nonneg_left (max_le ?_ ?_) (by positivity)
    --> ⊢ ∑ b ∈ range T.stored.states, |Tensor.G q T r a b| * Tensor.rowBound q T scales r b ≤ cap 1 (max (leafScale q r) μ) * …
    · calc _ ≤ ∑ b ∈ range χ, (∑ s ∈ range q.size, |q.Q r s * T.B s a b|) * (cap 1 (max (leafScale q r) μ) * cap 1 (p.stateNorm b)) :=
            sum_mono fun b hb => mul_le_mul (abs_sum_le_sum_abs ..) (by rw [cap_mul]; exact (h.lev_bound hT valid hr hb).real.trans cap_le) T.rowBound_nn (by positivity)
        _ = cap 1 (max (leafScale q r) μ) * ∑ s ∈ range q.size, |q.Q r s| * ∑ b ∈ range χ, |T.B s a b| * cap 1 (p.stateNorm b) := by
            simp only [sum_mul, mul_sum, abs_mul]
            --> ⊢ ∑ x ∈ range T.stored.states, ∑ i ∈ range q.size, |q.Q r i| * |T.B i a x| * (cap 1 (max (leafScale q r) μ) * cap 1 (p.stateNorm x)) = ∑ x ∈ range q.size, ∑ i ∈ range T.stored.states, cap 1 (max (leafScale q r) μ) * (|q.Q r x| * (|T.B x a i| * cap 1 (p.stateNorm i)))
            exact sum_comm.trans (sum_ext fun _ _ => sum_ext fun _ _ => by ring)
        _ ≤ _ := by gcongr; /-> ⊢ 0 ≤ cap 1 (max (leafScale q r) μ) -/ exacts [cap_nn, le_max_left ..]
    --> ⊢ cap 1 μ * cap 1 μ * Tensor.rowBound q T scales r a ≤ cap 1 (max (leafScale q r) μ) * …
    · rw [mul_assoc]
      --> ⊢ cap 1 μ * (cap 1 μ * Tensor.rowBound q T scales r a) ≤ …
      refine mul_le_mul cap_le ?_ (mul_nonneg cap_nn T.rowBound_nn) cap_nn
      --> ⊢ cap 1 μ * Tensor.rowBound q T scales r a ≤ ∑ s ∈ range q.size, |q.Q r s| * p.share T scales μ s a
      simp only [Tensor.rowBound, mul_sum, mul_left_comm (cap 1 μ)]
      --> ⊢ ∑ x ∈ range q.size, |q.Q r x| * (cap 1 μ * ‖T.scaledRow scales x a‖) ≤ …
      gcongr
      --> x : ℕ;  a✝ : x ∈ range q.size  ⊢ cap 1 μ * ‖T.scaledRow scales x a‖ ≤ p.share T scales μ x a
      exact le_max_right ..
  have lev {k x} (hx : Lev 2 k x) := (Lev.two.mul (hT.site.weights r hr).level).mul ((Lev.self (n := 1) (k := max (leafScale q r) μ)).mul hx)
  --> lev : ∀ {k : ℕ} {x : ℝ}, Lev 2 k x → Lev (0 + 1 + (1 + 2)) (32 + levelOf (q.weights.word r) + (max (leafScale q r) μ + k)) (2 * q.weights.exact r * (cap 1 (max (leafScale q r) μ) * x))
  simp only [h.sensitivity, h.importance, shifted]
  --> ⊢ Lev 3 (levelOf (q.weights.word r) + max (leafScale q r) μ + 32 - 8192 + p.far.bound (r % q.leaves) (r / q.leaves * p.n + a)) (Tensor.rowCost q T scales μ r a) ∧ Lev 3 (levelOf (q.weights.word r) + max (leafScale q r) μ + 32 - 8192 + q.far.scale (r % q.leaves) - 8192 + (p.far.size (r / q.leaves * p.n + a) + 8192)) (Tensor.rowCost q T scales μ r a)
  exact (h.lev_shares hT valid hr ha).imp (fun h => ((lev h).bound le).mono) fun h => ((lev h).bound le).mono

end Partners.Ok

lemma norm_le_of_eq {E : Type} [Norm E] {x y : E} {c : ℝ} (h : ‖x‖ ≤ c) (e : y = x) : ‖y‖ ≤ c := e ▸ h

lemma sum_le_more {f g : ℕ → ℝ} (le : k ≤ n) (h : ∀ i < k, f i ≤ g i) (nn : ∀ i, 0 ≤ g i) : ∑ i ∈ range k, f i ≤ ∑ i ∈ range n, g i :=
  (sum_mono h).trans (sum_le_sum_of_subset_of_nonneg (range_mono le) fun i _ _ => nn i)

def ofRows (U : ℕ → EuclideanSpace ℝ (Fin n)) : Matrix (Fin n) (Fin n) ℝ := of fun a b => U a b

section
variable {U V : ℕ → EuclideanSpace ℝ (Fin n)} {G : Mat} {N : ℕ → ℝ}

lemma norm_triple : ‖(ofRows U)ᵀ * G.fin n * ofRows V‖ ≤ ∑ a ∈ range n, ∑ b ∈ range n, ‖U a‖ * (|G a b| * ‖V b‖) := by
  have outer (u v : EuclideanSpace ℝ (Fin n)) : ‖vecMulVec u v‖ ≤ ‖u‖ * ‖v‖ :=
    le_of_sq_le_sq (by simp only [frobenius_sq, mul_pow, EuclideanSpace.real_norm_sq_eq, sum_mul_sum, vecMulVec_apply, le_refl]) (by positivity)
  have : (ofRows U)ᵀ * G.fin n * ofRows V = ∑ a ∈ range n, ∑ b ∈ range n, vecMulVec (U a) (G a b • V b).ofLp := by
    rw [Matrix.mul_assoc]
    --> ⊢ (ofRows U)ᵀ * (G.fin n * ofRows V) = ∑ a ∈ range n, ∑ b ∈ range n, vecMulVec (U a).ofLp (G a b • V b).ofLp
    ext
    --> i✝ j✝ : Fin n  ⊢ ((ofRows U)ᵀ * (G.fin n * ofRows V)) i✝ j✝ = (∑ a ∈ range n, …) i✝ j✝
    simp [mul_apply, Matrix.sum_apply, sum_range, mul_sum, vecMulVec, ofRows, Mat.fin]
  rw [this]
  --> ⊢ ‖∑ a ∈ range n, ∑ b ∈ range n, vecMulVec (U a).ofLp (G a b • V b).ofLp‖ ≤ …
  exact norm_sum_le_of_le _ fun a _ => norm_sum_le_of_le _ fun b _ => (outer ..).trans_eq (congrArg _ (norm_smul ..))

lemma outer_error (symm : (G.fin n)ᵀ = G.fin n) (hU : ∀ a < n, ‖U a‖ ≤ N a) (hV : ∀ a < n, ‖V a‖ ≤ N a) :
    ‖(ofRows U)ᵀ * G.fin n * ofRows U - (ofRows V)ᵀ * G.fin n * ofRows V‖ ≤ 2 * ∑ a ∈ range n, ‖U a - V a‖ * ∑ b ∈ range n, |G a b| * N b := by
  have half {W} (h : ∀ a < n, ‖W a‖ ≤ N a) : ‖(ofRows U - ofRows V)ᵀ * G.fin n * ofRows W‖ ≤ ∑ a ∈ range n, ‖U a - V a‖ * ∑ b ∈ range n, |G a b| * N b := by
    simp only [mul_sum]
    --> ⊢ ‖(ofRows U - ofRows V)ᵀ * G.fin n * ofRows W‖ ≤ ∑ x ∈ range n, ∑ i ∈ range n, ‖U x - V x‖ * (|G x i| * N i)
    exact (norm_triple (U := fun a => U a - V a)).trans (sum_mono fun a _ => sum_mono fun b hb => by grw [h b hb])
  rw [two_mul]
  --> ⊢ … ≤ … + ∑ a ∈ range n, ‖U a - V a‖ * ∑ b ∈ range n, |G a b| * N b
  refine norm_le_of_eq (norm_add_le_of_le ((frobenius_norm_transpose _).trans_le (half hU)) (half hV)) ?_
  --> ⊢ … = ((ofRows U - ofRows V)ᵀ * G.fin n * ofRows U)ᵀ + (ofRows U - ofRows V)ᵀ * G.fin n * ofRows V
  simp [symm, Matrix.mul_assoc, sub_mul]
end

namespace Outer
variable (o : Outer) (q T scales)

def item : ℕ → Row := o.far.output q.far (o.near.output q.near (T.listedRow scales))

def row : ℕ → Row := lookup o.count o.key (o.item q T scales)

def U (r a : ℕ) : Row := o.row q T scales (r * STATES + a)

def error (μ r : ℕ) : ℝ := ∑ a ∈ range χ, ‖T.U q scales r a - o.U q T scales r a‖ * T.rowCost q scales μ r a

namespace Ok
variable {o q T scales} (h : o.Ok q T scales.level μ cutoff) (hT : T.Good q) (valid : scales.Valid)
include h

lemma row_key (hk : k < o.count) : o.row q T scales (o.key k) = o.item q T scales k := (sorted_of h.sorted).lookup hk

include hT

lemma nearGood : Tier.Good ⟨q.near, 1, pow2 28, o.partners.groups, T.stateKey, o.partners.norm⟩ T.lines.count := hT.site.near.good hT.site.sizes.1 le_rfl h.partners.groups

lemma farGood : Tier.Good ⟨q.far, q.nodes, STATES, o.groups, o.near.outputs.key, o.near.level⟩ o.near.outputs.count := hT.site.far.good hT.site.sizes.2.2.1 hT.site.narrow h.groups

lemma shrinks (hr : r < q.size) (ha : a < STATES) :
    ‖o.U q T scales r a‖ ≤ ∑ s ∈ range q.size, |q.Q r s| * lookup T.lines.count T.stateKey (‖T.listedRow scales ·‖) (a * T.stride + s) := by
  rw [U, row, (sorted_of h.sorted).lookup_map _ norm norm_zero, h.count, h.key, hT.stride]
  --> ⊢ lookup o.far.outputs.count o.far.outputs.key (fun t => ‖item q T scales o t‖) (r * 262144 + a) ≤ ∑ s ∈ range q.size, |q.Q r s| * lookup T.lines.count T.stateKey (fun x => ‖T.listedRow scales x‖) (a * (1024 * q.nodes) + s)
  exact hT.site.shrinks (h.near.shrinks (h.nearGood hT) (T.listedRow scales)) (h.far.shrinks (h.farGood hT) (o.near.output q.near (T.listedRow scales))) hr ha

lemma U_le (hr : r < q.size) (a) (ha : a < χ) : ‖o.U q T scales r a‖ ≤ T.rowBound q scales r a :=
  (h.shrinks hT hr (hT.lt ha)).trans_eq (sum_ext fun _ hs => congrArg _ (hT.lookup_state ha hs.le (‖T.scaledRow scales · ·‖) fun e => by simp [T.scaledRow_zero e]))

lemma U_zero (hr : r < q.size) (ha : a < STATES) (le : χ ≤ a) : o.U q T scales r a = 0 :=
  norm_le_zero_iff.1 <| (h.shrinks hT hr ha).trans_eq <| sum_vanish fun _ hs => mul_eq_zero_of_right _ <| lookup_absent fun t ht e =>
    (hT.line (hT.permuted t ht).1).2.not_ge (by rwa [← (hT.stateKey_parts ht).1, ((pair_eq (hT.lt_stride hs.le)).1 e).1])

lemma sum_leaf (hr : r < q.size) (f : Row → ℂ) (zero : f 0 = 0) : ∑ k ∈ span o.leaves.rows r, f (o.item q T scales k) = ∑ a ∈ range χ, f (o.U q T scales r a) := by
  rw [h.leaves.divides.sum hr, (sorted_of h.sorted).sum_digit le_rfl (by omega) _ (fun u _ => f u) fun _ => zero]
  --> ⊢ ∑ l ∈ range 262144, f (lookup o.count o.key (item q T scales o) (r * 262144 + l)) = …
  exact sum_trim hT.small fun a ha le => (congrArg f (h.U_zero hT hr ha le)).trans zero

lemma error_ge {G : Mat} {c : ℝ} (hr : r < q.size) (symm : (G.fin χ)ᵀ = G.fin χ) (c0 : 0 ≤ c)
    (le : ∀ a < χ, 2 * q.weights.exact r * (c * ∑ b ∈ range χ, |G a b| * T.rowBound q scales r b) ≤ T.rowCost q scales μ r a) :
    c * ‖q.weights.exact r • ((ofRows (T.U q scales r))ᵀ * G.fin χ * ofRows (T.U q scales r) - (ofRows (o.U q T scales r))ᵀ * G.fin χ * ofRows (o.U q T scales r))‖ ≤
      o.error q T scales μ r := by
  grw [norm_smul, outer_error symm (fun _ _ => T.U_le) (h.U_le hT hr), Real.norm_of_nonneg (hT.site.nn r), mul_sum, mul_sum, mul_sum]
  --> ⊢ ∑ i ∈ range T.stored.states, c * (q.weights.exact r * (2 * (‖Tensor.U q T scales r i - U q T scales o r i‖ * ∑ b ∈ range T.stored.states, |G i b| * Tensor.rowBound q T scales r b))) ≤ error q T scales o μ r
  exact sum_mono fun a ha => by grw [← le a ha]; /-> a : ℕ;  ha : a < T.stored.states  ⊢ c * (q.weights.exact r * (2 * (‖Tensor.U q T scales r a - U q T scales o r a‖ * ∑ b ∈ range T.stored.states, |G a b| * Tensor.rowBound q T scales r b))) ≤ ‖Tensor.U q T scales r a - U q T scales o r a‖ * (2 * q.weights.exact r * (c * ∑ b ∈ range T.stored.states, |G a b| * Tensor.rowBound q T scales r b)) -/ exact le_of_eq (by ring)

include valid

lemma lev (hk : k < o.count) : Lev 1 (o.far.level k) (o.item q T scales k) :=
  h.far.lev (h.farGood hT) (h.near.lev (h.nearGood hT) (h.partners.lev_norm hT valid)) k (h.count ▸ hk)

lemma loss : Lev 1 (plus o.near.loss.level o.far.loss.level) (l2 (range q.size) (o.error q T scales μ)) := by
  have lev := h.partners.lev_norm hT valid
  --> lev : ∀ t < T.lines.count, Lev 1 (o.partners.norm t) (T.listedRow scales t)
  refine (h.costs.loses hT.site (h.partners.bound hT valid) (h.near.loses (h.nearGood hT) lev) (h.far.loses (h.farGood hT) (h.near.lev (h.nearGood hT) lev))).cast
    (congrArg _ (funext fun r => (sum_trim hT.small fun a _ le => by simp [le.not_gt]).trans (sum_ext fun a ha => ?_)))
  --> r a : ℕ;  ha : a < T.stored.states  ⊢ (long)
  rw [if_pos ha, abs_of_nonneg (hT.rowCost_nn ..), ← hT.stride, ← h.count, ← h.key]
  exact congr(‖$(sum_ext fun s hs => congrArg (q.Q r s • ·) (hT.lookup_state ha hs.le _ T.scaledRow_zero)) - _‖ * _)

theorem square_loss : Lev 1 (plus o.near.loss.level o.far.loss.level + 2 * (ONE - μ)) (l2 (range q.size) fun r =>
    q.weights.exact r • ((ofRows (T.U q scales r))ᵀ * ofRows (T.U q scales r) - (ofRows (o.U q T scales r))ᵀ * ofRows (o.U q T scales r))) := by
  refine ((h.loss hT valid).mul (Lev.self (n := 0)).norm).bound ?_
  --> ⊢ ‖l2 (range q.size) …‖ ≤ l2 (range q.size) (error q T scales o μ) * ‖cap 0 (2 * (8192 - μ))‖
  rw [norm_l2, mul_comm, ← l2_mul]
  --> ⊢ (l2 (range q.size) …) ≤ l2 (range q.size) fun i => cap 0 (2 * (8192 - μ)) * error q T scales o μ i
  refine l2_mono fun r hr => ?_
  --> r : ℕ;  hr : r ∈ range q.size  ⊢ ‖…‖ ≤ cap 0 (2 * (8192 - μ)) * error q T scales o μ r
  have one : Mat.fin (fun a b => if a = b then 1 else 0) χ = 1 := by ext; /-> i✝ j✝ : Fin T.stored.states  ⊢ Mat.fin (fun a b => if a = b then 1 else 0) T.stored.states i✝ j✝ = 1 i✝ j✝ -/ simp [Mat.fin, one_apply, Fin.val_inj]
  have := h.error_ge hT (c := cap 1 μ * cap 1 μ) (mem_range.1 hr) (one ▸ transpose_one : (Mat.fin (fun a b => if a = b then 1 else 0) χ)ᵀ = _) (mul_nonneg cap_nn cap_nn)
    fun a ha => mul_le_mul_of_nonneg_left (by simp [apply_ite abs, ha]) (by positivity [hT.site.nn r])
  --> this : cap 1 μ * cap 1 μ * ‖q.weights.exact r • ((ofRows (Tensor.U q T scales r))ᵀ * Mat.fin (fun a b => if a = b then 1 else 0) T.stored.states * ofRows (Tensor.U q T scales r) - (ofRows (U q T scales o r))ᵀ * Mat.fin (fun a b => if a = b then 1 else 0) T.stored.states * ofRows (U q T scales o r))‖ ≤ error q T scales o μ r
  refine le_trans ?_ (mul_le_mul_of_nonneg_left this cap_nn)
  --> ⊢ … ≤ cap 0 (2 * (8192 - μ)) * (cap 1 μ * cap 1 μ * ‖q.weights.exact r • ((ofRows (Tensor.U q T scales r))ᵀ * Mat.fin (fun a b => if a = b then 1 else 0) T.stored.states * ofRows (Tensor.U q T scales r) - (ofRows (U q T scales o r))ᵀ * Mat.fin (fun a b => if a = b then 1 else 0) T.stored.states * ofRows (U q T scales o r))‖)
  rw [one, mul_one, mul_one, ← mul_assoc, cap_mul, cap_mul]
  --> ⊢ … ≤ cap (0 + (1 + 1)) (2 * (8192 - μ) + (μ + μ)) * ‖q.weights.exact r • ((ofRows (Tensor.U q T scales r))ᵀ * ofRows (Tensor.U q T scales r) - (ofRows (U q T scales o r))ᵀ * ofRows (U q T scales o r))‖
  exact le_mul_of_one_le_left (norm_nonneg _) ((Lev.number 1 0).real.trans cap_le)

end Ok
end Outer

def doubled (f : ℕ → ℝ) : Mat := fun a b => multiplicity (a * STATES + b) * f (a * STATES + b)

def Tensor.lowerG (T : Tensor) (q : Site) (r pair : ℕ) : ℝ :=
  ∑ s ∈ range q.size, q.Q r s • lookup T.stored.count T.stored.key (fun u => realOf (T.stored.word u)) (pair * T.stride + s)

lemma Tensor.Good.triangles (h : T.Good q) : (doubled (T.lowerG q r)).fin χ + ((doubled (T.lowerG q r)).fin χ)ᵀ = (2 : ℝ) • (T.G q r).fin χ := by
  suffices ∀ a b, a < STATES → b < STATES → doubled (T.lowerG q r) a b + doubled (T.lowerG q r) b a = 2 * T.lowerG q r (pairOf a b) from
    ext fun a b => (this a b (h.lt a.2) (h.lt b.2)).trans (congrArg _ (sum_ext fun s hs => congrArg _ (h.stored_eq (h.lt_stride hs.le) (h.lt a.2) (h.lt b.2)).symm))
  --> ⊢ ∀ (a b : ℕ), a < 262144 → b < 262144 → doubled (T.lowerG q r) a b + doubled (T.lowerG q r) b a = 2 * T.lowerG q r (pairOf a b)
  intro a b ha hb
  --> a b : ℕ;  ha : a < 262144;  hb : b < 262144
  wlog le : a ≤ b
  --> this : ∀ {q : Site} {T : Tensor} {r : ℕ}, T.Good q → ∀ (a b : ℕ), a < 262144 → b < 262144 → a ≤ b → doubled (T.lowerG q r) a b + doubled (T.lowerG q r) b a = 2 * T.lowerG q r (pairOf a b)
  --> le : ¬a ≤ b
  · rw [add_comm, pairOf_comm, this h b a hb ha (by omega)]
  --> le : a ≤ b
  simp only [doubled, multiplicity, divmod ha, divmod hb, pairOf, min_eq_left le, max_eq_right le]
  --> ⊢ ↑(if a = b then 1 else 2) * T.lowerG q r (a * 262144 + b) + ↑(if b = a then 1 else 2) * T.lowerG q r (b * 262144 + a) = 2 * T.lowerG q r (a * 262144 + b)
  rcases le.eq_or_lt with rfl | lt
  --> hb : a < 262144;  le : a ≤ a
  --> ⊢ ↑(if a = a then 1 else 2) * T.lowerG q r (a * 262144 + a) + ↑(if a = a then 1 else 2) * T.lowerG q r (a * 262144 + a) = 2 * T.lowerG q r (a * 262144 + a)
  · simp [two_mul]
  --> lt : a < b
  suffices T.lowerG q r (b * STATES + a) = 0 by simp [this, lt.ne]
  refine sum_vanish fun s hs => mul_eq_zero_of_right _ (lookup_absent fun u hu e => lt.not_ge ?_)
  --> s : ℕ;  hs : s < q.size;  u : ℕ;  hu : u < T.stored.count
  --> e : T.stored.key u = (b * 262144 + a) * T.stride + s  ⊢ b ≤ a
  simpa only [e, divmod (h.lt_stride hs.le), divmod ha] using (h.item hu).1.1

lemma Tensor.Good.G_symm (h : T.Good q) : ((T.G q r).fin χ)ᵀ = (T.G q r).fin χ := ext fun a b => sum_ext fun _ hs => congrArg _ (h.symm hs.le b.2 a.2)

lemma sum_block {f : ℕ → ℂ} (le : n ≤ STATES) (h : ∀ a < STATES, ∀ b < STATES, n ≤ a ∨ n ≤ b → f (a * STATES + b) = 0) :
    ∑ p ∈ range PAIRS, f p = ∑ a ∈ range n, ∑ b ∈ range n, f (a * STATES + b) :=
  (sum_pairs STATES STATES f).trans ((sum_trim le fun a ha c => sum_vanish fun b hb => h a ha b hb (.inl c)).trans
    (sum_ext fun a ha => sum_trim le fun b hb c => h a (by omega) b hb (.inr c)))

def Middle.lower (m : Middle) (r pair : ℕ) : ℝ := lookup m.far.outputs.count m.key m.far.dots.exact (r * PAIRS + pair)

variable (q T scales) in
def Middle.half (m : Middle) (o : Outer) (r : ℕ) := (ofRows (o.U q T scales r))ᵀ * (doubled (m.lower r)).fin χ * ofRows (o.U q T scales r)

namespace Middle.Ok
variable {m : Middle} {o : Outer} {cutoff' : ℕ → ℕ} {allowance : ℕ} (h : m.Ok q T o cutoff' allowance) (hT : T.Good q) (ho : o.Ok q T scales.level μ cutoff)
include h hT

lemma stages : (∀ k < m.far.outputs.count, IsFloat (m.far.dots.word k) (m.far.dots.exact k)) ∧ ∀ c, m.sensitivity.Bound q PAIRS c →
    Lev 1 (plus m.near.loss.level m.far.loss.level) (l2 (range q.size) fun r => ∑ p ∈ range PAIRS, ‖T.lowerG q r p - m.lower r p‖ * |c r p|) := by
  have near := hT.site.near.good (k := 1) (P := pow2 46) (level := m.rootLevel) hT.site.sizes.1 le_rfl hT.fibres
  --> near : { gate := q.near, parents := 1, places := 70368744177664, groups := T.fibres, key := T.stored.key, level := m.rootLevel }.Good T.stored.count
  have far := hT.site.far.good (k := q.nodes) (P := PAIRS) (level := m.nodeLevel) hT.site.sizes.2.2.1 hT.site.narrow h.groups
  --> far : { gate := q.far, parents := q.nodes, places := 68719476736, groups := m.groups, key := m.near.outputs.key, level := m.nodeLevel }.Good m.near.outputs.count
  have root (u) (hu : u < T.stored.count) : (ofWords T.stored.word).Valid u := (hT.item hu).2.2.float
  have node (k) (hk : k < m.near.outputs.count) : Numbers.Valid ⟨_, _⟩ k := (h.near.result near root hk).1
  --> node : ∀ k < m.near.outputs.count, { word := m.near.dots.8, exact := m.near.dots.9 }.Valid k
  have ok := h.near.dots.results ▸ h.far
  --> ok : m.far.Ok { gate := q.far, parents := q.nodes, places := 68719476736, groups := m.groups, key := m.near.outputs.key, level := m.nodeLevel } { word := m.near.dots.word, exact := m.near.dots.exact } m.costs.far (cutoff' 1) allowance
  simp only [Tensor.lowerG, lower, h.key, hT.stride]
  --> ⊢ … ∧ ∀ (c : Mat), m.sensitivity.Bound q 68719476736 c → Lev 1 … (l2 (range q.size) fun r => ∑ x ∈ range 68719476736, ‖∑ x_1 ∈ range q.size, q.Q r x_1 • lookup T.stored.count T.stored.key (fun u => realOf (T.stored.word u)) (x * (1024 * q.nodes) + x_1) - lookup m.far.outputs.count m.far.outputs.key m.far.dots.exact (r * 68719476736 + x)‖ * |c r x|)
  exact ⟨fun k hk => (ok.result far node hk).1, fun c hc => h.costs.loses hT.site hc (h.near.loses near root h.rootLevel) (ok.loses far node h.nodeLevel)⟩

lemma valid (hk : k < m.far.outputs.count) : m.triangle.Valid k := by
  obtain ⟨θ, near, e⟩ := ((h.stages hT).1 k hk).near
  --> θ : ℝ;  near : |θ - 1| ≤ 1 / 2 ^ 53;  e : m.far.dots.exact k = θ * realOf (m.far.dots.word k)
  refine ⟨h.doubled k hk, θ, near, ?_⟩
  --> ⊢ m.triangle.exact k = θ * realOf (m.triangle.word k)
  simp only [h.triangle, h.doubling, multiplicity, e]
  --> ⊢ ↑(if m.key k % 68719476736 / 262144 = m.key k % 68719476736 % 262144 then 1 else 2) * (θ * realOf (m.far.dots.word k)) = θ * realOf (m.far.dots.word k + ((if m.key k % 68719476736 / 262144 = m.key k % 68719476736 % 262144 then 1 else 2) - 1) * 72057594037927936)
  split_ifs
  --> h✝ : m.key k % 68719476736 / 262144 = m.key k % 68719476736 % 262144
  --> ⊢ ↑1 * (θ * realOf (m.far.dots.word k)) = θ * realOf (m.far.dots.word k + (1 - 1) * 72057594037927936)
  · simp
  --> h✝ : ¬m.key k % 68719476736 / 262144 = m.key k % 68719476736 % 262144
  --> ⊢ ↑2 * (θ * realOf (m.far.dots.word k)) = θ * realOf (m.far.dots.word k + (2 - 1) * 72057594037927936)
  generalize m.far.dots.word k = w
  --> w : ℕ  ⊢ ↑2 * (θ * realOf w) = θ * realOf (w + (2 - 1) * 72057594037927936)
  rw [realOf_eq, realOf_eq, dyadic_shift ((w + _) / _ + _) (w / pow2 56 + 256) 1, show (2 - 1) * pow2 56 = 4 * pow2 54 from rfl, Nat.add_mul_mod_self_right,
    Nat.add_mul_div_right _ _ (by decide)]
  --> ⊢ ↑2 * (θ * ((-1) ^ (w / 18014398509481984) * ↑(w % 18014398509481984) * dyadic (w / 72057594037927936 + 256))) = θ * ((-1) ^ (w / 18014398509481984 + 4) * ↑(w % 18014398509481984) * (2 ^ 1 * dyadic (w / 72057594037927936 + 256)))
  push_cast
  --> ⊢ 2 * (θ * ((-1) ^ (w / 18014398509481984) * ↑(w % 18014398509481984) * dyadic (w / 72057594037927936 + 256))) = θ * ((-1) ^ (w / 18014398509481984 + 4) * ↑(w % 18014398509481984) * (2 ^ 1 * dyadic (w / 72057594037927936 + 256)))
  ring

include ho

lemma sum_leaf (hr : r < q.size) (φ ψ : Row →ₗ[ℝ] ℂ) : ∑ g ∈ span m.leaves.rows r, φ (o.item q T scales (m.partner g)) *
      ∑ k ∈ span m.anchors.rows g, m.triangle.exact k • ψ (o.row q T scales (m.key k / PAIRS * STATES + m.key k % STATES)) =
    ∑ a ∈ range χ, ∑ b ∈ range χ, Check.doubled (m.lower r) a b • (φ (o.U q T scales r a) * ψ (o.U q T scales r b)) := by
  let f (key) := (multiplicity (key % PAIRS) : ℝ) • (φ (o.row q T scales (key / STATES)) * ψ (o.row q T scales (key / PAIRS * STATES + key % STATES)))
  have parts {a b} (ha : a < STATES) (hb : b < STATES) :
      f (r * PAIRS + (a * STATES + b)) = (multiplicity (a * STATES + b) : ℝ) • (φ (o.U q T scales r a) * ψ (o.U q T scales r b)) := by
    have e (key) (_ : key = r * PAIRS + (a * STATES + b)) : key % PAIRS = a * STATES + b ∧ key / STATES = r * STATES + a ∧ key / PAIRS = r ∧ key % STATES = b := by omega
    simp only [f, Outer.U, e _ rfl]
  calc _ = lookup m.anchors.count (m.anchors.key · / STATES) (fun g => ∑ k ∈ span m.anchors.rows g, m.far.dots.exact k • f (m.key k)) r := by
        refine (h.leaves.divides.sum hr _).trans (lookup_ext fun g hg _ => (mul_sum ..).trans (sum_congr rfl fun k hk => ?_))
        --> g : ℕ;  hg : g < m.anchors.count;  x✝ : m.anchors.key g / 262144 = r;  k : ℕ
        --> hk : k ∈ span m.anchors.rows g  ⊢ … * … = m.far.dots.exact k • f (m.key k)
        simp only [← ho.row_key (h.partnered g hg).1, h.partnered g hg, f, (h.anchors.mem hg).1 hk, h.triangle, h.doubling, mul_smul_comm, smul_smul, mul_comm (m.far.dots.exact k)]
    _ = ∑ p ∈ range PAIRS, m.lower r p • f (r * PAIRS + p) := by
        simp only [h.anchors.lookup (· / STATES), Nat.div_div_eq_div_mul, Nat.reduceMul, lower, lookup_smul]
        --> ⊢ lookup m.far.outputs.count (fun t => m.key t / 68719476736) (fun k => m.far.dots.exact k • f (m.key k)) r = ∑ p ∈ range 68719476736, lookup m.far.outputs.count m.key (fun t => m.far.dots.exact t • f (r * 68719476736 + p)) (r * 68719476736 + p)
        exact (lookup_div le_rfl (by omega)).trans (sum_ext fun p _ => lookup_ext fun k _ e => by rw [e])
    _ = _ := by
        rw [sum_block hT.small fun a ha b hb c => by rcases c with c | c <;> simp [parts ha hb, ho.U_zero hT hr ‹_› c]]
        --> ⊢ ∑ a ∈ range T.stored.states, ∑ b ∈ range T.stored.states, m.lower r (a * 262144 + b) • f (r * 68719476736 + (a * 262144 + b)) = …
        exact sum_ext fun a ha => sum_ext fun b hb => by rw [parts (hT.lt ha) (hT.lt hb), smul_comm, smul_smul, Check.doubled]

lemma bound (valid : scales.Valid) : m.sensitivity.Bound q PAIRS fun r p => 2 * q.weights.exact r * (‖o.U q T scales r (p / STATES)‖ * ‖o.U q T scales r (p % STATES)‖) := by
  intro r hr p hp
  --> r : ℕ;  hr : r < q.size;  p : ℕ;  hp : p < 68719476736
  --> ⊢ Lev 3 (m.sensitivity.exact r p) ((fun r p => …) r p) ∧ Lev 3 (m.sensitivity.bonus r + m.sensitivity.rough (r / q.leaves) p) ((fun r p => 2 * q.weights.exact r * (‖Outer.U q T scales o r (p / 262144)‖ * ‖Outer.U q T scales o r (p % 262144)‖)) r p)
  have lev (a) (ha : a < STATES) : Lev 1 (m.effective r a) ‖o.U q T scales r a‖ ∧ Lev 2 (m.shape r + m.peak (r / q.leaves * m.n + a)) ‖o.U q T scales r a‖ := by
    rw [Outer.U, Outer.row]
    --> ⊢ Lev 1 (m.effective r a) ‖lookup o.count o.key (Outer.item q T scales o) (r * 262144 + a)‖ ∧ Lev 2 … ‖lookup o.count o.key (Outer.item q T scales o) (r * 262144 + a)‖
    refine (sorted_of ho.sorted).lookup_cases (by simp) fun k hk e => ?_
    --> k : ℕ;  hk : k < o.count;  e : o.key k = r * 262144 + a
    --> ⊢ Lev 1 (m.effective r a) ‖Outer.item q T scales o k‖ ∧ Lev 2 … ‖Outer.item q T scales o k‖
    have covered := h.covered k hk
    --> covered : m.isCovered k
    simp only [h.isCovered, e, divmod ha] at covered
    --> covered : o.far.level k ≤ m.effective r a ∧ o.far.level k + 8192 ≤ m.shape r + m.peak (r / q.leaves * m.n + a)
    exact ⟨(ho.lev hT valid hk).norm.mono, (ho.lev hT valid hk).norm.mono⟩
  have a := lev (p / STATES) (by omega)
  --> a : Lev 1 (m.effective r (p / 262144)) ‖Outer.U q T scales o r (p / 262144)‖ ∧ Lev 2 (m.shape r + m.peak (r / q.leaves * m.n + p / 262144)) ‖Outer.U q T scales o r (p / 262144)‖
  have b := lev (p % STATES) (by omega)
  --> b : Lev 1 (m.effective r (p % 262144)) ‖Outer.U q T scales o r (p % 262144)‖ ∧ Lev 2 (m.shape r + m.peak (r / q.leaves * m.n + p % 262144)) ‖Outer.U q T scales o r (p % 262144)‖
  have w := Lev.two.mul (hT.site.weights r hr).level
  --> w : Lev (0 + 1) (32 + levelOf (q.weights.word r)) (2 * q.weights.exact r)
  simp only [h.sensitivity, h.importance, bothStates, shifted]
  --> ⊢ Lev 3 (levelOf (q.weights.word r) + 32 + (m.effective r (p / 262144) + m.effective r (p % 262144))) (2 * q.weights.exact r * …) ∧ Lev 3 (levelOf (q.weights.word r) + 32 + 2 * m.shape r - 16384 + (m.peak (r / q.leaves * m.n + p / 262144) + m.peak (r / q.leaves * m.n + p % 262144))) (2 * q.weights.exact r * …)
  exact ⟨(w.mul (a.1.mul b.1)).mono, (w.mul (a.2.mul b.2)).mono⟩

theorem cube_loss (valid : scales.Valid) : Lev 1 (plus (plus o.near.loss.level o.far.loss.level) (plus m.near.loss.level m.far.loss.level) + 32) (l2 (range q.size) fun r =>
    q.weights.exact r • ((2 : ℝ) • ((ofRows (T.U q scales r))ᵀ * (T.G q r).fin χ * ofRows (T.U q scales r)) - (m.half q T scales o r + (m.half q T scales o r)ᵀ))) := by
  refine (((ho.loss hT valid).add ((h.stages hT).2 _ (h.bound hT ho valid))).mul Lev.two.norm).bound ?_
  --> ⊢ ‖l2 (range q.size) …‖ ≤ (l2 (range q.size) (Outer.error q T scales o μ) + l2 (range q.size) fun r => ∑ p ∈ range 68719476736, ‖T.lowerG q r p - m.lower r p‖ * |2 * q.weights.exact r * (‖Outer.U q T scales o r (p / 262144)‖ * ‖Outer.U q T scales o r (p % 262144)‖)|) * ‖2‖
  grw [norm_l2, ← l2_add, mul_comm, ← l2_mul]
  --> ⊢ (l2 (range q.size) …) ≤ l2 (range q.size) fun i => 2 * (Outer.error q T scales o μ i + ∑ p ∈ range 68719476736, ‖T.lowerG q i p - m.lower i p‖ * |2 * q.weights.exact i * (‖Outer.U q T scales o i (p / 262144)‖ * ‖Outer.U q T scales o i (p % 262144)‖)|)
  refine l2_mono fun r hr => ?_
  --> r : ℕ;  hr : r ∈ range q.size
  --> ⊢ ‖…‖ ≤ 2 * (Outer.error q T scales o μ r + ∑ p ∈ range 68719476736, ‖T.lowerG q r p - m.lower r p‖ * |2 * q.weights.exact r * (‖Outer.U q T scales o r (p / 262144)‖ * ‖Outer.U q T scales o r (p % 262144)‖)|)
  have w0 := hT.site.nn r
  --> w0 : 0 ≤ q.weights.exact r
  have split (w : ℝ) (A V G L L' : Matrix (Fin χ) (Fin χ) ℝ) {x y} (e : L + Lᵀ = (2 : ℝ) • G) (hx : 1 * ‖w • (A - Vᵀ * G * V)‖ ≤ x) (hy : ‖w • (Vᵀ * (L - L') * V)‖ ≤ y) :
      ‖w • ((2 : ℝ) • A - (Vᵀ * L' * V + (Vᵀ * L' * V)ᵀ))‖ ≤ 2 * (x + y) := by
    rw [one_mul] at hx
    --> hx : ‖w • (A - Vᵀ * G * V)‖ ≤ x
    rw [two_mul]
    --> ⊢ ‖w • (2 • A - (Vᵀ * L' * V + (Vᵀ * L' * V)ᵀ))‖ ≤ x + y + (x + y)
    refine norm_le_of_eq (norm_add_le_of_le (norm_add_le_of_le hx hy) (norm_add_le_of_le hx ((frobenius_norm_transpose _).trans_le hy))) ?_
    --> ⊢ … = w • (A - Vᵀ * G * V) + w • (Vᵀ * (L - L') * V) + (w • (A - Vᵀ * G * V) + (w • (Vᵀ * (L - L') * V))ᵀ)
    simp [Matrix.mul_assoc, sub_mul, mul_sub, eq_sub_of_add_eq' e]
    --> ⊢ w • (2 • A - (Vᵀ * (L' * V) + Vᵀ * (L'ᵀ * V))) = w • (A - Vᵀ * (G * V)) + w • (Vᵀ * (L * V) - Vᵀ * (L' * V)) + (w • (A - Vᵀ * (G * V)) + w • (2 • (Vᵀ * (G * V)) - Vᵀ * (L * V) - Vᵀ * (L'ᵀ * V)))
    module
  refine split _ _ _ _ _ _ hT.triangles (ho.error_ge hT (mem_range.1 hr) hT.G_symm zero_le_one fun a _ => mul_le_mul_of_nonneg_left (by simp) (by positivity)) ?_
  --> ⊢ ‖q.weights.exact r • ((ofRows (Outer.U q T scales o r))ᵀ * ((Check.doubled (T.lowerG q r)).fin T.stored.states - (Check.doubled (m.lower r)).fin T.stored.states) * ofRows (Outer.U q T scales o r))‖ ≤ …
  rw [norm_smul, Real.norm_of_nonneg w0, sum_pairs STATES STATES]
  --> ⊢ q.weights.exact r * ‖… * ofRows (Outer.U q T scales o r)‖ ≤ ∑ i ∈ range 262144, ∑ j ∈ range 262144, ‖T.lowerG q r (i * 262144 + j) - m.lower r (i * 262144 + j)‖ * |2 * q.weights.exact r * (‖Outer.U q T scales o r ((i * 262144 + j) / 262144)‖ * ‖Outer.U q T scales o r ((i * 262144 + j) % 262144)‖)|
  refine (mul_le_mul_of_nonneg_left (norm_triple (G := fun a b => Check.doubled _ a b - Check.doubled _ a b)) w0).trans ?_
  --> ⊢ q.weights.exact r * ∑ a ∈ range T.stored.states, ∑ b ∈ range T.stored.states, ‖Outer.U q T scales o r a‖ * (|Check.doubled (T.lowerG q r) a b - Check.doubled (m.lower r) a b| * ‖Outer.U q T scales o r b‖) ≤ …
  simp only [mul_sum]
  --> ⊢ ∑ x ∈ range T.stored.states, ∑ i ∈ range T.stored.states, q.weights.exact r * (‖Outer.U q T scales o r x‖ * (|Check.doubled (T.lowerG q r) x i - Check.doubled (m.lower r) x i| * ‖Outer.U q T scales o r i‖)) ≤ …
  have nn {x y : ℝ} : 0 ≤ ‖x‖ * |y| := mul_nonneg (norm_nonneg _) (abs_nonneg _)
  refine sum_le_more hT.small (fun a _ => sum_le_more hT.small (fun b hb => ?_) fun _ => nn) fun _ => sum_nonneg' fun _ => nn
  --> a : ℕ;  x✝ : a < T.stored.states;  b : ℕ;  hb : b < T.stored.states
  --> ⊢ q.weights.exact r * (‖Outer.U q T scales o r a‖ * (|Check.doubled (T.lowerG q r) a b - Check.doubled (m.lower r) a b| * ‖Outer.U q T scales o r b‖)) ≤ ‖T.lowerG q r (a * 262144 + b) - m.lower r (a * 262144 + b)‖ * |2 * q.weights.exact r * (‖Outer.U q T scales o r ((a * 262144 + b) / 262144)‖ * ‖Outer.U q T scales o r ((a * 262144 + b) % 262144)‖)|
  simp only [divmod (hT.lt hb), Check.doubled, ← mul_sub, abs_mul, abs_norm, abs_two, abs_of_nonneg w0, Nat.abs_cast, Real.norm_eq_abs]
  --> ⊢ q.weights.exact r * (‖Outer.U q T scales o r a‖ * (↑(multiplicity (a * 262144 + b)) * |…| * ‖Outer.U q T scales o r b‖)) ≤ |T.lowerG q r (a * 262144 + b) - m.lower r (a * 262144 + b)| * (2 * q.weights.exact r * (‖Outer.U q T scales o r a‖ * ‖Outer.U q T scales o r b‖))
  grw [show multiplicity (a * STATES + b) ≤ 2 from ite_le_sup ..]
  --> ⊢ q.weights.exact r * (‖Outer.U q T scales o r a‖ * (↑2 * … * ‖Outer.U q T scales o r b‖)) ≤ …
  exact le_of_eq (by push_cast; /-> ⊢ q.weights.exact r * (‖Outer.U q T scales o r a‖ * (2 * … * ‖Outer.U q T scales o r b‖)) = … -/ ring)

end Middle.Ok

end
end Check

end

section -- P.EdgeTrial




/-! What the vectors of a trial of the edge test stand for. -/
namespace Check
open Finset Matrix Chance
noncomputable section
set_option maxHeartbeats 200000
set_option autoImplicit false

variable {m : Metric} {q : Site} {T : Tensor} {G : Gaussian} {ε k1 k2 : ℝ} {a i j k n p r s : ℕ} {scales : Scales} {constants : Numbers} {tuning : EdgeTuning} {d : Draw}
  {X : Ranges} {x : ℕ → ℕ → Numbers} {z : ℂ} {f : ℕ → ℂ} {c : ℕ → ℝ}
local notation "χ" => Stored.states (Tensor.stored T)

lemma Close.move (h : Close X x p i z) (e : i = j) : Close X x p j z := e ▸ h

lemma Close.leading (h : Close X x p i z) (lt : i < n) : Close (leading n X) x p i z := ⟨lt, h.level, h.radius, h.word⟩

lemma Sparse.Row.dense {rows row column} (hr : r < rows) (hc : ∀ k < n, Numbers.Has (row r) k (c k)) (hf : ∀ k < n, Close X x p (column r k) (f k)) :
    (dense n rows row X column).Row x p r (∑ k ∈ range n, c k • f k) :=
  ⟨hr, f, fun k hk => ⟨(hc k (mem_Ico.1 hk).2).1, hf k (mem_Ico.1 hk).2⟩, sum_congr (range_eq_Ico _).symm fun k hk => congrArg (· • _) (hc k (mem_range.1 hk)).2⟩

lemma Sparse.Row.blockwise {rows row} (hr : i * n + j < rows) (hj : j < n) (hc : ∀ k < n, Numbers.Has (row j) k (c k)) (hf : ∀ k < n, Close X x p (a + (i * n + k)) (f k)) :
    (blockwise n rows row X a).Row x p (i * n + j) (∑ k ∈ range n, c k • f k) := dense hr (by simpa only [divmod hj]) (by simpa only [divmod hj])

lemma Gate.Ok.has {gate : Gate} {O} (h : gate.Ok n k O) (hi : i < n) (hj : j < k) : (gateRow gate i).Has j (gate.mat i j) := ⟨h.valid hi hj, congrFun h.entries_exact _⟩

lemma Factors.Ok.has {F : Factors} (h : F.Ok q) (g : ℕ) (hi : i < SIDE) (hj : j < SIDE) (hg : g < 3 := by decide) :
    (F.row g i).Has j (if g = 0 then chol j i else if g = 1 then q.near.rotation i j else q.far.rotation i j) :=
  h.row g i ▸ ⟨h.floats.valid (by unfold cell; omega), by simp only [gather, h.floats.numbers, h.exact, cell_parts hi hj, chol]⟩

lemma Spread.Ok.row {M : Type} [AddCommMonoid M] [Module ℝ M] {s : Spread} {tier costs cutoff index} (h : s.Ok tier costs cutoff) (good : tier.Good n)
    (hk : k < s.outputs.count) (φ : M →ₗ[ℝ] ℂ) (v : ℕ → M) (close : ∀ t < n, Close X x p (index t) (φ (v t))) :
    (spreadTerms tier.gate s X index).Row x p k (φ (s.output tier.gate v k)) := by
  simp only [output, map_sum, map_smul]
  --> ⊢ … x p k (∑ x ∈ span s.terms.kept.rows k, tier.gate.entries.exact (s.index x) • φ (v (s.terms.kept.candidate x)))
  refine h.terms.kept.divides.row hk _ fun t ht e => ?_
  --> t : ℕ;  ht : t < s.terms.kept.rows.items;  e : s.terms.kept.rows.owner t = k
  --> ⊢ (gather tier.gate.entries s.index).Valid t ∧ Close X x p (index (s.terms.kept.candidate t)) (φ (v (s.terms.kept.candidate t)))
  obtain ⟨lt, index⟩ := h.term good hk ((h.terms.kept.divides.mem k hk).2 ⟨ht, e⟩)
  --> close : ∀ t < n, Close X x p (index✝ t) (φ (v t));  lt : s.terms.kept.candidate t < n
  --> index : s.index t = s.outputs.batch k % tier.gate.size * tier.gate.width + tier.key (s.terms.kept.candidate t) % tier.gate.width
  --> ⊢ … ∧ Close X x p (index✝ (s.terms.kept.candidate t)) (φ (v (s.terms.kept.candidate t)))
  exact ⟨show tier.gate.entries.Valid (s.index t) from index ▸ good.gate.valid (Nat.mod_lt _ good.size) good.column_lt, close _ lt⟩

def eval (g : Fin n → ℂ) : EuclideanSpace ℝ (Fin n) →ₗ[ℝ] ℂ := Fintype.linearCombination ℝ g ∘ₗ (WithLp.linearEquiv 2 ℝ (Fin n → ℝ)).toLinearMap

lemma eval_apply (g : Fin n → ℂ) (v) : eval g v = ∑ b, v b • g b := rfl

def form (g h : Fin n → ℂ) : Matrix (Fin n) (Fin n) ℝ →ₗ[ℝ] ℂ := ∑ b, ∑ c, (entryLinearMap ℝ ℝ b c).smulRight (g b * h c)

lemma form_apply (g h : Fin n → ℂ) (A) : form g h A = ∑ b, (∑ c, A b c * h c) * g b := by simp [form, sum_mul, mul_comm (g _), mul_assoc]

lemma form_mul (g h : Fin n → ℂ) (A B : Matrix (Fin n) (Fin n) ℝ) : form g h (Aᵀ * B) = ∑ a, (∑ b, A a b • g b) * ∑ c, B a c • h c := by
  simp only [sum_mul_sum]
  --> ⊢ (form g h) (Aᵀ * B) = ∑ x, ∑ i, ∑ j, A x i • g i * B x j • h j
  simp only [form_apply, mul_apply, Complex.ofReal_sum, sum_mul]
  --> ⊢ ∑ x, ∑ x_1, ∑ i, ↑(Aᵀ x i * B i x_1) * h x_1 * g x = ∑ x, ∑ i, ∑ j, A x i • g i * B x j • h j
  exact sum_comm_cycle.trans (sum_congr rfl fun _ _ => sum_congr rfl fun _ _ => sum_congr rfl fun _ _ => by simp; /-> x✝⁵ : Fin n;  x✝⁴ : x✝⁵ ∈ univ;  x✝³ : Fin n;  x✝² : x✝³ ∈ univ;  x✝¹ : Fin n;  x✝ : x✝¹ ∈ univ  ⊢ ↑(A x✝⁵ x✝³) * ↑(B x✝⁵ x✝¹) * h x✝¹ * g x✝³ = ↑(A x✝⁵ x✝³) * g x✝³ * (↑(B x✝⁵ x✝¹) * h x✝¹) -/ ring)

lemma form_transpose (g h : Fin n → ℂ) (A : Matrix (Fin n) (Fin n) ℝ) : form g h Aᵀ = form h g A := by
  simp only [form_apply, sum_mul, mul_right_comm _ (h _)]
  --> ⊢ ∑ x, ∑ x_1, ↑(Aᵀ x x_1) * g x * h x_1 = ∑ x, ∑ i, ↑(A x i) * g i * h x
  exact sum_comm

def Gaussian.probe (G : Gaussian) (n : ℕ) (d : Draw) (p : ℕ) (b : Fin n) : ℂ := G.value (seed (part d p) b)

section
variable (T q scales)

def Tensor.D : Matrix (Fin χ) (Fin χ) ℝ := diagonal (scales.dev ·)

def Tensor.edge (s : ℕ) := T.mat s * T.mat q.size * T.D scales

def Tensor.inverse (s : ℕ) := (T.mat q.size)⁻¹ * (T.mat q.size)⁻¹ * T.edge q scales s

def Tensor.image (g : Fin χ → ℂ) (s a : ℕ) : ℂ := eval g (T.scaledRow scales s a)

def Tensor.edgeImage (g : Fin χ → ℂ) (s : ℕ) : ℕ → ℂ := T.act s (T.image scales g q.size)
end

lemma Tensor.image_eq (g) (a : Fin χ) : T.image scales g s a = ∑ b, (T.mat s * T.D scales) a b • g b := by simp only [D, mul_diagonal]; /-> ⊢ T.image scales g s ↑a = ∑ x, (T.mat s a x * scales.dev ↑x) • g x -/ rfl

lemma Tensor.edgeImage_eq (g) (a : Fin χ) : T.edgeImage q scales g s a = ∑ b, T.edge q scales s a b • g b := by
  simp only [edgeImage, act_eq, image_eq, sum_smul_smul, edge, Matrix.mul_assoc]

namespace TreeValues.Ok
variable {v : TreeValues} {plan : TreePlan} (h : v.Ok G plan d) (ok : plan.Ok q T scales tuning) (hG : G.Ok) (hm : m.Good q T ε) (hp : p < PROBES)
include h ok

lemma drawn : v.probes.Ok G (χ + q.size + 1) plan.code d := by simpa only [ok.probes, probeRanges, ok.n] using h.probes

include hG hp

lemma slice_probe (hs : s ≤ q.size) : Tight plan.probes v.probes.values p (plan.n + s) (G.value (seed (part d p) (χ + s))) := by
  rw [ok.probes, ok.n]
  --> ⊢ Tight (probeRanges (T.stored.states + q.size + 1) plan.code) v.probes.values p (T.stored.states + s) …
  refine ((h.drawn ok).tight hp hG (by omega)).cast ?_
  --> ⊢ deviation (plan.code (T.stored.states + s)) • G.value … = G.value (seed (part d p) (T.stored.states + s))
  have : deviation UNIT_CODE = 1 := by rw [← dyadic_one, dyadic_shift 512 501 11]; /-> ⊢ deviation 268288 = 2 ^ 11 * dyadic 501 -/ norm_num [deviation, mantissaOf]
  simp [ok.code, ok.n, this]

include hm

lemma line (hr : r < T.lines.count) : Tight plan.lines.ranges v.lines.values p r (T.image scales (G.probe χ d p) (T.slice r) (T.state r)) := by
  refine (h.lines.tight ok.lines hp (hm.tensor.row hr (fun b => deviation (plan.code b) • G.value (seed (part d p) b)) fun t ht _ => ?_)).cast ?_
  --> t : ℕ;  ht : t < T.count;  x✝ : T.entry t / 262144 = T.lines.key r
  --> ⊢ Close plan.probes v.probes.values p (T.column t) (deviation (plan.code (T.column t)) • G.value (seed (part d p) (T.column t)))
  · rw [ok.probes, ok.n]
    --> ⊢ Close (probeRanges (T.stored.states + q.size + 1) plan.code) v.probes.values p (T.column t) …
    exact ((h.drawn ok).tight hp hG (by have := hm.tensor.column_lt ht; omega)).close
  --> ⊢ T.act (T.slice r) (fun b => deviation (plan.code b) • G.value (seed (part d p) b)) (T.state r) = T.image scales (G.probe T.stored.states d p) (T.slice r) (T.state r)
  · simp only [Tensor.act, sum_range, ok.code, ok.n, Fin.is_lt, if_true, smul_smul]
    --> ⊢ ∑ x, (T.B (T.slice r) (T.state r) ↑x * deviation (scales.code ↑x)) • G.value (seed (part d p) ↑x) = …
    rfl

lemma corner (ha : a < χ) : Tight plan.lines.ranges v.lines.values p (cornerLine T a) (T.image scales (G.probe χ d p) q.size a) := by
  simpa only [hm.corner ha] using h.line ok hG hm hp (hm.corner ha).1

lemma edge (hr : r < T.lines.count) : Tight plan.edges.ranges v.edges.values p r (T.edgeImage q scales (G.probe χ d p) (T.slice r) (T.state r)) :=
  h.edges.tight ok.edges hp (hm.tensor.row hr _ fun _ ht _ => (h.corner ok hG hm hp (hm.tensor.column_lt ht)).close)

lemma outer (hk : k < plan.outer.count) : Tight plan.far.ranges v.far.values p k (eval (G.probe χ d p) (plan.outer.item q T scales k)) :=
  h.far.tight ok.far hp <| ok.outer.far.row (ok.outer.farGood hm.tensor) (ok.outer.count ▸ hk) _ _ fun _ hk =>
    (h.near.tight ok.near hp <| ok.outer.near.row (ok.outer.nearGood hm.tensor) hk _ _ fun t ht => (h.line ok hG hm hp (hm.tensor.permuted t ht).1).close).close

lemma middle (ha : a < plan.middle.anchors.count) : Tight plan.inner.ranges v.inner.values p a (∑ k ∈ span plan.middle.anchors.rows a,
    plan.middle.triangle.exact k • eval (G.probe χ d p) (plan.outer.row q T scales (plan.middle.key k / PAIRS * STATES + plan.middle.key k % STATES))) := by
  refine h.inner.tight ok.inner hp (ok.middle.anchors.divides.row ha _ fun k hk _ => ?_)
  --> k : ℕ;  hk : k < plan.middle.far.outputs.count;  x✝ : plan.middle.anchors.owner k = a
  --> ⊢ plan.middle.triangle.Valid k ∧ Close plan.far.ranges v.far.values p (plan.outer.find (plan.middle.key k / 68719476736) (plan.middle.key k % 262144)) (… …)
  have valid := ok.middle.valid hm.tensor hk
  --> valid : plan.middle.triangle.Valid k
  obtain ⟨lt, e⟩ := ok.found.found ok.inner (hk.trans_eq ok.middle.anchors.divides.items_eq.symm) valid
  --> lt : { input := plan.far.ranges, rows := plan.middle.anchors.rows, column := fun k => plan.outer.find (plan.middle.key k / 68719476736) (plan.middle.key k % 262144), coefficients := plan.middle.triangle, lost := nothing }.column k < plan.outer.count
  --> e : plan.outer.key ({ input := plan.far.ranges, rows := plan.middle.anchors.rows, column := fun k => plan.outer.find (plan.middle.key k / 68719476736) (plan.middle.key k % 262144), coefficients := plan.middle.triangle, lost := nothing }.column k) = plan.middle.key k / 68719476736 * 262144 + plan.middle.key k % 262144
  rw [← e, ok.outer.row_key lt]
  --> ⊢ plan.middle.triangle.Valid k ∧ Close plan.far.ranges v.far.values p … (… (Outer.item q T scales plan.outer ({ input := plan.far.ranges, rows := plan.middle.anchors.rows, column := fun k => plan.outer.find (plan.middle.key k / 68719476736) (plan.middle.key k % 262144), coefficients := plan.middle.triangle, lost := nothing }.column k)))
  exact ⟨valid, (h.outer ok hG hm hp lt).close⟩

end TreeValues.Ok

namespace FieldValues.Ok
variable {v : FieldValues} {plan : FieldPlan} {values : TreeValues} {tree : TreePlan} (h : v.Ok q T m plan values) (ok : plan.Ok q T m constants tuning tree)
  (hv : values.Ok G tree d) (ht : tree.Ok q T scales tuning) (hG : G.Ok) (hm : m.Good q T ε) (hp : p < PROBES)
include h ok hv ht hG hm hp

lemma field_eq (hr : r < q.size) : Tight plan.field.ranges v.field.values p r (∑ s ∈ range q.size, q.Q r s • G.value (seed (part d p) (χ + s))) := by
  have hq := hm.tensor.site
  --> hq : q.Ok
  obtain ⟨i, hi, j, hj, rfl⟩ := unpair (hq.size ▸ hr)
  --> i : ℕ;  hi : i < q.nodes;  j : ℕ;  hj : j < q.leaves;  hr : i * q.leaves + j < q.size
  --> ⊢ Tight plan.field.ranges v.field.values p (i * q.leaves + j) (∑ s ∈ range q.size, q.Q (i * q.leaves + j) s • …)
  simp only [Site.Q, hq.product_smul, divmod hj]
  --> ⊢ Tight plan.field.ranges v.field.values p (i * q.leaves + j) (∑ x ∈ range q.leaves, q.far.mat j x • ∑ x_1 ∈ range q.nodes, q.near.mat i x_1 • G.value (seed (part d p) (T.stored.states + (x * q.nodes + x_1))))
  refine h.field.tight ok.field hp (ok.fieldTerms.row (.blockwise hr hj (fun k hk => hq.far.has hj (hk.trans_le hq.narrow)) fun k hk =>
    (h.mixed.tight ok.mixed hp (ok.mixTerms.row (.top ?_))).close))
  --> k : ℕ;  hk : k < q.leaves
  --> ⊢ plan.forward.Row values.probes.values p (0 + (i * q.leaves + k)) (∑ x ∈ range q.nodes, q.near.mat i x • G.value (seed (part d p) (T.stored.states + (k * q.nodes + x))))
  rw [ok.forward, zero_add]
  --> ⊢ (dense q.nodes q.size (fun r => gateRow q.near (r / q.leaves)) tree.probes fun r l => tree.n + (r % q.leaves * q.nodes + l)).Row values.probes.values p (i * q.leaves + k) …
  refine .dense (hq.size ▸ pair_lt hi hk) ?_ ?_ <;> simp only [divmod hk]
  --> ⊢ ∀ k < q.nodes, (gateRow q.near i).Has k (q.near.mat i k)
  exacts [fun l hl => hq.near.has hi hl, fun l hl => (hv.slice_probe ht hG hp (by rw [hq.size, mul_comm q.nodes]; exact (pair_lt hk hl).le)).close]

lemma inverse_eq (one : constants.Has 0 1) (zero : constants.Has 1 0) (a : Fin χ) : Tight plan.inverse.ranges v.inverse.values p a
    (∑ s ∈ range q.size, G.value (seed (part d p) (χ + s)) * ∑ b, T.inverse q scales s a b • G.probe χ d p b) := by
  have hT := hm.tensor
  --> hT : T.Good q
  refine (hm.solve ok.inverse h.inverse hp (f := fun a => ∑ s ∈ range q.size, G.value (seed (part d p) (χ + s)) * T.edgeImage q scales (G.probe χ d p) s a) (fun a => ?_) a).cast ?_
  --> ⊢ Close plan.mixed.ranges v.mixed.values p (q.size + ↑a) (∑ s ∈ range q.size, … * Tensor.edgeImage q T scales (G.probe T.stored.states d p) s ↑a)
  · refine (h.mixed.tight ok.mixed hp (ok.mixTerms.row (.bottom (r := a) ?_))).close.move (by rw [ok.forward, dense])
    --> ⊢ plan.contraction.Row v.mixes p (↑a) …
    have sum := hT.sum_constants one zero a.2 (fun s a => G.value (seed (part d p) (χ + s)) * T.edgeImage q scales (G.probe χ d p) s a)
      fun _ e => mul_eq_zero_of_right _ (T.act_zero e)
    rw [zero_smul, add_zero] at sum
    --> sum : ∑ t ∈ span T.states.rows ↑a, constants.exact (T.slice (T.byState t) / q.size) • (G.value (seed (part d p) (T.stored.states + T.slice (T.byState t))) * Tensor.edgeImage q T scales (G.probe T.stored.states d p) (T.slice (T.byState t)) (T.state (T.byState t))) = ∑ s ∈ range q.size, G.value (seed (part d p) (T.stored.states + s)) * Tensor.edgeImage q T scales (G.probe T.stored.states d p) s ↑a
    simp only [ok.contraction, h.mixes, ok.mixes, ok.sliceAt, ← sum]
    refine .summing _ (a.2.trans_eq ht.n.symm) fun t mem => ?_
    --> t : ℕ;  mem : t ∈ span T.states.rows ↑a  ⊢ (long)
    have lt := ((hT.states.divides.mem a a.2).1 mem).1
    --> lt : t < T.lines.count  ⊢ (long)
    have line := (hT.permuted t lt).1
    --> line : T.byState t < T.lines.count  ⊢ (long)
    exact ⟨hT.valid_constant one zero line, Tight.mul (hv.slice_probe ht hG hp (hT.line line).1) (hv.edge ht hG hm hp line) lt⟩
  --> ⊢ ∑ b, ((T.mat q.size)⁻¹ * (T.mat q.size)⁻¹) a b • ∑ s ∈ range q.size, … * Tensor.edgeImage q T scales (G.probe T.stored.states d p) s ↑b = ∑ s ∈ range q.size, G.value (seed (part d p) (T.stored.states + s)) * …
  · simp only [Tensor.inverse, ← sum_smul_smul _ (T.edge q scales _), ← Tensor.edgeImage_eq]
    --> ⊢ … = ∑ x ∈ range q.size, G.value (seed (part d p) (T.stored.states + x)) * ∑ x_1, ((T.mat q.size)⁻¹ * (T.mat q.size)⁻¹) a x_1 • Tensor.edgeImage q T scales (G.probe T.stored.states d p) x ↑x_1
    simp only [smul_sum, mul_sum, mul_smul_comm]
    --> ⊢ ∑ x, ∑ x_1 ∈ range q.size, … a x • (G.value (seed (part d p) (T.stored.states + x_1)) * Tensor.edgeImage q T scales (G.probe T.stored.states d p) x_1 ↑x) = ∑ x ∈ range q.size, ∑ x_1, … • (G.value (seed (part d p) (T.stored.states + x)) * …)
    exact sum_comm

end FieldValues.Ok

lemma Orthogonal.norm {O : Mat} (h : Orthogonal n O) (z : ℕ → ℂ) : ∑ r ∈ range n, ‖∑ s ∈ range n, O r s • z s‖ ^ 2 = ∑ s ∈ range n, ‖z s‖ ^ 2 := by
  simp only [Complex.sq_norm, Complex.normSq_apply, Complex.re_sum, Complex.im_sum, Complex.smul_re, Complex.smul_im, smul_eq_mul, mul_comm (O _ _), sum_add_distrib,
    h.transpose.dot]

lemma Site.Ok.rotate (h : q.Ok) (hr : r < q.size) (t : ℕ → ℂ) : ∑ s ∈ range q.size, q.product q.near.rotation q.far.rotation r s • ∑ r ∈ range q.size, q.Q r s • t r =
    ∑ i ∈ range q.nodes, chol i (r / q.leaves) • ∑ j ∈ range q.leaves, chol j (r % q.leaves) • t (i * q.leaves + j) := by
  have undo {gate : Gate} {n w O k} (ok : gate.Ok n w O) (orth : Orthogonal n O) (le : n ≤ w) (hk : k < n) (i) : chol i k = ∑ l ∈ range n, gate.mat i l * O k l := by
    rw [sum_ext fun l hl => by rw [ok.mat_eq (hl.trans_le le), if_pos hl]]
    --> ⊢ chol i k = ∑ i_1 ∈ range n, (∑ j ∈ range n, chol i j * O j i_1) * O k i_1
    simpa [hk] using (orth.dot (chol i) fun j => if j = k then 1 else 0).symm
  obtain ⟨hi, hj⟩ := unpair_lt (h.size ▸ hr)
  --> hi : r / q.leaves < q.nodes;  hj : r % q.leaves < q.leaves
  simp only [smul_sum, smul_smul]
  --> ⊢ ∑ x ∈ range q.size, ∑ x_1 ∈ range q.size, (q.product q.near.rotation q.far.rotation r x * q.Q x_1 x) • t x_1 = ∑ x ∈ range q.nodes, ∑ x_1 ∈ range q.leaves, (chol x (r / q.leaves) * chol x_1 (r % q.leaves)) • t (x * q.leaves + x_1)
  rw [sum_comm]
  --> ⊢ ∑ y ∈ range q.size, ∑ x ∈ range q.size, (… * q.Q y x) • t y = …
  simp only [← sum_smul, h.sum_slices (M := ℝ)]
  --> ⊢ ∑ x ∈ range q.size, (∑ j ∈ range q.leaves, ∑ l ∈ range q.nodes, q.product q.near.rotation q.far.rotation r (j * q.nodes + l) * q.Q x (j * q.nodes + l)) • t x = …
  rw [h.size, sum_pairs]
  --> ⊢ ∑ i ∈ range q.nodes, ∑ j ∈ range q.leaves, (∑ j_1 ∈ range q.leaves, ∑ l ∈ range q.nodes, q.product q.near.rotation q.far.rotation r (j_1 * q.nodes + l) * q.Q (i * q.leaves + j) (j_1 * q.nodes + l)) • t (i * q.leaves + j) = …
  refine sum_ext fun i _ => sum_ext fun j lt => congrArg (· • _) ?_
  --> i : ℕ;  x✝ : i < q.nodes;  j : ℕ;  lt : j < q.leaves
  --> ⊢ ∑ j_1 ∈ range q.leaves, … = chol i (r / q.leaves) * chol j (r % q.leaves)
  rw [undo h.near h.nearOrthogonal le_rfl hi, undo h.far h.farOrthogonal h.narrow hj, sum_mul_sum, sum_comm]
  --> ⊢ ∑ y ∈ range q.nodes, ∑ x ∈ range q.leaves, q.product q.near.rotation q.far.rotation r (x * q.nodes + y) * q.Q (i * q.leaves + j) (x * q.nodes + y) = ∑ i_1 ∈ range q.nodes, ∑ j_1 ∈ range q.leaves, q.near.mat i i_1 * q.near.rotation (r / q.leaves) i_1 * (q.far.mat j j_1 * q.far.rotation (r % q.leaves) j_1)
  exact sum_ext fun l hl => sum_ext fun _ _ => by simp only [Q, product, divmod hl, divmod lt]; /-> l : ℕ;  hl : l < q.nodes;  x✝ : x✝¹ < q.leaves  ⊢ q.near.rotation (r / q.leaves) l * q.far.rotation (r % q.leaves) x✝¹ * (q.near.mat i l * q.far.mat j x✝¹) = q.near.mat i l * q.near.rotation (r / q.leaves) l * (q.far.mat j x✝¹ * q.far.rotation (r % q.leaves) x✝¹) -/ ring

lemma couple_lt (p : ℕ) : earlier p < PROBES ∧ later p < PROBES := by unfold earlier later otherProbe; /-> ⊢ min (p % 7) ((p + 1 + p / 7) % 7) < 7 ∧ max (p % 7) ((p + 1 + p / 7) % 7) < 7 -/ omega

structure EdgeConstants (constants : Numbers) (k1 k2 : ℝ) : Prop where
  one : constants.Has 0 1
  zero : constants.Has 1 0
  cubic : constants.Has 2 (-2 * k1)
  quadratic : constants.Has 3 (-k2)

section
variable (q T scales k1 k2) (plan : TreePlan)

def TreePlan.cube (r : ℕ) := plan.middle.half q T scales plan.outer r + (plan.middle.half q T scales plan.outer r)ᵀ

def TreePlan.square (r : ℕ) := (ofRows (plan.outer.U q T scales r))ᵀ * ofRows (plan.outer.U q T scales r)

def Tensor.cubic (cube : ℕ → Matrix (Fin χ) (Fin χ) ℝ) (s : ℕ) :=
  ∑ r ∈ range q.size, q.Q r s • q.weights.exact r • cube r + (-2 * k1) • ((T.edge q scales s)ᵀ * (T.mat q.size * T.D scales))

def Tensor.quadratic (square : ℕ → Matrix (Fin χ) (Fin χ) ℝ) (t s : ℕ) :=
  ∑ r ∈ range q.size, q.Q r s • q.Q r t • q.weights.exact r • square r + (-k2) • ((T.edge q scales s)ᵀ * T.inverse q scales t)
end

lemma EdgePlan.Ok.rows {plan : EdgePlan} (ok : plan.Ok q T m constants tuning) : plan.columns.rows = q.size + q.size := by
  simp only [ok.columns, ok.cubic, ok.weighted, above, beside, summing]

namespace EdgeTrial.Ok
variable {v : EdgeTrial} {plan : EdgePlan} {W : ℕ → Mat} (h : v.Ok G q T m plan (fun test => uncertainty plan.last.ranges (plan.weight test)) W d)
  (ok : plan.Ok q T m constants tuning) (hm : m.Good q T ε) (hp : p < COUPLES)
include h ok hm hp

lemma rotated {t u : ℕ → ℂ} (hk : k < 2) (ht : ∀ r < q.size, Close plan.inField (joinValues q.size v.sums.values v.products) p (k * q.size + r) (t r))
    (hu : ∀ s < q.size, Close plan.sums.ranges v.sums.values p ((2 + k) * q.size + s) (u s)) (hr : r < q.size) :
    plan.lastTerms.terms.Row (joinValues plan.first.ranges.size v.first.values v.first.values) p (k * q.size + r)
      (∑ s ∈ range q.size, q.product q.near.rotation q.far.rotation r s • (∑ r ∈ range q.size, q.Q r s • t r + u s)) := by
  have hq := hm.tensor.site
  --> hq : q.Ok
  obtain ⟨-, nodes, -, leaves, -⟩ := hq.sizes
  --> nodes : q.nodes ≤ 256;  leaves : q.leaves ≤ 256
  obtain ⟨hi, hj⟩ := unpair_lt (hq.size ▸ hr)
  --> hi : r / q.leaves < q.nodes;  hj : r % q.leaves < q.leaves
  simp only [smul_add, sum_add_distrib, hq.rotate hr]
  --> ⊢ plan.lastTerms.terms.Row … p (k * q.size + r) (∑ i ∈ range q.nodes, chol i (r / q.leaves) • ∑ j ∈ range q.leaves, chol j (r % q.leaves) • t (i * q.leaves + j) + ∑ x ∈ range q.size, q.product q.near.rotation q.far.rotation r x • u x)
  rw [hq.product_smul]
  --> ⊢ plan.lastTerms.terms.Row … p (k * q.size + r) (… + ∑ j ∈ range q.leaves, q.far.rotation (r % q.leaves) j • ∑ l ∈ range q.nodes, q.near.rotation (r / q.leaves) l • u (j * q.nodes + l))
  have leaf : (k * q.size + r) % q.leaves = r % q.leaves := by rw [hq.size, ← mul_assoc, Nat.mul_add_mod_self_right]
  refine ok.lastTerms.row (.add (.dense (pair_lt hk hr) ?_ ?_) (.dense (pair_lt hk hr) ?_ ?_)) <;> simp only [ok.node, divmod hr, leaf] <;> intro i lt
  --> i : ℕ;  lt : i < q.nodes  ⊢ (plan.factors.row 0 (r / q.leaves)).Has i (chol i (r / q.leaves))
  · exact ok.factors.has 0 (by omega) (by omega)
  --> i : ℕ;  lt : i < q.nodes
  --> ⊢ Close plan.first.ranges v.first.values p (k * q.size + (i * q.leaves + r % q.leaves)) (∑ j ∈ range q.leaves, …)
  · refine (h.first.tight ok.first hp (ok.firstTerms.row (.top (.blockwise ((pair_lt (pair_lt hk lt) hj).trans_eq ?_) hj (fun _ _ => ok.factors.has 0 (by omega) (by omega))
      fun j hj => (ht _ (hq.size ▸ pair_lt lt hj)).move ?_)))).close.move ?_ <;> rw [hq.size] <;> ring
  --> i : ℕ;  lt : i < q.leaves
  --> ⊢ (plan.factors.row 2 (r % q.leaves)).Has i (q.far.rotation (r % q.leaves) i)
  · exact ok.factors.has 2 (by omega) (by omega)
  --> i : ℕ;  lt : i < q.leaves
  --> ⊢ Close plan.first.ranges v.first.values p ((2 + k) * q.size + (i * q.nodes + r / q.leaves)) (∑ l ∈ range q.nodes, q.near.rotation (r / q.leaves) l • u (i * q.nodes + l))
  · refine (h.first.tight ok.first hp (ok.firstTerms.row (.bottom (.blockwise ((pair_lt (pair_lt hk lt) hi).trans_eq ?_) hi (fun _ _ => ok.factors.has 1 (by omega) (by omega))
      fun j hj => (hu _ ((pair_lt lt hj).trans_eq ?_)).move ?_)))).close.move ?_ <;> simp only [blockwise, dense, hq.size] <;> ring

lemma within {t u : ℕ → ℂ} (hk : k < 2) (ht : ∀ r < q.size, Close plan.inField (joinValues q.size v.sums.values v.products) p (k * q.size + r) (t r))
    (hu : ∀ s < q.size, Close plan.sums.ranges v.sums.values p ((2 + k) * q.size + s) (u s)) :
    ∑ s ∈ range q.size, ‖∑ r ∈ range q.size, q.Q r s • t r + u s‖ ^ 2 < v.limit k p := by
  have within := h.last.within ok.last hp (h.small k hk p hp) (w := fun r => if r / q.size = k then 1 else 0)
    (z := fun r => ∑ s ∈ range q.size, q.product q.near.rotation q.far.rotation (r % q.size) s • (∑ r ∈ range q.size, q.Q r s • t r + u s)) (fun r => ?_) fun r _ ne => ?_
  --> within : ∑ r ∈ range plan.lastTerms.terms.rows.count, ‖(if r / q.size = k then 1 else 0) • ∑ s ∈ range q.size, q.product q.near.rotation q.far.rotation (r % q.size) s • (∑ r ∈ range q.size, q.Q r s • t r + u s)‖ ^ 2 < v.limit k p
  · rw [ok.lastTerms.terms, ok.lastTerms.chosen.kept.divides.count_eq] at within
    --> within : ∑ r ∈ range (beside (dense q.nodes (2 * q.size) (fun r => plan.factors.row 0 (plan.node r)) plan.first.ranges fun r i => r / q.size * q.size + (i * q.leaves + r % q.leaves)) (dense q.leaves (2 * q.size) (fun r => plan.factors.row 2 (r % q.leaves)) plan.first.ranges fun r h => (2 + r / q.size) * q.size + (h * q.nodes + plan.node r))).rows, … < v.limit k p
    refine Eq.trans_lt (((sum_pairs 2 q.size _).trans ((sum_only hk fun i _ ne => sum_vanish fun r hr => ?_).trans
      ((sum_ext fun r hr => ?_).trans (hm.tensor.site.orthogonal.norm _)))).symm) within
    --> i : ℕ;  x✝ : i < 2;  ne : i ≠ k;  r : ℕ;  hr : r < q.size
    --> ⊢ ‖(if (i * q.size + r) / q.size = k then 1 else 0) • ∑ s ∈ range q.size, q.product q.near.rotation q.far.rotation ((i * q.size + r) % q.size) s • (∑ r ∈ range q.size, q.Q r s • t r + u s)‖ ^ 2 = 0
    · simp [(divmod hr i).1, ne]
    --> r : ℕ;  hr : r < q.size
    --> ⊢ ‖(if (k * q.size + r) / q.size = k then 1 else 0) • ∑ s ∈ range q.size, q.product q.near.rotation q.far.rotation ((k * q.size + r) % q.size) s • (∑ r ∈ range q.size, q.Q r s • t r + u s)‖ ^ 2 = ‖∑ s ∈ range q.size, q.product q.near.rotation q.far.rotation r s • (∑ r ∈ range q.size, q.Q r s • t r + u s)‖ ^ 2
    · simp only [divmod hr, if_true, one_smul]
  --> r : ℕ  ⊢ Lev 1 (plan.weight k r) (if r / q.size = k then 1 else 0)
  · rw [ok.weight]
    --> ⊢ Lev 1 (if r / q.size = k then 8192 else 0) (if r / q.size = k then 1 else 0)
    split_ifs
    --> h✝ : r / q.size = k  ⊢ Lev 1 8192 1
    exacts [(Lev.number 1 0).mono, .zero]
  --> r : ℕ;  x✝ : r < plan.lastTerms.terms.rows.count;  ne : (if r / q.size = k then 1 else 0) ≠ 0
  --> ⊢ plan.lastTerms.terms.Row (joinValues plan.first.ranges.size v.first.values v.first.values) p r (∑ s ∈ range q.size, q.product q.near.rotation q.far.rotation (r % q.size) s • (∑ r ∈ range q.size, q.Q r s • t r + u s))
  · simpa only [← (ite_ne_right_iff.1 ne).1, Nat.div_add_mod'] using h.rotated ok hm hp hk ht hu (r.mod_lt hm.tensor.site.sizes.2.2.2.2.1)

variable (hG : G.Ok) (hc : EdgeConstants constants k1 k2)
local notation "Φ" => form (Gaussian.probe G χ d (later p)) (Gaussian.probe G χ d (earlier p))
local notation "Δ" => Metric.scales m 1
include hG

lemma columns_eq (hr : r < q.size) : plan.columns.Row v.columns p r (q.weights.exact r • Φ (plan.tree.cube q T Δ r)) ∧
    plan.columns.Row v.columns p (q.size + r) (q.weights.exact r • Φ (plan.tree.square q T Δ r)) := by
  have outer {p k} (hp : p < PROBES) := h.tree.outer (k := k) ok.tree hG hm hp
  --> outer : ∀ {p k : ℕ}, p < 7 → k < plan.tree.outer.count → Tight plan.tree.far.ranges v.tree.far.values p k ((eval (G.probe T.stored.states d p)) (Outer.item q T Δ plan.tree.outer k))
  have cubic (f g : ℕ → ℕ) (hf : f p < PROBES) (hg : g p < PROBES) : plan.cubic.Row (timesValues ⟨COUPLES, f, g⟩ plan.cubes v.tree.far.values v.tree.inner.values) p r
      (q.weights.exact r • form (G.probe χ d (f p)) (G.probe χ d (g p)) (plan.tree.middle.half q T Δ plan.tree.outer r)) := by
    have e : form (G.probe χ d (f p)) (G.probe χ d (g p)) (plan.tree.middle.half q T Δ plan.tree.outer r) = _ :=
      .trans ?_ (ok.tree.middle.sum_leaf hm.tensor ok.tree.outer hr (eval (G.probe χ d (f p))) (eval (G.probe χ d (g p)))).symm
    · rw [e, smul_sum, ok.cubic, ok.weighted, ok.cubes]
      refine .summing _ hr fun a ha => ?_
      --> a : ℕ;  ha : a ∈ span plan.tree.middle.leaves.rows r  ⊢ (long)
      have lt := ((ok.tree.middle.leaves.divides.mem r hr).1 ha).1
      --> lt : a < plan.tree.middle.anchors.count  ⊢ (long)
      exact ⟨hm.tensor.site.weights r hr, Tight.mul (outer hf (ok.tree.middle.partnered a lt).1) (h.tree.middle ok.tree hG hm hg lt) lt⟩
    --> ⊢ … = ∑ a ∈ range T.stored.states, ∑ b ∈ range T.stored.states, doubled (plan.tree.middle.lower r) a b • ((eval (G.probe T.stored.states d (f p))) (Outer.U q T Δ plan.tree.outer r a) * (eval (G.probe T.stored.states d (g p))) (Outer.U q T Δ plan.tree.outer r b))
    · rw [Middle.half, Matrix.mul_assoc, form_mul]
      --> ⊢ ∑ a, (∑ b, ofRows (Outer.U q T Δ plan.tree.outer r) a b • G.probe T.stored.states d (f p) b) * ∑ c, ((doubled (plan.tree.middle.lower r)).fin T.stored.states * ofRows (Outer.U q T Δ plan.tree.outer r)) a c • G.probe T.stored.states d (g p) c = …
      simp only [← sum_smul_smul, sum_range, ← mul_smul_comm, ← mul_sum]
      --> ⊢ ∑ x, (∑ b, ofRows (Outer.U q T Δ plan.tree.outer r) x b • G.probe T.stored.states d (f p) b) * ∑ b, … T.stored.states x b • ∑ c, ofRows (Outer.U q T Δ plan.tree.outer r) b c • G.probe T.stored.states d (g p) c = ∑ i, … (Outer.U q T Δ plan.tree.outer r ↑i) * ∑ i_1, doubled (plan.tree.middle.lower r) ↑i ↑i_1 • … (Outer.U q T Δ plan.tree.outer r ↑i_1)
      rfl
  obtain ⟨early, late⟩ := couple_lt p
  --> early : earlier p < 7;  late : later p < 7
  have both := (cubic later earlier late early).add (cubic earlier later early late)
  rw [TreePlan.cube, map_add, smul_add, form_transpose, TreePlan.square, form_mul]
  simp only [ok.columns, h.columns, h.cubes, h.coupled, h.reversed, ok.cubic, ok.weighted, ok.squares] at both ⊢
  let φ (u) := eval (G.probe χ d (later p)) u * eval (G.probe χ d (earlier p)) u
  refine ⟨both.top, .bottom (.cast (.summing (fun k => φ (plan.tree.outer.item q T Δ k)) hr fun k hk => ?_)
    (smul_sum.symm.trans (congrArg (q.weights.exact r • ·) ((ok.tree.outer.sum_leaf hm.tensor hr φ (by simp [φ])).trans (sum_range _)))))⟩
  --> k : ℕ;  hk : k ∈ span plan.tree.outer.leaves.rows r
  --> ⊢ (repeated q.weights r).Valid k ∧ Close (times { size := plan.tree.outer.count, left := same, right := same } plan.tree.far.ranges plan.tree.far.ranges) (timesValues { size := 21, left := later, right := earlier } { size := plan.tree.outer.count, left := same, right := same } v.tree.far.values v.tree.far.values) p k (φ (Outer.item q T Δ plan.tree.outer k))
  have lt := ((ok.tree.outer.leaves.divides.mem r hr).1 hk).1
  --> lt : k < plan.tree.outer.count
  exact ⟨hm.tensor.site.weights r hr, Tight.mul (outer late lt) (outer early lt) lt⟩

include hc

lemma slices_eq (hs : s < q.size) : plan.slices.Row v.slices p s ((-2 * k1) • Φ ((T.edge q Δ s)ᵀ * (T.mat q.size * T.D Δ))) ∧
    plan.slices.Row v.slices p (q.size + s) ((-k2) • ∑ t ∈ range q.size, G.value (seed (part d (earlier p)) (χ + t)) * Φ ((T.edge q Δ s)ᵀ * T.inverse q Δ t)) := by
  obtain ⟨early, late⟩ := couple_lt p
  --> early : earlier p < 7;  late : later p < 7
  have slice {X x k c} (has : constants.Has k c) (index : ℕ → ℕ) {f : Fin χ → ℂ} (hf : ∀ a : Fin χ, Tight X x (earlier p) (index a) (f a)) :
      letI pairs := Pairing.mk T.lines.count same fun r => index (T.state r)
      (summing T.slices.rows q.size (times pairs plan.tree.edges.ranges X) fun _ => repeated constants k).Row (timesValues ⟨COUPLES, later, earlier⟩ pairs v.tree.edges.values x) p s
        (c • ∑ a, (∑ b, T.edge q Δ s a b • G.probe χ d (later p) b) * f a) := by
    obtain ⟨f, rfl⟩ := Fin.val_injective.surjective_comp_right f
    --> f : ℕ → ℂ
    --> hf : ∀ (a : Fin T.stored.states), Tight X x (earlier p) (index ↑a) ((fun g => g ∘ Fin.val) f a)
    --> ⊢ … … p s (c • ∑ a, … * (fun g => g ∘ Fin.val) f a)
    refine .cast (.summing (fun r => T.edgeImage q Δ (G.probe χ d (later p)) s (T.state r) * f (T.state r)) hs fun r hr => ?_) (smul_sum.symm.trans (congrArg₂ _ has.2 ?_))
    --> r : ℕ;  hr : r ∈ span T.slices.rows s
    --> ⊢ (repeated constants k).Valid r ∧ Close … … p r (Tensor.edgeImage q T Δ (G.probe T.stored.states d (later p)) s (T.state r) * f (T.state r))
    · obtain ⟨lt, rfl⟩ := hm.tensor.in_slice hs.le hr
      --> lt : r < T.lines.count;  hs : T.slice r < q.size;  hr : r ∈ span T.slices.rows (T.slice r)
      --> ⊢ (repeated constants k).Valid r ∧ Close … … p r (Tensor.edgeImage q T Δ … (T.slice r) (T.state r) * f (T.state r))
      exact ⟨has.1, Tight.mul (h.tree.edge ok.tree hG hm late lt) (hf ⟨_, (hm.tensor.line lt).2⟩) lt⟩
    --> ⊢ ∑ x ∈ span T.slices.rows s, Tensor.edgeImage q T Δ (G.probe T.stored.states d (later p)) s (T.state x) * f (T.state x) = …
    · rw [hm.tensor.sum_slice hs.le (fun a => T.edgeImage q Δ _ s a * f a) fun _ _ e => mul_eq_zero_of_left (T.act_zero e) _, sum_range]
      --> ⊢ ∑ i, Tensor.edgeImage q T Δ … s ↑i * f ↑i = …
      simp only [Tensor.edgeImage_eq, Function.comp]
  simp only [ok.slices, h.slices, h.coupled, ok.bySlice, ok.corners, ok.inverses, form_mul]
  refine ⟨.top (slice hc.cubic _ fun a => (h.tree.corner ok.tree hG hm early a.2).cast (T.image_eq _ a)),
    .bottom ((slice hc.quadratic id (h.fields.inverse_eq ok.fields h.tree ok.tree hG hm early hc.one hc.zero)).cast (congrArg _ ?_))⟩
  simp only [mul_sum (range _), mul_left_comm _ (G.value _), sum_comm (t := range _), ← mul_sum univ]

theorem cubic : ∑ s ∈ range q.size, ‖Φ (T.cubic q k1 Δ (plan.tree.cube q T Δ) s)‖ ^ 2 < v.limit 0 p := by
  simp only [Tensor.cubic, map_add, map_sum, map_smul]
  --> ⊢ ∑ x ∈ range q.size, ‖∑ x_1 ∈ range q.size, q.Q x_1 x • q.weights.exact x_1 • … (TreePlan.cube q T Δ plan.tree x_1) + (-2 * k1) • (form (G.probe T.stored.states d (later p)) (G.probe T.stored.states d (earlier p))) ((Tensor.edge q T Δ x)ᵀ * (T.mat q.size * T.D Δ))‖ ^ 2 < v.limit 0 p
  refine h.within ok hm hp two_pos (fun r hr => ?_) fun s hs => (h.sums.tight ok.sums hp (ok.sumTerms.row (h.slices_eq ok hm hp hG hc hs).1.bottom)).close.move (by rw [ok.rows]; /-> s : ℕ;  hs : s < q.size  ⊢ q.size + q.size + s = (2 + 0) * q.size + s -/ omega)
  --> r : ℕ;  hr : r < q.size
  --> ⊢ Close plan.inField (joinValues q.size v.sums.values v.products) p (0 * q.size + r) (q.weights.exact r • … (TreePlan.cube q T Δ plan.tree r))
  rw [ok.inField, zero_mul, zero_add]
  --> ⊢ Close (join (leading q.size plan.sums.ranges) (times plan.products plan.sums.ranges plan.fields.field.ranges)) … p r …
  exact ((h.sums.tight ok.sums hp (ok.sumTerms.row (h.columns_eq ok hm hp hG hr).1.top)).close.leading hr).left

theorem quadratic : ∑ s ∈ range q.size, ‖∑ t ∈ range q.size, G.value (seed (part d (earlier p)) (χ + t)) * Φ (T.quadratic q k2 Δ (plan.tree.square q T Δ) t s)‖ ^ 2 < v.limit 1 p := by
  refine Eq.trans_lt (sum_ext fun s _ => congrArg (‖·‖ ^ 2) ?_) (h.within ok hm hp one_lt_two
    (t := fun r => q.weights.exact r • Φ (plan.tree.square q T Δ r) * ∑ t ∈ range q.size, q.Q r t • G.value (seed (part d (earlier p)) (χ + t))) (fun r hr => ?_)
    fun s hs => (h.sums.tight ok.sums hp (ok.sumTerms.row (h.slices_eq ok hm hp hG hc hs).2.bottom)).close.move (by rw [ok.rows]; /-> s : ℕ;  hs : s < q.size  ⊢ q.size + q.size + (q.size + s) = (2 + 1) * q.size + s -/ omega))
  --> s : ℕ;  x✝ : s < q.size  ⊢ (long)
  · simp only [Tensor.quadratic, map_add, map_sum, map_smul, mul_add, sum_add_distrib, Complex.real_smul, mul_sum]
    exact congrArg₂ _ (sum_comm.trans (sum_ext fun _ _ => sum_ext fun _ _ => by ring)) (sum_ext fun _ _ => by ring)
  --> r : ℕ;  hr : r < q.size
  --> ⊢ Close plan.inField (joinValues q.size v.sums.values v.products) p (1 * q.size + r) (q.weights.exact r • … (TreePlan.square q T Δ plan.tree r) * ∑ t ∈ range q.size, q.Q r t • G.value (seed (part d (earlier p)) (T.stored.states + t)))
  · rw [ok.inField, h.products, ok.products, one_mul]
    --> ⊢ Close (join (leading q.size plan.sums.ranges) (times { size := q.size, left := fun r => q.size + r, right := same } plan.sums.ranges plan.fields.field.ranges)) (joinValues q.size v.sums.values (timesValues { size := 21, left := same, right := earlier } { size := q.size, left := fun r => q.size + r, right := same } v.sums.values v.fields.field.values)) p (q.size + r) …
    exact .right (Tight.mul (h.sums.tight ok.sums hp (ok.sumTerms.row (h.columns_eq ok hm hp hG hr).2.top))
      (h.fields.field_eq ok.fields h.tree ok.tree hG hm (couple_lt p).1 hr) hr)

end EdgeTrial.Ok

end
end Check

end

section -- T.Cyl



/-! The free energy from the variances and gaps of the three narrowest strips. -/
namespace Ising
open Finset Matrix Filter
noncomputable section
set_option maxHeartbeats 200000
set_option autoImplicit false

variable {ι S χ : Type} [Fintype ι] [DecidableEq ι] [Fintype S] [DecidableEq S] [Fintype χ] [DecidableEq χ] {n : ℕ} [NeZero n]
  {Q : Matrix (ι → Sp) S ℝ} {w : (ι → Sp) → ℝ} {G : Finset (ι → Sp)} {F : S → Matrix χ χ ℝ} {C : Matrix χ χ ℝ} {κ : ℝ} {hF : ∀ s, (F s)ᵀ = F s}

variable (Q w F n) in
def cylS : Spectrum := spec (rowT_symm Q w (n := n)) (mps n F)

lemma cylS_nn (hQ : Q * Qᵀ = KK ι) (hw : ∀ c, 0 ≤ w c) (i) : 0 ≤ (cylS n Q w F).t i :=
  (eig (rowT_symm Q w (n := n))).nn (fun x => by
    --> ⊢ 0 ≤ qf (rowT Q w n) x
    rw [rowT, ← Matrix.mul_assoc, qf_conj, qf_diag, hQ]
    --> ⊢ 0 ≤ ∑ i, (piM (Fin n) Q *ᵥ x) i ^ 2 * rowW (KK ι) w n i
    simp only [rowW, chain, KK, of_apply]
    --> ⊢ 0 ≤ ∑ i, (piM (Fin n) Q *ᵥ x) i ^ 2 * ∏ i_1, w (i i_1) * kk (id (i i_1) + i (i_1 + 1))
    exact sum_nonneg fun _ _ => mul_nonneg (sq_nonneg _) (prod_nonneg fun _ _ => mul_nonneg (hw _) (kk_nn _))) i

lemma cylS_Y (hQ : Q * Qᵀ = KK ι) (m : ℕ) [NeZero m] : (cylS n Q w F).Y m = Zt (KK ι) w n m := by rw [cylS, spec_Y, ← hQ, Zt_eq_trace]

lemma cylS_pow_le (hQ : Q * Qᵀ = KK ι) (hw : ∀ c, 0 ≤ w c) (m : ℕ) [NeZero m] (i) : (cylS n Q w F).t i ^ m ≤ Zt (KK ι) w n m := by
  rw [← cylS_Y hQ (F := F)]; /-> ⊢ (cylS n Q w F).t i ^ m ≤ (cylS n Q w F).Y m -/ exact le_sum ((cylS n Q w F).t · ^ m) (fun i => pow_nonneg (cylS_nn hQ hw i) _) i

lemma Zt_le_of (hQ : Q * Qᵀ = KK ι) (hw : ∀ c, 0 ≤ w c) (m : ℕ) [NeZero m] {f : ℝ} (h : ∀ i, (cylS n Q w F).t i ≤ Real.exp f) :
    Zt (KK ι) w n m ≤ Real.exp (n * Fintype.card S + m * f) := by
  grw [← cylS_Y hQ (F := F), Spectrum.Y, sum_le_card_nsmul _ _ _ fun i _ => pow_le_pow_left₀ (cylS_nn hQ hw i) (h i) m,
    Real.exp_add, Real.exp_nat_mul, Real.exp_nat_mul, nsmul_eq_mul, show #(univ : Finset (cylS n Q w F).I) = _ from Fintype.card_pi_const S n, Nat.cast_pow]
  --> ⊢ ↑(Fintype.card S) ^ n * Real.exp f ^ m ≤ Real.exp ↑(Fintype.card S) ^ n * Real.exp f ^ m
  gcongr; /-> ⊢ ↑(Fintype.card S) ≤ Real.exp ↑(Fintype.card S) -/ linarith [Real.add_one_le_exp (Fintype.card S)]

lemma ZC_scale (k0 : 0 < κ) (n : ℕ) : ZC (Sq n) w = Zt (KK ι) (w · / κ) (2 * n + 2) (2 * n + 2) * Real.exp (ar n * Real.log κ) := by
  rw [← card_Sq, Real.exp_nat_mul, Real.exp_log k0, ← ZC_eq_Zt, ← ZC_smul]; /-> ⊢ ZC (Sq n) w = ZC (Tor (2 * n + 2) (2 * n + 2)) fun s => w s / κ * κ -/ simp [k0.ne']

lemma freeUB_of_cyl (hQ : Q * Qᵀ = KK ι) (hw : Weight w) (k0 : 0 < κ) {f : ℝ} (h : ∀ i, (cylS n Q (w · / κ) F).t i ≤ 1 + n * f) :
    FreeUB w (Real.log κ + f) := fun ε hε => by
  --> ⊢ ∀ᶠ (n : ℕ) in atTop, ZC (Sq n) w ≤ Real.exp ((Real.log κ + f + ε) * ar n)
  have w0 (c) := div_nonneg (hw.nn c) k0.le
  --> w0 : ∀ (c : ι → Sp), 0 ≤ w c / κ
  filter_upwards [ev_le (Fintype.card S) hε] with m hm
  --> m : ℕ;  hm : ↑(Fintype.card S) ≤ ε * (↑m + 1)  ⊢ ZC (Sq m) w ≤ Real.exp ((Real.log κ + f + ε) * ar m)
  have : ∀ i, (cylS (2 * m + 2) Q (w · / κ) F).t i ≤ Real.exp (Fintype.card S + (2 * m + 2) * f) := fun i => by
    --> i : (cylS (2 * m + 2) Q (fun x => w x / κ) F).I
    --> ⊢ (cylS (2 * m + 2) Q (fun x => w x / κ) F).t i ≤ Real.exp (↑(Fintype.card S) + (2 * ↑m + 2) * f)
    refine le_of_pow_le_pow_left₀ (NeZero.ne n) (Real.exp_nonneg _) ?_
    --> ⊢ (cylS (2 * m + 2) Q (fun x => w x / κ) F).t i ^ n ≤ Real.exp (↑(Fintype.card S) + (2 * ↑m + 2) * f) ^ n
    grw [cylS_pow_le hQ w0, Zt_swap, Zt_le_of hQ w0 _ fun i => (h i).trans ((add_comm _ _).trans_le (Real.add_one_le_exp _)),
      ← Real.exp_nat_mul, Real.exp_le_exp]
    --> ⊢ ↑n * ↑(Fintype.card S) + ↑(2 * m + 2) * (↑n * f) ≤ ↑n * (↑(Fintype.card S) + (2 * ↑m + 2) * f)
    push_cast; /-> ⊢ ↑n * ↑(Fintype.card S) + (2 * ↑m + 2) * (↑n * f) ≤ ↑n * (↑(Fintype.card S) + (2 * ↑m + 2) * f) -/ linarith
  grw [ZC_scale k0, Zt_le_of hQ w0 _ this, ← Real.exp_add, hm, Real.exp_le_exp, ar]
  --> ⊢ ↑(2 * m + 2) * (ε * (↑m + 1)) + ↑(2 * m + 2) * (ε * (↑m + 1) + (2 * ↑m + 2) * f) + 4 * (↑m + 1) ^ 2 * Real.log κ ≤ (Real.log κ + f + ε) * (4 * (↑m + 1) ^ 2)
  push_cast; /-> ⊢ (2 * ↑m + 2) * (ε * (↑m + 1)) + (2 * ↑m + 2) * (ε * (↑m + 1) + (2 * ↑m + 2) * f) + 4 * (↑m + 1) ^ 2 * Real.log κ ≤ … -/ linarith

variable (Q w C hF) in
structure Normal : Prop where
  gram : Q * Qᵀ = KK ι
  symm : Cᵀ = C
  z00 : (strip Q w C hF 0 0).Z 0 = 1
  z01 : (strip Q w C hF 0 0).Z 1 = 1
  z11 : (strip Q w C hF 1 0).Z 1 = 1

lemma Normal.top0 (N : Normal Q w C hF) {ρ : ℝ} {i} (g : (strip Q w C hF 0 0).Gap i ρ) (h : ρ < 1) :
    ρ ≤ (strip Q w C hF 0 0).t i ∧ (strip Q w C hF 0 0).t i ≤ 1 + ((strip Q w C hF 0 0).Z 2 - 1) / (1 - ρ) :=
  g.top_le (by simp [N.z00]) (by simpa [N.z00, N.z01]) (by simp [N.z00, N.z01, add_mul, (sub_pos.2 h).ne'])

theorem Normal.freeLB (N : Normal Q (w · / κ) C hF) (hw : Weight w) (k0 : 0 < κ) {ρ δ : ℝ} {i} (g : (strip Q (w · / κ) C hF 0 0).Gap i ρ)
    (ρ0 : 0 ≤ ρ) (ρ1 : ρ < 1) (h : (strip Q (w · / κ) C hF 0 0).Z 2 ≤ 1 + δ * (1 - ρ)) : FreeLB w (Real.log κ - δ) := fun ε hε => by
  --> ⊢ ∀ᶠ (n : ℕ) in atTop, Real.exp ((Real.log κ - δ - ε) * ar n) ≤ ZC (Sq n) w
  have w0 (c) := div_nonneg (hw.nn c) k0.le
  --> w0 : ∀ (c : ι → Sp), 0 ≤ w c / κ
  have z10 := (strip_symm Q _ hF N.symm 1 0 0 0).trans N.z01
  --> z10 : (strip Q (fun x => w x / κ) C hF 1 0).Z (0 + 0) = 1
  obtain ⟨j, hj⟩ := (strip Q (w · / κ) C hF 1 0).exists_ge (a := 1) (by simp [z10]) (by simp [z10, N.z11])
  --> j : (strip Q (fun x => w x / κ) C hF 1 0).I;  hj : 1 ≤ (strip Q (fun x => w x / κ) C hF 1 0).t j
  have t := N.top0 g ρ1
  --> t : ρ ≤ (strip Q (fun x => w x / κ) C hF 0 0).t i ∧ (strip Q (fun x => w x / κ) C hF 0 0).t i ≤ 1 + ((strip Q (fun x => w x / κ) C hF 0 0).Z 2 - 1) / (1 - ρ)
  grw [h, add_sub_cancel_left, mul_div_cancel_right₀ _ (sub_pos.2 ρ1).ne', add_comm, Real.add_one_le_exp] at t
  swap; /-> a✝ : ρ ≤ (strip Q (fun x => w x / κ) C hF 0 0).t i  ⊢ 0 ≤ 1 - ρ -/ linarith
  --> t : ρ ≤ (strip Q (fun x => w x / κ) C hF 0 0).t i ∧ (strip Q (fun x => w x / κ) C hF 0 0).t i ≤ Real.exp δ
  filter_upwards [ev_le (Fintype.card (strip Q (w · / κ) C hF 0 0).I) hε] with n hn
  --> n : ℕ;  hn : ↑(Fintype.card (strip Q (fun x => w x / κ) C hF 0 0).I) ≤ ε * (↑n + 1)
  have en : Even (2 * n + 2) := by grind
  obtain ⟨k, hk⟩ := (cylS (2 * n + 2) Q (w · / κ) F).exists_ge (a := Real.exp (-(2 * n + 2) * (δ + ε)))
    (by
      --> ⊢ 0 < (cylS (2 * n + 2) Q (fun x => w x / κ) F).Z 0
      rw [cylS, spec_Z, ← strip_Y Q _ hF (C := C) 0 0]
      --> ⊢ 0 < (strip Q (fun x => w x / κ) C hF 0 0).Y (2 * n + 2)
      obtain ⟨j, hj⟩ := (strip Q (w · / κ) C hF 0 0).exists_ge (a := 1) (by simp [N.z00]) (by simp [N.z00, N.z01])
      --> hj✝ : 1 ≤ (strip Q (fun x => w x / κ) C hF 1 0).t j✝;  j : (strip Q (fun x => w x / κ) C hF 0 0).I
      --> hj : 1 ≤ (strip Q (fun x => w x / κ) C hF 0 0).t j
      exact lt_of_lt_of_le (by positivity) (Spectrum.le_Y _ en j))
    (by
      --> ⊢ Real.exp (-(2 * ↑n + 2) * (δ + ε)) * (cylS (2 * n + 2) Q (fun x => w x / κ) F).Z 0 ≤ (cylS (2 * n + 2) Q (fun x => w x / κ) F).Z 1
      rw [cylS, spec_Z, spec_Z, ← strip_Y Q _ hF (C := C) 0 0, ← strip_Y Q _ hF (C := C) 1 0]
      --> ⊢ Real.exp (-(2 * ↑n + 2) * (δ + ε)) * (strip Q (fun x => w x / κ) C hF 0 0).Y (2 * n + 2) ≤ (strip Q (fun x => w x / κ) C hF 1 0).Y (2 * n + 2)
      grw [← Spectrum.le_Y _ en j, ← hj, Spectrum.Y, sum_le_card_nsmul _ _ _ fun j _ => g.abs_le ρ0 t j _, nsmul_eq_mul, card_univ, hn,
        ← Real.exp_nat_mul, (lt_add_one (ε * _)).le.trans (Real.add_one_le_exp _), ← Real.exp_add, ← Real.exp_add, one_pow, Real.exp_le_one_iff]
      --> ⊢ -(2 * ↑n + 2) * (δ + ε) + (ε * (↑n + 1) + ↑(2 * n + 2) * δ) ≤ 0
      push_cast; /-> ⊢ -(2 * ↑n + 2) * (δ + ε) + (ε * (↑n + 1) + (2 * ↑n + 2) * δ) ≤ 0 -/ linarith [mul_pos hε n.cast_add_one_pos])
  --> k : (cylS (2 * n + 2) Q (fun x => w x / κ) F).I
  --> hk : Real.exp (-(2 * ↑n + 2) * (δ + ε)) ≤ (cylS (2 * n + 2) Q (fun x => w x / κ) F).t k
  grw [ZC_scale k0, ← cylS_pow_le N.gram w0 _ k, ← hk, ← Real.exp_nat_mul, ← Real.exp_add, Real.exp_le_exp, ar]
  --> ⊢ (Real.log κ - δ - ε) * (4 * (↑n + 1) ^ 2) ≤ ↑(2 * n + 2) * (-(2 * ↑n + 2) * (δ + ε)) + 4 * (↑n + 1) ^ 2 * Real.log κ
  push_cast; /-> ⊢ … ≤ (2 * ↑n + 2) * (-(2 * ↑n + 2) * (δ + ε)) + 4 * (↑n + 1) ^ 2 * Real.log κ -/ linarith

variable (Q w G F κ) in
structure Aligned : Prop where
  poly : PolyFacts
  ground : Ground w G
  card : Fintype.card ι ≤ 16
  one : 1 ≤ κ
  vec : ∃ x, x ⬝ᵥ x = 1 ∧ ∀ σ, 0.9935 * kk σ ≤ (Q *ᵥ fun s => qf (F s) x) σ

lemma Aligned.pinned (A : Aligned Q w G F κ) (hQ : Q * Qᵀ = KK ι) (hF : ∀ s, (F s)ᵀ = F s) {L : ℕ} (T : Nice n (L + 2)) (hL : 4096 ≤ L) {s : ℝ}
    (hs : 4 / 3 * (n + 21) ≤ (L + 1) * s) : (cylS n Q (w · / κ) F).Pinned (0.75 ^ n / 40) s := by
  have k1 := A.one
  --> k1 : 1 ≤ κ
  refine ⟨cylS_nn hQ fun c => div_nonneg (A.ground.nn c) (by linarith), L + 1, by omega, ?_, ?_⟩
  swap
  --> ⊢ 8 * Real.exp (↑(L + 1) * (-s / 4)) ≤ 0.75 ^ n / 40
  · grw [show (L + 1 : ℕ) * (-s / 4) ≤ (n + 21 : ℕ) * -(1 / 3) by push_cast; linarith, Real.exp_nat_mul, Real.exp_neg, ← Real.add_one_le_exp, pow_add,
      show (1 / 3 + 1 : ℝ)⁻¹ = 0.75 by norm_num]
    --> ⊢ 8 * (0.75 ^ n * 0.75 ^ 21) ≤ 0.75 ^ n / 40
    linarith [show (0 : ℝ) ≤ 0.75 ^ n by positivity]
  --> ⊢ 0.75 ^ n / 40 * (cylS n Q (fun x => w x / κ) F).Y (L + 1 + 1) ≤ (cylS n Q (fun x => w x / κ) F).Z (L + 1)
  have e : rowT Q (w · / κ) n = (κ ^ n)⁻¹ • rowT Q w n := by
    rw [rowT, show rowW _ (w · / κ) n = (κ ^ n)⁻¹ • rowW (Q * Qᵀ) w n by ext; simp [rowW, chain, prod_mul_distrib]; /-> x✝ : Fin n → ι → Sp  ⊢ (∏ x, w (x✝ x)) / κ ^ n * ∏ x, (Q * Qᵀ) (x✝ x) (x✝ (x + 1)) = (κ ^ n)⁻¹ * ((∏ x, w (x✝ x)) * ∏ x, (Q * Qᵀ) (x✝ x) (x✝ (x + 1))) -/ ring]
    --> ⊢ (piM (Fin n) Q)ᵀ * (diagonal ((κ ^ n)⁻¹ • rowW (Q * Qᵀ) w n) * piM (Fin n) Q) = (κ ^ n)⁻¹ • rowT Q w n
    simp [rowT]
  rw [cylS, spec_Z, spec_Y, e, smul_pow, smul_pow, trace_smul, qf, smul_mulVec, dotProduct_smul, smul_eq_mul, smul_eq_mul, ← qf, mul_left_comm,
    ← Zt_eq_trace, hQ]
  --> ⊢ (κ ^ n)⁻¹ ^ (L + 1 + 1) * (0.75 ^ n / 40 * Zt (KK ι) w n (L + 1 + 1)) ≤ (κ ^ n)⁻¹ ^ (L + 1) * qf (rowT Q w n ^ (L + 1)) (mps n F)
  have := A.ground.ZC_pos (V := Tor n (L + 2))
  --> this : 0 < ZC (Tor n (L + 2)) w
  rw [ZC_eq_Zt] at this
  --> this : 0 < Zt (KK ι) w n (L + 2)
  refine mul_le_mul (pow_le_pow_of_le_one (by positivity) (inv_le_one_of_one_le₀ (one_le_pow₀ k1)) (by simp)) ?_ (by positivity) (by positivity)
  --> ⊢ 0.75 ^ n / 40 * Zt (KK ι) w n (L + 1 + 1) ≤ qf (rowT Q w n ^ (L + 1)) (mps n F)
  obtain ⟨x, x1, x2⟩ := A.vec
  --> x : χ → ℝ;  x1 : x ⬝ᵥ x = 1;  x2 : ∀ (σ : ι → Sp), 0.9935 * kk σ ≤ (Q *ᵥ fun s => qf (F s) x) σ
  grw [← pinch Q w hF T.em x x1, qf_rowT Q w fun s => qf (F s) x, hQ, pow_le_pow_left₀ (by norm_num) (show (0.75 : ℝ) ≤ 0.9935 * 0.9935 * 0.76 by norm_num),
    mul_pow, mul_div_assoc, mul_assoc, A.ground.pinning T A.card]
  --> ⊢ ((0.9935 * 0.9935) ^ n * qf (diagonal (rowW (KK ι) w n) * (piM (Fin n) (KK ι) * diagonal (rowW (KK ι) w n)) ^ L) fun r => ∏ i, kk (r i)) ≤ qf (diagonal (rowW (KK ι) w n) * (piM (Fin n) (KK ι) * diagonal (rowW (KK ι) w n)) ^ L) fun r => ∏ i, (Q *ᵥ fun s => qf (F s) x) (r i)
  have nn (L : ℕ) (a b) : 0 ≤ ((piM (Fin n) (KK ι) * diagonal (rowW (KK ι) w n)) ^ L) a b :=
    pow_apply_nonneg (fun a b => by rw [mul_diagonal, piM, of_apply]; exact mul_nonneg (prod_nonneg fun _ _ => kk_nn _) (A.ground.rowW_nn _)) _ _ _
  have le (r : Fin n → ι → Sp) := prod_le_prod (s := univ) (fun i _ => mul_nonneg (by norm_num) (kk_nn _)) fun i _ => x2 (r i)
  --> le : ∀ (r : Fin n → ι → Sp), ∏ i, 0.9935 * kk (r i) ≤ ∏ i, (Q *ᵥ fun s => qf (F s) x) (r i)
  have p (r : Fin n → ι → Sp) : 0 ≤ ∏ i, 0.9935 * kk (r i) := prod_nonneg fun i _ => mul_nonneg (by norm_num) (kk_nn _)
  simp only [qf_eq (_ * _), Finset.mul_sum, diagonal_mul]
  --> ⊢ ∑ x, ∑ i, (0.9935 * 0.9935) ^ n * (((∏ i, kk (x i)) * ∏ i_1, kk (i i_1)) * (rowW (KK ι) w n x * (… ^ L) x i)) ≤ ∑ x_1, ∑ x_2, ((∏ i, (Q *ᵥ fun s => qf (F s) x) (x_1 i)) * ∏ i, (Q *ᵥ fun s => qf (F s) x) (x_2 i)) * (rowW (KK ι) w n x_1 * (… ^ L) x_1 x_2)
  refine sum_le_sum fun a _ => sum_le_sum fun b _ => le_of_eq_of_le ?_
    (mul_le_mul_of_nonneg_right (mul_le_mul (le a) (le b) (p b) ((p a).trans (le a))) (mul_nonneg (A.ground.rowW_nn a) (nn L a b)))
  --> a : Fin n → ι → Sp;  x✝¹ : a ∈ univ;  b : Fin n → ι → Sp;  x✝ : b ∈ univ
  --> ⊢ (0.9935 * 0.9935) ^ n * (((∏ i, kk (a i)) * ∏ i, kk (b i)) * (rowW (KK ι) w n a * … a b)) = ((∏ i, 0.9935 * kk (a i)) * ∏ i, 0.9935 * kk (b i)) * (rowW (KK ι) w n a * … a b)
  simp only [prod_mul_distrib, Fin.prod_const, mul_pow]; /-> ⊢ 0.9935 ^ n * 0.9935 ^ n * … = (0.9935 ^ n * ∏ i, kk (a i)) * (0.9935 ^ n * ∏ i, kk (b i)) * … -/ ring

lemma nice_of (P : PolyFacts) {L : ℕ} (en : Even n) (eL : Even L) (m : ℕ) (hm : m ≤ n) (hL : m ≤ L) (h1 : (2 : ℝ) ^ 28 ≤ n * (L + 2))
    (h2 : 500 / (1.55 : ℝ) ^ m * (n * (L + 2)) ≤ 0.00012) : Nice n (L + 2) :=
  ⟨en, eL.add even_two, P, by simpa using h1, m, wide_tor hm (by omega), by simpa using h2⟩

structure Rates (n : ℕ) (ρ r δ D E : ℝ) : Prop where
  hn : Even n ∧ 80 ≤ n ∧ n ≤ 116
  hρ : 0 ≤ ρ ∧ ρ ≤ 0.6
  hr : 0 ≤ r ∧ r ≤ 0.69
  hδ : 1e-45 ≤ δ ∧ δ ≤ 1e-20
  hD : 0 ≤ D
  hv : 1.35e8 * (420 * δ + ρ ^ (n - 2) * D) ≤ r ^ n
  hE : 1.0001 * δ ≤ (1 - ρ) * ((1 - r) * E) ∧ E ≤ 30 * δ

theorem Normal.freeUB (N : Normal Q (w · / κ) C hF) (A : Aligned Q w G F κ) {ρ r δ D E m ρ0 ρ1 : ℝ} (P : Rates n ρ r δ D E) {i j}
    (g0 : (strip Q (w · / κ) C hF 0 0).Gap i ρ) (g2 : (strip Q (w · / κ) C hF 1 1).Gap j ρ)
    (y0 : (strip Q (w · / κ) C hF 0 0).Y 2 ≤ D) (y2 : (strip Q (w · / κ) C hF 1 1).Y 2 ≤ D)
    (z02 : (strip Q (w · / κ) C hF 0 0).Z 2 = 1 + ρ0) (z12 : (strip Q (w · / κ) C hF 1 0).Z 2 = 1 + ρ1) (h0 : ρ0 ≤ δ) (h1 : ρ1 ≤ δ)
    (hm : 0 ≤ m ∧ r + ρ - 1 ≤ m ∧ m ≤ ρ) (h2 : (strip Q (w · / κ) C hF 1 1).Z 2 - 2 * (1 + ρ1) + (1 + ρ0) + m * ρ0 ≤ δ) :
    FreeUB w (Real.log κ + (E + 3.6 * δ / 30)) := by
  obtain ⟨⟨en, n0, n1⟩, ⟨p0, p1⟩, ⟨r0, r1⟩, ⟨d0, d1⟩, D0, hv, E0, E1⟩ := P
  --> D0 : 0 ≤ D;  hv : 135e6 * (420 * δ + ρ ^ (n - 2) * D) ≤ r ^ n;  en : Even n;  n0 : 80 ≤ n
  --> n1 : n ≤ 116;  p0 : 0 ≤ ρ;  p1 : ρ ≤ 0.6;  r0 : 0 ≤ r;  r1 : r ≤ 0.69;  d0 : 1e-45 ≤ δ
  --> d1 : δ ≤ 1e-20;  E0 : 1.0001 * δ ≤ (1 - ρ) * ((1 - r) * E);  E1 : E ≤ 30 * δ
  let R (L) := strip Q (w · / κ) C hF L 0
  have sy := strip_symm Q (w · / κ) hF N.symm
  --> sy : ∀ (a b c d : ℕ), (strip Q (fun x => w x / κ) C hF a b).Z (c + d) = (strip Q (fun x => w x / κ) C hF c d).Z (a + b)
  have cy (n) [NeZero n] (L) : (cylS n Q (w · / κ) F).Z L = (R L).Y n := (spec_Z _ _ _).trans (strip_Y Q _ hF L 0).symm
  have v0 := (R 0).var_nn 1; have v1 := (R 1).var_nn 1
  --> v0 : 0 ≤ (R 0).Z 2 - (1 + 1) * (R 0).Z 1 + 1 * 1 * (R 0).Z 0
  --> v1 : 0 ≤ (R 1).Z 2 - (1 + 1) * (R 1).Z 1 + 1 * 1 * (R 1).Z 0
  rw [z02, N.z01, N.z00] at v0
  --> v0 : 0 ≤ 1 + ρ0 - (1 + 1) * 1 + 1 * 1 * 1
  rw [z12, N.z11, (sy 1 0 0 0).trans N.z01] at v1
  --> v1 : 0 ≤ 1 + ρ1 - (1 + 1) * 1 + 1 * 1 * 1
  replace v0 : 0 ≤ ρ0 := by linarith
  replace v1 : 0 ≤ ρ1 := by linarith
  have q0 : 0 < 1 - ρ := by linarith
  obtain ⟨e0, a0⟩ : ∃ e, e * (1 - ρ) = ρ0 := ⟨_, div_mul_cancel₀ _ q0.ne'⟩
  obtain ⟨e2, a2⟩ : ∃ e, e * (1 - ρ) = 1.0001 * δ - m * ρ0 + (1 - ρ) * (ρ1 - ρ0) := ⟨_, div_mul_cancel₀ _ q0.ne'⟩
  have b0 : 0 ≤ e0 ∧ e0 ≤ 3.6 * δ := by constructor <;> refine le_of_mul_le_mul_right ?_ q0 <;> nlinarith only [a0, v0, h0, p1]
  have b2 : 0 ≤ e2 ∧ e2 ≤ 3.6 * δ := by
    constructor <;> refine le_of_mul_le_mul_right ?_ q0 <;> nlinarith only [a2, v0, v1, h0, h1, p1, hm.1, hm.2.2]
  have t0 := g0.bounds p0 (N.top0 g0 (by linarith))
  --> t0 : ∀ (k : ℕ), (strip Q (fun x => w x / κ) C hF 0 0).Z k ≤ (strip Q (fun x => w x / κ) C hF 0 0).Z 0 * (1 + ((strip Q (fun x => w x / κ) C hF 0 0).Z 2 - 1) / (1 - ρ)) ^ k ∧ (strip Q (fun x => w x / κ) C hF 0 0).Y (k + 2) ≤ (1 + ((strip Q (fun x => w x / κ) C hF 0 0).Z 2 - 1) / (1 - ρ)) ^ (k + 2) + ρ ^ k * (strip Q (fun x => w x / κ) C hF 0 0).Y 2
  simp only [z02, add_sub_cancel_left, ← eq_div_of_mul_eq q0.ne' a0, N.z00, one_mul] at t0
  --> t0 : ∀ (k : ℕ), … ≤ (1 + e0) ^ k ∧ … ≤ (1 + e0) ^ (k + 2) + …
  have z20 := (sy 1 1 0 0).trans z02; have z21 := (sy 1 1 1 0).trans z12
  --> z20 : (strip Q (fun x => w x / κ) C hF 1 1).Z (0 + 0) = 1 + ρ0
  --> z21 : (strip Q (fun x => w x / κ) C hF 1 1).Z (1 + 0) = 1 + ρ1
  have t2 := g2.bounds p0 (g2.top_le (a := 1 + e2) (by rw [z20]; linarith) (by grw [z20, z21, p1]; linarith) (by
    --> ⊢ (strip Q (fun x => w x / κ) C hF 1 1).Z 2 - ρ * (strip Q (fun x => w x / κ) C hF 1 1).Z 1 ≤ (1 + e2) * ((strip Q (fun x => w x / κ) C hF 1 1).Z 1 - ρ * (strip Q (fun x => w x / κ) C hF 1 1).Z 0)
    have : e2 * (ρ * ρ0) ≤ 3.6 * δ * (0.6 * 1e-20) := mul_le_mul b2.2 (by grw [p1, h0, d1]) (by positivity) (by linarith)
    rw [z20, z21]; /-> ⊢ (strip Q (fun x => w x / κ) C hF 1 1).Z 2 - ρ * (1 + ρ1) ≤ (1 + e2) * (1 + ρ1 - ρ * (1 + ρ0)) -/ linarith [mul_nonneg b2.1 v1]))
  --> t2 : ∀ (k : ℕ), (strip Q (fun x => w x / κ) C hF 1 1).Z k ≤ (strip Q (fun x => w x / κ) C hF 1 1).Z 0 * (1 + e2) ^ k ∧ (strip Q (fun x => w x / κ) C hF 1 1).Y (k + 2) ≤ (1 + e2) ^ (k + 2) + ρ ^ k * (strip Q (fun x => w x / κ) C hF 1 1).Y 2
  have Y {R : Spectrum} {e : ℝ} (b : 0 ≤ e ∧ e ≤ 3.6 * δ) (y : R.Y 2 ≤ D) (h : R.Y (n - 2 + 2) ≤ (1 + e) ^ (n - 2 + 2) + ρ ^ (n - 2) * R.Y 2) :
      R.Y n ≤ 1 + (420 * δ + ρ ^ (n - 2) * D) := by
    rw [Nat.sub_add_cancel (by omega)] at h
    --> h : R.Y n ≤ (1 + e) ^ n + ρ ^ (n - 2) * R.Y 2
    grw [h, y, pow_le_lin b.1 b.2 (by linarith) (by norm_cast; omega), b.2, show (n : ℝ) ≤ 116 by norm_cast]; /-> ⊢ 1 + 116 * (3.6 * δ) + 0.1 * (3.6 * δ) + ρ ^ (n - 2) * D ≤ 1 + (420 * δ + ρ ^ (n - 2) * D) -/ linarith
  have S : Strips R n (3.6 * δ) e0 e2 (420 * δ + ρ ^ (n - 2) * D) r := {
    symm a b := sy a 0 b 0
    z00 := N.z00, z01 := N.z01, z11 := N.z11, e0_mem := b0, e2_mem := b2, v_le := hv
    z12 := z12.trans_le (by linarith)
    ε_mem := by constructor <;> linarith
    r_mem := ⟨r0, by linarith⟩
    n_mem := ⟨en, n0, by omega⟩
    Z0 k := (t0 k).1
    Z2 k := ((sy 2 0 k 0).trans (sy k 0 1 1)).trans_le ((t2 k).1.trans (mul_le_mul_of_nonneg_right (z20.trans_le (by linarith)) (pow_nonneg (by linarith) _)))
    Y0 := Y b0 y0 (t0 _).2
    Y2 := ((strip_Y Q _ hF 2 0).trans (strip_Y Q _ hF 1 1).symm).trans_le (Y b2 y2 (t2 _).2)
    v_ge := by grw [← D0, show (n : ℝ) ≤ 116 by norm_cast]; /-> ⊢ 116 * (3.6 * δ) ≤ 420 * δ + ρ ^ (n - 2) * 0 -/ linarith
    cyl := ⟨_, _, cy n, A.pinned N.gram hF (L := 3400000) (nice_of A.poly en (by decide) 80 n0 (by norm_num) (by grw [← n0]; /-> ⊢ 2 ^ 28 ≤ ↑80 * (↑3400000 + 2) -/ norm_num)
      (by grw [n1]; norm_num)) (by norm_num) (by grw [n1]; norm_num), by
        --> ⊢ 11e8 * (420 * δ + ρ ^ (n - 2) * D) ≤ 0.75 ^ n / 40
        grw [r1] at hv
        --> hv : 135e6 * (420 * δ + ρ ^ (n - 2) * D) ≤ 0.69 ^ n
        grw [← pow_le_pow_left₀ (a := (1.08 * 0.69 : ℝ)) (b := 0.75) (by norm_num) (by norm_num) n, mul_pow, ← pow_le_pow_right₀ (a := (1.08 : ℝ)) (by norm_num) n0]
        --> ⊢ 11e8 * (420 * δ + ρ ^ (n - 2) * D) ≤ 1.08 ^ 80 * 0.69 ^ n / 40
        linarith only [hv, show (0 : ℝ) ≤ 0.69 ^ n by positivity]⟩ }
  have hE : e2 - ρ1 + r * e0 ≤ (1 - r) * E := le_of_mul_le_mul_left (by linear_combination E0 + a2 + r * a0 + ρ0 * hm.2.1) q0
  have r2 : 0 < 1 - r := by linarith
  have fin (W : ℕ) [NeZero W] (hW : W = 4096) (h1 : (40000 : ℝ) * 0.7 ^ W ≤ 0.75 ^ W * 1e-90) (h2 : Nice W (2 ^ 200 + 2)) : FreeUB w (Real.log κ + (E + 3.6 * δ / 30)) :=
    freeUB_of_cyl N.gram A.ground.toWeight (by linarith [A.one]) (S.wide
      (nonneg_of_mul_nonneg_right (nonneg_of_mul_nonneg_right (le_trans (by linarith) E0) q0) r2) (by linarith) (by rw [z12]; linarith) hW (cy W)
      (A.pinned N.gram hF h2 (by norm_num) (by rw [hW]; push_cast; linarith)) (by grw [← d0, ← d0]; /-> W : ℕ;  hW : W = 4096;  h1 : 40000 * 0.7 ^ W ≤ 0.75 ^ W * 1e-90;  h2 : Nice W (2 ^ 200 + 2)  ⊢ 1000 * 0.7 ^ W ≤ 0.75 ^ W / 40 * (3.6 * 1e-45 * (3.6 * 1e-45)) -/ linarith only [h1, show (0 : ℝ) ≤ 0.75 ^ W by positivity])
      (by grw [pow_le_one₀] <;> norm_num))
  exact fin 4096 rfl (by rw [show 4096 = 64 * 64 by rfl, pow_mul, pow_mul]; /-> ⊢ 40000 * (0.7 ^ 64) ^ 64 ≤ (0.75 ^ 64) ^ 64 * 1e-90 -/ norm_num)
    (nice_of A.poly (by decide) (by decide) (20 * 20) (by norm_num) (by norm_num) (by norm_num) (by rw [pow_mul]; /-> ⊢ 500 / (1.55 ^ 20) ^ 20 * (↑4096 * (↑(2 ^ 200) + 2)) ≤ 12e-5 -/ norm_num))

end
end Ising

end

section -- T.Fixed



/-! The free energy, from an approximate fixed point. -/
namespace Ising
open Finset Matrix Kronecker Matrix.Norms.Frobenius
noncomputable section
set_option maxHeartbeats 200000
set_option autoImplicit false
variable {α β ι S χ : Type} [Fintype α] [DecidableEq α] [Fintype β] [DecidableEq β] [Fintype ι] [DecidableEq ι] [Fintype S] [DecidableEq S] [Fintype χ] [DecidableEq χ]
  (Q : Matrix α S ℝ) (w : α → ℝ) (B : S → Matrix χ χ ℝ) (C : Matrix χ χ ℝ)

structure Stable (narrow wide mass : ℝ) : Prop where
  narrow : Gapped (TT B B) narrow
  wide : Gapped (TT (extd Q w B) (extd Q w B)) wide
  mass : ∑ s, ‖B s‖ ^ 2 ≤ mass

/-- `field` is the weight of a column next to a column of plus spins. -/
structure Candidate (field : α → ℝ) (l κ ρ mass e : ℝ) (d0 d1 : χ → ℝ) : Prop where
  symm : ∀ s, (B s)ᵀ = B s
  pos : C.PosDef
  one : 1 ≤ trace (C * C * C * C)
  quadratic : ∑ s, trace (B s * C * B s * C) = l * trace (C * C * C * C)
  quartic : ∑ σ, w σ * trace (mix Q B σ ^ 4) = κ * l * (l * trace (C * C * C * C))
  ratio : |l - 1| ≤ 0.00001
  kappa : 1 ≤ κ
  gap : 0 ≤ ρ ∧ ρ ≤ 0.6
  aligned : ∃ o, ∀ σ, 0.9936 * field σ * C o o ≤ mix Q B σ o o
  stable : ∀ U : Matrix χ χ ℝ, Uᵀ * C * U = 1 → Stable Q w (fun s => Uᵀ * B s * U) (0.9999 * ρ) (ρ * l * κ ^ 2) mass
  metric : Dominates C (1.0001 * e) d0 d1
  defect : sandwich d0 (E0 B C l) ≤ e

def SmallResiduals (d : χ → ℝ) (k1 k2 e1 e2 : ℝ) : Prop :=
  √(∑ s, sandwich d (E1 Q w B C k1 s) ^ 2) ≤ e1 / 2 ∧ ∑ s, ∑ t, sandwich d (E2 Q w B C k2 s t) ^ 2 ≤ e2 ^ 2

variable {Q w B C} {field : α → ℝ} {l κ ρ mass e : ℝ} {d0 d1 : χ → ℝ}

lemma SmallResiduals.reindex {k1 k2 e1 e2} (h : SmallResiduals Q w B C d1 k1 k2 e1 e2) (f : β ≃ α) : SmallResiduals (Q.submatrix f id) (w ∘ f) B C d1 k1 k2 e1 e2 := by
  simp only [SmallResiduals, E1, E2, ← f.sum_comp] at h
  --> h : √(∑ x, sandwich d1 (∑ i, (w (f i) * Q (f i) x) • (mix Q B (f i) * mix Q B (f i) * mix Q B (f i)) - k1 • (C * B x * C)) ^ 2) ≤ e1 / 2 ∧ ∑ x, ∑ x_1, sandwich d1 (∑ i, (w (f i) * Q (f i) x * Q (f i) x_1) • (mix Q B (f i) * mix Q B (f i)) - k2 • (C * B x * (C⁻¹ * C⁻¹) * (B x_1 * C))) ^ 2 ≤ e2 ^ 2
  exact h

lemma Candidate.reindex (h : Candidate Q w B C field l κ ρ mass e d0 d1) (f : β ≃ α) : Candidate (Q.submatrix f id) (w ∘ f) B C (field ∘ f) l κ ρ mass e d0 d1 :=
  have same (A : S → Matrix χ χ ℝ) : extd Q w A = extd (Q.submatrix f id) (w ∘ f) A := by ext; rw [extd_apply, extd_apply, ← f.sum_comp]; /-> x✝ : S;  i✝ j✝ : χ × S  ⊢ ∑ i, w (f i) * mix Q A (f i) i✝.1 j✝.1 * (Q (f i) x✝ * (Q (f i) i✝.2 * Q (f i) j✝.2)) = ∑ σ, (w ∘ ⇑f) σ * mix (Q.submatrix (⇑f) id) A σ i✝.1 j✝.1 * (Q.submatrix (⇑f) id σ x✝ * (Q.submatrix (⇑f) id σ i✝.2 * Q.submatrix (⇑f) id σ j✝.2)) -/ rfl
  { h with
    quartic := (f.sum_comp fun σ => w σ * trace (mix Q B σ ^ 4)).trans h.quartic
    aligned := h.aligned.imp fun _ h σ => h (f σ)
    stable := fun U hU => { h.stable U hU with wide := same _ ▸ (h.stable U hU).wide } }

lemma Candidate.gauge (h : Candidate Q w B C field l κ ρ mass e d0 d1) : ∃ g : Gauge S χ, g.edge = B ∧ g.corner = C ∧ g.b ^ 2 = l ∧ g.c ^ 8 = trace (C * C * C * C) := by
  obtain ⟨symm, nn⟩ := psd_iff.1 h.pos.posSemidef
  --> symm : Cᵀ = C;  nn : ∀ (x : χ → ℝ), 0 ≤ qf C x
  have E := eig symm
  --> E : Eig C
  obtain ⟨R, hR, RR⟩ : ∃ R, Rᵀ = R ∧ R * R = C := ⟨_, E.fn_symm fun i => √(E.ev i), by simp only [E.fn_mul, Real.mul_self_sqrt (E.nn nn _)]; /-> ⊢ (E.fn fun i => E.ev i) = C -/ exact E.eq.symm⟩
  have := (isUnit_of_mul_isUnit_left (RR ▸ h.pos.isUnit)).invertible
  --> this : Invertible R
  obtain ⟨c, hc, ec⟩ : ∃ c : ℝ, 1 ≤ c ∧ c ^ 8 = trace (C * C * C * C) :=
    ⟨_, Real.one_le_rpow h.one (by simp), Real.rpow_inv_natCast_pow (zero_le_one.trans h.one) (by simp)⟩
  have near := abs_le.1 h.ratio
  --> near : -1e-5 ≤ l - 1 ∧ l - 1 ≤ 1e-5
  have hb : 0.99999 ≤ √l ∧ √l ≤ 1.00001 := ⟨Real.le_sqrt_of_sq_le (by linarith), Real.sqrt_le_iff.2 ⟨by norm_num, by linarith⟩⟩
  have c0 : c ≠ 0 := by positivity
  have b0 : √l ≠ 0 := by linarith
  refine ⟨⟨c⁻¹ • R, c • R⁻¹, fun s => (√l)⁻¹ • (R⁻¹ * B s * R⁻¹), √l, c, ?_, ?_, ?_, ?_, hb, hc⟩, funext fun s => ?_, ?_, Real.sq_sqrt (by linarith), ec⟩ <;>
    simp [Gauge.edge, Gauge.corner, hR, transpose_nonsing_inv, h.symm, Matrix.mul_assoc, c0, RR] <;> match_scalars <;> field_simp

lemma TT_smul (c : ℝ) (A : S → Matrix β β ℝ) : TT (fun s => c • A s) (fun s => c • A s) = c ^ 2 • TT A A := by
  simp only [TT, smul_sum, smul_kronecker, kronecker_smul, smul_smul, sq]

lemma Gapped.unscale {c ρ'} {A : S → Matrix β β ℝ} (h : Gapped (TT (fun s => c • A s) fun s => c • A s) ρ') (c0 : 0 < c) (le : ρ' ≤ c ^ 2 * ρ) : Gapped (TT A A) ρ := by
  simpa [TT_smul, c0.ne'] using h.smul (by positivity) ((inv_mul_le_iff₀ (by positivity)).2 le)

variable {g : Gauge S χ}

lemma Candidate.normalised (h : Candidate Q w g.edge g.corner field (g.b ^ 2) κ ρ mass e d0 d1) : Stable Q (w · / κ) g.F ρ ρ (1.001 * mass) := by
  have c0 := g.c0
  --> c0 : 0 < g.c
  have k0 := one_pos.trans_le h.kappa
  --> k0 : 0 < κ
  have near := abs_le.1 h.ratio
  --> near : -1e-5 ≤ g.b ^ 2 - 1 ∧ g.b ^ 2 - 1 ≤ 1e-5
  have stable := h.stable (g.c⁻¹ • g.U) (by simp [Gauge.corner]; match_scalars; /-> ⊢ g.c⁻¹ * (g.c ^ 2 * (g.c⁻¹ * 1)) = 1 -/ field_simp)
  --> stable : Stable Q w (fun s => (g.c⁻¹ • g.U)ᵀ * g.edge s * g.c⁻¹ • g.U) (0.9999 * ρ) (ρ * g.b ^ 2 * κ ^ 2) mass
  have conj (s) : (g.c⁻¹ • g.U)ᵀ * g.edge s * g.c⁻¹ • g.U = g.b • g.F s := by simp [Gauge.edge, Matrix.mul_assoc]; match_scalars; /-> ⊢ g.c⁻¹ * (g.b * g.c ^ 2 * (g.c⁻¹ * 1)) = g.b * 1 -/ field_simp
  have wide : extd Q w (fun s => g.b • g.F s) = fun s => (g.b * κ) • extd Q (w · / κ) g.F s := by
    ext
    --> x✝ : S;  i✝ j✝ : χ × S
    --> ⊢ extd Q w (fun s => g.b • g.F s) x✝ i✝ j✝ = ((g.b * κ) • extd Q (fun x => w x / κ) g.F x✝) i✝ j✝
    simp only [Matrix.smul_apply, extd_apply, mix_apply, smul_eq_mul, mul_sum, sum_mul]
    --> ⊢ ∑ x, ∑ i, w x * (Q x i * (g.b * g.F i i✝.1 j✝.1)) * (Q x x✝ * (Q x i✝.2 * Q x j✝.2)) = ∑ x, ∑ i, g.b * κ * (w x / κ * (Q x i * g.F i i✝.1 j✝.1) * (Q x x✝ * (Q x i✝.2 * Q x j✝.2)))
    exact sum_congr rfl fun _ _ => sum_congr rfl fun _ _ => by field_simp
  simp only [conj] at stable
  --> stable : Stable Q w (fun s => g.b • g.F s) (0.9999 * ρ) (ρ * g.b ^ 2 * κ ^ 2) mass
  refine ⟨stable.narrow.unscale g.b0 (mul_le_mul_of_nonneg_right (by linarith) h.gap.1), (wide ▸ stable.wide).unscale (mul_pos g.b0 k0) (by linarith), ?_⟩
  --> ⊢ ∑ s, ‖g.F s‖ ^ 2 ≤ 1.001 * mass
  grw [← stable.mass, mul_sum]
  --> ⊢ ∑ s, ‖g.F s‖ ^ 2 ≤ ∑ i, 1.001 * ‖g.b • g.F i‖ ^ 2
  refine sum_le_sum fun s _ => ?_
  --> s : S;  x✝ : s ∈ univ  ⊢ ‖g.F s‖ ^ 2 ≤ 1.001 * ‖g.b • g.F s‖ ^ 2
  rw [norm_smul, mul_pow, Real.norm_eq_abs, sq_abs, ← mul_assoc]
  --> ⊢ ‖g.F s‖ ^ 2 ≤ 1.001 * g.b ^ 2 * ‖g.F s‖ ^ 2
  exact le_mul_of_one_le_left (sq_nonneg _) (by linarith)

lemma trace_TT_le {A : S → Matrix β β ℝ} (h : ∀ s, (A s)ᵀ = A s) (le : ∑ s, ‖A s‖ ^ 2 ≤ mass) : trace (TT A A ^ 2) ≤ mass ^ 2 := by
  have kron (A : Matrix β β ℝ) : ‖A ⊗ₖ A‖ ≤ ‖A‖ ^ 2 :=
    le_of_sq_le_sq (by rw [sq (_ ^ 2)]; simp only [frobenius_sq, Fintype.sum_prod_type, sum_mul_sum, kroneckerMap_apply, mul_pow, le_refl]) (sq_nonneg _)
  calc _ = ‖TT A A‖ ^ 2 := by rw [← fro_self, fro_eq, TT_symm h h, sq]
    _ ≤ _ := pow_le_pow_left₀ (norm_nonneg _) ((norm_sum_le_of_le _ fun s _ => kron (A s)).trans le) 2

lemma bounded_of_gram {U : Matrix (ι → Sp) β ℝ} (k : ℕ) (h : ∀ σ τ, (U * Uᵀ) σ τ = KK ι σ τ ^ k) : Bounded U (fun _ => ((1 + X ^ k) ^ Fintype.card ι)⁻¹) 1 := by
  have := X_pos
  --> this : 0 < X
  refine .of_schur (u := fun _ => 1) (fun _ => by positivity) one_pos (fun _ => one_pos) fun σ => ?_
  --> σ : ι → Sp  ⊢ ∑ b, |(U * Uᵀ) σ b| * (((1 + X ^ k) ^ Fintype.card ι)⁻¹ * 1) ≤ 1 * 1
  have rows : ∑ τ, kk (σ + τ) ^ k = (1 + X ^ k) ^ Fintype.card ι := by
    refine (Equiv.sum_comp (.addLeft σ) (kk · ^ k)).trans ?_
    --> ⊢ ∑ i, kk i ^ k = (1 + X ^ k) ^ Fintype.card ι
    simp only [kk, ← prod_pow]
    --> ⊢ ∑ i, ∏ x, bw (i x) ^ k = (1 + X ^ k) ^ Fintype.card ι
    rw [← Fintype.prod_sum fun _ s => bw s ^ k, show (univ : Finset Sp) = {0, 1} from rfl]
    --> ⊢ ∏ i, ∑ j ∈ {0, 1}, bw j ^ k = (1 + X ^ k) ^ Fintype.card ι
    simp
  simp only [h, KK, of_apply, abs_pow, abs_of_pos (kk_pos _), ← sum_mul, rows, mul_one, mul_inv_le_one]

variable {Q : Matrix (ι → Sp) S ℝ} {w : (ι → Sp) → ℝ}

lemma Normal.variances {hF : ∀ s, (B s)ᵀ = B s} (N : Normal Q w C hF) {W H} (eW : W = grow B C) (eH : H = blocks (enlarged Q w B C)) :
    (strip Q w C hF 0 0).Z 2 = 1 + ‖Wᵀ * W - C * C‖ ^ 2 ∧ (strip Q w C hF 1 0).Z 2 = 1 + ‖H * W - W * C‖ ^ 2 ∧
    (strip Q w C hF 1 1).Z 2 - 2 * (strip Q w C hF 1 0).Z 2 + (strip Q w C hF 0 0).Z 2 = ‖H * H - W * Wᵀ‖ ^ 2 ∧
    ‖W * C‖ ^ 2 = 1 ∧ ‖W * Wᵀ‖ ^ 2 = (strip Q w C hF 0 0).Z 2 := by
  obtain ⟨z00, z01, z11, z02, z12, z22⟩ := strip_values Q w hF N.symm eW eH
  --> z00 : (strip Q w C hF 0 0).Z 0 = fro (C * C) (C * C)
  --> z01 : (strip Q w C hF 0 0).Z 1 = fro (Wᵀ * W) (C * C)
  --> z11 : (strip Q w C hF 1 0).Z 1 = fro (H * W) (W * C)
  --> z02 : (strip Q w C hF 0 0).Z 2 = fro (Wᵀ * W) (Wᵀ * W)
  --> z12 : (strip Q w C hF 1 0).Z 2 = fro (H * W) (H * W)
  --> z22 : (strip Q w C hF 1 1).Z 2 = fro (H * H) (H * H)
  have WC := fro_product W C
  --> WC : fro (W * C) (W * C) = fro (Wᵀ * W) (C * Cᵀ)
  have HW := fro_product H W
  --> HW : fro (H * W) (H * W) = fro (Hᵀ * H) (W * Wᵀ)
  have WW := fro_product W Wᵀ
  --> WW : fro (W * Wᵀ) (W * Wᵀ) = fro (Wᵀ * W) (Wᵀ * Wᵀᵀ)
  simp only [N.symm, show Hᵀ = H from eH ▸ enlarged_symm Q w hF N.symm, transpose_transpose] at WC HW WW
  --> WC : fro (W * C) (W * C) = fro (Wᵀ * W) (C * C);  HW : fro (H * W) (H * W) = fro (H * H) (W * Wᵀ)
  --> WW : fro (W * Wᵀ) (W * Wᵀ) = fro (Wᵀ * W) (Wᵀ * W)
  simp only [fro_sub]
  --> ⊢ (strip Q w C hF 0 0).Z 2 = 1 + (fro (Wᵀ * W) (Wᵀ * W) - 2 * fro (Wᵀ * W) (C * C) + fro (C * C) (C * C)) ∧ (strip Q w C hF 1 0).Z 2 = 1 + (fro (H * W) (H * W) - 2 * fro (H * W) (W * C) + fro (W * C) (W * C)) ∧ … = fro (H * H) (H * H) - 2 * fro (H * H) (W * Wᵀ) + fro (W * Wᵀ) (W * Wᵀ) ∧ …
  refine ⟨?_, ?_, ?_, ?_, ?_⟩ <;> linarith [N.z00, N.z01, N.z11, fro_self (W * C), fro_self (W * Wᵀ)]

lemma unscale_both {A A' : Matrix α β ℝ} {B B' : Matrix α α ℝ} {a t : ℝ} (a0 : 0 ≤ a) (a1 : a ^ 2 ≤ 1 ^ 2) (near : |t - 1| ≤ a / 100000)
    (hA : ‖t • A - A'‖ ≤ 0.6 * a) (hB : ‖t ^ 2 • B - B'‖ ≤ 1.0001 * a) (nA : ‖A'‖ ^ 2 = 1) (nB : ‖B'‖ ^ 2 ≤ 2 ^ 2) :
    ‖A - A'‖ ^ 2 ≤ a ^ 2 ∧ ‖B - B'‖ ^ 2 ≤ (1.0002 * a) ^ 2 := by
  have a1 := le_of_sq_le_sq a1 zero_le_one
  --> a1 : a ≤ 1
  have := abs_le.1 near
  --> this : -(a / 100000) ≤ t - 1 ∧ t - 1 ≤ a / 100000
  have low : 0.99999 ≤ t := by linarith
  have square : |t ^ 2 - 1| ≤ 3 * (a / 100000) := by
    grw [sq, mul_self_sub_one, abs_mul, near, abs_le (a := t + 1) (b := 3) |>.2 ⟨by linarith, by linarith⟩]
  have first := norm_unscale A A' t
  --> first : t * ‖A - A'‖ ≤ ‖t • A - A'‖ + |t - 1| * ‖A'‖
  have second := norm_unscale B B' (t ^ 2)
  --> second : t ^ 2 * ‖B - B'‖ ≤ ‖t ^ 2 • B - B'‖ + |t ^ 2 - 1| * ‖B'‖
  grw [hA, near, (sq_le_one_iff₀ (norm_nonneg _)).1 nA.le, ← low] at first
  --> first : 0.99999 * ‖A - A'‖ ≤ 0.6 * a + a / 100000 * 1
  grw [hB, square, le_of_sq_le_sq nB two_pos.le, ← low] at second
  --> second : 0.99999 ^ 2 * ‖B - B'‖ ≤ 1.0001 * a + 3 * (a / 100000) * 2
  constructor <;> gcongr <;> linarith

lemma Candidate.vector (h : Candidate Q w g.edge g.corner kk l κ ρ mass e d0 d1) : ∃ x, x ⬝ᵥ x = 1 ∧ ∀ σ, 0.9935 * kk σ ≤ (Q *ᵥ fun s => qf (g.F s) x) σ := by
  obtain ⟨o, aligned⟩ := h.aligned
  --> o : χ;  aligned : ∀ (σ : ι → Sp), 0.9936 * kk σ * g.corner o o ≤ mix Q g.edge σ o o
  have pos := h.pos.diag_pos (i := o)
  --> pos : 0 < g.corner o o
  have form (A : Matrix χ χ ℝ) : qf A (g.R *ᵥ Pi.single o (g.c / √(g.corner o o))) = g.c ^ 2 * (g.R * A * g.R) o o / g.corner o o := by
    rw [← qf_conj]
    --> ⊢ qf (g.Rᵀ * A * g.R) (Pi.single o (g.c / √(g.corner o o))) = g.c ^ 2 * (g.R * A * g.R) o o / g.corner o o
    simp [qf]
    --> ⊢ g.c / √(g.corner o o) * (g.R * A * g.R) o o * (g.c * (√(g.corner o o))⁻¹) = …
    field_simp
    --> ⊢ g.c ^ 2 * (g.R * A * g.R) o o * g.corner o o = g.c ^ 2 * √(g.corner o o) ^ 2 * (g.R * A * g.R) o o
    rw [Real.sq_sqrt pos.le, mul_right_comm]
  refine ⟨_, ((congrArg _ (one_mulVec _)).symm.trans (form 1)).trans (by rw [mul_one]; exact div_self pos.ne'), fun σ => ?_⟩
  --> σ : ι → Sp
  --> ⊢ 0.9935 * kk σ ≤ (Q *ᵥ fun s => qf (g.F s) (g.R *ᵥ Pi.single o (g.c / √(g.corner o o)))) σ
  have mixed (x) : (Q *ᵥ fun s => qf (g.F s) x) σ = qf (mix Q g.F σ) x := by simp only [mix, qf_sum, qf_smul]; /-> ⊢ (Q *ᵥ fun s => qf (g.F s) x) σ = ∑ x_1, Q σ x_1 * qf (g.F x_1) x -/ rfl
  rw [mixed, form, le_div_iff₀ pos, ← mul_le_mul_iff_right₀ g.b0]
  --> ⊢ g.b * (0.9935 * kk σ * g.corner o o) ≤ g.b * (g.c ^ 2 * (g.R * mix Q g.F σ * g.R) o o)
  have := aligned σ
  --> this : 0.9936 * kk σ * g.corner o o ≤ mix Q g.edge σ o o
  rw [g.mix_edge, Matrix.smul_apply, smul_eq_mul] at this
  --> this : 0.9936 * kk σ * g.corner o o ≤ g.b * g.c ^ 2 * (g.R * mix Q g.F σ * g.R) o o
  have nn := mul_pos (kk_pos σ) pos
  --> nn : 0 < kk σ * g.corner o o
  linarith [mul_le_mul_of_nonneg_right g.hb.2 nn.le]

variable (hQ : Q * Qᵀ = KK ι)
include hQ

lemma mass_extd (hw : ∀ σ, w σ ^ 2 ≤ 1) : ∑ u, ‖extd Q w B u‖ ^ 2 ≤ ((1 + X ^ 3) * (1 + X)) ^ Fintype.card ι * ∑ s, ‖B s‖ ^ 2 := by
  have := X_pos
  --> this : 0 < X
  have once := bounded_of_gram (U := Q) 1 (by simp [hQ])
  --> once : Bounded Q (fun x => ((1 + X ^ 1) ^ Fintype.card ι)⁻¹) 1
  have thrice := (bounded_of_gram (U := of fun σ (p : S × S × S) => Q σ p.1 * (Q σ p.2.1 * Q σ p.2.2)) 3 fun σ τ => by
    --> σ τ : ι → Sp
    --> ⊢ ((of fun σ p => Q σ p.1 * (Q σ p.2.1 * Q σ p.2.2)) * (of fun σ p => Q σ p.1 * (Q σ p.2.1 * Q σ p.2.2))ᵀ) σ τ = KK ι σ τ ^ 3
    simp only [← hQ, pow_three, mul_apply, Fintype.sum_prod_type, transpose_apply, of_apply, mul_mul_mul_comm (Q σ _) _ (Q τ _), ← mul_sum, ← sum_mul]).dual fun _ => by positivity
  --> thrice : ∀ (y : (ι → Sp) → ℝ), ∑ b, ((of fun σ p => Q σ p.1 * (Q σ p.2.1 * Q σ p.2.2))ᵀ *ᵥ y) b ^ 2 ≤ ∑ a, y a ^ 2 / ((1 + X ^ 3) ^ Fintype.card ι)⁻¹
  simp only [frobenius_sq, Fintype.sum_prod_type, sum_comm (γ := S) (α := χ), mul_sum (ι := χ)]
  --> ⊢ ∑ x, ∑ y, ∑ x_1, ∑ x_2, ∑ y_1, extd Q w B x_1 (x, x_2) (y, y_1) ^ 2 ≤ ∑ x, ∑ i, … * ∑ x_1, B x_1 x i ^ 2
  refine sum_le_sum fun a _ => sum_le_sum fun b _ => le_trans (le_of_eq ?_) ((thrice fun σ => w σ * (Q *ᵥ (B · a b)) σ).trans ?_)
  --> a : χ;  x✝¹ : a ∈ univ;  b : χ;  x✝ : b ∈ univ
  --> ⊢ ∑ x, ∑ x_1, ∑ y, extd Q w B x (a, x_1) (b, y) ^ 2 = ∑ b_1, ((of fun σ p => Q σ p.1 * (Q σ p.2.1 * Q σ p.2.2))ᵀ *ᵥ fun σ => w σ * (Q *ᵥ fun x => B x a b) σ) b_1 ^ 2
  · simp only [Fintype.sum_prod_type, extd_apply, mix_apply, mulVec_transpose]
    --> ⊢ ∑ x, ∑ x_1, ∑ x_2, (∑ x_3, (w x_3 * ∑ s, Q x_3 s * B s a b) * (Q x_3 x * (Q x_3 x_1 * Q x_3 x_2))) ^ 2 = ∑ x, ∑ x_1, ∑ y, ((fun σ => w σ * (Q *ᵥ fun x => B x a b) σ) ᵥ* of …) (x, x_1, y) ^ 2
    rfl
  --> a : χ;  x✝¹ : a ∈ univ;  b : χ;  x✝ : b ∈ univ
  --> ⊢ ∑ a_1, (w a_1 * (Q *ᵥ fun x => B x a b) a_1) ^ 2 / ((1 + X ^ 3) ^ Fintype.card ι)⁻¹ ≤ … * ∑ x, B x a b ^ 2
  · have first := once (B · a b)
    --> first : ∑ a_1, (Q *ᵥ fun x => B x a b) a_1 ^ 2 * (fun x => ((1 + X ^ 1) ^ Fintype.card ι)⁻¹) a_1 ≤ ∑ b_1, B b_1 a b ^ 2 * 1
    simp only [mul_pow, div_inv_eq_mul, ← sum_mul, mul_one] at first ⊢
    --> first : (∑ i, (Q *ᵥ fun x => B x a b) i ^ 2) * ((1 + X ^ 1) ^ Fintype.card ι)⁻¹ ≤ ∑ x, B x a b ^ 2
    --> ⊢ (∑ i, w i ^ 2 * (Q *ᵥ fun x => B x a b) i ^ 2) * (1 + X ^ 3) ^ Fintype.card ι ≤ (1 + X ^ 3) ^ Fintype.card ι * (1 + X) ^ Fintype.card ι * ∑ x, B x a b ^ 2
    grw [sum_le_sum fun σ _ => mul_le_of_le_one_left (sq_nonneg _) (hw σ), (mul_inv_le_iff₀ (by positivity)).1 first]
    --> ⊢ (∑ x, B x a b ^ 2) * (1 + X ^ 1) ^ Fintype.card ι * (1 + X ^ 3) ^ Fintype.card ι ≤ …
    exact le_of_eq (by ring)

lemma strip_masses (hF : ∀ s, (B s)ᵀ = B s) (hw : ∀ σ, w σ ^ 2 ≤ 1) (le : ∑ s, ‖B s‖ ^ 2 ≤ mass) :
    (strip Q w C hF 0 0).Y 2 ≤ (((1 + X ^ 3) * (1 + X)) ^ Fintype.card ι * mass) ^ 2 ∧ (strip Q w C hF 1 1).Y 2 ≤ (((1 + X ^ 3) * (1 + X)) ^ Fintype.card ι * mass) ^ 2 := by
  have one : 1 ≤ ((1 + X ^ 3) * (1 + X)) ^ Fintype.card ι := one_le_pow₀ (one_le_mul_of_one_le_of_one_le (by simp [X_nn]) (by simp [X_nn]))
  have bound (a) {m} (le : ∑ s, ‖half Q w B a s‖ ^ 2 ≤ m) : (strip Q w C hF a a).Y 2 ≤ m ^ 2 := by
    rw [strip, spec_Y]
    --> ⊢ (TT (half Q w B a) (half Q w B a) ^ 2).trace ≤ m ^ 2
    exact trace_TT_le (half_symm Q w hF a) le
  exact ⟨bound 0 (le.trans (le_mul_of_one_le_left (le_trans (by positivity) le) one)), bound 1 ((mass_extd hQ hw).trans (mul_le_mul_of_nonneg_left le (by linarith)))⟩

lemma Candidate.normal (h : Candidate Q w g.edge g.corner kk (g.b ^ 2) κ ρ mass e d0 d1) (ec : g.c ^ 8 = trace (g.corner * g.corner * g.corner * g.corner)) :
    Normal Q (w · / κ) (g.R * g.R) g.hF := by
  obtain ⟨z00, z01, z11, -⟩ := strip_values Q (w · / κ) g.hF (C := g.R * g.R) (by simp) (W := g.W) rfl rfl
  --> z00 : (strip Q (fun x => w x / κ) (g.R * g.R) ⋯ 0 0).Z 0 = fro (g.R * g.R * (g.R * g.R)) (g.R * g.R * (g.R * g.R))
  --> z01 : (strip Q (fun x => w x / κ) (g.R * g.R) ⋯ 0 0).Z 1 = fro (g.Wᵀ * g.W) (g.R * g.R * (g.R * g.R))
  --> z11 : (strip Q (fun x => w x / κ) (g.R * g.R) ⋯ 1 0).Z 1 = fro (blocks (enlarged Q (fun x => w x / κ) g.F (g.R * g.R)) * g.W) (g.W * (g.R * g.R))
  have b0 := g.b0.ne'
  --> b0 : g.b ≠ 0
  have c0 := g.c0.ne'
  --> c0 : g.c ≠ 0
  have k0 := (one_pos.trans_le h.kappa).ne'
  --> k0 : κ ≠ 0
  have one : fro (g.R * g.R * (g.R * g.R)) (g.R * g.R * (g.R * g.R)) = 1 := by
    simp [Gauge.corner, fro_eq, Matrix.mul_assoc] at ec ⊢
    --> ec : g.c ^ 8 = g.c ^ 2 * (g.c ^ 2 * (g.c ^ 2 * (g.c ^ 2 * (g.R * (g.R * (g.R * (g.R * (g.R * (g.R * (g.R * g.R))))))).trace)))
    --> ⊢ (g.R * (g.R * (g.R * (g.R * (g.R * (g.R * (g.R * g.R))))))).trace = 1
    exact mul_left_cancel₀ (pow_ne_zero 8 c0) (by linear_combination -ec)
  have two : fro (g.Wᵀ * g.W) (g.R * g.R * (g.R * g.R)) = 1 := by
    have : trace (E0 g.edge g.corner (g.b ^ 2) * g.corner) = 0 := by simp [E0, sub_mul, sum_mul, h.quadratic]
    rw [g.E0_eq, Matrix.smul_mul, trace_smul, Matrix.mul_assoc g.R, Matrix.mul_assoc g.R, trace_mul_comm] at this
    --> this : (g.b ^ 2 * g.c ^ 4 * g.c ^ 2 * 1) • (g.R0 * g.R * g.corner * g.R).trace = 0
    simpa [← one, Gauge.corner, Gauge.R0, fro_eq, Matrix.mul_assoc, sub_mul, sub_eq_zero, c0] using (smul_eq_zero_iff_right (by simp [b0, c0])).1 this
  refine ⟨hQ, by simp, z00.trans one, z01.trans two, z11.trans ?_⟩
  --> ⊢ fro (blocks (enlarged Q (fun x => w x / κ) g.F (g.R * g.R)) * g.W) (g.W * (g.R * g.R)) = 1
  have : ∑ s, trace (E1 Q (fun σ => κ * 1 * (w σ / κ)) g.edge g.corner (κ * g.b ^ 2) s * g.edge s) = 0 := by
    rw [← sub_eq_zero.2 h.quartic, ← h.quadratic]
    --> ⊢ … = ∑ σ, w σ * (mix Q g.edge σ ^ 4).trace - κ * g.b ^ 2 * ∑ s, (g.edge s * g.corner * g.edge s * g.corner).trace
    simp only [E1, sub_mul, trace_sub, sum_sub_distrib, sum_mul, trace_sum, mul_sum, Matrix.smul_mul, trace_smul, smul_eq_mul]
    --> ⊢ ∑ x, ∑ x_1, κ * 1 * (w x_1 / κ) * Q x_1 x * (mix Q g.edge x_1 * mix Q g.edge x_1 * mix Q g.edge x_1 * g.edge x).trace - ∑ x, κ * g.b ^ 2 * (g.corner * g.edge x * g.corner * g.edge x).trace = … - ∑ i, κ * g.b ^ 2 * (g.edge i * g.corner * g.edge i * g.corner).trace
    refine congrArg₂ _ (sum_comm.trans (sum_congr rfl fun σ _ => ?_)) (sum_congr rfl fun s _ => by rw [trace_mul_comm]; /-> s : S;  x✝ : s ∈ univ  ⊢ κ * g.b ^ 2 * (g.edge s * (g.corner * g.edge s * g.corner)).trace = κ * g.b ^ 2 * (g.edge s * g.corner * g.edge s * g.corner).trace -/ simp only [Matrix.mul_assoc])
    --> σ : ι → Sp;  x✝ : σ ∈ univ
    --> ⊢ ∑ x, κ * 1 * (w σ / κ) * Q σ x * (mix Q g.edge σ * mix Q g.edge σ * mix Q g.edge σ * g.edge x).trace = w σ * (mix Q g.edge σ ^ 4).trace
    conv_rhs => rw [pow_succ, pow_three']; enter [2, 1, 2]; rw [mix]
    --> ⊢ … = w σ * (mix Q g.edge σ * mix Q g.edge σ * mix Q g.edge σ * ∑ s, Q σ s • g.edge s).trace
    simp [mul_sum, mul_div_cancel₀ _ k0, mul_assoc]
  simp only [g.E1_eq, Matrix.smul_mul, trace_smul, ← smul_sum, Matrix.mul_assoc g.R (_ - _), Matrix.mul_assoc g.R ((_ - _) * _), trace_mul_comm g.R ((_ - _) * _ * _)] at this
  --> this : (g.b ^ 3 * g.c ^ 4 * g.c ^ 2 * κ) • ∑ x, ((1 • absorbed Q (fun x => w x / κ) g.F (g.R * g.R) x - g.R * g.R * g.F x * (g.R * g.R)) * g.R * g.edge x * g.R).trace = 0
  trans fro (g.W * (g.R * g.R)) (g.W * (g.R * g.R))
  --> ⊢ … = fro (g.W * (g.R * g.R)) (g.W * (g.R * g.R))
  · rw [show g.W * (g.R * g.R) = stack fun s => g.R * g.R * g.F s * (g.R * g.R) from rfl, Gauge.W, enlarged_mul, fro_stack, fro_stack]
    --> ⊢ ∑ s, fro (absorbed Q (fun x => w x / κ) g.F (g.R * g.R) s) (g.R * g.R * g.F s * (g.R * g.R)) = ∑ s, fro (g.R * g.R * g.F s * (g.R * g.R)) (g.R * g.R * g.F s * (g.R * g.R))
    simpa [Gauge.edge, fro_eq, Matrix.mul_assoc, sub_mul, sub_eq_zero, b0, c0, k0, ← mul_sum] using this
  --> ⊢ fro (g.W * (g.R * g.R)) (g.W * (g.R * g.R)) = 1
  · simpa [fro_product g.W] using two

theorem Candidate.freeLB (h : Candidate Q w B C kk l κ ρ mass e d0 d1) (hw : Weight w) : FreeLB w (Real.log κ - 1.001 * e ^ 2 / (1 - ρ)) := by
  obtain ⟨g, rfl, rfl, rfl, ec⟩ := h.gauge
  --> g : Gauge S χ;  ec : g.c ^ 8 = (g.corner * g.corner * g.corner * g.corner).trace
  --> h : Candidate Q w g.edge g.corner kk (g.b ^ 2) κ ρ mass e d0 d1
  have N := h.normal hQ ec
  --> N : Normal Q (fun x => w x / κ) (g.R * g.R) ⋯
  have := h.aligned.nonempty
  --> this : Nonempty χ
  have ρ1 : ρ < 1 := by linarith [h.gap]
  obtain ⟨i, gap⟩ : ∃ i, (strip Q (w · / κ) (g.R * g.R) g.hF 0 0).Gap i ρ := h.normalised.narrow.gap _ _
  refine N.freeLB hw (one_pos.trans_le h.kappa) gap h.gap.1 ρ1 ?_
  --> ⊢ (strip Q (fun x => w x / κ) (g.R * g.R) ⋯ 0 0).Z 2 ≤ 1 + 1.001 * e ^ 2 / (1 - ρ) * (1 - ρ)
  grw [div_mul_cancel₀ _ (by linarith), (N.variances (W := g.W) rfl rfl).1, ← Gauge.R0, (g.R0_le h.metric h.defect).1]
  --> ⊢ 1 + (1.0001 * e) ^ 2 ≤ 1 + 1.001 * e ^ 2
  linarith [sq_nonneg e]

theorem Candidate.freeUB (h : Candidate Q w B C kk l κ ρ mass e d0 d1) {G n} (poly : PolyFacts) (ground : Ground w G) (w1 : ∀ σ, w σ ≤ 1) (card : Fintype.card ι ≤ 16)
    {k e1 e2 a r δ E : ℝ} (k1 : 1 ≤ k) (small : SmallResiduals Q w B C d1 (k * l) k e1 e2) (ea : a = (e2 / k) ^ 2 + e1 / k + e) (near : |κ - k| ≤ a / 100000)
    (eδ : δ = 1.001 * (a ^ 2 + max (ρ + r - 1) 0 * e ^ 2)) (rates : Rates n ρ r δ ((((1 + X ^ 3) * (1 + X)) ^ Fintype.card ι * (1.001 * mass)) ^ 2) E) :
    FreeUB w (Real.log κ + (E + 3.6 * δ / 30)) := by
  obtain ⟨g, rfl, rfl, rfl, ec⟩ := h.gauge
  --> g : Gauge S χ;  ec : g.c ^ 8 = (g.corner * g.corner * g.corner * g.corner).trace
  --> h : Candidate Q w g.edge g.corner kk (g.b ^ 2) κ ρ mass e d0 d1
  --> small : SmallResiduals Q w g.edge g.corner d1 (k * g.b ^ 2) k e1 e2
  have N := h.normal hQ ec
  --> N : Normal Q (fun x => w x / κ) (g.R * g.R) ⋯
  have stable := h.normalised
  --> stable : Stable Q (fun x => w x / κ) g.F ρ ρ (1.001 * mass)
  have := h.aligned.nonempty
  --> this : Nonempty χ
  have κ0 := one_pos.trans_le h.kappa
  --> κ0 : 0 < κ
  have k0 := one_pos.trans_le k1
  --> k0 : 0 < k
  have e0 := (norm_nonneg _).trans h.defect
  --> e0 : 0 ≤ e
  have ae : e ≤ a := by linarith only [ea, sq_nonneg (e2 / k), div_nonneg (show 0 ≤ e1 by linarith [(Real.sqrt_nonneg _).trans small.1]) k0.le]
  have m0 := mul_nonneg (le_max_right (ρ + r - 1) 0) (sq_nonneg e)
  --> m0 : 0 ≤ max (ρ + r - 1) 0 * e ^ 2
  obtain ⟨i, g0⟩ : ∃ i, (strip Q (w · / κ) (g.R * g.R) g.hF 0 0).Gap i ρ := stable.narrow.gap _ _
  have : Nonempty S := by_contra fun empty => by simpa [KK, mul_apply, @univ_eq_empty S _ (not_nonempty_iff.1 empty)] using congr($hQ 0 0)
  obtain ⟨j, g2⟩ : ∃ i, (strip Q (w · / κ) (g.R * g.R) g.hF 1 1).Gap i ρ := stable.wide.gap _ _
  obtain ⟨z02, z12, z22, n1, n2⟩ := N.variances (W := g.W) rfl rfl
  --> z02 : (strip Q (fun x => w x / κ) (g.R * g.R) ⋯ 0 0).Z 2 = 1 + ‖g.Wᵀ * g.W - g.R * g.R * (g.R * g.R)‖ ^ 2
  --> z12 : (strip Q (fun x => w x / κ) (g.R * g.R) ⋯ 1 0).Z 2 = 1 + ‖blocks (enlarged Q (fun x => w x / κ) g.F (g.R * g.R)) * g.W - g.W * (g.R * g.R)‖ ^ 2
  --> z22 : (strip Q (fun x => w x / κ) (g.R * g.R) ⋯ 1 1).Z 2 - 2 * (strip Q (fun x => w x / κ) (g.R * g.R) ⋯ 1 0).Z 2 + (strip Q (fun x => w x / κ) (g.R * g.R) ⋯ 0 0).Z 2 = ‖blocks (enlarged Q (fun x => w x / κ) g.F (g.R * g.R)) * blocks (enlarged Q (fun x => w x / κ) g.F (g.R * g.R)) - g.W * g.Wᵀ‖ ^ 2
  --> n1 : ‖g.W * (g.R * g.R)‖ ^ 2 = 1
  --> n2 : ‖g.W * g.Wᵀ‖ ^ 2 = (strip Q (fun x => w x / κ) (g.R * g.R) ⋯ 0 0).Z 2
  rw [show w = fun σ => k * (κ / k) * (w σ / κ) by ext; field_simp] at small
  --> small : SmallResiduals Q (fun σ => k * (κ / k) * (w σ / κ)) g.edge g.corner d1 (k * g.b ^ 2) k e1 e2
  obtain ⟨r1, r2⟩ := ea ▸ g.residuals Q _ h.metric h.defect k0 small.1 small.2 rfl
  --> r1 : ‖(κ / k) • (blocks (enlarged Q (fun x => w x / κ) g.F (g.R * g.R)) * g.W) - g.W * (g.R * g.R)‖ ≤ 0.6 * a
  --> r2 : ‖(κ / k) ^ 2 • (blocks (enlarged Q (fun x => w x / κ) g.F (g.R * g.R)) * blocks (enlarged Q (fun x => w x / κ) g.F (g.R * g.R))) - g.W * g.Wᵀ‖ ≤ 1.0001 * a
  have r0 := pow_le_pow_left₀ (norm_nonneg _) (g.R0_le h.metric h.defect).1 2
  --> r0 : ‖g.R0‖ ^ 2 ≤ (1.0001 * e) ^ 2
  have ae2 := pow_le_pow_left₀ e0 ae 2
  --> ae2 : e ^ 2 ≤ a ^ 2
  have tiny := rates.hδ.2
  --> tiny : δ ≤ 1e-20
  rw [Gauge.R0] at r0
  --> r0 : ‖g.Wᵀ * g.W - g.R * g.R * (g.R * g.R)‖ ^ 2 ≤ (1.0001 * e) ^ 2
  obtain ⟨r1, r2⟩ := unscale_both (e0.trans ae) (by linarith only [tiny, eδ, m0]) (by rw [div_sub_one k0.ne', abs_div, abs_of_pos k0]; /-> ⊢ |κ - k| / k ≤ a / 100000 -/ exact (div_le_self (abs_nonneg _) k1).trans near)
    r1 r2 n1 (by linarith only [n2, z02, r0, ae2, tiny, eδ, m0])
  --> r1 : ‖blocks (enlarged Q (fun x => w x / κ) g.F (g.R * g.R)) * g.W - g.W * (g.R * g.R)‖ ^ 2 ≤ a ^ 2
  --> r2 : ‖… * … - g.W * g.Wᵀ‖ ^ 2 ≤ (1.0002 * a) ^ 2
  obtain ⟨y0, y2⟩ := strip_masses (C := g.R * g.R) hQ g.hF (fun σ => pow_le_one₀ (div_nonneg (ground.pos σ).le κ0.le) (div_le_one_of_le₀ ((w1 σ).trans h.kappa) κ0.le)) stable.mass
  --> y0 : (strip Q (fun σ => w σ / κ) (g.R * g.R) ⋯ 0 0).Y 2 ≤ (((1 + X ^ 3) * (1 + X)) ^ Fintype.card ι * (1.001 * mass)) ^ 2
  --> y2 : (strip Q (fun σ => w σ / κ) (g.R * g.R) ⋯ 1 1).Y 2 ≤ (((1 + X ^ 3) * (1 + X)) ^ Fintype.card ι * (1.001 * mass)) ^ 2
  have : NeZero n := ⟨by have := rates.hn; /-> this : Even n ∧ 80 ≤ n ∧ n ≤ 116  ⊢ n ≠ 0 -/ omega⟩
  refine N.freeUB ⟨poly, ground, card, h.kappa, h.vector⟩ rates g0 g2 y0 y2 z02 z12
    (by linarith only [r0, ae2, eδ, m0, sq_nonneg a]) (by linarith only [r1, eδ, m0, sq_nonneg a])
    ⟨le_max_right (ρ + r - 1) 0, by simp [add_comm], max_le (by linarith only [rates.hr]) h.gap.1⟩
    (by linarith only [z02, z12, z22, r2, eδ, m0, sq_nonneg a, mul_le_mul_of_nonneg_left r0 (le_max_right (ρ + r - 1) 0)])

end
end Ising

end

section -- P.EdgeTest



/-! If the edge test is likely to pass, then `E1` and `E2` are small. -/
namespace Check
open Finset Matrix MeasureTheory Chance Ising Matrix.Norms.Frobenius
noncomputable section
set_option maxHeartbeats 200000
set_option autoImplicit false

variable {m : Metric} {q : Site} {T : Tensor} {G : Gaussian} {ε k1 k2 gain : ℝ} {k n : ℕ} {scales : Scales} {constants : Numbers} {tuning : EdgeTuning}
local notation "χ" => Stored.states (Tensor.stored T)

def Gaussian.contract {κ : Type} (G : Gaussian) (A : κ × Fin k → Fin n → ℂ) (x : Fin n → Seed) (s : κ) (b : Fin k) : ℂ := ∑ c, A (s, b) c * G.value (x c)

lemma mass_contract {κ : Type} [Fintype κ] (A : κ × Fin k → Fin n → ℂ) (x) : mass (G.contract A x) = G.found A x := by
  simp only [mass, Gaussian.found, Fintype.sum_prod_type, Gaussian.contract]

def Site.Gain (q : Site) (gain : ℝ) : Prop := ∀ r < q.size, ∑ s ∈ range q.size, X ^ distance r s ≤ gain

lemma Site.Gain.le (h : q.Gain gain) (hq : q.Ok) (e : ℕ → Matrix (Fin n) (Fin n) ℝ) : l2 (range q.size) (fun s => ∑ r ∈ range q.size, q.Q r s • e r) ≤ √gain * l2 (range q.size) e := by
  rw [mul_comm, l2, l2, ← Real.sqrt_mul (by positivity)]
  --> ⊢ √(∑ i ∈ range q.size, ‖∑ r ∈ range q.size, q.Q r i • e r‖ ^ 2) ≤ √((∑ i ∈ range q.size, ‖e i‖ ^ 2) * gain)
  simp only [frobenius_sq, sum_mul, sum_comm (s := range q.size) (t := univ), Matrix.sum_apply, Matrix.smul_apply, smul_eq_mul, mul_comm (q.Q _ _)]
  --> ⊢ √(∑ x, ∑ y, ∑ x_1 ∈ range q.size, (∑ x_2 ∈ range q.size, e x_2 x y * q.Q x_2 x_1) ^ 2) ≤ √(∑ x, ∑ x_1, ∑ i ∈ range q.size, e i x x_1 ^ 2 * gain)
  gcongr √(∑ a, ∑ b, ?_) with a _ b
  --> a : Fin n;  a✝¹ : a ∈ univ;  b : Fin n;  a✝ : b ∈ univ
  --> ⊢ ∑ x ∈ range q.size, (∑ x_1 ∈ range q.size, e x_1 a b * q.Q x_1 x) ^ 2 ≤ ∑ i ∈ range q.size, e i a b ^ 2 * gain
  have := schur (A := (Check.gram q.size q.Q).fin q.size) (u := 1) (d := fun _ => gain) (fun _ _ => sum_ext fun _ _ => mul_comm ..) (fun _ => one_pos)
    (fun r => by simpa [Mat.fin, hq.gram, sum_range, abs_of_pos X_pos] using h r r.2) (e · a b)
  --> this : |qf ((gram q.size q.Q).fin q.size) fun x => e (↑x) a b| ≤ ∑ a_1, e (↑a_1) a b ^ 2 * gain
  refine le_trans (le_of_eq ?_) ((le_of_abs_le this).trans (by rw [sum_range]))
  --> ⊢ … = qf ((gram q.size q.Q).fin q.size) fun x => e (↑x) a b
  simp only [sq, dot_gram]
  --> ⊢ ∑ i ∈ range q.size, ∑ j ∈ range q.size, e i a b * e j a b * gram q.size q.Q i j = …
  simp only [sum_range, qf_eq, Mat.fin, of_apply]

lemma Site.Gain.le₂ (h : q.Gain gain) (hq : q.Ok) (e : ℕ → Matrix (Fin n) (Fin n) ℝ) :
    l2 (range q.size ×ˢ range q.size) (fun p => ∑ r ∈ range q.size, q.Q r p.2 • q.Q r p.1 • e r) ≤ √gain * l2 (range q.size) e := by
  grw [← l2_l2 fun t s => ∑ r ∈ range q.size, q.Q r s • q.Q r t • e r, l2_mono fun t _ => norm_l2.trans_le (h.le hq _), l2_mul, Real.norm_of_nonneg (Real.sqrt_nonneg _), l2_comm]
  --> ⊢ (√gain * l2 (range q.size) fun k => l2 (range q.size) fun i => q.Q k i • e k) ≤ √gain * l2 (range q.size) e
  refine le_of_eq (congrArg _ (l2_congr fun r hr => ?_))
  --> r : ℕ;  hr : r ∈ range q.size  ⊢ ‖l2 (range q.size) fun i => q.Q r i • e r‖ = ‖e r‖
  have unit := hq.gram (mem_range.1 hr) (mem_range.1 hr)
  --> unit : gram q.size q.Q r r = X ^ distance r r
  simp only [Check.gram, ← sq] at unit
  --> unit : ∑ x ∈ range q.size, q.Q r x ^ 2 = X ^ distance r r
  simp [l2, norm_smul, mul_pow, ← sum_mul, unit]

lemma Tensor.mix_eq (r : Fin q.size) : mix (q.Q.fin q.size) (T.edges q) r = (T.G q r).fin χ := ext fun a b => (mix_apply ..).trans (sum_range fun s => q.Q r s * T.B s a b).symm

lemma Tensor.U_eq (r : ℕ) : ofRows (T.U q scales r) = (T.G q r).fin χ * T.D scales := by
  ext
  --> i✝ j✝ : Fin T.stored.states
  --> ⊢ ofRows (U q T scales r) i✝ j✝ = ((G q T r).fin T.stored.states * T.D scales) i✝ j✝
  simp [ofRows, U, D, Mat.fin, Tensor.G, scaledRow, sum_mul, mul_assoc]

lemma Tensor.Good.cubic_eq (h : T.Good q) (s : Fin q.size) : T.cubic q k1 scales (fun r => (2 : ℝ) • ((ofRows (T.U q scales r))ᵀ * (T.G q r).fin χ * ofRows (T.U q scales r))) s =
    (2 : ℝ) • (T.D scales * E1 (q.Q.fin q.size) (q.weights.exact ·) (T.edges q) (T.mat q.size) k1 s * T.D scales) := by
  simp only [cubic, U_eq, E1, mix_eq, edge, transpose_mul, h.G_symm, h.mat_symm le_rfl, h.mat_symm s.2.le, D, diagonal_transpose, mul_sub, sub_mul, mul_sum, sum_mul,
    Matrix.mul_smul, Matrix.smul_mul, Matrix.mul_assoc, sum_range, smul_sub, smul_sum, edges]
  rw [sub_eq_add_neg]
  exact congrArg₂ _ (sum_congr rfl fun r _ => by rw [Mat.fin.eq_1 q.Q, of_apply]; module) (by module)

lemma Tensor.Good.quadratic_eq (h : T.Good q) (s t : Fin q.size) : T.quadratic q k2 scales (fun r => (ofRows (T.U q scales r))ᵀ * ofRows (T.U q scales r)) t s =
    T.D scales * E2 (q.Q.fin q.size) (q.weights.exact ·) (T.edges q) (T.mat q.size) k2 s t * T.D scales := by
  simp only [quadratic, U_eq, E2, mix_eq, edge, inverse, transpose_mul, h.G_symm, h.mat_symm le_rfl, h.mat_symm s.2.le, D, diagonal_transpose, mul_sub, sub_mul, mul_sum, sum_mul,
    Matrix.mul_smul, Matrix.smul_mul, Matrix.mul_assoc, sum_range, edges]
  rw [sub_eq_add_neg]
  exact congrArg₂ _ (sum_congr rfl fun r _ => by rw [Mat.fin.eq_1 q.Q, of_apply, of_apply]; module) (by module)

namespace EdgeTest.Ok
variable {e : EdgeTest} {bound : ℕ → ℝ} (h : e.Ok G q T m constants tuning √gain bound) (likely : Likely e.result) (hG : G.Ok) (hm : m.Good q T ε)
include h likely hG hm
local notation "Δ" => Metric.scales m 1

lemma mass_le {κ κ' κ'' : Type} [Fintype κ] [Fintype κ'] [Fintype κ''] (hk : k < 2) (A : κ → Fin χ → ℂ) (B : _ → κ' → Fin q.size → ℂ) (C : _ → _ → κ'' → Fin χ → ℂ)
    (chain : ∀ x y, k = 0 ∧ mass (C x y) = G.found A x ∨ k = 1 ∧ mass (B x) = G.found A x ∧ mass (C x y) = G.found (B x) y)
    (small : ∀ (v : EdgeTrial) d, v.Ok G q T m e.plan (fun test => uncertainty e.plan.last.ranges (e.plan.weight test)) tuning.weight d → ∀ p < COUPLES,
      G.found (C (fun i => seed (part d (earlier p)) i) fun s => seed (part d (earlier p)) (χ + s)) (fun i => seed (part d (later p)) i) < v.limit k p) :
    √(mass A) + √gain * realLevel (if k = 0 then plus e.outerLoss e.middleLoss + 32 else e.outerLoss + e.plan.tree.boost) ≤ bound k := by
  obtain ⟨le, lt⟩ := (h.isCertain k).mp (h.certain k hk)
  --> le : √gain * realLevel (if k = 0 then plus e.outerLoss e.middleLoss + 32 else e.outerLoss + e.plan.tree.boost) ≤ bound k
  --> lt : (budget fun a => budget (tuning.weight k a)) < e.share k * (bound k - √gain * realLevel (if k = 0 then plus e.outerLoss e.middleLoss + 32 else e.outerLoss + e.plan.tree.boost)) ^ 2
  have pos := pos_of_mul_pos_left ((budget_nn _).trans_lt lt) (sq_nonneg _)
  --> pos : 0 < e.share k
  obtain ⟨odds, ok, share⟩ := (h.share k).of_eq rfl pos.ne'
  --> odds : Odds;  ok : odds.Ok (tuning.step k) k tuning.trials (tuning.weight (3 + k))
  --> share : odds.result = e.share k
  rw [← le_sub_iff_add_le, Real.sqrt_le_left (sub_nonneg.2 le)]
  --> ⊢ mass A ≤ (bound k - …) ^ 2
  refine le_of_not_gt fun large => likely.trials h.result ((measureReal_mono fun d hd j hj i lt => ?_).trans (ok.couples (W := tuning.weight k) hG hm.tensor.large
    hm.tensor.small (by have := hm.tensor.site.sizes; omega) A B C chain (by grw [lt.le, large.le, share]))) ok.certain.2
  --> large : (bound k - √gain * realLevel (if k = 0 then plus e.outerLoss e.middleLoss + 32 else e.outerLoss + e.plan.tree.boost)) ^ 2 < mass A
  --> d : Draw;  hd : d ∈ {d | e.trial d = 0};  j : ℕ;  hj : j < 7;  i : ℕ;  lt : i < j
  --> ⊢ (∀ i_1 < T.stored.states + q.size, G.Valid (seed (part d i) i_1)) ∧ (fun i => seed (part d j) ↑i) ∈ G.misses (C (fun i_1 => seed (part d i) ↑i_1) fun s => seed (part d i) (T.stored.states + ↑s)) (G.limit fun a => G.limit (tuning.weight k a) fun i_1 => seed (part d i) ↑i_1)
  obtain ⟨v, hv, -⟩ := (h.trial d).of_eq hd zero_ne_one
  --> v : EdgeTrial;  hv : v.Ok G q T m e.plan e.error tuning.weight d
  obtain ⟨p, hp, rfl, rfl⟩ := (by decide +kernel : ∀ j < PROBES, ∀ i < j, ∃ p < COUPLES, earlier p = i ∧ later p = j) j hj i lt
  --> p : ℕ;  hp : p < 21;  hj : later p < 7;  lt : earlier p < later p
  --> ⊢ (∀ i < T.stored.states + q.size, G.Valid (seed (part d (earlier p)) i)) ∧ (fun i => seed (part d (later p)) ↑i) ∈ G.misses (C (fun i => seed (part d (earlier p)) ↑i) fun s => seed (part d (earlier p)) (T.stored.states + ↑s)) (G.limit fun a => G.limit (tuning.weight k a) fun i => seed (part d (earlier p)) ↑i)
  have drawn := hv.tree.drawn h.plan.tree
  --> drawn : v.tree.probes.Ok G (T.stored.states + q.size + 1) e.plan.tree.code d
  refine ⟨fun i hi => drawn.valid (by omega) (by omega), fun i => drawn.valid hj (by omega), ?_⟩
  --> ⊢ (G.found … fun i => seed (part d (later p)) ↑i) < G.limit (fun a => …) fun i => seed (part d (later p)) ↑i
  simpa only [hv.limit, drawn.envelope_eq hj hm.tensor.large, drawn.envelope_eq (lt.trans hj) hm.tensor.large] using small v d (funext h.error ▸ hv) p hp

variable (hc : EdgeConstants constants k1 k2)
include hc

lemma cubic_le : l2 (range q.size) (T.cubic q k1 Δ (e.plan.tree.cube q T Δ)) + √gain * realLevel (plus e.outerLoss e.middleLoss + 32) ≤ bound 0 := by
  let A (p : Fin q.size × Fin χ) (c) : ℂ := T.cubic q k1 Δ (e.plan.tree.cube q T Δ) p.1 p.2 c
  refine le_trans ?_ (h.mass_le likely hG hm two_pos A (fun _ (_ : Unit) => 0) (fun x _ => G.contract A x) (fun x _ => .inl ⟨rfl, mass_contract A x⟩)
    fun v d hv p hp => Eq.trans_lt ?_ (hv.cubic h.plan hm hp hG hc))
  --> ⊢ … ≤ √(mass A) + √gain * realLevel (if 0 = 0 then plus e.outerLoss e.middleLoss + 32 else e.outerLoss + e.plan.tree.boost)
  · simp [l2, mass, frobenius_sq, sum_range, Fintype.sum_prod_type, A]
  --> v : EdgeTrial;  d : Draw
  --> hv : v.Ok G q T m e.plan (fun test => uncertainty e.plan.last.ranges (e.plan.weight test)) tuning.weight d
  --> p : ℕ;  hp : p < 21
  --> ⊢ (G.found (G.contract A fun i => seed (part d (earlier p)) ↑i) fun i => seed (part d (later p)) ↑i) = ∑ s ∈ range q.size, ‖(form (G.probe T.stored.states d (later p)) (G.probe T.stored.states d (earlier p))) (Tensor.cubic q T k1 Δ (TreePlan.cube q T Δ e.plan.tree) s)‖ ^ 2
  · simp only [sum_range, form_apply, Gaussian.found, Gaussian.contract, A, Gaussian.probe]

lemma quadratic_le : l2 (range q.size ×ˢ range q.size) (fun p => T.quadratic q k2 Δ (e.plan.tree.square q T Δ) p.1 p.2) +
    √gain * realLevel (e.outerLoss + e.plan.tree.boost) ≤ bound 1 := by
  let A (p : (Fin q.size × Fin χ) × Fin q.size) (c) : ℂ := T.quadratic q k2 Δ (e.plan.tree.square q T Δ) p.2 p.1.1 p.1.2 c
  refine le_trans ?_ (h.mass_le likely hG hm one_lt_two A (G.contract A) (fun x => G.contract (G.contract A x)) (fun x y => .inr ⟨rfl, mass_contract A x, mass_contract _ y⟩)
    fun v d hv p hp => Eq.trans_lt ?_ (hv.quadratic h.plan hm hp hG hc))
  --> ⊢ … ≤ √(mass A) + √gain * realLevel (if 1 = 0 then plus e.outerLoss e.middleLoss + 32 else e.outerLoss + e.plan.tree.boost)
  · rw [mass, Fintype.sum_prod_type_right]
    --> ⊢ … ≤ √(∑ y, ∑ x, ∑ i, ‖A (x, y) i‖ ^ 2) + …
    simp [l2, frobenius_sq, sum_range, sum_product, Fintype.sum_prod_type, A]
  --> v : EdgeTrial;  d : Draw
  --> hv : v.Ok G q T m e.plan (fun test => uncertainty e.plan.last.ranges (e.plan.weight test)) tuning.weight d
  --> p : ℕ;  hp : p < 21  ⊢ (long)
  · simp only [sum_range, form_apply, Gaussian.found, Gaussian.contract, A, Gaussian.probe, sum_mul, mul_sum]
    exact sum_congr rfl fun _ _ => congrArg (‖·‖ ^ 2) (sum_comm.trans (sum_congr rfl fun _ _ => sum_congr rfl fun _ _ => sum_congr rfl fun _ _ => by ring))

theorem sound (hg : q.Gain gain) : SmallResiduals (q.Q.fin q.size) (q.weights.exact ·) (T.edges q) (T.mat q.size) (Scales.dev Δ ·) k1 k2 (bound 0) (bound 1) := by
  have hT := hm.tensor
  --> hT : T.Good q
  constructor
  --> ⊢ √(∑ s, sandwich (fun x => Δ.dev ↑x) (E1 (q.Q.fin q.size) (fun x => q.weights.exact ↑x) (T.edges q) (T.mat q.size) k1 s) ^ 2) ≤ bound 0 / 2
  · grw [le_div_iff₀' two_pos, ← h.cubic_le likely hG hm hc, h.outerLoss, h.middleLoss, ← (h.plan.tree.middle.cube_loss hT h.plan.tree.outer (hm.valid 1)).realLevel, norm_l2, ← hg.le hT.site]
    --> ⊢ 2 * … ≤ l2 (range q.size) (Tensor.cubic q T k1 Δ (TreePlan.cube q T Δ e.plan.tree)) + l2 (range q.size) fun s => ∑ r ∈ range q.size, q.Q r s • q.weights.exact r • (2 • ((ofRows (Tensor.U q T Δ r))ᵀ * (Tensor.G q T r).fin T.stored.states * ofRows (Tensor.U q T Δ r)) - (Middle.half q T Δ e.plan.tree.middle e.plan.tree.outer r + (Middle.half q T Δ e.plan.tree.middle e.plan.tree.outer r)ᵀ))
    refine le_trans ?_ ((l2_le_add (T.cubic q k1 Δ fun r => (2 : ℝ) • ((ofRows (T.U q Δ r))ᵀ * (T.G q r).fin χ * ofRows (T.U q Δ r))) _).trans (add_le_add le_rfl ?_))
    --> ⊢ … ≤ l2 (range q.size) (Tensor.cubic q T k1 Δ fun r => …)
    · simp only [l2, sum_range, hT.cubic_eq, norm_smul, mul_pow, ← mul_sum]
      --> ⊢ … ≤ √(‖2‖ ^ 2 * ∑ i, ‖T.D Δ * E1 (q.Q.fin q.size) (fun x => q.weights.exact ↑x) (T.edges q) (T.mat q.size) k1 i * T.D Δ‖ ^ 2)
      simp [sandwich, Tensor.D]
    --> ⊢ (l2 (range q.size) fun i => Tensor.cubic q T k1 Δ (fun r => …) i - Tensor.cubic q T k1 Δ (TreePlan.cube q T Δ e.plan.tree) i) ≤ l2 (range q.size) fun s => ∑ r ∈ range q.size, q.Q r s • q.weights.exact r • (2 • ((ofRows (Tensor.U q T Δ r))ᵀ * (Tensor.G q T r).fin T.stored.states * ofRows (Tensor.U q T Δ r)) - …)
    · simp only [Tensor.cubic, TreePlan.cube, add_sub_add_right_eq_sub, smul_sub, sum_sub_distrib, le_refl]
  --> ⊢ ∑ s, ∑ t, sandwich (fun x => Δ.dev ↑x) (E2 (q.Q.fin q.size) (fun x => q.weights.exact ↑x) (T.edges q) (T.mat q.size) k2 s t) ^ 2 ≤ bound 1 ^ 2
  · refine (Real.sqrt_le_iff.1 ?_).2
    --> ⊢ √(∑ s, …) ≤ bound 1
    grw [← h.quadratic_le likely hG hm hc, h.outerLoss, h.plan.tree.boost, ← (h.plan.tree.outer.square_loss hT (hm.valid 1)).realLevel, norm_l2, ← hg.le₂ hT.site, sum_comm]
    refine le_trans ?_ ((l2_le_add (fun p : ℕ × ℕ => T.quadratic q k2 Δ (fun r => (ofRows (T.U q Δ r))ᵀ * ofRows (T.U q Δ r)) p.1 p.2) _).trans (add_le_add le_rfl ?_))
    --> ⊢ √(∑ y, ∑ x, sandwich (fun x => Δ.dev ↑x) (E2 (q.Q.fin q.size) (fun x => q.weights.exact ↑x) (T.edges q) (T.mat q.size) k2 x y) ^ 2) ≤ l2 (range q.size ×ˢ range q.size) fun p => Tensor.quadratic q T k2 Δ (fun r => (ofRows (Tensor.U q T Δ r))ᵀ * ofRows (Tensor.U q T Δ r)) p.1 p.2
    · simp only [l2, sum_product, sum_range, hT.quadratic_eq, sandwich, Tensor.D, le_refl]
    · simp only [Tensor.quadratic, TreePlan.square, add_sub_add_right_eq_sub, smul_sub, sum_sub_distrib, le_refl]

end EdgeTest.Ok

end
end Check

end

section -- P.Gap



/-! The templates bound the matrices, and the lumped tests give the gaps. -/
namespace Check
open Finset Matrix Ising Matrix.Norms.Frobenius
noncomputable section
set_option maxHeartbeats 200000
set_option autoImplicit false

variable {a b c i j k n r s w : ℕ} {x y ε : ℝ} {u v : ℕ → ℕ} {f g : ℕ → ℝ} {q : Site} {T : Tensor} {m : Metric} {lumping : Lumping} {templates : Templates}
local notation "χ" => Stored.states (Tensor.stored T)

def units (n : ℕ) : ℝ := n / (UNIT : ℕ)

lemma units_nn : 0 ≤ units n := by unfold units; /-> ⊢ 0 ≤ ↑n / ↑1073741824 -/ positivity

lemma units_le : units n ≤ x ↔ n ≤ x * (UNIT : ℕ) := div_le_iff₀ (by simp)

structure Above (n : ℕ) (x : ℝ) : Prop where
  le : |x| ≤ units n

namespace Above

lemma self : Above n (units n) := ⟨(abs_of_nonneg units_nn).le⟩

lemma zero : Above n 0 := ⟨abs_zero.trans_le units_nn⟩

lemma real (h : Above n x) : x ≤ units n := le_of_abs_le h.le

lemma abs (h : Above n x) : Above n |x| := ⟨(abs_abs x).trans_le h.le⟩

lemma cast (h : Above n x) (e : x = y) : Above n y := e ▸ h

lemma mono (h : Above a x) (le : a ≤ b) : Above b x := ⟨by grw [h.le, units, units, le]⟩

lemma sum {s : Finset ℕ} (h : ∀ k ∈ s, Above (u k) (f k)) : Above (∑ k ∈ s, u k) (∑ k ∈ s, f k) :=
  ⟨(norm_sum_le_of_le (f := f) s fun k hk => (h k hk).le).trans (by simp [units, sum_div])⟩

lemma dot (hf : ∀ k < n, Above (u k) (f k)) (hg : ∀ k < n, Above (v k) (g k)) : Above (dotAbove n u v) (∑ k ∈ range n, f k * g k) := by
  refine ⟨(norm_sum_le _ (f * g)).trans ((sum_mono fun k hk => norm_mul_le_of_le (α := ℝ) (hf k hk).le (hg k hk).le).trans ?_)⟩
  --> ⊢ ∑ i ∈ range n, units (u i) * units (v i) ≤ units (dotAbove n u v)
  have := (div_near (∑ k ∈ range n, u k * v k) (b := UNIT) (by decide)).2
  --> this : ↑(∑ k ∈ range n, u k * v k) + 1 ≤ (↑((∑ k ∈ range n, u k * v k) / 1073741824) + 1) * ↑1073741824
  simp only [units, dotAbove, div_mul_div_comm, ← sum_div]
  --> ⊢ (∑ i ∈ range n, ↑(u i) * ↑(v i)) / (↑1073741824 * ↑1073741824) ≤ ↑((∑ k ∈ range n, u k * v k) / 1073741824 + 1) / ↑1073741824
  push_cast at this ⊢
  --> this : ∑ x ∈ range n, ↑(u x) * ↑(v x) + 1 ≤ (↑((∑ k ∈ range n, u k * v k) / 1073741824) + 1) * 1073741824
  --> ⊢ (∑ i ∈ range n, ↑(u i) * ↑(v i)) / (1073741824 * 1073741824) ≤ (↑((∑ k ∈ range n, u k * v k) / 1073741824) + 1) / 1073741824
  linarith

lemma mul (hx : Above a x) (hy : Above b y) : Above (a * b / UNIT + 1) (x * y) := by
  simpa only [dotAbove, sum_range_one] using dot (n := 1) (fun _ _ => hx) fun _ _ => hy

lemma rescale (h : n < 2 ^ 63) (le : |x| ≤ n * dyadic j) (e : a + 482 = b + j) : Above (rescale n a b + 1) x := by
  obtain ⟨F, -, top, e⟩ := rescale_near h a b j 482
  --> F : ℝ;  top : F ≤ ↑(Check.rescale n a b) + 1;  e : ↑n * dyadic j = F * dyadic 482
  rw [e, eq_inv_of_mul_eq_one_right ((dyadic_shift 512 482 30).symm.trans dyadic_one)] at le
  --> le : |x| ≤ F * (2 ^ 30)⁻¹
  exact ⟨by push_cast [units]; /-> ⊢ |x| ≤ (↑(Check.rescale n a b) + 1) / 1073741824 -/ linarith⟩

end Above

lemma IsFloat.above (h : IsFloat w x) : Above (magnitude w) x := .rescale (by omega) h.abs_le (by omega)

lemma Above.product : Above (productAbove w a b) (|realOf w| * deviation b * deviation a) := by
  have small (a) : mantissaOf a ≤ 4096 := by unfold mantissaOf; /-> ⊢ 2048 + a % 2048 ≤ 4096 -/ omega
  refine .rescale (j := w / pow2 56 + a / 2048 + b / 2048 + 2) (by grw [small, small]; omega) ?_ (by omega)
  --> ⊢ ||realOf w| * deviation b * deviation a| ≤ ↑((w % 18014398509481984 / 1073741824 + 1) * mantissaOf a * mantissaOf b) * dyadic (w / 72057594037927936 + a / 2048 + b / 2048 + 2)
  have nn := (mul_pos (deviation_pos b) (deviation_pos a)).le
  --> nn : 0 ≤ deviation b * deviation a
  rw [mul_assoc _ (deviation b), abs_of_nonneg (mul_nonneg (abs_nonneg _) nn), abs_realOf]
  --> ⊢ ↑(w % 18014398509481984) * dyadic (w / 72057594037927936 + 256) * (deviation b * deviation a) ≤ …
  generalize w % pow2 54 = n, w / pow2 56 = e
  --> n e : ℕ
  --> ⊢ ↑n * dyadic (e + 256) * (deviation b * deviation a) ≤ ↑((n / 1073741824 + 1) * mantissaOf a * mantissaOf b) * dyadic (e + a / 2048 + b / 2048 + 2)
  refine (mul_le_mul_of_nonneg_right (mul_le_mul_of_nonneg_right (Nat.cast_le.2 (by omega : n ≤ pow2 30 * (n / pow2 30 + 1))) (dyadic_nn _)) nn).trans ?_
  --> ⊢ ↑(1073741824 * (n / 1073741824 + 1)) * dyadic (e + 256) * (deviation b * deviation a) ≤ …
  grw [← le_of_abs_le (((Lev.two_pow 30).mul ((Lev.dyadic (e + 256)).mul ((Lev.dyadic (b / 2048 + 370)).mul (.dyadic (a / 2048 + 370))))).le_dyadic (e + a / 2048 + b / 2048 + 2))]
  --> ⊢ … ≤ … * (2 ^ 30 * (dyadic (e + 256) * (dyadic (b / 2048 + 370) * dyadic (a / 2048 + 370))))
  push_cast [deviation]
  --> ⊢ 1073741824 * (↑(n / 1073741824) + 1) * dyadic (e + 256) * (↑(mantissaOf b) * dyadic (b / 2048 + 370) * (↑(mantissaOf a) * dyadic (a / 2048 + 370))) ≤ (↑(n / 1073741824) + 1) * ↑(mantissaOf a) * ↑(mantissaOf b) * …
  exact le_of_eq (by ring)

lemma Kronecker.Ok.above {K : Kronecker} {count rows columns left right given} {Y : Mat} (h : K.Ok count rows columns left right given) (hi : i < rows) (hj : j < columns)
    (hf : ∀ l < rows, Above (left c i l) (f l)) (hg : ∀ k < columns, Above (right c j k) (g k)) (hY : ∀ l < rows, ∀ k < columns, Above (given c l k) (Y l k)) :
    Above (K.entry ((c * rows + i) * columns + j)) (∑ l ∈ range rows, ∑ k ∈ range columns, f l * g k * Y l k) := by
  simp only [h.entry, divmod hi, divmod hj, mul_assoc, ← mul_sum]
  --> ⊢ Above (dotAbove rows (left c i) (shifted K.half ((c * columns + j) * rows))) (∑ x ∈ range rows, f x * ∑ i ∈ range columns, g i * Y x i)
  exact .dot hf fun l hl => by simpa only [shifted, h.half, divmod hl, divmod hj] using Above.dot hg (hY l hl)

lemma Bonds.Ok.above {bonds : Bonds} (h : bonds.Ok) (le : k ≤ distance r s) : Above (bonds.above k) (X ^ distance r s) := by
  have : distance r s ≤ 16 := sum_le_card_nsmul _ _ 1 (by omega)
  exact ⟨by grw [abs_pow, abs_of_pos X_pos, pow_le_pow_of_le_one X_nn X_le_one le, units, ← h.bounded k (by omega)]; /-> ⊢ X ^ k ≤ bondPower k * ↑1073741824 / ↑1073741824 -/ simp⟩

lemma Site.Ok.distance_pos (h : q.Ok) (hr : r < q.size) (hs : s < q.size) (ne : r ≠ s) : 0 < Check.distance r s := by
  have sizes := h.sizes
  --> sizes : 0 < q.nodes ∧ q.nodes ≤ 256 ∧ 0 < q.leaves ∧ q.leaves ≤ 256 ∧ 0 < q.size ∧ q.size ≤ q.nodes * 256
  refine Nat.pos_of_ne_zero fun e => ne (Nat.eq_of_testBit_eq fun z => ?_)
  --> e : Check.distance r s = 0;  z : ℕ  ⊢ r.testBit z = s.testBit z
  suffices (bitOf r z + bitOf s z) % 2 = 0 from (by decide : ∀ a b : Bool, (a.toNat + b.toNat) % 2 = 0 → a = b) _ _ (by simpa only [bitOf_eq])
  --> ⊢ (bitOf r z + bitOf s z) % 2 = 0
  rcases lt_or_ge z 16 with lt | le
  --> lt : z < 16
  exacts [sum_eq_zero_iff.1 e z (mem_range.2 lt), by rw [bitOf_high (by omega) le, bitOf_high (by omega) le]]

lemma Tensor.Good.pos (h : T.Good q) : 0 < χ := lt_of_lt_of_le (by decide) h.large

def Templates.bound (templates : Templates) (q : Site) (s a : ℕ) : ℝ := units (templates.entry (templates.kind a * q.size + s))

namespace Templates.Ok
variable (h : templates.Ok q T m lumping) (hm : m.Good q T ε) {U : Matrix (Fin T.stored.states) (Fin T.stored.states) ℝ} (hU : Uᵀ * T.mat q.size * U = 1)
include h

lemma state (a : Fin χ) (hk : k < 2) :
    1 ≤ deviation (templates.reciprocal (2 * a + k)) * deviation (templates.balance (2 * a + k)) * templates.floor a ∧ templates.kind a < lumping.kinds := by
  simpa only [mul_comm 2, divmod hk] using h.balanced (2 * a + k) (by rw [h.n]; /-> ⊢ 2 * ↑a + k < 2 * T.stored.states -/ omega)

lemma kind_lt (a : Fin χ) : templates.kind a < lumping.kinds := (h.state a two_pos).2

lemma pair_zero (a b : Fin χ) : templates.kind a * lumping.kinds + templates.kind b = 0 ↔ (a, b) = (⟨0, a.pos⟩, ⟨0, a.pos⟩) := by
  simp [h.kind, (h.kind_lt a).pos.ne', Fin.ext_iff]

include hm

lemma floor_pos (a : Fin χ) : 0 < templates.floor a := by simpa only [h.floor, short_eq] using hm.floor_pos a

theorem within (s : Fin q.size) : Within (T.edges q s) (fun a => templates.floor a * templates.bound q s a) fun a => T.B s a a + |T.B s a a| := by
  have hT := hm.tensor
  --> hT : T.Good q
  obtain ⟨s, hs⟩ := s
  --> s : ℕ;  hs : s < q.size
  --> ⊢ Within (T.edges q ⟨s, hs⟩) (fun a => templates.floor ↑a * templates.bound q ↑⟨s, hs⟩ ↑a) fun a => T.B ↑⟨s, hs⟩ ↑a ↑a + |T.B ↑⟨s, hs⟩ ↑a ↑a|
  refine .of_schur (fun a b => hT.symm hs.le a.2 b.2) (fun b => deviation_pos (templates.balance (2 * b + min s 1))) fun a => ?_
  --> a : Fin T.stored.states
  --> ⊢ ∑ b, |T.edges q ⟨s, hs⟩ a b| * deviation (templates.balance (2 * ↑b + min s 1)) ≤ … * deviation (templates.balance (2 * ↑a + min s 1))
  have above : Above (templates.entry (templates.kind a * q.size + s))
      (∑ b ∈ range χ, |T.B s a b| * deviation (templates.balance (2 * b + min s 1)) * deviation (templates.reciprocal (2 * a + min s 1))) := by
    obtain zero | ⟨r, hr, rfl, e⟩ := hT.find s a.2
    --> zero : ∀ b < T.stored.states, T.B s (↑a) b = 0
    · exact .cast .zero (sum_vanish fun b hb => by simp [zero b hb]).symm
    --> r : ℕ;  hr : r < T.lines.count;  e : T.state r = ↑a;  hs : T.slice r < q.size
    --> ⊢ Above (templates.entry (templates.kind ↑a * q.size + T.slice r)) (∑ b ∈ range T.stored.states, |T.B (T.slice r) (↑a) b| * deviation (templates.balance (2 * b + min (T.slice r) 1)) * deviation (templates.reciprocal (2 * ↑a + min (T.slice r) 1)))
    rw [← e, ← hT.sum_line hr fun x b => |x| * deviation (templates.balance (2 * b + _)) * _]
    --> ⊢ Above (templates.entry (templates.kind (T.state r) * q.size + T.slice r)) (∑ t ∈ span T.lines.rows r, |realOf (T.word t)| * deviation (templates.balance (2 * T.column t + min (T.slice r) 1)) * deviation (templates.reciprocal (2 * T.state r + min (T.slice r) 1)))
    refine .mono ?_ (((h.isCovered r).mp (h.covered r hr)).resolve_left hs.not_ge)
    --> ⊢ Above (templates.line r) …
    rw [h.line]
    --> ⊢ Above (let k := min (T.slice r) 1; let own := templates.reciprocal (2 * T.state r + k); ∑ t ∈ span T.lines.rows r, productAbove (T.word t) own (templates.balance (2 * T.column t + k))) …
    exact .sum fun _ _ => .product
  have le := above.real
  --> le : ∑ b ∈ range T.stored.states, |T.B s (↑a) b| * deviation (templates.balance (2 * b + min s 1)) * deviation (templates.reciprocal (2 * ↑a + min s 1)) ≤ units (templates.entry (templates.kind ↑a * q.size + s))
  rw [← sum_mul, sum_range, ← le_div_iff₀ (deviation_pos _)] at le
  --> le : ∑ i, |T.B s ↑a ↑i| * deviation (templates.balance (2 * ↑i + min s 1)) ≤ … / deviation (templates.reciprocal (2 * ↑a + min s 1))
  exact le.trans ((div_le_iff₀ (deviation_pos _)).2 ((le_mul_of_one_le_right units_nn (h.state (k := min s 1) a (by omega)).1).trans_eq (by rw [bound]; /-> ⊢ units (templates.entry (templates.kind ↑a * q.size + s)) * (deviation (templates.reciprocal (2 * ↑a + min s 1)) * … * templates.floor ↑a) = templates.floor ↑a * units (templates.entry (templates.kind ↑a * q.size + ↑⟨s, hs⟩)) * deviation (templates.balance (2 * ↑a + min s 1)) * deviation (templates.reciprocal (2 * ↑a + min s 1)) -/ ring)))

lemma lev (a : Fin χ) : Lev 2 (templates.level a) (templates.floor a)⁻¹ := by
  rw [h.level]
  --> ⊢ Lev 2 (deviationLevel (templates.reciprocal (2 * ↑a)) + deviationLevel (templates.balance (2 * ↑a))) (templates.floor ↑a)⁻¹
  exact ((Lev.deviation _).mul (.deviation _)).bound (by simpa [abs_of_pos, inv_le_iff_one_le_mul₀, h.floor_pos hm] using (h.state a two_pos).1)

lemma sum_squares : ∑ s ∈ range q.size, ∑ a ∈ range χ, ∑ b ∈ range χ, T.B s a b * T.B s a b * (templates.floor a)⁻¹ * (templates.floor b)⁻¹ ≤ templates.mass := by
  have hT := hm.tensor
  --> hT : T.Good q
  let φ (s a) (x : ℝ) (b) := if s < q.size then x * x * (templates.floor a)⁻¹ * (templates.floor b)⁻¹ else 0
  rw [h.mass]
  --> ⊢ … ≤ realLevel (totalBelow 8704 (range T.count) templates.square)
  refine Eq.trans_le (.symm ?_) (le_of_abs_le (Lev.sum (f := fun t => φ (T.entry t / PAIRS) (T.entry t / STATES % STATES) (realOf (T.word t)) (T.column t)) fun t ht => ?_).realLevel)
  --> ⊢ ∑ t ∈ range T.count, φ (T.entry t / 68719476736) (T.entry t / 262144 % 262144) (realOf (T.word t)) (T.column t) = …
  · rw [← hT.lines.divides.sum_all, sum_ext fun r hr => (sum_congr rfl fun t ht => ?_).trans (hT.sum_line hr (φ (T.slice r) (T.state r)) (by simp [φ])), ← hT.slices.divides.sum_all]
    --> ⊢ ∑ r ∈ range (q.size + 1), ∑ t ∈ span T.slices.rows r, ∑ b ∈ range T.stored.states, φ (T.slice t) (T.state t) (T.B (T.slice t) (T.state t) b) b = …
    · refine (sum_ext fun s hs => ?_).trans ((sum_trim (f := fun s => ∑ a ∈ range χ, ∑ b ∈ range χ, φ s a (T.B s a b) b) q.size.le_succ fun s _ le => by simp [φ, le.not_gt]).trans
        (sum_ext fun s hs => by simp only [φ, hs, if_true]))
      --> s : ℕ;  hs : s < q.size + 1
      --> ⊢ ∑ t ∈ span T.slices.rows s, … = ∑ a ∈ range T.stored.states, ∑ b ∈ range T.stored.states, φ s a (T.B s a b) b
      rw [Nat.lt_succ_iff] at hs
      --> hs : s ≤ q.size
      rw [← hT.sum_slice hs _ fun a _ e => sum_vanish fun b hb => by simp [φ, e b hb]]
      --> ⊢ … = ∑ r ∈ span T.slices.rows s, ∑ i ∈ range T.stored.states, φ s (T.state r) (T.B s (T.state r) i) i
      exact sum_congr rfl fun r hr => by rw [(hT.in_slice hs hr).2]
    --> r : ℕ;  hr : r < T.lines.count;  t : ℕ;  ht : t ∈ span T.lines.rows r
    --> ⊢ … = φ (T.slice r) (T.state r) (realOf (T.word t)) (T.column t)
    · rw [hT.slice, hT.state, ← ((hT.lines.mem hr).1 ht).2, Nat.div_div_eq_div_mul]
  --> t : ℕ;  ht : t ∈ range T.count
  --> ⊢ Lev 1 (templates.square t) (φ (T.entry t / 68719476736) (T.entry t / 262144 % 262144) (realOf (T.word t)) (T.column t))
  obtain ⟨-, ha, hb, valid⟩ := hT.entry (mem_range.1 ht)
  --> ha : T.entry t / 262144 % 262144 < T.stored.states;  hb : T.column t < T.stored.states
  --> valid : isWord (T.word t)
  refine iteInduction (fun lt => (((valid.float.level.mul valid.float.level).mul (h.lev hm ⟨_, ha⟩)).mul (h.lev hm ⟨_, hb⟩)).mono ?_) fun _ => .zero
  --> lt : T.entry t / 68719476736 < q.size
  --> ⊢ levelOf (T.word t) + levelOf (T.word t) + templates.level ↑⟨T.entry t / 262144 % 262144, ha⟩ + templates.level ↑⟨T.column t, hb⟩ + 8192 * 1 ≤ templates.square t + 8192 * (1 + 1 + 2 + 2)
  simp only [h.square, if_pos lt, hT.column]
  --> ⊢ … + templates.level (T.entry t / 262144 % 262144) + templates.level (T.entry t % 262144) + 8192 * 1 ≤ 2 * levelOf (T.word t) + templates.level (T.entry t / 262144 % 262144) + templates.level (T.entry t % 262144) - 40960 + 8192 * (1 + 1 + 2 + 2)
  omega

include hU

lemma bounded : Bounded U (templates.floor ·) 1 := fun x => by
  --> ⊢ ∑ a, (U *ᵥ x) a ^ 2 * (fun x => templates.floor ↑x) a ≤ ∑ b, x b ^ 2 * 1
  simp only [h.floor, short_eq]
  --> ⊢ ∑ x_1, (U *ᵥ x) x_1 ^ 2 * (m.slack 1 ↑x_1 / m.bound 1 ↑x_1) ≤ ∑ b, x b ^ 2 * 1
  exact (hm.floor_le _).trans (by rw [← qf_conj, hU]; /-> ⊢ qf 1 x ≤ ∑ b, x b ^ 2 * 1 -/ simp [qf, dot_self])

theorem mass_le : ∑ s, ‖Uᵀ * T.edges q s * U‖ ^ 2 ≤ templates.mass := by
  have root (a : Fin χ) := Real.sq_sqrt (h.floor_pos hm a).le
  --> root : ∀ (a : Fin T.stored.states), √(templates.floor ↑a) ^ 2 = templates.floor ↑a
  have below : Below Uᵀ (diagonal fun a : Fin χ => (√(templates.floor a))⁻¹) := fun x =>
    ((h.bounded hm hU).dual (h.floor_pos hm) x).trans (by simp [mulVec_diagonal, mul_pow, root, div_eq_inv_mul])
  have both := below.both
  --> both : ∀ (A : Matrix (Fin T.stored.states) (Fin T.stored.states) ℝ), ‖Uᵀ * A * Uᵀᵀ‖ ≤ ‖(diagonal fun a => (√(templates.floor ↑a))⁻¹) * A * (diagonal fun a => (√(templates.floor ↑a))⁻¹)ᵀ‖
  simp only [transpose_transpose, diagonal_transpose] at both
  --> both : ∀ (A : …), ‖Uᵀ * A * U‖ ≤ ‖… * diagonal fun a => (√(templates.floor ↑a))⁻¹‖
  grw [sum_le_sum fun s _ => pow_le_pow_left₀ (norm_nonneg _) (both (T.edges q s)) 2, ← h.sum_squares hm]
  --> ⊢ ∑ i, ‖(diagonal fun a => (√(templates.floor ↑a))⁻¹) * T.edges q i * diagonal fun a => (√(templates.floor ↑a))⁻¹‖ ^ 2 ≤ ∑ s ∈ range q.size, ∑ a ∈ range T.stored.states, ∑ b ∈ range T.stored.states, T.B s a b * T.B s a b * (templates.floor a)⁻¹ * (templates.floor b)⁻¹
  refine le_of_eq ?_
  --> ⊢ ∑ i, ‖(diagonal fun a => (√(templates.floor ↑a))⁻¹) * T.edges q i * diagonal fun a => (√(templates.floor ↑a))⁻¹‖ ^ 2 = ∑ s ∈ range q.size, ∑ a ∈ range T.stored.states, ∑ b ∈ range T.stored.states, T.B s a b * T.B s a b * (templates.floor a)⁻¹ * (templates.floor b)⁻¹
  simp only [frobenius_sq, mul_diagonal, diagonal_mul, sum_range, mul_pow, inv_pow, root, Tensor.edges, Tensor.mat, Mat.fin, of_apply]
  --> ⊢ ∑ i, ∑ x, ∑ x_1, (templates.floor ↑x)⁻¹ * T.B ↑i ↑x ↑x_1 ^ 2 * (templates.floor ↑x_1)⁻¹ = ∑ i, ∑ i_1, ∑ i_2, T.B ↑i ↑i_1 ↑i_2 * T.B ↑i ↑i_1 ↑i_2 * (templates.floor ↑i_1)⁻¹ * (templates.floor ↑i_2)⁻¹
  exact sum_congr rfl fun _ _ => sum_congr rfl fun _ _ => sum_congr rfl fun _ _ => by ring

end Templates.Ok

namespace Vacuum.Ok
variable {vacuum : Vacuum} (h : vacuum.Ok q T) (hT : T.Good q)
include h hT

lemma entry_eq (hs : s ≤ q.size) : vacuum.entry s = T.B s 0 0 := by
  refine (h.entry s).trans ((sum_congr rfl fun r hr => ?_).trans
    ((hT.sum_slice hs (fun a => if a = 0 then T.B s a 0 else 0) fun a _ e => by simp only [e 0 hT.pos, ite_self]).trans (by simp [hT.pos])))
  --> r : ℕ;  hr : r ∈ span T.slices.rows s
  --> ⊢ (if T.state r = 0 then vacuum.first r else 0) = if T.state r = 0 then T.B s (T.state r) 0 else 0
  obtain ⟨lt, e⟩ := hT.in_slice hs hr
  --> lt : r < T.lines.count;  e : T.slice r = s
  rw [h.first, hT.sum_line lt fun x b => if b = 0 then x else 0]
  --> ⊢ (if T.state r = 0 then ∑ b ∈ range T.stored.states, if b = 0 then T.B (T.slice r) (T.state r) b else 0 else 0) = …
  simp [hT.pos, e]

lemma field_eq (hr : r < q.size) : vacuum.field r = T.G q r 0 0 := by
  have hq := hT.site
  --> hq : q.Ok
  refine (h.field r).trans ((sum_ext fun j hj => ?_).trans (hq.product_smul q.near.mat q.far.mat (T.B · 0 0)).symm)
  --> j : ℕ;  hj : j < q.leaves
  --> ⊢ q.far.exact (r % q.leaves * 1024 + j) * vacuum.half (r / q.leaves * q.leaves + j) = q.far.mat (r % q.leaves) j • ∑ l ∈ range q.nodes, q.near.mat (r / q.leaves) l • T.B (j * q.nodes + l) 0 0
  simp only [h.half, divmod hj, Gate.mat, hq.near.width, hq.far.width]
  --> ⊢ … * ∑ x ∈ range q.nodes, q.near.exact (r / q.leaves * q.nodes + x) * vacuum.entry (j * q.nodes + x) = q.far.exact (r % q.leaves * 1024 + j) • ∑ x ∈ range q.nodes, q.near.exact (r / q.leaves * q.nodes + x) • T.B (j * q.nodes + x) 0 0
  exact congrArg _ (sum_ext fun l hl => congrArg _ (h.entry_eq hT (by rw [hq.size, mul_comm q.nodes]; /-> l : ℕ;  hl : l < q.nodes  ⊢ j * q.nodes + l ≤ q.leaves * q.nodes -/ exact (pair_lt hj hl).le)))

end Vacuum.Ok

namespace Lumped.Ok
variable {lumped : Lumped} (h : lumped.Ok q lumping templates) (hq : q.Ok)
include h

lemma special (hr : r < q.size) (ne : lumped.classOf r ≠ 0) : lumping.special (lumped.classOf r) = r := (h.classified r hr).2.resolve_left ne

lemma sum_classes (f g : ℕ → ℝ) : ∑ j ∈ range lumping.classes, lookup q.size lumped.classOf f j * g j = ∑ r : Fin q.size, f r * g (lumped.classOf r) :=
  (sum_ext fun _ _ => (lookup_smul f _).trans (lookup_ext fun _ _ e => by rw [e]; rfl)).trans
    ((sum_lookup fun r hr => (h.classified r hr).1).trans (sum_range fun r => f r * g (lumped.classOf r)))

include hq

lemma above_weight (hr : r < q.size) : Above (lumped.weight c r) (q.weights.exact r * ∑ s ∈ range q.size, |q.Q r s| * units (templates.entry (c * q.size + s))) := by
  rw [h.weight, hq.sum_slices, sum_comm]
  --> ⊢ Above (magnitude (q.weights.word r) * lumped.fields.entry (c * q.size + r) / 1073741824 + 1) (q.weights.exact r * ∑ y ∈ range q.nodes, ∑ x ∈ range q.leaves, |q.Q r (x * q.nodes + y)| * units (templates.entry (c * q.size + (x * q.nodes + y))))
  refine (hq.weights r hr).above.mul ?_
  --> ⊢ Above (lumped.fields.entry (c * q.size + r)) (∑ y ∈ range q.nodes, …)
  obtain ⟨i, hi, j, hj, rfl⟩ := unpair (hq.size ▸ hr)
  --> i : ℕ;  hi : i < q.nodes;  j : ℕ;  hj : j < q.leaves;  hr : i * q.leaves + j < q.size
  --> ⊢ Above (lumped.fields.entry (c * q.size + (i * q.leaves + j))) (∑ y ∈ range q.nodes, ∑ x ∈ range q.leaves, |q.Q (i * q.leaves + j) (x * q.nodes + y)| * …)
  rw [show c * q.size + (i * q.leaves + j) = (c * q.nodes + i) * q.leaves + j by rw [hq.size]; /-> ⊢ c * (q.nodes * q.leaves) + (i * q.leaves + j) = (c * q.nodes + i) * q.leaves + j -/ ring]
  --> ⊢ Above (lumped.fields.entry ((c * q.nodes + i) * q.leaves + j)) …
  refine (h.fields.above (f := q.near.mat.abs i) (g := q.far.mat.abs j) hi hj (fun l hl => ?_) (fun l hl => ?_) fun _ _ _ _ => .self).cast
    (sum_ext fun l hl => sum_ext fun _ _ => by simp only [Site.Q, Site.product, divmod hl, divmod hj, abs_mul, Mat.abs])
  --> l : ℕ;  hl : l < q.nodes  ⊢ Above (shifted lumped.near (i * q.nodes) l) (q.near.mat.abs i l)
  · simpa only [shifted, h.near, Mat.abs, Gate.mat, hq.near.entries_exact, hq.near.width] using (hq.near.valid hi hl).above.abs
  --> l : ℕ;  hl : l < q.leaves  ⊢ Above (shifted lumped.far (j * 1024) l) (q.far.mat.abs j l)
  · simpa only [shifted, h.far, Mat.abs, Gate.mat, hq.far.entries_exact, hq.far.width] using (hq.far.valid hj (hl.trans_le hq.narrow)).above.abs

lemma above_coupling (hr : r < q.size) (hs : s < q.size) : Above (lumped.coupling (lumped.classOf r * lumping.classes + lumped.classOf s)) (X ^ distance r s) := by
  simp only [h.coupling, divmod (h.classified s hs).1]
  --> ⊢ Above (lumped.powers.above (if lumped.classOf r = lumped.classOf s then 0 else if lumped.classOf r = 0 ∨ lumped.classOf s = 0 then 1 else distance (lumping.special (lumped.classOf r)) (lumping.special (lumped.classOf s)))) (X ^ distance r s)
  refine h.powers.above ?_
  --> ⊢ … ≤ distance r s
  split_ifs with same zero
  --> same : lumped.classOf r = lumped.classOf s  ⊢ 0 ≤ distance r s
  exacts [zero_le, hq.distance_pos hr hs (mt (congrArg _) same), by rw [h.special hr (by omega), h.special hs (by omega)]]

lemma above_spread (hr : r < q.size) : Above (lumped.spread.entry (c * q.size + r)) (lookup q.size lumped.classOf (fun s => X ^ distance r s * units (lumped.weight c s)) 0) := by
  have bond (i l) (hl : l < SIDE) : Above (lumped.bonds c i l) (X ^ distance i l) := by simpa only [h.bonds, shifted, h.bond, divmod hl] using h.powers.above le_rfl
  have sizes := hq.sizes
  --> sizes : 0 < q.nodes ∧ q.nodes ≤ 256 ∧ 0 < q.leaves ∧ q.leaves ≤ 256 ∧ 0 < q.size ∧ q.size ≤ q.nodes * 256
  obtain ⟨i, hi, j, hj, rfl⟩ := unpair (hq.size ▸ hr)
  --> i : ℕ;  hi : i < q.nodes;  j : ℕ;  hj : j < q.leaves;  hr : i * q.leaves + j < q.size
  --> ⊢ Above (lumped.spread.entry (c * q.size + (i * q.leaves + j))) (lookup q.size lumped.classOf (fun s => X ^ distance (i * q.leaves + j) s * units (lumped.weight c s)) 0)
  rw [lookup, sum_filter, hq.size, sum_pairs, ← mul_assoc, ← add_assoc, ← add_mul]
  --> ⊢ Above (lumped.spread.entry ((c * q.nodes + i) * q.leaves + j)) (∑ i_1 ∈ range q.nodes, ∑ j_1 ∈ range q.leaves, if lumped.classOf (i_1 * q.leaves + j_1) = 0 then X ^ distance (i * q.leaves + j) (i_1 * q.leaves + j_1) * units (lumped.weight c (i_1 * q.leaves + j_1)) else 0)
  refine (h.spread.above (Y := fun l k => if lumped.classOf (l * q.leaves + k) = 0 then units (lumped.weight c (l * q.leaves + k)) else 0) hi hj
    (fun l _ => bond i l (by omega)) (fun l _ => bond j l (by omega)) fun l hl k hk => ?_).cast (sum_ext fun l hl => sum_ext fun k hk => ?_)
  --> l : ℕ;  hl : l < q.nodes;  k : ℕ;  hk : k < q.leaves
  --> ⊢ Above (shifted lumped.ordinary (c * q.size + l * q.leaves) k) (if lumped.classOf (l * q.leaves + k) = 0 then units (lumped.weight c (l * q.leaves + k)) else 0)
  all_goals have lt := (pair_lt hl hk).trans_eq hq.size.symm
  --> lt : l * q.leaves + k < q.size
  · simp only [shifted, add_assoc, h.ordinary, divmod lt]
    --> ⊢ Above (if … then lumped.weight c (l * q.leaves + k) else 0) (if lumped.classOf (l * q.leaves + k) = 0 then … else 0)
    split_ifs
    --> h✝ : lumped.classOf (l * q.leaves + k) = 0
    --> ⊢ Above (lumped.weight c (l * q.leaves + k)) (units (lumped.weight c (l * q.leaves + k)))
    exacts [.self, .zero]
  --> lt : l * q.leaves + k < q.size
  --> ⊢ (X ^ distance i l * X ^ distance j k * if … then … else 0) = if lumped.classOf (l * q.leaves + k) = 0 then X ^ distance (i * q.leaves + j) (l * q.leaves + k) * units (lumped.weight c (l * q.leaves + k)) else 0
  · simp only [hq.distance hr lt, divmod hj, divmod hk, pow_add, mul_ite, mul_zero]

lemma above_entry (hc : c < lumping.kinds) (hr : r < q.size) (j) :
    Above (lumped.entry c (lumped.classOf r) j) (lookup q.size lumped.classOf (fun s => X ^ distance r s * units (lumped.weight c s)) j) := by
  rw [h.entry]
  --> ⊢ Above (if j = 0 then lumped.rest (c * lumping.classes + lumped.classOf r) else lumped.coupling (lumped.classOf r * lumping.classes + j) * lumped.weight c (lumping.special j) / 1073741824 + 1) …
  split_ifs with zero
  --> zero : j = 0  ⊢ Above (lumped.rest …) …
  · exact zero ▸ (h.above_spread hq hr).mono (by simpa only [divmod hr] using h.covered _ (pair_lt hc hr))
  --> zero : ¬j = 0  ⊢ Above (… + 1) …
  by_cases! found : ∃ s < q.size, lumped.classOf s = j
  swap
  --> found : ∀ s < q.size, lumped.classOf s ≠ j
  · exact .cast .zero (lookup_absent found).symm
  --> found : ∃ s < q.size, lumped.classOf s = j
  obtain ⟨s, hs, rfl⟩ := found
  --> s : ℕ;  hs : s < q.size;  zero : ¬lumped.classOf s = 0
  --> ⊢ Above (lumped.coupling (lumped.classOf r * lumping.classes + lumped.classOf s) * lumped.weight c (lumping.special (lumped.classOf s)) / 1073741824 + 1) (lookup q.size lumped.classOf … (lumped.classOf s))
  rw [h.special hs zero, lookup, sum_filter, sum_only hs fun t ht ne => if_neg fun e => ne (by rw [← h.special ht (e ▸ zero), e, h.special hs zero]), if_pos rfl]
  --> ⊢ Above (… * lumped.weight c s / 1073741824 + 1) (X ^ distance r s * units (lumped.weight c s))
  exact (h.above_coupling hq hr hs).mul .self

end Lumped.Ok

namespace Gap.Ok
variable {gap : Gap} {narrow wide mass : ℝ} (h : gap.Ok q T m lumping narrow wide mass) (hm : m.Good q T ε)
include h

lemma pair_lt (a b : Fin χ) : gap.templates.kind a * lumping.kinds + gap.templates.kind b < gap.pairs := h.pairs ▸ Check.pair_lt (h.templates.kind_lt a) (h.templates.kind_lt b)

include hm

lemma wide_test {p : ℕ} (hp : p < gap.pairs) : ∃ u : Fin q.size × Fin q.size → ℝ, (∀ σ, 0 < u σ) ∧ ∀ σ, ∑ τ : Fin q.size × Fin q.size, X ^ distance σ.1 τ.1 * X ^ distance σ.2 τ.2 *
    ((if p = 0 ∧ τ.1.1 = 0 ∧ τ.2.1 = 0 then 0 else units (gap.lumped.weight (p / lumping.kinds) τ.1) * units (gap.lumped.weight (p % lumping.kinds) τ.2) * X ^ distance τ.1 τ.2) * u τ) ≤
      wide * u σ := by
  have hq := hm.tensor.site
  --> hq : q.Ok
  have lt (r : Fin q.size) := (h.lumped.classified r r.2).1
  --> lt : ∀ (r : Fin q.size), gap.lumped.classOf ↑r < lumping.classes
  have test (r s) := (h.isWide _).mp (h.wideGap _ (Check.pair_lt (Check.pair_lt hp (lt r)) (lt s)))
  --> test : ∀ (r s : Fin q.size), ↑(gap.image.entry ((p * lumping.classes + gap.lumped.classOf ↑r) * lumping.classes + gap.lumped.classOf ↑s)) < wide * ↑(gap.test ((p * lumping.classes + gap.lumped.classOf ↑r) * lumping.classes + gap.lumped.classOf ↑s))
  obtain ⟨first, second⟩ := unpair_lt (h.pairs ▸ hp)
  --> first : p / lumping.kinds < lumping.kinds;  second : p % lumping.kinds < lumping.kinds
  refine ⟨fun σ => units (gap.test ((p * lumping.classes + gap.lumped.classOf σ.1) * lumping.classes + gap.lumped.classOf σ.2)),
    fun σ => div_pos (pos_of_mul_pos_right ((Nat.cast_nonneg _).trans_lt (test ..)) h.signs.2.le) (by simp), fun ⟨r, s⟩ => ?_⟩
  --> x✝ : Fin q.size × Fin q.size;  r s : Fin q.size
  --> ⊢ ∑ τ, X ^ distance ↑(r, s).1 ↑τ.1 * X ^ distance ↑(r, s).2 ↑τ.2 * (… * (fun σ => units (gap.test ((p * lumping.classes + gap.lumped.classOf ↑σ.1) * lumping.classes + gap.lumped.classOf ↑σ.2))) τ) ≤ wide * (fun σ => units (gap.test ((p * lumping.classes + gap.lumped.classOf ↑σ.1) * lumping.classes + gap.lumped.classOf ↑σ.2))) (r, s)
  refine le_trans ?_ ((h.image.above (c := p) (lt r) (lt s) (fun j _ => h.lumped.above_entry hq first r.2 j) (fun j _ => h.lumped.above_entry hq second s.2 j)
    fun _ _ _ _ => .self).real.trans (by simp only [units]; /-> ⊢ ↑(gap.image.entry ((p * lumping.classes + gap.lumped.classOf ↑r) * lumping.classes + gap.lumped.classOf ↑s)) / ↑1073741824 ≤ wide * (↑(gap.test ((p * lumping.classes + gap.lumped.classOf ↑r) * lumping.classes + gap.lumped.classOf ↑s)) / ↑1073741824) -/ grw [(test r s).le, mul_div_assoc]))
  --> ⊢ … ≤ ∑ l ∈ range lumping.classes, ∑ k ∈ range lumping.classes, lookup q.size gap.lumped.classOf (fun s => X ^ distance (↑r) s * units (gap.lumped.weight (p / lumping.kinds) s)) l * lookup q.size gap.lumped.classOf (fun s_1 => X ^ distance (↑s) s_1 * units (gap.lumped.weight (p % lumping.kinds) s_1)) k * units (gap.coupled p l k)
  simp only [mul_assoc (lookup ..), ← mul_sum, h.lumped.sum_classes]
  simp only [mul_sum, Fintype.sum_prod_type]
  refine sum_le_sum fun a _ => sum_le_sum fun b _ => ?_
  --> a : Fin q.size;  x✝¹ : a ∈ univ;  b : Fin q.size;  x✝ : b ∈ univ  ⊢ (long)
  have nn (k n) : 0 ≤ X ^ k * units n := mul_nonneg (pow_nonneg X_nn _) units_nn
  split_ifs with top
  --> top : p = 0 ∧ ↑a = 0 ∧ ↑b = 0
  --> ⊢ X ^ distance ↑r ↑a * X ^ distance ↑s ↑b * (0 * units (gap.test ((p * lumping.classes + gap.lumped.classOf ↑a) * lumping.classes + gap.lumped.classOf ↑b))) ≤ X ^ distance ↑r ↑a * units (gap.lumped.weight (p / lumping.kinds) ↑a) * (X ^ distance ↑s ↑b * units (gap.lumped.weight (p % lumping.kinds) ↑b) * units (gap.coupled p (gap.lumped.classOf ↑a) (gap.lumped.classOf ↑b)))
  · simpa using mul_nonneg (nn ..) (mul_nonneg (nn ..) units_nn)
  --> top : ¬(p = 0 ∧ ↑a = 0 ∧ ↑b = 0)  ⊢ (long)
  have zero (a : Fin q.size) (e : gap.lumped.classOf a = 1) : a.1 = 0 := by
    have one := h.positive.2.2.2
    --> one : gap.lumped.classOf 0 = 1
    rw [← h.lumped.special a.2 (by omega), e, ← one, h.lumped.special a.pos (by omega)]
  rw [h.coupled, if_neg (mt (And.imp_right (And.imp (zero a) (zero b))) top)]
  refine le_trans (le_of_eq ?_) (mul_le_mul_of_nonneg_left (mul_le_mul_of_nonneg_left ((h.lumped.above_coupling hq a.2 b.2).mul .self).real (nn ..)) (nn ..))
  ring

theorem stable (one : q.weights.exact 0 = 1) {U : Matrix (Fin χ) (Fin χ) ℝ} (hU : Uᵀ * T.mat q.size * U = 1) :
    Stable (q.Q.fin q.size) (q.weights.exact ·) (fun s => Uᵀ * T.edges q s * U) narrow wide mass := by
  have hq := hm.tensor.site
  --> hq : q.Ok
  have gram (r s) : (q.Q.fin q.size * (q.Q.fin q.size)ᵀ) r s = X ^ distance r s := (sum_range _).symm.trans (hq.gram r.2 s.2)
  let o : Fin χ := ⟨0, hm.tensor.pos⟩
  let z : Fin q.size := ⟨0, hq.sizes.2.2.2.2.1⟩
  have pos := h.templates.floor_pos hm
  --> pos : ∀ (a : Fin T.stored.states), 0 < gap.templates.floor ↑a
  have top : 2 * (gap.top * gap.templates.floor o) ≤ T.B z o o + |T.B z o o| := by
    grw [h.top, div_mul_cancel₀ _ (pos o).ne', h.vacuum.entry_eq hm.tensor zero_le, ← le_abs_self, two_mul]
  obtain ⟨large, nn, light, -⟩ := h.positive
  --> large : 0.75 ≤ gap.top;  nn : 0 ≤ gap.factor
  --> light : ↑(gap.lumped.weight 0 0) ≤ 1.4 * gap.factor * gap.top * ↑1073741824
  refine ⟨narrow_gap (o := o) (h.templates.within hm) (h.templates.bounded hm hU) pos h.signs.1 z (by linarith [mul_le_mul_of_nonneg_right large (pos o).le]) fun a b => ?_,
    wide_gap (o := o) (W := fun a r => units (gap.lumped.weight (gap.templates.kind a) r)) (h.templates.within hm) (h.templates.bounded hm hU) pos h.signs.2 (hq.nn ·)
      (fun _ _ => units_nn) (fun r s => gram r s ▸ pow_nonneg X_nn _) (fun a r => ?_) z z ?_ fun ⟨a, b⟩ => ?_, (h.templates.mass_le hm hU).trans h.light⟩
  --> a b : Fin T.stored.states
  --> ⊢ ∑ s, gap.templates.bound q ↑s ↑a * gap.templates.bound q ↑s ↑b ≤ narrow + if (a, b) = (o, o) then 1 else 0
  · have := (Above.dot (fun _ _ => .self) fun _ _ => .self).real.trans (units_le.2 ((h.isNarrow _).mp (h.narrowGap _ (h.pair_lt a b))))
    --> this : ∑ k ∈ range q.size, units (shifted gap.templates.entry ((gap.templates.kind ↑a * lumping.kinds + gap.templates.kind ↑b) / lumping.kinds * q.size) k) * units (shifted gap.templates.entry ((gap.templates.kind ↑a * lumping.kinds + gap.templates.kind ↑b) % lumping.kinds * q.size) k) ≤ narrow + ↑(if gap.templates.kind ↑a * lumping.kinds + gap.templates.kind ↑b = 0 then 1 else 0)
    simpa only [divmod (h.templates.kind_lt b), h.templates.pair_zero, sum_range, shifted, Nat.cast_ite, Nat.cast_one, Nat.cast_zero, Templates.bound]
  --> a : Fin T.stored.states;  r : Fin q.size
  --> ⊢ q.weights.exact ↑r * ∑ s, |q.Q.fin q.size r s| * gap.templates.bound q ↑s ↑a ≤ units (gap.lumped.weight (gap.templates.kind ↑a) ↑r)
  · have := (h.lumped.above_weight (c := gap.templates.kind a) hq r.2).real
    --> this : q.weights.exact ↑r * ∑ s ∈ range q.size, |q.Q (↑r) s| * units (gap.templates.entry (gap.templates.kind ↑a * q.size + s)) ≤ units (gap.lumped.weight (gap.templates.kind ↑a) ↑r)
    rwa [sum_range] at this
  --> ⊢ gap.templates.floor ↑o * units (gap.lumped.weight (gap.templates.kind ↑o) ↑z) ≤ 0.7 * (q.weights.exact ↑z * (q.Q.fin q.size z z * (T.B ↑z ↑o ↑o + |T.B ↑z ↑o ↑o|)))
  · have factor : q.Q.fin q.size z z = gap.factor := by simp [h.factor, Mat.fin, Site.Q, Site.product, Gate.mat, z]
    rw [h.templates.kind, if_pos rfl, one, factor]
    --> ⊢ gap.templates.floor ↑o * units (gap.lumped.weight 0 ↑z) ≤ 0.7 * (1 * (gap.factor * (T.B ↑z ↑o ↑o + |T.B ↑z ↑o ↑o|)))
    linarith [mul_le_mul_of_nonneg_left top nn, mul_le_mul_of_nonneg_left (units_le.2 light) (pos o).le]
  --> x✝ : Fin T.stored.states × Fin T.stored.states;  a b : Fin T.stored.states
  --> ⊢ ∃ u, (∀ (σ : Fin q.size × Fin q.size), 0 < u σ) ∧ ∀ (σ : Fin q.size × Fin q.size), ∑ τ, (q.Q.fin q.size * (q.Q.fin q.size)ᵀ) σ.1 τ.1 * (q.Q.fin q.size * (q.Q.fin q.size)ᵀ) σ.2 τ.2 * (coupling (q.Q.fin q.size * (q.Q.fin q.size)ᵀ) (fun r => units (gap.lumped.weight (gap.templates.kind ↑(a, b).1) ↑r)) (fun r => units (gap.lumped.weight (gap.templates.kind ↑(a, b).2) ↑r)) z τ ((a, b) = (o, o)) * u τ) ≤ wide * u σ
  · simpa only [gram, coupling, divmod (h.templates.kind_lt b), h.templates.pair_zero, Prod.ext_iff, Fin.ext_iff] using h.wide_test hm (h.pair_lt a b)

theorem aligned (hr : r < q.size) : 0.9936 * X ^ distance r 0 * T.B q.size 0 0 ≤ T.G q r 0 0 := by
  simpa only [bondPower_eq, h.vacuum.entry_eq hm.tensor le_rfl, h.vacuum.field_eq hm.tensor hr] using h.vacuum.aligned r hr

end Gap.Ok

end
end Check

end

section -- P.Spins



/-! The numbers of the columns stand for columns of spins. -/
namespace Check
open Finset Matrix Ising
noncomputable section
set_option maxHeartbeats 200000
set_option autoImplicit false

variable {geometry : Geometry} {n r s : ℕ}

lemma card_ones_cast (f : ℕ → ℕ) : #(ones fun z : Fin n => (f z : Sp)) = ∑ z ∈ range n, f z % 2 := by
  rw [ones, card_filter, sum_range]
  --> ⊢ (∑ i, if ↑(f ↑i) = 1 then 1 else 0) = ∑ i, f ↑i % 2
  exact sum_congr rfl fun z _ => ((by decide : ∀ a : Sp, (if a = 1 then 1 else 0) = a.val) _).trans (ZMod.val_natCast ..)

def spins (geometry : Geometry) (n r : ℕ) (z : Fin (n + 1)) : Sp := bitOf r (layerBit geometry z)

structure Site.Ring (q : Site) (t : Sp) (e : (Fin (n + 1) → Sp) ≃ Fin q.size) : Prop where
  zero : (e 0).1 = 0
  bonds : ∀ σ τ, X ^ distance (e σ) (e τ) = kk (σ + τ)
  weights : ∀ σ, q.weights.exact (e σ) = wN n t σ
  gain : q.Gain ((1 + X) ^ (n + 1))

variable (height : heightOf geometry = n + 1)
include height

lemma lists_layerBit : Lists (range (n + 1)) (layerBit geometry) (range (n + 1)) := by
  refine .of_card ?_ ?_ le_rfl <;> simp only [layerBit, height, mem_range]
  --> ⊢ ∀ i < n + 1, (min (2 * i) (2 * (n + 1 - i) - 1) + geometry.farBits) % (n + 1) < n + 1
  · exact fun _ _ => Nat.mod_lt _ n.succ_pos
  --> ⊢ ∀ i < n + 1, ∀ j < n + 1, (min (2 * i) (2 * (n + 1 - i) - 1) + geometry.farBits) % (n + 1) = (min (2 * j) (2 * (n + 1 - j) - 1) + geometry.farBits) % (n + 1) → i = j
  intro i hi j hj e
  --> i : ℕ;  hi : i < n + 1;  j : ℕ;  hj : j < n + 1
  --> e : (min (2 * i) (2 * (n + 1 - i) - 1) + geometry.farBits) % (n + 1) = (min (2 * j) (2 * (n + 1 - j) - 1) + geometry.farBits) % (n + 1)
  have := (Nat.ModEq.add_right_cancel' _ e).eq_of_lt_of_lt
  --> this : min (2 * i) (2 * (n + 1 - i) - 1) < n + 1 → min (2 * j) (2 * (n + 1 - j) - 1) < n + 1 → min (2 * i) (2 * (n + 1 - i) - 1) = min (2 * j) (2 * (n + 1 - j) - 1)
  clear e
  omega

lemma kk_spins (small : n + 1 ≤ 16) (hr : r < 2 ^ (n + 1)) (hs : s < 2 ^ (n + 1)) : kk (spins geometry n r + spins geometry n s) = X ^ distance r s := by
  rw [kk_eq, distance_eq small hr hs, ← (lists_layerBit height).sum, ← card_ones_cast]
  --> ⊢ X ^ #(ones …) = X ^ #(ones fun z => ↑(bitOf r (layerBit geometry ↑z) + bitOf s (layerBit geometry ↑z)))
  push_cast
  --> ⊢ … = X ^ #(ones fun z => ↑(bitOf r (layerBit geometry ↑z)) + ↑(bitOf s (layerBit geometry ↑z)))
  rfl

lemma wN_spins : wN n geometry.twist (spins geometry n r) = X ^ (2 * (faces geometry r / 2)) := by
  simp only [wN_eq, pow_mul, faces, height, ← card_ones_cast]
  --> ⊢ (X ^ 2) ^ (#(ones (face (↑geometry.twist) (spins geometry n r))) / 2) = (X ^ 2) ^ (#(ones fun z => ↑(bitOf r (layerBit geometry ((n + 1 - 1 + ↑z) % (n + 1))) + bitOf r (layerBit geometry ↑z) + if ↑z = 0 then geometry.twist else 0)) / 2)
  congr 4 with z
  --> z : Fin (n + 1)  ⊢ face (↑geometry.twist) (spins geometry n r) z = …
  have : (z - 1).1 = (n + z) % (n + 1) := by rw [sub_eq_neg_add, ← eq_neg_of_add_eq_zero_left (Fin.last_add_one n)]; /-> ⊢ ↑(Fin.last n + z) = (n + ↑z) % (n + 1) -/ rfl
  simp [face, spins, this]

theorem Column.Ok.ring {column : Column} {rotation} (h : column.Ok geometry rotation) (hq : column.site.Ok) : ∃ e, column.site.Ring (n := n) geometry.twist e := by
  have size : column.site.size = 2 ^ (n + 1) := by simp only [h.site, h.nodes, h.leaves, power, ← height, heightOf, pow_add]
  have small : n + 1 ≤ 16 := height ▸ add_le_add h.small.1 h.small.2.2
  have bonds (r s : Fin column.site.size) := kk_spins height small (r.2.trans_eq size) (s.2.trans_eq size)
  --> bonds : ∀ (r s : Fin column.site.size), kk (spins geometry n ↑r + spins geometry n ↑s) = X ^ distance ↑r ↑s
  have inj (r s : Fin column.site.size) (e : spins geometry n r = spins geometry n s) : r = s := Fin.ext <| by_contra fun ne =>
    (pow_lt_one₀ X_nn (by linarith [X_le]) (hq.distance_pos r.2 s.2 ne).ne').ne (by rw [← bonds, e, sp_self, kk_zero])
  let e := Equiv.ofBijective _ ((Fintype.bijective_iff_injective_and_card fun r : Fin column.site.size => spins geometry n r).2 ⟨inj, by simp [size]⟩)
  refine ⟨e.symm, congrArg Fin.val (e.symm_apply_eq.2 (show 0 = e ⟨0, by simp [size]⟩ by ext; simp [e, spins, bitOf])), fun σ τ => ?_, fun σ => ?_, fun r hr => ?_⟩
  --> σ τ : Fin (n + 1) → Sp  ⊢ X ^ distance ↑(e.symm σ) ↑(e.symm τ) = kk (σ + τ)
  · exact (bonds ..).symm.trans congr(kk ($(e.apply_symm_apply σ) + $(e.apply_symm_apply τ)))
  --> σ : Fin (n + 1) → Sp  ⊢ column.site.weights.exact ↑(e.symm σ) = wN n (↑geometry.twist) σ
  · refine Eq.trans ?_ ((wN_spins height).symm.trans (congrArg _ (e.apply_symm_apply σ)))
    --> ⊢ column.site.weights.exact ↑(e.symm σ) = X ^ (2 * (faces geometry ↑(e.symm σ) / 2))
    simp only [h.site, h.weights.numbers, h.weight, bondPower_eq]
  --> r : ℕ;  hr : r < column.site.size
  --> ⊢ ∑ s ∈ range column.site.size, X ^ distance r s ≤ (1 + X) ^ (n + 1)
  · rw [size, sum_distance small (hr.trans_eq size)]

end
end Check

end

section -- P.Modular




/-! Different integer polynomials are unlikely to agree at a random point, modulo a random prime. -/
namespace Check
open Finset Polynomial Real MeasureTheory ProbabilityTheory Chance
noncomputable section
set_option maxHeartbeats 200000
set_option autoImplicit false

variable {point : Point} {d : Draw} {a b k m n : ℕ} {f g : ℝ → ℝ} {s : Finset ℕ} {F G : ℕ → ℝ → ℝ} {x y : ℕ → ℕ} {claim : ℕ → ℕ → ℕ} {P : ℤ[X]} {c : ℝ}

lemma leadingCoeff_le (pos : 0 < c) (h : ∀ θ, |aeval (2 * cos θ) P| ≤ c) : P.leadingCoeff ≤ c := by
  have := Chebyshev.coeff_le_of_forall_abs_le_one (n := P.natDegree) (P := c⁻¹ • (P.map (algebraMap ℤ ℝ)).comp (C 2 * X))
    ((degree_le_iff_coeff_zero ..).2 fun m lt => by simp [coeff_eq_zero_of_natDegree_lt (Nat.cast_lt.1 lt)]) fun x hx => by
      --> x : ℝ;  hx : x ∈ Set.Icc (-1) 1
      --> ⊢ |Polynomial.eval x (c⁻¹ • (Polynomial.map (algebraMap ℤ ℝ) P).comp (C 2 * X))| ≤ 1
      simpa [abs_of_pos pos, inv_mul_le_one₀ pos, cos_arccos hx.1 hx.2, ← eval_map_algebraMap] using h (arccos x)
  --> this : (c⁻¹ • (Polynomial.map (algebraMap ℤ ℝ) P).comp (C 2 * X)).coeff P.natDegree ≤ 2 ^ (P.natDegree - 1)
  grw [Nat.sub_le] at this
  --> this : (c⁻¹ • (Polynomial.map (algebraMap ℤ ℝ) P).comp (C 2 * X)).coeff P.natDegree ≤ 2 ^ P.natDegree
  exacts [by simpa [← mul_assoc, inv_mul_le_one₀ pos] using this, one_le_two]

lemma abs_leadingCoeff_le (pos : 0 < c) (h : ∀ θ, |aeval (2 * cos θ) P| ≤ c) : P.leadingCoeff.natAbs ≤ c := by
  simpa [abs_le'] using And.intro (leadingCoeff_le pos h) (leadingCoeff_le (P := -P) pos (by simpa))

lemma eq_zero_of_cos (h : ∀ θ, aeval (2 * cos θ) P = 0) : P = 0 := by
  simpa using Nat.cast_lt_one.1 ((abs_leadingCoeff_le (P := P) one_half_pos (by simp [h])).trans_lt one_half_lt_one)

/-- `f θ` is an integer polynomial in `2 cos θ`, of degree at most `n`, whose value at the point is congruent to `v`. -/
def Point.Agrees (point : Point) (n : ℕ) (f : ℝ → ℝ) (v : ℕ) : Prop :=
  ∃ P : ℤ[X], P.natDegree ≤ n ∧ (∀ θ, aeval (2 * cos θ) P = f θ) ∧ aeval (point.y : ZMod point.p) P = v

namespace Point.Agrees

lemma int (z : ℤ) (e : z = c) (h : (z : ZMod point.p) = a) : point.Agrees 0 (fun _ => c) a := ⟨z, by simp [e, h]⟩

lemma nat (a : ℕ) : point.Agrees 0 (fun _ => a) a := int a rfl (by simp)

lemma zero : point.Agrees n (fun _ => 0) 0 := ⟨0, by simp⟩

lemma var : point.Agrees 1 (2 * cos ·) point.y := ⟨X, by simp⟩

lemma cast (h : point.Agrees n f a) (e : ∀ θ, f θ = g θ) : point.Agrees n g a := funext e ▸ h

lemma residue (h : point.Agrees n f a) (e : (b : ZMod point.p) = a) : point.Agrees n f b := by rwa [Agrees, e]

lemma mono (h : point.Agrees m f a) (le : m ≤ n := by omega) : point.Agrees n f a := h.imp fun _ h => h.imp_left le.trans'

lemma mod (h : point.Agrees n f a) : point.Agrees n f (a % point.p) := h.residue (by simp)

lemma add : point.Agrees n f a → point.Agrees n g b → point.Agrees n (fun θ => f θ + g θ) (a + b)
  | ⟨P, hP⟩, ⟨Q, hQ⟩ => ⟨P + Q, natDegree_add_le_of_degree_le hP.1 hQ.1, by simp [hP, hQ]⟩

lemma mul : point.Agrees m f a → point.Agrees n g b → point.Agrees (m + n) (fun θ => f θ * g θ) (a * b)
  | ⟨P, hP⟩, ⟨Q, hQ⟩ => ⟨P * Q, natDegree_mul_le_of_le hP.1 hQ.1, by simp [hP, hQ]⟩

lemma neg (le : a ≤ point.p) : point.Agrees n f a → point.Agrees n (-f ·) (point.p - a)
  | ⟨P, hP⟩ => ⟨-P, by simp [hP, le]⟩

lemma ite {p : Prop} [Decidable p] (hf : p → point.Agrees n f a) (hg : ¬p → point.Agrees n g b) :
    point.Agrees n (fun θ => if p then f θ else g θ) (if p then a else b) := by
  split_ifs with c
  --> c : p  ⊢ point.Agrees n (fun θ => f θ) a
  exacts [hf c, hg c]

lemma sum (h : ∀ t ∈ s, point.Agrees n (F t) (x t)) : point.Agrees n (∑ t ∈ s, F t ·) (∑ t ∈ s, x t) := by
  choose! P h using h
  --> P : ℕ → ℤ[X]
  --> h : ∀ t ∈ s, (P t).natDegree ≤ n ∧ (∀ (θ : ℝ), (aeval (2 * cos θ)) (P t) = F t θ) ∧ (aeval ↑point.y) (P t) = ↑(x t)
  exact ⟨_, natDegree_sum_le_of_forall_le s P fun t ht => (h t ht).1, by simp +contextual [h]⟩

lemma sum_range (h : ∀ t < k, point.Agrees n (F t) (x t)) : point.Agrees n (∑ t ∈ range k, F t ·) (∑ t ∈ range k, x t) := sum (by simpa)

end Point.Agrees

def claimed (claim : ℕ → ℕ → ℕ) (θ : ℝ) : ℝ := ∑ n ∈ range DEGREE, coefficient claim n * (2 * cos (n * θ))

def firstPrime (c : Fin CANDIDATES → ℕ) : ℕ := c (sInf {i | smallDivisors (c i) = 0})

namespace Point.Ok
variable (h : point.Ok d)
include h

lemma size : pow2 31 ≤ point.p ∧ point.p < pow2 32 := by
  have := randint_lt d point.choice (n := pow2 30) (by decide)
  --> this : randint d point.choice 1073741824 < 1073741824
  rw [h.p]
  --> ⊢ 2147483648 ≤ candidateOf d point.choice ∧ candidateOf d point.choice < 4294967296
  delta candidateOf
  --> ⊢ 2147483648 ≤ 2147483649 + 2 * randint d point.choice 1073741824 ∧ 2147483649 + 2 * randint d point.choice 1073741824 < 4294967296
  omega

lemma prime : point.p.Prime := by
  have size := h.size
  --> size : 2147483648 ≤ point.p ∧ point.p < 4294967296
  refine Nat.prime_def_le_sqrt.2 ⟨by omega, fun m two le dvd => ?_⟩
  --> m : ℕ;  two : 2 ≤ m;  le : m ≤ point.p.sqrt;  dvd : m ∣ point.p  ⊢ False
  simpa [Nat.mod_eq_zero_of_dvd dvd] using sum_eq_zero_iff.1 h.first.2.1 m (mem_Ico.2 ⟨two, le.trans_lt (Nat.sqrt_lt.2 size.2)⟩)

lemma mod_lt (a : ℕ) : a % point.p < pow2 32 := (a.mod_lt h.prime.pos).trans h.size.2

lemma modulus_p : point.modulus.p = point.p := by rw [h.modulus]

lemma p_eq : firstPrime (candidateOf d ·) = point.p := by
  have : IsLeast {i : Fin CANDIDATES | smallDivisors (candidateOf d i) = 0} ⟨_, h.first.1⟩ :=
    ⟨(congrArg _ h.p.symm).trans h.first.2.1, fun i hi => le_of_not_gt (h.first.2.2 i · hi)⟩
  --> this : IsLeast {i | smallDivisors (candidateOf d ↑i) = 0} ⟨point.choice, ⋯⟩
  rw [h.p, firstPrime, this.csInf_eq]

lemma folded (hf : point.Agrees n f a) : point.Agrees n f (folded point.modulus a) := hf.residue <| by
  --> ⊢ ↑(Check.folded point.modulus a) = ↑a
  rw [Check.folded, h.modulus, Nat.cast_add, Nat.cast_mul, ZMod.natCast_mod (pow2 48), ← Nat.cast_mul, ← Nat.cast_add, Nat.mod_add_div']

lemma dot (hf : ∀ t ∈ s, point.Agrees m (F t) (x t)) (hg : ∀ t ∈ s, point.Agrees n (G t) (y t)) :
    point.Agrees (m + n) (fun θ => ∑ t ∈ s, F t θ * G t θ) (dot point.modulus s x y) := .sum fun t ht => h.folded ((hf t ht).mul (hg t ht))

lemma offset (a b : ℕ) (le : b ≤ pow2 31 := by decide) : point.Agrees 0 (fun _ => a - b) (a + (point.p - b)) := (Agrees.nat a).add (.neg (le.trans h.size.1) (.nat b))

lemma term (le : n ≤ DEGREE) : point.Agrees n (fun θ => 2 * cos (n * θ)) (point.basis.term n) := by
  obtain ⟨zero, one, step⟩ := h.basis.recurs
  --> zero : point.basis.term 0 = 2;  one : point.basis.term 1 = point.y
  --> step : ∀ i < 32768 - 1, point.basis.term (i + 2) = (point.y * point.basis.term (i + 1) + (point.p - point.basis.term i % point.p)) % point.p
  induction n using Nat.twoStepInduction with
  --> le : 0 ≤ 32768  ⊢ point.Agrees 0 (fun θ => 2 * cos (↑0 * θ)) (point.basis.term 0)
  | zero => simpa [zero] using Agrees.nat 2
  --> le : 1 ≤ 32768  ⊢ point.Agrees 1 (fun θ => 2 * cos (↑1 * θ)) (point.basis.term 1)
  | one => simpa [one] using Agrees.var
  | more n first second =>
    --> first : n ≤ 32768 → point.Agrees n (fun θ => 2 * cos (↑n * θ)) (point.basis.term n)
    --> second : n + 1 ≤ 32768 → point.Agrees (n + 1) (fun θ => 2 * cos (↑(n + 1) * θ)) (point.basis.term (n + 1))
    --> le : n + 2 ≤ 32768
    --> ⊢ point.Agrees (n + 2) (fun θ => 2 * cos (↑(n + 2) * θ)) (point.basis.term (n + 2))
    rw [step n (by omega)]
    --> ⊢ point.Agrees (n + 2) (fun θ => 2 * cos (↑(n + 2) * θ)) ((point.y * point.basis.term (n + 1) + (point.p - point.basis.term n % point.p)) % point.p)
    refine ((Agrees.var.mul (second (by omega))).mono.add (.neg (Nat.mod_lt _ h.prime.pos).le (first (by omega)).mono.mod)).mod.cast fun θ => ?_
    --> θ : ℝ  ⊢ 2 * cos θ * (2 * cos (↑(n + 1) * θ)) + -(2 * cos (↑n * θ)) = 2 * cos (↑(n + 2) * θ)
    linear_combination (norm := (push_cast; ring_nf)) -2 * (cos_add ((n + 1) * θ) θ + cos_sub ((n + 1) * θ) θ)

lemma power (n : ℕ) (le : n ≤ 1088 := by omega) : point.Agrees 0 (fun _ => 2 ^ n) (point.powers.term n) := by
  obtain ⟨zero, one, step⟩ := h.powers.recurs
  --> zero : point.powers.term 0 = 1;  one : point.powers.term 1 = 2
  --> step : ∀ i < 1088 - 1, point.powers.term (i + 2) = 2 * point.powers.term (i + 1) % point.p
  refine .int (2 ^ n) (by simp) ?_
  --> ⊢ ↑(2 ^ n) = ↑(point.powers.term n)
  induction n using Nat.twoStepInduction with
  | zero | one => simp [zero, one]
  --> a✝ : n ≤ 1088 → ↑(2 ^ n) = ↑(point.powers.term n)
  --> ih : n + 1 ≤ 1088 → ↑(2 ^ (n + 1)) = ↑(point.powers.term (n + 1));  le : n + 2 ≤ 1088
  --> ⊢ ↑(2 ^ (n + 2)) = ↑(point.powers.term (n + 2))
  | more n _ ih => simp [step n (by omega), ← ih (by omega), pow_succ']

lemma claimed : point.Agrees DEGREE (claimed claim) (claimedResidue point claim) :=
  .mod <| h.dot (m := 0) (fun _ _ => .mod <| h.dot (fun _ _ => (h.offset _ _).mod) fun k hk => h.power _ (by grw [(mem_range.1 hk).le]))
    fun _ hn => (h.term (mem_range.1 hn).le).mono (mem_range.1 hn).le

end Point.Ok

lemma law_le {s t : Set Draw} (le : law.real t ≤ c) (h : ∀ d ∈ s, d ∈ t) : law.real s ≤ c := real_le_of_map (.id _) le h

lemma law_randint_le {α : Type} (j : ℕ) {f : ℕ → α} {s : Finset α} (inj : Set.InjOn f (.Iio n)) (card : #s ≤ k) (pos : 0 < n := by decide) :
    law.real {d | f (randint d j n) ∈ s} ≤ k / n := by
  classical
  refine law_le ((measureReal_biUnion_finset_le {i ∈ range n | f i ∈ s} fun i => {d | randint d j n = i}).trans ?_) fun d hd => by simpa [randint_lt d j pos]
  --> ⊢ ∑ p ∈ range n with f p ∈ s, law.real {d | randint d j n = p} ≤ ↑k / ↑n
  have : #{i ∈ range n | f i ∈ s} ≤ #s := card_le_card_of_injOn f (fun _ => by simp) (inj.mono fun _ => by simp +contextual)
  grw [sum_congr rfl fun i hi => law_randint j (mem_range.1 (mem_filter.1 hi).1), sum_const, nsmul_eq_mul, mul_one_div, this, card]

lemma law_point (R : ℕ → Set ℕ) (le : ∀ p, law.real {d | randint d CANDIDATES n ∈ R p} ≤ c) :
    law.real {d | randint d CANDIDATES n ∈ R (firstPrime (candidateOf d ·))} ≤ c := by
  have digit (n : ℕ) : Measurable fun u : ℝ => ⌊n * u⌋₊ % n := … (left out)
  have iid := IID.of indep_uniform law_uniform
  --> iid : IID (fun j d => uniform d j) (ℙ.restrict (Set.Icc 0 1))
  have : IsProbabilityMeasure (volume.restrict (.Icc (0 : ℝ) 1)) := ⟨by simp⟩
  have both := iid.two (g := fun _ : Unit => CANDIDATES) (Fin.val_injective (n := CANDIDATES)) (fun _ _ _ => rfl) fun i _ => i.2.ne
  --> both : MeasurePreserving (fun d => (fun i => uniform d ↑i, fun j => uniform d 150)) law ((Measure.pi fun x => ℙ.restrict (Set.Icc 0 1)).prod (Measure.pi fun x => ℙ.restrict (Set.Icc 0 1)))
  let p (u : Fin CANDIDATES → ℕ) := firstPrime fun i => pow2 31 + 1 + 2 * u i
  have measurable := ((measurable_pi_lambda _ fun i => (digit (pow2 30)).comp (measurable_pi_apply i)).prodMap ((digit n).comp (measurable_pi_apply (X := fun _ => ℝ) ())))
    (MeasurableSet.of_discrete (s := {u | u.2 ∈ R (p u.1)}))
  refine real_le_of_map both ((prod_real measurable).trans_le ((integral_mono_of_nonneg (ae_of_all _ fun _ => measureReal_nonneg) (integrable_const c)
    (ae_of_all _ fun u => ?_)).trans (by simp))) fun d hd => hd
  --> u : Fin 150 → ℝ
  refine ((measurePreserving_snd.comp both).measureReal_preimage (measurable_prodMk_left measurable).nullMeasurableSet).ge.trans ?_
  --> ⊢ law.real ((Prod.snd ∘ fun d => (fun i => uniform d ↑i, fun j => uniform d 150)) ⁻¹' Prod.mk u ⁻¹' …) ≤ (fun x => c) u
  exact law_le (le (p fun i => ⌊(pow2 30 : ℕ) * u i⌋₊ % pow2 30)) fun _ h => h

lemma few_factors (le : n ≤ pow2 31 ^ k) : #{p ∈ n.primeFactors | pow2 31 ≤ p} ≤ k := by
  rcases n.eq_zero_or_pos with rfl | pos
  --> le : 0 ≤ 2147483648 ^ k  ⊢ #({p ∈ Nat.primeFactors 0 | 2147483648 ≤ p}) ≤ k
  · simp
  --> pos : n > 0
  refine (Nat.pow_le_pow_iff_right (by decide)).1 ((pow_card_le_prod _ id _ fun p hp => (mem_filter.1 hp).2).trans ((Nat.le_of_dvd pos ?_).trans le))
  --> ⊢ {p ∈ n.primeFactors | 2147483648 ≤ id p}.prod id ∣ n
  exact (prod_dvd_prod_of_subset _ _ _ (filter_subset ..)).trans n.prod_primeFactors_dvd

lemma law_root (ne : P ≠ 0) (degree : P.natDegree ≤ n) (le : P.leadingCoeff.natAbs ≤ pow2 31 ^ k) :
    law.real {d | ∃ point : Point, point.Ok d ∧ aeval (point.y : ZMod point.p) P = 0} ≤ ∑ _ : Fin CANDIDATES, (k / (pow2 30 : ℕ) : ℝ) + n / (pow2 31 : ℕ) := by
  refine law_le ((measureReal_union_le ..).trans (add_le_add ((measureReal_iUnion_fintype_le _).trans
    (sum_le_sum fun i _ => law_randint_le i (f := (pow2 31 + 1 + 2 * ·)) (by simp [Set.InjOn]) (few_factors le)))
    (law_point (n := pow2 31) (fun p => {y | ∃ _ : Fact p.Prime, pow2 31 ≤ p ∧ (y : ZMod p) ∈ (P.aroots (ZMod p)).toFinset}) fun p => ?few))) ?mem
  case mem =>
    --> ⊢ ∀ d ∈ …, d ∈ (⋃ b, {d | 2147483648 + 1 + 2 * randint d (↑b) 1073741824 ∈ {p ∈ P.leadingCoeff.natAbs.primeFactors | 2147483648 ≤ p}}) ∪ {d | randint d 150 2147483648 ∈ {y | ∃ (x : Fact (Nat.Prime (firstPrime fun x => candidateOf d ↑x))), (2147483648 ≤ firstPrime fun x => candidateOf d ↑x) ∧ ↑y ∈ (P.aroots (ZMod (firstPrime fun x => candidateOf d ↑x))).toFinset}}
    intro d ⟨point, h, root⟩
    --> d : Draw;  point : Point;  h : point.Ok d;  root : (aeval ↑point.y) P = 0
    by_cases dvd : point.p ∣ P.leadingCoeff.natAbs
    --> dvd : point.p ∣ P.leadingCoeff.natAbs
    · refine .inl (Set.mem_iUnion_of_mem ⟨_, h.first.1⟩ ?_)
      --> ⊢ d ∈ {d_1 | 2147483648 + 1 + 2 * randint d_1 (↑⟨point.choice, ⋯⟩) 1073741824 ∈ …}
      simp [show 2147483649 + 2 * randint d point.choice (pow2 30) = _ from h.p.symm, h.prime, dvd, ne, h.size]
    --> dvd : ¬point.p ∣ P.leadingCoeff.natAbs
    · have := Fact.mk h.prime
      --> this : Fact (Nat.Prime point.p)
      refine .inr ?_
      --> ⊢ d ∈ {d | randint d 150 2147483648 ∈ {y | ∃ (x : Fact (Nat.Prime (firstPrime fun x => candidateOf d ↑x))), (2147483648 ≤ firstPrime fun x => candidateOf d ↑x) ∧ ↑y ∈ (P.aroots (ZMod (firstPrime fun x => candidateOf d ↑x))).toFinset}}
      rw [Set.mem_ofPred, h.p_eq, ← h.y]
      --> ⊢ point.y ∈ {y | ∃ (x : Fact (Nat.Prime point.p)), 2147483648 ≤ point.p ∧ ↑y ∈ (P.aroots (ZMod point.p)).toFinset}
      refine ⟨this, h.size.1, Multiset.mem_toFinset.2 (mem_aroots'.2 ⟨fun e => dvd ?_, root⟩)⟩
      --> e : Polynomial.map (algebraMap ℤ (ZMod point.p)) P = 0  ⊢ point.p ∣ P.leadingCoeff.natAbs
      simpa [ZMod.intCast_zmod_eq_zero_iff_dvd, Int.natCast_dvd] using congr(coeff $e P.natDegree)
  --> p : ℕ
  --> ⊢ law.real {d | randint d 150 2147483648 ∈ {y | ∃ (x : Fact (Nat.Prime p)), 2147483648 ≤ p ∧ ↑y ∈ (P.aroots (ZMod p)).toFinset}} ≤ ↑n / ↑2147483648
  by_cases good : Fact p.Prime ∧ pow2 31 ≤ p
  --> good : Fact (Nat.Prime p) ∧ 2147483648 ≤ p
  · obtain ⟨_, large⟩ := good
    --> left✝ : Fact (Nat.Prime p);  large : 2147483648 ≤ p
    exact law_le (law_randint_le _ (s := (P.aroots (ZMod p)).toFinset) ((CharP.natCast_injOn_Iio (ZMod p) p).mono (Set.Iio_subset_Iio large))
      (by grw [Multiset.toFinset_card_le, card_roots', natDegree_map_le, degree])) fun _ h => h.2.2
  --> good : ¬(Fact (Nat.Prime p) ∧ 2147483648 ≤ p)
  · exact law_le (measureReal_empty.trans_le (by positivity)) fun _ h => good ⟨h.1, h.2.1⟩

theorem Likely.identity {result trial : Draw → ℕ} (likely : Likely result) (e : ∀ d, result d = ∑ i ∈ range 2, trial (part d i))
    (h : ∀ d, trial d = 0 → ∃ point : Point, point.Ok d ∧ point.Agrees DEGREE f (claimedResidue point claim)) (small : ∀ θ, Lev 0 100000 (f θ - claimed claim θ)) :
    f = claimed claim := by
  replace h (d) (hd : trial d = 0) : ∃ point : Point, point.Ok d ∧ point.Agrees DEGREE (f - claimed claim) 0 := by
    obtain ⟨point, ok, P, hP⟩ := h d hd
    --> point : Point;  ok : point.Ok d;  P : ℤ[X]
    --> hP : P.natDegree ≤ 32768 ∧ (∀ (θ : ℝ), (aeval (2 * cos θ)) P = f θ) ∧ (aeval ↑point.y) P = ↑(claimedResidue point claim)
    obtain ⟨Q, hQ⟩ := ok.claimed (claim := claim)
    --> Q : ℤ[X]
    --> hQ : Q.natDegree ≤ 32768 ∧ (∀ (θ : ℝ), (aeval (2 * cos θ)) Q = claimed claim θ) ∧ (aeval ↑point.y) Q = ↑(claimedResidue point claim)
    exact ⟨point, ok, P - Q, natDegree_sub_le_of_le hP.1 hQ.1, fun θ => by rw [map_sub, hP.2.1, hQ.2.1, Pi.sub_apply], by rw [map_sub, hP.2.2, hQ.2.2, sub_self, Nat.cast_zero]⟩
  obtain ⟨d, hd⟩ := likely.exists
  --> d : Draw;  hd : result d = 0
  obtain ⟨_, -, P, degree, value, -⟩ := h _ (sum_eq_zero_iff.1 ((e d).symm.trans hd) 0 (by decide))
  --> w✝ : Point;  P : ℤ[X];  degree : P.natDegree ≤ 32768
  --> value : ∀ (θ : ℝ), (aeval (2 * cos θ)) P = (f - claimed claim) θ
  by_cases zero : P = 0
  --> zero : P = 0
  · simpa [zero, funext_iff, sub_eq_zero] using fun θ => (value θ).symm
  --> zero : ¬P = 0
  refine (likely.trials e (law_le (law_root (k := 101) zero degree ?_) fun d hd => ?_) (by rw [Fin.sum_const, nsmul_eq_mul]; norm_num [isNegligible])).elim
  swap
  --> hd✝ : result d✝ = 0;  hd : d ∈ {d | trial d = 0}
  --> ⊢ d ∈ {d | ∃ point, point.Ok d ∧ (aeval ↑point.y) P = 0}
  · obtain ⟨point, ok, Q, -, same, root⟩ := h d hd
    --> point : Point;  ok : point.Ok d;  Q : ℤ[X]
    --> same : ∀ (θ : ℝ), (aeval (2 * cos θ)) Q = (f - claimed claim) θ;  root : (aeval ↑point.y) Q = ↑0
    exact ⟨point, ok, by rw [sub_eq_zero.1 (eq_zero_of_cos (P := P - Q) (by simp [value, same])), root, Nat.cast_zero]⟩
  --> ⊢ P.leadingCoeff.natAbs ≤ 2147483648 ^ 101
  · rw [← Nat.cast_le (α := ℝ), show pow2 31 = 2 ^ 31 from rfl, ← pow_mul, Nat.cast_pow, Nat.cast_two, two_pow_eq]
    --> ⊢ ↑P.leadingCoeff.natAbs ≤ lv (32 * ↑(31 * 101))
    exact abs_leadingCoeff_le (lv_pos _) fun θ => by rw [value]; /-> θ : ℝ  ⊢ |(f - claimed claim) θ| ≤ lv (32 * ↑(31 * 101)) -/ exact (small θ).le.trans lv_le

lemma Lev.count {f : ℕ → ℝ} (h : ∀ t < m, Lev n k (f t)) (le : m ≤ pow2 18 := by omega) : Lev n (576 + k) (∑ t ∈ range m, f t) := by
  refine ((two_pow 18).mul (self (n := n) (k := k))).mono.bound ((norm_sum_le_of_le _ fun t ht => (h t (mem_range.1 ht)).le).trans ?_)
  --> ⊢ ∑ b ∈ range m, cap n k ≤ 2 ^ 18 * cap n k
  grw [sum_const, card_range, nsmul_eq_mul, le]
  --> ⊢ ↑262144 * cap n k ≤ 2 ^ 18 * cap n k
  exacts [by norm_num, cap_nn]

lemma Lev.cos (θ : ℝ) : Lev 0 32 (2 * cos θ) := two.bound (by simp [abs_cos_le_one])

lemma Lev.sub_claimed {θ : ℝ} (h : Lev n k c) (le : k ≤ 99000 + ONE * n := by decide) : Lev 0 100000 (c - claimed claim θ) := by
  have digit (a : ℕ) : Lev 0 992 ((a % pow2 32 : ℕ) - (pow2 31 : ℕ) : ℝ) :=
    have lt : ((a % pow2 32 : ℕ) : ℝ) < pow2 32 := mod_cast a.mod_lt (by decide)
    (two_pow 31).bound (abs_le.2 (by constructor <;> push_cast <;> linarith [(a % pow2 32).cast_nonneg (α := ℝ)]))
  have : Lev 0 _ (claimed claim θ) := count fun n _ => (count fun k _ => (digit _).mul ((two_pow _).mono (m := 0) (l := 40000))).mul (cos _)
  --> this : Lev 0 (576 + (576 + (992 + 40000) + 32)) (claimed claim θ)
  exact ((h.mono (m := 0) (l := 99000) le).add this.neg).mono (by decide +kernel)

end
end Check

end

section -- P.Cycles




/-! The rows of the check add up to twice the trace of the fourth power. -/
namespace Check
open Finset Matrix Chance
noncomputable section
set_option maxHeartbeats 200000
set_option autoImplicit false

variable {a b c g k n t lanes degree : ℕ} {G : Mat} {pairs : Groups} {pattern : Pattern}

def wedgeWeight (a b c : ℕ) : ℕ := if c ≤ min a b then if b = c then 1 else 2 else 0

def cycleWeight (a b c d : ℕ) : ℕ := wedgeWeight a b c * (wedgeWeight a d c + if c = a then if d = a then 1 else 0 else wedgeWeight a d c)

lemma cycleWeight_eq {d m : ℕ} (e : m = min (min a b) (min c d)) :
    cycleWeight a b c d = if c = m then (if b = m then 2 else 4) * if a = m ∨ d = m then 1 else 2 else 0 := by
  unfold cycleWeight wedgeWeight
  --> ⊢ (if c ≤ min a b then if b = c then 1 else 2 else 0) * ((if c ≤ min a d then if d = c then 1 else 2 else 0) + if c = a then if d = a then 1 else 0 else if c ≤ min a d then if d = c then 1 else 2 else 0) = …
  grind (splits := 30)

lemma cycleWeight_rotate (a b c d : ℕ) : cycleWeight a b c d + cycleWeight b c d a + cycleWeight c d a b + cycleWeight d a b c = 8 := by
  obtain ⟨m, e⟩ := exists_eq (a' := min (min a b) (min c d))
  --> m : ℕ;  e : m = min (min a b) (min c d)
  simp (disch := omega) only [cycleWeight_eq (m := m)]
  --> ⊢ ((((if c = m then (if b = m then 2 else 4) * if a = m ∨ d = m then 1 else 2 else 0) + if d = m then (if c = m then 2 else 4) * if b = m ∨ a = m then 1 else 2 else 0) + if a = m then (if d = m then 2 else 4) * if c = m ∨ b = m then 1 else 2 else 0) + if b = m then (if a = m then 2 else 4) * if d = m ∨ c = m then 1 else 2 else 0) = 8
  replace e : a = m ∨ b = m ∨ c = m ∨ d = m := by omega
  revert e
  --> ⊢ a = m ∨ b = m ∨ c = m ∨ d = m → …
  by_cases a = m <;> by_cases b = m <;> by_cases c = m <;> by_cases d = m <;> simp [*]

def wedges (n : ℕ) (G : Mat) (a c : ℕ) : ℝ := ∑ b ∈ range n, G a b * (G b c * wedgeWeight a b c)

def cycles (n : ℕ) (G : Mat) (a c : ℕ) : ℝ := wedges n G a c * (wedges n G a c + if c = a then G a a * G a a else wedges n G a c)

theorem sum_cycles (symm : ∀ a b, G a b = G b a) : ∑ a ∈ range n, ∑ c ∈ range n, cycles n G a c = 2 * trace (G.fin n ^ 4) := by
  let S (f : ℕ → ℕ → ℕ → ℕ → ℕ) := ∑ a ∈ range n, ∑ b ∈ range n, ∑ c ∈ range n, ∑ d ∈ range n, G a b * G b c * G c d * G d a * f a b c d
  have rotate (f) : S f = S fun a b c d => f b c d a := by
    rw [show S f = _ from (sum_ext fun _ _ => sum_comm_cycle).trans sum_comm]
    --> ⊢ ∑ y ∈ range n, ∑ x ∈ range n, ∑ x_1 ∈ range n, ∑ y_1 ∈ range n, G x x_1 * G x_1 y_1 * G y_1 y * G y x * ↑(f x x_1 y_1 y) = S fun a b c d => f b c d a
    exact sum_ext fun _ _ => sum_ext fun _ _ => sum_ext fun _ _ => sum_ext fun _ _ => by ring
  have add (f g) : S f + S g = S fun a b c d => f a b c d + g a b c d := by simp only [S, Nat.cast_add, mul_add, sum_add_distrib]
  have total := congr(S cycleWeight + $(rotate cycleWeight) + $((rotate cycleWeight).trans (rotate _)) + $(((rotate cycleWeight).trans (rotate _)).trans (rotate _)))
  --> total : S cycleWeight + S cycleWeight + S cycleWeight + S cycleWeight = ((S cycleWeight + S fun a b c d => cycleWeight b c d a) + S fun a b c d => cycleWeight c d a b) + S fun a b c d => cycleWeight d a b c
  conv_rhs at total => simp only [add, cycleWeight_rotate]
  --> total : S cycleWeight + S cycleWeight + S cycleWeight + S cycleWeight = S fun a b c d => 8
  have all : S (fun _ _ _ _ => 8) = trace (G.fin n ^ 4) * 8 := by simp [S, sum_range, pow_succ', trace, mul_apply, mul_sum, sum_mul, Mat.fin, mul_assoc]
  --> all : (S fun x x_1 x_2 x_3 => 8) = (G.fin n ^ 4).trace * 8
  refine Eq.trans (b := S cycleWeight) (sum_ext fun a ha => (sum_ext fun c _ => ?_).trans sum_comm) (by linarith)
  --> a : ℕ;  ha : a < n;  c : ℕ;  x✝ : c < n
  --> ⊢ cycles n G a c = ∑ y ∈ range n, ∑ d ∈ range n, G a y * G y c * G c d * G d a * ↑(cycleWeight a y c d)
  have : cycles n G a c = wedges n G a c * ∑ d ∈ range n, G a d * (G d c * (wedgeWeight a d c + if c = a then if d = a then 1 else 0 else wedgeWeight a d c : ℕ)) := by
    by_cases e : c = a <;> simp [cycles, wedges, mul_add, sum_add_distrib, e, ha]
  rw [this, wedges, sum_mul_sum]
  --> ⊢ ∑ i ∈ range n, ∑ j ∈ range n, G a i * (G i c * ↑(wedgeWeight a i c)) * (G a j * (G j c * ↑(wedgeWeight a j c + if c = a then if j = a then 1 else 0 else wedgeWeight a j c))) = …
  exact sum_ext fun b _ => sum_ext fun d _ => by rw [cycleWeight, Nat.cast_mul, symm d, symm d]; /-> b : ℕ;  x✝¹ : b < n;  d : ℕ;  x✝ : d < n  ⊢ G a b * (G b c * ↑(wedgeWeight a b c)) * (G a d * (G c d * ↑(wedgeWeight a d c + if c = a then if d = a then 1 else 0 else wedgeWeight a d c))) = G a b * G b c * G c d * G a d * (↑(wedgeWeight a b c) * ↑(wedgeWeight a d c + if c = a then if d = a then 1 else 0 else wedgeWeight a d c)) -/ ring

def Groups.symmetric (pairs : Groups) (V : ℕ → ℝ) : Mat := fun a b => lookup pairs.count pairs.key V (pairOf a b)

structure Pattern.Good (pattern : Pattern) (n : ℕ) (pairs : Groups) : Prop extends pattern.Ok n pairs where
  small : n ≤ STATES
  keys : ∀ p < pairs.count, pairs.key p % STATES < n

namespace Pattern.Good
variable (h : pattern.Good n pairs)
include h

lemma column_lt (ht : t < pattern.count) : pattern.column t < n := by
  obtain ⟨lt, item, e⟩ := h.listed.sound ht
  --> lt : pattern.entry t / 68719476736 < 1;  item : pattern.item t < pairs.count
  --> e : pairs.key (pattern.item t) = itemKey 1 (pattern.entry t)
  have := h.keys _ item
  --> this : pairs.key (pattern.item t) % 262144 < n
  rw [e, itemKey, Nat.lt_one_iff.1 lt, add_zero, mul_one, (pairOf_parts (by omega) (by omega)).2] at this
  --> this : max (pattern.entry t / 262144 % 262144) (pattern.entry t % 262144) < n
  exact h.column t ▸ (max_lt_iff.1 this).2

lemma sum_row (ha : a < n) (V f : ℕ → ℝ) : ∑ t ∈ span pattern.vertices.rows a, V (pattern.item t) * f (pattern.column t) = ∑ b ∈ range n, pairs.symmetric V a b * f b := by
  simp only [h.vertices.divides.sum ha, h.column]
  --> ⊢ lookup pattern.count (fun t => pattern.entry t / 262144) (fun t => V (pattern.item t) * f (pattern.entry t % 262144)) a = …
  refine (h.listed.sorted.sum_digit h.small (fun t ht => h.column t ▸ h.column_lt ht) _ (· * f ·) (by simp)).trans (sum_ext fun b hb => congrArg (· * _) ?_)
  --> b : ℕ;  hb : b < n
  --> ⊢ lookup pattern.count pattern.entry (fun t => V (pattern.item t)) (a * 262144 + b) = pairs.symmetric V a b
  simpa only [zero_mul, zero_add, mul_one, add_zero, Groups.symmetric] using h.listed.lookup one_pos (ha.trans_le h.small) (hb.trans_le h.small) V

lemma seconds (ht : t < pattern.count) : Ico (pattern.vertices.start (pattern.column t)) (pattern.stop t) =
    {v ∈ span pattern.vertices.rows (pattern.column t) | pattern.column v ≤ min (pattern.vertices.rows.owner t) (pattern.column t)} := by
  ext v
  --> v : ℕ
  --> ⊢ v ∈ Ico (pattern.vertices.start (pattern.column t)) (pattern.stop t) ↔ v ∈ {v ∈ span pattern.vertices.rows (pattern.column t) | pattern.column v ≤ min (pattern.vertices.rows.owner t) (pattern.column t)}
  have lt := h.column_lt ht
  --> lt : pattern.column t < n
  have small := h.small
  --> small : n ≤ 262144
  have mem := @h.vertices.divides.mem _ lt v
  --> mem : v ∈ span pattern.vertices.rows (pattern.column t) ↔ v < pattern.count ∧ pattern.entry v / 262144 = pattern.column t
  have placed := h.vertices.divides.placed (t := v)
  --> placed : v < pattern.count → v ∈ span pattern.vertices.rows (pattern.entry v / 262144)
  have mono := h.vertices.divided.mono (pattern.entry v / STATES + 1) (pattern.column t)
  --> mono : pattern.entry v / 262144 + 1 ≤ pattern.column t → pattern.column t ≤ pattern.vertices.rows.count → pattern.vertices.rows.start (pattern.entry v / 262144 + 1) ≤ pattern.vertices.rows.start (pattern.column t)
  simp only [mem_Ico, mem_filter, mem_span, (h.ranked t ht).iff h.listed.sorted, h.limit, h.vertices.rows, h.column v] at mem placed mono ⊢
  --> mem : pattern.vertices.start (pattern.column t) ≤ v ∧ v < pattern.vertices.start (pattern.column t + 1) ↔ …
  --> placed : v < pattern.count → pattern.vertices.start (pattern.entry v / 262144) ≤ v ∧ v < pattern.vertices.start (pattern.entry v / 262144 + 1)
  --> mono : … → pattern.column t ≤ n → pattern.vertices.start (pattern.entry v / 262144 + 1) ≤ pattern.vertices.start (pattern.column t)
  --> ⊢ pattern.vertices.start (pattern.column t) ≤ v ∧ v < pattern.count ∧ pattern.entry v < pattern.column t * 262144 + min (pattern.entry t / 262144) (pattern.column t) + 1 ↔ (pattern.vertices.start (pattern.column t) ≤ v ∧ v < pattern.vertices.start (pattern.column t + 1)) ∧ pattern.entry v % 262144 ≤ min (pattern.entry t / 262144) (pattern.column t)
  omega

lemma sum_seconds (ha : a < n) (ht : t ∈ span pattern.vertices.rows a) (V : ℕ → ℝ) :
    ∑ v ∈ Ico (pattern.vertices.start (pattern.column t)) (pattern.stop t) with pattern.column v = c, V (pattern.item v) * multiplicity (pattern.entry v) =
      pairs.symmetric V (pattern.column t) c * wedgeWeight a (pattern.column t) c := by
  obtain ⟨lt, e⟩ := (h.vertices.divides.mem a ha).1 ht
  --> lt : t < pattern.count;  e : pattern.entry t / 262144 = a
  rw [h.seconds lt, sum_filter, sum_filter]
  --> ⊢ (∑ a ∈ span pattern.vertices.rows (pattern.column t), if pattern.column a ≤ min (pattern.vertices.rows.owner t) (pattern.column t) then if pattern.column a = c then V (pattern.item a) * ↑(multiplicity (pattern.entry a)) else 0 else 0) = …
  refine (sum_congr rfl fun v hv => ?_).trans ((h.sum_row (h.column_lt lt) V fun b => if b = c then wedgeWeight a (pattern.column t) b else 0).trans ?_)
  --> v : ℕ;  hv : v ∈ span pattern.vertices.rows (pattern.column t)
  --> ⊢ (if pattern.column v ≤ … then if pattern.column v = c then V (pattern.item v) * ↑(multiplicity (pattern.entry v)) else 0 else 0) = V (pattern.item v) * if pattern.column v = c then ↑(wedgeWeight a (pattern.column t) (pattern.column v)) else 0
  · simp only [h.vertices.rows, e, multiplicity, (h.vertices.divides.mem _ (h.column_lt lt)).1 hv, ← h.column, wedgeWeight]
    --> ⊢ (if pattern.column v ≤ min a (pattern.column t) then if pattern.column v = c then V (pattern.item v) * ↑(if pattern.column t = pattern.column v then 1 else 2) else 0 else 0) = V (pattern.item v) * if pattern.column v = c then ↑(if pattern.column v ≤ min a (pattern.column t) then if pattern.column t = pattern.column v then 1 else 2 else 0) else 0
    split_ifs <;> simp
  --> ⊢ (∑ b ∈ range n, pairs.symmetric V (pattern.column t) b * if b = c then ↑(wedgeWeight a (pattern.column t) b) else 0) = …
  · by_cases le : c ≤ a
    --> le : c ≤ a
    exacts [by simp [le.trans_lt ha], by simp [wedgeWeight, le]]

end Pattern.Good

namespace Cycles.Ok
variable {row : Cycles} {point : Point} {value : ℕ → ℕ} {d : Draw} (h : row.Ok point.modulus pattern lanes value a) (good : pattern.Good n pairs) (ha : a < n)
include h good ha

lemma lists : Lists (range row.paths) (fun k => ⟨row.path k / pow2 32, row.path k % pow2 32⟩) ((span pattern.vertices.rows a).sigma fun t => Ico (row.first t) (pattern.stop t)) := by
  refine .of_card (fun k hk => ?_) (fun i hi j hj e => (sorted_of fun k hk => (h.valid k hk).2).inj (mem_range.1 hi) (mem_range.1 hj) ?_) (by simp [h.complete])
  --> k : ℕ;  hk : k ∈ range row.paths
  --> ⊢ ⟨row.path k / 4294967296, row.path k % 4294967296⟩ ∈ (span pattern.vertices.rows a).sigma fun t => Ico (row.first t) (pattern.stop t)
  · rw [mem_sigma, good.vertices.divides.mem a ha]
    --> ⊢ (….fst < pattern.count ∧ pattern.entry ⟨row.path k / 4294967296, row.path k % 4294967296⟩.fst / 262144 = a) ∧ ⟨row.path k / 4294967296, row.path k % 4294967296⟩.snd ∈ Ico (row.first ⟨row.path k / 4294967296, row.path k % 4294967296⟩.fst) (pattern.stop ⟨row.path k / 4294967296, row.path k % 4294967296⟩.fst)
    simpa only [good.vertices.rows, mem_Ico, and_assoc] using (h.isPath k).mp (h.valid k (mem_range.1 hk)).1
  --> i : ℕ;  hi : i ∈ range row.paths;  j : ℕ;  hj : j ∈ range row.paths
  --> e : ⟨row.path i / 4294967296, row.path i % 4294967296⟩ = ⟨row.path j / 4294967296, row.path j % 4294967296⟩
  --> ⊢ row.operands i = row.operands j
  · simp only [Sigma.mk.injEq, heq_eq_eq] at e
    --> e : row.path i / 4294967296 = row.path j / 4294967296 ∧ row.path i % 4294967296 = row.path j % 4294967296
    simp only [h.operands, e]

lemma wedges_eq (V : ℕ → ℝ) : wedges n (pairs.symmetric V) a c = lookup row.paths (fun k => pattern.column (row.path k % pow2 32))
    (fun k => V (pattern.item (row.path k % pow2 32)) * V (pattern.item (row.path k / pow2 32)) * multiplicity (pattern.entry (row.path k % pow2 32))) c := by
  rw [lookup, sum_filter, (h.lists good ha).sum fun p => if pattern.column p.2 = c then V (pattern.item p.2) * V (pattern.item p.1) * multiplicity (pattern.entry p.2) else 0,
    sum_sigma, wedges, ← good.sum_row ha]
  --> ⊢ ∑ t ∈ span pattern.vertices.rows a, V (pattern.item t) * (pairs.symmetric V (pattern.column t) c * ↑(wedgeWeight a (pattern.column t) c)) = ∑ a ∈ span pattern.vertices.rows a, ∑ s ∈ Ico (row.first a) (pattern.stop a), if pattern.column ⟨a, s⟩.snd = c then V (pattern.item ⟨a, s⟩.snd) * V (pattern.item ⟨a, s⟩.fst) * ↑(multiplicity (pattern.entry ⟨a, s⟩.snd)) else 0
  refine sum_congr rfl fun t ht => ?_
  --> t : ℕ;  ht : t ∈ span pattern.vertices.rows a
  --> ⊢ … = ∑ s ∈ Ico (row.first t) (pattern.stop t), if pattern.column ⟨t, s⟩.snd = c then V (pattern.item ⟨t, s⟩.snd) * V (pattern.item ⟨t, s⟩.fst) * ↑(multiplicity (pattern.entry ⟨t, s⟩.snd)) else 0
  simp only [← good.sum_seconds ha ht, h.first, ← sum_filter, mul_sum, ← mul_assoc, mul_comm (V (pattern.item t)) (V _)]

variable (ok : point.Ok d) (small : pairs.count * lanes < pow2 32) {V : ℝ → Mat}
  (hV : ∀ t < pattern.count, ∀ g < lanes, point.Agrees degree (V · g (pattern.item t)) (value (pattern.item t * lanes + g)))
include ok small hV

lemma square_eq (hc : c < row.count) (hg : g < lanes) :
    point.Agrees (degree + degree + (degree + degree)) (fun θ => cycles n (pairs.symmetric (V θ g)) a c) (row.square c (span row.rows c) g) := by
  have entry : point.Agrees (degree + degree) (fun θ => wedges n (pairs.symmetric (V θ g)) a c) (∑ k ∈ span row.rows c, row.term g (row.operands k)) := by
    simp only [h.wedges_eq good ha, (h.divided.divides h.rows).sum hc]
    --> ⊢ point.Agrees (degree + degree) (fun θ => lookup row.paths (fun k => pattern.column (row.path k % 4294967296)) (fun k => V θ g (pattern.item (row.path k % 4294967296)) * V θ g (pattern.item (row.path k / 4294967296)) * ↑(multiplicity (pattern.entry (row.path k % 4294967296)))) c) (lookup row.paths (fun k => pattern.column (row.path k % 4294967296)) (fun k => row.term g (row.operands k)) c)
    refine .sum fun k hk => ?_
    --> k : ℕ;  hk : k ∈ {t ∈ range row.paths | (fun k => pattern.column (row.path k % 4294967296)) t = c}
    --> ⊢ point.Agrees (degree + degree) (fun θ => … k) (row.term g (row.operands k))
    obtain ⟨first, -, -, lt⟩ := (h.isPath k).mp (h.valid k (mem_range.1 (mem_filter.1 hk).1)).1
    --> first : row.path k / 4294967296 < pattern.count
    --> lt : row.path k % 4294967296 < pattern.stop (row.path k / 4294967296)
    have parts (x u m v) (_ : x = u * pow2 34 + m * pow2 32 + v) (_ : m ≤ 2) (_ : v + g < pow2 32) : x / pow2 34 = u ∧ x % pow2 32 = v ∧ x / pow2 32 % 4 = m := by omega
    simp only [h.term, parts _ _ (multiplicity _) _ (h.operands k) (ite_le_sup ..) ((pair_lt (good.listed.sound first).2.1 hg).trans small)]
    --> ⊢ point.Agrees (degree + degree) (fun θ => …) (folded point.modulus (value (pattern.item (row.path k % 4294967296) * lanes + g) * value (pattern.item (row.path k / 4294967296) * lanes + g)) * multiplicity (pattern.entry (row.path k % 4294967296)))
    exact (ok.folded ((hV _ (lt.trans_le (good.ranked _ first).1) g hg).mul (hV _ first g hg))).mul (.nat _)
  have loop : point.Agrees degree (fun θ => pairs.symmetric (V θ g) a a) _ :=
    (Point.Agrees.sum fun t ht => .ite (p := pattern.column t = a) (fun _ => hV t ((good.vertices.divides.mem a ha).1 ht).1 g hg) fun _ => .zero).cast fun θ => by
      --> θ : ℝ
      --> ⊢ (∑ t ∈ span pattern.vertices.rows a, if pattern.column t = a then V θ g (pattern.item t) else 0) = pairs.symmetric (V θ g) a a
      simpa [ha] using good.sum_row ha (V θ g) fun b => if b = a then 1 else 0
  --> loop : point.Agrees degree (fun θ => pairs.symmetric (V θ g) a a) (∑ t ∈ span pattern.vertices.rows a, if pattern.column t = a then value (pattern.item t * lanes + g) else 0)
  rw [h.square, h.diagonal, sq, ok.modulus_p]
  --> ⊢ point.Agrees … … (let entry := (∑ k ∈ span row.rows c, row.term g (row.operands k)) % point.p; entry * ((entry + if c = a then ((∑ t ∈ span pattern.vertices.rows a, if pattern.column t = a then value (pattern.item t * lanes + g) else 0) * ∑ t ∈ span pattern.vertices.rows a, if pattern.column t = a then value (pattern.item t * lanes + g) else 0) % point.p else entry) % point.p) % point.p)
  exact (entry.mod.mul (entry.mod.add (.ite (fun _ => (loop.mul loop).mod) fun _ => entry.mod)).mod).mod

theorem agreement : point.Agrees (degree + degree + (degree + degree)) (fun θ => ∑ c ∈ range n, ∑ g ∈ range lanes, cycles n (pairs.symmetric (V θ g)) a c) row.result := by
  rw [h.result, ok.modulus_p, sum_ext fun c _ => (h.corner c).trans (ite_eq_right_iff.2 (by simp +contextual [h.square]))]
  --> ⊢ point.Agrees … … ((∑ i ∈ range row.count, ∑ g ∈ range lanes, row.square i (span row.rows i) g) % point.p)
  refine (Point.Agrees.sum_range fun c hc => .sum_range fun g hg => h.square_eq good ha ok small hV hc hg).mod.cast fun θ =>
    (sum_trim (le_max_left _ n) fun c _ le => sum_vanish fun g _ => mul_eq_zero_of_left ?_ _).symm.trans
      (sum_trim (le_max_right ..) fun c _ le => sum_vanish fun g _ => mul_eq_zero_of_left ?_ _)
  --> θ : ℝ;  c : ℕ;  x✝¹ : c < max row.count n;  le : row.count ≤ c;  g : ℕ;  x✝ : g < lanes
  --> ⊢ wedges n (pairs.symmetric (V θ g)) a c = 0
  · exact (h.wedges_eq good ha _).trans (lookup_absent fun k hk => (((h.divided.divides h.rows).lt k hk).trans_le le).ne)
  --> θ : ℝ;  c : ℕ;  x✝¹ : c < max row.count n;  le : n ≤ c;  g : ℕ;  x✝ : g < lanes
  --> ⊢ wedges n (pairs.symmetric (V θ g)) a c = 0
  · simp [wedges, wedgeWeight, (ha.trans_le le).not_ge]

end Cycles.Ok

end
end Check

end

section -- P.Ladder




/-! Ladders of integer polynomials, and what they interpolate. -/
namespace Check
open Finset Real Chance
noncomputable section
set_option maxHeartbeats 200000
set_option autoImplicit false

variable {g i j k m n p s w : ℕ} {ε δ x y θ φ : ℝ} {L K c : ℕ → ℝ} {D : Digits} {point : Point} {d : Draw} {q : Site} {T : Tensor} {cover : Cover} {plan : Interpolation}

def dirichlet (n : ℕ) (φ θ : ℝ) : ℝ := 1 + ∑ k ∈ Ico 1 n, cos (k * φ) * (2 * cos (k * θ))

lemma dirichlet_eq (pos : 1 ≤ n) (φ θ : ℝ) : (cos φ - cos θ) * dirichlet n φ θ = cos (n * φ) * cos (n * θ - θ) - cos (n * φ - φ) * cos (n * θ) ∧
    sin θ * (dirichlet n θ θ - n) = cos (n * θ) * sin (n * θ - θ) := by
  induction n, pos using Nat.le_induction with
  --> ⊢ (cos φ - cos θ) * dirichlet 1 φ θ = cos (↑1 * φ) * cos (↑1 * θ - θ) - cos (↑1 * φ - φ) * cos (↑1 * θ) ∧ sin θ * (dirichlet 1 θ θ - ↑1) = cos (↑1 * θ) * sin (↑1 * θ - θ)
  | base => simp [dirichlet]
  | succ n pos ih =>
    --> ih : (cos φ - cos θ) * dirichlet n φ θ = cos (↑n * φ) * cos (↑n * θ - θ) - cos (↑n * φ - φ) * cos (↑n * θ) ∧ sin θ * (dirichlet n θ θ - ↑n) = cos (↑n * θ) * sin (↑n * θ - θ)
    --> ⊢ (cos φ - cos θ) * dirichlet (n + 1) φ θ = cos (↑(n + 1) * φ) * cos (↑(n + 1) * θ - θ) - cos (↑(n + 1) * φ - φ) * cos (↑(n + 1) * θ) ∧ sin θ * (dirichlet (n + 1) θ θ - ↑(n + 1)) = cos (↑(n + 1) * θ) * sin (↑(n + 1) * θ - θ)
    simp only [dirichlet, sum_Ico_succ_top pos, Nat.cast_succ, add_one_mul, add_sub_cancel_right, cos_add, cos_sub, sin_sub] at ih ⊢
    --> ih : (cos φ - cos θ) * (1 + ∑ k ∈ Ico 1 n, cos (↑k * φ) * (2 * cos (↑k * θ))) = cos (↑n * φ) * (cos (↑n * θ) * cos θ + sin (↑n * θ) * sin θ) - (cos (↑n * φ) * cos φ + sin (↑n * φ) * sin φ) * cos (↑n * θ) ∧ sin θ * (1 + ∑ k ∈ Ico 1 n, cos (↑k * θ) * (2 * cos (↑k * θ)) - ↑n) = cos (↑n * θ) * (sin (↑n * θ) * cos θ - cos (↑n * θ) * sin θ)
    --> ⊢ (cos φ - cos θ) * (1 + (∑ k ∈ Ico 1 n, cos (↑k * φ) * (2 * cos (↑k * θ)) + cos (↑n * φ) * (2 * cos (↑n * θ)))) = (cos (↑n * φ) * cos φ - sin (↑n * φ) * sin φ) * cos (↑n * θ) - cos (↑n * φ) * (cos (↑n * θ) * cos θ - sin (↑n * θ) * sin θ) ∧ sin θ * (1 + (∑ k ∈ Ico 1 n, cos (↑k * θ) * (2 * cos (↑k * θ)) + cos (↑n * θ) * (2 * cos (↑n * θ))) - (↑n + 1)) = (cos (↑n * θ) * cos θ - sin (↑n * θ) * sin θ) * sin (↑n * θ)
    exact ⟨by linear_combination ih.1, by linear_combination ih.2 + sin θ * sin_sq_add_cos_sq (n * θ)⟩

def nodeAngle (n k : ℕ) : ℝ := (2 * k + 1) * π / 2 / n

lemma dirichlet_nodes (hj : j < n) (hk : k < n) : dirichlet n (nodeAngle n j) (nodeAngle n k) = if j = k then n else 0 := by
  have pos : (0 : ℝ) < n := mod_cast hk.pos
  have root (k) : cos (n * nodeAngle n k) = 0 := cos_eq_zero_iff.2 ⟨k, mul_div_cancel₀ _ pos.ne'⟩
  have mem {k} (hk : k < n) : nodeAngle n k ∈ Set.Ioo 0 π :=
    ⟨by unfold nodeAngle; positivity, (div_lt_iff₀ pos).2 (by linear_combination π * (mod_cast hk : (k + 1 : ℝ) ≤ n) + pi_pos / 2)⟩
  have := dirichlet_eq hk.pos (nodeAngle n j) (nodeAngle n k)
  --> this : (cos (nodeAngle n j) - cos (nodeAngle n k)) * dirichlet n (nodeAngle n j) (nodeAngle n k) = cos (↑n * nodeAngle n j) * cos (↑n * nodeAngle n k - nodeAngle n k) - cos (↑n * nodeAngle n j - nodeAngle n j) * cos (↑n * nodeAngle n k) ∧ sin (nodeAngle n k) * (dirichlet n (nodeAngle n k) (nodeAngle n k) - ↑n) = cos (↑n * nodeAngle n k) * sin (↑n * nodeAngle n k - nodeAngle n k)
  simp only [root, zero_mul, mul_zero, sub_self, mul_eq_zero, sub_eq_zero, injOn_cos.eq_iff (Set.mem_Icc_of_Ioo (mem hj)) (Set.mem_Icc_of_Ioo (mem hk))] at this
  --> this : (nodeAngle n j = nodeAngle n k ∨ … = 0) ∧ (sin (nodeAngle n k) = 0 ∨ … = ↑n)
  split_ifs with e
  --> e : j = k  ⊢ dirichlet n (nodeAngle n j) (nodeAngle n k) = ↑n
  · exact e ▸ this.2.resolve_left (sin_pos_of_mem_Ioo (mem hk)).ne'
  --> e : ¬j = k  ⊢ dirichlet n (nodeAngle n j) (nodeAngle n k) = ↑0
  · simpa [nodeAngle, pos.ne', e] using this.1

lemma cosine_angle (dvd : 8192 % m = 0) : cosine (angleOf m k n) = cos (n * nodeAngle m k) := by
  have := congr(($(Nat.mod_add_div (n * ((2 * k + 1) * (8192 / m))) PERIOD) : ℝ))
  --> this : ↑(n * ((2 * k + 1) * (8192 / m)) % 32768 + 32768 * (n * ((2 * k + 1) * (8192 / m)) / 32768)) = ↑(n * ((2 * k + 1) * (8192 / m)))
  push_cast [Nat.cast_div_charZero (Nat.dvd_of_mod_eq_zero dvd)] at this
  --> this : ↑(n * ((2 * k + 1) * (8192 / m)) % 32768) + 32768 * ↑… = ↑n * ((2 * ↑k + 1) * (8192 / ↑m))
  rw [cosine_eq, angleOf, nodeAngle, ← cos_add_nat_mul_two_pi _ (n * ((2 * k + 1) * (8192 / m)) / PERIOD)]
  --> ⊢ cos (π * ↑((fun n => n * ((2 * k + 1) * (8192 / m)) % 32768) n) / 16384 + ↑(n * ((2 * k + 1) * (8192 / m)) / 32768) * (2 * π)) = cos (↑n * ((2 * ↑k + 1) * π / 2 / ↑m))
  exact congrArg cos (by linear_combination π / 16384 * this)

structure Ladder (ε x : ℝ) (L : ℕ → ℝ) : Prop where
  le : |x| ≤ ε
  near : ∀ m < RUNGS, |L m - 4096 ^ m * x| ≤ ε

namespace Ladder

lemma unit : Ladder 2 1 (4096 ^ ·) := ⟨by simp, by simp⟩

lemma cast (h : Ladder ε x L) (error : ε = δ) (value : x = y) : Ladder δ y L := error ▸ value ▸ h

lemma add (hL : Ladder ε x L) (hK : Ladder δ y K) : Ladder (ε + δ) (x + y) fun m => L m + K m :=
  ⟨by grw [abs_add_le, hL.le, hK.le], fun m hm => by grw [mul_add, add_sub_add_comm, abs_add_le, hL.near m hm, hK.near m hm]⟩

lemma mul (h : Ladder ε x L) (le : |y| ≤ δ) : Ladder (ε * δ) (x * y) (L · * y) :=
  ⟨norm_mul_le_of_le (α := ℝ) h.le le, fun m hm => by rw [← mul_assoc, ← sub_mul]; /-> ⊢ |(L m - 4096 ^ m * x) * y| ≤ ε * δ -/ exact norm_mul_le_of_le (α := ℝ) (h.near m hm) le⟩

lemma sum {s : Finset ℕ} {L : Mat} (h : ∀ t ∈ s, Ladder ε (c t) (L t)) : Ladder (#s * ε) (∑ t ∈ s, c t) (∑ t ∈ s, L t ·) := by
  rw [← nsmul_eq_mul, ← sum_const]
  --> ⊢ Ladder (∑ _x ∈ s, ε) (∑ t ∈ s, c t) fun x => ∑ t ∈ s, L t x
  exact ⟨norm_sum_le_of_le (f := c) s fun t ht => (h t ht).le, fun m hm => mul_sum s c _ ▸ near_sum fun t ht => (h t ht).near m hm⟩

end Ladder

def Digits.times (D : Digits) (i : ℕ) (L : ℕ → ℝ) (m : ℕ) : ℝ := ∑ k ∈ range (m + 1), (D.digit (i * RUNGS + k) - 2048) * L (m - k)

lemma Digits.Ok.rung (h : D.Ok n c) (hi : i < n) (hm : m < RUNGS) : ‖(D.digit (i * RUNGS + m) - 2048 : ℝ)‖ ≤ 2048 ∧ ‖D.times i (4096 ^ ·) m - 4096 ^ m * c i‖ ≤ 1 := by
  have close := (h.isClose _).mp (h.close _ (pair_lt hi hm))
  --> close : let m_1 := (i * 14 + m) % 14; let rung := ∑ k ∈ range (m_1 + 1), (↑(D.digit ((i * 14 + m) / 14 * 14 + k)) - 2048) * dyadic (512 + 12 * (m_1 - k)); D.digit (i * 14 + m) ≤ 4096 ∧ |rung - dyadic (512 + 12 * m_1) * c ((i * 14 + m) / 14)| ≤ 1
  have power (m) : dyadic (512 + 12 * m) = 4096 ^ m := by rw [dyadic_shift _ 512 _ rfl, pow_mul]; /-> ⊢ (2 ^ 12) ^ m * dyadic 512 = 4096 ^ m -/ norm_num
  simp only [divmod hm, power] at close
  --> close : D.digit (i * 14 + m) ≤ 4096 ∧ |∑ x ∈ range (m + 1), (↑(D.digit (i * 14 + x)) - 2048) * 4096 ^ (m - x) - 4096 ^ m * c i| ≤ 1
  exact ⟨abs_le.2 ⟨by simp, by grw [close.1]; norm_num⟩, close.2⟩

lemma Digits.Ok.ladder (h : D.Ok n c) (hi : i < n) (hL : Ladder ε x L) : Ladder (GROWTH * ε) (c i * x) (D.times i L) := by
  refine ⟨norm_mul_le_of_le (α := ℝ) ?_ hL.le, fun m hm => ?_⟩
  --> ⊢ ‖c i‖ ≤ 28673
  · have := h.rung hi (m := 0) (by decide)
    --> this : ‖↑(D.digit (i * 14 + 0)) - 2048‖ ≤ 2048 ∧ ‖D.times i (fun x => 4096 ^ x) 0 - 4096 ^ 0 * c i‖ ≤ 1
    simp only [Digits.times, zero_add, sum_range_one, Nat.sub_self, pow_zero, mul_one, one_mul] at this
    --> this : ‖↑(D.digit (i * 14 + 0)) - 2048‖ ≤ 2048 ∧ ‖↑(D.digit (i * 14 + 0)) - 2048 - c i‖ ≤ 1
    linarith [norm_le_insert (D.digit (i * RUNGS + 0) - 2048 : ℝ) (c i)]
  --> m : ℕ;  hm : m < 14  ⊢ |D.times i L m - 4096 ^ m * (c i * x)| ≤ 28673 * ε
  have := norm_add_le_of_le (norm_mul_le_of_le (h.rung hi hm).2 hL.le) <| norm_sum_le_of_le (range (m + 1)) fun k hk =>
    norm_mul_le_of_le (h.rung hi ((mem_range.1 hk).trans_le hm)).1 (hL.near (m - k) (by omega))
  --> this : ‖(D.times i (fun x => 4096 ^ x) m - 4096 ^ m * c i) * x + ∑ b ∈ range (m + 1), (↑(D.digit (i * 14 + b)) - 2048) * (L (m - b) - 4096 ^ (m - b) * x)‖ ≤ 1 * ε + ∑ b ∈ range (m + 1), 2048 * ε
  simp only [mul_sub, sum_sub_distrib, ← mul_assoc, ← sum_mul, sum_const, card_range, nsmul_eq_mul] at this
  --> this : ‖… + (∑ x ∈ range (m + 1), (↑(D.digit (i * 14 + x)) - 2048) * L (m - x) - (∑ i_1 ∈ range (m + 1), (↑(D.digit (i * 14 + i_1)) - 2048) * 4096 ^ (m - i_1)) * x)‖ ≤ 1 * ε + ↑(m + 1) * 2048 * ε
  refine (congrArg abs (by unfold Digits.times; ring)).trans_le (this.trans ?_)
  --> ⊢ 1 * ε + ↑(m + 1) * 2048 * ε ≤ 28673 * ε
  have nn := (abs_nonneg _).trans hL.le
  --> nn : 0 ≤ ε
  linear_combination 2048 * ε * (mod_cast hm : ((m + 1 : ℕ) : ℝ) ≤ RUNGS)

lemma Point.Ok.convolve {L : ℝ → ℕ → ℝ} {v} (h : point.Ok d) (hm : m < RUNGS) (hL : ∀ m < RUNGS, point.Agrees n (L · m) (v m)) :
    point.Agrees n (fun θ => D.times i (L θ) m) (convolve point D i v m) :=
  (h.dot (fun _ _ => h.offset _ 2048) fun k _ => hL (m - k) (by omega)).mono n.zero_add.le

lemma wordDigit_eq (large : 89 ≤ w / pow2 56) (hk : k < RUNGS) : wordDigit w k = w % pow2 54 * 2 ^ (w / pow2 56 - 89) / 4096 ^ (13 - k) % 4096 := by
  have shift (m a b : ℕ) : m * 2 ^ a / 2 ^ b = m / 2 ^ (b - a) * 2 ^ (a - b) := by
    rcases le_total a b with le | le <;> obtain ⟨c, rfl⟩ := Nat.exists_eq_add_of_le' le <;> simp [pow_add, Nat.mul_div_mul_right, ← mul_assoc]
  have clamp (j) : power (min j 12) % 4096 = 2 ^ j % 4096 := by
    rcases le_total j 12 with le | le
    --> le : j ≤ 12
    exacts [by rw [min_eq_left le, power], by rw [min_eq_right le]; /-> le : 12 ≤ j  ⊢ power 12 % 4096 = 2 ^ j % 4096 -/ exact (Nat.mod_eq_zero_of_dvd (pow_dvd_pow 2 le)).symm]
  refine ((Nat.mod_modEq ..).mul (clamp _)).trans (congrArg (· % 4096) ?_)
  --> ⊢ w % 18014398509481984 / power (min (245 - (w / 72057594037927936 + 12 * k)) 63) * 2 ^ (w / 72057594037927936 + 12 * k - 245) = …
  rw [shift_eq (by omega), show 4096 = 2 ^ 12 from rfl, ← pow_mul, shift]
  --> ⊢ w % 18014398509481984 / 2 ^ … * … = w % 18014398509481984 / 2 ^ (12 * (13 - k) - (w / 72057594037927936 - 89)) * 2 ^ (w / 72057594037927936 - 89 - 12 * (13 - k))
  exact congrArg₂ (w % pow2 54 / 2 ^ · * 2 ^ ·) (by omega) (by omega)

lemma sum_wordDigit (h : 89 ≤ w / pow2 56 ∧ w / pow2 56 ≤ 203) : (-1) ^ (w / pow2 54) * (∑ k ∈ range RUNGS, wordDigit w k * 4096 ^ (13 - k) : ℕ) = 2 ^ 167 * realOf w := by
  have digits (m n : ℕ) : ∑ k ∈ range n, m / 4096 ^ k % 4096 * 4096 ^ k = m % 4096 ^ n :=
    sum_range_induction _ (m % 4096 ^ ·) m.mod_one n fun k _ => by rw [Nat.mod_pow_succ, mul_comm]
  rw [sum_ext fun k hk => by rw [wordDigit_eq h.1 hk], (sum_range_reflect _ RUNGS).trans (digits ..), Nat.mod_eq_of_lt (by grw [h.2] <;> omega), realOf_eq,
    mul_left_comm (2 ^ 167), ← dyadic_shift (512 + (w / pow2 56 - 89)) _ 167, dyadic_shift _ 512 _ rfl]
  --> ⊢ (-1) ^ (w / 18014398509481984) * ↑(w % 18014398509481984 * 2 ^ (w / 72057594037927936 - 89)) = (-1) ^ (w / 18014398509481984) * ↑(w % 18014398509481984) * (2 ^ (w / 72057594037927936 - 89) * dyadic 512)
  simp [mul_assoc]

namespace Interpolation
variable (q T cover plan)

def lagrange (θ : ℝ) (k m : ℕ) : ℝ := 4096 ^ m + ∑ n ∈ Ico 1 plan.points, plan.cosines.times (angleOf plan.points k n) (4096 ^ ·) m * (2 * cos (n * θ))

def farRung (θ : ℝ) (h i m : ℕ) : ℝ := ∑ j ∈ range q.leaves, plan.far.times (h * q.leaves + plan.leaf (i * q.leaves + j)) (plan.lagrange θ (i * q.leaves + j)) m

def nearRung (θ : ℝ) (g s m : ℕ) : ℝ := ∑ i ∈ range cover.positions, plan.near.times ((g * cover.positions + i) * q.nodes + s % q.nodes) (plan.farRung q θ (s / q.nodes) i) m

def column (g k : ℕ) : ℕ := plan.node (g * cover.positions + k / q.leaves) * q.leaves + plan.leaf k

def ideal (θ : ℝ) (g s : ℕ) : ℝ :=
  ∑ k ∈ range plan.points, dirichlet plan.points (nodeAngle plan.points k) θ * (2047 ^ 2 * cover.factor (g * cover.positions + k / q.leaves) * q.Q (plan.column q cover g k) s)

def term (L : Mat) (t : ℕ) : ℝ := plan.digit t * (-1) ^ (T.stored.word (t / RUNGS) / pow2 54) * L (plan.slice t) (13 - t % RUNGS)

/-- The entry for pair `p`, if slice `s` has the ladder `L s`. -/
def combine (L : Mat) (p : ℕ) : ℝ := ∑ k ∈ span plan.pieces.rows p, plan.term T L (plan.pieces.candidate k)

namespace Ok
variable {q T cover plan} (h : plan.Ok q T cover)
include h

lemma size : 0 < plan.points ∧ plan.points ≤ 8192 := (fun dvd => ⟨Nat.pos_of_dvd_of_pos dvd (by decide), Nat.le_of_dvd (by decide) dvd⟩) (Nat.dvd_of_mod_eq_zero h.small.1)

lemma sum_points (f : ℕ → ℝ) : ∑ k ∈ range plan.points, f k = ∑ i ∈ range cover.positions, ∑ j ∈ range q.leaves, f (i * q.leaves + j) := h.points ▸ sum_pairs ..

lemma lagrange_ladder : Ladder (2 * plan.points) (dirichlet plan.points (nodeAngle plan.points k) θ) (plan.lagrange θ k) :=
  (Ladder.unit.add (.sum fun n _ => .mul (δ := 2) ⟨abs_cos_le_one _, fun _ hm => cosine_angle h.small.1 ▸ (h.cosines.rung (Nat.mod_lt _ (by decide)) hm).2⟩
    (by simp [abs_cos_le_one]))).cast (by rw [Nat.card_Ico, Nat.cast_pred h.size.1]; ring) rfl

lemma lists (hp : p < plan.pairs.count) : Lists (span plan.pieces.rows p) plan.pieces.candidate
    {t ∈ Ico (plan.pairs.start p * RUNGS) (plan.pairs.start (p + 1) * RUNGS) | plan.digit t ≠ 0 ∧ plan.slice t < q.size} := by
  simpa only [keepIf_eq] using h.pieces.lists (fun _ _ => isCode_keepIf _) hp

lemma slice_lt (hp : p < plan.pairs.count) (hk : k ∈ span plan.pieces.rows p) : plan.slice (plan.pieces.candidate k) < q.size := (mem_filter.1 ((h.lists hp).mem k hk)).2.2

lemma combine_near {L : Mat} (hL : ∀ s < q.size, Ladder ε (c s) (L s)) :
    ∑ p ∈ range plan.pairs.count, |plan.combine T L p - plan.combine T (fun s m => 4096 ^ m * c s) p| ≤ plan.mass * ε := by
  rw [h.mass, Nat.cast_sum, sum_mul, ← h.pieces.divides.sum_all]
  --> ⊢ … ≤ ∑ r ∈ range plan.pairs.count, ∑ t ∈ span plan.pieces.rows r, ↑(plan.digit (plan.pieces.candidate t)) * ε
  refine sum_mono fun p hp => near_sum fun k hk => ?_
  --> p : ℕ;  hp : p < plan.pairs.count;  k : ℕ;  hk : k ∈ span plan.pieces.rows p
  --> ⊢ |term T plan L (plan.pieces.candidate k) - term T plan (fun s m => 4096 ^ m * c s) (plan.pieces.candidate k)| ≤ ↑(plan.digit (plan.pieces.candidate k)) * ε
  grw [term, term, ← mul_sub, abs_mul, (hL _ (h.slice_lt hp hk)).near _ (Nat.sub_lt_succ ..), abs_mul, abs_neg_one_pow, mul_one, Nat.abs_cast]

lemma combine_exact (hp : p < plan.pairs.count) : plan.combine T (fun s m => 4096 ^ m * c s) p =
    ∑ u ∈ span plan.pairs.rows p, if T.stored.key u % T.stride < q.size then 2 ^ 167 * realOf (T.stored.word u) * c (T.stored.key u % T.stride) else 0 := by
  have lists : Lists (span plan.pairs.rows p ×ˢ range RUNGS) (fun x => x.1 * RUNGS + x.2) (Ico (plan.pairs.start p * RUNGS) (plan.pairs.start (p + 1) * RUNGS)) := by
    constructor <;> simp only [span, h.pairs.rows, mem_product, mem_Ico, mem_range, Prod.ext_iff, Prod.exists]
    --> ⊢ ∀ (i : ℕ × ℕ), (plan.pairs.start p ≤ i.1 ∧ i.1 < plan.pairs.start (p + 1)) ∧ i.2 < 14 → plan.pairs.start p * 14 ≤ i.1 * 14 + i.2 ∧ i.1 * 14 + i.2 < plan.pairs.start (p + 1) * 14
    exacts [by omega, by omega, fun t _ => ⟨t / RUNGS, t % RUNGS, by omega⟩]
  rw [combine, (h.lists hp).sum, ← filter_filter, sum_filter, sum_filter_of_ne (by simp +contextual [term]), ← lists.sum, sum_product]
  --> ⊢ (∑ x ∈ span plan.pairs.rows p, ∑ y ∈ range 14, if plan.slice ((x, y).1 * 14 + (x, y).2) < q.size then term T plan (fun s m => 4096 ^ m * c s) ((x, y).1 * 14 + (x, y).2) else 0) = …
  refine sum_congr rfl fun u hu => ?_
  --> u : ℕ;  hu : u ∈ span plan.pairs.rows p
  --> ⊢ (∑ y ∈ range 14, if plan.slice ((u, y).1 * 14 + (u, y).2) < q.size then term T plan (fun s m => 4096 ^ m * c s) ((u, y).1 * 14 + (u, y).2) else 0) = …
  rw [← sum_wordDigit (h.exact u ((h.pairs.mem hp).1 hu).1), Nat.cast_sum, mul_sum, sum_mul, ite_sum_zero]
  --> ⊢ … = ∑ x ∈ range 14, if T.stored.key u % T.stride < q.size then (-1) ^ (T.stored.word u / 18014398509481984) * ↑(wordDigit (T.stored.word u) x * 4096 ^ (13 - x)) * c (T.stored.key u % T.stride) else 0
  refine sum_ext fun k hk => ?_
  --> k : ℕ;  hk : k < 14
  --> ⊢ (if plan.slice ((u, k).1 * 14 + (u, k).2) < q.size then term T plan (fun s m => 4096 ^ m * c s) ((u, k).1 * 14 + (u, k).2) else 0) = if T.stored.key u % T.stride < q.size then … * ↑(wordDigit (T.stored.word u) k * 4096 ^ (13 - k)) * c (T.stored.key u % T.stride) else 0
  simp only [term, h.digit, h.slice, divmod hk]
  --> ⊢ (if T.stored.key u % T.stride < q.size then ↑(wordDigit (T.stored.word u) k) * … * (4096 ^ (13 - k) * c (T.stored.key u % T.stride)) else 0) = if T.stored.key u % T.stride < q.size then (-1) ^ (T.stored.word u / 18014398509481984) * … * c (T.stored.key u % T.stride) else 0
  exact if_congr .rfl (by push_cast; ring) rfl

variable (hq : q.Ok)
include hq

lemma leaf_lt (k) : plan.leaf k < q.leaves := h.leaf k ▸ Nat.mod_lt _ hq.sizes.2.2.1

lemma node_lt (u) : plan.node u < q.nodes := h.node u ▸ Nat.mod_lt _ hq.sizes.1

theorem ladder (hg : g < cover.groups) (s) (hs : s < q.size) : Ladder (2 * (plan.points * GROWTH) ^ 2) (plan.ideal q cover θ g s) (plan.nearRung q cover θ g s) := by
  obtain ⟨hh, hl⟩ := unpair_lt (hs.trans_eq (hq.size.trans (mul_comm ..)))
  --> hh : s / q.nodes < q.leaves;  hl : s % q.nodes < q.nodes
  refine (Ladder.sum fun i hi => h.near.ladder (pair_lt (pair_lt hg (mem_range.1 hi)) hl) <| .sum fun j _ =>
    h.far.ladder (pair_lt hh (h.leaf_lt hq _)) h.lagrange_ladder).cast ?_ ((sum_ext fun i _ => (mul_sum ..).trans (sum_ext fun j hj => ?_)).trans (h.sum_points _).symm)
  --> ⊢ ↑(#(range cover.positions)) * (28673 * (↑(#(range q.leaves)) * (28673 * (2 * ↑plan.points)))) = 2 * (↑plan.points * 28673) ^ 2
  · simp only [card_range, h.points, pointsOf, Nat.cast_mul]
    --> ⊢ ↑cover.positions * (28673 * (↑q.leaves * (28673 * (2 * (↑cover.positions * ↑q.leaves))))) = 2 * (↑cover.positions * ↑q.leaves * 28673) ^ 2
    ring
  --> i : ℕ;  x✝ : i < cover.positions;  j : ℕ;  hj : j < q.leaves  ⊢ (long)
  · simp only [column, Site.Q, Site.product, Gate.mat, divmod hl, divmod hj, divmod (h.leaf_lt hq _), hq.near.width, hq.far.width]
    ring

end Ok
end Interpolation

theorem Evaluation.Ok.agreement {v : Evaluation} (h : v.Ok q cover plan point) (ok : point.Ok d) (good : plan.Ok q T cover) (hp : p < plan.pairs.count) (hg : g < cover.groups) :
    point.Agrees 8192 (fun θ => plan.combine T (plan.nearRung q cover θ g) p) (v.entry (p * cover.groups + g)) := by
  have unit (m) (hm : m < RUNGS) : point.Agrees 0 (fun _ => 4096 ^ m) (v.unit m) := h.unit m ▸ (ok.power (12 * m)).cast (by norm_num [pow_mul])
  --> unit : ∀ m < 14, point.Agrees 0 (fun x => 4096 ^ m) (v.unit m)
  have lagrange (k m) (hm : m < RUNGS) : point.Agrees 8192 (plan.lagrange · k m) (v.lagrange (k * RUNGS + m)) := by
    simp only [h.lagrange, divmod hm, shifted, h.cosines, divmod (show angleOf _ _ _ < PERIOD from Nat.mod_lt _ (by decide))]
    --> ⊢ point.Agrees 8192 (fun x => plan.lagrange x k m) ((v.unit m + dot point.modulus (Ico 1 plan.points) (fun n => convolve point plan.cosines (angleOf plan.points k n) v.unit m % point.p) point.basis.term) % point.p)
    exact .mod <| .add (unit m hm).mono <| ok.dot (fun n _ => (ok.convolve hm unit).mod) fun n hn =>
      have le := (mem_Ico.1 hn).2.le.trans good.size.2; (ok.term (by omega)).mono le
  have far (j i) (hi : i < cover.positions) (m) (hm : m < RUNGS) : point.Agrees 8192 (plan.farRung q · j i m) (v.far ((j * cover.positions + i) * RUNGS + m)) := by
    simp only [h.far, divmod hm, divmod hi]
    --> ⊢ point.Agrees 8192 … ((∑ x ∈ range q.leaves, convolve point plan.far (j * q.leaves + plan.leaf (i * q.leaves + x)) (shifted v.lagrange ((i * q.leaves + x) * 14)) m) % point.p)
    exact .mod <| .sum fun _ _ => ok.convolve hm (lagrange _)
  have near (s m) (hm : m < RUNGS) : point.Agrees 8192 (plan.nearRung q cover · g s m) (v.near ((s * RUNGS + m) * cover.groups + g)) := by
    simp only [h.near, divmod hm, divmod hg]
    --> ⊢ point.Agrees 8192 … ((∑ x ∈ range cover.positions, convolve point plan.near ((g * cover.positions + x) * q.nodes + s % q.nodes) (shifted v.far ((s / q.nodes * cover.positions + x) * 14)) m) % point.p)
    exact .mod <| .sum_range fun i hi => ok.convolve hm (far _ i hi)
  have small (t n) : 4096 + plan.digit t - n < pow2 32 ∧ 2 * plan.digit t ≤ 4096 + plan.digit t := by
    have : plan.digit t < 4096 := (good.digit t).trans_lt (Nat.mod_lt _ (by decide))
    omega
  simp only [h.entry, divmod hg, packedDot, ok.modulus_p, good.piece, divmod (small _ _).1]
  --> ⊢ point.Agrees 8192 … ((∑ x ∈ span plan.pieces.rows p, folded point.modulus ((4096 + plan.digit (plan.pieces.candidate x) - 2 * plan.digit (plan.pieces.candidate x) * (T.stored.word (plan.pieces.candidate x / 14) / 18014398509481984 % 2) + (point.p - 4096)) * v.near ((plan.slice (plan.pieces.candidate x) * 14 + (13 - plan.pieces.candidate x % 14)) * cover.groups + g))) % point.p)
  refine (ok.dot (fun k _ => (ok.offset _ 4096).cast fun _ => ?_) fun k _ => near _ _ (Nat.sub_lt_succ ..)).mod
  --> k : ℕ;  x✝¹ : k ∈ span plan.pieces.rows p;  x✝ : ℝ
  --> ⊢ ↑(4096 + plan.digit (plan.pieces.candidate k) - 2 * plan.digit (plan.pieces.candidate k) * (T.stored.word (plan.pieces.candidate k / 14) / 18014398509481984 % 2)) - ↑4096 = ↑(plan.digit (plan.pieces.candidate k)) * (-1) ^ (T.stored.word (plan.pieces.candidate k / 14) / 18014398509481984)
  rcases sign_cases (R := ℝ) (T.stored.word (plan.pieces.candidate k / RUNGS) / pow2 54) with e | e <;> simp only [e, mul_one, mul_zero, Nat.sub_zero] <;>
    push_cast [(small _ 0).2] <;> ring

end
end Check

end

section -- P.Quadratic




/-! If the quadratic trials are likely to pass, then the claimed traces are right. -/
namespace Check
open Finset Matrix Real Chance
noncomputable section
set_option maxHeartbeats 200000
set_option autoImplicit false

variable {L : Links} {m : Metric} {q : Site} {T : Tensor} {ε : ℝ} {a b k n r s t lanes lane : ℕ} {d : Draw} {claims : ℕ → ℕ → ℕ → ℕ}
local notation "χ" => Stored.states (Tensor.stored T)

structure HasMean (f : ℝ → ℝ) (c : ℝ) : Prop where
  continuous : Continuous f
  integral : ∫ θ in 0..π, f θ = c * (2 * π)

namespace HasMean
variable {f g : ℝ → ℝ} {x y : ℝ}

lemma cos (z : ℤ) : HasMean (fun θ => 2 * cos (z * θ)) (if z = 0 then 1 else 0) := ⟨by fun_prop, by split_ifs with c <;> simp [c, mul_comm π]⟩

lemma mul (h : HasMean f x) (c : ℝ) : HasMean (c * f ·) (c * x) := ⟨h.1.const_mul c, by simp [h.2, mul_assoc]⟩

lemma add (hf : HasMean f x) (hg : HasMean g y) : HasMean (fun θ => f θ + g θ) (x + y) :=
  ⟨hf.1.add hg.1, by rw [intervalIntegral.integral_add (hf.1.intervalIntegrable ..) (hg.1.intervalIntegrable ..), hf.2, hg.2, add_mul]⟩

lemma sum {ι : Type} {s : Finset ι} {f : ι → ℝ → ℝ} {c : ι → ℝ} (h : ∀ i, HasMean (f i) (c i)) : HasMean (∑ i ∈ s, f i ·) (∑ i ∈ s, c i) :=
  ⟨continuous_finsetSum _ fun i _ => (h i).1, by simp only [intervalIntegral.integral_finsetSum fun i _ => (h i).1.intervalIntegrable .., (h _).2, sum_mul]⟩

lemma unique (hx : HasMean f x) (hy : HasMean f y) : x = y := mul_right_cancel₀ two_pi_pos.ne' (hx.2.symm.trans hy.2)

lemma series (c : ℕ → ℝ) (pos : 0 < n) : HasMean (fun θ => ∑ k ∈ range n, c k * (2 * Real.cos (k * θ))) (c 0) := by
  simpa [pos] using sum (s := range n) fun k => (cos k).mul (c k)

end HasMean

def tone (lanes lane : ℕ) (θ : ℝ) (a : ℕ) : ℝ := if a % lanes = lane then 2 * cos ((a / lanes + 1 : ℕ) * θ) else 0

lemma HasMean.tones (pos : 0 < lanes) (a b : ℕ) : HasMean (fun θ => ∑ lane ∈ range lanes, tone lanes lane θ a * tone lanes lane θ b) (if a = b then 1 else 0) := by
  simp only [tone, mul_ite, mul_zero, sum_ite_eq, mem_range, b.mod_lt pos, if_true, Nat.ext_div_mod_iff lanes a b]
  --> ⊢ HasMean (fun θ => (if a % lanes = b % lanes then 2 * Real.cos (↑(a / lanes + 1) * θ) else 0) * (2 * Real.cos (↑(b / lanes + 1) * θ))) (if a / lanes = b / lanes ∧ a % lanes = b % lanes then 1 else 0)
  generalize a / lanes = i, b / lanes = j
  --> i j : ℕ
  --> ⊢ HasMean (fun θ => (if a % lanes = b % lanes then 2 * Real.cos (↑(i + 1) * θ) else 0) * (2 * Real.cos (↑(j + 1) * θ))) (if i = j ∧ a % lanes = b % lanes then 1 else 0)
  convert ((cos (i + 1 + (j + 1))).add (cos (i + 1 - (j + 1)))).mul (if a % lanes = b % lanes then 1 else 0) using 1
  --> ⊢ … = fun x => (if a % lanes = b % lanes then 1 else 0) * (2 * Real.cos (↑(↑i + 1 + (↑j + 1)) * x) + 2 * Real.cos (↑(↑i + 1 - (↑j + 1)) * x))
  · ext
    --> x✝ : ℝ
    --> ⊢ (if a % lanes = b % lanes then 2 * Real.cos (↑(i + 1) * x✝) else 0) * (2 * Real.cos (↑(j + 1) * x✝)) = … * (2 * Real.cos (↑(↑i + 1 + (↑j + 1)) * x✝) + 2 * Real.cos (↑(↑i + 1 - (↑j + 1)) * x✝))
    push_cast
    --> ⊢ (if a % lanes = b % lanes then 2 * Real.cos ((↑i + 1) * x✝) else 0) * (2 * Real.cos ((↑j + 1) * x✝)) = … * (2 * Real.cos ((↑i + 1 + (↑j + 1)) * x✝) + 2 * Real.cos ((↑i + 1 - (↑j + 1)) * x✝))
    simp only [add_mul (i + 1 : ℝ), sub_mul, cos_add, cos_sub, ite_mul]
    ring_nf
  --> ⊢ … = (if a % lanes = b % lanes then 1 else 0) * ((if ↑i + 1 + (↑j + 1) = 0 then 1 else 0) + if ↑i + 1 - (↑j + 1) = 0 then 1 else 0)
  · grind

def overtones (lanes : ℕ) (A : Matrix (Fin n) (Fin n) ℝ) (θ : ℝ) : ℝ := ∑ a, ∑ b, A a b * ∑ lane ∈ range lanes, tone lanes lane θ a * tone lanes lane θ b

lemma HasMean.overtones (pos : 0 < lanes) (A : Matrix (Fin n) (Fin n) ℝ) : HasMean (overtones lanes A) (trace A) := by
  convert! sum (s := univ) fun a : Fin n => sum (s := univ) fun b : Fin n => (tones pos a b).mul (A a b)
  --> ⊢ A.trace = ∑ i, ∑ i_1, A i i_1 * if ↑i = ↑i_1 then 1 else 0
  simp [Fin.val_inj, trace]

lemma overtones_mul (A B : Matrix (Fin n) (Fin n) ℝ) (θ) :
    overtones lanes (Aᵀ * B) θ = ∑ a, ∑ lane ∈ range lanes, (∑ b, A a b • tone lanes lane θ b) * ∑ b, B a b • tone lanes lane θ b := by
  simp only [sum_mul_sum]
  --> ⊢ overtones lanes (Aᵀ * B) θ = ∑ x, ∑ x_1 ∈ range lanes, ∑ i, ∑ j, A x i • tone lanes x_1 θ ↑i * B x j • tone lanes x_1 θ ↑j
  simp only [overtones, mul_apply, sum_mul, sum_comm (s := range _)]
  --> ⊢ ∑ x, ∑ x_1, ∑ i, Aᵀ x i * B i x_1 * ∑ lane ∈ range lanes, tone lanes lane θ ↑x * tone lanes lane θ ↑x_1 = ∑ x, ∑ x_1, ∑ y, ∑ x_2 ∈ range lanes, A x x_1 • tone lanes x_2 θ ↑x_1 * B x y • tone lanes x_2 θ ↑y
  simp only [mul_sum, smul_eq_mul, mul_mul_mul_comm _ (tone ..)]
  --> ⊢ ∑ x, ∑ x_1, ∑ x_2, ∑ i ∈ range lanes, Aᵀ x x_2 * B x_2 x_1 * (tone lanes i θ ↑x * tone lanes i θ ↑x_1) = ∑ x, ∑ x_1, ∑ x_2, ∑ x_3 ∈ range lanes, A x x_1 * B x x_2 * (tone lanes x_3 θ ↑x_1 * tone lanes x_3 θ ↑x_2)
  exact sum_comm_cycle

lemma Lev.fin {f : Fin a → ℝ} (le : a ≤ STATES) (h : ∀ i, Lev n k (f i)) : Lev n (576 + k) (∑ i, f i) := by
  rw [sum_fin_eq_sum_range]
  --> ⊢ Lev n (576 + k) (∑ i ∈ range a, if h : i < a then f ⟨i, h⟩ else 0)
  exact count fun i hi => by rw [dif_pos hi]; /-> i : ℕ;  hi : i < a  ⊢ Lev n k (f ⟨i, hi⟩) -/ exact h _

lemma Tensor.Good.lev (h : T.Good q) (s a b) : Lev 1 9920 (T.B s a b) := by
  rw [B]
  --> ⊢ Lev 1 9920 (lookup T.count T.entry (fun t => realOf (T.word t)) ((s * 262144 + a) * 262144 + b))
  refine h.listed.sorted.lookup_cases (fun _ => .zero) fun t ht _ => (h.float ht).level.mono ?_
  --> t : ℕ;  ht : t < T.count;  x✝ : T.entry t = (s * 262144 + a) * 262144 + b
  --> ⊢ levelOf (T.word t) + 8192 * 1 ≤ 9920 + 8192 * 1
  have := (h.float ht).valid.2
  --> this : T.word t ≤ 18446744073709551615
  have := shortLog_le (Nat.mod_lt (T.word t / pow2 44) (by decide))
  --> this : shortLog (T.word t / 17592186044416 % 1024) ≤ 321
  delta levelOf
  --> ⊢ T.word t / 72057594037927936 * 32 + shortLog (T.word t / 17592186044416 % 1024) + 1408 + 8192 * 1 ≤ 9920 + 8192 * 1
  omega

def Tensor.chord (T : Tensor) (q : Site) (lanes k : ℕ) (θ : ℝ) : ℝ :=
  ∑ s ∈ range (q.size + 1), (if s / q.size = k then 2 ^ 1024 else 0) * overtones lanes (T.mat s * T.mat q.size * T.mat s * T.mat q.size) θ

lemma Tensor.Good.lev_chord (h : T.Good q) (le : lanes ≤ 1024) (θ) : Lev 0 50000 (T.chord q lanes k θ) := by
  have tone (lane a) : Lev 0 32 (tone lanes lane θ a) := iteInduction (fun _ => .cos _) fun _ => .zero
  have mul {A : Matrix (Fin χ) (Fin χ) ℝ} {n k} (hA : ∀ a b, Lev n k (A a b)) (s a b) : Lev _ _ ((A * T.mat s) a b) := .fin h.small fun c => (hA a c).mul (h.lev s c b)
  --> mul : ∀ {A : Matrix (Fin T.stored.states) (Fin T.stored.states) ℝ} {n k : ℕ}, (∀ (a b : Fin T.stored.states), Lev n k (A a b)) → ∀ (s : ℕ) (a b : Fin T.stored.states), Lev (n + 1) (576 + (k + 9920)) ((A * T.mat s) a b)
  have := h.site.sizes
  --> this : 0 < q.nodes ∧ q.nodes ≤ 256 ∧ 0 < q.leaves ∧ q.leaves ≤ 256 ∧ 0 < q.size ∧ q.size ≤ q.nodes * 256
  exact (Lev.count fun s _ => Lev.mul (iteInduction (fun _ => .two_pow 1024) fun _ => .zero) <| .fin h.small fun a => .fin h.small fun b =>
    (mul (mul (mul (A := T.mat s) (fun a b => h.lev s a b) q.size) s) q.size a b).mul (.count fun lane _ => (tone lane a).mul (tone lane b))).mono

namespace QuadraticTrial.Ok
variable {v : QuadraticTrial} (h : v.Ok q T L lanes claims d) (hm : m.Good q T ε) (hl : L.Ok T)
include h

lemma entry_eq (valid : isWord (T.word t)) : v.entry t / pow2 32 = T.column t ∧ v.point.Agrees 0 (fun _ => 2 ^ 256 * realOf (T.word t)) (v.entry t % pow2 32) := by
  simp only [h.entry, divmod (h.point.mod_lt _), h.scale, true_and]
  --> ⊢ v.point.Agrees 0 … (T.word t % 18014398509481984 % v.point.p * ((v.point.powers.term (T.word t / 18014398509481984 / 4) * if T.word t / 18014398509481984 % 2 = 0 then 1 else v.point.p - 1) % v.point.p) % v.point.p)
  refine ((Point.Agrees.nat _).mod.mul ((h.point.power _ (by have := valid.2; omega)).mul
    (.ite (fun _ => .nat 1) fun _ => .neg h.point.prime.pos (.nat 1))).mod).mod.cast fun _ => ?_
  --> x✝ : ℝ
  --> ⊢ ↑(T.word t % 18014398509481984) * (2 ^ (T.word t / 18014398509481984 / 4) * if … then ↑1 else -↑1) = 2 ^ 256 * realOf (T.word t)
  have shift (e) : (2 : ℝ) ^ e = 2 ^ 256 * dyadic (e + 256) := by rw [← dyadic_shift (512 + e) _ 256, dyadic_shift _ 512 e rfl, dyadic_one, mul_one]
  rw [realOf, scaleOf, shift]
  --> ⊢ ↑(T.word t % 18014398509481984) * (2 ^ 256 * dyadic (T.word t / 18014398509481984 / 4 + 256) * …) = 2 ^ 256 * (↑(T.word t % 18014398509481984) * ((-1) ^ (T.word t / 18014398509481984) * dyadic (T.word t / 18014398509481984 / 4 + 256)))
  rcases sign_cases (R := ℝ) (T.word t / pow2 54) with e | e <;> simp only [e, if_true, one_ne_zero, if_false] <;> ring

lemma applied_eq {rows packed x} {w : ℕ → ℝ} {f : ℕ → ℝ → ℝ} {c : ℝ} (lt : lane < lanes) (hf : ∀ t ∈ span rows r,
    v.point.Agrees 0 (fun _ => 2 ^ 256 * w t) (packed t % pow2 32) ∧ v.point.Agrees n (c * f t ·) (x (packed t / pow2 32 * lanes + lane))) :
    v.point.Agrees n (fun θ => 2 ^ 256 * c * ∑ t ∈ span rows r, w t • f t θ) (v.applied rows packed x (r * lanes + lane)) := by
  simp only [h.applied, packedDot, h.point.modulus_p, divmod lt, mul_sum, smul_eq_mul, mul_mul_mul_comm _ c]
  --> ⊢ v.point.Agrees n (fun θ => ∑ x ∈ span rows r, 2 ^ 256 * w x * (c * f x θ)) ((∑ x_1 ∈ span rows r, folded v.point.modulus ((packed x_1 % 4294967296 + 0) * x (packed x_1 / 4294967296 * lanes + lane))) % v.point.p)
  exact (h.point.dot (fun t ht => (hf t ht).1) fun t ht => (hf t ht).2).mod.mono n.zero_add.le

include hm

lemma first_eq (lt : lane < lanes) (hr : r < T.lines.count) :
    v.point.Agrees 16000 (fun θ => 2 ^ 256 * 1 * T.act (T.slice r) (tone lanes lane θ) (T.state r)) (v.first (r * lanes + lane)) := by
  simp only [h.first, ← hm.tensor.sum_act hr]
  --> ⊢ v.point.Agrees 16000 (fun θ => 2 ^ 256 * 1 * ∑ t ∈ span T.lines.rows r, realOf (T.word t) • tone lanes lane θ (T.column t)) (v.applied T.lines.rows v.entry v.probe (r * lanes + lane))
  refine h.applied_eq lt fun t ht => ?_
  --> t : ℕ;  ht : t ∈ span T.lines.rows r
  --> ⊢ v.point.Agrees 0 (fun x => 2 ^ 256 * realOf (T.word t)) (v.entry t % 4294967296) ∧ v.point.Agrees 16000 (fun x => 1 * tone lanes lane x (T.column t)) (v.probe (v.entry t / 4294967296 * lanes + lane))
  obtain ⟨-, -, column, valid⟩ := hm.tensor.entry (hm.tensor.in_line hr ht)
  --> column : T.column t < T.stored.states;  valid : isWord (T.word t)
  simp only [h.entry_eq valid, h.probe, divmod lt, one_mul, true_and]
  --> ⊢ v.point.Agrees 16000 (fun x => tone lanes lane x (T.column t)) (if T.column t % lanes = lane then v.point.basis.term (T.column t / lanes + 1) else 0)
  have := (Nat.div_lt_iff_lt_mul (by omega)).2 (column.trans_le h.small.1)
  --> this : T.column t / lanes < 16000
  exact .ite (fun _ => (h.point.term (by omega)).mono this) fun _ => .zero

lemma second_eq (lt : lane < lanes) (hr : r < T.lines.count) :
    v.point.Agrees 16000 (fun θ => 2 ^ 256 * (2 ^ 256 * 1) * T.act (T.slice r) (T.act q.size (tone lanes lane θ)) (T.state r)) (v.second (r * lanes + lane)) := by
  simp only [h.second, ← hm.tensor.sum_act hr]
  --> ⊢ v.point.Agrees 16000 (fun θ => 2 ^ 256 * (2 ^ 256 * 1) * ∑ t ∈ span T.lines.rows r, realOf (T.word t) • T.act q.size (tone lanes lane θ) (T.column t)) (v.applied T.lines.rows v.entry (shifted v.first (cornerLine T 0 * lanes)) (r * lanes + lane))
  refine h.applied_eq lt fun t ht => ?_
  --> t : ℕ;  ht : t ∈ span T.lines.rows r
  --> ⊢ v.point.Agrees 0 (fun x => 2 ^ 256 * realOf (T.word t)) (v.entry t % 4294967296) ∧ v.point.Agrees 16000 (fun x => 2 ^ 256 * 1 * T.act q.size (tone lanes lane x) (T.column t)) (shifted v.first (cornerLine T 0 * lanes) (v.entry t / 4294967296 * lanes + lane))
  obtain ⟨-, -, column, valid⟩ := hm.tensor.entry (hm.tensor.in_line hr ht)
  --> column : T.column t < T.stored.states;  valid : isWord (T.word t)
  have first := h.first_eq hm lt (hm.corner column).1
  --> first : v.point.Agrees 16000 (fun θ => 2 ^ 256 * 1 * T.act (T.slice (cornerLine T (T.column t))) (tone lanes lane θ) (T.state (cornerLine T (T.column t)))) (v.first (cornerLine T (T.column t) * lanes + lane))
  simp only [h.entry_eq valid, shifted, ← add_assoc, ← add_mul, true_and, hm.corner column] at first ⊢
  --> first : v.point.Agrees 16000 (fun θ => 2 ^ 256 * 1 * T.act q.size (tone lanes lane θ) (T.column t)) …
  --> ⊢ v.point.Agrees 16000 … (v.first ((cornerLine T 0 + T.column t) * lanes + lane))
  exact first

include hl

lemma agreement (hk : k < 2) : v.point.Agrees DEGREE (T.chord q lanes k) (claimedResidue v.point (claims k)) := by
  have hT := hm.tensor
  --> hT : T.Good q
  let f (θ s a) := ∑ lane ∈ range lanes, T.act s (tone lanes lane θ) a * T.act q.size (T.act s (T.act q.size (tone lanes lane θ))) a
  have form {r} (hr : r < T.lines.count) : v.point.Agrees 32000 (fun θ => 2 ^ 1024 * f θ (T.slice r) (T.state r)) (v.form r) := by
    have powers (x y z : ℝ) : z ^ 1024 * (x * y) = z ^ 256 * 1 * x * (z ^ 256 * (z ^ 256 * (z ^ 256 * 1)) * y) := by ring
    simp only [h.form, f, ← hl.sum hm hr, mul_sum (range _), powers]
    refine .mod (h.point.dot (n := 16000) (fun _ lt => h.first_eq hm (mem_range.1 lt) hr) fun _ lt => h.applied_eq (mem_range.1 lt) fun k hk => ?_)
    --> hk✝ : k✝ < 2;  lt : x✝ ∈ range lanes;  hk : k ∈ span L.kept.rows r
    --> ⊢ v.point.Agrees 0 (fun x => 2 ^ 256 * realOf (T.word (L.kept.candidate k))) (v.link k % 4294967296) ∧ v.point.Agrees 16000 (fun x => 2 ^ 256 * (2 ^ 256 * 1) * T.act (T.slice (L.line k)) (T.act q.size (tone lanes x✝ x)) (T.state (L.line k))) (v.second (v.link k / 4294967296 * lanes + x✝))
    have link := hl.link hm hr hk
    --> link : L.kept.candidate k < T.count ∧ L.line k < T.lines.count ∧ T.slice (L.line k) = T.slice r ∧ T.state (L.line k) = T.column (L.kept.candidate k)
    simp only [h.link, divmod (Nat.mod_lt _ (by decide : 0 < pow2 32))]
    --> ⊢ v.point.Agrees 0 … (v.entry (L.kept.candidate k) % 4294967296) ∧ v.point.Agrees 16000 … (v.second (L.line k * lanes + x✝))
    exact ⟨(h.entry_eq (hT.float link.1).valid).2, h.second_eq hm (mem_range.1 lt) link.2.1⟩
  rw [← (h.isTrue k).mp (h.agrees k hk)]
  --> ⊢ v.point.Agrees 32768 (T.chord q lanes k) ((∑ r ∈ range T.lines.count, if T.slice r / q.size = k then v.form r else 0) % v.point.p)
  refine (Point.Agrees.sum_range fun r hr => .ite (fun _ => form hr) fun _ => .zero).mod.mono.cast fun θ => ?_
  --> θ : ℝ
  --> ⊢ (∑ t ∈ range T.lines.count, if T.slice t / q.size = k then 2 ^ 1024 * f θ (T.slice t) (T.state t) else 0) = T.chord q lanes k θ
  rw [← hT.slices.divides.sum_all]
  --> ⊢ (∑ r ∈ range (q.size + 1), ∑ t ∈ span T.slices.rows r, …) = T.chord q lanes k θ
  refine sum_ext fun s hs => ?_
  --> s : ℕ;  hs : s < q.size + 1
  --> ⊢ (∑ t ∈ span T.slices.rows s, …) = (if s / q.size = k then 2 ^ 1024 else 0) * overtones lanes (T.mat s * T.mat q.size * T.mat s * T.mat q.size) θ
  rw [Nat.lt_succ_iff] at hs
  --> hs : s ≤ q.size
  rw [sum_congr rfl fun r hr => by rw [(hT.in_slice hs hr).2, ← ite_zero_mul], ← mul_sum, hT.sum_slice hs (f θ s) fun a _ e => by simp [f, T.act_zero e]]
  --> ⊢ … * ∑ a ∈ range T.stored.states, f θ s a = (if s / q.size = k then 2 ^ 1024 else 0) * …
  nth_rw 1 [← hT.mat_symm hs]
  --> ⊢ … = … * overtones lanes ((T.mat s)ᵀ * T.mat q.size * T.mat s * T.mat q.size) θ
  simp only [Matrix.mul_assoc, overtones_mul, sum_range (f θ s), f, Tensor.act_eq, sum_smul_smul]

end QuadraticTrial.Ok

theorem Likely.traces {result trial : Draw → ℕ} (likely : Likely result) (e : ∀ d, result d = ∑ i ∈ range 2, trial (part d i)) (hm : m.Good q T ε) (hl : L.Ok T)
    (h : ∀ d, trial d = 0 → ∃ v : QuadraticTrial, v.Ok q T L lanes claims d) :
    ∑ s : Fin q.size, trace (T.mat s * T.mat q.size * T.mat s * T.mat q.size) = claimedTrace (claims 0) ∧
      trace (T.mat q.size * T.mat q.size * T.mat q.size * T.mat q.size) = claimedTrace (claims 1) := by
  obtain ⟨d, hd⟩ := likely.exists
  --> d : Draw;  hd : result d = 0
  obtain ⟨-, -, -, -, -, -, -, -, -, -, -, small, -⟩ := h _ (sum_eq_zero_iff.1 ((e d).symm.trans hd) 0 (by decide))
  --> small : T.stored.states ≤ 16000 * lanes ∧ lanes ≤ 1024
  have large := hm.tensor.large
  --> large : 32 ≤ T.stored.states
  have both (k) (hk : k < 2) : claimedTrace (claims k) = ∑ s ∈ range (q.size + 1), if s / q.size = k then trace (T.mat s * T.mat q.size * T.mat s * T.mat q.size) else 0 := by
    have mean : HasMean (T.chord q lanes k) _ := .sum fun _ => (HasMean.overtones (by omega) _).mul _
    --> mean : HasMean (T.chord q lanes k) (∑ i ∈ range (q.size + 1), (if i / q.size = k then 2 ^ 1024 else 0) * (T.mat i * T.mat q.size * T.mat i * T.mat q.size).trace)
    rw [likely.identity e (fun d hd => (h d hd).elim fun v ok => ⟨_, ok.point, ok.agreement hm hl hk⟩) fun θ => (hm.tensor.lev_chord small.2 θ).sub_claimed] at mean
    --> mean : HasMean (claimed (claims k)) …
    rw [claimedTrace, ← mean.unique (.series _ (by decide)), div_eq_iff (by positivity)]
    --> ⊢ ∑ i ∈ range (q.size + 1), (if i / q.size = k then 2 ^ 1024 else 0) * (T.mat i * T.mat q.size * T.mat i * T.mat q.size).trace = (∑ s ∈ range (q.size + 1), …) * 2 ^ 1024
    simp only [sum_mul, ite_zero_mul, mul_comm (trace _)]
  simp [both, sum_range_succ, sum_range (n := q.size), Nat.div_eq_of_lt, hm.tensor.site.sizes, hm.tensor.site.sizes.2.2.2.2.1.ne']

end
end Check

end

section -- P.Quartic






/-! If the quartic trials are likely to pass, then `Σ w Tr G⁴` is near the claimed value. -/
namespace Check
open Finset Matrix Real Chance Ising
noncomputable section
set_option maxHeartbeats 200000
set_option autoImplicit false

variable {a b g k n : ℕ} {ε θ value error : ℝ} {q : Site} {T : Tensor} {cover : Cover} {plan : Interpolation} {claim : ℕ → ℕ → ℕ} {A B : Matrix (Fin n) (Fin n) ℝ}
local notation "χ" => Stored.states (Tensor.stored T)

lemma trace_fourth (hA : Aᵀ = A) : trace (A ^ 4) = fro (A * A) (A * A) := by simp [fro_eq, hA, pow_succ, mul_assoc]

lemma cube_le (hA : Aᵀ = A) (a b) : |(A * (A * A)) a b| ≤ 6 * trace (A ^ 4) + 1 / 2048 := by
  have column (b) : ∑ c, (A * A) c b * (A * A) c b ≤ trace (A ^ 4) :=
    trace_fourth hA ▸ sum_le_sum fun c _ => single_le_sum (fun b _ => mul_self_nonneg ((A * A) c b)) (mem_univ b)
  have : |(A * (A * A)) a b| ≤ (A * Aᵀ) a a / 16 + 4 * ∑ c, (A * A) c b * (A * A) c b := by
    rw [mul_apply, mul_apply, sum_div, mul_sum, ← sum_add_distrib]
    --> ⊢ |∑ j, A a j * (A * A) j b| ≤ ∑ x, (A a x * Aᵀ x a / 16 + 4 * ((A * A) x b * (A * A) x b))
    refine norm_sum_le_of_le (E := ℝ) _ fun c _ => abs_le.2 ?_
    --> c : Fin n;  x✝ : c ∈ univ
    --> ⊢ -(A a c * Aᵀ c a / 16 + 4 * ((A * A) c b * (A * A) c b)) ≤ A a c * (A * A) c b ∧ A a c * (A * A) c b ≤ A a c * Aᵀ c a / 16 + 4 * ((A * A) c b * (A * A) c b)
    rw [transpose_apply]
    --> ⊢ -(A a c * A a c / 16 + 4 * ((A * A) c b * (A * A) c b)) ≤ A a c * (A * A) c b ∧ A a c * (A * A) c b ≤ A a c * A a c / 16 + 4 * ((A * A) c b * (A * A) c b)
    constructor <;> linarith [sq_nonneg (A a c - 8 * (A * A) c b), sq_nonneg (A a c + 8 * (A * A) c b)]
  rw [hA] at this
  --> this : |(A * (A * A)) a b| ≤ (A * A) a a / 16 + 4 * ∑ c, (A * A) c b * (A * A) c b
  linarith [column a, column b, single_le_sum (fun c _ => mul_self_nonneg ((A * A) c a)) (mem_univ a), sq_nonneg ((A * A) a a - 1 / 64)]

theorem fourth_le (hA : Aᵀ = A) (hB : Bᵀ = B) (near : ∑ a, ∑ b, |A a b - B a b| ≤ ε) : trace (A ^ 4) ≤ trace (B ^ 4) + ε * (24 * trace (A ^ 4) + 1 / 512) := by
  have nn := fro_nn (A * A)
  --> nn : 0 ≤ fro (A * A) (A * A)
  rw [← trace_fourth hA] at nn
  --> nn : 0 ≤ (A ^ 4).trace
  have linear : fro (A - B) (A * (A * A)) ≤ ε * (6 * trace (A ^ 4) + 1 / 2048) := by
    grw [← near]
    --> ⊢ fro (A - B) (A * (A * A)) ≤ (∑ a, ∑ b, |A a b - B a b|) * (6 * (A ^ 4).trace + 1 / 2048)
    simp only [sum_mul]
    --> ⊢ fro (A - B) (A * (A * A)) ≤ ∑ x, ∑ i, |A x i - B x i| * (6 * (A ^ 4).trace + 1 / 2048)
    exact sum_le_sum fun a _ => sum_le_sum fun b _ => le_of_abs_le (by grw [abs_mul, cube_le hA, Matrix.sub_apply])
  have first := fro_nn (A * A - B * B)
  --> first : 0 ≤ fro (A * A - B * B) (A * A - B * B)
  have second := fro_nn (A * (A - B))
  --> second : 0 ≤ fro (A * (A - B)) (A * (A - B))
  simp only [fro_eq, transpose_sub, transpose_mul, hA, hB, mul_sub, sub_mul, trace_sub, mul_assoc, pow_succ, pow_zero, one_mul] at *
  --> hA hB : True;  nn : 0 ≤ (A * (A * (A * A))).trace
  --> linear : (A * (A * (A * A))).trace - (B * (A * (A * A))).trace ≤ ε * (6 * (A * (A * (A * A))).trace + 1 / 2048)
  --> first : 0 ≤ (A * (A * (A * A))).trace - (B * (B * (A * A))).trace - ((A * (A * (B * B))).trace - (B * (B * (B * B))).trace)
  --> second : 0 ≤ (A * (A * (A * A))).trace - (A * (B * (A * A))).trace - ((A * (A * (B * A))).trace - (A * (B * (B * A))).trace)
  --> ⊢ (A * (A * (A * A))).trace ≤ (B * (B * (B * B))).trace + ε * (24 * (A * (A * (A * A))).trace + 1 / 512)
  have turn (A B C D : Matrix (Fin n) (Fin n) ℝ) : trace (A * (B * (C * D))) = trace (B * (C * (D * A))) := by rw [trace_mul_comm, mul_assoc, mul_assoc]
  linarith [turn A A B B, turn A B B A, turn A A B A, turn A B A A]

lemma Groups.symmetric_comm (pairs : Groups) (V a b) : pairs.symmetric V a b = pairs.symmetric V b a := by rw [symmetric, symmetric, pairOf_comm]

lemma Groups.symmetric_near (pairs : Groups) (small : n ≤ STATES) (V W : ℕ → ℝ) :
    ∑ a ∈ range n, ∑ b ∈ range n, |pairs.symmetric V a b - pairs.symmetric W a b| ≤ 2 * ∑ p ∈ range pairs.count, |V p - W p| := by
  have near (k) : |lookup pairs.count pairs.key V k - lookup pairs.count pairs.key W k| ≤ ∑ p ∈ range pairs.count, if pairs.key p = k then |V p - W p| else 0 :=
    (near_sum fun _ _ => le_rfl).trans_eq (sum_filter ..)
  refine (sum_mono fun a _ => sum_mono fun b _ => near (pairOf a b)).trans ?_
  --> ⊢ (∑ i ∈ range n, ∑ i_1 ∈ range n, ∑ p ∈ range pairs.count, if pairs.key p = pairOf i i_1 then |V p - W p| else 0) ≤ …
  rw [← sum_product', sum_comm, mul_sum]
  --> ⊢ (∑ y ∈ range pairs.count, ∑ x ∈ range n ×ˢ range n, if pairs.key y = pairOf x.1 x.2 then |V y - W y| else 0) ≤ ∑ i ∈ range pairs.count, 2 * |V i - W i|
  refine sum_mono fun p _ => ?_
  --> p : ℕ;  x✝ : p < pairs.count
  --> ⊢ (∑ x ∈ range n ×ˢ range n, if pairs.key p = pairOf x.1 x.2 then |V p - W p| else 0) ≤ 2 * |V p - W p|
  grw [← sum_filter, sum_const, nsmul_eq_mul, card_le_card (t := {(pairs.key p / STATES, pairs.key p % STATES), (pairs.key p % STATES, pairs.key p / STATES)}), card_le_two, Nat.cast_two]
  --> ⊢ {a ∈ range n ×ˢ range n | pairs.key p = pairOf a.1 a.2} ⊆ {(pairs.key p / 262144, pairs.key p % 262144), (pairs.key p % 262144, pairs.key p / 262144)}
  intro x hx
  --> x : ℕ × ℕ;  hx : x ∈ {a ∈ range n ×ˢ range n | pairs.key p = pairOf a.1 a.2}
  --> ⊢ x ∈ {(pairs.key p / 262144, pairs.key p % 262144), (pairs.key p % 262144, pairs.key p / 262144)}
  simp only [mem_filter, mem_product, mem_range] at hx
  --> hx : (x.1 < n ∧ x.2 < n) ∧ pairs.key p = pairOf x.1 x.2
  simp [hx.2, pairOf_parts (hx.1.1.trans_le small) (hx.1.2.trans_le small), Prod.ext_iff, le_total]

namespace Interpolation
variable (q T cover plan)

def matrix (θ : ℝ) (g : ℕ) := (plan.pairs.symmetric (plan.combine T (plan.nearRung q cover θ g))).fin χ

def traces (θ : ℝ) : ℝ := ∑ g ∈ range cover.groups, 2 * trace (plan.matrix q T cover θ g ^ 4)

def target (k g : ℕ) := cover.factor (g * cover.positions + k / q.leaves) • (T.G q (plan.column q cover g k)).fin χ

def average (A : ℕ → ℕ → Matrix (Fin n) (Fin n) ℝ) : ℝ := ∑ k ∈ range plan.points, ∑ g ∈ range cover.groups, cover.weight k * trace (A k g ^ 4)

namespace Ok
variable {q T cover plan} (h : plan.Ok q T cover) (hT : T.Good q)
include h

lemma scale_eq : plan.scale = plan.points * 2047 ^ 2 * 2 ^ 167 := by rw [h.scale, dyadic_shift _ 512 167]; /-> ⊢ ↑(plan.points * 4190209) * (2 ^ 167 * dyadic 512) = ↑plan.points * 2047 ^ 2 * 2 ^ 167 -/ norm_num

lemma scale_pos : 0 < plan.scale := by rw [h.scale_eq]; /-> ⊢ 0 < ↑plan.points * 2047 ^ 2 * 2 ^ 167 -/ positivity [h.size.1]

lemma error_nn : 0 ≤ plan.error := h.error ▸ div_nonneg (mul_nonneg (Nat.cast_nonneg _) (Nat.cast_nonneg _)) h.scale_pos.le

include hT

lemma near_ideal (hg : g < cover.groups) (θ) :
    ∑ a, ∑ b, |plan.matrix q T cover θ g a b - ∑ s ∈ range q.size, 2 ^ 167 * T.B s a b * plan.ideal q cover θ g s| ≤ plan.scale * plan.error := by
  have near := plan.pairs.symmetric_near hT.small _ _ |>.trans (mul_le_mul_of_nonneg_left (h.combine_near (h.ladder (θ := θ) hT.site hg)) two_pos.le)
  --> near : ∑ a ∈ range T.stored.states, ∑ b ∈ range T.stored.states, |plan.pairs.symmetric (combine T plan (nearRung q cover plan θ g)) a b - plan.pairs.symmetric (combine T plan fun s m => 4096 ^ m * ideal q cover plan θ g s) a b| ≤ 2 * (↑plan.mass * (2 * (↑plan.points * 28673) ^ 2))
  simp only [sum_range] at near
  --> near : ∑ i, ∑ i_1, |plan.pairs.symmetric … ↑i ↑i_1 - plan.pairs.symmetric … ↑i ↑i_1| ≤ …
  refine Eq.trans_le (sum_congr rfl fun a _ => sum_congr rfl fun b _ => congrArg (|plan.matrix q T cover θ g a b - ·|) (Eq.symm ?_)) (near.trans_eq ?_)
  --> a : Fin T.stored.states;  x✝¹ : a ∈ univ;  b : Fin T.stored.states;  x✝ : b ∈ univ
  --> ⊢ plan.pairs.symmetric (combine T plan fun s m => 4096 ^ m * ideal q cover plan θ g s) ↑a ↑b = …
  · refine (lookup_ext fun p hp _ => h.combine_exact hp).trans <| (h.pairs.lookup id _).trans <| (hT.keys.sum_digit (hT.lt_stride le_rfl)
      (fun u hu => Nat.lt_succ_of_le (hT.item hu).2.1) _ (fun x s => if s < q.size then 2 ^ 167 * x * plan.ideal q cover θ g s else 0) (by simp)).trans ?_
    --> ⊢ (∑ l ∈ range q.size.succ, if l < q.size then 2 ^ 167 * lookup T.stored.count T.stored.key (fun u => realOf (T.stored.word u)) (pairOf ↑a ↑b * T.stride + l) * ideal q cover plan θ g l else 0) = …
    exact (sum_trim q.size.le_succ fun _ _ le => if_neg le.not_gt).trans (sum_ext fun s hs => by rw [if_pos hs, hT.stored_eq (hT.lt_stride hs.le) (hT.lt a.2) (hT.lt b.2)])
  --> ⊢ 2 * (↑plan.mass * (2 * (↑plan.points * 28673) ^ 2)) = plan.scale * plan.error
  · rw [h.error, mul_div_cancel₀ _ h.scale_pos.ne']
    --> ⊢ 2 * (↑plan.mass * (2 * (↑plan.points * 28673) ^ 2)) = ↑(4 * plan.mass) * ↑((plan.points * 28673) ^ 2)
    push_cast
    --> ⊢ 2 * (↑plan.mass * (2 * (↑plan.points * 28673) ^ 2)) = 4 * ↑plan.mass * (↑plan.points * 28673) ^ 2
    ring

lemma near_target (hk : k < plan.points) (hg : g < cover.groups) :
    ∑ a, ∑ b, |(plan.scale⁻¹ • plan.matrix q T cover (nodeAngle plan.points k) g) a b - plan.target q T cover k g a b| ≤ plan.error := by
  refine le_of_mul_le_mul_left (Eq.trans_le ?_ (h.near_ideal hT hg (nodeAngle plan.points k))) h.scale_pos
  --> ⊢ plan.scale * … = ∑ a, ∑ b, |matrix q T cover plan (nodeAngle plan.points k) g a b - ∑ s ∈ range q.size, 2 ^ 167 * T.B s ↑a ↑b * ideal q cover plan (nodeAngle plan.points k) g s|
  simp only [mul_sum]
  --> ⊢ ∑ x, ∑ i, plan.scale * |… x i - target q T cover plan k g x i| = …
  refine sum_congr rfl fun a _ => sum_congr rfl fun b _ => (norm_smul_of_nonneg (E := ℝ) h.scale_pos.le _).symm.trans (congrArg abs ?_)
  --> a : Fin T.stored.states;  x✝¹ : a ∈ univ;  b : Fin T.stored.states;  x✝ : b ∈ univ
  --> ⊢ plan.scale • (… a b - target q T cover plan k g a b) = …
  simp only [target, Matrix.smul_apply, smul_eq_mul, mul_sub, mul_inv_cancel_left₀ h.scale_pos.ne', Mat.fin, of_apply, Tensor.G, mul_sum]
  --> ⊢ … - ∑ i ∈ range q.size, plan.scale * (cover.factor (g * cover.positions + k / q.leaves) * (q.Q (column q cover plan g k) i * T.B i ↑a ↑b)) = matrix q T cover plan (nodeAngle plan.points k) g a b - …
  refine congrArg _ (sum_ext fun s _ => ?_)
  --> s : ℕ;  x✝ : s < q.size  ⊢ plan.scale * (… * (q.Q (column q cover plan g k) s * T.B s ↑a ↑b)) = …
  rw [ideal, sum_only hk fun j hj ne => by simp [dirichlet_nodes hj hk, ne], dirichlet_nodes hk hk, if_pos rfl, h.scale_eq]
  --> ⊢ ↑plan.points * 2047 ^ 2 * 2 ^ 167 * … = 2 ^ 167 * T.B s ↑a ↑b * (↑plan.points * (2047 ^ 2 * cover.factor (g * cover.positions + k / q.leaves) * q.Q (column q cover plan g k) s))
  ring

lemma lev_traces (le : plan.error ≤ 1) (θ) : Lev 0 60000 (plan.traces q T cover θ) := by
  have sizes := hT.site.sizes
  --> sizes : 0 < q.nodes ∧ q.nodes ≤ 256 ∧ 0 < q.leaves ∧ q.leaves ≤ 256 ∧ 0 < q.size ∧ q.size ≤ q.nodes * 256
  have groups := h.small.2
  --> groups : cover.groups ≤ 1024
  refine (Lev.count (n := 0) (k := 59000) fun g hg => ?_).mono
  --> g : ℕ;  hg : g < cover.groups  ⊢ Lev 0 59000 (2 * (matrix q T cover plan θ g ^ 4).trace)
  have entry (a b) : Lev 0 (plus 12000 12000) (plan.matrix q T cover θ g a b) := by
    have near := h.near_ideal hT hg θ
    --> near : ∑ a, ∑ b, |matrix q T cover plan θ g a b - ∑ s ∈ range q.size, 2 ^ 167 * T.B s ↑a ↑b * ideal q cover plan θ g s| ≤ plan.scale * plan.error
    grw [← single_le_sum (fun _ _ => by positivity) (mem_univ a), ← single_le_sum (fun _ _ => abs_nonneg _) (mem_univ b), mul_le_of_le_one_right h.scale_pos.le le] at near
    --> near : … ≤ plan.scale
    refine (Lev.add (((Lev.two_pow 202).bound (E := ℝ) (near.trans ?_)).mono (by decide)) ((Lev.count fun s hs =>
      ((Lev.two_pow 167).mul (hT.lev s a b)).mul ((Lev.two_pow 57).bound ((h.ladder hT.site hg s hs).le.trans ?_))).mono (by decide))).cast (sub_add_cancel ..)
    --> ⊢ plan.scale ≤ 2 ^ 202
    exacts [by grw [h.scale_eq, h.size.2]; norm_num, by grw [h.size.2]; /-> s : ℕ;  hs : s < q.size  ⊢ 2 * (↑8192 * 28673) ^ 2 ≤ 2 ^ 57 -/ norm_num]
  have mul {A : Matrix (Fin χ) (Fin χ) ℝ} {k} (hA : ∀ a b, Lev 0 k (A a b)) (a b) : Lev 0 _ ((A * plan.matrix q T cover θ g) a b) := .fin hT.small fun c => (hA a c).mul (entry c b)
  --> mul : ∀ {A : Matrix (Fin T.stored.states) (Fin T.stored.states) ℝ} {k : ℕ}, (∀ (a b : Fin T.stored.states), Lev 0 k (A a b)) → ∀ (a b : Fin T.stored.states), Lev 0 (576 + (k + plus 12000 12000)) ((A * matrix q T cover plan θ g) a b)
  rw [pow_succ, pow_three']
  --> ⊢ Lev 0 59000 (2 * (matrix q T cover plan θ g * matrix q T cover plan θ g * matrix q T cover plan θ g * matrix q T cover plan θ g).trace)
  exact (Lev.two.mul (.fin hT.small fun a => mul (mul (mul entry)) a a)).mono (by decide +kernel)

end Ok
end Interpolation

namespace Quartic.Ok
variable {test : Quartic} (h : test.Ok q T cover claim value error) (hT : T.Good q) (likely : Likely test.result)
include h

lemma average_le {A B : ℕ → ℕ → Matrix (Fin n) (Fin n) ℝ} (hA : ∀ k g, (A k g)ᵀ = A k g) (hB : ∀ k g, (B k g)ᵀ = B k g)
    (near : ∀ k < test.plan.points, ∀ g < cover.groups, ∑ a, ∑ b, |A k g a b - B k g a b| ≤ test.plan.error) :
    0 ≤ test.plan.average cover A ∧ test.plan.average cover A ≤ test.plan.average cover B + test.plan.error * (24 * test.plan.average cover A + (pow2 15 : ℕ) / 512) := by
  have nn := h.plan.error_nn
  --> nn : 0 ≤ test.plan.error
  grw [← h.light.2, ← card_range cover.groups, ← nsmul_eq_mul, ← sum_const, sum_comm]
  --> ⊢ … ∧ … ≤ … + test.plan.error * (… + (∑ y ∈ range test.plan.points, ∑ x ∈ range cover.groups, cover.weight y) / 512)
  simp only [Interpolation.average, mul_sum, sum_div, ← sum_add_distrib]
  --> ⊢ 0 ≤ ∑ k ∈ range test.plan.points, ∑ g ∈ range cover.groups, cover.weight k * (A k g ^ 4).trace ∧ ∑ k ∈ range test.plan.points, ∑ g ∈ range cover.groups, cover.weight k * (A k g ^ 4).trace ≤ ∑ x ∈ range test.plan.points, ∑ x_1 ∈ range cover.groups, (cover.weight x * (B x x_1 ^ 4).trace + test.plan.error * (24 * (cover.weight x * (A x x_1 ^ 4).trace) + cover.weight x / 512))
  refine ⟨sum_nonneg fun k hk => sum_nonneg' fun g => mul_nonneg (h.light.1 k (mem_range.1 hk)) (trace_fourth (hA k g) ▸ fro_nn _), sum_mono fun k hk => sum_mono fun g hg => ?_⟩
  --> k : ℕ;  hk : k < test.plan.points;  g : ℕ;  hg : g < cover.groups
  --> ⊢ cover.weight k * (A k g ^ 4).trace ≤ cover.weight k * (B k g ^ 4).trace + test.plan.error * (24 * (cover.weight k * (A k g ^ 4).trace) + cover.weight k / 512)
  linear_combination mul_le_mul_of_nonneg_left (fourth_le (hA k g) (hB k g) (near k hk g hg)) (h.light.1 k hk)

lemma error_le : test.plan.error ≤ 0.00001 := by linarith [h.close, abs_nonneg (test.estimate - value)]

include hT

lemma agreement {v : QuarticTrial} {d} (ok : v.Ok q cover test.plan test.pattern claim d) : v.point.Agrees DEGREE (test.plan.traces q T cover) (claimedResidue v.point claim) := by
  have good : test.pattern.Good χ test.plan.pairs := ⟨h.pattern, hT.small, fun p hp => by
    --> p : ℕ;  hp : p < test.plan.pairs.count  ⊢ test.plan.pairs.key p % 262144 < T.stored.states
    obtain ⟨u, hu, e⟩ := h.plan.pairs.nonempty hp
    --> u : ℕ;  hu : u < T.stored.count;  e : T.stored.key u / T.stride = test.plan.pairs.key p
    simp only [← e, hT.item hu]⟩
  obtain ⟨lt, e⟩ := ok.agrees
  --> lt : v.found < 18446744073709551615;  e : v.found % v.point.p = claimedResidue v.point claim
  rw [ok.found, h.pattern.vertices.divides.count_eq] at lt e
  --> lt : ∑ a ∈ range T.stored.states, v.row a < 18446744073709551615
  --> e : (∑ a ∈ range T.stored.states, v.row a) % v.point.p = claimedResidue v.point claim
  rw [← e]
  --> ⊢ v.point.Agrees 32768 … ((∑ a ∈ range T.stored.states, v.row a) % v.point.p)
  refine (Point.Agrees.sum_range fun a ha => ?_).mod.cast fun θ => sum_comm_cycle.trans (sum_ext fun g _ => sum_cycles (test.plan.pairs.symmetric_comm _))
  --> a : ℕ;  ha : a < T.stored.states
  --> ⊢ v.point.Agrees 32768 (fun θ => ∑ y ∈ range T.stored.states, ∑ z ∈ range cover.groups, cycles T.stored.states (test.plan.pairs.symmetric (Interpolation.combine T test.plan (Interpolation.nearRung q cover test.plan θ z))) a y) (v.row a)
  obtain ⟨row, hr, e⟩ := (ok.row a).of_eq rfl ((single_le_sum_of_canonicallyOrdered (mem_range.2 ha)).trans_lt lt).ne
  --> row : Cycles;  hr : row.Ok v.point.modulus test.pattern cover.groups v.values.entry a
  --> e : row.result = v.row a
  rw [← e]
  --> ⊢ v.point.Agrees 32768 … row.result
  exact hr.agreement good ha ok.point h.small fun t ht g hg => ok.values.agreement ok.point h.plan (good.listed.sound ht).2.1 hg

lemma average_target : test.plan.average cover (test.plan.target q T cover) = ∑ r ∈ range q.size, test.coverage r * trace ((T.G q r).fin χ ^ 4) := by
  simp only [h.coverage, mul_sum, ite_sum_zero, sum_mul, sum_pairs cover.groups, sum_comm (s := range q.size)]
  refine sum_comm.trans (sum_ext fun g _ => (h.plan.sum_points _).trans (sum_ext fun i hi => sum_ext fun j hj => ?_))
  --> g : ℕ;  x✝ : g < cover.groups;  i : ℕ;  hi : i < cover.positions;  j : ℕ;  hj : j < q.leaves
  --> ⊢ (long)
  have leaf := h.plan.leaf_lt hT.site
  --> leaf : ∀ (k : ℕ), test.plan.leaf k < q.leaves  ⊢ (long)
  simp only [mul_ite, mul_zero, ← ite_and, eq_comm (a := test.plan.node _), eq_comm (a := test.plan.leaf _), ← pair_eq (leaf _), ite_mul, zero_mul, sum_ite_eq', mem_range, hT.site.size, pair_lt (h.plan.node_lt hT.site _) (leaf _), if_true,
    Interpolation.target, Interpolation.column, divmod hi, divmod hj, smul_pow, trace_smul, smul_eq_mul]
  ring

include likely

lemma estimate_eq : test.plan.average cover (fun k g => test.plan.scale⁻¹ • test.plan.matrix q T cover (nodeAngle test.plan.points k) g) = test.estimate := by
  have identity := likely.identity h.result (fun d hd => ((h.trial d).of_eq hd zero_ne_one).elim fun v ok => ⟨_, ok.1.point, h.agreement hT ok.1⟩)
    fun θ => (h.plan.lev_traces hT (by linarith [h.error_le]) θ).sub_claimed
  --> identity : Interpolation.traces q T cover test.plan = claimed claim
  have series (s : Finset ℕ) (f : ℝ → ℝ) (e : ∀ θ, f θ = ∑ n ∈ s, coefficient claim n * (2 * cos (n * θ))) :
      ∑ n ∈ s, test.quadrature n = ∑ k ∈ range test.plan.points, cover.weight k / 2 * f (nodeAngle test.plan.points k) := by
    simp only [h.quadrature, e, mul_sum, cosine_angle h.plan.small.1, sum_comm (t := s)]
    --> ⊢ (∑ x ∈ s, if coefficient claim x = 0 then 0 else ∑ i ∈ range test.plan.points, coefficient claim x * (cover.weight i * cos (↑x * nodeAngle test.plan.points i))) = ∑ y ∈ s, ∑ x ∈ range test.plan.points, cover.weight x / 2 * (coefficient claim y * (2 * cos (↑y * nodeAngle test.plan.points x)))
    exact sum_congr rfl fun n _ => (ite_eq_right_iff.2 fun e => by simp [e]).trans (sum_ext fun _ _ => by ring)
  simp only [h.estimate, series _ _ (congrFun identity), Interpolation.average, Interpolation.traces, mul_sum, sum_div, smul_pow, trace_smul, smul_eq_mul]
  --> ⊢ ∑ x ∈ range test.plan.points, ∑ x_1 ∈ range cover.groups, cover.weight x * (test.plan.scale⁻¹ ^ 4 * (Interpolation.matrix q T cover test.plan (nodeAngle test.plan.points x) x_1 ^ 4).trace) = ∑ x ∈ range test.plan.points, ∑ i ∈ range cover.groups, cover.weight x / 2 * (2 * (Interpolation.matrix q T cover test.plan (nodeAngle test.plan.points x) i ^ 4).trace) / test.plan.scale ^ 4
  exact sum_ext fun _ _ => sum_ext fun _ _ => by ring

theorem sound : |∑ r ∈ range q.size, q.weights.exact r * trace ((T.G q r).fin χ ^ 4) - value| ≤ error := by
  have target (k g) : (test.plan.target q T cover k g).IsSymm := IsSymm.smul hT.G_symm _
  have matrix (k g) : (test.plan.scale⁻¹ • test.plan.matrix q T cover (nodeAngle test.plan.points k) g).IsSymm := .smul (.ext fun a b : Fin χ => test.plan.pairs.symmetric_comm _ b a) _
  have up := h.average_le matrix target fun _ hk _ hg => h.plan.near_target hT hk hg
  have down := h.average_le target matrix fun _ hk _ hg => by simpa only [abs_sub_comm] using h.plan.near_target hT hk hg
  rw [h.estimate_eq hT likely, h.average_target hT] at up down
  --> up : 0 ≤ test.estimate ∧ test.estimate ≤ ∑ r ∈ range q.size, test.coverage r * ((Tensor.G q T r).fin T.stored.states ^ 4).trace + test.plan.error * (24 * test.estimate + ↑32768 / 512)
  --> down : 0 ≤ ∑ r ∈ range q.size, test.coverage r * ((Tensor.G q T r).fin T.stored.states ^ 4).trace ∧ ∑ r ∈ range q.size, test.coverage r * ((Tensor.G q T r).fin T.stored.states ^ 4).trace ≤ test.estimate + test.plan.error * (24 * ∑ r ∈ range q.size, test.coverage r * ((Tensor.G q T r).fin T.stored.states ^ 4).trace + ↑32768 / 512)
  have nn (r) : 0 ≤ trace ((T.G q r).fin χ ^ 4) := trace_fourth hT.G_symm ▸ fro_nn _
  have covered := near_sum fun r hr => (congrArg abs (sub_mul ..)).ge.trans (norm_mul_le_of_le (α := ℝ) (h.covered r (mem_range.1 hr)) (abs_of_nonneg (nn r)).le)
  --> covered : |∑ t ∈ range q.size, test.coverage t * ((Tensor.G q T t).fin T.stored.states ^ 4).trace - ∑ t ∈ range q.size, q.weights.exact t * ((Tensor.G q T t).fin T.stored.states ^ 4).trace| ≤ ∑ t ∈ range q.size, test.plan.error * q.weights.exact t * ((Tensor.G q T t).fin T.stored.states ^ 4).trace
  simp only [mul_assoc, ← mul_sum] at covered
  --> covered : … ≤ test.plan.error * ∑ i ∈ range q.size, q.weights.exact i * ((Tensor.G q T i).fin T.stored.states ^ 4).trace
  replace nn := sum_nonneg' (s := range q.size) fun r => mul_nonneg (hT.site.nn r) (nn r)
  --> nn : 0 ≤ ∑ i ∈ range q.size, q.weights.exact i * ((Tensor.G q T i).fin T.stored.states ^ 4).trace
  generalize ∑ r ∈ range q.size, q.weights.exact r * _ = V, ∑ r ∈ range q.size, test.coverage r * _ = W at *
  --> V W : ℝ
  --> up : 0 ≤ test.estimate ∧ test.estimate ≤ W + test.plan.error * (24 * test.estimate + ↑32768 / 512)
  --> down : 0 ≤ W ∧ W ≤ test.estimate + test.plan.error * (24 * W + ↑32768 / 512)
  --> covered : |W - V| ≤ test.plan.error * V;  nn : 0 ≤ V  ⊢ |V - value| ≤ error
  obtain ⟨⟨close, small⟩, top⟩ := h.close
  --> top : value ≤ 1.09;  close : |test.estimate - value| + 128 * test.plan.error ≤ error
  --> small : error ≤ 1e-3
  rw [← le_sub_iff_add_le] at close
  --> close : |test.estimate - value| ≤ error - 128 * test.plan.error
  rw [abs_le] at *
  --> covered : -(test.plan.error * V) ≤ W - V ∧ W - V ≤ test.plan.error * V
  --> close : -(error - 128 * test.plan.error) ≤ test.estimate - value ∧ test.estimate - value ≤ error - 128 * test.plan.error
  --> ⊢ -error ≤ V - value ∧ V - value ≤ error
  push_cast at up down
  --> up : 0 ≤ test.estimate ∧ test.estimate ≤ W + test.plan.error * (24 * test.estimate + 32768 / 512)
  --> down : 0 ≤ W ∧ W ≤ test.estimate + test.plan.error * (24 * W + 32768 / 512)
  have : W ≤ 1.1 ∧ test.estimate ≤ 1.1 ∧ V ≤ 1.1 := by
    and_intros <;> linarith [mul_le_mul_of_nonneg_left h.error_le nn, mul_le_mul_of_nonneg_left h.error_le down.1, h.plan.error_nn]
  have scale {x} (le : x ≤ 1.1) := mul_le_mul_of_nonneg_left le h.plan.error_nn
  --> scale : ∀ {x : ℝ}, x ≤ 1.1 → test.plan.error * x ≤ test.plan.error * 1.1
  constructor <;> linarith [scale this.1, scale this.2.1, scale this.2.2, h.plan.error_nn]

end Quartic.Ok

end
end Check

end

section -- P.Polygons



/-! The sums over polygons. -/
namespace Check
open Finset Ising
noncomputable section
set_option maxHeartbeats 200000
set_option autoImplicit false

def closing (k : ℕ) (w : Word) : ℝ := ind (pos w = (0, 1)) * maxArea w ^ k

lemma closing_nonneg (k : ℕ) (w : Word) : 0 ≤ closing k w := mul_nonneg (ind_nn _) (pow_nonneg (maxArea_nn w) k)

def WeightLe (k : ℕ) (u : Word) (bound : ℕ) : Prop := ∀ n, 2 ^ 36 * rem Step (closing k) n u ≤ bound

variable {u : Word} {k memory p code bound : ℕ}

lemma WeightLe.mono {larger : ℕ} (h : WeightLe k u bound) (le : bound ≤ larger) : WeightLe k u larger := fun n => (h n).trans (mod_cast le)

lemma weightLe_closed (h : pos u = (0, 1)) : WeightLe 2 u ((u.length + 1) ^ 4 * 2 ^ 28)
  | 0 => by rw [rem, mul_zero]; /-> ⊢ 0 ≤ ↑((List.length u + 1) ^ 4 * 2 ^ 28) -/ positivity
  | n + 1 => by simp [rem, Step, closing, maxArea, h]; /-> ⊢ 2 ^ 36 * ((↑(List.length u) + 1) ^ 2 / 16) ^ 2 ≤ (↑(List.length u) + 1) ^ 4 * 268435456 -/ linarith

lemma sum_step_le (e : Fin 4) (u : Word) : ∑ d, ind (Step (e :: u) d) ≤ 3 := by
  grw [← sum_erase (a := e + 2) _ (ind_neg fun h => h.2.2.2 u (by simp) (by simp [dv_rev])), sum_le_sum fun _ _ => ind_le_one _]
  --> ⊢ ∑ i ∈ univ.erase (e + 2), 1 ≤ 3
  norm_num

lemma weightLe_crude (h : u ≠ []) : WeightLe 2 u (max (u.length + 1) 40 ^ 4 * 2 ^ 28) := fun n => by
  --> ⊢ 2 ^ 36 * rem Step (closing 2) n u ≤ ↑(max (List.length u + 1) 40 ^ 4 * 2 ^ 28)
  suffices rem Step (closing 2) n u ≤ max (u.length + 1 : ℝ) 40 ^ 4 / 256 by push_cast; /-> this : rem Step (closing 2) n u ≤ max (↑(List.length u) + 1) 40 ^ 4 / 256  ⊢ 2 ^ 36 * rem Step (closing 2) n u ≤ max (↑(List.length u) + 1) 40 ^ 4 * 268435456 -/ linarith
  induction n generalizing u with
  --> ⊢ rem Step (closing 2) 0 u ≤ max (↑(List.length u) + 1) 40 ^ 4 / 256
  | zero => rw [rem]; /-> ⊢ 0 ≤ max (↑(List.length u) + 1) 40 ^ 4 / 256 -/ positivity
  | succ n ih =>
    --> ih : ∀ {u : Word}, u ≠ [] → rem Step (closing 2) n u ≤ max (↑(List.length u) + 1) 40 ^ 4 / 256
    --> ⊢ rem Step (closing 2) (n + 1) u ≤ max (↑(List.length u) + 1) 40 ^ 4 / 256
    by_cases closed : pos u = (0, 1)
    --> closed : pos u = (0, 1)
    · have := weightLe_closed closed (n + 1)
      --> this : 2 ^ 36 * rem Step (closing 2) (n + 1) u ≤ ↑((List.length u + 1) ^ 4 * 2 ^ 28)
      grw [← le_max_left]; push_cast at this; /-> this : 2 ^ 36 * rem Step (closing 2) (n + 1) u ≤ (↑(List.length u) + 1) ^ 4 * 268435456  ⊢ rem Step (closing 2) (n + 1) u ≤ (↑(List.length u) + 1) ^ 4 / 256 -/ linarith
    --> closed : ¬pos u = (0, 1)
    obtain ⟨e, u, rfl⟩ := u.exists_cons_of_ne_nil h
    --> e : Fin 4;  u : List (Fin 4);  h : e :: u ≠ [];  closed : ¬pos (e :: u) = (0, 1)
    --> ⊢ rem Step (closing 2) (n + 1) (e :: u) ≤ max (↑(e :: u).length + 1) 40 ^ 4 / 256
    have grows (x : ℝ) : max (x + 1) 40 ≤ 1.025 * max x 40 := by grind
    have := X_nn
    --> this : 0 ≤ X
    grw [rem, closing, ind_neg closed, sum_le_sum fun d _ => mul_le_mul_of_nonneg_left (ih (List.cons_ne_nil d _)) (ind_nn _)]
    --> ⊢ 0 * maxArea (e :: u) ^ 2 + X * ∑ i, ind (Step (e :: u) i) * (max (↑(i :: e :: u).length + 1) 40 ^ 4 / 256) ≤ …
    simp only [List.length_cons (as := e :: u), ← sum_mul, Nat.cast_succ]
    --> ⊢ 0 * maxArea (e :: u) ^ 2 + X * ((∑ i, ind (Step (e :: u) i)) * (max (↑(e :: u).length + 1 + 1) 40 ^ 4 / 256)) ≤ …
    grw [sum_step_le, grows, X_le]
    --> ⊢ 0 * maxArea (e :: u) ^ 2 + 0.3012 * (3 * ((1.025 * max (↑(e :: u).length + 1) 40) ^ 4 / 256)) ≤ …
    linarith [show 0 ≤ max ((e :: u).length + 1 : ℝ) 40 ^ 4 by positivity]

lemma WeightLe.lower (h : WeightLe 2 u bound) (hk : k ≤ 2) : WeightLe (2 - k) u ((bound / (u.length + 1) ^ (2 * k) + 1) * 16 ^ k) := fun n => by
  --> ⊢ 2 ^ 36 * rem Step (closing (2 - k)) n u ≤ ↑((bound / (List.length u + 1) ^ (2 * k) + 1) * 16 ^ k)
  have scaled (v : Word) (hv : u.length ≤ v.length) : maxArea u ^ k * rem Step (closing (2 - k)) n v ≤ rem Step (closing 2) n v := by
    induction n generalizing v with
    --> ⊢ maxArea u ^ k * rem Step (closing (2 - k)) 0 v ≤ rem Step (closing 2) 0 v
    | zero => simp [rem]
    | succ n ih =>
      --> ih : ∀ (v : Word), List.length u ≤ List.length v → maxArea u ^ k * rem Step (closing (2 - k)) n v ≤ rem Step (closing 2) n v
      --> ⊢ maxArea u ^ k * rem Step (closing (2 - k)) (n + 1) v ≤ rem Step (closing 2) (n + 1) v
      simp only [rem, closing, mul_add, mul_sum, mul_left_comm (maxArea u ^ k), ← pow_mul_pow_sub (maxArea v) hk]
      --> ⊢ ind (pos v = (0, 1)) * (maxArea u ^ k * maxArea v ^ (2 - k)) + ∑ x, X * (ind (Step v x) * (maxArea u ^ k * rem Step (closing (2 - k)) n (x :: v))) ≤ ind (pos v = (0, 1)) * (maxArea v ^ k * maxArea v ^ (2 - k)) + ∑ i, X * (ind (Step v i) * rem Step (closing 2) n (i :: v))
      have := X_nn
      --> this : 0 ≤ X
      have := maxArea_nn v
      --> this : 0 ≤ maxArea v
      gcongr _ * (?_ ^ k * _) + ∑ d, X * (_ * ?_)
      --> ⊢ 0 ≤ ind (pos v = (0, 1))
      exacts [ind_nn _, maxArea_nn u, by unfold maxArea; gcongr, ind_nn _, ih _ (hv.trans (by simp))]
  have rounded := (Nat.lt_mul_div_succ bound (b := (u.length + 1) ^ (2 * k)) (by positivity)).le
  --> rounded : bound ≤ (List.length u + 1) ^ (2 * k) * (bound / (List.length u + 1) ^ (2 * k) + 1)
  refine le_of_mul_le_mul_left (a := maxArea u ^ k) ?_ (by unfold maxArea; /-> ⊢ 0 < ((↑(List.length u) + 1) ^ 2 / 16) ^ k -/ positivity)
  --> ⊢ maxArea u ^ k * (2 ^ 36 * rem Step (closing (2 - k)) n u) ≤ maxArea u ^ k * …
  generalize bound / _ + 1 = m at *
  --> m : ℕ;  rounded : bound ≤ (List.length u + 1) ^ (2 * k) * m
  --> ⊢ maxArea u ^ k * (2 ^ 36 * rem Step (closing (2 - k)) n u) ≤ maxArea u ^ k * ↑(m * 16 ^ k)
  grw [mul_left_comm, scaled u le_rfl, h n, rounded, maxArea, div_pow, pow_mul]
  --> ⊢ ↑(((List.length u + 1) ^ 2) ^ k * m) ≤ ((↑(List.length u) + 1) ^ 2) ^ k / 16 ^ k * ↑(m * 16 ^ k)
  push_cast; field_simp; /-> ⊢ ↑m ≤ ↑m -/ rfl

def Recalls : ℕ → ℕ → Word → Prop
  | 0, _, _ => True
  | memory + 1, code, u => ∃ d v, u = d :: v ∧ code % 4 = d ∧ Recalls memory (code / 4) v

lemma Recalls.forget (h : Recalls memory code u) (j : ℕ) : Recalls (min j memory) (code % 4 ^ j) u := by
  induction j generalizing memory code u with
  --> ⊢ Recalls (min 0 memory) (code % 4 ^ 0) u
  | zero => simp [Recalls]
  | succ j ih =>
    --> ih : ∀ {u : Word} {memory code : ℕ}, Recalls memory code u → Recalls (min j memory) (code % 4 ^ j) u
    --> ⊢ Recalls (min (j + 1) memory) (code % 4 ^ (j + 1)) u
    obtain _ | memory := memory
    --> h : Recalls 0 code u  ⊢ Recalls (min (j + 1) 0) (code % 4 ^ (j + 1)) u
    · trivial
    --> h : Recalls (memory + 1) code u  ⊢ Recalls (min (j + 1) (memory + 1)) (code % 4 ^ (j + 1)) u
    obtain ⟨d, v, e, digit, rest⟩ := h
    --> d : Fin 4;  v : List (Fin 4);  e : u = d :: v;  digit : code % 4 = ↑d
    --> rest : Recalls memory (code / 4) v
    rw [Nat.add_min_add_right, pow_succ']
    --> ⊢ Recalls (min j memory + 1) (code % (4 * 4 ^ j)) u
    exact ⟨d, v, e, by simpa, by rw [Nat.mod_mul_right_div_self]; /-> ⊢ Recalls (min j memory) (code / 4 % 4 ^ j) v -/ exact ih rest⟩

def packed (s : Pt) : ℤ := 64 * s.2 + s.1

lemma moved_eq (p : ℕ) (d : Fin 4) : moved p d = (p + packed (dv d)).toNat := by
  fin_cases d <;> simp [moved, packed, dv] <;> omega

lemma dv_small : ∀ d, (dv d).1.natAbs + (dv d).2.natAbs = 1 := by decide

structure Located (u : Word) (p : ℕ) : Prop where
  first : [0] <:+ u
  place : p = packed (pos u) + 32
  inside : (pos u).1.natAbs ≤ 32 ∧ p < 2048

lemma Located.ne_nil (a : Located u p) : u ≠ [] := a.first.ne_nil (by simp)

lemma Located.closed (a : Located u p) : pos u = (0, 1) ↔ p = 96 := by
  obtain ⟨-, place, inside⟩ := a
  --> place : ↑p = packed (pos u) + 32;  inside : (pos u).1.natAbs ≤ 32 ∧ p < 2048
  simp only [packed, Prod.ext_iff] at *
  --> place : ↑p = 64 * (pos u).2 + (pos u).1 + 32  ⊢ (pos u).1 = 0 ∧ (pos u).2 = 1 ↔ p = 96
  omega

lemma Located.step {d : Fin 4} (a : Located u p) (open_ : ¬isFinal p) (h : Step u d) : 33 < moved p d ∧ Located (d :: u) (moved p d) := by
  obtain ⟨first, place, inside⟩ := a
  --> first : [0] <:+ u;  place : ↑p = packed (pos u) + 32;  inside : (pos u).1.natAbs ≤ 32 ∧ p < 2048
  obtain ⟨-, -, half, avoids⟩ := h
  --> half : Half (pos (d :: u));  avoids : ∀ (t : List (Fin 4)), t <:+ u → pos t ≠ pos (d :: u)
  have ne : (1, 0) ≠ pos (d :: u) := avoids _ first
  have := dv_small d
  --> this : (dv d).1.natAbs + (dv d).2.natAbs = 1
  refine ⟨?_, first.trans (by simp), ?_, ?_⟩ <;> simp only [moved_eq, packed, Half, isFinal, pos, Ne, Prod.ext_iff, Prod.fst_add, Prod.snd_add] at * <;> omega

namespace Polygons.Ok
variable {it : Polygons} (h : it.Ok)
include h

lemma returns_eq {s : Pt} (recalls : Recalls memory code u) (near : s.1.natAbs + s.2.natAbs + memory < 64) (place : p = packed s + 4096)
    (avoids : ∀ v, v <:+ u.tail → pos v ≠ pos u + s) : it.returns memory code p = 0 := by
  induction memory generalizing code u s p with
  --> recalls : Recalls 0 code u;  near : s.1.natAbs + s.2.natAbs + 0 < 64  ⊢ it.returns 0 code p = 0
  | zero => rw [h.returns, if_pos rfl]
  | succ memory ih =>
    --> ih : ∀ {u : Word} {p code : ℕ} {s : Pt}, Recalls memory code u → s.1.natAbs + s.2.natAbs + memory < 64 → ↑p = packed s + 4096 → (∀ (v : List (Fin 4)), v <:+ List.tail u → pos v ≠ pos u + s) → it.returns memory code p = 0
    --> recalls : Recalls (memory + 1) code u;  near : s.1.natAbs + s.2.natAbs + (memory + 1) < 64
    --> ⊢ it.returns (memory + 1) code p = 0
    obtain ⟨d, v, rfl, digit, rest⟩ := recalls
    --> d : Fin 4;  v : List (Fin 4)
    --> avoids : ∀ (v_1 : List (Fin 4)), v_1 <:+ (d :: v).tail → pos v_1 ≠ pos (d :: v) + s
    --> digit : code % 4 = ↑d;  rest : Recalls memory (code / 4) v
    have ne := avoids v (by simp)
    --> ne : pos v ≠ pos (d :: v) + s
    have := dv_small d
    --> this : (dv d).1.natAbs + (dv d).2.natAbs = 1
    rw [h.returns, if_neg (by omega), digit, if_neg]
    --> ⊢ it.returns (memory + 1 - 1) (code / 4) (moved p ↑d) = 0
    refine ih (s := dv d + s) rest ?_ ?_ fun w hw => add_assoc (pos v) _ _ ▸ avoids w (hw.trans v.tail_suffix)
    --> ⊢ (dv d + s).1.natAbs + (dv d + s).2.natAbs + memory < 64
    all_goals simp only [moved_eq, packed, pos, Ne, Prod.ext_iff, Prod.fst_add, Prod.snd_add] at ne place ⊢; omega

lemma extended {rest : ℕ → ℕ → ℕ} (a : Located u p) (recalls : Recalls memory code u) (short : memory < 63) (open_ : ¬isFinal p)
    (le : ∀ d q longer, Located (d :: u) q → Recalls (memory + 1) longer (d :: u) → WeightLe k (d :: u) (rest q longer)) :
    WeightLe k u (extended it.returns memory p code rest) := by
  rintro (_ | n)
  --> ⊢ 2 ^ 36 * rem Step (closing k) 0 u ≤ ↑(Check.extended it.returns memory p code rest)
  · rw [rem, mul_zero]; /-> ⊢ 0 ≤ ↑(Check.extended it.returns memory p code rest) -/ positivity
  --> n : ℕ  ⊢ 2 ^ 36 * rem Step (closing k) (n + 1) u ≤ ↑(Check.extended it.returns memory p code rest)
  have rounded (s : ℕ) : X * s ≤ (s * 25 / 83 + 1 : ℕ) := by
    have : (s * 25 : ℝ) ≤ 83 * (s * 25 / 83 + 1 : ℕ) := by norm_cast; /-> ⊢ s * 25 ≤ 83 * (s * 25 / 83 + 1) -/ omega
    nlinarith [X_le, s.cast_nonneg (α := ℝ)]
  grw [Check.extended, ← rounded, rem, closing, ind_neg fun e => open_ (.inl (a.closed.1 e)), zero_mul, zero_add, mul_left_comm, mul_sum, sum_range, Nat.cast_sum]
  --> ⊢ X * ∑ i, 2 ^ 36 * (ind (Step u i) * rem Step (closing k) n (i :: u)) ≤ X * ∑ x, ↑(if 33 < moved p ↑x ∧ it.returns (memory + 1) (4 * code + ↑x) 4096 = 0 then rest (moved p ↑x) (4 * code + ↑x) else 0)
  refine mul_le_mul_of_nonneg_left (sum_le_sum fun d _ => ?_) X_nn
  --> d : Fin 4;  x✝ : d ∈ univ
  --> ⊢ 2 ^ 36 * (ind (Step u d) * rem Step (closing k) n (d :: u)) ≤ ↑(if 33 < moved p ↑d ∧ it.returns (memory + 1) (4 * code + ↑d) 4096 = 0 then rest (moved p ↑d) (4 * code + ↑d) else 0)
  by_cases step : Step u d
  --> step : Step u d
  · have longer : Recalls (memory + 1) (4 * code + d) (d :: u) := ⟨d, u, rfl, by omega, by convert recalls; /-> ⊢ (4 * code + ↑d) / 4 = code -/ omega⟩
    rw [ind_pos step, one_mul, if_pos ⟨(a.step open_ step).1, h.returns_eq (s := 0) longer (by simp; omega) rfl (by simpa using step.2.2.2)⟩]
    --> ⊢ 2 ^ 36 * rem Step (closing k) n (d :: u) ≤ ↑(rest (moved p ↑d) (4 * code + ↑d))
    exact le d _ _ (a.step open_ step).2 longer n
  --> step : ¬Step u d
  · rw [ind_neg step, zero_mul, mul_zero]; /-> ⊢ 0 ≤ ↑(if 33 < moved p ↑d ∧ it.returns (memory + 1) (4 * code + ↑d) 4096 = 0 then rest (moved p ↑d) (4 * code + ↑d) else 0) -/ positivity

lemma tail_le (left : ℕ) (a : Located u p) (length : left + u.length = 119) (recalls : Recalls memory code u) (enough : min 3 memory = min 3 u.length) :
    WeightLe 2 u (it.tail (walkState left p code)) := by
  induction left using Nat.strongRec generalizing u p code memory with | ind left ih
  --> ih : ∀ m < left, ∀ {u : Word} {memory p code : ℕ}, Located u p → m + List.length u = 119 → Recalls memory code u → min 3 memory = min 3 (List.length u) → WeightLe 2 u (it.tail (walkState m p code))
  have small := a.inside.2
  --> small : p < 2048
  have parts : walkState left p code / 131072 = left ∧ walkState left p code / 64 % 2048 = p ∧ walkState left p code % 64 = code % 64 ∧
      120 - left = u.length + 1 ∧ min 3 (119 - left) = min 3 memory := by unfold walkState; /-> ⊢ (left * 131072 + p * 64 + code % 64) / 131072 = left ∧ (left * 131072 + p * 64 + code % 64) / 64 % 2048 = p ∧ (left * 131072 + p * 64 + code % 64) % 64 = code % 64 ∧ … -/ omega
  classical
  simp only [h.tail (walkState left p code), parts.1, parts.2]
  --> ⊢ WeightLe 2 u (if left = 0 ∨ isFinal p ∨ (left + p + p / 64) % 2 = 0 then max (List.length u + 1) (if p = 96 then 0 else 40) ^ 4 * 268435456 else Check.extended it.returns (min 3 memory) p (code % 64) fun q code_1 => if walkState (left - 1) q code_1 < walkState left p code then it.tail (walkState (left - 1) q code_1) else 0)
  refine iteInduction (fun _ => ?_) fun open_ => h.extended a (recalls.forget 3) (by omega) (by tauto) fun d q longer b recalls => ?_
  --> x✝ : left = 0 ∨ isFinal p ∨ (left + p + p / 64) % 2 = 0
  --> ⊢ WeightLe 2 u (max (List.length u + 1) (if p = 96 then 0 else 40) ^ 4 * 268435456)
  · split_ifs with closed
    --> closed : p = 96  ⊢ WeightLe 2 u (max (List.length u + 1) 0 ^ 4 * 268435456)
    exacts [weightLe_closed (a.closed.2 closed), weightLe_crude a.ne_nil]
  --> open_ : ¬(left = 0 ∨ isFinal p ∨ (left + p + p / 64) % 2 = 0);  d : Fin 4;  q longer : ℕ
  --> b : Located (d :: u) q;  recalls : Recalls (min 3 memory + 1) longer (d :: u)
  --> ⊢ WeightLe 2 (d :: u) (if walkState (left - 1) q longer < walkState left p code then it.tail (walkState (left - 1) q longer) else 0)
  · have := b.inside.2
    --> this : q < 2048
    have := (not_or.1 open_).1
    --> this : ¬left = 0
    rw [if_pos (by unfold walkState; /-> ⊢ (left - 1) * 131072 + q * 64 + longer % 64 < left * 131072 + p * 64 + code % 64 -/ omega)]
    --> ⊢ WeightLe 2 (d :: u) (it.tail (walkState (left - 1) q longer))
    exact ih _ (by omega) b (by simp; omega) recalls (by simp; /-> ⊢ min 3 (min 3 memory + 1) = min 3 (List.length u + 1) -/ omega)

lemma tree_le (hk : k ≤ 2) (left limit : ℕ) (a : Located u p) (length : left + u.length = 31) (recalls : Recalls u.length code u) :
    WeightLe (2 - k) u (it.tree left k p code limit) := by
  induction left using Nat.strongRec generalizing u p code limit with | ind left ih
  --> ih : ∀ m < left, ∀ {u : Word} {p code : ℕ} (limit : ℕ), Located u p → m + List.length u = 31 → Recalls (List.length u) code u → WeightLe (2 - k) u (it.tree m k p code limit)
  classical
  rw [h.tree, show 32 - left = u.length + 1 by omega, show 31 - left = u.length by omega]
  --> ⊢ WeightLe (2 - k) u (let rest := fun q longer => if left = 0 then 0 else it.tree (left - 1) k q longer (limit / 3 * 10); let bound := it.tail (walkState (left + 88) p code); let crude := (bound / (List.length u + 1) ^ (2 * k) + 1) * 16 ^ k; if left = 0 ∨ isFinal p ∨ bound < limit then crude else Check.extended it.returns (List.length u) p code rest)
  refine iteInduction (fun _ => (h.tail_le _ a (by omega) recalls rfl).lower hk) fun open_ => h.extended a recalls (by omega) (by tauto) fun d q longer b recalls => ?_
  --> open_ : ¬(left = 0 ∨ isFinal p ∨ it.tail (walkState (left + 88) p code) < limit);  d : Fin 4
  --> q longer : ℕ;  b : Located (d :: u) q;  recalls : Recalls (List.length u + 1) longer (d :: u)
  --> ⊢ WeightLe (2 - k) (d :: u) (if left = 0 then 0 else it.tree (left - 1) k q longer (limit / 3 * 10))
  have := (not_or.1 open_).1
  --> this : ¬left = 0
  simp only [if_neg this]
  --> ⊢ WeightLe (2 - k) (d :: u) (it.tree (left - 1) k q longer (limit / 3 * 10))
  exact ih _ (by omega) _ b (by simp; omega) recalls

lemma polySum {c : ℝ} (le : it.moment k ≤ c) (hk : k ≤ 2) : PolySum (maxArea · ^ k) c := fun S shapes => by
  --> ⊢ ∑ w ∈ S, X ^ List.length w * (fun w => X * (fun x => maxArea x ^ k) w) w ≤ c
  have start : WeightLe (2 - (2 - k)) [0] _ := h.tree_le (p := 33) (code := 0) (by omega) 30 10000 ⟨by simp, rfl, by decide⟩ rfl ⟨0, [], rfl, rfl, trivial⟩
  --> start : WeightLe (2 - (2 - k)) [0] (it.tree 30 (2 - k) 33 0 10000)
  rw [h.moment, if_pos hk] at le
  --> le : 0.3012 ^ 2 * ↑(it.tree 30 (2 - k) 33 0 10000) / ↑68719476736 ≤ c
  rw [Nat.sub_sub_self hk] at start
  --> start : WeightLe k [0] (it.tree 30 (2 - k) 33 0 10000)
  generalize it.tree _ _ _ _ _ = bound at le start
  --> bound : ℕ;  le : 0.3012 ^ 2 * ↑bound / ↑68719476736 ≤ c;  start : WeightLe k [0] bound
  have := X_nn
  --> this : 0 ≤ X
  have total := sumLe_of_rem Step _ (closing_nonneg k) (c := X * (bound / 2 ^ 36)) (by
    --> ⊢ ∀ (n : ℕ), rem Step (closing k) n [] ≤ X * (↑bound / 2 ^ 36)
    rintro (_ | n)
    --> ⊢ rem Step (closing k) 0 [] ≤ X * (↑bound / 2 ^ 36)
    · rw [rem]; /-> ⊢ 0 ≤ X * (↑bound / 2 ^ 36) -/ positivity
    --> n : ℕ  ⊢ rem Step (closing k) (n + 1) [] ≤ X * (↑bound / 2 ^ 36)
    have first (d) : Step [] d ↔ d = 0 := ⟨(·.1 rfl), by simp +contextual +decide [Step, Half]⟩
    grw [← start n]
    --> ⊢ rem Step (closing k) (n + 1) [] ≤ X * (2 ^ 36 * rem Step (closing k) n [0] / 2 ^ 36)
    simp +decide [rem, closing, first, ind_mul]) S fun w hw => (shapes w hw).1
  --> total : ∑ w ∈ S, X ^ List.length w * closing k w ≤ X * (↑bound / 2 ^ 36)
  rw [sum_congr rfl fun w hw => by rw [closing, ind_pos (shapes w hw).2, one_mul]] at total
  --> total : ∑ w ∈ S, X ^ List.length w * maxArea w ^ k ≤ X * (↑bound / 2 ^ 36)
  simp only [mul_left_comm _ X, ← mul_sum]
  --> ⊢ X * ∑ i ∈ S, X ^ List.length i * maxArea i ^ k ≤ c
  grw [total, X_le, X_le, ← le]
  --> ⊢ 0.3012 * (0.3012 * (↑bound / 2 ^ 36)) ≤ 0.3012 ^ 2 * ↑bound / ↑68719476736
  push_cast; /-> ⊢ 0.3012 * (0.3012 * (↑bound / 2 ^ 36)) ≤ 0.3012 ^ 2 * ↑bound / 68719476736 -/ linarith

theorem sound (bounded : it.areBounded) : PolyFacts :=
  have ⟨zero, one, two⟩ := h.areBounded.mp bounded
  ⟨h.polySum zero (by decide), h.polySum one (by decide), h.polySum two le_rfl⟩

end Polygons.Ok

end
end Check

end

section -- P.Certificate





/-! A certificate that is likely to pass bounds the free energy of its ring. -/
namespace Check
open Finset Matrix Ising
noncomputable section
set_option maxHeartbeats 200000
set_option autoImplicit false

variable {n isUpper : ℕ} {geometry : Geometry} {rotation : ℕ → Mat} {witness : Witness} {energy : ℝ}

lemma _root_.Ising.FreeLB.mono {w : (Fin n → Sp) → ℝ} {f g : ℝ} (h : FreeLB w f) (le : g ≤ f) : FreeLB w g := fun ε pos => by
  --> ⊢ ∀ᶠ (n_1 : ℕ) in Filter.atTop, Real.exp ((g - ε) * ar n_1) ≤ ZC (Sq n_1) w
  simpa [← sub_sub] using h (f - g + ε) (by linarith)

lemma _root_.Ising.FreeUB.mono {w : (Fin n → Sp) → ℝ} {f g : ℝ} (h : FreeUB w f) (le : f ≤ g) : FreeUB w g := fun ε pos => by
  --> ⊢ ∀ᶠ (n_1 : ℕ) in Filter.atTop, ZC (Sq n_1) w ≤ Real.exp ((g + ε) * ar n_1)
  simpa [← add_assoc] using h (g - f + ε) (by linarith)

lemma Likely.split {f g k : Chance.Draw → ℕ} (h : Likely k) (e : ∀ d, k d = f d + g d) : Likely f ∧ Likely g := by
  constructor <;> exact h.mono (by simp +contextual [e])

namespace Certificate
variable (c : Certificate)

def value : ℝ := ∑ r ∈ range c.q.size, c.q.weights.exact r * trace ((c.tensor.G c.q r).fin c.tensor.stored.states ^ 4)

def κ : ℝ := c.value / (c.traces 0 * c.ratio)

variable (isUpper geometry rotation witness energy) in
structure Good : Prop extends c.Ok geometry rotation witness isUpper energy where
  site : c.q.Ok
  likely : Likely c.result

namespace Good
variable {c} (h : c.Good isUpper geometry rotation witness energy)
include h

lemma good : c.metric.Good c.q c.tensor (1.0001 * c.bounds.defect) := ⟨{ h.metric with }, h.tensor.stored ▸ h.tensor, h.site⟩

lemma tests : c.gap 0 = 0 ∧ Likely c.corner ∧ Likely c.quartic ∧ (isUpper ≠ 0 → Likely c.edge) := by
  obtain ⟨rest, edge⟩ := h.likely.split h.result
  --> rest : Likely fun d => c.gap 0 + c.corner d + c.quartic d
  --> edge : Likely fun d => if isUpper = 0 then 0 else c.edge d
  obtain ⟨rest, quartic⟩ := rest.split fun _ => rfl
  --> rest : Likely fun x => c.gap 0 + c.corner x;  quartic : Likely c.quartic
  obtain ⟨gap, corner⟩ := rest.split fun _ => rfl
  --> gap : Likely fun x => c.gap 0;  corner : Likely c.corner
  exact ⟨gap.exists.choose_spec, corner, quartic, fun ne => by simpa only [if_neg ne] using edge⟩

lemma has (k : ℕ) (hk : k < 6 := by decide) : c.constants.numbers.Has k (c.constant k) := ⟨h.constants.valid hk, by rw [h.constants.numbers]⟩

lemma ratio_ge : 0.99999 ≤ c.ratio := by linarith [abs_le.1 h.normalised.1]

lemma traces_eq : c.traces 0 = c.ratio * c.traces 1 := by rw [h.ratio, div_mul_cancel₀ _ (by positivity [h.normalised.2.1])]

lemma divisor_ge : 1 / 2 ≤ c.traces 0 * c.ratio := by
  grw [h.traces_eq, mul_right_comm, ← sq, ← h.normalised.2.1, ← h.ratio_ge]
  --> ⊢ 1 / 2 ≤ 0.99999 ^ 2 * 1
  norm_num

lemma κ_near : c.kappa (-1) ≤ c.κ ∧ c.κ ≤ c.kappa 1 ∧ c.kappa (-1) ≤ c.kappa 0 ∧ |c.κ - c.kappa 0| ≤ c.bounds.error / (1 / 2) := by
  obtain ⟨test, ok, likely⟩ := h.quartic.likely h.tests.2.2.1
  --> test : Quartic
  --> ok : test.Ok c.q c.tensor witness.cover (witness.claims 2) c.bounds.quartic c.bounds.error
  --> likely : Likely test.result
  have near : |c.value - _| ≤ _ := ok.sound h.good.tensor likely
  --> near : |c.value - c.bounds.quartic| ≤ c.bounds.error
  have large := h.divisor_ge
  --> large : 1 / 2 ≤ c.traces 0 * c.ratio
  simp only [h.kappa, κ, ← sub_div, abs_div, zero_mul, add_zero]
  --> ⊢ (c.bounds.quartic + -1 * c.bounds.error) / (c.traces 0 * c.ratio) ≤ c.value / (c.traces 0 * c.ratio) ∧ c.value / (c.traces 0 * c.ratio) ≤ (c.bounds.quartic + 1 * c.bounds.error) / (c.traces 0 * c.ratio) ∧ (c.bounds.quartic + -1 * c.bounds.error) / (c.traces 0 * c.ratio) ≤ c.bounds.quartic / (c.traces 0 * c.ratio) ∧ |c.value - c.bounds.quartic| / |c.traces 0 * c.ratio| ≤ c.bounds.error / (1 / 2)
  generalize c.traces 0 * c.ratio = z at *
  --> z : ℝ;  large : 1 / 2 ≤ z
  --> ⊢ … / z ≤ c.value / z ∧ c.value / z ≤ … / z ∧ … / z ≤ c.bounds.quartic / z ∧ |c.value - c.bounds.quartic| / |z| ≤ c.bounds.error / (1 / 2)
  refine ⟨?_, ?_, ?_, div_le_div₀ ((abs_nonneg _).trans near) near (by norm_num) (large.trans (le_abs_self z))⟩ <;>
    exact div_le_div_of_nonneg_right (by linarith [abs_le.1 near]) (by linarith)

theorem candidate (one : c.q.weights.exact 0 = 1) : Candidate (c.q.Q.fin c.q.size) (c.q.weights.exact ·) (c.tensor.edges c.q) (c.tensor.mat c.q.size) (X ^ distance · 0)
    c.ratio c.κ c.bounds.gap c.bounds.mass c.bounds.defect ((c.metric.scales 0).dev ·) ((c.metric.scales 1).dev ·) := by
  obtain ⟨ratio, large, kappa, ρ, defect⟩ := h.normalised
  --> ratio : |c.ratio - 1| ≤ 1e-5;  large : 1 ≤ c.traces 1;  kappa : 1 ≤ c.kappa (-1)
  --> ρ : 0 < c.bounds.gap ∧ c.bounds.gap ≤ 0.6;  defect : 0 ≤ c.bounds.defect
  obtain ⟨gap, hg, -⟩ := (h.gap 0).of_eq h.tests.1 zero_ne_one
  --> gap : Gap
  --> hg : gap.Ok c.q c.tensor c.metric witness.lumping (0.9999 * c.bounds.gap) (short (c.bounds.gap * c.ratio * c.kappa (-1) ^ 2)) c.bounds.mass
  obtain ⟨tests, ok, likely⟩ := h.corner.likely h.tests.2.1
  --> tests : CornerTests
  --> ok : tests.Ok c.gaussian c.q c.tensor (c.metric.scales 0) (gather c.constants.numbers fun k => 4 + k) witness
  --> likely : Likely tests.result
  obtain ⟨norm, trials⟩ := likely.split ok.result
  --> norm : Likely tests.norm;  trials : Likely fun d => ∑ i ∈ range 2, tests.trial (Chance.part d i)
  obtain ⟨test, hn, norm⟩ := ok.norm.likely norm
  --> test : NormTest
  --> hn : test.Ok c.gaussian c.q c.tensor tests.links (c.metric.scales 0) (gather c.constants.numbers fun k => 4 + k) witness.normTuning witness.bounds.defect
  --> norm : Likely test.result
  obtain ⟨first, second⟩ := trials.traces (fun _ => rfl) h.good ok.links fun d hd => ((ok.trial d).of_eq hd zero_ne_one).imp fun _ => And.left
  --> first : ∑ s, (c.tensor.mat ↑s * c.tensor.mat c.q.size * c.tensor.mat ↑s * c.tensor.mat c.q.size).trace = claimedTrace (witness.claims 0)
  --> second : (c.tensor.mat c.q.size * c.tensor.mat c.q.size * c.tensor.mat c.q.size * c.tensor.mat c.q.size).trace = claimedTrace (witness.claims 1)
  rw [← h.traces] at first second
  --> first : ∑ s, (c.tensor.mat ↑s * c.tensor.mat c.q.size * c.tensor.mat ↑s * c.tensor.mat c.q.size).trace = c.traces 0
  --> second : … = c.traces 1
  rw [← h.bounds] at hn
  --> hn : test.Ok c.gaussian c.q c.tensor tests.links (c.metric.scales 0) … witness.normTuning c.bounds.defect
  exact {
    symm s := h.good.tensor.mat_symm s.2.le
    pos := h.good.posDef
    one := second ▸ large
    quadratic := second ▸ first.trans h.traces_eq
    quartic := by
      --> ⊢ ∑ σ, c.q.weights.exact ↑σ * (mix (c.q.Q.fin c.q.size) (c.tensor.edges c.q) σ ^ 4).trace = c.κ * c.ratio * (c.ratio * (c.tensor.mat c.q.size * c.tensor.mat c.q.size * c.tensor.mat c.q.size * c.tensor.mat c.q.size).trace)
      rw [second, ← h.traces_eq, mul_assoc, mul_comm c.ratio, κ, div_mul_cancel₀ _ (by linarith [h.divisor_ge]), value, sum_range]
      --> ⊢ … = ∑ i, c.q.weights.exact ↑i * ((Tensor.G c.q c.tensor ↑i).fin c.tensor.stored.states ^ 4).trace
      simp only [Tensor.mix_eq]
    ratio
    kappa := kappa.trans h.κ_near.1
    gap := ρ.imp_left le_of_lt
    aligned := ⟨⟨0, h.good.tensor.pos⟩, fun r => by rw [Tensor.mix_eq]; /-> r : Fin c.q.size  ⊢ 0.9936 * X ^ distance (↑r) 0 * c.tensor.mat c.q.size ⟨0, ⋯⟩ ⟨0, ⋯⟩ ≤ (Tensor.G c.q c.tensor ↑r).fin c.tensor.stored.states ⟨0, ⋯⟩ ⟨0, ⋯⟩ -/ exact hg.aligned h.good r.2⟩
    stable U hU := by
      --> U : Matrix (Fin c.tensor.stored.states) (Fin c.tensor.stored.states) ℝ
      --> hU : Uᵀ * c.tensor.mat c.q.size * U = 1
      --> ⊢ Stable (c.q.Q.fin c.q.size) (fun x => c.q.weights.exact ↑x) (fun s => Uᵀ * c.tensor.edges c.q s * U) (0.9999 * c.bounds.gap) (c.bounds.gap * c.ratio * c.κ ^ 2) c.bounds.mass
      have stable := hg.stable h.good one hU
      --> stable : Stable (c.q.Q.fin c.q.size) (fun x => c.q.weights.exact ↑x) (fun s => Uᵀ * c.tensor.edges c.q s * U) (0.9999 * c.bounds.gap) (short (c.bounds.gap * c.ratio * c.kappa (-1) ^ 2)) c.bounds.mass
      have := h.ratio_ge
      --> this : 0.99999 ≤ c.ratio
      have := ρ.1
      --> this : 0 < c.bounds.gap
      have wide := stable.wide.smul (ρ' := c.bounds.gap * c.ratio * c.κ ^ 2) zero_le_one (by grw [one_mul, short_eq, h.κ_near.1])
      --> wide : Gapped (1 • TT (extd (c.q.Q.fin c.q.size) (fun x => c.q.weights.exact ↑x) fun s => Uᵀ * c.tensor.edges c.q s * U) (extd (c.q.Q.fin c.q.size) (fun x => c.q.weights.exact ↑x) fun s => Uᵀ * c.tensor.edges c.q s * U)) (c.bounds.gap * c.ratio * c.κ ^ 2)
      exact { stable with wide := by rwa [one_smul] at wide }
    metric := h.good.dominates (by positivity)
    defect := hn.sound h.gaussian h.good ok.links (h.good.valid 0) (show c.constants.numbers.Has 4 1 by simpa [h.constant] using h.has 4)
      (show c.constants.numbers.Has 5 _ by simpa [h.constant] using h.has 5) norm defect }

theorem residuals (upper : isUpper ≠ 0) (gain : c.q.Gain ((1 + X) ^ heightOf geometry)) : SmallResiduals (c.q.Q.fin c.q.size) (c.q.weights.exact ·) (c.tensor.edges c.q)
    (c.tensor.mat c.q.size) ((c.metric.scales 1).dev ·) (c.kappa 0 * c.ratio) (c.kappa 0) (c.bounds.residual 0) (c.bounds.residual 1) := by
  obtain ⟨test, ok, likely⟩ := h.edge.likely (h.tests.2.2.2 upper)
  --> test : EdgeTest
  --> ok : test.Ok c.gaussian c.q c.tensor c.metric c.constants.numbers witness.edgeTuning (√((1 + bondPower 1) ^ heightOf geometry)) c.bounds.residual
  --> likely : Likely test.result
  exact ok.sound likely h.gaussian h.good ⟨by simpa [h.constant] using h.has 0, by simpa [h.constant] using h.has 1, by simpa [h.constant] using h.has 2,
    by simpa [h.constant] using h.has 3⟩ (by simpa)

theorem sound (poly : PolyFacts) (height : heightOf geometry = n + 1) (small : n < 16) :
    (isUpper = 0 → FreeLB (wN n geometry.twist) energy) ∧ (isUpper ≠ 0 → FreeUB (wN n geometry.twist) energy) := by
  obtain ⟨e, ring⟩ : ∃ e, c.q.Ring (n := n) geometry.twist e := h.q ▸ h.column.ring height (h.q ▸ h.site)
  have ground := ground_ring (h := n) geometry.twist (by omega)
  --> ground : Ground (wN n ↑geometry.twist) (grounds n ↑geometry.twist)
  have candidate := (h.candidate (by rw [← ring.zero, ring.weights, ground.zero])).reindex e
  --> candidate : Candidate ((c.q.Q.fin c.q.size).submatrix (⇑e) id) ((fun x => c.q.weights.exact ↑x) ∘ ⇑e) (c.tensor.edges c.q) (c.tensor.mat c.q.size) ((fun x => X ^ distance (↑x) 0) ∘ ⇑e) c.ratio c.κ c.bounds.gap c.bounds.mass c.bounds.defect (fun x => (c.metric.scales 0).dev ↑x) fun x => (c.metric.scales 1).dev ↑x
  have field (σ) : X ^ distance (e σ) 0 = kk σ := by rw [← ring.zero, ring.bonds, add_zero]
  have gram : (c.q.Q.fin c.q.size).submatrix e id * ((c.q.Q.fin c.q.size).submatrix e id)ᵀ = KK _ :=
    ext fun σ τ => ((sum_range _).symm.trans (h.site.gram (e σ).2 (e τ).2)).trans (ring.bonds σ τ)
  --> gram : (c.q.Q.fin c.q.size).submatrix (⇑e) id * ((c.q.Q.fin c.q.size).submatrix (⇑e) id)ᵀ = KK (Fin (n + 1))
  have residuals (upper) := (h.residuals upper (height ▸ ring.gain)).reindex e
  --> residuals : isUpper ≠ 0 → SmallResiduals ((c.q.Q.fin c.q.size).submatrix (⇑e) id) ((fun x => c.q.weights.exact ↑x) ∘ ⇑e) (c.tensor.edges c.q) (c.tensor.mat c.q.size) (fun x => (c.metric.scales 1).dev ↑x) (c.kappa 0 * c.ratio) (c.kappa 0) (c.bounds.residual 0) (c.bounds.residual 1)
  simp only [Function.comp_def, ring.weights, field] at candidate residuals
  --> candidate : Candidate … (fun x => wN n (↑geometry.twist) x) (c.tensor.edges c.q) (c.tensor.mat c.q.size) (fun x => kk x) c.ratio c.κ c.bounds.gap c.bounds.mass c.bounds.defect … fun x => (c.metric.scales 1).dev ↑x
  --> residuals : isUpper ≠ 0 → SmallResiduals … (fun x => wN n (↑geometry.twist) x) (c.tensor.edges c.q) (c.tensor.mat c.q.size) … (c.kappa 0 * c.ratio) (c.kappa 0) (c.bounds.residual 0) (c.bounds.residual 1)
  obtain ⟨below, above, middle, near⟩ := h.κ_near
  --> below : c.kappa (-1) ≤ c.κ;  above : c.κ ≤ c.kappa 1;  middle : c.kappa (-1) ≤ c.kappa 0
  --> near : |c.κ - c.kappa 0| ≤ c.bounds.error / (1 / 2)
  have kappa := h.normalised.2.2.1
  --> kappa : 1 ≤ c.kappa (-1)
  refine ⟨fun lower => (candidate.freeLB gram ground.toWeight).mono (by grw [h.lower.neg_resolve_left lower, below]), fun upper => ?_⟩
  --> upper : isUpper ≠ 0  ⊢ FreeUB (wN n ↑geometry.twist) energy
  obtain ⟨even, range, r0, r1⟩ := h.excess.ranges
  --> even : c.bounds.circumference % 2 = 0
  --> range : 80 ≤ c.bounds.circumference ∧ c.bounds.circumference ≤ 116;  r0 : 0 ≤ c.bounds.wideGap
  --> r1 : c.bounds.wideGap ≤ 0.69
  obtain ⟨error, δ⟩ := h.excess.small
  --> error : c.bounds.error * ↑1000000 ≤ c.excess.residual
  --> δ : 1e-45 ≤ c.excess.variance ∧ c.excess.variance ≤ 1e-20
  have δ0 := δ.1
  --> δ0 : 1e-45 ≤ c.excess.variance
  have gaps : 1 / 10 ≤ (1 - c.bounds.gap) * (1 - c.bounds.wideGap) := by nlinarith only [r1, candidate.gap.2]
  refine (candidate.freeUB gram poly ground (fun σ => by rw [wN_eq]; exact pow_le_one₀ (sq_nonneg X) (pow_le_one₀ X_nn X_le_one)) (by simpa) (kappa.trans middle) (residuals upper)
    h.excess.residual (by push_cast at error; linarith only [near, error, abs_nonneg (c.κ - c.kappa 0)]) h.excess.variance (E := 1.0001 * c.excess.variance / ((1 - c.bounds.gap) * (1 - c.bounds.wideGap)))
    ⟨⟨Nat.even_iff.2 even, range⟩, candidate.gap, ⟨r0, r1⟩, δ, sq_nonneg _, ?_, ?_, ?_⟩).mono ?_
  --> ⊢ 135e6 * (420 * c.excess.variance + c.bounds.gap ^ (c.bounds.circumference - 2) * (((1 + X ^ 3) * (1 + X)) ^ Fintype.card (Fin (n + 1)) * (1.001 * c.bounds.mass)) ^ 2) ≤ c.bounds.wideGap ^ c.bounds.circumference
  · refine le_trans ?_ h.excess.decays
    --> ⊢ … ≤ 135000000 * (420 * c.excess.variance + c.bounds.gap ^ (c.bounds.circumference - 2) * c.excess.dimension)
    norm_num [h.excess.dimension, height]
  --> ⊢ 1.0001 * c.excess.variance ≤ (1 - c.bounds.gap) * ((1 - c.bounds.wideGap) * (1.0001 * c.excess.variance / ((1 - c.bounds.gap) * (1 - c.bounds.wideGap))))
  · rw [← mul_assoc, mul_div_cancel₀ _ (by linarith only [gaps])]
  --> ⊢ 1.0001 * c.excess.variance / ((1 - c.bounds.gap) * (1 - c.bounds.wideGap)) ≤ 30 * c.excess.variance
  · grw [← gaps]
    --> ⊢ 1.0001 * c.excess.variance / (1 / 10) ≤ 30 * c.excess.variance
    linarith only [δ0]
  --> ⊢ Real.log c.κ + (1.0001 * c.excess.variance / ((1 - c.bounds.gap) * (1 - c.bounds.wideGap)) + 3.6 * c.excess.variance / 30) ≤ energy
  · grw [← (h.upper.resolve_left upper).2, h.excess.value, ← Real.log_le_log (by linarith only [kappa, below]) above]
    --> ⊢ … ≤ Real.log c.κ + c.excess.variance * (1.0001 / ((1 - c.bounds.gap) * (1 - c.bounds.wideGap)) + 0.12)
    exact le_of_eq (by norm_num; /-> ⊢ 10001 / 10000 * c.excess.variance / … + 18 / 5 * c.excess.variance / 30 = c.excess.variance * (10001 / 10000 / … + 3 / 25) -/ ring)

end Good
end Certificate

theorem Bracket.Ok.sound {b : Bracket} {side difference} (h : b.Ok side difference) (likely : Likely b.result) :
    PolyFacts ∧ ∃ f, FreeLB (wN 15 (side + 1)) f ∧ FreeUB (wN 15 side) (f + difference 0) := by
  have guard {p : Prop} {_ : Decidable p} {n : ℕ} (e : (if p then n else 1) = 0) : p ∧ n = 0 := by grind
  have valid {d} (hd : b.result d = 0) := guard ((h.result d).symm.trans hd)
  --> valid : ∀ {d : Chance.Draw}, b.result d = 0 → b.isValid ∧ (∑ c ∈ range 2, if b.natural c 0 + b.natural c 1 = 16 then b.check c d else 1) = 0
  have passes {d} (hd : b.result d = 0) (c) (hc : c < 2) := guard (sum_eq_zero_iff.1 (valid hd).2 c (mem_range.2 hc))
  --> passes : ∀ {d : Chance.Draw}, b.result d = 0 → ∀ c < 2, b.natural c 0 + b.natural c 1 = 16 ∧ b.check c d = 0
  obtain ⟨d, hd⟩ := likely.exists
  --> d : Chance.Draw;  hd : b.result d = 0
  obtain ⟨close, bounded⟩ := h.isValid.mp (valid hd).1
  --> close : b.number 1 0 - b.number 0 0 ≤ difference 0;  bounded : b.polygons.areBounded
  have poly := h.polygons.sound bounded
  --> poly : PolyFacts
  have sound (c) (hc : c < 2) : (c = 0 → FreeLB (wN 15 ((side + c + 1) % 2 : ℕ)) (b.number c 0)) ∧ (c ≠ 0 → FreeUB (wN 15 ((side + c + 1) % 2 : ℕ)) (b.number c 0)) := by
    obtain ⟨given, ok, likely⟩ := (h.check c).likely (likely.mono fun _ hd => (passes hd c hc).2)
    --> given : Given;  ok : given.Ok b.rotations (b.natural c) (b.number c) c ((side + c + 1) % 2)
    --> likely : Likely given.result
    have orthogonal (g) (hg : g < 2) : power (b.natural c g) ≤ SIDE → Orthogonal (power (b.natural c g)) fun i j => b.rotations.entry (cell (2 * c + g) i j) := by
      simpa only [divmod hg, mul_comm 2] using h.rotations.orthogonal (g := 2 * c + g)
    have site := ok.certificate.column.ok (orthogonal 0 two_pos) (orthogonal 1 one_lt_two)
    --> site : given.certificate.column.site.Ok
    rw [← ok.certificate.q] at site
    --> site : given.certificate.q.Ok
    rw [ok.result] at likely
    --> likely : Likely given.certificate.result
    simpa only [geometryOf] using (Certificate.Good.mk ok.certificate site likely).sound (n := 15) poly (passes hd c hc).1 (by decide)
  refine ⟨poly, b.number 0 0, by simpa using (sound 0 two_pos).1, .mono ?_ (sub_le_iff_le_add'.1 close)⟩
  --> ⊢ FreeUB (wN 15 ↑side) (b.number 1 0)
  simpa using (sound 1 one_lt_two).2

end
end Check

end

section -- C.Link


/-! Proves that the translation of a generated program satisfies the structures that describe its source.

Both sides are brought to head normal form and compared, with an explicit proof of each step. The kernel is only asked for
beta and zeta reduction, since unfolding arithmetic on large literals would never end. -/
namespace Check.Link
open Lean Meta

section
variable {α β : Type} {p q : Prop} {a b c d : α} {m n : ℕ}

theorem refl (a : α) : a = a := rfl
theorem chain (h : a = b) (k : b = c) : a = c := h.trans k
theorem meet (h : a = c) (k : b = c) : a = b := h.trans k.symm
theorem app_eq {f g : α → β} (h : f = g) (k : a = b) : f a = g b := congr h k
theorem fun_eq {f g : α → β} (h : ∀ x, f x = g x) : f = g := funext h
theorem all_eq {f g : ℕ → Prop} (h : f = g) : (∀ i, f i) = ∀ i, g i := h ▸ rfl
theorem ite_eq [Decidable p] [Decidable q] (h : p = q) (k : a = c) (l : b = d) : ite p a b = ite q c d := by subst h k l; congr
theorem ite_pos [Decidable p] (a b : α) (h : p) : ite p a b = a := if_pos h
theorem ite_neg [Decidable p] (a b : α) (h : ¬p) : ite p a b = b := if_neg h
theorem flag_ite [Decidable p] : (1 > ite p 0 1) = p := by simp
theorem flag_sum (f : ℕ → ℕ) : (1 > (Finset.range n).sum f) = ∀ i < n, 1 > f i := by simp
theorem sum_Ico [AddCommMonoid α] (f : ℕ → α) : (Finset.Ico m n).sum f = ∑ i ∈ Finset.range (n - m), f (m + i) := Finset.sum_Ico_eq_sum_range ..
theorem all_range (f : ℕ → Prop) : (∀ i ∈ Finset.range n, f i) = ∀ i < n, f i := by simp
theorem all_Ico (f : ℕ → Prop) : (∀ i ∈ Finset.Ico m n, f i) = ∀ i < n - m, f (m + i) :=
  propext ⟨fun h i hi => h _ (by grind), fun h i hi => by convert h (i - m) <;> grind⟩
theorem flags_head (h : 1 > m + n) (e : (1 > n) = p) : p := e ▸ by omega
theorem flags_tail (h : 1 > m + n) : 1 > m := by omega

theorem runs_intro {ok : β → Prop} {result : β → α} (x : β) (failed : ¬p → b = a) (holds : p → ok x) (passed : p → b = result x) :
    Runs ok result a b := (em' p).imp failed fun h => ⟨x, holds h, passed h⟩
theorem runs_cast {ok : β → Prop} {result : β → α} (e : b = c) (h : Runs ok result a c) : Runs ok result a b := e ▸ h
end

structure Equation where
  (type lhs rhs proof : Expr)
  deriving Inhabited

def arrow (a b : Expr) : Expr := .forallE `x a b .default

namespace Equation
def byKernel (type lhs rhs : Expr) : Equation := ⟨type, lhs, rhs, mkApp2 (mkConst ``refl) type lhs⟩
def same (type e : Expr) : Equation := byKernel type e e
def isTrivial (h : Equation) : Bool := h.lhs == h.rhs
def statement (h : Equation) : Expr := mkApp3 (mkConst ``Eq [1]) h.type h.lhs h.rhs

def trans (h k : Equation) : Equation :=
  if h.isTrivial then k else if k.isTrivial then h else { h with rhs := k.rhs, proof := mkApp6 (mkConst ``chain) h.type h.lhs h.rhs k.rhs h.proof k.proof }

def transSymm (h k : Equation) : Equation :=
  if k.isTrivial then h else { h with rhs := k.lhs, proof := mkApp6 (mkConst ``meet) h.type h.lhs k.lhs h.rhs h.proof k.proof }

def app (f x : Equation) : Equation :=
  let type := f.type.bindingBody!
  if f.isTrivial && x.isTrivial then same type (.app f.lhs x.lhs) else
    ⟨type, .app f.lhs x.lhs, .app f.rhs x.rhs, mkApp8 (mkConst ``app_eq) x.type type x.lhs x.rhs f.lhs f.rhs f.proof x.proof⟩

def inside (x : Equation) (type f : Expr) : Equation := (same (arrow x.type type) f).app x
def applied (f : Equation) (x : Expr) : Equation := f.app (same f.type.bindingDomain! x)
def andThen (h : Equation) (rhs proof : Expr) : Equation := h.trans ⟨h.type, h.rhs, rhs, proof⟩
def rewrite (h : Equation) (proof : Expr) : MetaM Equation := return h.andThen (← inferType proof).appArg! proof
end Equation

def assume {σ : Type} (type : Expr) (body : Expr → StateRefT σ MetaM Expr) : StateRefT σ MetaM Expr :=
  withLocalDeclD `x type fun x => return .lam `x type ((← body x).abstract #[x]) .default

/-- `names` maps the path of a field to its variable, and `kinds` says how that is defined. `rules` are applied wherever they
fit, and `values` only to prove a variable's own equation. `bound` has the new variables of `context`, with their values. -/
structure State where
  names : Std.HashMap String Name := {}
  kinds : Std.HashMap Name String := {}
  locals : Std.HashMap Name Expr := {}
  (rules values normal : ExprMap Equation := {})
  proved : Std.HashMap (Expr × Expr) Equation := {}
  context : LocalContext := {}
  bound : Array (Expr × Expr) := #[]

abbrev M := StateRefT State MetaM

def pointwise (type f g : Expr) (prove : Expr → M Equation) : M Equation :=
  return ⟨type, f, g, mkApp5 (mkConst ``fun_eq) type.bindingDomain! type.bindingBody! f g (← assume type.bindingDomain! fun x => return (← prove x).proof)⟩

partial def onArguments (type f g : Expr) (prove : Expr → Array Expr → M Expr) (xs : Array Expr := #[]) : M Equation := do
  unless type.isForall do return ⟨type, f, g, ← prove type xs⟩
  pointwise type f g fun x => onArguments type.bindingBody! (.app f x) (.app g x) prove (xs.push x)

def project (type : Expr) (field : Name) (record : Expr) : MetaM Equation := do
  let info := (← getProjectionFnInfo? field).get!
  let generic ← forallTelescope (← getConstInfo info.ctorName).type fun xs _ => do
    let h := Equation.byKernel type (.app (mkConst field) (mkAppN (mkConst info.ctorName) xs)) xs[info.i]!
    return mkApp2 (mkConst ``id [0]) (← mkForallFVars xs h.statement) (← mkLambdaFVars xs h.proof)
  return ⟨type, .app (mkConst field) record, record.getArg! info.i, mkAppN generic record.getAppArgs⟩

partial def substituteLets (name : Name → Expr → Expr → M Expr) (e : Expr) (values : Array Expr := #[]) : M Expr := do
  let .letE n type value body _ := e.consumeMData | return e.consumeMData.instantiateRev values
  substituteLets name body (values.push (← name n type (value.instantiateRev values)))

def addTheorem (name : Name) (type value : Expr) : MetaM Unit := addDecl (.thmDecl { name, levelParams := [], type, value })

def isInProgram (name : Name) : Bool := name.getRoot == `Numerics

def definition (name : Name) : MetaM Equation := do
  let info ← getConstInfo name
  let h := Equation.byKernel info.type (mkConst name) info.value!
  unless isInProgram name do return h
  unless (← getEnv).contains (name ++ `value) do addTheorem (name ++ `value) h.statement h.proof
  return { h with proof := mkConst (name ++ `value) }

/-- Makes the program's constants and their equations variables of the proof, since nanoda evaluates closed terms whose bound names differ. -/
def generalise (proof : Expr) : MetaM Expr := do
  let used (e : Expr) := e.getUsedConstants.filter isInProgram
  let typeOf name := inferType (mkConst name)
  let rules ← (used proof).filterM (isProof <| mkConst ·)
  let names := (← (used (mkAppN proof (← rules.mapM typeOf))).filterM fun name => not <$> isProof (mkConst name)) ++ rules
  let hide := Expr.replace fun e => (e.constName?.filter isInProgram).map (.fvar ⟨·⟩)
  let context : LocalContext ← names.foldlM (init := {}) fun context name => return context.mkLocalDecl ⟨name⟩ `x (hide (← typeOf name))
  return mkAppN (context.mkLambda (names.map (.fvar ⟨·⟩)) (hide proof)) (names.map mkConst)

def prop : Expr := mkSort 0

def finset : Expr := .app (mkConst ``Finset [0]) Nat.mkType

def onRange (h : Equation) (s : Expr) (ifRange ifIco : Name) (rest : Array Expr := #[]) : MetaM (Option Equation) := do
  match s.getAppFnArgs with
  | (``Finset.range, #[n]) => h.rewrite (mkAppN (mkConst ifRange) (#[n] ++ rest))
  | (``Finset.Ico, #[_, _, _, m, n]) => h.rewrite (mkAppN (mkConst ifIco) (#[m, n] ++ rest))
  | _ => return none

def fold (e : Expr) (a b : ℕ) : Option Equation :=
  let number n := some (.byKernel Nat.mkType e (mkNatLit n))
  let by_ name := mkApp2 (mkConst name) e.appFn!.appArg! e.appArg!
  let truth (v : Bool) decider := some ⟨prop, e, mkConst (if v then ``True else ``False),
    mkApp3 (mkConst (if v then ``eq_true_of_decide else ``eq_false_of_decide)) e decider (Equation.same (mkConst ``Bool) (toExpr v)).proof⟩
  match e.getAppFn.constName with
  | ``HAdd.hAdd => number (a + b)
  | ``HSub.hSub => number (a - b)
  | ``HMul.hMul => number (a * b)
  | ``HDiv.hDiv => number (a / b)
  | ``HMod.hMod => number (a % b)
  | ``HPow.hPow => number (a ^ b)
  | ``Min.min => number (min a b)
  | ``Max.max => number (max a b)
  | ``LT.lt => truth (a < b) (by_ ``Nat.decLt)
  | ``GT.gt => truth (a > b) (mkApp2 (mkConst ``Nat.decLt) e.appArg! e.appFn!.appArg!)
  | ``LE.le => truth (a ≤ b) (by_ ``Nat.decLe)
  | ``Eq => truth (a = b) (by_ ``Nat.decEq)
  | ``Ne => truth (a ≠ b) (mkApp2 (mkConst ``instDecidableNot) (mkNatEq e.appFn!.appArg! e.appArg!) (by_ ``Nat.decEq))
  | _ => none

mutual
partial def normalise (type e : Expr) : M Equation := do
  if let some h := (← get).normal[e]? then return h
  let h ← match ← step type e with
    | some h => h.trans <$> normalise type h.rhs
    | none => pure (.same type e)
  modifyGet fun s => (h, { s with normal := s.normal.insert e h })

partial def step (type e : Expr) : M (Option Equation) := do
  if let some h := (← get).rules[e]? then return h
  match e with
  | .mdata .. | .letE .. => return some (.byKernel type e (← substituteLets (fun _ _ => pure) e))
  | .const (.str `Numerics name) _ => if (← get).kinds.getD (.mkSimple name) "copy" == "copy" then definition e.constName else return none
  | .const name@(.str `Check _) _ => if (← get).kinds.contains name then return none else definition name
  | .app f x =>
    if e.isHeadBetaTarget false then return some (.byKernel type e (e.getAppFn.betaRev e.getAppRevArgs))
    if let .const name _ := e.getAppFn then
      unless name.getRoot ∈ [`Check, `Numerics] do return ← stepBuiltIn type e
      if f.isConst && (← isProjectionFn name) then return ← stepProjection type name x
    let h ← normalise (arrow (← inferType x) type) f
    return if h.isTrivial then none else h.applied x
  | .forallE i domain (.forallE _ (.app (.app mem s) (.bvar 0)) p _) _ =>
    unless mem.isAppOf ``Membership.mem do return none
    let all s := Expr.forallE i domain (arrow (mkApp2 mem s (.bvar 0)) p) .default
    let h := (← normalise finset s).inside prop (.lam `s finset (all (.bvar 1)) .default)
    let f := Expr.lam i domain (p.lowerLooseBVars 1 1) .default
    onRange { h with lhs := e } h.rhs.appArg! ``all_range ``all_Ico #[f]
  | _ => return none

partial def stepProjection (type : Expr) (field : Name) (record : Expr) : M (Option Equation) := do
  let h ← normalise (mkConst field.getPrefix) record
  unless h.isTrivial do return h.inside type (mkConst field)
  if record.isAppOf (field.getPrefix ++ `mk) then project type field record else return none

partial def stepConnective (f p q neutral : Expr) (ifTrue ifFalse : Name) : M (Option Equation) := do
  let h ← normalise prop p
  unless h.rhs.isConst do return none
  return ((h.inside (arrow prop prop) f).applied q).andThen (if h.rhs == neutral then q else h.rhs) (.app (mkConst (if h.rhs.isTrue then ifTrue else ifFalse)) q)

partial def stepFlag (e : Expr) : M (Option Equation) := do
  let h := (← normalise Nat.mkType e.appArg!).inside prop e.appFn!
  match h.rhs.appArg!.getAppFnArgs with
  | (``ite, #[_, p, decider, _, _]) => return h.andThen p (mkApp2 (mkConst ``flag_ite) p decider)
  | (``Finset.sum, #[_, _, _, .app _ n, f]) =>
    h.rewrite (mkApp2 (mkConst ``flag_sum) n f)
  | _ => return (h.rhs.appArg!.nat? >>= fold h.rhs 1).map h.trans

partial def stepBuiltIn (type e : Expr) : M (Option Equation) := do
  match e.getAppFnArgs with
  | (``And, #[p, q]) => stepConnective e.getAppFn p q (mkConst ``True) ``true_and ``false_and
  | (``Or, #[p, q]) => stepConnective e.getAppFn p q (mkConst ``False) ``true_or ``false_or
  | (``GT.gt, _) => stepFlag e
  | (``ite, #[_, p, decider, a, b]) =>
    let h ← normalise prop p
    let choose x rule reason := some ⟨type, e, x, mkApp6 (mkConst rule) type p decider a b (mkApp2 (mkConst reason) p h.proof)⟩
    return if h.rhs.isTrue then choose a ``ite_pos ``of_eq_true else if h.rhs.isFalse then choose b ``ite_neg ``of_eq_false else none
  | (``Finset.card, #[_, s]) =>
    let h ← normalise finset s
    onRange (h.inside type e.appFn!) h.rhs ``Finset.card_range ``Nat.card_Ico
  | (``Finset.sum, #[_, _, monoid, s, f]) =>
    let h ← normalise finset s
    let (``Finset.Ico, #[_, _, _, m, n]) := h.rhs.getAppFnArgs | return none
    ((h.inside (arrow (arrow Nat.mkType type) type) e.appFn!.appFn!).applied f).rewrite (mkApp5 (mkConst ``sum_Ico) type m n monoid f)
  | (``OfNat.ofNat, _) | (.str `Finset _, _) => return none
  | (_, arguments) =>
    unless arguments[0]! == Nat.mkType do return none
    let x ← normalise Nat.mkType e.appFn!.appArg!
    let some a := x.rhs.nat? | return none
    let y ← normalise Nat.mkType e.appArg!
    let h := (x.inside (arrow Nat.mkType type) e.appFn!.appFn!).app y
    return (y.rhs.nat? >>= fold h.rhs a).map h.trans
end

mutual
partial def equate (type a b : Expr) : M Equation := do
  if a == b then return .same type a
  if let some h := (← get).proved[(a, b)]? then return h
  let x ← normalise type a
  let y ← normalise type b
  let h := (x.trans (← equateNormal type x.rhs y.rhs)).transSymm y
  modifyGet fun s => (h, { s with proved := s.proved.insert (a, b) h })

partial def equateNormal (type a b : Expr) : M Equation := do
  if a == b then return .same type a
  if a.nat?.isSome && a.nat? == b.nat? then return .byKernel type a b
  if type.isForall then return ← pointwise type a b fun x => equate type.bindingBody! (.app a x) (.app b x)
  if let (.forallE _ s p _, .forallE _ t q _) := (a, b) then
    if s != Nat.mkType then return ⟨type, a, b, mkApp6 (mkConst ``implies_congr [0, 0]) s t p q (← equate prop s t).proof (← equate prop p q).proof⟩
    let h ← equate (arrow s prop) (.lam `i s p .default) (.lam `i s q .default)
    return ⟨type, a, b, mkApp3 (mkConst ``all_eq) h.lhs h.rhs h.proof⟩
  if let ((``ite, #[_, p, i, x, y]), (``ite, #[_, q, j, z, w])) := (a.getAppFnArgs, b.getAppFnArgs) then
    let parts := #[← equate prop p q, ← equate type x z, ← equate type y w]
    return ⟨type, a, b, mkAppN (mkConst ``ite_eq) (#[type, p, q, x, y, z, w, i, j] ++ parts.map (·.proof))⟩
  unless a.getAppFn == b.getAppFn do throwError "The program has{indentExpr a}\nbut its source has{indentExpr b}"
  equateArguments type a b

partial def equateArguments (type a b : Expr) : M Equation := do
  if a == b then return .same type a
  let x ← equate (← inferType a.appArg!) a.appArg! b.appArg!
  return (← equateArguments (arrow x.type type) a.appFn! b.appFn!).app x
end

def bind (name : Name) (type value : Expr) : M Expr := do
  let id ← mkFreshFVarId
  modifyGet fun s => (.fvar id, { s with context := s.context.mkLocalDecl id name type, bound := s.bound.push (.fvar id, value) })

def bindEquation (h : Equation) : M Equation := return { h with proof := ← bind `h h.statement h.proof }

def bindVariable (name : Name) (type value : Expr) : M Expr := do
  let h ← bindEquation (.byKernel type (← bind name type value) value)
  modify fun s => { s with locals := s.locals.insert name h.lhs, values := s.values.insert h.lhs h }
  unless (← get).kinds[name]? == some "stored" do modify fun s => { s with rules := s.rules.insert h.lhs h }
  return h.lhs

/-- The proof that `body` makes can't see the values of the variables that `setup` binds. -/
def withBindings {α : Type} (setup : M α) (body : α → M Expr) : M Expr := do
  let context ← getLCtx
  modify fun s => { s with context, bound := #[] }
  let result ← setup
  let { context, bound, .. } ← get
  let xs := bound.map (·.1)
  let proof := mkAppN (context.mkLambda xs (← withLCtx' context (body result))) xs
  return bound.zipIdx.foldr (init := proof.abstract xs) fun ((x, value), i) e =>
    .letE `x ((context.getFVar! x).type.abstractRange i xs) (value.abstractRange i xs) e false

def binders : Expr → List (Name × Expr)
  | .forallE name type rest _ => (name, type) :: binders rest
  | _ => []

def constructorOf (type : Expr) : MetaM (Expr × List (Name × Expr)) := do
  let name := type.getAppFn.constName ++ `mk
  return (mkAppN (mkConst name) type.getAppArgs, binders (((← getConstInfo name).type.getForallBodyMaxDepth type.getAppNumArgs).instantiateRev type.getAppArgs))

def lambdaOf (body : Expr → Expr) : Expr → Expr
  | .forallE name type rest _ => .lam name type (lambdaOf body rest) .default
  | e => body e

def placeholder : Expr := mkConst `placeholder

/-- The data of a component, given the claim that `placeholder` is correct. A field that the program doesn't store is read off its equation. -/
partial def witness (path : String) (claim : Expr) : M Expr := do
  let name := claim.getAppFn.constName.getPrefix
  let (_, facts) ← constructorOf claim
  let (constructor, fields) ← constructorOf (mkConst name)
  let mut values : Std.HashMap Name Expr := {}
  for (field, type) in fields do
    let path := s!"{path}.{field}"
    let known := values
    let fact := (facts.lookup field).map (·.replace fun | .app (.const f _) (.const `placeholder _) => known.getD f placeholder | _ => none)
    let value ← match (← get).names[path]?, fact with
      | some name, _ => pure ((← get).locals.getD name (mkConst (`Numerics ++ name)))
      | none, none => mkAppOptM ``Inhabited.default #[type, none]
      | none, some fact => if fact.getForallBody.isEq then pure (lambdaOf (·.appArg!) fact) else witness path fact
    values := values.insert (name ++ field) value
  let record := fields.foldl (fun f (field, _) => .app f values[name ++ field]!) constructor
  let self ← bindEquation (.byKernel (mkConst name) (← bind `self (mkConst name) record) record)
  for (field, type) in fields do
    let h ← bindEquation ((self.inside type (mkConst (name ++ field))).trans (← project type (name ++ field) record))
    modify fun s => { s with rules := s.rules.insert h.lhs h }
  return self.lhs

partial def unfoldStored (type e : Expr) (isRecursive : Bool) : M Equation := do
  match e with
  | .app f x => return (← unfoldStored (arrow (← inferType x) type) f isRecursive).applied x
  | .const name _ =>
    unless isRecursive do return ← definition name
    let rule := mkConst (← getUnfoldEqnFor? name true).get!
    onArguments type e (lambdaOf (·.appArg!) (← inferType rule)) fun _ xs => return mkAppN rule xs
  | _ => return (← get).values[e]!

/-- Binds the variables of a function's body that don't depend on its remaining parameters. -/
partial def bindLets (e : Expr) (late : Array FVarId := #[]) : M Expr := do
  if let .lam name type body _ := e then
    let x ← mkFreshFVarId
    return .lam name type ((← bindLets (body.instantiate1 (.fvar x)) (late.push x)).abstract #[.fvar x]) .default
  substituteLets (fun name type value => if (value.find? fun x => x.isFVar && late.contains x.fvarId!).isSome then pure value else bindVariable name type value) e

mutual
partial def proveComponent (path : String) (claim : Expr) : StateRefT (Expr × Expr) M Expr := do
  let (constructor, facts) ← constructorOf claim
  let fields := getStructureFields (← getEnv) claim.getAppFn.constName.getPrefix
  facts.foldlM (init := constructor) fun f (field, fact) => Expr.app f <$> do
    if field ∈ fields then
      if let .str _ "Ok" := fact.getAppFn.constName then proveComponent s!"{path}.{field}" fact else proveField s!"{path}.{field}" fact
    else
      let (flags@(.app (.app _ m) n), h) ← get | throwError "{path}.{field} isn't checked"
      set (m, mkApp3 (mkConst ``flags_tail) m n h)
      return mkApp5 (mkConst ``flags_head) fact m n h (← equate prop (← mkAppM ``GT.gt #[mkNatLit 1, n]) fact).proof

partial def proveField (path : String) (fact : Expr) : M Expr := do
  if let .forallE _ type body _ := fact then return ← assume type fun x => proveField path (body.instantiate1 x)
  let unfold (type e : Expr) : M Equation := do
    let h ← normalise type e
    let some name := (← get).names[path]? | return h
    return h.trans (← unfoldStored type h.rhs ((← get).kinds[name]! == "recursive"))
  match fact.getAppArgs with
  | #[type, a, b] =>
    let h ← unfold type a
    return (h.trans (← equate type h.rhs b)).proof
  | #[data, type, ok, result, fallback, value] =>
    let h ← unfold type value
    let proof ← withBindings (bindLets h.rhs.headBeta) fun value =>
      withBindings (witness path (ok.beta #[placeholder])) (proveRun path data type ok result fallback value)
    return mkApp9 (mkConst ``runs_cast) type data fallback value h.rhs ok result h.proof proof
  | _ => throwError "{path} has the unknown fact {fact}"

partial def proveRun (path : String) (data type ok result fallback value self : Expr) : M Expr := do
  let test := value.getLambdaBody.getArg! 1
  let branch (rule : Name) (target h : Expr) : M Expr := Equation.proof <$> onArguments type value target fun type xs => do
    let e := value.beta xs
    let chosen := e.getArg! (if rule == ``ite_pos then 3 else 4)
    let first : Equation := ⟨type, e, chosen, .app (mkAppN (mkConst rule) e.getAppArgs) h⟩
    return (first.trans (← equate type chosen (mkAppN target xs))).proof
  return mkAppN (mkConst ``runs_intro) #[type, data, test, fallback, value, ok, result, self, ← assume (mkNot test) (branch ``ite_neg fallback),
    ← assume test fun h => (proveComponent path (ok.beta #[self])).run' (test.appArg!, h), ← assume test (branch ``ite_pos (.app result self))]
end

def linkGlobal (program source : Name) : M Unit := do
  let x ← definition program
  let y ← definition source
  let h := (x.trans (← equate x.type x.rhs y.rhs)).transSymm y
  addTheorem (program ++ `linked) h.statement (← generalise h.proof)
  modify fun s => { s with kinds := s.kinds.insert source "stored", rules := s.rules.insert h.lhs { h with proof := mkConst (program ++ `linked) } }

def link (name : Name) (table : String) : M Unit := do
  for line in table.splitOn "\n" do
    let [path, name, kind] := line.splitOn | continue
    modify fun s => { s with names := s.names.insert path name.toName, kinds := s.kinds.insert name.toName kind }
    if kind == "global" then linkGlobal (.str `Numerics name) (.str `Check path)
  let program := mkConst (`Numerics ++ (← get).names["main.result"]!)
  let type ← inferType program
  let ok := Expr.app (mkConst `Check.Main.Ok)
  let result self := Equation.byKernel type (.app (mkConst `Check.Main.result) self) program
  let claim := #[mkConst `Check.Main, .lam `self (mkConst `Check.Main) (mkAnd (ok (.bvar 0)) (result (.bvar 0)).statement) .default]
  let checks := (← getConstInfo `Facts).value!.getArg! 0
  let proof ← assume checks fun h => withBindings (witness "main" (ok placeholder)) fun self => do
    let isOk ← (proveComponent "main" (ok self)).run' (checks.appArg!, h)
    let both := mkApp4 (mkConst ``And.intro) (ok self) (result self).statement isOk (← equate type (result self).lhs program).proof
    return mkAppN (mkConst ``Exists.intro [1]) (claim ++ #[self, both])
  addTheorem name (arrow checks (mkAppN (mkConst ``Exists [1]) claim)) (← generalise proof)

/-- Proves `∃ self, Main.Ok self ∧ self.result = f` from the program's first assertion, where `f` is the function in the second. -/
elab "#link" name:ident table:str : command => Elab.Command.liftTermElabM do
  withTheReader Core.Context ({ · with maxHeartbeats := 0 }) ((link (`Check ++ name.getId) table.getString).run' {})

end Check.Link

end

section -- N.Lower



/-! The program for the lower bound.

Generated from num/lower.py. -/
namespace Check
open scoped Classical
noncomputable section
set_option autoImplicit false
set_option genInjectivity false
set_option genSizeOf false

structure Main where
  bracket : Bracket
  result : Chance.Draw → ℕ

structure Main.Ok (it : Main) : Prop where
  bracket : Bracket.Ok it.bracket (1 : ℕ) (fun (unused : ℕ) => (0.018785059774364156801079698667556678 : ℝ))
  result : ∀ (d : Chance.Draw), it.result d = ((it.bracket.result d))

end
end Check

end

section -- N.LowerLink




namespace Check

#link lower_program "… (59907 characters of data)"

end Check

end

section -- P.Lower





open Check Ising

theorem main : Facts → Lower (1.181214940225635843198880201332443322) := fun ⟨checks, likely, _⟩ => by
  --> ⊢ Lower 1.181214940225635843198880201332443322
  obtain ⟨program, ok, result⟩ := lower_program checks
  --> program : Main;  ok : program.Ok;  result : program.result = Numerics.v8OU
  obtain ⟨poly, f, below, above⟩ := ok.bracket.sound <| Likely.of_passes likely fun d passes => (ok.result d).symm.trans ((congrFun result d).trans passes.1)
  --> poly : PolyFacts;  f : ℝ;  below : FreeLB (wN 15 (↑1 + 1)) f
  --> above : FreeUB (wN 15 ↑1) (f + 18785059774364156801079698667556678e-36)
  exact le_trans (by norm_num; linarith) (lower_rings poly (unrolls poly 0) above below)

end
```

## Numerical facts for the upper bound

The proof assumes some finite numerical facts, as the proposition `Facts`, with their definitions in the namespace `Numerics`. They were checked in ball arithmetic by a generated program, which isn't shown.

Some assertions are random. `Passes d` says that those hold for a draw `d` of independent uniform numbers, whose law is `Chance.law`. Of them, `Facts` says only that they hold with probability above 10⁻⁹.

## Proof for the upper bound

What is the same as in the lower bound's proof, or nearly so, is left out.

```lean
-- Left out here: 397 repetitive declarations (Sp, cases, ne_zero, …, ZR_one).
section
namespace Ising
open Finset Filter
noncomputable section

theorem upper_rings {h : ℕ} {fa fp error : ℝ} (T : Unrolls h 1 error) (hh : h < 20)
    (ha : FreeLB (wN h 1) fa) (hp : FreeUB (wN h 0) fp) : Upper (6 / 5 + error + fp - fa) := by
  refine upper_of fun ε hε => ?_
  --> ε : ℝ;  hε : ε > 0
  --> ⊢ ∀ᶠ (n : ℕ) in atTop, Problem.interfaceCost n ≤ (6 / 5 + error + fp - fa + ε) * ar n
  have e0 : 0 < ε / 30 := by positivity
  filter_upwards [ha _ e0, hp _ e0, T _ e0, eventually_ge_atTop 64, ev_le 1e7 hε] with n ha hp T hn he
  --> n : ℕ;  ha : Real.exp ((fa - ε / 30) * ar n) ≤ ZC (Sq n) (wN h 1)
  --> hp : ZC (Sq n) (wN h 0) ≤ Real.exp ((fp + ε / 30) * ar n)
  --> T : (Real.exp (-(error + ε / 30) * ar n) * ZR (Sq n) (h + 1) fun x => 1) * (TV (Sq n) ^ (h + 1)) 0 0 ≤ (TV (Sq n) ^ (h + 1 + (h + 1))) 0 fun x => 1
  --> hn : 64 ≤ n;  he : 1e7 ≤ ε * (↑n + 1)
  obtain ⟨Λ, l0, l1, l2, -⟩ := bulk (Sq n)
  --> Λ : ℝ;  l0 : 0 < Λ;  l1 : ∀ (N : ℕ), NeZero N → Λ ^ N ≤ ZR (Sq n) N 0
  --> l2 : ∀ (N : ℕ), (TV (Sq n) ^ (N + N)) 0 0 ≤ Λ ^ N * (TV (Sq n) ^ N) 0 0
  have h2 := cost_le (n := n) h.add_one_pos (by omega)
  --> h2 : Real.exp (Problem.interfaceCost n) * (TV (Sq n) ^ (h + 1 + (h + 1))) 0 1 ≤ Real.exp (18 * (2 * ↑(h + 1) + 1) * (2 * ↑n + 2)) * (TV (Sq n) ^ (h + 1 + (h + 1))) 0 0
  have z0 := zz_pos (V := Sq n) (N := h + 1)
  --> z0 : 0 < (TV (Sq n) ^ (h + 1)) 0 0
  rw [ZR_eq_wN, bw_one, X_pow, card_Sq, ← Pi.one_def] at T
  --> T : Real.exp (-(error + ε / 30) * ar n) * (ZC (Sq n) (wN h 1) * Real.exp (-(6 / 5 * ar n))) * (TV (Sq n) ^ (h + 1)) 0 0 ≤ (TV (Sq n) ^ (h + 1 + (h + 1))) 0 1
  grw [← T, l2, ← ha, l1 _ inferInstance, ZR_zero, hp] at h2
  --> h2 : Real.exp (Problem.interfaceCost n) * (Real.exp (-(error + ε / 30) * ar n) * (Real.exp ((fa - ε / 30) * ar n) * Real.exp (-(6 / 5 * ar n))) * (TV (Sq n) ^ (h + 1)) 0 0) ≤ … * (Real.exp ((fp + ε / 30) * ar n) * (TV (Sq n) ^ (h + 1)) 0 0)
  simp only [← mul_assoc, ← Real.exp_nat_mul, ← Real.exp_add, mul_le_mul_iff_left₀ z0, Real.exp_le_exp, ar] at h2 ⊢
  --> h2 : Problem.interfaceCost n + (-(error + ε / 30) * 4 * (↑n + 1) ^ 2 + ((fa - ε / 30) * 4 * (↑n + 1) ^ 2 + -(6 / 5 * 4 * (↑n + 1) ^ 2))) ≤ 18 * (2 * ↑(h + 1) + 1) * (2 * ↑n + 2) + (fp + ε / 30) * 4 * (↑n + 1) ^ 2
  --> ⊢ Problem.interfaceCost n ≤ (6 / 5 + error + fp - fa + ε) * 4 * (↑n + 1) ^ 2
  have h3 : (h : ℝ) ≤ 20 := by exact_mod_cast hh.le
  grw [Nat.cast_succ, h3] at h2
  --> h2 : … ≤ 18 * (2 * (20 + 1) + 1) * (2 * ↑n + 2) + (fp + ε / 30) * 4 * (↑n + 1) ^ 2
  linarith [mul_le_mul_of_nonneg_right he n.cast_add_one_pos.le, n.cast_nonneg (α := ℝ)]

-- Left out here: 1437 repetitive declarations (nbrs, card_nbrs, Lat, …, Main).
end
end Ising
namespace Check
open scoped Classical
noncomputable section

structure Main.Ok (it : Main) : Prop where
  bracket : Bracket.Ok it.bracket (0 : ℕ) (fun (unused : ℕ) => (-(0.018785059774364156801070427076661440 : ℝ)))
  result : ∀ (d : Chance.Draw), it.result d = ((it.bracket.result d))

end
end Check

end

section -- N.UpperLink




namespace Check

#link upper_program "… (59907 characters of data)"

end Check

end

section -- P.Upper





open Check Ising

theorem main : Facts → Upper (1.181214940225635843198949572923338560) := fun ⟨checks, likely, _⟩ => by
  --> ⊢ Upper 1.181214940225635843198949572923338560
  obtain ⟨program, ok, result⟩ := upper_program checks
  --> program : Main;  ok : program.Ok;  result : program.result = Numerics.v8OU
  obtain ⟨poly, f, below, above⟩ := ok.bracket.sound <| Likely.of_passes likely fun d passes => (ok.result d).symm.trans ((congrFun result d).trans passes.1)
  --> poly : PolyFacts;  f : ℝ;  below : FreeLB (wN 15 (↑0 + 1)) f
  --> above : FreeUB (wN 15 ↑0) (f + -18785059774364156801070427076661440e-36)
  exact le_trans (upper_rings (unrolls poly 1) (by decide) below above) (by linarith)

end
```
